# Entropy of the hard-core gas on the cubic lattice: bounds proved in Lean

## Problem

Let N(L) be the number of subsets of an L by L by L cube of the cubic lattice that contain no two nearest neighbours. The number is the entropy per site: the limit of log N(L) / L³, with the natural logarithm.

## Result

The exact value is between 0.36230355963167830026 and 0.36230355981675137861. The gap is 5.1e-10 of its size.

## The claim in Lean 4

```lean
import Mathlib

namespace Problem

noncomputable section

abbrev Site := Fin 3 → ℤ

def cube (L : ℕ) : Finset Site := Fintype.piFinset fun _ => Finset.Ico (0 : ℤ) L

def Independent (S : Finset Site) : Prop := ∀ x ∈ S, ∀ i : Fin 3, x + Pi.single i 1 ∉ S

open Classical in
def count (L : ℕ) : ℕ := ((cube L).powerset.filter Independent).card

end

end Problem

noncomputable def value : ℝ :=
  Filter.limsup (fun L : ℕ => Real.log (Problem.count L) / (L : ℝ) ^ 3) Filter.atTop

def Lower (b : ℝ) : Prop := b ≤ value

def Upper (b : ℝ) : Prop := value ≤ b
```

## Numerical facts for the lower bound

The proof assumes some finite numerical facts, as the proposition `Facts`, with their definitions in the namespace `Numerics`. They were checked in ball arithmetic by a generated program, which isn't shown.

## Proof for the lower bound

Comments that start with `-->` or `/->` are Lean's own output: what is new in the first goal and its hypotheses before the next tactic, apart from very long entries. In them, … is a subterm that hasn't changed since that goal or hypothesis was last shown.

```lean
section -- LowerH.Spec


noncomputable def S.fix (n e : ℕ) : ℝ := (-1) ^ n * ((n / 2 : ℕ) : ℝ) / 2 ^ e

-- Left out here: 362 repetitive declarations (radiusM, levelM, rdM, …, LV).

noncomputable def S.«gJob».«rootHalf» («g» : ℕ) : ℝ :=
  ((Real.sqrt (0.5 : ℝ)))

-- Left out here: 143 repetitive declarations (F_len, c, o, …, qAll).

noncomputable def S.«claim0» : Prop :=
  (S.«qLower»  (0.36230355963167830026 : ℝ))

noncomputable def S.«claim1» : Prop :=
  (S.«qAll» )

noncomputable def S.«claim6» : Prop :=
  (S.«tinyAll» )

noncomputable def S.«sRun» («k» : ℕ) («g» : ℕ) : Prop :=
  (if («k» = (0 : ℕ)) then (S.«gOne»  «g») else (if («k» = (1 : ℕ)) then (S.«fastOne»  «g») else (if («k» = (2 : ℕ)) then (S.«eOne»  «g») else ((0 : ℕ) = (0 : ℕ)))))

noncomputable def S.«claim8» : Prop :=
  ((∀ «t» : ℕ, «t» < ((3 : ℕ) * (343 : ℕ)) → (((Numerics.«sBatch» «t») < (49 : ℕ)) ∧ (((Numerics.«sPos» «t») < (Numerics.«sLen» (Numerics.«sBatch» «t»))) ∧ ((Numerics.«sTask» (Numerics.«sBatch» «t») (Numerics.«sPos» «t»)) = «t»)))) ∧ (∀ «x» : ℕ, «x» < (7 : ℕ) → (∀ «y» : ℕ, «y» < (7 : ℕ) → (∀ «i» : ℕ, «i» < (Numerics.«sLen» ((«x» * (7 : ℕ)) + «y»)) → (S.«sRun»  ((Numerics.«sTask» ((«x» * (7 : ℕ)) + «y») «i») / (343 : ℕ)) ((Numerics.«sTask» ((«x» * (7 : ℕ)) + «y») «i») % (343 : ℕ)))))))

def S.Facts : Prop :=
  (S.«qLower»  (0.36230355963167830026 : ℝ)) ∧
  (S.«qAll» ) ∧
  (((Numerics.«gLines» (0 : ℕ)) + (Numerics.«gTraces» (0 : ℕ))) = (0 : ℕ)) ∧
  ((Numerics.«gLines» (Numerics.«gCount»)) = (Numerics.«dCount»)) ∧
  ((Numerics.«gTraces» (Numerics.«gCount»)) = (Numerics.«ringCount»)) ∧
  ((Numerics.«gCount») ≤ (343 : ℕ)) ∧
  (S.«tinyAll» ) ∧
  ((Numerics.«eCount») ≤ (343 : ℕ)) ∧
  ((∀ «t» : ℕ, «t» < ((3 : ℕ) * (343 : ℕ)) → (((Numerics.«sBatch» «t») < (49 : ℕ)) ∧ (((Numerics.«sPos» «t») < (Numerics.«sLen» (Numerics.«sBatch» «t»))) ∧ ((Numerics.«sTask» (Numerics.«sBatch» «t») (Numerics.«sPos» «t»)) = «t»)))) ∧ (∀ «x» : ℕ, «x» < (7 : ℕ) → (∀ «y» : ℕ, «y» < (7 : ℕ) → (∀ «i» : ℕ, «i» < (Numerics.«sLen» ((«x» * (7 : ℕ)) + «y»)) → (S.«sRun»  ((Numerics.«sTask» ((«x» * (7 : ℕ)) + «y») «i») / (343 : ℕ)) ((Numerics.«sTask» ((«x» * (7 : ℕ)) + «y») «i») % (343 : ℕ))))))) ∧
  True

end

section -- LowerH.Lib




/-! Tactics for stepping through generated code. They only rearrange terms, and leave every conversion to the kernel. -/
namespace Fx
open Lean Meta Elab Tactic

theorem put {α : Type} (v t : α) (B : α → Prop) (h : v = t) (b : B t) : ∀ x, x = v → B x :=
  fun _ hx => (hx.trans h) ▸ b

/-- `R (let x := v; b)` becomes `∀ x, x = v → R b`. -/
partial def telescope (R e : Expr) (xs vars : Array Expr) : MetaM Expr :=
  match e.consumeMData with
  | .letE n t v b _ => withLocalDeclD n t fun x =>
    withLocalDeclD `h (mkApp3 (mkConst ``Eq [1]) t x (v.instantiateRev xs)) fun h =>
      telescope R b (xs.push x) ((vars.push x).push h)
  | e => mkForallFVars vars (mkApp R (e.instantiateRev xs))

partial def applyLets (e pf : Expr) (ts : Array Expr) : Expr :=
  match e.consumeMData with
  | .letE n t v b _ => .letE n t v (applyLets b pf (ts.push t)) false
  | _ => (List.range ts.size).foldl (init := pf) fun pf i =>
    let x := Expr.bvar (ts.size - 1 - i)
    mkApp2 pf x (mkApp2 (mkConst ``Eq.refl [1]) ts[i]! x)

/-- On a goal `R (f args)`, unfolds the constant `f`, or rewrites with `h : f = _`, and turns the lets into hypotheses. -/
elab "fx_open" h:(colGt ident)? : tactic => liftMetaTactic1 fun g => do
  let .app R w := (← instantiateMVars (← g.getType)).consumeMData | throwError "fx_open"
  let f := w.getAppFn
  let α ← inferType f
  let (v, eq) ← match h with
    | some h => do
      let d ← getLocalDeclFromUserName h.getId
      pure (d.type.appArg!, d.toExpr)
    | none => do pure ((← getConstInfo f.constName!).value!, ← mkEqRefl f)
  let e := v.beta w.getAppArgs
  let T ← telescope R e #[] #[]
  let next ← mkFreshExprSyntheticOpaqueMVar T
  -- `id` prevents beta reduction, so that the kernels see the variables as opaque.
  let pf := applyLets e (mkApp2 (mkConst ``id [0]) T next) #[]
  let B := Expr.lam `x α (mkApp R (mkAppN (.bvar 0) w.getAppArgs)) .default
  g.assign (mkAppN (mkConst ``put) #[α, v, v, B, mkApp2 (mkConst ``Eq.refl [1]) α v, pf, f, eq])
  return next.mvarId!

/-- On a goal `R (c args) w`, unfolds the constant `c`. -/
elab "fx_spec" : tactic => liftMetaTactic1 fun g => do
  let .app (.app R s) w := (← instantiateMVars (← g.getType)).consumeMData | throwError "fx_spec"
  g.replaceTargetDefEq (mkApp2 R ((← getConstInfo s.getAppFn.constName!).value!.beta s.getAppArgs) w)

def putGoal (g : MVarId) (eq : Option Expr) : MetaM MVarId := do
  let .forallE n α (.forallE _ (.app _ v) B _) _ := (← g.getType).consumeMData | throwError "fx_put"
  let B := B.lowerLooseBVars 1 1
  let eq := eq.getD (mkApp2 (mkConst ``Eq.refl [1]) α v)
  let t := (← inferType eq).appArg!
  let next ← mkFreshExprSyntheticOpaqueMVar (B.instantiate1 t)
  g.assign (mkAppN (mkConst ``put) #[α, v, t, .lam n α B .default, eq, next])
  return next.mvarId!

/-- On a goal `∀ x, x = v → B x`, substitutes `v`. -/
elab "fx_put" : tactic => liftMetaTactic1 fun g => do putGoal g none

/-- On a goal `∀ x, x = v → B x`, substitutes `t`, given a proof of `v = t`. -/
elab "fx_via" h:term:max : tactic => withMainContext do
  let eq ← instantiateMVars (← Tactic.elabTerm h none)
  liftMetaTactic1 fun g => do putGoal g eq

/-- The same, leaving `∀ x, x = v → t = x` as the first goal. -/
elab "fx_as" t:term:max : tactic => withMainContext do
  let t ← instantiateMVars (← Tactic.elabTerm t none)
  liftMetaTactic fun g => do
    let .forallE n α (.forallE m e@(.app _ v) _ _) _ := (← g.getType).consumeMData | throwError "fx_as"
    let h ← mkFreshExprSyntheticOpaqueMVar (.forallE n α (.forallE m e (mkApp3 (mkConst ``Eq [1]) α t (.bvar 1)) .default) .default)
    return [h.mvarId!, ← putGoal g (mkApp4 (mkConst ``Eq.symm [1]) α t v (mkApp2 h v (mkApp2 (mkConst ``Eq.refl [1]) α v)))]

end Fx




/-! Fixed point balls in one machine word. -/
namespace Fx.Two
/-- `𝟚25` is the literal `33554432`. -/
scoped macro:max "𝟚" n:num : term => return Lean.Syntax.mkNumLit (toString (2 ^ n.getNat))
/-- Bounds an absolute value, given bounds on some others. -/
scoped macro "between" h:(colGt ident)* : tactic => do
  let t ← h.mapM fun h => `(tactic| ((try rw [abs_le] at $h:ident); try push_cast at $h:ident))
  `(tactic| ($[$t];*; rw [abs_le]; push_cast; constructor <;> linarith only [$[$h:term],*]))
end Fx.Two

namespace Fx
open Numerics Finset Two
noncomputable section

structure Enc (x : ℝ) (w : ℕ) : Prop where intro ::
  out : w < 𝟚64 → |x * 𝟚54 - ((w / 128 : ℕ) - 𝟚56)| ≤ fx_rad w - 1

structure Imp (P : Prop) (w : ℕ) : Prop where intro ::
  out : w = 1 → P

theorem ite_imp {c : Prop} {d : Decidable c} {a b a' b' : Prop} (h : a → a') (k : b → b') :
    @ite _ c d a b → @ite _ c d a' b' := by split_ifs <;> assumption

theorem all_imp {n : ℕ} {a b : ℕ → Prop} (h : ∀ i, a i → b i) (k : ∀ i, i < n → a i) : ∀ i, i < n → b i :=
  fun i hi => h i (k i hi)

theorem Imp.mk {c P : Prop} {d : Decidable c} (h : c → P) : Imp P (@ite _ c d 1 0) :=
  ⟨fun k => h (by simpa using k)⟩

theorem p_eq (k : ℕ) : fx_p k = 2 ^ (k % 64) := by
  have h := Nat.mod_lt k (show 0 < 64 by norm_num)
  --> h : k % 64 < 64
  unfold fx_p; generalize k % 64 = j at h ⊢; revert j; decide +kernel

theorem div_spec (a b : ℕ) (hb : 0 < b) : ((a / b : ℕ) : ℝ) * b ≤ a ∧ (a : ℝ) ≤ ((a / b : ℕ) + 1) * b :=
  ⟨mod_cast Nat.div_mul_le_self a b, by norm_cast; rw [mul_comm]; /-> ⊢ a ≤ b * (a / b + 1) -/ exact (Nat.lt_mul_div_succ a hb).le⟩

theorem scaled {x m r U : ℝ} (hU : 0 < U) : |x - m * U| ≤ r * U ↔ |x / U - m| ≤ r := by
  rw [← div_le_iff₀ hU, ← abs_of_pos hU, ← abs_div, abs_of_pos hU, sub_div, mul_div_cancel_right₀ _ hU.ne']

macro "fx_plain" l:(Lean.Parser.Tactic.location)? : tactic => `(tactic| simp only [fx_pad, fx_pad2, Nat.sub_self, Nat.zero_sub, Nat.zero_mul, Nat.add_zero, ite_self] $(l)?)

theorem rd_eq (T : ℕ → ℕ) (s : ℕ) : rdM T s = T := by funext z; unfold rdM; /-> z : ℕ  ⊢ (have zv_ := T z; if z = 18446744073709551615 ∧ zv_ % 3 = 1 ∧ zv_ % s = 1 then fx_pad zv_ zv_ zv_ zv_ zv_ zv_ zv_ zv_ zv_ zv_ zv_ zv_ zv_ zv_ zv_ zv_ zv_ zv_ zv_ zv_ zv_ zv_ zv_ zv_ zv_ zv_ zv_ zv_ zv_ zv_ zv_ zv_ zv_ zv_ zv_ zv_ zv_ zv_ zv_ zv_ zv_ zv_ zv_ zv_ zv_ zv_ zv_ zv_ zv_ zv_ zv_ zv_ zv_ zv_ zv_ zv_ zv_ zv_ zv_ zv_ else zv_) = T z -/ fx_plain

def Word (P : ℕ → Prop) (w : ℕ) : Prop := w < 𝟚64 → P w

theorem passed {c : Prop} {d : Decidable c} {a z v : ℕ} (e : v = @ite _ c d a (fx_fail z)) (h : v < 𝟚64) : c ∧ v = a := by
  by_cases k : c
  --> k : c
  exacts [⟨k, e.trans (if_pos k)⟩, absurd (e.trans (if_neg k)) h.ne]

theorem rad_eq {w : ℕ} (h : w < 𝟚64) : fx_rad w = radiusM (w % 128) := if_pos (Nat.le_of_lt_succ h)
theorem rad_congr {v w : ℕ} (h : v < 𝟚64) (k : w < 𝟚64) (e : v % 128 = w % 128) : fx_rad v = fx_rad w := by rw [rad_eq h, rad_eq k, e]
theorem lt_of_rad {w : ℕ} (h : fx_rad w < 𝟚64) : w < 𝟚64 := by
  by_contra c; rw [show fx_rad w = w from if_neg (mt Nat.lt_succ_of_le c)] at h; /-> h : w < 18446744073709551616;  c : ¬w < 18446744073709551616  ⊢ False -/ exact c h
theorem radius_lt : ∀ c < 128, radiusM c < 𝟚50 := by decide +kernel

theorem dist_cast (a b : ℕ) : (fx_dist a b : ℝ) = |(a - b : ℝ)| := by
  rw [fx_dist, Nat.cast_sub min_le_max]; push_cast; /-> ⊢ max ↑a ↑b - min ↑a ↑b = |↑a - ↑b| -/ exact max_sub_min_eq_abs' ..
theorem sub_cast (a b : ℕ) : ((a - b : ℕ) : ℝ) = a - b + (b - a : ℕ) := by
  rw [sub_add_eq_add_sub, eq_sub_iff_add_eq]; norm_cast; omega
theorem sign_cast (s : ℕ) : (-1 : ℝ) ^ s = 1 - 2 * (s % 2 : ℕ) := by
  rw [neg_one_pow_eq_pow_mod_two]; /-> ⊢ (-1) ^ (s % 2) = 1 - 2 * ↑(s % 2) -/ obtain c | c := s.mod_two_eq_zero_or_one <;> norm_num [c]
theorem mid_eq {w : ℕ} (h : w < 𝟚64) : ((w / 128 : ℕ) - 𝟚56 : ℝ) = -(-1) ^ (w / 𝟚63) * fx_dist (w / 128) 𝟚56 := by
  unfold fx_dist; generalize hv : max (w / 128) _ - _ = v
  --> v : ℕ;  hv : max (w / 128) 72057594037927936 - min (w / 128) 72057594037927936 = v
  --> ⊢ ↑(w / 128) - 72057594037927936 = -(-1) ^ (w / 9223372036854775808) * ↑v
  obtain ⟨c, e⟩ | ⟨c, e⟩ : w / 𝟚63 = 0 ∧ w / 128 + v = 𝟚56 ∨ w / 𝟚63 = 1 ∧ w / 128 = v + 𝟚56 := by omega
  all_goals rw [c]; apply_fun ((↑) : ℕ → ℝ) at e; push_cast at e; linear_combination e

namespace Enc
variable {x y : ℝ} {a b : ℕ}

theorem guard {c : Prop} {d : Decidable c} (h : c → Enc x a) : Enc x (@ite _ c d a (fx_fail b)) :=
  ⟨fun k => by obtain ⟨c, e⟩ := passed rfl k; rw [e] at k ⊢; /-> d : Decidable c✝;  h : c✝ → Enc x a;  k : a < 18446744073709551616;  c : c✝;  e : (if c✝ then a else fx_fail b) = a  ⊢ |x * 18014398509481984 - (↑(a / 128) - 72057594037927936)| ≤ ↑(fx_rad a) - 1 -/ exact (h c).out k⟩
protected theorem ite {c : Prop} {d : Decidable c} (h : Enc x a) (k : Enc y b) : Enc (@ite _ c d x y) (@ite _ c d a b) := by
  split_ifs <;> assumption
protected theorem «show» (h : Enc x a) : Enc x (fx_show a) := h

theorem mk (hb : b < 128) (h : |x * 𝟚54 - (a - 𝟚56)| ≤ radiusM b - 1) : Enc x (a * 128 + b) :=
  ⟨fun k => by rwa [rad_eq k, show (a * 128 + b) / 128 = a by omega, Nat.mul_add_mod_of_lt hb]⟩
theorem sharp (ha : a % 128 = 0) (h : x * 𝟚61 = a - 𝟚63) : Enc x a := by
  obtain ⟨a, rfl⟩ : ∃ b, a = b * 128 + 0 := ⟨a / 128, by omega⟩
  --> ⊢ Enc x (a * 128 + 0)
  refine mk (by decide) ?_
  --> ⊢ |x * 18014398509481984 - (↑a - 72057594037927936)| ≤ ↑(radiusM 0) - 1
  rw [show radiusM 0 = 1 from if_pos rfl]; /-> ⊢ |x * 18014398509481984 - (↑a - 72057594037927936)| ≤ ↑1 - 1 -/ between h
protected theorem zero : Enc 0 𝟚63 := sharp rfl (by norm_num)

theorem coded {r : ℕ} (h : a < 𝟚57 → r < 𝟚50 → |x * 𝟚54 - (a - 𝟚56)| ≤ r - 1) : Enc x (a * 128 + fx_code (levelM r)) := by
  refine ⟨fun k => Enc.out ((?_ : Word (fun c => Enc x (a * 128 + c)) _) (le_add_self.trans_lt k)) k⟩
  --> k : a * 128 + fx_code (levelM r) < 18446744073709551616
  --> ⊢ Word (fun c => Enc x (a * 128 + c)) (fx_code (levelM r))
  replace h := h (by omega)
  --> h : r < 1125899906842624 → |x * 18014398509481984 - (↑a - 72057594037927936)| ≤ ↑r - 1
  generalize hz : levelM r = z
  --> z : ℕ;  hz : levelM r = z  ⊢ Word (fun c => Enc x (a * 128 + c)) (fx_code z)
  fx_open; rintro R hR _ - c hc k
  --> R : ℕ
  --> hR : R = if z < 4096 then z else if z < 8192 then (z - 4095) * 1024 else if z < 12288 then (z - 8191) * 1048576 else (z - 12287) * 1073741824
  --> c : ℕ;  hc : c = (3 * e✝ + min ((R - 1) / fx_p e✝) 6) % 128
  --> k : (if R ≤ fx_rad c then c else fx_fail 0) < 18446744073709551616
  --> ⊢ Enc x (a * 128 + if R ≤ fx_rad c then c else fx_fail 0)
  replace hc : c < 128 := hc.trans_lt (Nat.mod_lt _ (by decide))
  obtain ⟨l, e⟩ := passed rfl k
  --> l : R ≤ fx_rad c;  e : (if R ≤ fx_rad c then c else fx_fail 0) = c
  rw [rad_eq (hc.trans (by decide)), Nat.mod_eq_of_lt hc] at l
  --> l : R ≤ radiusM c
  replace l : r ≤ radiusM c := le_trans (by unfold levelM at hz; clear * - hz hR; split_ifs at hz hR <;> omega) l
  rw [e]; refine mk hc ?_
  --> ⊢ |x * 18014398509481984 - (↑a - 72057594037927936)| ≤ ↑(radiusM c) - 1
  grw [h (l.trans_lt (radius_lt c hc)), l]

theorem word {p n r : ℕ} (h : r < 𝟚64 → |x * 𝟚54 - (p - n - 𝟚56)| ≤ r - 1) : Enc x (fx_word p n r) := by
  fx_open; fx_via (rd_eq fx_code 7); refine guard fun l => coded (r := r) fun _ k => ?_
  --> l : n ≤ p;  x✝ : p - n < 144115188075855872;  k : r < 1125899906842624
  --> ⊢ |x * 18014398509481984 - (↑(p - n) - 72057594037927936)| ≤ ↑r - 1
  rw [Nat.cast_sub l]; /-> ⊢ |x * 18014398509481984 - (↑p - ↑n - 72057594037927936)| ≤ ↑r - 1 -/ exact h (k.trans (by decide))

protected theorem fix (n e : ℕ) : Enc (S.fix n e) (fx_fix n e) := by
  fx_open; intro v hv; refine guard fun k => ?_
  --> v : ℕ;  hv : v = n / 2 * fx_p (61 - e);  k : e ≤ 54 ∧ v < 9223372036854775808
  --> ⊢ Enc (S.fix n e) (9223372036854775808 + v - n % 2 * (2 * v))
  rw [p_eq, show (61 - e) % 64 = 54 - e + 7 by omega, pow_add, ← mul_assoc] at hv
  --> hv : v = n / 2 * 2 ^ (54 - e) * 2 ^ 7
  have : (𝟚63 + v - n % 2 * (2 * v)) % 128 = 0 ∧ n % 2 * (2 * v) ≤ 𝟚63 + v := by
    obtain c | c := n.mod_two_eq_zero_or_one <;> rw [c] <;> omega
  refine sharp this.1 ?_
  --> ⊢ S.fix n e * 2305843009213693952 = ↑(9223372036854775808 + v - n % 2 * (2 * v)) - 9223372036854775808
  rw [Nat.cast_sub this.2, S.fix, sign_cast, hv]; push_cast; rw [pow_sub₀ _ two_ne_zero k.1]; /-> ⊢ (1 - 2 * ↑(n % 2)) * ↑(n / 2) / 2 ^ e * 2305843009213693952 = 9223372036854775808 + ↑(n / 2) * (2 ^ 54 * (2 ^ e)⁻¹) * 128 - ↑(n % 2) * (2 * (↑(n / 2) * (2 ^ 54 * (2 ^ e)⁻¹) * 128)) - 9223372036854775808 -/ ring

protected theorem nat (n : ℕ) : Enc n (fx_nat n) := by simpa [S.fix, fx_nat] using Enc.fix (2 * n) 0
theorem lit (n : ℕ) (h : x = n) : Enc x (fx_nat n) := h ▸ Enc.nat n

theorem flip_eq {s : ℕ} (e : b = fx_flip s a) (k : b < 𝟚64) :
    a < 𝟚64 ∧ fx_rad b = fx_rad a ∧ ((b / 128 : ℕ) - 𝟚56 : ℝ) = (-1) ^ s * ((a / 128 : ℕ) - 𝟚56) := by
  unfold fx_flip fx_dist at e
  --> e : b = if a ≤ 18446744073709551615 then (max (s % 2 * 144115188075855872) (a / 128) - min (s % 2 * 144115188075855872) (a / 128)) * 128 + a % 128 else a
  have ha : a < 𝟚64 := by by_contra c; rw [e, if_neg (mt Nat.lt_succ_of_le c)] at k; /-> k : a < 18446744073709551616;  c : ¬a < 18446744073709551616  ⊢ False -/ exact c k
  rw [if_pos (Nat.le_of_lt_succ ha)] at e
  --> e : b = (max (s % 2 * 144115188075855872) (a / 128) - min (s % 2 * 144115188075855872) (a / 128)) * 128 + a % 128
  refine ⟨ha, rad_congr k ha (by rw [e, Nat.mul_add_mod', Nat.mod_mod]), ?_⟩
  --> ⊢ ↑(b / 128) - 72057594037927936 = (-1) ^ s * (↑(a / 128) - 72057594037927936)
  obtain ⟨c, e⟩ | ⟨c, e⟩ : s % 2 = 0 ∧ b / 128 = a / 128 ∨ s % 2 = 1 ∧ b / 128 + a / 128 = 𝟚57 := by omega
  all_goals rw [sign_cast, c]; apply_fun ((↑) : ℕ → ℝ) at e; push_cast at e ⊢; linear_combination e

protected theorem flip (s : ℕ) (h : Enc x a) : Enc ((-1) ^ s * x) (fx_flip s a) := ⟨fun k => by
  --> ⊢ |(-1) ^ s * x * 18014398509481984 - (↑(fx_flip s a / 128) - 72057594037927936)| ≤ ↑(fx_rad (fx_flip s a)) - 1
  obtain ⟨ha, e, f⟩ := flip_eq rfl k
  --> ha : a < 18446744073709551616;  e : fx_rad (fx_flip s a) = fx_rad a
  --> f : ↑(fx_flip s a / 128) - 72057594037927936 = (-1) ^ s * (↑(a / 128) - 72057594037927936)
  rw [e, f, mul_assoc, ← mul_sub, abs_mul, abs_neg_one_pow, one_mul]; /-> ⊢ |x * 18014398509481984 - (↑(a / 128) - 72057594037927936)| ≤ ↑(fx_rad a) - 1 -/ exact h.out ha⟩
protected theorem neg (h : Enc x a) : Enc (-x) (fx_neg a) := by simpa [fx_neg] using h.flip 1

protected theorem abs (h : Enc x a) : Enc |x| (fx_abs a) := by
  unfold fx_abs fx_neg; generalize hb : fx_flip 1 a = b
  --> b : ℕ;  hb : fx_flip 1 a = b  ⊢ Enc |x| (max a b)
  refine ⟨fun k => ?_⟩
  --> k : max a b < 18446744073709551616
  --> ⊢ ||x| * 18014398509481984 - (↑(max a b / 128) - 72057594037927936)| ≤ ↑(fx_rad (max a b)) - 1
  obtain ⟨ha, e, f⟩ := flip_eq hb.symm (max_lt_iff.1 k).2
  --> ha : a < 18446744073709551616;  e : fx_rad b = fx_rad a
  --> f : ↑(b / 128) - 72057594037927936 = (-1) ^ 1 * (↑(a / 128) - 72057594037927936)
  have := (abs_abs_sub_abs_le ..).trans (h.out ha)
  --> this : ||x * 18014398509481984| - |↑(a / 128) - 72057594037927936|| ≤ ↑(fx_rad a) - 1
  have m {a b : ℕ} (c : a ≤ b) : ((a / 128 : ℕ) : ℝ) ≤ (b / 128 : ℕ) := by gcongr
  rw [abs_mul, Nat.abs_ofNat] at this
  --> this : ||x| * 18014398509481984 - |↑(a / 128) - 72057594037927936|| ≤ ↑(fx_rad a) - 1
  obtain c | c := le_total a b
  --> c : a ≤ b
  · rw [abs_of_nonpos (a := _ - 𝟚56) (by linarith only [f, m c])] at this
    --> this : ||x| * 18014398509481984 - -(↑(a / 128) - 72057594037927936)| ≤ ↑(fx_rad a) - 1
    rwa [max_eq_right c, e, f, pow_one, neg_one_mul]
  --> c : b ≤ a
  · rwa [max_eq_left c, ← abs_of_nonneg (a := (_ - 𝟚56 : ℝ))]; /-> ⊢ 0 ≤ ↑(a / 128) - 72057594037927936 -/ linarith only [f, m c]

protected theorem add (h : Enc x a) (k : Enc y b) : Enc (x + y) (fx_add a b) := by
  fx_open; refine word fun c => ?_
  --> c : fx_rad a + fx_rad b < 18446744073709551616
  --> ⊢ |(x + y) * 18014398509481984 - (↑(a / 128 + b / 128) - ↑72057594037927936 - 72057594037927936)| ≤ ↑(fx_rad a + fx_rad b) - 1
  have h := h.out (lt_of_rad (by omega)); have k := k.out (lt_of_rad (by omega)); /-> h : |x * 18014398509481984 - (↑(a / 128) - 72057594037927936)| ≤ ↑(fx_rad a) - 1;  k : |y * 18014398509481984 - (↑(b / 128) - 72057594037927936)| ≤ ↑(fx_rad b) - 1 -/ between h k

protected theorem sub (h : Enc x a) (k : Enc y b) : Enc (x - y) (fx_sub a b) := by fx_open; /-> ⊢ Enc (x - y) (fx_add a (fx_neg b)) -/ exact sub_eq_add_neg x y ▸ h.add k.neg

protected theorem times (n : ℕ) (h : Enc x a) (e : y = n) : Enc (y * x) (fx_times n a) := by
  fx_open; refine word fun c => ?_
  --> c : n * fx_rad a + 1 < 18446744073709551616
  --> ⊢ |y * x * 18014398509481984 - (↑(72057594037927936 + n * (a / 128 - 72057594037927936)) - ↑(n * (72057594037927936 - a / 128)) - 72057594037927936)| ≤ ↑(n * fx_rad a + 1) - 1
  rw [e]; push_cast; rw [sub_cast]
  --> ⊢ |↑n * x * 18014398509481984 - (72057594037927936 + ↑n * (↑(a / 128) - ↑72057594037927936 + ↑(72057594037927936 - a / 128)) - ↑n * ↑(72057594037927936 - a / 128) - 72057594037927936)| ≤ ↑n * ↑(fx_rad a) + 1 - 1
  obtain rfl | hn := n.eq_zero_or_pos
  --> e : y = ↑0;  c : 0 * fx_rad a + 1 < 18446744073709551616
  --> ⊢ |↑0 * x * 18014398509481984 - (72057594037927936 + ↑0 * … - ↑0 * ↑(72057594037927936 - a / 128) - 72057594037927936)| ≤ ↑0 * ↑(fx_rad a) + 1 - 1
  · norm_num
  --> hn : n > 0
  have h := abs_le.1 (h.out (lt_of_rad (by have := Nat.le_mul_of_pos_left (fx_rad a) hn; /-> this : fx_rad a ≤ n * fx_rad a  ⊢ fx_rad a < 18446744073709551616 -/ omega)))
  --> h : -(↑(fx_rad a) - 1) ≤ x * 18014398509481984 - (↑(a / 128) - 72057594037927936) ∧ x * 18014398509481984 - (↑(a / 128) - 72057594037927936) ≤ ↑(fx_rad a) - 1
  have k := n.cast_nonneg (α := ℝ); have l := mul_le_mul_of_nonneg_left h.1 k; have r := mul_le_mul_of_nonneg_left h.2 k
  --> k : 0 ≤ ↑n
  --> l : ↑n * -(↑(fx_rad a) - 1) ≤ ↑n * (x * 18014398509481984 - (↑(a / 128) - 72057594037927936))
  --> r : ↑n * (x * 18014398509481984 - (↑(a / 128) - 72057594037927936)) ≤ ↑n * (↑(fx_rad a) - 1)
  between k l r

protected theorem sum {T : ℕ → ℕ} {m n : ℕ} {f : ℕ → ℝ} (ha : a = sumM T m) (hm : m = n) (h : ∀ i, Enc (f i) (T i)) :
    Enc (∑ i ∈ range n, f i) a := by
  rw [ha, hm]; fx_open; fx_put; refine word fun c => ?_
  --> c : (fun m_ => ∑ k_ ∈ range n, fx_term (T k_) m_) 2 + 1 < 18446744073709551616
  --> ⊢ |(∑ i ∈ range n, f i) * 18014398509481984 - (↑((fun m_ => ∑ k_ ∈ range n, fx_term (T k_) m_) 0 + 72057594037927936) - ↑((fun m_ => ∑ k_ ∈ range n, fx_term (T k_) m_) 1) - 72057594037927936)| ≤ ↑((fun m_ => ∑ k_ ∈ range n, fx_term (T k_) m_) 2 + 1) - 1
  push_cast
  --> ⊢ |… - (∑ x ∈ range n, ↑(fx_term (T x) 0) + 72057594037927936 - ∑ x ∈ range n, ↑(fx_term (T x) 1) - 72057594037927936)| ≤ ∑ x ∈ range n, ↑(fx_term (T x) 2) + 1 - 1
  rw [sub_right_comm _ _ 𝟚56, add_sub_cancel_right, add_sub_cancel_right, ← sum_sub_distrib, sum_mul, ← sum_sub_distrib]
  --> ⊢ |∑ x ∈ range n, (f x * 18014398509481984 - (↑(fx_term (T x) 0) - ↑(fx_term (T x) 1)))| ≤ ∑ x ∈ range n, ↑(fx_term (T x) 2)
  refine (abs_sum_le_sum_abs _ _).trans (sum_le_sum fun i hi => ?_)
  --> i : ℕ;  hi : i ∈ range n
  --> ⊢ |f i * 18014398509481984 - (↑(fx_term (T i) 0) - ↑(fx_term (T i) 1))| ≤ ↑(fx_term (T i) 2)
  have h := (h i).out (lt_of_rad ((single_le_sum (f := fun i => fx_term (T i) 2) (fun _ _ => Nat.zero_le _) hi).trans_lt (Nat.lt_of_succ_lt c)))
  --> h : |f i * 18014398509481984 - (↑(T i / 128) - 72057594037927936)| ≤ ↑(fx_rad (T i)) - 1
  unfold fx_term; simp only [Nat.reduceEqDiff, ↓reduceIte]; rw [sub_cast]; /-> ⊢ |f i * 18014398509481984 - (↑(T i / 128) - ↑72057594037927936 + ↑(72057594037927936 - T i / 128) - ↑(72057594037927936 - T i / 128))| ≤ ↑(fx_rad (T i)) -/ between h

theorem mulhi_eq (a b : ℕ) : fx_mulhi a b = a * b / 2 ^ 62 := by
  have : a * b = a / 2147483648 * (b / 2147483648) * 2 ^ 62 + (a / 2147483648 * (b % 2147483648) +
      a % 2147483648 * (b / 2147483648)) * 2147483648 + a % 2147483648 * (b % 2147483648) := by
    conv_lhs => rw [← Nat.div_add_mod a 2147483648, ← Nat.div_add_mod b 2147483648]
    --> ⊢ (2147483648 * (a / 2147483648) + a % 2147483648) * (2147483648 * (b / 2147483648) + b % 2147483648) = …
    ring
  rw [fx_mulhi, this]; clear this; /-> ⊢ a / 2147483648 * (b / 2147483648) + (a / 2147483648 * (b % 2147483648) + a % 2147483648 * (b / 2147483648) + a % 2147483648 * (b % 2147483648) / 2147483648) / 2147483648 = (a / 2147483648 * (b / 2147483648) * 2 ^ 62 + (a / 2147483648 * (b % 2147483648) + a % 2147483648 * (b / 2147483648)) * 2147483648 + a % 2147483648 * (b % 2147483648)) / 2 ^ 62 -/ omega

protected theorem mul (h : Enc x a) (k : Enc y b) : Enc (x * y) (fx_mul a b) := by
  fx_open; intro X hX Y hY v hv; fx_put; refine guard fun c => word fun _ => ?_
  --> X : ℕ;  hX : X = fx_dist (a / 128) 72057594037927936 * 16;  Y : ℕ
  --> hY : Y = fx_dist (b / 128) 72057594037927936 * 16;  v : ℕ;  hv : v = fx_mulhi X Y
  --> c : a ≤ 18446744073709551615 ∧ b ≤ 18446744073709551615
  --> x✝ : ((X / 1099511627776 + fx_rad a / 68719476736 + 2) * fx_rad b + (Y / 1099511627776 + 1) * fx_rad a) / 262144 + 3 < 18446744073709551616
  --> ⊢ |x * y * 18014398509481984 - (↑(72057594037927936 + v) - ↑((a / 9223372036854775808 + b / 9223372036854775808) % 2 * (2 * v)) - 72057594037927936)| ≤ ↑(((X / 1099511627776 + fx_rad a / 68719476736 + 2) * fx_rad b + (Y / 1099511627776 + 1) * fx_rad a) / 262144 + 3) - 1
  have ha := Nat.lt_succ_of_le c.1; have hb := Nat.lt_succ_of_le c.2
  --> ha : a < Nat.succ 18446744073709551615;  hb : b < Nat.succ 18446744073709551615
  have h := (h.out ha).trans (sub_one_lt _).le; have k := (k.out hb).trans (sub_one_lt _).le
  --> h : |x * 18014398509481984 - (↑(a / 128) - 72057594037927936)| ≤ ↑(fx_rad a)
  --> k : |y * 18014398509481984 - (↑(b / 128) - 72057594037927936)| ≤ ↑(fx_rad b)
  rw [mid_eq ha] at h; rw [mid_eq hb] at k
  --> h : |x * 18014398509481984 - -(-1) ^ (a / 9223372036854775808) * ↑(fx_dist (a / 128) 72057594037927936)| ≤ ↑(fx_rad a)
  --> k : |y * 18014398509481984 - -(-1) ^ (b / 9223372036854775808) * ↑(fx_dist (b / 128) 72057594037927936)| ≤ ↑(fx_rad b)
  have h1 := div_spec (X * Y) (2 ^ 62) (by decide); rw [← mulhi_eq, ← hv] at h1
  --> h1 : ↑v * ↑(2 ^ 62) ≤ ↑(X * Y) ∧ ↑(X * Y) ≤ (↑v + 1) * ↑(2 ^ 62)
  have h2 := mul_le_mul_of_nonneg_right (div_spec X 𝟚40 (by decide)).2 (fx_rad b).cast_nonneg
  --> h2 : ↑X * ↑(fx_rad b) ≤ (↑(X / 1099511627776) + 1) * ↑1099511627776 * ↑(fx_rad b)
  have h3 := mul_le_mul_of_nonneg_right (div_spec Y 𝟚40 (by decide)).2 (fx_rad a).cast_nonneg
  --> h3 : ↑Y * ↑(fx_rad a) ≤ (↑(Y / 1099511627776) + 1) * ↑1099511627776 * ↑(fx_rad a)
  have h4 := mul_le_mul_of_nonneg_right (div_spec (fx_rad a) 𝟚36 (by decide)).2 (fx_rad b).cast_nonneg
  --> h4 : ↑(fx_rad a) * ↑(fx_rad b) ≤ (↑(fx_rad a / 68719476736) + 1) * ↑68719476736 * ↑(fx_rad b)
  have h5 := (div_spec ((X / 𝟚40 + fx_rad a / 𝟚36 + 2) * fx_rad b + (Y / 𝟚40 + 1) * fx_rad a) 𝟚18 (by decide)).2
  --> h5 : ↑((X / 1099511627776 + fx_rad a / 68719476736 + 2) * fx_rad b + (Y / 1099511627776 + 1) * fx_rad a) ≤ (↑(((X / 1099511627776 + fx_rad a / 68719476736 + 2) * fx_rad b + (Y / 1099511627776 + 1) * fx_rad a) / 262144) + 1) * ↑262144
  have prod {x y u v r s : ℝ} (h : |x - u| ≤ r) (k : |y - v| ≤ s) : |x * y - u * v| ≤ (|u| + r) * s + |v| * r := by
    have := (abs_nonneg _).trans h
    --> this : 0 ≤ r
    grw [show x * y - u * v = (u + (x - u)) * (y - v) + v * (x - u) by ring, abs_add_le, abs_mul, abs_mul, abs_add_le, h, k]
  have h6 := prod h k; simp only [abs_mul, abs_neg, abs_neg_one_pow, Nat.abs_cast] at h6
  --> h6 : |x * 18014398509481984 * (y * 18014398509481984) - -(-1) ^ (a / 9223372036854775808) * ↑(fx_dist (a / 128) 72057594037927936) * (-(-1) ^ (b / 9223372036854775808) * ↑(fx_dist (b / 128) 72057594037927936))| ≤ (1 * ↑(fx_dist (a / 128) 72057594037927936) + ↑(fx_rad a)) * ↑(fx_rad b) + 1 * ↑(fx_dist (b / 128) 72057594037927936) * ↑(fx_rad a)
  have h7 := congr($(sign_cast (a / 𝟚63 + b / 𝟚63)) * (X * Y)); rw [pow_add] at h7
  --> h7 : (-1) ^ (a / 9223372036854775808) * (-1) ^ (b / 9223372036854775808) * (↑X * ↑Y) = (1 - 2 * ↑((a / 9223372036854775808 + b / 9223372036854775808) % 2)) * (↑X * ↑Y)
  clear hv h k prod; subst hX hY
  --> h : Enc x a;  k : Enc y b
  --> h2 : ↑(fx_dist (a / 128) 72057594037927936 * 16) * ↑(fx_rad b) ≤ (↑(fx_dist (a / 128) 72057594037927936 * 16 / 1099511627776) + 1) * ↑1099511627776 * ↑(fx_rad b)
  --> h3 : ↑(fx_dist (b / 128) 72057594037927936 * 16) * ↑(fx_rad a) ≤ (↑(fx_dist (b / 128) 72057594037927936 * 16 / 1099511627776) + 1) * ↑1099511627776 * ↑(fx_rad a)
  --> x✝ : ((fx_dist (a / 128) 72057594037927936 * 16 / 1099511627776 + fx_rad a / 68719476736 + 2) * fx_rad b + (fx_dist (b / 128) 72057594037927936 * 16 / 1099511627776 + 1) * fx_rad a) / 262144 + 3 < 18446744073709551616
  --> h1 : ↑v * ↑(2 ^ 62) ≤ ↑(fx_dist (a / 128) 72057594037927936 * 16 * (fx_dist (b / 128) 72057594037927936 * 16)) ∧ ↑(fx_dist (a / 128) 72057594037927936 * 16 * (fx_dist (b / 128) 72057594037927936 * 16)) ≤ (↑v + 1) * ↑(2 ^ 62)
  --> h5 : ↑((fx_dist (a / 128) 72057594037927936 * 16 / 1099511627776 + fx_rad a / 68719476736 + 2) * fx_rad b + (fx_dist (b / 128) 72057594037927936 * 16 / 1099511627776 + 1) * fx_rad a) ≤ (↑(((fx_dist (a / 128) 72057594037927936 * 16 / 1099511627776 + fx_rad a / 68719476736 + 2) * fx_rad b + (fx_dist (b / 128) 72057594037927936 * 16 / 1099511627776 + 1) * fx_rad a) / 262144) + 1) * ↑262144
  --> h7 : … * (↑(fx_dist (a / 128) 72057594037927936 * 16) * ↑(fx_dist (b / 128) 72057594037927936 * 16)) = … * (↑(fx_dist (a / 128) 72057594037927936 * 16) * ↑(fx_dist (b / 128) 72057594037927936 * 16))
  --> ⊢ … ≤ ↑(((fx_dist (a / 128) 72057594037927936 * 16 / 1099511627776 + fx_rad a / 68719476736 + 2) * fx_rad b + (fx_dist (b / 128) 72057594037927936 * 16 / 1099511627776 + 1) * fx_rad a) / 262144 + 3) - 1
  obtain c | c := (a / 𝟚63 + b / 𝟚63).mod_two_eq_zero_or_one <;> rw [c] at h7 ⊢ <;> between h1 h2 h3 h4 h5 h6 h7
theorem sqr (h : Enc x a) : Enc (x ^ 2) (fx_sqr a) := by fx_open; /-> ⊢ Enc (x ^ 2) (fx_mul a a) -/ exact sq x ▸ h.mul h

protected theorem real (x : ℝ) : Enc x (fx_real x) := by
  fx_open; fx_put; rintro m -; refine guard fun h => word fun _ => ?_
  --> m : ℕ;  h : |(x + 4) * 18014398509481984 - ↑m| < 1;  x✝ : 2 < 18446744073709551616
  --> ⊢ |x * 18014398509481984 - (↑m - ↑0 - 72057594037927936)| ≤ ↑2 - 1
  have h := h.le; /-> h : |(x + 4) * 18014398509481984 - ↑m| ≤ 1 -/ between h

end Enc

/-- One side of a comparison is a word plus a real number. -/
structure Side (x : ℝ) (w : ℕ) (r : ℝ) : Prop where
  out : Enc (x - r) w

theorem Side.real (x : ℝ) : Side x 𝟚63 x := ⟨by simpa using Enc.zero⟩
theorem Side.word {x : ℝ} {w : ℕ} (h : Enc x w) : Side x w 0 := ⟨by simpa using h⟩
theorem Side.lt {x y r s : ℝ} {a b : ℕ} (h : Side x a r) (k : Side y b s) (c : fx_less a r b s = 1) : x < y := by
  unfold fx_less fx_end at c
  --> c : (if a ≤ 18446744073709551615 ∧ b ≤ 18446744073709551615 ∧ (↑(a / 128 + 1 * fx_rad a) - ↑(72057594037927936 + (1 - 1) * fx_rad a)) / 18014398509481984 + r < (↑(b / 128 + 0 * fx_rad b) - ↑(72057594037927936 + (1 - 0) * fx_rad b)) / 18014398509481984 + s then 1 else if r < s then 0 else 0 * fx_show b * fx_show a) = 1
  simp only [zero_mul, ite_self, ite_eq_left_iff, zero_ne_one, imp_false, not_not] at c
  --> c : a ≤ 18446744073709551615 ∧ b ≤ 18446744073709551615 ∧ … < (↑(b / 128 + 0) - …) / 18014398509481984 + s
  have h := abs_le.1 (h.out.out (Nat.lt_succ_of_le c.1)); have k := abs_le.1 (k.out.out (Nat.lt_succ_of_le c.2.1))
  --> h : -(↑(fx_rad a) - 1) ≤ (x - r) * 18014398509481984 - (↑(a / 128) - 72057594037927936) ∧ (x - r) * 18014398509481984 - (↑(a / 128) - 72057594037927936) ≤ ↑(fx_rad a) - 1
  --> k : -(↑(fx_rad b) - 1) ≤ (y - s) * 18014398509481984 - (↑(b / 128) - 72057594037927936) ∧ (y - s) * 18014398509481984 - (↑(b / 128) - 72057594037927936) ≤ ↑(fx_rad b) - 1
  push_cast at c; /-> c : a ≤ 18446744073709551615 ∧ b ≤ 18446744073709551615 ∧ (↑(a / 128) + 1 * ↑(fx_rad a) - (72057594037927936 + 0 * ↑(fx_rad a))) / 18014398509481984 + r < (↑(b / 128) + 0 - (72057594037927936 + 1 * ↑(fx_rad b))) / 18014398509481984 + s -/ linarith only [h, k, c.2.2]
theorem Side.le {x y r s : ℝ} {a b : ℕ} (h : Side x a r) (k : Side y b s) (c : fx_less a r b s = 1) : x ≤ y := (h.lt k c).le

end
end Fx



/-! The tables lead from the number of a row back to its indices. -/
namespace Fx
open Numerics Two

theorem unpair {n j : ℕ} (i : ℕ) (h : j < n) : (i * n + j) / n = i ∧ (i * n + j) % n = j :=
  (Nat.div_mod_unique (by omega)).2 ⟨by ring, h⟩
theorem pair_lt {m n i j : ℕ} (h : i < m) (k : j < n) : i * n + j < m * n := by grw [← Nat.succ_le_of_lt h, Nat.succ_mul]; omega

theorem place_inj {f g : ℕ → ℕ} (h : ∀ k, f k + g k ≤ f (k + 1)) (a b : ℕ) {i j : ℕ} (hi : i < g a) (hj : j < g b) (e : f a + i = f b + j) : a = b ∧ i = j := by
  have m : Monotone f := monotone_nat_of_le_succ fun k => le_self_add.trans (h k)
  obtain rfl : a = b := by have := @m (a + 1) b; have := @m (b + 1) a; have := h a; have := h b; /-> this✝² : a + 1 ≤ b → f (a + 1) ≤ f b;  this✝¹ : b + 1 ≤ a → f (b + 1) ≤ f a;  this✝ : f a + g a ≤ f (a + 1);  this : f b + g b ≤ f (b + 1) -/ omega
  --> ⊢ a = a ∧ i = j
  omega

def Dim (P : Prop) (n d : ℕ) : Prop := d ≠ 0 → P ∧ n < 𝟚24 ∧ d / 𝟚31 = (n + 5) / 6 + 𝟚32 ∧ d / 𝟚28 % 8 = (n + 5) % 6

theorem dim_spec {SP : ℕ → ℕ} {N BOX SHAPE KEY LEN s x y b} (hSP : ∀ s, SP s = spaceM SP BOX N s) (hx : x < SP s / 4096 % 4096) (hy : y < SP s % 4096)
    (hb : b = SP s / 𝟚24 + (x * (SP s % 4096) + y)) : Dim (KEY b = s * 𝟚24 + x * 4096 + y) (LEN (s / 64) (s % 64) x y) (dimM SP KEY SHAPE LEN b) := by
  fx_open; fx_put; intro s' hs x' ex y' ey; fx_put; intro d hd n hn h
  --> s' : ℕ;  hs : s' = KEY b / 16777216;  x' : ℕ;  ex : x' = KEY b / 4096 % 4096;  y' : ℕ
  --> ey : y' = KEY b % 4096;  d : ℕ
  --> hd : d = if x' < SP s' / 4096 % 4096 ∧ y' < SP s' % 4096 ∧ b = SP s' / 16777216 + (x' * (SP s' % 4096) + y') then SHAPE (s' / 64) (s' % 64) x' y' else 0
  --> n : ℕ;  hn : n = if d = 0 then 16777216 else LEN (s' / 64) (s' % 64) x' y'
  --> h : (if n < 16777216 then (((n + 5) / 6 + 4294967296) * 8 + (n + 5) % 6) * 268435456 + d % 268435456 else 0) ≠ 0
  --> ⊢ KEY b = s * 16777216 + x * 4096 + y ∧ LEN (s / 64) (s % 64) x y < 16777216 ∧ (if n < 16777216 then (((n + 5) / 6 + 4294967296) * 8 + (n + 5) % 6) * 268435456 + d % 268435456 else 0) / 2147483648 = (LEN (s / 64) (s % 64) x y + 5) / 6 + 4294967296 ∧ (if n < 16777216 then (((n + 5) / 6 + 4294967296) * 8 + (n + 5) % 6) * 268435456 + d % 268435456 else 0) / 268435456 % 8 = (LEN (s / 64) (s % 64) x y + 5) % 6
  have lt := (ite_ne_right_iff.1 h).1
  --> lt : n < 16777216
  have z := (ite_ne_left_iff.1 (hn.symm.trans_ne lt.ne)).1
  --> z : ¬d = 0
  obtain ⟨hx', hy', e⟩ := (ite_ne_right_iff.1 (hd.symm.trans_ne z)).1
  --> hx' : x' < SP s' / 4096 % 4096;  hy' : y' < SP s' % 4096
  --> e : b = SP s' / 16777216 + (x' * (SP s' % 4096) + y')
  obtain ⟨rfl, e⟩ := place_inj (f := (SP · / 𝟚24)) (g := fun s => fx_cells (SP s)) (fun s => by
    --> hx : x < SP s✝ / 4096 % 4096;  hy : y < SP s✝ % 4096
    --> hb : b = SP s✝ / 16777216 + (x * (SP s✝ % 4096) + y)
    --> ⊢ SP s / 16777216 + fx_cells (SP s) ≤ SP (s + 1) / 16777216
    rw [hSP (s + 1)]; unfold spaceM; simp only [if_neg s.add_one_ne_zero, Nat.add_sub_cancel]
    --> ⊢ SP s / 16777216 + fx_cells (SP s) ≤ ((SP s / 16777216 + fx_cells (SP s)) * 16777216 + (if (s + 1) / 64 < N then BOX ((s + 1) / 64) ((s + 1) % 64) else 0) % 16777216) / 16777216
    exact (Nat.le_div_iff_mul_le (by decide)).2 le_self_add) s s' (pair_lt hx hy) (pair_lt hx' hy') (hb.symm.trans e)
  --> hs : s = KEY b / 16777216
  --> hd : d = if x' < SP s / 4096 % 4096 ∧ y' < SP s % 4096 ∧ b = SP s / 16777216 + (x' * (SP s % 4096) + y') then SHAPE (s / 64) (s % 64) x' y' else 0
  --> hn : n = if d = 0 then 16777216 else LEN (s / 64) (s % 64) x' y';  hx' : x' < SP s / 4096 % 4096
  --> hy' : y' < SP s % 4096;  e✝ : b = SP s / 16777216 + (x' * (SP s % 4096) + y')
  --> e : x * (SP s % 4096) + y = x' * (SP s % 4096) + y'
  have p := unpair x hy; simp only [e, unpair x' hy'] at p
  --> p : x' = x ∧ y' = y
  rw [if_neg z, p.1, p.2] at hn; rw [if_pos lt, ← hn]; clear * - p hs ex ey lt; /-> ⊢ KEY b = s * 16777216 + x * 4096 + y ∧ n < 16777216 ∧ (… + d % 268435456) / 2147483648 = (n + 5) / 6 + 4294967296 ∧ (… + d % 268435456) / 268435456 % 8 = (n + 5) % 6 -/ and_intros <;> omega

structure Head (n s x y i t a w h : ℕ) : Prop where
  index : w / 𝟚56 = s ∧ w / 𝟚44 % 4096 = x ∧ w / 𝟚32 % 4096 = y ∧ w / 𝟚16 % 𝟚16 = i ∧ w % 𝟚16 = t
  place : h / 𝟚32 = a ∧ h % 𝟚24 = n

def Layout (LEN : ℕ → ℕ → ℕ → ℕ) (H : ℕ → ℕ → ℕ) (row : ℕ → ℕ → ℕ → ℕ → ℕ → ℕ) : Prop :=
  ∀ s < 64, ∀ x y i t, Word (fun v => Word (Head (LEN s x y) s x y i t (v % 𝟚32) (H (v / 𝟚32) 0)) (H (v / 𝟚32) 1)) (row s x y i t)

theorem layout {LEN H row u} {SP DIM CUM : ℕ → ℕ} (N BOX SHAPE KEY SEEK NEAR) (hSP : ∀ s, SP s = spaceM SP BOX N s) (hC : ∀ b, CUM b = cumM CUM DIM b)
    (hD : DIM = dimM SP KEY SHAPE LEN) (hH : H = headM KEY DIM CUM SEEK NEAR) (hR : row = rowM SP DIM CUM u) : Layout (LEN u) H row := by
  have cum (b) : CUM b / 𝟚32 + fx_rows (DIM b) ≤ CUM (b + 1) / 𝟚32 := by
    rw [← Nat.add_mul_div_right _ _ (by decide), hC (b + 1)]; unfold cumM; simp only [if_neg b.add_one_ne_zero, Nat.add_sub_cancel]
    --> ⊢ (CUM b + fx_rows (DIM b) * 4294967296) / 4294967296 ≤ (CUM b + fx_rows (DIM b) * 4294967296 + (fx_rows (DIM b) * (DIM b / 2147483648 - 4294967296) + 15) / 16 * 16 + if (CUM b + fx_rows (DIM b) * 4294967296 + (fx_rows (DIM b) * (DIM b / 2147483648 - 4294967296) + 15) / 16 * 16) % 4294967296 + fx_rows (DIM (b + 1)) * (DIM (b + 1) / 2147483648 - 4294967296) < 4294967296 then 0 else fx_fail 7) / 4294967296
    exact Nat.div_le_div_right (le_self_add.trans le_self_add)
  have low (b) : Word (· % 𝟚32 + fx_rows (DIM b) * (DIM b / 𝟚31 - 𝟚32) < 𝟚32) (CUM b) := by
    rw [hC]; fx_open; fx_put; rintro v - h
    --> v : ℕ
    --> h : (v + if v % 4294967296 + (fun a_ => fx_rows (DIM a_) * (DIM a_ / 2147483648 - 4294967296)) b < 4294967296 then 0 else fx_fail 7) < 18446744073709551616
    --> ⊢ (v + if v % 4294967296 + (fun a_ => fx_rows (DIM a_) * (DIM a_ / 2147483648 - 4294967296)) b < 4294967296 then 0 else fx_fail 7) % 4294967296 + … < 4294967296
    obtain ⟨c, e⟩ := passed rfl (le_add_self.trans_lt h); rw [e, add_zero]; /-> c : v % 4294967296 + (fun a_ => fx_rows (DIM a_) * (DIM a_ / 2147483648 - 4294967296)) b < 4294967296;  e : (if v % 4294967296 + (fun a_ => fx_rows (DIM a_) * (DIM a_ / 2147483648 - 4294967296)) b < 4294967296 then 0 else fx_fail 7) = 0  ⊢ v % 4294967296 + fx_rows (DIM b) * (DIM b / 2147483648 - 4294967296) < 4294967296 -/ exact c
  intro s hs x y i t; subst hR; fx_open; iterate 5 fx_put
  --> s : ℕ;  hs : s < 64;  x y i t : ℕ  ⊢ (long)
  fx_via (rd_eq SP 5); fx_via (rd_eq DIM 5); fx_via (rd_eq CUM 5); fx_put; intro b hb; fx_put; intro h
  --> b : ℕ
  --> hb : b = if x < SP (64 * u + s) / 4096 % 4096 ∧ y < SP (64 * u + s) % 4096 then SP (64 * u + s) / 16777216 + (x * (SP (64 * u + s) % 4096) + y) else fx_fail (100 + s)
  --> h : (if b ≤ 18446744073709551615 ∧ i < DIM b / 16384 % 16384 ∧ t < DIM b % 16384 then CUM b + (i * (DIM b % 16384) + t) * (DIM b / 2147483648) else fx_fail (100 + s)) < 18446744073709551616
  --> ⊢ (long)
  obtain ⟨⟨h1, hi, ht⟩, e⟩ := passed rfl h
  --> e : (if b ≤ 18446744073709551615 ∧ i < DIM b / 16384 % 16384 ∧ t < DIM b % 16384 then CUM b + (i * (DIM b % 16384) + t) * (DIM b / 2147483648) else fx_fail (100 + s)) = CUM b + (i * (DIM b % 16384) + t) * (DIM b / 2147483648)
  --> h1 : b ≤ 18446744073709551615;  hi : i < DIM b / 16384 % 16384;  ht : t < DIM b % 16384  ⊢ (long)
  obtain ⟨⟨hx, hy⟩, hb⟩ := passed hb (Nat.lt_succ_of_le h1)
  --> hb : b = SP (64 * u + s) / 16777216 + (x * (SP (64 * u + s) % 4096) + y)
  --> hx : x < SP (64 * u + s) / 4096 % 4096;  hy : y < SP (64 * u + s) % 4096  ⊢ (long)
  have dim := hD ▸ dim_spec (SHAPE := SHAPE) (KEY := KEY) (LEN := LEN) hSP hx hy hb
  --> dim : Dim (KEY b = (64 * u + s) * 16777216 + x * 4096 + y) (LEN ((64 * u + s) / 64) ((64 * u + s) % 64) x y) (DIM b)
  --> ⊢ (long)
  simp only [mul_comm 64, unpair u hs] at dim
  --> dim : Dim (KEY b = (u * 64 + s) * 16777216 + x * 4096 + y) (LEN u s x y) (DIM b)  ⊢ (long)
  obtain ⟨key, len, d1, d2⟩ := dim (by clear * - ht; /-> ⊢ DIM b ≠ 0 -/ omega)
  --> key : KEY b = (u * 64 + s) * 16777216 + x * 4096 + y;  len : LEN u s x y < 16777216
  --> d1 : DIM b / 2147483648 = (LEN u s x y + 5) / 6 + 4294967296
  --> d2 : DIM b / 268435456 % 8 = (LEN u s x y + 5) % 6  ⊢ (long)
  have hz : _ < fx_rows (DIM b) := pair_lt hi ht
  --> hz : i * (DIM b % 16384) + t < fx_rows (DIM b)  ⊢ (long)
  have it := unpair i ht
  --> it : (i * (DIM b % 16384) + t) / (DIM b % 16384) = i ∧ (i * (DIM b % 16384) + t) % (DIM b % 16384) = t
  --> ⊢ (long)
  rw [e] at h ⊢; replace low := low b (le_self_add.trans_lt h)
  --> h : CUM b + (i * (DIM b % 16384) + t) * (DIM b / 2147483648) < 18446744073709551616
  --> low : (fun x => x % 4294967296 + fx_rows (DIM b) * (DIM b / 2147483648 - 4294967296) < 4294967296) (CUM b)
  --> ⊢ Word (Head (LEN u s x y) s x y i t ((CUM b + (i * (DIM b % 16384) + t) * (DIM b / 2147483648)) % 4294967296) (H ((CUM b + (i * (DIM b % 16384) + t) * (DIM b / 2147483648)) / 4294967296) 0)) (H ((CUM b + (i * (DIM b % 16384) + t) * (DIM b / 2147483648)) / 4294967296) 1)
  replace hx := hx.trans (Nat.mod_lt _ (by decide)); replace hy := hy.trans (Nat.mod_lt _ (by decide))
  --> hx : x < 4096;  hy : y < 4096
  replace hi := hi.trans (Nat.mod_lt _ (by decide)); replace ht := ht.trans (Nat.mod_lt _ (by decide))
  --> hi : i < 16384;  ht : t < 16384
  generalize i * _ + t = z at hz it ⊢
  --> z : ℕ;  hz : z < fx_rows (DIM b);  it : z / (DIM b % 16384) = i ∧ z % (DIM b % 16384) = t
  --> ⊢ Word (Head (LEN u s x y) s x y i t ((CUM b + z * (DIM b / 2147483648)) % 4294967296) (H ((CUM b + z * (DIM b / 2147483648)) / 4294967296) 0)) (H ((CUM b + z * (DIM b / 2147483648)) / 4294967296) 1)
  generalize hv : CUM b + _ = v
  --> v : ℕ;  hv : CUM b + z * (DIM b / 2147483648) = v
  --> ⊢ Word (Head (LEN u s x y) s x y i t (v % 4294967296) (H (v / 4294967296) 0)) (H (v / 4294967296) 1)
  have r : v / 𝟚32 = CUM b / 𝟚32 + z := by
    simp only [d1, Nat.add_sub_cancel, mul_add] at low hv; grw [← hz] at low; clear * - low hv; /-> low : CUM b % 4294967296 + z * ((LEN u s x y + 5) / 6) < 4294967296;  hv : CUM b + (z * ((LEN u s x y + 5) / 6) + z * 4294967296) = v -/ omega
  rw [hH]; unfold headM; dsimp only; generalize SEEK _ _ _ = b'
  --> b' : ℕ  ⊢ (long)
  intro h
  obtain ⟨c, -⟩ := passed rfl h
  --> c : CUM b' / 4294967296 ≤ v / 4294967296 ∧ v / 4294967296 - CUM b' / 4294967296 < fx_rows (DIM b')
  --> ⊢ (long)
  obtain ⟨rfl, e⟩ := place_inj (f := (CUM · / 𝟚32)) cum b b' hz c.2 (by rw [← r, Nat.add_sub_of_le c.1])
  --> c : CUM b / 4294967296 ≤ v / 4294967296 ∧ v / 4294967296 - CUM b / 4294967296 < fx_rows (DIM b)
  --> e : z = v / 4294967296 - CUM b / 4294967296  ⊢ (long)
  rw [if_pos c, if_pos c, if_pos rfl, if_neg one_ne_zero, ← e, hv, it.1, it.2, d1, d2, show KEY b % 𝟚30 = s * 𝟚24 + x * 4096 + y by clear * - key hs hx hy; omega]
  --> ⊢ Head (LEN u s x y) s x y i t (v % 4294967296) ((s * 16777216 + x * 4096 + y) * 4294967296 + i * 65536 + t) (v % 4294967296 * 4294967296 + (((LEN u s x y + 5) / 6 + 4294967296) % 4294967296 * 6 + (LEN u s x y + 5) % 6 - 5))
  refine ⟨by clear * - hx hy hi ht; and_intros <;> omega, by clear * - len; /-> ⊢ … / 4294967296 = v % 4294967296 ∧ (v % 4294967296 * 4294967296 + (((LEN u s x y + 5) / 6 + 4294967296) % 4294967296 * 6 + (LEN u s x y + 5) % 6 - 5)) % 16777216 = LEN u s x y -/ omega⟩

end Fx



/-! Euclidean norms, and the loops that compute dot products. -/
namespace Fx
open Numerics Finset Two
noncomputable section

theorem sum_blocks {α : Type} [AddCommMonoid α] (f : ℕ → α) (g : ℕ → ℕ) (m N n : ℕ) (h : ∀ j < n, g j = min m (N - m * j)) :
    ∑ j ∈ range n, ∑ k ∈ range (g j), f (m * j + k) = ∑ k ∈ range (min N (m * n)), f k := by
  induction n with
  --> h : ∀ j < 0, g j = min m (N - m * j)
  --> ⊢ ∑ j ∈ range 0, ∑ k ∈ range (g j), f (m * j + k) = ∑ k ∈ range (min N (m * 0)), f k
  | zero => simp
  | succ n ih =>
    --> ih : (∀ j < n, g j = min m (N - m * j)) → ∑ j ∈ range n, ∑ k ∈ range (g j), f (m * j + k) = ∑ k ∈ range (min N (m * n)), f k
    --> h : ∀ j < n + 1, g j = min m (N - m * j)
    --> ⊢ ∑ j ∈ range (n + 1), ∑ k ∈ range (g j), f (m * j + k) = ∑ k ∈ range (min N (m * (n + 1))), f k
    rw [sum_range_succ, ih fun j hj => h j (by omega), h n (by omega), mul_add, mul_one]
    --> ⊢ ∑ k ∈ range (min N (m * n)), f k + ∑ k ∈ range (min m (N - m * n)), f (m * n + k) = ∑ k ∈ range (min N (m * n + m)), f k
    obtain c | c := le_total N (m * n)
    --> c : N ≤ m * n
    · simp [c, le_add_right c]
    --> c : m * n ≤ N
    · rw [min_eq_right c, ← sum_range_add]; congr 2; /-> ⊢ m * n + min m (N - m * n) = min N (m * n + m) -/ omega

theorem sum_mul_range {α : Type} [AddCommMonoid α] (f : ℕ → α) (m n : ℕ) :
    ∑ k ∈ range (m * n), f k = ∑ j ∈ range n, ∑ k ∈ range m, f (m * j + k) := by
  induction n with
  --> ⊢ ∑ k ∈ range (m * 0), f k = ∑ j ∈ range 0, ∑ k ∈ range m, f (m * j + k)
  | zero => simp
  --> ih : ∑ k ∈ range (m * n), f k = ∑ j ∈ range n, ∑ k ∈ range m, f (m * j + k)
  --> ⊢ ∑ k ∈ range (m * (n + 1)), f k = ∑ j ∈ range (n + 1), ∑ k ∈ range m, f (m * j + k)
  | succ n ih => rw [mul_add, mul_one, sum_range_add, ih, sum_range_succ]

theorem sum_pad {n m : ℕ} {f : ℕ → ℝ} (h : n ≤ m) (k : ∀ i, n ≤ i → f i = 0) : ∑ i ∈ range m, f i = ∑ i ∈ range n, f i :=
  eventually_constant_sum k h

theorem sum_close {n : ℕ} {f g : ℕ → ℝ} {c r : ℝ} (h : ∀ k < n, |f k - g k - c| ≤ r) :
    |∑ k ∈ range n, f k - ∑ k ∈ range n, g k - n * c| ≤ n * r := by
  simpa using (abs_sum_le_sum_abs ..).trans (sum_le_sum fun k hk => h k (mem_range.1 hk))

irreducible_def wino (s : ℕ) : ℕ := s / 𝟚34 * (s % 𝟚32)
def lv (x : ℕ) : ℝ := x - 268435456

/-- The Euclidean norm of the first `n` values of `f` is at most `a`. -/
structure Le (n : ℕ) (f : ℕ → ℝ) (a : ℝ) : Prop where
  nonneg : 0 ≤ a
  sq : ∑ k ∈ range n, f k ^ 2 ≤ a ^ 2

namespace Le
variable {n m : ℕ} {f g h k : ℕ → ℝ} {a b c d : ℝ}

theorem dot (hf : Le n f a) (hg : Le n g b) : |∑ k ∈ range n, f k * g k| ≤ a * b :=
  abs_le_of_sq_le_sq ((sum_mul_sq_le_sq_mul_sq _ _ _).trans (by grw [mul_pow, hf.sq, hg.sq])) (mul_nonneg hf.1 hg.1)

theorem abs (hf : Le n f a) : Le n (fun k => |f k|) a := ⟨hf.1, by simpa using hf.2⟩

theorem tri (hf : Le n f a) (hg : Le n g b) (hh : ∀ k < n, |h k| ≤ |f k| + |g k|) (hc : a + b ≤ c) : Le n h c := by
  have h0 := add_nonneg hf.1 hg.1
  --> h0 : 0 ≤ a + b
  refine ⟨h0.trans hc, ?_⟩
  --> ⊢ ∑ k ∈ range n, h k ^ 2 ≤ c ^ 2
  calc _ ≤ ∑ k ∈ range n, (|f k| + |g k|) ^ 2 := sum_le_sum fun k hk => by grw [← sq_abs (h k), hh k (mem_range.1 hk)]
    _ ≤ (a + b) ^ 2 := by
      simp only [add_sq, sq_abs, sum_add_distrib, mul_assoc, ← mul_sum]
      --> ⊢ ∑ x ∈ range n, f x ^ 2 + 2 * ∑ i ∈ range n, |f i| * |g i| + ∑ x ∈ range n, g x ^ 2 ≤ a ^ 2 + 2 * (a * b) + b ^ 2
      linarith [hf.2, hg.2, (abs_le.1 (hf.abs.dot hg.abs)).2]
    _ ≤ _ := by gcongr

theorem zero : Le n (fun _ => 0) 0 := ⟨le_rfl, by simp⟩


theorem const {s : ℕ} (hs : n ≤ s * s) (hb : 0 ≤ b) : Le n (fun _ => b) (s * b) :=
  ⟨by positivity, by rw [sum_const, card_range, nsmul_eq_mul, mul_pow]; gcongr; rw [pow_two]; /-> ⊢ ↑n ≤ ↑s * ↑s -/ exact_mod_cast hs⟩

theorem near {s : ℕ} (hf : Le n f a) (hs : n ≤ s * s) (b : ℝ) (hb : 0 ≤ b) (hh : ∀ k < n, |h k - f k| ≤ b) (hc : a + s * b ≤ c) :
    Le n h c :=
  hf.tri (const hs hb) (fun k hk => by linarith [hh k hk, le_abs_self b, abs_sub_abs_le_abs_sub (h k) (f k)]) hc

theorem scale (hf : Le m f a) (c : ℝ) (hh : ∀ k < n, |h k| ≤ c * f k) (hb : c * a ≤ b) (hn : n ≤ m := by omega) (hc : 0 ≤ c := by positivity) : Le n h b := by
  have := mul_nonneg hc hf.1
  --> this : 0 ≤ c * a
  refine ⟨this.trans hb, ?_⟩
  --> ⊢ ∑ k ∈ range n, h k ^ 2 ≤ b ^ 2
  grw [← hb, mul_pow, ← hf.2, ← hn, mul_sum]
  --> ⊢ ∑ k ∈ range n, h k ^ 2 ≤ ∑ i ∈ range n, c ^ 2 * f i ^ 2
  exact sum_le_sum fun k hk => by grw [← sq_abs (h k), hh k (mem_range.1 hk), mul_pow]

theorem perturb (e : Le n (fun i => f i - h i) a) (e' : Le n (fun i => g i - k i) b) (hh : Le n h c) (hg : Le n g d) :
    |∑ i ∈ range n, f i * g i - ∑ i ∈ range n, h i * k i| ≤ a * d + b * c := by
  grw [← e.dot hg, ← e'.dot hh, ← abs_add_le, ← sum_add_distrib, ← sum_sub_distrib]
  --> ⊢ |∑ x ∈ range n, (f x * g x - h x * k x)| ≤ |∑ x ∈ range n, ((f x - h x) * g x + (g x - k x) * h x)|
  exact le_of_eq (congrArg _ (sum_congr rfl fun k _ => by ring))

end Le

theorem idx {a b k : ℕ} (h : a < 𝟚36 ∧ b < 𝟚36 ∧ k < 𝟚32) :
    max ((b % 𝟚36 + 5 + k * 6) % 𝟚40) 5 = b + 6 * k + 5 ∧ b + 6 * k + 5 + a % 𝟚36 = b + a + 6 * k + 5 := by omega

def cross (G : ℕ → ℕ → ℕ) (f g : ℕ → ℕ) (a b : ℕ) : ℕ := ∑ i ∈ range 3, G (f (a + (2 * i + 1)) + g (b + 2 * i)) (f (a + 2 * i) + g (b + (2 * i + 1)))

macro "fx_group" : tactic => `(tactic| simp (disch := decide) only
  [cross, sum_range_succ_comm, sum_range_zero, Nat.add_sub_assoc, Nat.reduceSub, Nat.reduceMul, Nat.reduceAdd, Nat.add_zero])

/-- `v` is within `r` of `x`, modulo `2⁶⁰`. -/
def Mod (x r : ℝ) (v : ℕ) : Prop := ∃ y : ℕ, v % 𝟚60 = y % 𝟚60 ∧ |y - x| ≤ r

section
variable {P f g v : ℕ → ℕ} {X : ℕ → ℝ} {a b d m n w z : ℕ} {x r : ℝ}

theorem Mod.sum {r : ℕ → ℝ} (h : ∀ k < n, Mod (X k) (r k) (v k)) : Mod (∑ k ∈ range n, X k) (∑ k ∈ range n, r k) ((∑ k ∈ range n, v k) % 𝟚60) := by
  choose! y e h using fun k hk => h k (mem_range.1 hk)
  --> y : ℕ → ℕ;  e : ∀ k ∈ range n, v k % 1152921504606846976 = y k % 1152921504606846976
  --> h : ∀ k ∈ range n, |↑(y k) - X k| ≤ r k
  refine ⟨∑ k ∈ range n, y k, by rw [Nat.mod_mod, sum_nat_mod, sum_congr rfl e, ← sum_nat_mod], ?_⟩
  --> ⊢ |↑(∑ k ∈ range n, y k) - ∑ k ∈ range n, X k| ≤ ∑ k ∈ range n, r k
  rw [Nat.cast_sum, ← sum_sub_distrib]; /-> ⊢ |∑ x ∈ range n, (↑(y x) - X x)| ≤ ∑ k ∈ range n, r k -/ exact (abs_sum_le_sum_abs ..).trans (sum_le_sum h)

theorem Mod.blocks (w : ℕ) (e : ℝ) (hn : m ≤ w * n) (hr : r = m + n * e) (h : ∀ j < n, Mod (∑ k ∈ range (min w (m - w * j)), X (w * j + k)) ((min w (m - w * j) : ℕ) + e) (v j)) :
    Mod (∑ k ∈ range m, X k) r ((∑ j ∈ range n, v j) % 𝟚60) := by
  have k (X : ℕ → ℝ) := sum_blocks X _ w m n fun _ _ => rfl
  --> k : ∀ (X : ℕ → ℝ), ∑ j ∈ range n, ∑ k ∈ range (min w (m - w * j)), X (w * j + k) = ∑ k ∈ range (min m (w * n)), X k
  have h := Mod.sum h; have l := k fun _ => 1
  --> h : Mod (∑ k ∈ range n, ∑ k_1 ∈ range (min w (m - w * k)), X (w * k + k_1)) (∑ k ∈ range n, (↑(min w (m - w * k)) + e)) ((∑ k ∈ range n, v k) % 1152921504606846976)
  --> l : ∑ j ∈ range n, ∑ k ∈ range (min w (m - w * j)), 1 = ∑ k ∈ range (min m (w * n)), 1
  rw [k, sum_add_distrib] at h; simp only [sum_const, card_range, nsmul_eq_mul, mul_one, min_eq_left hn] at h l
  --> h : Mod (∑ x ∈ range m, X x) (∑ x ∈ range n, ↑(min w (m - w * x)) + ↑n * e) …
  --> l : ∑ x ∈ range n, ↑(min w (m - w * x)) = ↑m
  rwa [hr, ← l]

theorem Mod.round (h : Mod x r w) (e : n * d = 𝟚60) (hd : 0 < d) : Mod x (r + (d - 1 : ℕ)) (w / d * d) := by
  obtain ⟨y, c, h⟩ := h
  --> y : ℕ;  c : w % 1152921504606846976 = y % 1152921504606846976;  h : |↑y - x| ≤ r
  refine ⟨y / d * d, by rw [← e] at c ⊢; simp only [Nat.mul_mod_mul_right, ← Nat.mod_mul_left_div_self, c], ?_⟩
  --> ⊢ |↑(y / d * d) - x| ≤ r + ↑(d - 1)
  have a := (div_spec y d hd).1; have b := Nat.mono_cast (α := ℝ) (show y ≤ y / d * d + (d - 1) by have := Nat.lt_div_mul_add (a := y) hd; /-> a : ↑(y / d) * ↑d ≤ ↑y;  this : y < y / d * d + d -/ omega)
  --> a : ↑(y / d) * ↑d ≤ ↑y;  b : ↑y ≤ ↑(y / d * d + (d - 1))
  between h a b

def high (s t : ℕ) : ℕ := (s / 𝟚32 * (t / 𝟚32) % 𝟚63 + (s / 𝟚32 * (t % 𝟚32) / 𝟚32 + s % 𝟚32 * (t / 𝟚32) / 𝟚32)) % 𝟚63

theorem high_spec (s t : ℕ) : ∃ y, high s t = y % 𝟚63 ∧ y * 𝟚64 ≤ s * t ∧ s * t ≤ (y + 3) * 𝟚64 := by
  refine ⟨_, Nat.mod_add_mod .., ?_⟩
  --> ⊢ (s / 4294967296 * (t / 4294967296) + (s / 4294967296 * (t % 4294967296) / 4294967296 + s % 4294967296 * (t / 4294967296) / 4294967296)) * 18446744073709551616 ≤ s * t ∧ s * t ≤ (s / 4294967296 * (t / 4294967296) + (s / 4294967296 * (t % 4294967296) / 4294967296 + s % 4294967296 * (t / 4294967296) / 4294967296) + 3) * 18446744073709551616
  have e := congr($(s.div_add_mod 𝟚32) * $(t.div_add_mod 𝟚32)); have l : s % 𝟚32 * (t % 𝟚32) ≤ 𝟚32 * 𝟚32 := by gcongr <;> omega
  --> e : (4294967296 * (s / 4294967296) + s % 4294967296) * (4294967296 * (t / 4294967296) + t % 4294967296) = s * t
  generalize s / _ = a, s % _ = b, t / _ = c, t % _ = d at *
  --> a b c d : ℕ;  e : (4294967296 * a + b) * (4294967296 * c + d) = s * t
  --> l : b * d ≤ 4294967296 * 4294967296
  --> ⊢ (a * c + (a * d / 4294967296 + b * c / 4294967296)) * 18446744073709551616 ≤ s * t ∧ s * t ≤ (a * c + (a * d / 4294967296 + b * c / 4294967296) + 3) * 18446744073709551616
  rw [show s * t = a * c * 𝟚64 + (a * d + b * c) * 𝟚32 + b * d by rw [← e]; ring]; clear e; /-> ⊢ … ≤ a * c * 18446744073709551616 + (a * d + b * c) * 4294967296 + b * d ∧ a * c * 18446744073709551616 + (a * d + b * c) * 4294967296 + b * d ≤ … -/ omega

theorem Mod.group (a b c d e f : ℕ) : Mod ((a * b + (c * d + e * f) : ℕ) / 𝟚67 - 1) 1 (((high a b + high c d) % 𝟚63 + high e f) / 8) := by
  obtain ⟨x, e1, h1⟩ := high_spec a b; obtain ⟨y, e2, h2⟩ := high_spec c d; obtain ⟨z, e3, h3⟩ := high_spec e f
  --> x : ℕ;  e1 : high a b = x % 9223372036854775808
  --> h1 : x * 18446744073709551616 ≤ a * b ∧ a * b ≤ (x + 3) * 18446744073709551616;  y : ℕ
  --> e2 : high c d = y % 9223372036854775808
  --> h2 : y * 18446744073709551616 ≤ c * d ∧ c * d ≤ (y + 3) * 18446744073709551616;  z : ℕ
  --> e3 : high e f = z % 9223372036854775808
  --> h3 : z * 18446744073709551616 ≤ e * f ∧ e * f ≤ (z + 3) * 18446744073709551616
  refine ⟨(x + y + z) / 8, ?_, ?_⟩
  --> ⊢ … / 8 % 1152921504606846976 = (x + y + z) / 8 % 1152921504606846976
  · simp only [← Nat.mod_mul_left_div_self, Nat.reduceMul, e1, e2, e3, ← Nat.add_mod]
  --> ⊢ |↑((x + y + z) / 8) - (↑(a * b + (c * d + e * f)) / 147573952589676412928 - 1)| ≤ 1
  generalize hv : _ / 8 = v
  --> v : ℕ;  hv : (x + y + z) / 8 = v
  --> ⊢ |↑v - (↑(a * b + (c * d + e * f)) / 147573952589676412928 - 1)| ≤ 1
  have h4 : 8 * v ≤ x + y + z ∧ x + y + z ≤ 8 * v + 7 := by clear * - hv; omega
  rify at h1 h2 h3 h4; /-> h1 : ↑x * 18446744073709551616 ≤ ↑a * ↑b ∧ ↑a * ↑b ≤ (↑x + 3) * 18446744073709551616;  h2 : ↑y * 18446744073709551616 ≤ ↑c * ↑d ∧ ↑c * ↑d ≤ (↑y + 3) * 18446744073709551616;  h3 : ↑z * 18446744073709551616 ≤ ↑e * ↑f ∧ ↑e * ↑f ≤ (↑z + 3) * 18446744073709551616;  h4 : 8 * ↑v ≤ ↑x + ↑y + ↑z ∧ ↑x + ↑y + ↑z ≤ 8 * ↑v + 7 -/ between h1 h2 h3 h4

def winograd (f g : ℕ → ℕ) (a b m : ℕ) : ℝ := ∑ k ∈ range m, (cross (· * ·) f g (a + 6 * k) (b + 6 * k) / 𝟚67 - 1)

theorem far_spec (h : a < 𝟚36 ∧ b < 𝟚36 ∧ m < 50) : Mod (winograd P P a b m) m (farM P a b m) := by
  wlog c : b ≤ a generalizing a b
  --> this : ∀ {a b : ℕ}, a < 68719476736 ∧ b < 68719476736 ∧ m < 50 → b ≤ a → Mod (winograd P P a b m) (↑m) (farM P a b m)
  --> c : ¬b ≤ a
  · convert @this b a (by omega) (by omega) using 1
    --> ⊢ winograd P P a b m = winograd P P b a m
    · unfold winograd cross; /-> ⊢ ∑ k ∈ range m, (↑(∑ i ∈ range 3, (fun x1 x2 => x1 * x2) (P (a + 6 * k + (2 * i + 1)) + P (b + 6 * k + 2 * i)) (P (a + 6 * k + 2 * i) + P (b + 6 * k + (2 * i + 1)))) / 147573952589676412928 - 1) = ∑ k ∈ range m, (↑(∑ i ∈ range 3, (fun x1 x2 => x1 * x2) (P (b + 6 * k + (2 * i + 1)) + P (a + 6 * k + 2 * i)) (P (b + 6 * k + 2 * i) + P (a + 6 * k + (2 * i + 1)))) / 147573952589676412928 - 1) -/ simp only [add_comm (P (a + _ + _)), mul_comm]
    --> ⊢ farM P a b m = farM P b a m
    · unfold farM; rw [min_comm a, max_comm a]
  --> c : b ≤ a
  obtain ⟨a, rfl⟩ := Nat.exists_eq_add_of_le c
  --> h : b + a < 68719476736 ∧ b < 68719476736 ∧ m < 50;  c : b ≤ b + a
  --> ⊢ Mod (winograd P P (b + a) b m) (↑m) (farM P (b + a) b m)
  have e : max (b + a) b - b = a := by omega
  fx_open; fx_put; fx_via (min_eq_right c); fx_via e; intro c hc; fx_put
  --> c : ℕ → ℕ
  --> ⊢ Mod (winograd P P (b + a) b m) (↑m) ((∑ j_ ∈ range ((m % 64 + 6) / 7 % 8), (fun j_ => (∑ k_ ∈ range (min 7 (m - j_) % 8), c ((j_ % 64 + k_ % 8) * 6)) % 1152921504606846976) (j_ % 8 * 7)) % 1152921504606846976)
  refine .blocks 7 0 (by omega) (by ring) fun j hj => ?_
  --> j : ℕ;  hj : j < (m % 64 + 6) / 7 % 8
  --> ⊢ Mod (∑ k ∈ range (min 7 (m - 7 * j)), (↑(cross (fun x1 x2 => x1 * x2) P P (b + a + 6 * (7 * j + k)) (b + 6 * (7 * j + k))) / 147573952589676412928 - 1)) (↑(min 7 (m - 7 * j)) + 0) (… (j % 8 * 7))
  dsimp only; rw [show j % 8 * 7 = 7 * j by omega, Nat.mod_eq_of_lt (a := min _ _) (by omega), add_zero, ← nsmul_one, ← card_range (min _ _), ← sum_const, card_range]
  --> ⊢ Mod … (∑ _x ∈ range (min 7 (m - 7 * j)), 1) ((∑ k_ ∈ range (min 7 (m - 7 * j)), c ((7 * j % 64 + k_ % 8) * 6)) % 1152921504606846976)
  refine .sum fun k hk => ?_
  --> k : ℕ;  hk : k < min 7 (m - 7 * j)  ⊢ Mod … 1 (c ((7 * j % 64 + k % 8) * 6))
  replace hk : 7 * j + k < 49 ∧ 7 * j % 64 + k % 8 = 7 * j + k := by clear hc hj; omega
  rw [hk.2]; replace hk := hk.1; generalize 7 * j + k = k at hk ⊢
  --> hk : k < 49
  --> ⊢ Mod (↑(cross (fun x1 x2 => x1 * x2) P P (b + a + 6 * k) (b + 6 * k)) / 147573952589676412928 - 1) 1 (c (k * 6))
  rw [hc]; clear * - h hk; fx_plain; simp only [show k * 6 % 512 = k * 6 by omega, @idx a b k (by omega)]; fx_group
  exact Mod.group ..

def product (P : ℕ → ℕ) (a b z m : ℕ) : ℕ := if m < 50 then farM P a b m else allM (farM P) a b z m

theorem product_spec (h : a < 𝟚35 ∧ b < 𝟚35 ∧ m < 𝟚24 ∧ z ≤ 294) (hf : ∀ k < 6 * m, P (a + k) = f k)
    (hg : ∀ j, ∀ k < 294, 294 * j + k < 6 * m → P (b + (z * j + k)) = g (294 * j + k)) : Mod (winograd f g 0 0 m) (fx_slip m) (product P a b z m) := by
  have far (j n) (hn : n < 50 ∧ 49 * j + n ≤ m) : Mod (winograd f g (294 * j) (294 * j) n) n (farM P (a + 294 * j) (b + z * j) n) := by
    refine (congrArg (Mod · _ _) (sum_congr rfl fun k hk => ?_)).mp (far_spec (by have := Nat.mul_le_mul_right j h.2.2.2; /-> this : z * j ≤ 294 * j  ⊢ a + 294 * j < 68719476736 ∧ b + z * j < 68719476736 ∧ n < 50 -/ omega))
    --> k : ℕ;  hk : k ∈ range n
    --> ⊢ ↑(cross (fun x1 x2 => x1 * x2) P P (a + 294 * j + 6 * k) (b + z * j + 6 * k)) / 147573952589676412928 - 1 = ↑(cross (fun x1 x2 => x1 * x2) f g (294 * j + 6 * k) (294 * j + 6 * k)) / 147573952589676412928 - 1
    unfold cross; rw [sum_congr rfl fun i hi => ?_]
    --> i : ℕ;  hi : i ∈ range 3
    --> ⊢ (fun x1 x2 => x1 * x2) (P (a + 294 * j + 6 * k + (2 * i + 1)) + P (b + z * j + 6 * k + 2 * i)) (P (a + 294 * j + 6 * k + 2 * i) + P (b + z * j + 6 * k + (2 * i + 1))) = (fun x1 x2 => x1 * x2) (f (294 * j + 6 * k + (2 * i + 1)) + g (294 * j + 6 * k + 2 * i)) (f (294 * j + 6 * k + 2 * i) + g (294 * j + 6 * k + (2 * i + 1)))
    rw [mem_range] at hk hi; /-> hk : k < n;  hi : i < 3 -/ simp (disch := omega) only [add_assoc, hf, hg]
  unfold product; split_ifs with c
  --> c : m < 50  ⊢ Mod (winograd f g 0 0 m) (↑(fx_slip m)) (farM P a b m)
  · obtain ⟨y, e, h⟩ := far 0 m (by omega)
    --> y : ℕ;  e : farM P (a + 294 * 0) (b + z * 0) m % 1152921504606846976 = y % 1152921504606846976
    --> h : |↑y - winograd f g (294 * 0) (294 * 0) m| ≤ ↑m
    exact ⟨y, e, h.trans (Nat.mono_cast le_self_add)⟩
  --> c : ¬m < 50  ⊢ Mod (winograd f g 0 0 m) (↑(fx_slip m)) (allM (farM P) a b z m)
  have hd : fx_unit m ∣ 2 ^ 60 := by
    unfold fx_unit; rw [p_eq]; split_ifs
    --> h✝ : m < 784  ⊢ 1 ∣ 2 ^ 60
    exacts [one_dvd _, pow_dvd_pow 2 (by omega)]
  have e : 𝟚60 / fx_unit m * fx_unit m = 𝟚60 := Nat.div_mul_cancel hd
  fx_open; iterate 5 fx_put
  --> ⊢ Mod (winograd f g 0 0 m) (↑(fx_slip m)) ((∑ j_ ∈ range ((m + 48) / 49), farM P (a + 294 * j_) (b + z * j_) (min 49 (m - 49 * j_)) / fx_unit m) % (1152921504606846976 / fx_unit m) * fx_unit m)
  rw [← Nat.mul_mod_mul_right, e, sum_mul]
  --> ⊢ Mod (winograd f g 0 0 m) (↑(fx_slip m)) ((∑ i ∈ range ((m + 48) / 49), farM P (a + 294 * i) (b + z * i) (min 49 (m - 49 * i)) / fx_unit m * fx_unit m) % 1152921504606846976)
  refine .blocks 49 (fx_unit m - 1 : ℕ) (by clear * -; omega) (by rw [fx_slip, Nat.cast_add, Nat.cast_mul]) fun j hj => .round ?_ e (Nat.pos_of_dvd_of_pos hd (by decide))
  --> j : ℕ;  hj : j < (m + 48) / 49
  --> ⊢ Mod (∑ k ∈ range (min 49 (m - 49 * j)), (↑(cross (fun x1 x2 => x1 * x2) f g (0 + 6 * (49 * j + k)) (0 + 6 * (49 * j + k))) / 147573952589676412928 - 1)) (↑(min 49 (m - 49 * j))) (farM P (a + 294 * j) (b + z * j) (min 49 (m - 49 * j)))
  simp only [zero_add, mul_add, ← mul_assoc, Nat.reduceMul]; /-> ⊢ Mod (∑ x ∈ range (min 49 (m - 49 * j)), (↑(cross (fun x1 x2 => x1 * x2) f g (294 * j + 6 * x) (294 * j + 6 * x)) / 147573952589676412928 - 1)) (↑(min 49 (m - 49 * j))) … -/ exact far j _ (by clear * - hj; /-> ⊢ min 49 (m - 49 * j) < 50 ∧ 49 * j + min 49 (m - 49 * j) ≤ m -/ omega)

theorem winograd_eq (f g : ℕ → ℕ) (m : ℕ) : ∑ k ∈ range (6 * m), (f k - 𝟚62 : ℝ) * (g k - 𝟚62) =
    (winograd f g 0 0 m - winograd f (fun _ => 𝟚62) 0 0 m - winograd g (fun _ => 𝟚62) 0 0 m + ∑ _ ∈ range m, (3 * 𝟚59 - 1)) * 𝟚67 := by
  unfold winograd; rw [sum_mul_range, ← sum_sub_distrib, ← sum_sub_distrib, ← sum_add_distrib, sum_mul]
  refine sum_congr rfl fun k _ => ?_
  --> k : ℕ;  x✝ : k ∈ range m  ⊢ (long)
  unfold cross; simp only [zero_add, Nat.cast_sum, Nat.cast_mul, Nat.cast_add, Nat.cast_ofNat]; fx_group; ring

def halves (s t : ℕ) : ℕ := s % 𝟚32 * (t % 𝟚32) + s / 𝟚32 * (t / 𝟚32)
def pack (f : ℕ → ℕ) (j : ℕ) : ℕ := f (2 * j) * 𝟚32 + f (2 * j + 1)
def Packed (P : ℕ → ℕ) (a m : ℕ) (f : ℕ → ℕ) : Prop := (∀ k, f k < 𝟚31) ∧ ∀ j < 6 * m, P (a + j) = pack f j

theorem mac_spec (h : d < 𝟚36 ∧ m < 𝟚32 ∧ b + a = d) (hf : Packed P d m f) (hg : Packed P b m g) :
    |macM P a b m - ∑ k ∈ range m, (∑ e ∈ range 2, cross (· * ·) (fun j => f (2 * j + e)) (fun j => g (2 * j + e)) (6 * k) (6 * k) : ℕ) / (𝟚16 : ℝ) - m * (-1 / 2)| ≤ m * (1 / 2) := by
  unfold macM; fx_plain; rw [Nat.cast_sum]; refine sum_close fun k hk => ?_
  --> k : ℕ;  hk : k < m  ⊢ (long)
  have {x y : ℕ} (e : x = y) : |(x / 𝟚16 : ℕ) - y / (𝟚16 : ℝ) - -1 / 2| ≤ 1 / 2 := by have h := div_spec x 𝟚16 (by decide); subst e; /-> h : ↑(x / 65536) * ↑65536 ≤ ↑x ∧ ↑x ≤ (↑(x / 65536) + 1) * ↑65536  ⊢ |↑(x / 65536) - ↑x / 65536 - -1 / 2| ≤ 1 / 2 -/ between h
  refine this (.trans (b := cross halves P P (d + 6 * k) (b + 6 * k)) ?_ ?_)
  · simp only [Nat.mod_eq_of_lt (hk.trans h.2.1), @idx a b k (by omega), h.2.2]; fx_group; unfold halves; simp only [add_assoc, zero_add]
  --> ⊢ cross halves P P (d + 6 * k) (b + 6 * k) = ∑ e ∈ range 2, …
  unfold cross; rw [sum_comm]; refine sum_congr rfl fun i hi => ?_
  --> i : ℕ;  hi : i ∈ range 3
  --> ⊢ halves (P (d + 6 * k + (2 * i + 1)) + P (b + 6 * k + 2 * i)) (P (d + 6 * k + 2 * i) + P (b + 6 * k + (2 * i + 1))) = ∑ x ∈ range 2, (fun x1 x2 => x1 * x2) ((fun j => f (2 * j + x)) (6 * k + (2 * i + 1)) + (fun j => g (2 * j + x)) (6 * k + 2 * i)) ((fun j => f (2 * j + x)) (6 * k + 2 * i) + (fun j => g (2 * j + x)) (6 * k + (2 * i + 1)))
  rw [mem_range] at hi; simp (disch := omega) only [add_assoc, hf.2, hg.2]
  --> hi : i < 3
  --> ⊢ halves (pack f (6 * k + (2 * i + 1)) + pack g (6 * k + 2 * i)) (pack f (6 * k + 2 * i) + pack g (6 * k + (2 * i + 1))) = ∑ x ∈ range 2, (f (2 * (6 * k + (2 * i + 1)) + x) + g (2 * (6 * k + 2 * i) + x)) * (f (2 * (6 * k + 2 * i) + x) + g (2 * (6 * k + (2 * i + 1)) + x))
  unfold halves pack
  simp only [show ∀ a b c d : ℕ, a * 𝟚32 + b + (c * 𝟚32 + d) = (a + c) * 𝟚32 + (b + d) by intros; /-> ⊢ a✝ * 4294967296 + b✝ + (c✝ * 4294967296 + d✝) = (a✝ + c✝) * 4294967296 + (b✝ + d✝) -/ ring,
    unpair (n := 𝟚32) _ (Nat.add_lt_add (hf.1 _) (hg.1 _)), sum_range_succ_comm, sum_range_zero, add_zero]

theorem mac_dot (h : d < 𝟚36 ∧ m ≤ 256 ∧ b + a = d) (hf : Packed P d m f) (hg : Packed P b m g) (h0 : Packed P 0 m fun _ => 𝟚25) :
    |(macM P a b m + m * 412316860416 : ℕ) - (macM P d 0 m + macM P b 0 m : ℕ) - (∑ k ∈ range (4 * 3 * m), (f k - 𝟚25 : ℝ) * (g k - 𝟚25)) / 𝟚16 - 128| ≤ 384 := by
  have {x y z : ℕ} {X Y Z S : ℝ} (h1 : |x - X - m * (-1 / 2)| ≤ m * (1 / 2)) (h2 : |y - Y - m * (-1 / 2)| ≤ m * (1 / 2)) (h3 : |z - Z - m * (-1 / 2)| ≤ m * (1 / 2))
    (e : (X - Y - Z) * 𝟚16 + ∑ _ ∈ range m, ∑ _ ∈ range 3, 𝟚53 = S) : |(x + m * 412316860416 : ℕ) - (y + z : ℕ) - S / 𝟚16 - 128| ≤ 384 := by
    simp only [sum_const, card_range, nsmul_eq_mul] at e; have h := Nat.mono_cast (α := ℝ) h.2.1; /-> e : (X - Y - Z) * 65536 + ↑m * (↑3 * 9007199254740992) = S;  h : ↑m ≤ ↑256 -/ between h h1 h2 h3 e
  refine this (mac_spec (by omega) hf hg) (mac_spec (by omega) hf h0) (mac_spec (by omega) hg h0) ?_
  simp only [cross, sum_comm (s := range 2), sum_mul_range, Nat.cast_sum, sum_div, ← sum_sub_distrib, sum_mul, ← sum_add_distrib]
  refine sum_congr rfl fun k _ => sum_congr rfl fun i _ => ?_
  --> k : ℕ;  x✝¹ : k ∈ range m;  i : ℕ;  x✝ : i ∈ range 3  ⊢ (long)
  simp only [sum_range_succ, sum_range_zero]; push_cast; ring_nf

end
end
end Fx



/-! Stored rows and their dot products. -/
namespace Fx
open Numerics Finset Two
noncomputable section
variable {IX RAW STAT R R' : ℕ → ℕ} {el : ℕ → ℕ → ℕ → ℕ → ℕ → ℕ → ℕ} {m n s x y i t a b c o r E E' N N' v w : ℕ} {f g : ℕ → ℝ}

theorem sqrt_spec (x : ℕ) : x ≤ fx_sqrt x ^ 2 := by
  obtain ⟨b, e⟩ : ∃ b, fx_sqrt x = (b + 1 + x / (b + 1)) / 2 + 1 := ⟨_, rfl⟩
  have h := Nat.pow_le_pow_left (show b + 1 + (x / (b + 1) + 1) ≤ 2 * fx_sqrt x by omega) 2
  --> h : (b + 1 + (x / (b + 1) + 1)) ^ 2 ≤ (2 * fx_sqrt x) ^ 2
  linarith only [h, four_mul_le_sq_add (b + 1) (x / (b + 1) + 1), Nat.lt_mul_div_succ x b.add_one_pos]

theorem Le.of_nat (h : ∑ k ∈ range n, R k ^ 2 ≤ x) : Le n (R ·) (fx_sqrt x) := ⟨Nat.cast_nonneg _, by exact_mod_cast h.trans (sqrt_spec x)⟩

theorem sum_pairs (f : ℕ → ℕ) : ∑ k ∈ range (6 * m), f k = ∑ k ∈ range (3 * m), (f (2 * k) + f (2 * k + 1)) := by
  rw [show 6 * m = 2 * (3 * m) by ring, sum_mul_range]; /-> ⊢ ∑ j ∈ range (3 * m), ∑ k ∈ range 2, f (2 * j + k) = ∑ k ∈ range (3 * m), (f (2 * k) + f (2 * k + 1)) -/ simp [sum_range_succ]

theorem Le.radii (h : ∑ k ∈ range n, min (R k) 𝟚22 ^ 2 = a) (k : ∑ k ∈ range n, (R k / 4096 + 1) ^ 2 = b) :
    Le n (R ·) (if a < 𝟚44 then fx_sqrt a else fx_sqrt b * 4096 : ℕ) := by
  split_ifs with c
  --> c : a < 17592186044416  ⊢ Le n (fun x => ↑(R x)) ↑(fx_sqrt a)
  · refine .of_nat (h ▸ sum_le_sum fun i hi => ?_)
    --> i : ℕ;  hi : i ∈ range n  ⊢ R i ^ 2 ≤ min (R i) 4194304 ^ 2
    have := lt_of_pow_lt_pow_left' (b := 𝟚22) 2 (((single_le_sum (fun _ _ => Nat.zero_le _) hi).trans_eq h).trans_lt c)
    --> this : min (R i) 4194304 < 4194304
    gcongr; /-> ⊢ R i ≤ min (R i) 4194304 -/ omega
  --> c : ¬a < 17592186044416  ⊢ Le n (fun x => ↑(R x)) ↑(fx_sqrt b * 4096)
  · exact (Le.of_nat k.le).scale 4096 (fun k _ => by clear * -; norm_cast; omega) (by rw [mul_comm]; norm_cast) le_rfl

theorem Le.mids (h : ∑ k ∈ range (6 * m), fx_dist (R k / 𝟚35) 𝟚27 ^ 2 ≤ a) : Le (6 * m) (R · - 𝟚62) (fx_sqrt (a / 1000 + m + 1) * 𝟚40) := by
  have q := sum_le_sum (s := range (6 * m)) fun k _ => show (R k - 𝟚62 : ℝ) ^ 2 * (1000 / 𝟚80) - 50 ≤ (fx_dist (R k / 𝟚35) 𝟚27 ^ 2 : ℕ) by
    rw [Nat.cast_pow, dist_cast, sq_abs]; obtain ⟨l, r⟩ := div_spec (R k) 𝟚35 (by decide); generalize R k / _ = d at *
    --> d : ℕ;  l : ↑d * ↑34359738368 ≤ ↑(R k);  r : ↑(R k) ≤ (↑d + 1) * ↑34359738368
    --> ⊢ (↑(R k) - 4611686018427387904) ^ 2 * (1000 / 1208925819614629174706176) - 50 ≤ (↑d - ↑134217728) ^ 2
    push_cast at l r ⊢; /-> l : ↑d * 34359738368 ≤ ↑(R k);  r : ↑(R k) ≤ (↑d + 1) * 34359738368  ⊢ (↑(R k) - 4611686018427387904) ^ 2 * (1000 / 1208925819614629174706176) - 50 ≤ (↑d - 134217728) ^ 2 -/ linarith only [sq_nonneg (3 * (R k - 𝟚62) - 128 * (R k - d * 𝟚35) : ℝ), mul_le_mul_of_nonneg_left r (sub_nonneg.2 l), r]
  --> q : ∑ i ∈ range (6 * m), ((↑(R i) - 4611686018427387904) ^ 2 * (1000 / 1208925819614629174706176) - 50) ≤ ∑ i ∈ range (6 * m), ↑(fx_dist (R i / 34359738368) 134217728 ^ 2)
  rw [sum_sub_distrib, ← sum_mul, sum_const, card_range, nsmul_eq_mul, ← Nat.cast_sum] at q
  --> q : (∑ i ∈ range (6 * m), (↑(R i) - 4611686018427387904) ^ 2) * (1000 / 1208925819614629174706176) - ↑(6 * m) * 50 ≤ ↑(∑ x ∈ range (6 * m), fx_dist (R x / 34359738368) 134217728 ^ 2)
  have : a + 300 * m ≤ 1000 * fx_sqrt (a / 1000 + m + 1) ^ 2 := by grw [← sqrt_spec]; clear * -; /-> ⊢ a + 300 * m ≤ 1000 * (a / 1000 + m + 1) -/ omega
  replace := Nat.mono_cast (α := ℝ) this; grw [h] at q; push_cast at this q; /-> this : ↑a + 300 * ↑m ≤ 1000 * ↑(fx_sqrt (a / 1000 + m + 1)) ^ 2;  q : … - 6 * ↑m * 50 ≤ ↑a -/ exact ⟨by positivity, by linarith only [q, this]⟩

structure Stat (IX R : ℕ → ℕ) (o r a m x : ℕ) : Prop where
  size : IX (2 * r + 1) < 𝟚64 ∧ 2 * r + 1 < o ∧ x % 𝟚24 < 𝟚23
  group : ∀ k < 6 * m, IX (o + (a + k / 6)) = r * 𝟚33 + 6 * (k / 6)
  rad : Le (6 * m) (fun k => fx_rad (R k)) (x / 𝟚24 : ℕ)
  mid : Le (6 * m) (R · - 𝟚62) ((x % 𝟚24 : ℕ) * 𝟚40 - 128 * (x / 𝟚24 : ℕ))

theorem stat_spec {FAR ALL} (ha : IX (2 * r + 1) / 𝟚32 - c % 𝟚32 = a) (hm : (IX (2 * r + 1) % 𝟚24 + 5) / 6 = m) :
    Word (Stat IX (fun k => RAW (6 * a + k)) o r a m) (statM IX RAW FAR ALL c o (r * 3 + 1)) := by
  have e := unpair (n := 3) (j := 1) r (by decide)
  --> e : (r * 3 + 1) / 3 = r ∧ (r * 3 + 1) % 3 = 1
  fx_open; fx_via e.1; fx_put; fx_via ha; fx_via hm; fx_put; intro S hS x hx
  --> S : ℕ → ℕ;  x : ℕ
  --> hx : x = have b_ := S 0; if IX (2 * r + 1) ≤ 18446744073709551615 ∧ 2 * r + 1 < o then fx_stat (S 2) m (if b_ < 17592186044416 then fx_sqrt b_ else fx_sqrt (S 1) * 4096) else fx_fail 7
  --> ⊢ Word … (if (r * 3 + 1) % 3 = 0 then 3 * fx_slip m / 2 * 4294967296 + IX (2 * r + 1) % 16777216 else if (r * 3 + 1) % 3 = 1 then x else 1224979098644774912 + m % 4 * 288230376151711744 - (m / 2 + (if m < 50 then FAR (6 * a) 0 m else ALL (6 * a) 0 0 m) % 1152921504606846976))
  rw [e.2, if_neg one_ne_zero, if_pos rfl]; fx_open hx; fx_put; intro h; clear hx e
  --> h : (if IX (2 * r + 1) ≤ 18446744073709551615 ∧ 2 * r + 1 < o then fx_stat (S 2) m (if S 0 < 17592186044416 then fx_sqrt (S 0) else fx_sqrt (S 1) * 4096) else fx_fail 7) < 18446744073709551616
  --> ⊢ Stat IX (fun k => RAW (6 * a + k)) o r a m (if IX (2 * r + 1) ≤ 18446744073709551615 ∧ 2 * r + 1 < o then fx_stat (S 2) m (if S 0 < 17592186044416 then fx_sqrt (S 0) else fx_sqrt (S 1) * 4096) else fx_fail 7)
  obtain ⟨⟨h1, h2⟩, e⟩ := passed rfl h
  --> e : (if IX (2 * r + 1) ≤ 18446744073709551615 ∧ 2 * r + 1 < o then fx_stat (S 2) m (if S 0 < 17592186044416 then fx_sqrt (S 0) else fx_sqrt (S 1) * 4096) else fx_fail 7) = fx_stat (S 2) m (if S 0 < 17592186044416 then fx_sqrt (S 0) else fx_sqrt (S 1) * 4096)
  --> h1 : IX (2 * r + 1) ≤ 18446744073709551615;  h2 : 2 * r + 1 < o
  rw [e] at h ⊢; clear e; generalize hE : ite (S 0 < _) (fx_sqrt _) _ = E at h ⊢
  --> E : ℕ;  hE : (if S 0 < 17592186044416 then fx_sqrt (S 0) else fx_sqrt (S 1) * 4096) = E
  --> h : fx_stat (S 2) m E < 18446744073709551616
  --> ⊢ Stat IX (fun k => RAW (6 * a + k)) o r a m (fx_stat (S 2) m E)
  obtain ⟨⟨-, c⟩, e⟩ := passed (z := 1) (v := fx_stat _ _ _) rfl h
  --> ha : IX (2 * r + 1) / 4294967296 - c✝ % 4294967296 = a
  --> e : fx_stat (S 2) m E = E * 16777216 + (fx_sqrt (S 2 / 1000 + m + 1) + E / 8589934592 + 1)
  --> c : fx_sqrt (S 2 / 1000 + m + 1) + E / 8589934592 + 1 < 8388608
  have p := unpair (n := 𝟚24) E (c.trans (by decide)); rw [← e] at p
  --> p : fx_stat (S 2) m E / 16777216 = E ∧ fx_stat (S 2) m E % 16777216 = fx_sqrt (S 2 / 1000 + m + 1) + E / 8589934592 + 1
  have lt : S 2 < 𝟚64 := by have := (sqrt_spec _).trans (Nat.pow_le_pow_left (le_self_add.trans (le_self_add.trans c.le)) 2); clear * - this; /-> c : ℕ;  this : S 2 / 1000 + m + 1 ≤ 8388608 ^ 2 -/ omega
  have ix (k) (hk : k ∈ range (3 * m)) : k % 𝟚32 = k := by rw [mem_range] at hk; clear * - hk hm; /-> c : ℕ;  hk : k < 3 * m -/ omega
  replace ha : a % 𝟚32 = a := by clear * - ha h1; /-> c : ℕ;  ha : IX (2 * r + 1) / 4294967296 - c % 4294967296 = a -/ omega
  replace hS := congrFun hS; fx_plain at hS
  simp +contextual only [ix, ha, Nat.add_sub_cancel] at hS; simp only [add_assoc (6 * a), ← sq] at hS
  have s0 := hS 0; have s1 := hS 1; have s2 := hS 2; clear hS; simp only [Nat.reduceEqDiff, ↓reduceIte] at s0 s1 s2
  --> s0 : S 0 = ∑ x ∈ range (3 * m), (min (fx_rad (RAW (6 * a + 2 * x))) 4194304 ^ 2 + min (fx_rad (RAW (6 * a + (2 * x + 1)))) 4194304 ^ 2)
  --> s1 : S 1 = ∑ x ∈ range (3 * m), ((fx_rad (RAW (6 * a + 2 * x)) / 4096 + 1) ^ 2 + (fx_rad (RAW (6 * a + (2 * x + 1))) / 4096 + 1) ^ 2)
  --> s2 : S 2 = ∑ x ∈ range (3 * m), if IX (o + a + x / 3) = r * 8589934592 + 6 * (x / 3) then (RAW (6 * a + 2 * x) / 34359738368) ^ 2 + (RAW (6 * a + (2 * x + 1)) / 34359738368) ^ 2 + 36028797018963968 - (RAW (6 * a + 2 * x) / 34359738368 + RAW (6 * a + (2 * x + 1)) / 34359738368) * 268435456 else fx_fail 7
  have ok (k) (hk : k ∈ range (3 * m)) := (passed rfl (((single_le_sum (fun _ _ => Nat.zero_le _) hk).trans_eq s2.symm).trans_lt lt)).1
  --> ok : ∀ k ∈ range (3 * m), IX (o + a + k / 3) = r * 8589934592 + 6 * (k / 3)
  refine ⟨⟨Nat.lt_succ_of_le h1, h2, p.2.trans_lt c⟩, fun k hk => ?_, ?_, (Le.mids (a := S 2) ?_).tri .zero (fun _ _ => le_add_of_nonneg_right (abs_nonneg _)) ?_⟩
  --> k : ℕ;  hk : k < 6 * m  ⊢ IX (o + (a + k / 6)) = r * 8589934592 + 6 * (k / 6)
  · have := ok (k / 2) (mem_range.2 (by clear * - hk; omega)); /-> this : IX (o + a + k / 2 / 3) = r * 8589934592 + 6 * (k / 2 / 3) -/ rwa [Nat.div_div_eq_div_mul, add_assoc] at this
  --> ⊢ Le (6 * m) (fun k => ↑(fx_rad (RAW (6 * a + k)))) ↑(fx_stat (S 2) m E / 16777216)
  · rw [p.1, ← hE]; /-> ⊢ Le (6 * m) … ↑(if S 0 < 17592186044416 then fx_sqrt (S 0) else fx_sqrt (S 1) * 4096) -/ exact .radii (by rw [s0, sum_pairs]) (by rw [s1, sum_pairs])
  --> ⊢ ∑ k ∈ range (6 * m), fx_dist (RAW (6 * a + k) / 34359738368) 134217728 ^ 2 ≤ S 2
  · rw [s2, sum_pairs]; refine sum_le_sum fun k hk => ?_
    --> k : ℕ;  hk : k ∈ range (3 * m)
    --> ⊢ fx_dist (RAW (6 * a + 2 * k) / 34359738368) 134217728 ^ 2 + fx_dist (RAW (6 * a + (2 * k + 1)) / 34359738368) 134217728 ^ 2 ≤ if IX (o + a + k / 3) = r * 8589934592 + 6 * (k / 3) then (RAW (6 * a + 2 * k) / 34359738368) ^ 2 + (RAW (6 * a + (2 * k + 1)) / 34359738368) ^ 2 + 36028797018963968 - (RAW (6 * a + 2 * k) / 34359738368 + RAW (6 * a + (2 * k + 1)) / 34359738368) * 268435456 else fx_fail 7
    rw [if_pos (ok k hk)]; generalize RAW _ / _ = x; generalize RAW _ / _ = y
    --> y : ℕ
    --> ⊢ fx_dist x 134217728 ^ 2 + fx_dist y 134217728 ^ 2 ≤ x ^ 2 + y ^ 2 + 36028797018963968 - (x + y) * 268435456
    refine Nat.le_sub_of_add_le ((Nat.cast_le (α := ℝ)).1 ?_); push_cast [dist_cast, sq_abs]; /-> ⊢ (↑x - 134217728) ^ 2 + (↑y - 134217728) ^ 2 + (↑x + ↑y) * 268435456 ≤ ↑x ^ 2 + ↑y ^ 2 + 36028797018963968 -/ linarith only
  --> ⊢ ↑(fx_sqrt (S 2 / 1000 + m + 1)) * 1099511627776 + 0 ≤ ↑(fx_stat (S 2) m E % 16777216) * 1099511627776 - 128 * ↑(fx_stat (S 2) m E / 16777216)
  · rw [p.1, p.2]; push_cast; /-> ⊢ … ≤ (↑(fx_sqrt (S 2 / 1000 + m + 1)) + ↑(E / 8589934592) + 1) * 1099511627776 - 128 * ↑E -/ linarith only [div_spec E 𝟚33 (by decide)]

def stored (v : ℕ) : ℕ := if 𝟚62 ≤ v ∧ v < 3 * 𝟚62 then v - 𝟚62 else fx_fail 4

theorem raw_zero (h : IX (o + i / 6) = 𝟚24) : 𝟚62 = rawM IX el o i := by
  unfold rawM; fx_plain; rw [h, if_neg ((Nat.mod_lt _ (by decide)).trans_le le_self_add).not_gt]; /-> ⊢ 4611686018427387904 = if 4611686018427387904 ≤ 9223372036854775808 ∧ 9223372036854775808 < 13835058055282163712 then 9223372036854775808 - 4611686018427387904 else fx_fail 4 -/ rfl

theorem Head.raw {k : ℕ} (h : Head n s x y i t b (IX (2 * r)) (IX (2 * r + 1))) (hk : k < 𝟚32) (e : IX (o + (a + k / 6)) = r * 𝟚33 + 6 * (k / 6)) :
    rawM IX el o (6 * a + k) = stored (if k < n then el s x y i t k else 𝟚63) := by
  have : (r * 𝟚33 + 6 * (k / 6)) / 𝟚32 = 2 * r ∧ (r * 𝟚33 + 6 * (k / 6)) % 𝟚32 + (6 * a + k) % 6 = k ∧ (6 * a + k) / 6 = a + k / 6 := by and_intros <;> omega
  unfold rawM stored; fx_plain; simp only [this, e, Nat.add_sub_cancel, h.index, h.place]

theorem stored_spec {x : ℝ} (h : Enc x w) (e : v = stored w) (lt : v < 𝟚64) : Enc x (v + 𝟚62) ∧ |x * 𝟚61 - (v - 𝟚62)| ≤ 128 * fx_rad v := by
  replace e := passed e lt
  --> e : (4611686018427387904 ≤ w ∧ w < 3 * 4611686018427387904) ∧ v = w - 4611686018427387904
  refine ⟨by rwa [e.2, Nat.sub_add_cancel e.1.1], ?_⟩
  --> ⊢ |x * 2305843009213693952 - (↑v - 4611686018427387904)| ≤ 128 * ↑(fx_rad v)
  have h := h.out (by omega); have d := div_spec w 128 (by decide); have c := Nat.cast_sub (R := ℝ) e.1.1; rw [← e.2] at c
  --> h : |x * 18014398509481984 - (↑(w / 128) - 72057594037927936)| ≤ ↑(fx_rad w) - 1
  --> d : ↑(w / 128) * ↑128 ≤ ↑w ∧ ↑w ≤ (↑(w / 128) + 1) * ↑128;  c : ↑v = ↑w - ↑4611686018427387904
  rw [rad_congr (w := w) lt (by omega) (by omega)]; /-> ⊢ |x * 2305843009213693952 - (↑v - 4611686018427387904)| ≤ 128 * ↑(fx_rad w) -/ between h d c

/-- The `n` numbers `f` are stored in `m` groups of words `R`. -/
structure Vec (R : ℕ → ℕ) (f : ℕ → ℝ) (n m E N w : ℕ) : Prop where
  size : n ≤ 6 * m ∧ N < 𝟚23
  enc : ∀ k < n, Enc (f k) (R k + 𝟚62)
  pad : ∀ k < 6 * m, ¬k < n → R k = 𝟚62
  err : Le n (fun k => f k * 𝟚61 - (R k - 𝟚62)) (128 * E)
  mid : Le n (R · - 𝟚62) (N * 𝟚40)
  val : Le n (f · * 𝟚61) (N * 𝟚40)
  self : ∃ y : ℕ, |y - winograd R (fun _ => 𝟚62) 0 0 m| ≤ fx_slip m ∧ (w + (m / 2 + y)) % 𝟚60 = (𝟚56 + m * 𝟚58) % 𝟚60

theorem Head.vec {H G} (h : Word (Head n s x y i t b (H (c / 𝟚32 + r) 0)) (H (c / 𝟚32 + r) 1)) (hI : IX = indexM H G c o) (hR : RAW = rawM IX el o)
    (hS : STAT = statM IX RAW (farM RAW) (allM (farM RAW)) c o) (hf : ∀ k, Enc (f k) (el s x y i t k)) (ha : b - c % 𝟚32 = a) (lt : STAT (r * 3 + 1) < 𝟚64) :
    (a < 𝟚32 ∧ n < 𝟚24) ∧ STAT (r * 3) = 3 * fx_slip ((n + 5) / 6) / 2 * 𝟚32 + n ∧
    Vec (fun k => RAW (6 * a + k)) f n ((n + 5) / 6) (STAT (r * 3 + 1) / 𝟚24) (STAT (r * 3 + 1) % 𝟚24) (STAT (r * 3 + 2)) := by
  have S := stat_spec rfl rfl ((congrFun hS _).symm.trans_lt lt)
  --> S : Stat IX (fun k => RAW (6 * (IX (2 * r + 1) / 4294967296 - c % 4294967296) + k)) o r (IX (2 * r + 1) / 4294967296 - c % 4294967296) ((IX (2 * r + 1) % 16777216 + 5) / 6) (statM IX RAW (farM RAW) (allM (farM RAW)) c o (r * 3 + 1))
  obtain ⟨h1, h2, h3⟩ := S.size
  --> h1 : IX (2 * r + 1) < 18446744073709551616;  h2 : 2 * r + 1 < o
  --> h3 : statM IX RAW (farM RAW) (allM (farM RAW)) c o (r * 3 + 1) % 16777216 < 8388608
  have e (j) (hj : j < 2) : H (c / 𝟚32 + r) j = IX (2 * r + j) := by
    rw [hI]; unfold indexM; rw [if_pos (by clear * - h2 hj; omega)]; /-> ⊢ H (c / 4294967296 + r) j = H (c / 4294967296 + (2 * r + j) / 2) ((2 * r + j) % 2) -/ simp only [mul_comm 2, unpair r hj]
  rw [e 0 two_pos, e 1 one_lt_two, add_zero] at h; replace h := h h1
  --> h : Head n s x y i t b (IX (2 * r)) (IX (2 * r + 1))
  simp only [← hS, h.place, ha] at S h3
  --> S : Stat IX (fun k => RAW (6 * a + k)) o r a ((n + 5) / 6) (STAT (r * 3 + 1))
  --> h3 : STAT (r * 3 + 1) % 16777216 < 8388608
  have size : a < 𝟚32 ∧ n < 𝟚24 := by have := h.place; clear * - this ha h1; /-> this : IX (2 * r + 1) / 4294967296 = b ∧ IX (2 * r + 1) % 16777216 = n -/ omega
  generalize hm : (n + 5) / 6 = m at S ⊢
  --> m : ℕ;  hm : (n + 5) / 6 = m;  S : Stat IX (fun k => RAW (6 * a + k)) o r a m (STAT (r * 3 + 1))
  --> ⊢ (a < 4294967296 ∧ n < 16777216) ∧ STAT (r * 3) = 3 * fx_slip m / 2 * 4294967296 + n ∧ Vec (fun k => RAW (6 * a + k)) f n m (STAT (r * 3 + 1) / 16777216) (STAT (r * 3 + 1) % 16777216) (STAT (r * 3 + 2))
  have hn : n ≤ 6 * m := by clear * - hm; omega
  have raw (k) (hk : k < 6 * m) := (congrFun hR _).trans (h.raw (by clear * - hk hm size; omega) (S.group k hk))
  --> raw : ∀ k < 6 * m, RAW (6 * a + k) = stored (if k < n then el s x y i t k else 9223372036854775808)
  have good (k) (hk : k < n) := stored_spec (hf k) ((raw k (hk.trans_le hn)).trans (congrArg _ (if_pos hk))) (lt_of_rad (by
    --> k : ℕ;  hk : k < n  ⊢ fx_rad (RAW (6 * a + k)) < 18446744073709551616
    have r := le_of_sq_le_sq ((single_le_sum (fun _ _ => sq_nonneg _) (mem_range.2 (hk.trans_le hn))).trans S.rad.2) S.rad.1
    --> lt : STAT (r✝ * 3 + 1) < 18446744073709551616;  h1 : IX (2 * r✝ + 1) < 18446744073709551616
    --> h2 : 2 * r✝ + 1 < o;  e : ∀ j < 2, H (c / 4294967296 + r✝) j = IX (2 * r✝ + j)
    --> h : Head n s x y i t b (IX (2 * r✝)) (IX (2 * r✝ + 1));  h3 : STAT (r✝ * 3 + 1) % 16777216 < 8388608
    --> S : Stat IX (fun k => RAW (6 * a + k)) o r✝ a m (STAT (r✝ * 3 + 1))
    --> r : ↑(fx_rad (RAW (6 * a + k))) ≤ ↑(STAT (r✝ * 3 + 1) / 16777216)
    exact ((Nat.cast_le.1 r).trans (Nat.div_le_self ..)).trans_lt lt))
  --> good : ∀ k < n, Enc (f k) (RAW (6 * a + k) + 4611686018427387904) ∧ |f k * 2305843009213693952 - (↑(RAW (6 * a + k)) - 4611686018427387904)| ≤ 128 * ↑(fx_rad (RAW (6 * a + k)))
  have err := S.rad.scale 128 (fun k hk => (good k hk).2) le_rfl hn
  --> err : Le n (fun k => f k * 2305843009213693952 - (↑(RAW (6 * a + k)) - 4611686018427387904)) (128 * ↑(STAT (r * 3 + 1) / 16777216))
  have mid := S.mid.abs.scale 1 (fun k _ => (one_mul _).ge) (one_mul _).le hn
  --> mid : Le n (fun k => ↑(RAW (6 * a + k)) - 4611686018427387904) (↑(STAT (r * 3 + 1) % 16777216) * 1099511627776 - 128 * ↑(STAT (r * 3 + 1) / 16777216))
  refine ⟨size, ?_, ⟨hn, h3⟩, fun k hk => (good k hk).1, fun k hk c => by rw [raw k hk, if_neg c]; rfl, err,
    mid.tri err (fun _ _ => le_add_of_nonneg_right (abs_nonneg _)) (sub_add_cancel ..).le, mid.tri err (fun _ _ => by grw [← abs_add_le, add_sub_cancel]) (sub_add_cancel ..).le, ?_⟩
  --> ⊢ STAT (r * 3) = 3 * fx_slip m / 2 * 4294967296 + n
  all_goals rw [hS]; unfold statM; simp only [Nat.mul_mod_left, Nat.mul_div_cancel _ three_pos, unpair (n := 3) (j := 2) r (by decide), Nat.reduceEqDiff, ↓reduceIte, h.place, ha, hm]
  --> ⊢ ∃ y, |↑y - winograd (fun k => RAW (6 * a + k)) (fun x => 4611686018427387904) 0 0 m| ≤ ↑(fx_slip m) ∧ (1224979098644774912 + m % 4 * 288230376151711744 - (m / 2 + (if m < 50 then farM RAW (6 * a) 0 m else allM (farM RAW) (6 * a) 0 0 m) % 1152921504606846976) + (m / 2 + y)) % 1152921504606846976 = (72057594037927936 + m * 288230376151711744) % 1152921504606846976
  clear * - hI hR size hm
  obtain ⟨y, e, h⟩ := product_spec (P := RAW) (a := 6 * a) (b := 0) (z := 0) (m := m) (g := fun _ => 𝟚62) (by omega) (fun _ _ => rfl) fun j k hk _ => by
    --> j k : ℕ;  hk : k < 294;  x✝ : 294 * j + k < 6 * m  ⊢ RAW (0 + (0 * j + k)) = 4611686018427387904
    rw [hR, ← raw_zero]; rw [hI]; unfold indexM; /-> ⊢ (if o + (0 + (0 * j + k)) / 6 < o then H (c / 4294967296 + (o + (0 + (0 * j + k)) / 6) / 2) ((o + (0 + (0 * j + k)) / 6) % 2) else if o + (0 + (0 * j + k)) / 6 < o + 64 then 16777216 else G (c + (o + (0 + (0 * j + k)) / 6 - o))) = 16777216 -/ rw [if_neg (by omega), if_pos (by omega)]
  --> e : product RAW (6 * a) 0 0 m % 1152921504606846976 = y % 1152921504606846976
  --> h : |↑y - winograd (fun x => RAW (6 * a + x)) (fun x => 4611686018427387904) 0 0 m| ≤ ↑(fx_slip m)
  unfold product at e; rw [e]; /-> e : (if m < 50 then farM RAW (6 * a) 0 m else allM (farM RAW) (6 * a) 0 0 m) % 1152921504606846976 = y % 1152921504606846976  ⊢ ∃ y_1, |↑y_1 - …| ≤ ↑(fx_slip m) ∧ (… - (m / 2 + y % 1152921504606846976) + (m / 2 + y_1)) % 1152921504606846976 = … -/ exact ⟨y, h, by clear e h; /-> ⊢ (… + (m / 2 + y)) % 1152921504606846976 = … -/ omega⟩

theorem Vec.dot {p} (A : Vec R f n m E N v) (B : Vec R' g n m E' N' w) (h : Mod (winograd R R' 0 0 m) (fx_slip m) p) :
    Enc (∑ k ∈ range n, f k * g k) ((p + (v + w)) % 𝟚60 / 2 * 128 + fx_code (levelM ((E * N' + E' * N) / 𝟚21 + 3 * fx_slip m / 2 + 4))) := by
  have e := winograd_eq R R' m
  --> e : ∑ k ∈ range (6 * m), (↑(R k) - 4611686018427387904) * (↑(R' k) - 4611686018427387904) = (winograd R R' 0 0 m - winograd R (fun x => 4611686018427387904) 0 0 m - winograd R' (fun x => 4611686018427387904) 0 0 m + ∑ x ∈ range m, (3 * 576460752303423488 - 1)) * 147573952589676412928
  rw [← sum_subset (range_mono A.size.1) fun k h c => by rw [A.pad k (mem_range.1 h) (mt mem_range.2 c)]; simp, sum_const, card_range, nsmul_eq_mul] at e
  --> e : ∑ x ∈ range n, (↑(R x) - 4611686018427387904) * (↑(R' x) - 4611686018427387904) = (… + ↑m * (3 * 576460752303423488 - 1)) * 147573952589676412928
  obtain ⟨x, h1, e1⟩ := A.self; obtain ⟨y, h2, e2⟩ := B.self; obtain ⟨z, e3, h3⟩ := h
  --> x : ℕ;  h1 : |↑x - winograd R (fun x => 4611686018427387904) 0 0 m| ≤ ↑(fx_slip m)
  --> e1 : (v + (m / 2 + x)) % 1152921504606846976 = (72057594037927936 + m * 288230376151711744) % 1152921504606846976
  --> y : ℕ;  h2 : |↑y - winograd R' (fun x => 4611686018427387904) 0 0 m| ≤ ↑(fx_slip m)
  --> e2 : (w + (m / 2 + y)) % 1152921504606846976 = (72057594037927936 + m * 288230376151711744) % 1152921504606846976
  --> z : ℕ;  e3 : p % 1152921504606846976 = z % 1152921504606846976
  --> h3 : |↑z - winograd R R' 0 0 m| ≤ ↑(fx_slip m)
  have k := A.err.perturb B.err A.mid B.val; have l := A.mid.dot B.mid; have d := (div_spec (E * N' + E' * N) 𝟚21 (by decide)).2
  --> k : |∑ i ∈ range n, f i * 2305843009213693952 * (g i * 2305843009213693952) - ∑ i ∈ range n, (↑(R i) - 4611686018427387904) * (↑(R' i) - 4611686018427387904)| ≤ 128 * ↑E * (↑N' * 1099511627776) + 128 * ↑E' * (↑N * 1099511627776)
  --> l : |∑ k ∈ range n, (↑(R k) - 4611686018427387904) * (↑(R' k) - 4611686018427387904)| ≤ ↑N * 1099511627776 * (↑N' * 1099511627776)
  --> d : ↑(E * N' + E' * N) ≤ (↑((E * N' + E' * N) / 2097152) + 1) * ↑2097152
  simp only [mul_mul_mul_comm (f _), ← sum_mul] at k; grw [A.size.2.le, B.size.2.le] at l
  --> l : … ≤ ↑8388608 * 1099511627776 * (↑8388608 * 1099511627776)
  --> k : |(∑ i ∈ range n, f i * g i) * (2305843009213693952 * 2305843009213693952) - …| ≤ …
  generalize fx_slip m = s, (E * N' + E' * N) / _ = r, ht : (p + (v + w)) % _ = t at *
  --> s r t : ℕ;  ht : (p + (v + w)) % 1152921504606846976 = t
  --> h1 : |↑x - winograd R (fun x => 4611686018427387904) 0 0 m| ≤ ↑s
  --> h2 : |↑y - winograd R' (fun x => 4611686018427387904) 0 0 m| ≤ ↑s
  --> h3 : |↑z - winograd R R' 0 0 m| ≤ ↑s;  d : ↑(E * N' + E' * N) ≤ (↑r + 1) * ↑2097152
  --> ⊢ Enc (∑ k ∈ range n, f k * g k) (t / 2 * 128 + fx_code (levelM (r + 3 * s / 2 + 4)))
  refine .coded fun c1 c2 => ?_
  --> c1 : t / 2 < 144115188075855872;  c2 : r + 3 * s / 2 + 4 < 1125899906842624
  --> ⊢ |(∑ k ∈ range n, f k * g k) * 18014398509481984 - (↑(t / 2) - 72057594037927936)| ≤ ↑(r + 3 * s / 2 + 4) - 1
  have : z + m * (3 * 𝟚59 - 1) ≤ x + y + 𝟚59 + 3 * s ∧ x + y ≤ z + m * (3 * 𝟚59 - 1) + 𝟚59 + 3 * s := by
    rw [abs_le] at h1 h2 h3 l; simp only [← Nat.cast_le (α := ℝ)]; push_cast at l ⊢; constructor <;> linarith only [h1, h2, h3, l, e]
  have c : t + (m / 2 + x) + (m / 2 + y) ≡ z + (𝟚56 + m * 𝟚58) + (𝟚56 + m * 𝟚58) [MOD 𝟚60] := by
    refine .trans ?_ ((Nat.ModEq.add e3 e1).add e2); rw [← ht, add_assoc]; /-> ⊢ (p + (v + w)) % 1152921504606846976 + (m / 2 + x + (m / 2 + y)) ≡ p + (v + (m / 2 + x)) + (w + (m / 2 + y)) [MOD 1152921504606846976] -/ refine ((Nat.mod_modEq ..).add_right _).trans (congrArg (· % _) (by ring))
  replace : t + x + y + m / 2 * 2 = z + m * (3 * 𝟚59) + 𝟚57 := by unfold Nat.ModEq at c; clear * - this c c1 c2; /-> c : (t + (m / 2 + x) + (m / 2 + y)) % 1152921504606846976 = (… + …) % 1152921504606846976 -/ omega
  replace := congrArg (Nat.cast (R := ℝ)) this
  --> this : ↑(t + x + y + m / 2 * 2) = ↑(z + m * (3 * 576460752303423488) + 144115188075855872)
  have d1 := div_spec t 2 two_pos; have d2 := div_spec m 2 two_pos
  --> d1 : ↑(t / 2) * ↑2 ≤ ↑t ∧ ↑t ≤ (↑(t / 2) + 1) * ↑2
  --> d2 : ↑(m / 2) * ↑2 ≤ ↑m ∧ ↑m ≤ (↑(m / 2) + 1) * ↑2
  have d3 := Nat.mono_cast (α := ℝ) (show t + m + 3 * s ≤ 2 * (t / 2 + m / 2 + 3 * s / 2) + 3 by clear * -; omega)
  --> d3 : ↑(t + m + 3 * s) ≤ ↑(2 * (t / 2 + m / 2 + 3 * s / 2) + 3)
  between h1 h2 h3 e k d d1 d2 d3 this

structure Tensor (el : ℕ → ℕ → ℕ → ℕ → ℕ → ℕ → ℕ) (LEN : ℕ → ℕ → ℕ → ℕ) (s : ℕ) (f : ℕ → ℕ → ℕ → ℕ → ℕ → ℝ) (len : ℕ → ℕ → ℕ) : Prop where
  enc (x y i t k : ℕ) : Enc (f x y i t k) (el s x y i t k)
  len (x y : ℕ) : LEN s x y = len x y
  lt : s < 64

theorem Tensor.of_eq {LEN : ℕ → ℕ → ℕ → ℕ} {len : ℕ → ℕ → ℕ} {f : ℕ → ℕ → ℕ → ℕ → ℕ → ℝ} {T : ℕ → ℕ → ℕ → ℕ → ℕ → ℕ} (h : ∀ x y i t k, Enc (f x y i t k) (T x y i t k)) (e : el s = T)
    (k : ∀ x y, LEN s x y = len x y) (hs : s < 64 := by decide) : Tensor el LEN s f len := ⟨e ▸ h, k, hs⟩

structure Store (el : ℕ → ℕ → ℕ → ℕ → ℕ → ℕ → ℕ) (row : ℕ → ℕ → ℕ → ℕ → ℕ → ℕ) (LEN : ℕ → ℕ → ℕ → ℕ) (D G : ℕ → ℕ → ℕ) : Prop where
  get {s f len} : Tensor el LEN s f len → ∀ x y i t k, Enc (f x y i t k) (G (row s x y i t) k)
  dot {s f len s' g len'} : Tensor el LEN s f len → Tensor el LEN s' g len' → ∀ x y i t x' y' i' t',
    Enc (∑ k ∈ range (len x y), f x y i t k * g x' y' i' t' k) (D (row s x y i t) (row s' x' y' i' t'))

theorem Layout.store {LEN H row GROUP FAR ALL G D} (L : Layout LEN H row) (hI : IX = indexM H GROUP c o) (hR : RAW = rawM IX el o) (far : FAR = farM RAW)
    (all : ALL = allM FAR) (hS : STAT = statM IX RAW FAR ALL c o) (hG : G = getM RAW STAT c) (hD : D = dotM FAR ALL STAT c) : Store el row LEN D G := by
  subst far all
  --> hS : STAT = statM IX RAW (farM RAW) (allM (farM RAW)) c o
  --> hD : D = dotM (farM RAW) (allM (farM RAW)) STAT c
  have rows {s f len} (T : Tensor el LEN s f len) (x y i t) (h : row s x y i t < 𝟚64) (k : c / 𝟚32 ≤ row s x y i t / 𝟚32) :=
    Head.vec (n := len x y) (b := row s x y i t % 𝟚32) (r := row s x y i t / 𝟚32 - c / 𝟚32)
      (by rw [Nat.add_sub_of_le k, ← T.len]; exact L s T.lt x y i t h) hI hR hS (T.enc x y i t) rfl
  refine ⟨fun T x y i t k => ?_, fun T U x y i t x' y' i' t' => ?_⟩
  --> f✝ : ℕ → ℕ → ℕ → ℕ → ℕ → ℝ;  T : Tensor el LEN s✝ f✝ len✝;  x y i t k : ℕ
  --> ⊢ Enc (f✝ x y i t k) (G (row s✝ x y i t) k)
  · fx_open hG; fx_open; iterate 2 fx_put
    --> ⊢ ∀ (i_ : ℕ), i_ = 3 * (row s✝ x y i t / 4294967296 - c / 4294967296) → Enc (f✝ x y i t k) (if row s✝ x y i t ≤ 18446744073709551615 ∧ c / 4294967296 ≤ row s✝ x y i t / 4294967296 ∧ STAT (i_ + 1) ≤ 18446744073709551615 ∧ k < STAT i_ % 4294967296 then RAW (6 * (row s✝ x y i t % 4294967296 - c % 4294967296) + k) + 4611686018427387904 else fx_fail 6)
    intro j hj; rw [hj, mul_comm 3]; refine .guard fun ⟨h1, h2, h3, h4⟩ => ?_
    --> j : ℕ;  hj : j = 3 * (row s✝ x y i t / 4294967296 - c / 4294967296)
    --> x✝ : row s✝ x y i t ≤ 18446744073709551615 ∧ c / 4294967296 ≤ row s✝ x y i t / 4294967296 ∧ STAT ((row s✝ x y i t / 4294967296 - c / 4294967296) * 3 + 1) ≤ 18446744073709551615 ∧ k < STAT ((row s✝ x y i t / 4294967296 - c / 4294967296) * 3) % 4294967296
    --> h1 : row s✝ x y i t ≤ 18446744073709551615;  h2 : c / 4294967296 ≤ row s✝ x y i t / 4294967296
    --> h3 : STAT ((row s✝ x y i t / 4294967296 - c / 4294967296) * 3 + 1) ≤ 18446744073709551615
    --> h4 : k < STAT ((row s✝ x y i t / 4294967296 - c / 4294967296) * 3) % 4294967296
    --> ⊢ Enc (f✝ x y i t k) (RAW (6 * (row s✝ x y i t % 4294967296 - c % 4294967296) + k) + 4611686018427387904)
    obtain ⟨size, e, A⟩ := rows T x y i t (Nat.lt_succ_of_le h1) h2 (Nat.lt_succ_of_le h3)
    --> size : row s✝ x y i t % 4294967296 - c % 4294967296 < 4294967296 ∧ len✝ x y < 16777216
    --> e : STAT ((row s✝ x y i t / 4294967296 - c / 4294967296) * 3) = 3 * fx_slip ((len✝ x y + 5) / 6) / 2 * 4294967296 + len✝ x y
    --> A : Vec (fun k => RAW (6 * (row s✝ x y i t % 4294967296 - c % 4294967296) + k)) (f✝ x y i t) (len✝ x y) ((len✝ x y + 5) / 6) (STAT ((row s✝ x y i t / 4294967296 - c / 4294967296) * 3 + 1) / 16777216) (STAT ((row s✝ x y i t / 4294967296 - c / 4294967296) * 3 + 1) % 16777216) (STAT ((row s✝ x y i t / 4294967296 - c / 4294967296) * 3 + 2))
    rw [e, Nat.mul_add_mod_of_lt (size.2.trans (by decide))] at h4; /-> h4 : k < len✝ x y -/ exact A.enc k h4
  --> f✝ g✝ : ℕ → ℕ → ℕ → ℕ → ℕ → ℝ;  T : Tensor el LEN s✝ f✝ len✝;  U : Tensor el LEN s'✝ g✝ len'✝
  --> x y i t x' y' i' t' : ℕ
  --> ⊢ Enc (∑ k ∈ range (len✝ x y), f✝ x y i t k * g✝ x' y' i' t' k) (D (row s✝ x y i t) (row s'✝ x' y' i' t'))
  have A := rows T x y i t; have B := rows U x' y' i' t'
  generalize row _ x y i t = v, row _ x' y' i' t' = w at A B ⊢; clear * - A B hD
  --> v w : ℕ  ⊢ Enc (∑ k ∈ range (len✝ x y), f✝ x y i t k * g✝ x' y' i' t' k) (D v w)
  rw [hD]; unfold dotM; fx_plain; refine .guard fun ⟨a1, b1, a2, b2, e⟩ => ?_
  --> a1 : (if v ≤ 18446744073709551615 ∧ c / 4294967296 ≤ v / 4294967296 then v / 4294967296 - c / 4294967296 else fx_fail 2) ≤ 18446744073709551615
  --> b1 : (if w ≤ 18446744073709551615 ∧ c / 4294967296 ≤ w / 4294967296 then w / 4294967296 - c / 4294967296 else fx_fail 2) ≤ 18446744073709551615
  --> a2 : STAT ((if v ≤ 18446744073709551615 ∧ c / 4294967296 ≤ v / 4294967296 then v / 4294967296 - c / 4294967296 else fx_fail 2) % 4294967296 * 3 + 2 - 1) ≤ 18446744073709551615
  --> b2 : STAT ((if w ≤ 18446744073709551615 ∧ c / 4294967296 ≤ w / 4294967296 then w / 4294967296 - c / 4294967296 else fx_fail 2) % 4294967296 * 3 + 2 - 1) ≤ 18446744073709551615
  --> e : STAT ((if v ≤ 18446744073709551615 ∧ c / 4294967296 ≤ v / 4294967296 then v / 4294967296 - c / 4294967296 else fx_fail 2) % 4294967296 * 3 + 2 - 2) = STAT ((if w ≤ 18446744073709551615 ∧ c / 4294967296 ≤ w / 4294967296 then w / 4294967296 - c / 4294967296 else fx_fail 2) % 4294967296 * 3 + 2 - 2)
  --> ⊢ (long)
  obtain ⟨a3, a4⟩ := passed rfl (Nat.lt_succ_of_le a1); obtain ⟨b3, b4⟩ := passed rfl (Nat.lt_succ_of_le b1)
  --> a3 : v ≤ 18446744073709551615 ∧ c / 4294967296 ≤ v / 4294967296
  --> a4 : (if v ≤ 18446744073709551615 ∧ c / 4294967296 ≤ v / 4294967296 then v / 4294967296 - c / 4294967296 else fx_fail 2) = v / 4294967296 - c / 4294967296
  --> b3 : w ≤ 18446744073709551615 ∧ c / 4294967296 ≤ w / 4294967296
  --> b4 : (if w ≤ 18446744073709551615 ∧ c / 4294967296 ≤ w / 4294967296 then w / 4294967296 - c / 4294967296 else fx_fail 2) = w / 4294967296 - c / 4294967296
  --> ⊢ (long)
  have ix {v : ℕ} (h : v < 𝟚64) : (v / 𝟚32 - c / 𝟚32) % 𝟚32 = v / 𝟚32 - c / 𝟚32 := by clear * - h; omega
  replace a3 := a3.imp_left Nat.lt_succ_of_le; replace b3 := b3.imp_left Nat.lt_succ_of_le
  --> a3 : v < Nat.succ 18446744073709551615 ∧ c / 4294967296 ≤ v / 4294967296
  --> b3 : w < Nat.succ 18446744073709551615 ∧ c / 4294967296 ≤ w / 4294967296  ⊢ (long)
  simp only [a4, b4, ix a3.1, ix b3.1, Nat.add_sub_cancel, Nat.add_succ_sub_one] at a2 b2 e ⊢
  --> a2 : STAT ((v / 4294967296 - c / 4294967296) * 3 + 1) ≤ 18446744073709551615
  --> b2 : STAT ((w / 4294967296 - c / 4294967296) * 3 + 1) ≤ 18446744073709551615
  --> e : STAT ((v / 4294967296 - c / 4294967296) * 3) = STAT ((w / 4294967296 - c / 4294967296) * 3)
  --> ⊢ (long)
  obtain ⟨sa, ea, A⟩ := A a3.1 a3.2 (Nat.lt_succ_of_le a2); obtain ⟨sb, eb, B⟩ := B b3.1 b3.2 (Nat.lt_succ_of_le b2)
  --> sa : v % 4294967296 - c % 4294967296 < 4294967296 ∧ len✝ x y < 16777216
  --> ea : STAT ((v / 4294967296 - c / 4294967296) * 3) = 3 * fx_slip ((len✝ x y + 5) / 6) / 2 * 4294967296 + len✝ x y
  --> A : Vec (fun k => RAW (6 * (v % 4294967296 - c % 4294967296) + k)) (f✝ x y i t) (len✝ x y) ((len✝ x y + 5) / 6) (STAT ((v / 4294967296 - c / 4294967296) * 3 + 1) / 16777216) (STAT ((v / 4294967296 - c / 4294967296) * 3 + 1) % 16777216) (STAT ((v / 4294967296 - c / 4294967296) * 3 + 2))
  --> sb : w % 4294967296 - c % 4294967296 < 4294967296 ∧ len'✝ x' y' < 16777216
  --> eb : STAT ((w / 4294967296 - c / 4294967296) * 3) = 3 * fx_slip ((len'✝ x' y' + 5) / 6) / 2 * 4294967296 + len'✝ x' y'
  --> B : Vec (fun k => RAW (6 * (w % 4294967296 - c % 4294967296) + k)) (g✝ x' y' i' t') (len'✝ x' y') ((len'✝ x' y' + 5) / 6) (STAT ((w / 4294967296 - c / 4294967296) * 3 + 1) / 16777216) (STAT ((w / 4294967296 - c / 4294967296) * 3 + 1) % 16777216) (STAT ((w / 4294967296 - c / 4294967296) * 3 + 2))
  --> ⊢ (long)
  replace e := congrArg (· % 𝟚32) e
  --> e : … % 4294967296 = … % 4294967296  ⊢ (long)
  simp only [ea, eb, unpair (n := 𝟚32) _ (sa.2.trans (by decide)), unpair (n := 𝟚32) _ (sb.2.trans (by decide))] at e ⊢
  --> e : len✝ x y = len'✝ x' y'  ⊢ (long)
  rw [← e] at B
  --> B : Vec … (g✝ x' y' i' t') (len✝ x y) ((len✝ x y + 5) / 6) … … …  ⊢ (long)
  exact A.dot B (product_spec (P := RAW) (b := 6 * (w % 𝟚32 - c % 𝟚32)) (z := 294) (by clear * - sa sb; omega) (fun _ _ => rfl) fun _ _ _ _ => rfl)

end
end Fx



/-! Positivity by repeated folding of the spectrum. -/
namespace Fx
open Numerics Finset Two
noncomputable section
variable {n m : ℕ} {A : ℕ → ℕ → ℝ} {L L' : ℕ → ℕ → ℕ → ℕ}

def triangle (L : ℕ → ℕ → ℕ → ℕ) (i j : ℕ) : ℕ := L (max i j / 4) (min i j) (max i j % 4)
theorem triangle_comm (i j : ℕ) : triangle L i j = triangle L j i := by rw [triangle, max_comm, min_comm, triangle]
theorem triangle_eq {i j : ℕ} (h : j ≤ i) : triangle L i j = L (i / 4) j (i % 4) := by rw [triangle, max_eq_left h, min_eq_right h]

def Shrinks (n : ℕ) (L : ℕ → ℕ → ℕ → ℕ) : Prop :=
  ∃ ρ < 𝟚50, ∀ x : ℕ → ℝ, ∑ i ∈ range n, (∑ j ∈ range n, (triangle L i j - 𝟚25) * x j) ^ 2 ≤ ρ * ∑ i ∈ range n, x i ^ 2
def Small (n : ℕ) (L : ℕ → ℕ → ℕ → ℕ) : Prop := n ≤ 3072 → (∀ i j, triangle L i j ≤ 𝟚26) → Shrinks n L

theorem Shrinks.inside (h : Shrinks n L) {i j : ℕ} (hi : i < n) (hj : j < n) : 0 < triangle L i j ∧ triangle L i j < 𝟚26 := by
  obtain ⟨ρ, c, h⟩ := h
  --> ρ : ℝ;  c : ρ < 1125899906842624
  --> h : ∀ (x : ℕ → ℝ), ∑ i ∈ range n, (∑ j ∈ range n, (↑(triangle L i j) - 33554432) * x j) ^ 2 ≤ ρ * ∑ i ∈ range n, x i ^ 2
  have h := (single_le_sum (fun _ _ => sq_nonneg _) (mem_range.2 hi)).trans (h fun k => if j = k then 1 else 0)
  --> h : (∑ j_1 ∈ range n, (↑(triangle L i j_1) - 33554432) * if j = j_1 then 1 else 0) ^ 2 ≤ ρ * ∑ i ∈ range n, (if j = i then 1 else 0) ^ 2
  simp [hj] at h
  --> h : (↑(triangle L i j) - 33554432) ^ 2 ≤ ρ
  have := abs_lt.1 (abs_lt_of_sq_lt_sq (b := 𝟚25) (h.trans_lt (by linarith only [c])) (by norm_num))
  --> this : -33554432 < ↑(triangle L i j) - 33554432 ∧ ↑(triangle L i j) - 33554432 < 33554432
  rify; /-> ⊢ 0 < ↑(triangle L i j) ∧ ↑(triangle L i j) < 67108864 -/ constructor <;> linarith only [this]

theorem Shrinks.near (h : Shrinks n L) (d e : ℝ) (hA : ∀ i j, A i j = A j i) (k : ∀ i < n, ∀ j ≤ i, ∀ v : ℕ, v = L (i / 4) j (i % 4) → 0 < v ∧ v < 𝟚26 →
    |v - 𝟚25 - A i j - if i = j then d + n * e else 0| ≤ e) :
    ∃ ρ < 𝟚25 - d, ∀ x : ℕ → ℝ, ∑ i ∈ range n, ∑ j ∈ range n, x i * A i j * x j ≤ ρ * ∑ i ∈ range n, x i ^ 2 := by
  replace k (i j) (hi : i < n) (hj : j < n) : |triangle L i j - 𝟚25 - A i j - if i = j then d + n * e else 0| ≤ e := by
    wlog c : j ≤ i generalizing i j
    --> this : ∀ (i j : ℕ), i < n → j < n → j ≤ i → |↑(triangle L i j) - 33554432 - A i j - if i = j then d + ↑n * e else 0| ≤ e
    --> c : ¬j ≤ i
    · simpa only [hA j, triangle_comm j, eq_comm] using this j i hj hi (le_of_not_ge c)
    --> c : j ≤ i
    exact k i hi j c _ (triangle_eq c) (h.inside hi hj)
  obtain ⟨ρ, c, h⟩ := h
  --> ρ : ℝ;  c : ρ < 1125899906842624
  --> h : ∀ (x : ℕ → ℝ), ∑ i ∈ range n, (∑ j ∈ range n, (↑(triangle L i j) - 33554432) * x j) ^ 2 ≤ ρ * ∑ i ∈ range n, x i ^ 2
  refine ⟨𝟚24 + ρ / 𝟚26 - d, by linarith only [c], fun x => ?_⟩
  --> x : ℕ → ℝ
  --> ⊢ ∑ i ∈ range n, ∑ j ∈ range n, x i * A i j * x j ≤ (16777216 + ρ / 67108864 - d) * ∑ i ∈ range n, x i ^ 2
  have a : ∑ i ∈ range n, ∑ j ∈ range n, (x i * A i j * x j + if i = j then (d + n * e) * x i ^ 2 else 0)
      ≤ ∑ i ∈ range n, ∑ j ∈ range n, (x i * ((triangle L i j - 𝟚25) * x j) + e / 2 * (x i ^ 2 + x j ^ 2)) := by
    refine sum_le_sum fun i hi => sum_le_sum fun j hj => ?_
    --> i : ℕ;  hi : i ∈ range n;  j : ℕ;  hj : j ∈ range n  ⊢ … ≤ … + e / 2 * (x i ^ 2 + x j ^ 2)
    obtain ⟨h1, h2⟩ := abs_le.1 (k i j (mem_range.1 hi) (mem_range.1 hj))
    --> h1 : -e ≤ ↑(triangle L i j) - 33554432 - A i j - if i = j then d + ↑n * e else 0
    --> h2 : (↑(triangle L i j) - 33554432 - A i j - if i = j then d + ↑n * e else 0) ≤ e
    have h1 := mul_le_mul_of_nonneg_left h1 (sq_nonneg (x i + x j))
    --> h1 : (x i + x j) ^ 2 * -e ≤ (x i + x j) ^ 2 * (… - if i = j then d + ↑n * e else 0)
    have h2 := mul_le_mul_of_nonneg_left h2 (sq_nonneg (x i - x j))
    --> h2 : (x i - x j) ^ 2 * … ≤ (x i - x j) ^ 2 * e
    split_ifs at h1 h2 ⊢ <;> subst_vars <;> linarith only [h1, h2]
  have b := sum_le_sum (s := range n) fun i _ => two_mul_le_add_sq (𝟚25 * x i) (∑ j ∈ range n, (triangle L i j - 𝟚25) * x j)
  --> b : ∑ i ∈ range n, 2 * (33554432 * x i) * ∑ j ∈ range n, (↑(triangle L i j) - 33554432) * x j ≤ ∑ i ∈ range n, ((33554432 * x i) ^ 2 + (∑ j ∈ range n, (↑(triangle L i j) - 33554432) * x j) ^ 2)
  simp +contextual only [sum_add_distrib, ← mul_sum, sum_ite_eq, if_true, mul_assoc, mul_pow, sum_const, card_range, nsmul_eq_mul] at a b ⊢
  --> a : ∑ x_1 ∈ range n, x x_1 * ∑ i ∈ range n, A x_1 i * x i + (d + ↑n * e) * ∑ i ∈ range n, x i ^ 2 ≤ ∑ x_1 ∈ range n, x x_1 * ∑ i ∈ range n, (↑(triangle L x_1 i) - 33554432) * x i + e / 2 * (↑n * ∑ i ∈ range n, x i ^ 2 + ↑n * ∑ i ∈ range n, x i ^ 2)
  --> b : 2 * (33554432 * ∑ i ∈ range n, x i * …) ≤ 33554432 ^ 2 * ∑ i ∈ range n, x i ^ 2 + ∑ x_1 ∈ range n, (∑ j ∈ range n, (↑(triangle L x_1 j) - 33554432) * x j) ^ 2
  --> ⊢ ∑ x_1 ∈ range n, x x_1 * ∑ i ∈ range n, A x_1 i * x i ≤ (16777216 + ρ / 67108864 - d) * ∑ i ∈ range n, x i ^ 2
  linarith only [a, b, h x]

theorem full_spec (h : ∀ i j, triangle L i j ≤ 𝟚26) (r : ℕ) :
    Packed (fullM L n m) (6 * m * r) m fun k => if r ≠ 0 ∧ max (r - 1) k < n then triangle L (r - 1) k else 𝟚25 := by
  refine ⟨fun k => (ite_le_sup ..).trans_lt (max_lt ((h ..).trans_lt (by decide)) (by decide)), fun j hj => ?_⟩
  --> j : ℕ;  hj : j < 6 * m  ⊢ fullM L n m (6 * m * r + j) = pack (fun k => …) j
  unfold fullM triangle pack; simp only [mul_comm (6 * m), unpair r hj]

theorem fold_le {p q k i j : ℕ} : 𝟚26 ≥ fx_fold p q n k i j := by fx_open; rintro _ - _ - _ -; /-> ⊢ 67108864 ≥ min (a✝ - b✝) 67108864 -/ exact Nat.min_le_right ..

theorem fold_spec {p q k i j v : ℕ} {G : ℝ} (e : fx_fold p q n k i j = v) (hv : 0 < v ∧ v < 𝟚26) (pos : i = j → 0 ≤ G) (d : |p - q - G / 𝟚16 - 128| ≤ 384) :
    |v - 𝟚25 - ((k % 256 : ℕ) + 256) / 𝟚33 * G - if i = j then (-𝟚17 : ℝ) * (k % 256 : ℕ) + n * 2 else 0| ≤ 2 := by
  replace e := e.symm; revert e; refine show (fun w => v = w → _) (fx_fold p q n k i j) from ?_
  --> ⊢ (fun w => v = w → …) (fx_fold p q n k i j)
  fx_open; intro h hh a ha b hb e
  --> h : ℕ;  hh : h = k % 256 * 131072;  a : ℕ
  --> ha : a = (p + 17179869184 - q) * (h + 33554432) / 17179869184 + if i = j then 2 * n else 0;  b : ℕ
  --> hb : b = if i = j then 2 * h else h;  e : v = min (a - b) 67108864
  --> ⊢ |↑v - 33554432 - (↑(k % 256) + 256) / 8589934592 * G - if i = j then -131072 * ↑(k % 256) + ↑n * 2 else 0| ≤ 2
  replace e := ((min_eq_iff.1 e.symm).resolve_right fun c => hv.2.ne' c.1).1.symm
  --> e : v = a - b
  have lt := Nat.lt_of_sub_pos (hv.1.trans_eq e)
  --> lt : b < a
  obtain ⟨x, hx⟩ := exists_eq' (a' := p + 𝟚34 - q); rw [hx] at ha
  --> x : ℕ;  ha : a = x * (h + 33554432) / 17179869184 + if i = j then 2 * n else 0
  --> hx : p + 17179869184 - q = x
  replace hx := Nat.cast_inj (R := ℝ) |>.2 hx
  --> hx : ↑(p + 17179869184 - q) = ↑x
  rw [Nat.cast_sub] at hx
  --> hx : ↑(p + 17179869184) - ↑q = ↑x
  · have ⟨l, r⟩ : G / 𝟚16 - 256 ≤ x - 𝟚34 ∧ x - 𝟚34 ≤ G / 𝟚16 + 512 := by push_cast at hx; /-> hx : ↑p + 17179869184 - ↑q = ↑x -/ constructor <;> linarith only [abs_le.1 d, hx]
    have p : (0 : ℝ) ≤ h + 𝟚25 := by positivity
    have l := mul_le_mul_of_nonneg_left l p; have r := mul_le_mul_of_nonneg_left r p; have f := div_spec (x * (h + 𝟚25)) 𝟚34 (by decide)
    --> l : (↑h + 33554432) * (G / 65536 - 256) ≤ (↑h + 33554432) * (↑x - 17179869184)
    --> r : (↑h + 33554432) * (↑x - 17179869184) ≤ (↑h + 33554432) * (G / 65536 + 512)
    --> f : ↑(x * (h + 33554432) / 17179869184) * ↑17179869184 ≤ ↑(x * (h + 33554432)) ∧ ↑(x * (h + 33554432)) ≤ (↑(x * (h + 33554432) / 17179869184) + 1) * ↑17179869184
    have c := Nat.mono_cast (α := ℝ) (k.mod_lt (y := 256) (by decide)).le
    --> c : ↑(k % 256) ≤ ↑256
    rw [e, Nat.cast_sub lt.le, ha, hb]; rw [hh] at l r f ⊢; split_ifs <;> between l r f c
  --> ⊢ q ≤ p + 17179869184
  by_cases c : i = j
  --> c : i = j
  · rw [← Nat.cast_le (α := ℝ)]; push_cast; /-> ⊢ ↑q ≤ ↑p + 17179869184 -/ linarith only [abs_le.1 d, pos c]
  --> c : ¬i = j
  refine (Nat.lt_of_sub_ne_zero fun z => ?_).le
  --> z : p + 17179869184 - q = 0  ⊢ False
  rw [ha, ← Nat.cast_inj.1 hx, z, if_neg c, zero_mul] at lt; /-> lt : b < 0 / 17179869184 + 0 -/ simp at lt

theorem fold_eq {K S} {k i j : ℕ} (hn : n ≤ 3072) (h : j ≤ i ∧ i < n) :
    fx_fold (K (6 * m * (i - j)) (6 * m * (j + 1)) m + m * 412316860416) (S i + S j) n k i j = foldM K S n m k (i / 4) j (i % 4) := by
  fx_open; intro a ha; /-> a : ℕ;  ha : a = i / 4 % 4096 * 4 + i % 4 % 4  ⊢ … = if j ≤ a ∧ a < n then fx_fold (K (6 * m * (a - j)) (6 * m * (j + 1)) m + m * 412316860416) (S a + S j) n k a j else 33554432 -/ rw [show a = i by omega, if_pos h]

theorem Small.fold {F K S k} (hm : m = (n + 11) / 12) (hF : F = fullM L n m) (hK : K = macM F) (hS : S = fun i => K (6 * m * (i + 1)) 0 m)
    (hL : L' = foldM K S n m k) (H : Small n L') : Small n L := by
  intro hn hb
  --> hn : n ≤ 3072;  hb : ∀ (i j : ℕ), triangle L i j ≤ 67108864  ⊢ Shrinks n L
  obtain ⟨Z, hZ⟩ : ∃ Z : ℕ → ℕ → ℝ, ∀ i j, triangle L i j - 𝟚25 = Z i j := ⟨_, fun _ _ => rfl⟩
  refine ((H hn fun i j => by rw [triangle, hL, ← ge_iff_le]; fx_open; rintro _ -; exact (ite_le_sup ..).trans (max_le fold_le (by decide))).near (-𝟚17 * (k % 256 : ℕ)) 2
    (A := fun i j => ((k % 256 : ℕ) + 256) / 𝟚33 * ∑ k ∈ range n, Z k i * Z k j) (fun i j => by simp only [mul_comm (Z _ i)]) ?_).elim ?_
  swap
  --> ⊢ ∀ (a : ℝ), (a < 33554432 - -131072 * ↑(k % 256) ∧ ∀ (x : ℕ → ℝ), ∑ i ∈ range n, ∑ j ∈ range n, x i * ((↑(k % 256) + 256) / 8589934592 * ∑ k ∈ range n, Z k i * Z k j) * x j ≤ a * ∑ i ∈ range n, x i ^ 2) → Shrinks n L
  · refine fun ρ ⟨c, H⟩ => ⟨ρ / (((k % 256 : ℕ) + 256) / 𝟚33), by rw [div_lt_iff₀ (by positivity)]; linarith only [c], fun x => ?_⟩
    --> ρ : ℝ
    --> x✝ : ρ < 33554432 - -131072 * ↑(k % 256) ∧ ∀ (x : ℕ → ℝ), ∑ i ∈ range n, ∑ j ∈ range n, x i * ((↑(k % 256) + 256) / 8589934592 * ∑ k ∈ range n, Z k i * Z k j) * x j ≤ ρ * ∑ i ∈ range n, x i ^ 2
    --> c : ρ < 33554432 - -131072 * ↑(k % 256)
    --> H : ∀ (x : ℕ → ℝ), ∑ i ∈ range n, ∑ j ∈ range n, x i * ((↑(k % 256) + 256) / 8589934592 * ∑ k ∈ range n, Z k i * Z k j) * x j ≤ ρ * ∑ i ∈ range n, x i ^ 2
    --> x : ℕ → ℝ
    --> ⊢ ∑ i ∈ range n, (∑ j ∈ range n, (↑(triangle L i j) - 33554432) * x j) ^ 2 ≤ ρ / ((↑(k % 256) + 256) / 8589934592) * ∑ i ∈ range n, x i ^ 2
    rw [div_mul_eq_mul_div, le_div_iff₀' (by positivity)]; refine le_of_eq_of_le ?_ (H x)
    --> ⊢ (↑(k % 256) + 256) / 8589934592 * … = ∑ i ∈ range n, ∑ j ∈ range n, x i * ((↑(k % 256) + 256) / 8589934592 * ∑ k ∈ range n, Z k i * Z k j) * x j
    simp only [hZ, sq, sum_mul_sum]; simp only [mul_sum, sum_mul]; rw [← sum_comm_cycle]
    --> ⊢ ∑ x_1 ∈ range n, ∑ y ∈ range n, ∑ z ∈ range n, (↑(k % 256) + 256) / 8589934592 * (Z z x_1 * x x_1 * (Z z y * x y)) = ∑ x_1 ∈ range n, ∑ x_2 ∈ range n, ∑ i ∈ range n, x x_1 * ((↑(k % 256) + 256) / 8589934592 * (Z i x_1 * Z i x_2)) * x x_2
    iterate 3 refine sum_congr rfl fun _ _ => ?_
    --> x✝⁴ : x✝⁵ ∈ range n;  x✝² : x✝³ ∈ range n;  x✝ : x✝¹ ∈ range n
    --> ⊢ (↑(k % 256) + 256) / 8589934592 * (Z x✝¹ x✝⁵ * x x✝⁵ * (Z x✝¹ x✝³ * x x✝³)) = x x✝⁵ * ((↑(k % 256) + 256) / 8589934592 * (Z x✝¹ x✝⁵ * Z x✝¹ x✝³)) * x x✝³
    ring
  --> ⊢ ∀ i < n, ∀ j ≤ i, ∀ (v : ℕ), v = L' (i / 4) j (i % 4) → 0 < v ∧ v < 67108864 → |↑v - 33554432 - (↑(k % 256) + 256) / 8589934592 * ∑ k ∈ range n, Z k i * Z k j - if i = j then -131072 * ↑(k % 256) + ↑n * 2 else 0| ≤ 2
  intro i hi j hj v e hv
  --> i : ℕ;  hi : i < n;  j : ℕ;  hj : j ≤ i;  v : ℕ;  e : v = L' (i / 4) j (i % 4)
  --> hv : 0 < v ∧ v < 67108864
  have hj' := hj.trans_lt hi
  --> hj' : j < n
  have d := mac_dot (m := m) (a := 6 * m * (i - j)) ⟨(Nat.mul_lt_mul'' (c := 𝟚18) (d := 𝟚18) (by omega) (by omega)).trans_eq rfl, by omega, by rw [← mul_add]; congr 1; /-> ⊢ j + 1 + (i - j) = i + 1 -/ omega⟩
    (full_spec (n := n) hb (i + 1)) (full_spec hb (j + 1)) (by simpa using full_spec (n := n) (m := m) hb 0)
  --> d : |↑(macM (fullM L n m) (6 * m * (i - j)) (6 * m * (j + 1)) m + m * 412316860416) - ↑(macM (fullM L n m) (6 * m * (i + 1)) 0 m + macM (fullM L n m) (6 * m * (j + 1)) 0 m) - (∑ k ∈ range (4 * 3 * m), (↑(if i + 1 ≠ 0 ∧ max (i + 1 - 1) k < n then triangle L (i + 1 - 1) k else 33554432) - 33554432) * (↑(if j + 1 ≠ 0 ∧ max (j + 1 - 1) k < n then triangle L (j + 1 - 1) k else 33554432) - 33554432)) / 65536 - 128| ≤ 384
  rw [sum_pad (n := n) (by omega) fun k hk => by simp [hk.not_gt], sum_congr (g := fun k => Z k i * Z k j) rfl fun k hk => by
    --> hL : L' = foldM K S n m k✝
    --> d : |… - (∑ i_1 ∈ range n, (↑(if i + 1 ≠ 0 ∧ max (i + 1 - 1) i_1 < n then triangle L (i + 1 - 1) i_1 else 33554432) - 33554432) * (↑(if j + 1 ≠ 0 ∧ max (j + 1 - 1) i_1 < n then triangle L (j + 1 - 1) i_1 else 33554432) - 33554432)) / 65536 - 128| ≤ 384
    --> hk : k ∈ range n
    --> ⊢ (↑(if i + 1 ≠ 0 ∧ max (i + 1 - 1) k < n then triangle L (i + 1 - 1) k else 33554432) - 33554432) * (↑(if j + 1 ≠ 0 ∧ max (j + 1 - 1) k < n then triangle L (j + 1 - 1) k else 33554432) - 33554432) = Z k i * Z k j
    simp [hi, hj', mem_range.1 hk, ← hZ, triangle_comm k], ← hF, ← hK] at d
  --> d : |↑(K (6 * m * (i - j)) (6 * m * (j + 1)) m + m * 412316860416) - ↑(K (6 * m * (i + 1)) 0 m + K (6 * m * (j + 1)) 0 m) - (∑ k ∈ range n, Z k i * Z k j) / 65536 - 128| ≤ 384
  rw [hL, ← fold_eq hn ⟨hj, hi⟩, congrFun hS, congrFun hS] at e
  --> e : v = fx_fold (K (6 * m * (i - j)) (6 * m * (j + 1)) m + m * 412316860416) (K (6 * m * (i + 1)) 0 m + K (6 * m * (j + 1)) 0 m) n k i j
  exact fold_spec e.symm hv (G := ∑ k ∈ range n, Z k i * Z k j) (fun c => c ▸ sum_nonneg fun _ _ => mul_self_nonneg _) d

theorem enter_spec {x : ℝ} {v w d tol p : ℕ} (h : Enc x w) (e : v = fx_enter w d tol p) (hv : 0 < v ∧ v < 𝟚26) : |v - p + 32 * d * x| ≤ tol + 1 := by
  obtain ⟨⟨hw, c⟩, e⟩ := passed ((min_eq_iff.1 e.symm).resolve_right fun c => hv.2.ne' c.1).1.symm (hv.2.trans (by decide))
  --> e : v = p + fx_mulhi (fx_dist (w / 128) 72057594037927936 * 32) (d * 256) - w / 9223372036854775808 * (2 * fx_mulhi (fx_dist (w / 128) 72057594037927936 * 32) (d * 256))
  --> hw : w ≤ 18446744073709551615;  c : fx_rad w * (d / 1048576 + 1) ≤ tol * 536870912
  have e := e ▸ Nat.cast_sub (R := ℝ) (Nat.lt_of_sub_pos (hv.1.trans_eq e)).le
  --> e : ↑v = ↑(p + …) - ↑(w / 9223372036854775808 * …)
  have hw := Nat.lt_succ_of_le hw
  --> hw : w < Nat.succ 18446744073709551615
  have h := mul_le_mul_of_nonneg_left ((h.out hw).trans (sub_one_lt _).le) (abs_nonneg (d : ℝ)); rw [← abs_mul, Nat.abs_cast, mid_eq hw] at h
  --> h : |↑d * (x * 18014398509481984 - -(-1) ^ (w / 9223372036854775808) * ↑(fx_dist (w / 128) 72057594037927936))| ≤ ↑d * ↑(fx_rad w)
  have a := mul_le_mul_of_nonneg_right (div_spec d 𝟚20 (by decide)).2 (fx_rad w).cast_nonneg
  --> a : ↑d * ↑(fx_rad w) ≤ (↑(d / 1048576) + 1) * ↑1048576 * ↑(fx_rad w)
  have b := div_spec (fx_dist (w / 128) 𝟚56 * 32 * (d * 256)) (2 ^ 62) (by decide); rw [← Enc.mulhi_eq] at b
  --> b : ↑(fx_mulhi (fx_dist (w / 128) 72057594037927936 * 32) (d * 256)) * ↑(2 ^ 62) ≤ ↑(fx_dist (w / 128) 72057594037927936 * 32 * (d * 256)) ∧ ↑(fx_dist (w / 128) 72057594037927936 * 32 * (d * 256)) ≤ (↑(fx_mulhi (fx_dist (w / 128) 72057594037927936 * 32) (d * 256)) + 1) * ↑(2 ^ 62)
  have c := (Nat.cast_le (α := ℝ)).2 c
  --> c : ↑(fx_rad w * (d / 1048576 + 1)) ≤ ↑(tol * 536870912)
  obtain k | k : w / 𝟚63 = 0 ∨ w / 𝟚63 = 1 := by clear * - hw; omega
  all_goals rw [k] at e h; between h a b c e

theorem Small.ite {c P : Prop} {d : Decidable c} (h : Small n L → P) (k : Small n L' → P) : Small n (fun a j b => @ite _ c d (L a j b) (L' a j b)) → P := by
  split_ifs <;> assumption

theorem Imp.psd {f steps c tol : ℕ} {T : ℕ → ℕ → ℕ} (hf : f = psdM T m steps c tol) (hm : m = n) (hT : ∀ i j, Enc (A i j) (T i j)) :
    Imp (psd n fun i j => A (max i j) (min i j)) f := by
  rw [hf, hm]; clear hf hm; fx_open; intro m hm D hD L hL
  --> hm : m = (n + 11) / 12;  D : ℕ → ℕ;  hD : D = fun i_ => fx_scale (T i_ i_) c + 1;  L : ℕ → ℕ → ℕ → ℕ
  --> hL : L = fun a_ j_ b_ => have i_ := a_ % 4096 * 4 + b_ % 4; if j_ ≤ i_ ∧ i_ < n then fx_enter (T i_ j_) (D i_ * D j_) tol (if i_ = j_ then 67108864 + n * (tol + 1) else 33554432) else 33554432
  --> ⊢ (long)
  have h (H : Small n L) (hn : n ≤ 3072) : Numerics.psd n fun i j => A (max i j) (min i j) := by
    obtain ⟨ρ, c, H⟩ := (H hn fun i j => hL ▸ (ite_le_sup ..).trans (max_le (min_le_right ..) (by decide))).near 𝟚25 (tol + 1)
      (A := fun i j => -32 * (D i * D j) * A (max i j) (min i j)) (fun i j => by rw [max_comm, min_comm]; ring) fun i hi j hj v e hv => by
        --> i : ℕ;  hi : i < n;  j : ℕ;  hj : j ≤ i;  v : ℕ;  e : v = L (i / 4) j (i % 4)
        --> hv : 0 < v ∧ v < 67108864
        --> ⊢ |↑v - 33554432 - -32 * (↑(D i) * ↑(D j)) * A (max i j) (min i j) - if i = j then 33554432 + ↑n * (↑tol + 1) else 0| ≤ ↑tol + 1
        simp only [hL, show i / 4 % 4096 * 4 + i % 4 % 4 = i by omega, hi, hj, and_self, if_true] at e
        --> e : v = fx_enter (T i j) (D i * D j) tol (if i = j then 67108864 + n * (tol + 1) else 33554432)
        have h := enter_spec (hT i j) e hv
        --> h : |↑v - ↑(if i = j then 67108864 + n * (tol + 1) else 33554432) + 32 * ↑(D i * D j) * A i j| ≤ ↑tol + 1
        rw [max_eq_left hj, min_eq_right hj]; /-> ⊢ |↑v - 33554432 - -32 * (↑(D i) * ↑(D j)) * A i j - if i = j then 33554432 + ↑n * (↑tol + 1) else 0| ≤ ↑tol + 1 -/ split_ifs at h ⊢ <;> between h
    --> hD : D = fun i_ => fx_scale (T i_ i_) c✝ + 1;  ρ : ℝ;  c : ρ < 33554432 - 33554432
    --> H : ∀ (x : ℕ → ℝ), ∑ i ∈ range n, ∑ j ∈ range n, x i * (-32 * (↑(D i) * ↑(D j)) * A (max i j) (min i j)) * x j ≤ ρ * ∑ i ∈ range n, x i ^ 2
    refine fun x => nonneg_of_mul_nonpos_right (a := -32) (le_of_eq_of_le ?_
      ((H fun i => x i / D i).trans (mul_nonpos_of_nonpos_of_nonneg (c.le.trans_eq (sub_self _)) (by positivity)))) (by norm_num)
    --> x : ℕ → ℝ
    --> ⊢ -32 * ∑ i ∈ range n, ∑ j ∈ range n, x i * (fun i j => A (max i j) (min i j)) i j * x j = ∑ i ∈ range n, ∑ j ∈ range n, x i / ↑(D i) * (-32 * (↑(D i) * ↑(D j)) * A (max i j) (min i j)) * (x j / ↑(D j))
    iterate 2 (rw [mul_sum]; refine sum_congr rfl fun _ _ => ?_)
    --> x✝² : x✝³ ∈ range n;  x✝ : x✝¹ ∈ range n
    --> ⊢ -32 * (x x✝³ * (fun i j => A (max i j) (min i j)) x✝³ x✝¹ * x x✝¹) = x x✝³ / ↑(D x✝³) * (-32 * (↑(D x✝³) * ↑(D x✝¹)) * A (max x✝³ x✝¹) (min x✝³ x✝¹)) * (x x✝¹ / ↑(D x✝¹))
    have this (i) : (D i : ℝ) ≠ 0 := hD ▸ Nat.cast_ne_zero.2 (Nat.add_one_ne_zero _)
    field_simp [this]
  clear hD hL
  iterate 6 (rintro _ - F hF K hK S hS L hL; have h := h ∘ Small.fold hm hF hK hS hL; clear hF hK hS hL)
  --> h✝⁵ : Small n L✝⁵ → n ≤ 3072 → Numerics.psd n fun i j => A (max i j) (min i j)
  --> h✝⁴ : Small n L✝⁴ → n ≤ 3072 → Numerics.psd n fun i j => A (max i j) (min i j)
  --> h✝³ : Small n L✝³ → n ≤ 3072 → Numerics.psd n fun i j => A (max i j) (min i j)
  --> h✝² : Small n L✝² → n ≤ 3072 → Numerics.psd n fun i j => A (max i j) (min i j)
  --> h✝¹ : Small n L✝¹ → n ≤ 3072 → Numerics.psd n fun i j => A (max i j) (min i j)
  --> h✝ : Small n L✝ → n ≤ 3072 → Numerics.psd n fun i j => A (max i j) (min i j);  F : ℕ → ℕ
  --> K : ℕ → ℕ → ℕ → ℕ;  S : ℕ → ℕ  ⊢ (long)
  intro L hL; fx_put
  --> h✝⁵ : Small n L✝⁶ → n ≤ 3072 → Numerics.psd n fun i j => A (max i j) (min i j)
  --> h : Small n L✝ → n ≤ 3072 → Numerics.psd n fun i j => A (max i j) (min i j)
  --> hL : L = fun a_ j_ b_ => if steps % 8 = 0 then L✝⁶ a_ j_ b_ else if steps % 8 = 1 then L✝⁵ a_ j_ b_ else if steps % 8 = 2 then L✝⁴ a_ j_ b_ else if steps % 8 = 3 then L✝³ a_ j_ b_ else if steps % 8 = 4 then L✝² a_ j_ b_ else if steps % 8 = 5 then L✝¹ a_ j_ b_ else L✝ a_ j_ b_
  --> ⊢ Imp … (if n ≤ 3072 ∧ ∑ p_ ∈ range (n * n), (fun i_ j_ => have z_ := fx_dist (L (max i_ j_ / 4) (min i_ j_) (max i_ j_ % 4)) 33554432; z_ * z_) (p_ / n) (p_ % n) < 1125899906842624 then 1 else fx_fail 3)
  have h : Small n L → n ≤ 3072 → Numerics.psd n fun i j => A (max i j) (min i j) := by
    rw [hL]; iterate 6 refine Small.ite (by with_reducible assumption) ?_
    --> ⊢ Small n L✝ → n ≤ 3072 → Numerics.psd n fun i j => A (max i j) (min i j)
    exact h
  refine ⟨fun e => ?_⟩
  --> e : (if n ≤ 3072 ∧ ∑ p_ ∈ range (n * n), (fun i_ j_ => have z_ := fx_dist (L (max i_ j_ / 4) (min i_ j_) (max i_ j_ % 4)) 33554432; z_ * z_) (p_ / n) (p_ % n) < 1125899906842624 then 1 else fx_fail 3) = 1
  --> ⊢ Numerics.psd n fun i j => A (max i j) (min i j)
  obtain ⟨⟨hn, k⟩, -⟩ := passed e.symm (by decide)
  --> hn : n ≤ 3072
  --> k : ∑ p_ ∈ range (n * n), (fun i_ j_ => have z_ := fx_dist (L (max i_ j_ / 4) (min i_ j_) (max i_ j_ % 4)) 33554432; z_ * z_) (p_ / n) (p_ % n) < 1125899906842624
  refine h (fun _ _ => ⟨∑ i ∈ range n, ∑ j ∈ range n, (triangle L i j - 𝟚25) ^ 2, ?_,
    fun x => by rw [sum_mul]; exact sum_le_sum fun _ _ => sum_mul_sq_le_sq_mul_sq ..⟩) hn
  --> x✝ : ∀ (i j : ℕ), triangle L i j ≤ 67108864
  --> ⊢ ∑ i ∈ range n, ∑ j ∈ range n, (↑(triangle L i j) - 33554432) ^ 2 < 1125899906842624
  rw [sum_mul_range, ← Nat.cast_lt (α := ℝ)] at k; push_cast at k
  --> k : ∑ x ∈ range n, ∑ x_1 ∈ range n, ↑(fx_dist (L (max ((n * x + x_1) / n) ((n * x + x_1) % n) / 4) (min ((n * x + x_1) / n) ((n * x + x_1) % n)) (max ((n * x + x_1) / n) ((n * x + x_1) % n) % 4)) 33554432) * ↑(fx_dist (L (max ((n * x + x_1) / n) ((n * x + x_1) % n) / 4) (min ((n * x + x_1) / n) ((n * x + x_1) % n)) (max ((n * x + x_1) / n) ((n * x + x_1) % n) % 4)) 33554432) < 1125899906842624
  refine lt_of_eq_of_lt (sum_congr rfl fun i _ => sum_congr rfl fun j hj => ?_) k
  --> i : ℕ;  x✝ : i ∈ range n;  j : ℕ;  hj : j ∈ range n
  --> ⊢ (↑(triangle L i j) - 33554432) ^ 2 = ↑(fx_dist (L (max ((n * i + j) / n) ((n * i + j) % n) / 4) (min ((n * i + j) / n) ((n * i + j) % n)) (max ((n * i + j) / n) ((n * i + j) % n) % 4)) 33554432) * ↑(fx_dist (L (max ((n * i + j) / n) ((n * i + j) % n) / 4) (min ((n * i + j) / n) ((n * i + j) % n)) (max ((n * i + j) / n) ((n * i + j) % n) % 4)) 33554432)
  simp only [mul_comm n, unpair i (mem_range.1 hj), dist_cast, abs_mul_abs_self, sq, triangle, Nat.cast_ofNat]

-- Left out here: 60 repetitive declarations (e_pW, e_eFace, e_eW, …, sound).
end
end Fx
namespace HC
open Finset Matrix

/-- The cyclic successor on `Fin a`. -/
def nx {a : ℕ} : Equiv.Perm (Fin a) := finRotate a

@[simp] theorem nx_castSucc {n : ℕ} (i : Fin n) : nx i.castSucc = i.succ := by
  simp [nx]

@[simp] theorem nx_last {n : ℕ} : nx (Fin.last n) = 0 := finRotate_last

theorem nx_val {a : ℕ} (i : Fin a) : (nx i : ℕ) = (i + 1) % a := by
  obtain _ | n := a
  --> i : Fin 0  ⊢ ↑(nx i) = (↑i + 1) % 0
  · exact i.elim0
  --> n : ℕ;  i : Fin (n + 1)  ⊢ ↑(nx i) = (↑i + 1) % (n + 1)
  · simp [nx, Fin.val_add]

variable {V V' : Type*} [Fintype V] [Fintype V'] {a : ℕ}

/-- The trace of the product of `M 0, …, M (a-1)`, except that it is `1` for `a = 0`. -/
def cyc (M : Fin a → V → V → ℝ) : ℝ := ∑ v : Fin a → V, ∏ i, M i (v i) (v (nx i))

/-- `tr S c = trace (S ^ c)` for `c ≥ 1`, and `tr S 0 = 1`. -/
def tr (S : V → V → ℝ) (c : ℕ) : ℝ := cyc fun _ : Fin c => S

@[simp] theorem tr_zero (S : V → V → ℝ) : tr S 0 = 1 := by simp [tr, cyc]

theorem sum_fin_succ_pi {n : ℕ} (f : (Fin (n + 1) → V) → ℝ) :
    ∑ v, f v = ∑ x, ∑ v : Fin n → V, f (Fin.cons x v) := by
  rw [← (Fin.consEquiv fun _ => V).sum_comp, Fintype.sum_prod_type]; /-> ⊢ ∑ x, ∑ y, f ((Fin.consEquiv fun x => V) (x, y)) = ∑ x, ∑ v, f (Fin.cons x v) -/ rfl

theorem sum_walks [DecidableEq V] {n : ℕ} (M : Fin n → Matrix V V ℝ) (g : Matrix V V ℝ) :
    ∑ v : Fin (n + 1) → V, (∏ i, M i (v i.castSucc) (v i.succ)) * g (v (Fin.last n)) (v 0)
      = ((List.ofFn M).prod * g).trace := by
  induction n generalizing g with
  --> M : Fin 0 → Matrix V V ℝ
  --> ⊢ ∑ v, (∏ i, M i (v i.castSucc) (v i.succ)) * g (v (Fin.last 0)) (v 0) = ((List.ofFn M).prod * g).trace
  | zero => rw [sum_fin_succ_pi]; /-> ⊢ ∑ x, ∑ v, (∏ i, M i (Fin.cons x v i.castSucc) (Fin.cons x v i.succ)) * g (Fin.cons x v (Fin.last 0)) (Fin.cons x v 0) = ((List.ofFn M).prod * g).trace -/ simp [Matrix.trace]
  | succ n ih =>
    --> ih : ∀ (M : Fin n → Matrix V V ℝ) (g : Matrix V V ℝ), ∑ v, (∏ i, M i (v i.castSucc) (v i.succ)) * g (v (Fin.last n)) (v 0) = ((List.ofFn M).prod * g).trace
    --> M : Fin (n + 1) → Matrix V V ℝ
    --> ⊢ ∑ v, (∏ i, M i (v i.castSucc) (v i.succ)) * g (v (Fin.last (n + 1))) (v 0) = ((List.ofFn M).prod * g).trace
    rw [List.ofFn_succ, List.prod_cons, Matrix.mul_assoc, trace_mul_comm, Matrix.mul_assoc, ← ih,
      sum_fin_succ_pi, sum_comm]
    --> ⊢ ∑ y, ∑ x, (∏ i, M i (Fin.cons x y i.castSucc) (Fin.cons x y i.succ)) * g (Fin.cons x y (Fin.last (n + 1))) (Fin.cons x y 0) = ∑ v, (∏ i, M i.succ (v i.castSucc) (v i.succ)) * (g * M 0) (v (Fin.last n)) (v 0)
    refine sum_congr rfl fun v _ => ?_
    --> v : Fin (n + 1) → V;  x✝ : v ∈ univ
    --> ⊢ ∑ x, (∏ i, M i (Fin.cons x v i.castSucc) (Fin.cons x v i.succ)) * g (Fin.cons x v (Fin.last (n + 1))) (Fin.cons x v 0) = …
    rw [Matrix.mul_apply, Finset.mul_sum]
    --> ⊢ … = ∑ i, … * (g (v (Fin.last n)) i * M 0 i (v 0))
    refine sum_congr rfl fun x _ => ?_
    --> x : V;  x✝ : x ∈ univ  ⊢ … = … * (g (v (Fin.last n)) x * M 0 x (v 0))
    simp [Fin.prod_univ_succ]
    --> ⊢ (M 0 x (v 0) * ∏ x, M x.succ (v x.castSucc) (v x.succ)) * g (v (Fin.last n)) x = (∏ x, M x.succ (v x.castSucc) (v x.succ)) * …
    ring

theorem cyc_eq_trace [DecidableEq V] (ha : 0 < a) (M : Fin a → Matrix V V ℝ) :
    cyc M = (List.ofFn M).prod.trace := by
  obtain _ | n := a
  --> ha : 0 < 0;  M : Fin 0 → Matrix V V ℝ
  · omega
  --> n : ℕ;  ha : 0 < n + 1;  M : Fin (n + 1) → Matrix V V ℝ
  rw [List.ofFn_succ', List.prod_concat, ← sum_walks]
  --> ⊢ cyc M = ∑ v, (∏ i, M i.castSucc (v i.castSucc) (v i.succ)) * M (Fin.last n) (v (Fin.last n)) (v 0)
  exact sum_congr rfl fun v _ => by simp [Fin.prod_univ_castSucc]

theorem tr_eq_trace [DecidableEq V] (S : Matrix V V ℝ) (ha : 0 < a) : tr S a = (S ^ a).trace :=
  (cyc_eq_trace ha fun _ => S).trans (by simp)

theorem tr_nonneg {S : V → V → ℝ} (h : ∀ x y, 0 ≤ S x y) (c : ℕ) : 0 ≤ tr S c :=
  sum_nonneg fun _ _ => prod_nonneg fun _ _ => h _ _

theorem sum_pi_prod {ι : Type*} [Fintype ι] [DecidableEq ι] (f : (ι → V × V') → ℝ) :
    ∑ v, f v = ∑ v : ι → V, ∑ v' : ι → V', f fun i => (v i, v' i) := by
  rw [← (Equiv.arrowProdEquivProdArrow ι (fun _ => V) fun _ => V').symm.sum_comp,
    Fintype.sum_prod_type]; /-> ⊢ ∑ x, ∑ y, f ((Equiv.arrowProdEquivProdArrow ι (fun x => V) fun x => V').symm (x, y)) = ∑ v, ∑ v', f fun i => (v i, v' i) -/ rfl

theorem cyc_mul (M : Fin a → V → V → ℝ) (N : Fin a → V' → V' → ℝ) :
    cyc M * cyc N = cyc fun i (x y : V × V') => M i x.1 y.1 * N i x.2 y.2 := by
  simp only [cyc, sum_pi_prod, Finset.sum_mul_sum, prod_mul_distrib]

theorem sum_cyc (M : Fin a → V' → V → V → ℝ) :
    ∑ e : Fin a → V', cyc (fun i => M i (e i)) = cyc fun i x y => ∑ e, M i e x y := by
  simp only [cyc, Fintype.prod_sum]
  --> ⊢ ∑ e, ∑ x, ∏ x_1, M x_1 (e x_1) (x x_1) (x (nx x_1)) = ∑ x, ∑ x_1, ∏ i, M i (x_1 i) (x i) (x (nx i))
  exact sum_comm

/-- Moving a (rectangular) factor across every bond. -/
theorem cyc_comm (P : Fin a → V → V' → ℝ) (Q : V' → V → ℝ) :
    (cyc fun i x y => ∑ u, P i x u * Q u y) = cyc fun i u w => ∑ x, Q u x * P i x w := by
  simp only [cyc, Fintype.prod_sum, prod_mul_distrib]
  --> ⊢ ∑ x, ∑ x_1, (∏ x_2, P x_2 (x x_2) (x_1 x_2)) * ∏ x_2, Q (x_1 x_2) (x (nx x_2)) = ∑ x, ∑ x_1, (∏ x_2, Q (x x_2) (x_1 x_2)) * ∏ x_2, P x_2 (x_1 x_2) (x (nx x_2))
  rw [sum_comm]
  --> ⊢ ∑ y, ∑ x, (∏ x_1, P x_1 (x x_1) (y x_1)) * ∏ x_1, Q (y x_1) (x (nx x_1)) = …
  refine Fintype.sum_equiv (Equiv.arrowCongr nx (Equiv.refl V')) _ _ fun u => ?_
  --> u : Fin a → V'
  --> ⊢ ∑ x, (∏ x_1, P x_1 (x x_1) (u x_1)) * ∏ x_1, Q (u x_1) (x (nx x_1)) = ∑ x, (∏ x_1, Q ((Equiv.arrowCongr nx (Equiv.refl V')) u x_1) (x x_1)) * ∏ x_1, P x_1 (x x_1) ((Equiv.arrowCongr nx (Equiv.refl V')) u (nx x_1))
  refine sum_congr rfl fun v _ => ?_
  --> v : Fin a → V;  x✝ : v ∈ univ
  --> ⊢ (∏ x, P x (v x) (u x)) * ∏ x, Q (u x) (v (nx x)) = (∏ x, Q (… u x) (v x)) * ∏ x, P x (v x) (… u (nx x))
  rw [mul_comm]
  --> ⊢ (∏ x, Q (u x) (v (nx x))) * ∏ x, P x (v x) (u x) = …
  congr 1
  --> ⊢ ∏ x, Q (u x) (v (nx x)) = ∏ x, Q ((Equiv.arrowCongr nx (Equiv.refl V')) u x) (v x)
  · exact Fintype.prod_equiv nx _ _ fun i => by simp
  --> ⊢ ∏ x, P x (v x) (u x) = ∏ x, P x (v x) ((Equiv.arrowCongr nx (Equiv.refl V')) u (nx x))
  · simp

theorem tr_comm (P : V → V' → ℝ) (Q : V' → V → ℝ) :
    (tr fun x y => ∑ u, P x u * Q u y) = tr fun u w => ∑ x, Q u x * P x w :=
  funext fun _ => cyc_comm (fun _ => P) Q

/-- Restriction to the states that occur, or reindexing. -/
theorem cyc_restrict (M : Fin a → V → V → ℝ) {p : V' → V} (hp : p.Injective)
    (h : ∀ i x y, M i x y ≠ 0 → x ∈ Set.range p) : (cyc fun i x y => M i (p x) (p y)) = cyc M := by
  refine Fintype.sum_of_injective (p ∘ ·) hp.comp_left _ _ (fun v hv => ?_) fun _ => rfl
  --> v : Fin a → V;  hv : v ∉ Set.range fun x => p ∘ x  ⊢ ∏ i, M i (v i) (v (nx i)) = 0
  by_contra h0
  --> h0 : ¬∏ i, M i (v i) (v (nx i)) = 0  ⊢ False
  choose u hu using fun i => h _ _ _ (prod_ne_zero_iff.1 h0 i (mem_univ _))
  --> u : Fin a → V';  hu : ∀ (i : Fin a), p (u i) = v i
  exact hv ⟨u, funext hu⟩

theorem tr_restrict (S : V → V → ℝ) {p : V' → V} (hp : p.Injective)
    (h : ∀ x y, S x y ≠ 0 → x ∈ Set.range p) : (tr fun x y => S (p x) (p y)) = tr S :=
  funext fun _ => cyc_restrict (fun _ => S) hp fun _ => h

theorem cyc_equiv (M : Fin a → V → V → ℝ) (p : V' ≃ V) :
    (cyc fun i x y => M i (p x) (p y)) = cyc M :=
  cyc_restrict M p.injective fun _ x _ _ => p.surjective x

theorem tr_equiv (S : V → V → ℝ) (p : V' ≃ V) : (tr fun x y => S (p x) (p y)) = tr S :=
  funext fun _ => cyc_equiv (fun _ => S) p

/-- A diagonal gauge transformation. -/
theorem cyc_diag (M : Fin a → V → V → ℝ) {s t : V → ℝ} (h : ∀ x, s x * t x = 1) :
    (cyc fun i x y => s x * t y * M i x y) = cyc M := by
  refine sum_congr rfl fun v _ => ?_
  --> v : Fin a → V;  x✝ : v ∈ univ
  --> ⊢ ∏ i, (fun i x y => s x * t y * M i x y) i (v i) (v (nx i)) = ∏ i, M i (v i) (v (nx i))
  rw [prod_mul_distrib, prod_mul_distrib, nx.prod_comp univ (fun i => t (v i)) (by simp),
    ← prod_mul_distrib]
  --> ⊢ (∏ x, s (v x) * t (v x)) * ∏ x, M x (v x) (v (nx x)) = ∏ i, M i (v i) (v (nx i))
  simp [h]

theorem tr_diag (S : V → V → ℝ) {s t : V → ℝ} (h : ∀ x, s x * t x = 1) :
    (tr fun x y => s x * t y * S x y) = tr S :=
  funext fun _ => cyc_diag (fun _ => S) h

theorem cyc_smul (k : Fin a → ℝ) (M : Fin a → V → V → ℝ) :
    (cyc fun i x y => k i * M i x y) = (∏ i, k i) * cyc M := by
  simp only [cyc, prod_mul_distrib, Finset.mul_sum]

theorem tr_smul (k : ℝ) (S : V → V → ℝ) (c : ℕ) : tr (fun x y => k * S x y) c = k ^ c * tr S c :=
  (cyc_smul (fun _ => k) fun _ => S).trans (by simp [tr])

end HC

end

section -- HC.Diag


/-! The spectral theorem. Both kernels replay all that we use of Mathlib, whose proof needs much of calculus. -/

namespace HC
open Finset Matrix RealInnerProductSpace

variable {E : Type*} [NormedAddCommGroup E] [InnerProductSpace ℝ E] [FiniteDimensional ℝ E] {S : E →ₗ[ℝ] E}

/-! Instance search would reach these through étale algebras and regular rings. -/
instance : IsPrincipalIdealRing ℝ := DivisionSemiring.isPrincipalIdealRing ℝ
instance : IsNoetherianRing ℝ := PrincipalIdealRing.isNoetherianRing
instance : StrongRankCondition ℝ := IsNoetherianRing.strongRankCondition ℝ
instance : RankCondition ℝ := rankCondition_of_strongRankCondition ℝ
instance : InvariantBasisNumber ℝ := invariantBasisNumber_of_rankCondition ℝ
instance (M : Type*) [AddCommGroup M] [Module ℝ M] : Module.Free ℝ M := .of_divisionRing ℝ M
instance (M : Type*) [AddCommMonoid M] [Module ℝ M] : Module.IsTorsionFree ℝ M := DivisionSemiring.to_moduleIsTorsionFree

theorem exists_eigvec (hS : S.IsSymmetric) {K : Submodule ℝ E} (hK : ∀ w ∈ K, S w ∈ K) {w} (hw : w ∈ K) (h0 : w ≠ 0) :
    ∃ v ∈ K, ‖v‖ = 1 ∧ ∃ μ : ℝ, S v = μ • v := by
  have unit {u} (hu : u ∈ K) (h : u ≠ 0) : ‖u‖⁻¹ • u ∈ Metric.sphere 0 1 ∩ K :=
    ⟨mem_sphere_zero_iff_norm.2 (norm_smul_inv_norm (𝕜 := ℝ) h), K.smul_mem _ hu⟩
  obtain ⟨v, ⟨h1, hv⟩, hm⟩ := ((isCompact_sphere (0 : E) 1).inter_right K.closed_of_finiteDimensional).exists_isMaxOn
    (f := fun v => ⟪v, S v⟫) ⟨_, unit hw h0⟩ (continuous_id.inner S.continuous_of_finiteDimensional).continuousOn
  --> v : E;  hm : IsMaxOn (fun v => ⟪v, S v⟫) (Metric.sphere 0 1 ∩ ↑K) v;  h1 : v ∈ Metric.sphere 0 1
  --> hv : v ∈ ↑K
  rw [mem_sphere_zero_iff_norm] at h1
  --> h1 : ‖v‖ = 1
  obtain ⟨μ, hμ⟩ : ∃ μ, ⟪v, S v⟫ = μ := ⟨_, rfl⟩
  have key {u} (hu : u ∈ K) : ⟪u, S u⟫ ≤ ⟪u, u⟫ * μ := by
    obtain rfl | h := eq_or_ne u 0
    --> hu : 0 ∈ K  ⊢ ⟪0, S 0⟫ ≤ ⟪0, 0⟫ * μ
    · simp only [inner_zero_left, zero_mul, le_rfl]
    --> h : u ≠ 0
    simpa only [map_smul, real_inner_smul_left, inner_smul_right, inv_mul_le_iff₀ (norm_pos_iff.2 h), hμ,
      real_inner_self_eq_norm_mul_norm, mul_assoc] using isMaxOn_iff.1 hm _ (unit hu h)
  obtain ⟨r, hr, e⟩ : ∃ r ∈ K, S v = r + μ • v := ⟨_, sub_mem (hK v hv) (K.smul_mem μ hv), (sub_add_cancel ..).symm⟩
  have := discrim_le_zero (a := ⟪r, r⟫ * μ - ⟪r, S r⟫) (b := 2 * ⟪r, r⟫) (c := 0) fun t => by
    --> t : ℝ  ⊢ 0 ≤ (⟪r, r⟫ * μ - ⟪r, S r⟫) * (t * t) + 2 * ⟪r, r⟫ * t + 0
    have := key (sub_mem hv (K.smul_mem t hr))
    --> this : ⟪v - t • r, S (v - t • r)⟫ ≤ ⟪v - t • r, v - t • r⟫ * μ
    simp only [map_sub, map_smul, inner_sub_left, inner_sub_right, real_inner_smul_left, inner_smul_right, hμ, ← hS v r] at this
    --> this : μ - t * ⟪r, S v⟫ - t * (⟪S v, r⟫ - t * ⟪r, S r⟫) ≤ (⟪v, v⟫ - t * ⟪r, v⟫ - t * (⟪v, r⟫ - t * ⟪r, r⟫)) * μ
    simp only [e, inner_add_left, inner_add_right, real_inner_smul_left, inner_smul_right, real_inner_self_eq_norm_sq v, h1] at this
    --> this : μ - t * (⟪r, r⟫ + μ * ⟪r, v⟫) - t * (⟪r, r⟫ + μ * ⟪v, r⟫ - t * ⟪r, S r⟫) ≤ (1 ^ 2 - t * ⟪r, v⟫ - t * (⟪v, r⟫ - t * ⟪r, r⟫)) * μ
    linarith
  --> this : discrim (⟪r, r⟫ * μ - ⟪r, S r⟫) (2 * ⟪r, r⟫) 0 ≤ 0
  refine ⟨v, hv, h1, μ, e.trans (add_eq_right.2 ?_)⟩
  --> ⊢ r = 0
  simpa only [discrim, mul_zero, sub_zero, sq_nonpos_iff, mul_eq_zero, two_ne_zero, false_or, inner_self_eq_zero] using this

theorem exists_eigenbasis (hS : S.IsSymmetric) : ∃ (n : ℕ) (e : Fin n → ℝ) (b : OrthonormalBasis (Fin n) ℝ E), ∀ x, S (b x) = e x • b x := by
  obtain ⟨n, h, hn⟩ := Nat.exists_not_and_succ_of_not_zero_of_exists
    (p := fun n => ¬∃ (e : Fin n → ℝ) (b : Fin n → E), Orthonormal ℝ b ∧ ∀ x, S (b x) = e x • b x)
    (not_not.2 ⟨0, 0, .of_isEmpty _, nofun⟩)
    ⟨Module.finrank ℝ E + 1, fun ⟨_, _, h, _⟩ => by simpa using h.linearIndependent.fintype_card_le_finrank⟩
  --> n : ℕ;  h : ¬¬∃ e b, Orthonormal ℝ b ∧ ∀ (x : Fin n), S (b x) = e x • b x
  --> hn : ¬∃ e b, Orthonormal ℝ b ∧ ∀ (x : Fin (n + 1)), S (b x) = e x • b x
  obtain ⟨e, b, hb, he⟩ := not_not.1 h
  --> e : Fin n → ℝ;  b : Fin n → E;  hb : Orthonormal ℝ b;  he : ∀ (x : Fin n), S (b x) = e x • b x
  refine ⟨n, e, .mk hb fun w _ => (Submodule.mem_span_range_iff_exists_fun ℝ).2 ⟨fun i => ⟪b i, w⟫, by_contra fun h => ?_⟩,
    by rwa [OrthonormalBasis.coe_mk]⟩
  --> w : E;  x✝ : w ∈ ⊤;  h : ¬∑ i, (fun i => ⟪b i, w⟫) i • b i = w  ⊢ False
  obtain ⟨K, hK⟩ : ∃ K : Submodule ℝ E, ∀ w, w ∈ K ↔ ∀ i, ⟪b i, w⟫ = 0 := ⟨⨅ i, (innerₗ E (b i)).ker, fun _ => Submodule.mem_iInf _⟩
  obtain ⟨v, hv, h1, μ, hμ⟩ := exists_eigvec hS (K := K)
    (by simp +contextual only [hK, ← hS _, he, real_inner_smul_left, mul_zero, implies_true])
    ((hK _).2 fun i => by rw [inner_sub_right, hb.inner_right_fintype, sub_self]) (sub_ne_zero.2 h)
  --> v : E;  hv : v ∈ K;  h1 : ‖v‖ = 1;  μ : ℝ;  hμ : S v = μ • v
  exact hn ⟨vecCons μ e, vecCons v b, orthonormal_vecCons_iff.2 ⟨h1, fun i => inner_eq_zero_symm.1 ((hK v).1 hv i), hb⟩, Fin.cases hμ he⟩

variable {V : Type*} [Fintype V] [DecidableEq V] {M : Matrix V V ℝ}

theorem symm_toEuclideanLin (h : Mᵀ = M) : M.toEuclideanLin.IsSymmetric := fun x y =>
  show y.1 ⬝ᵥ M *ᵥ x.1 = M *ᵥ y.1 ⬝ᵥ x.1 by rw [dotProduct_mulVec, ← mulVec_transpose, h]

theorem exists_calculus (h : Mᵀ = M) : ∃ (e : V → ℝ) (U : Matrix V V ℝ) (φ : (V → ℝ) →* Matrix V V ℝ),
    φ e = M ∧ Uᵀ * U = 1 ∧ (∀ f, φ f = U * diagonal f * Uᵀ) ∧ ∀ f, (φ f)ᵀ = φ f := by
  obtain ⟨e, b, he⟩ : ∃ (e : V → ℝ) (b : OrthonormalBasis V ℝ (EuclideanSpace ℝ V)), ∀ x, M.toEuclideanLin (b x) = e x • b x := by
    obtain ⟨n, e, b, he⟩ := exists_eigenbasis (symm_toEuclideanLin h)
    --> n : ℕ;  e : Fin n → ℝ;  b : OrthonormalBasis (Fin n) ℝ (EuclideanSpace ℝ V)
    --> he : ∀ (x : Fin n), (toEuclideanLin M) (b x) = e x • b x
    have p := b.toBasis.indexEquiv (EuclideanSpace.basisFun V ℝ).toBasis
    --> p : Fin n ≃ V
    exact ⟨e ∘ p.symm, b.reindex p, fun x => by rw [b.reindex_apply, he]; /-> x : V  ⊢ e (p.symm x) • b (p.symm x) = (e ∘ ⇑p.symm) x • b (p.symm x) -/ rfl⟩
  let U : Matrix V V ℝ := of fun x i => b i x
  have h1 : Uᵀ * U = 1 := ext fun i j => (real_inner_comm (b i) (b j)).trans (orthonormal_iff_ite.1 b.orthonormal i j)
  have h2 : U * Uᵀ = 1 := ext fun x y => by
    --> x y : V  ⊢ (U * Uᵀ) x y = 1 x y
    simpa [EuclideanSpace.inner_single_left, EuclideanSpace.inner_single_right, U, Matrix.mul_apply, Matrix.one_apply, mul_comm] using
      b.sum_inner_mul_inner (.single y 1) (.single x 1)
  have h3 : M * U = U * diagonal e := ext fun x i => by rw [mul_diagonal, mul_comm]; /-> x i : V  ⊢ (M * U) x i = e i * U x i -/ exact congrArg (·.1 x) (he i)
  refine ⟨e, U, ⟨⟨fun f => U * diagonal f * Uᵀ, ?_⟩, fun f g => ?_⟩, ?_, h1, fun _ => rfl, fun f => ?_⟩
  --> ⊢ U * diagonal 1 * Uᵀ = 1
  · rw [diagonal_one', Matrix.mul_one, h2]
  --> f g : V → ℝ
  --> ⊢ { toFun := fun f => U * diagonal f * Uᵀ, map_one' := ⋯ }.toFun (f * g) = { toFun := fun f => U * diagonal f * Uᵀ, map_one' := ⋯ }.toFun f * { toFun := fun f => U * diagonal f * Uᵀ, map_one' := ⋯ }.toFun g
  · simp only [Matrix.mul_assoc, ← Matrix.mul_assoc Uᵀ, ↓h1, Matrix.one_mul, Pi.mul_def, ← diagonal_mul_diagonal]
  --> ⊢ { toFun := fun f => U * diagonal f * Uᵀ, map_one' := ⋯, map_mul' := ⋯ } e = M
  · change U * _ * _ = _
    --> ⊢ U * diagonal e * Uᵀ = M
    rw [← h3, Matrix.mul_assoc, h2, mul_one]
  --> f : V → ℝ
  --> ⊢ ({ toFun := fun f => U * diagonal f * Uᵀ, map_one' := ⋯, map_mul' := ⋯ } f)ᵀ = { toFun := fun f => U * diagonal f * Uᵀ, map_one' := ⋯, map_mul' := ⋯ } f
  · simp [Matrix.mul_assoc]

theorem exists_sqrt (h : M.PosSemidef) : ∃ F, Fᵀ = F ∧ M = F * F ∧ (M.PosDef → ∃ G, F * G = 1) := by
  obtain ⟨e, U, φ, rfl, h1, h2, h3⟩ := exists_calculus (M := M) h.1
  --> e : V → ℝ;  U : Matrix V V ℝ;  φ : (V → ℝ) →* Matrix V V ℝ;  h : (φ e).PosSemidef;  h1 : Uᵀ * U = 1
  --> h2 : ∀ (f : V → ℝ), φ f = U * diagonal f * Uᵀ;  h3 : ∀ (f : V → ℝ), (φ f)ᵀ = φ f
  --> ⊢ ∃ F, Fᵀ = F ∧ φ e = F * F ∧ ((φ e).PosDef → ∃ G, F * G = 1)
  have key (f i) : star (Uᵀ i) ⬝ᵥ φ f *ᵥ Uᵀ i = f i := show (Uᵀ * (φ f * U)) i i = _ by
    rw [h2, Matrix.mul_assoc, h1, Matrix.mul_one, ← Matrix.mul_assoc, h1, one_mul, diagonal_apply_eq]
  refine ⟨φ fun i => √(e i), h3 _, ?_, fun h => ⟨φ fun i => (√(e i))⁻¹, ?_⟩⟩ <;> rw [← φ.map_mul]
  --> ⊢ φ e = φ ((fun i => √(e i)) * fun i => √(e i))
  · exact congrArg φ <| funext fun i => (Real.mul_self_sqrt (key e i ▸ h.dotProduct_mulVec_nonneg _)).symm
  --> h : (φ e).PosDef  ⊢ φ ((fun i => √(e i)) * fun i => (√(e i))⁻¹) = 1
  refine (congrArg φ <| funext fun i => mul_inv_cancel₀ (Real.sqrt_pos.2 (key e i ▸ h.dotProduct_mulVec_pos fun h0 => ?_)).ne').trans φ.map_one
  --> i : V;  h0 : Uᵀ i = 0  ⊢ False
  simpa [h0] using key 1 i

theorem exists_dyads (h : M.PosSemidef) : ∃ (m : ℕ) (w : Fin m → V → ℝ), M = ∑ i, vecMulVec (w i) (w i) := by
  obtain ⟨F, hF, rfl, -⟩ := exists_sqrt h
  --> F : Matrix V V ℝ;  hF : Fᵀ = F;  h : (F * F).PosSemidef  ⊢ ∃ m w, F * F = ∑ i, vecMulVec (w i) (w i)
  have p := (Fintype.equivFin V).symm
  --> p : Fin (Fintype.card V) ≃ V
  refine ⟨_, F ∘ p, ext fun x y => ?_⟩
  --> x y : V  ⊢ (F * F) x y = (∑ i, vecMulVec ((F ∘ ⇑p) i) ((F ∘ ⇑p) i)) x y
  rw [Matrix.mul_apply, Matrix.sum_apply, ← p.sum_comp]
  --> ⊢ ∑ i, F x (p i) * F (p i) y = ∑ c, vecMulVec ((F ∘ ⇑p) c) ((F ∘ ⇑p) c) x y
  exact sum_congr rfl fun i _ => congrArg (· (p i) x * _) hF

theorem exists_pinv (h : Mᵀ = M) : ∃ N, M * N * M = M := by
  obtain ⟨e, -, φ, rfl, -⟩ := exists_calculus h
  --> e : V → ℝ;  φ : (V → ℝ) →* Matrix V V ℝ;  h : (φ e)ᵀ = φ e  ⊢ ∃ N, φ e * N * φ e = φ e
  exact ⟨φ e⁻¹, by rw [← φ.map_mul, ← φ.map_mul]; /-> ⊢ φ (e * e⁻¹ * e) = φ e -/ exact congrArg φ (funext fun i => mul_inv_mul_cancel (e i))⟩

end HC

end

section -- HC.Spec



/-! Spectra of trace sequences. Everything here depends only on the sequence `z c = trace (S ^ c)`,
so it transfers for free between matrices with equal traces. -/

namespace HC
open Finset Matrix
noncomputable section

variable {ι κ V : Type*} [Fintype ι] [Fintype κ] [Fintype V] {z : ℕ → ℝ} {e : ι → ℝ}

/-- `z` is the sequence of power sums of `e`. -/
def HasSpec (z : ℕ → ℝ) (e : ι → ℝ) : Prop := ∀ c, 0 < c → z c = ∑ i, e i ^ c

def Spectral (z : ℕ → ℝ) : Prop := ∃ p : (n : ℕ) × (Fin n → ℝ), HasSpec z p.2

theorem HasSpec.comp (h : HasSpec z e) (p : κ ≃ ι) : HasSpec z fun i => e (p i) :=
  fun c hc => (h c hc).trans (p.sum_comp _).symm

theorem HasSpec.spectral (h : HasSpec z e) : Spectral z :=
  ⟨⟨_, _⟩, h.comp (Fintype.equivFin ι).symm⟩

/-- The nonzero eigenvalues and their multiplicities are determined by the traces. -/
theorem HasSpec.sum_eq {e' : κ → ℝ} (h : HasSpec z e) (h' : HasSpec z e') (f : ℝ → ℝ)
    (hf : f 0 = 0) : ∑ i, f (e i) = ∑ i, f (e' i) := by
  classical
  have (s : Finset ℝ) : ∃ p : Polynomial ℝ, ∀ x ∈ s, f x = p.eval x :=
    ⟨Lagrange.interpolate s id f,
      fun x hx => (Lagrange.eval_interpolate_at_node f (Set.injOn_id _) hx).symm⟩
  obtain ⟨p, hp⟩ := this (insert 0 (univ.image e ∪ univ.image e'))
  --> p : Polynomial ℝ;  hp : ∀ x ∈ insert 0 (image e univ ∪ image e' univ), f x = Polynomial.eval x p
  rw [sum_congr rfl fun i _ => hp (e i) (by simp), sum_congr rfl fun i _ => hp (e' i) (by simp)]
  --> ⊢ ∑ i, Polynomial.eval (e i) p = ∑ i, Polynomial.eval (e' i) p
  rw [hp 0 (by simp), ← Polynomial.coeff_zero_eq_eval_zero] at hf
  --> hf : p.coeff 0 = 0
  simp only [Polynomial.eval_eq_sum_range]
  --> ⊢ ∑ x, ∑ i ∈ range (p.natDegree + 1), p.coeff i * e x ^ i = ∑ x, ∑ i ∈ range (p.natDegree + 1), p.coeff i * e' x ^ i
  rw [sum_comm, sum_comm (s := univ)]
  --> ⊢ ∑ y ∈ range (p.natDegree + 1), ∑ x, p.coeff y * e x ^ y = ∑ y ∈ range (p.natDegree + 1), ∑ x, p.coeff y * e' x ^ y
  refine sum_congr rfl fun c _ => ?_
  --> c : ℕ;  x✝ : c ∈ range (p.natDegree + 1)  ⊢ ∑ x, p.coeff c * e x ^ c = ∑ x, p.coeff c * e' x ^ c
  obtain rfl | hc := c.eq_zero_or_pos
  --> x✝ : 0 ∈ range (p.natDegree + 1)  ⊢ ∑ x, p.coeff 0 * e x ^ 0 = ∑ x, p.coeff 0 * e' x ^ 0
  · simp [hf]
  --> hc : c > 0
  · rw [← Finset.mul_sum, ← Finset.mul_sum, ← h c hc, ← h' c hc]

open Classical in
def eigData (z : ℕ → ℝ) : (n : ℕ) × (Fin n → ℝ) := if h : Spectral z then h.choose else ⟨0, 0⟩

/-- A list of the eigenvalues with multiplicity (with an unspecified number of zeros). -/
def eig (z : ℕ → ℝ) : Fin (eigData z).1 → ℝ := (eigData z).2

theorem Spectral.hasSpec (h : Spectral z) : HasSpec z (eig z) := by
  unfold eig; rw [eigData, dif_pos h]; /-> ⊢ HasSpec z (Exists.choose h).snd -/ exact h.choose_spec

/-- The set of eigenvalues, together with `0`. -/
def eigs (z : ℕ → ℝ) : Finset ℝ := insert 0 (univ.image (eig z))

theorem zero_mem_eigs (z : ℕ → ℝ) : 0 ∈ eigs z := mem_insert_self _ _

theorem HasSpec.mem_eigs (h : HasSpec z e) {x : ℝ} : x ∈ eigs z ↔ x = 0 ∨ ∃ i, e i = x := by
  by_cases hx : x = 0
  --> hx : x = 0
  · simp [hx, zero_mem_eigs]
  --> hx : ¬x = 0
  have := congrArg (· ≠ 0) <|
    h.spectral.hasSpec.sum_eq h (fun y => if y = x then 1 else 0) (if_neg (Ne.symm hx))
  --> this : ((∑ i, if eig z i = x then 1 else 0) ≠ 0) = ((∑ i, if e i = x then 1 else 0) ≠ 0)
  simpa [eigs, hx] using this

theorem HasSpec.mem (h : HasSpec z e) (i : ι) : e i ∈ eigs z := h.mem_eigs.2 (.inr ⟨i, rfl⟩)

/-- The largest eigenvalue (at least `0`). -/
def top (z : ℕ → ℝ) : ℝ := (eigs z).max' ⟨0, zero_mem_eigs z⟩

/-- The spectral radius. -/
def rad (z : ℕ → ℝ) : ℝ := (eigs z).sup' ⟨0, zero_mem_eigs z⟩ abs

theorem top_mem (z : ℕ → ℝ) : top z ∈ eigs z := max'_mem _ _
theorem le_top_of_mem {x : ℝ} (h : x ∈ eigs z) : x ≤ top z := le_max' _ _ h
theorem top_nonneg (z : ℕ → ℝ) : 0 ≤ top z := le_top_of_mem (zero_mem_eigs z)
theorem rad_mem (z : ℕ → ℝ) : ∃ x ∈ eigs z, rad z = |x| := exists_mem_eq_sup' _ _
theorem abs_le_rad {x : ℝ} (h : x ∈ eigs z) : |x| ≤ rad z := le_sup' _ h
theorem top_le_rad (z : ℕ → ℝ) : top z ≤ rad z := (le_abs_self _).trans (abs_le_rad (top_mem z))
theorem rad_nonneg (z : ℕ → ℝ) : 0 ≤ rad z := (top_nonneg z).trans (top_le_rad z)

/-- Counting: distinct eigenvalues contribute separately. -/
theorem HasSpec.sum_le (h : HasSpec z e) {s : Finset ℝ} (hs : s ⊆ eigs z) (f : ℝ → ℝ)
    (h0 : f 0 = 0) (hf : ∀ x ∈ eigs z, 0 ≤ f x) : ∑ x ∈ s, f x ≤ ∑ i, f (e i) := by
  have : eigs z = insert 0 (univ.image e) := by ext x; /-> x : ℝ  ⊢ x ∈ eigs z ↔ x ∈ insert 0 (image e univ) -/ simp [h.mem_eigs]
  refine (sum_le_sum_of_subset_of_nonneg hs fun x hx _ => hf x hx).trans ?_
  --> ⊢ ∑ i ∈ eigs z, f i ≤ ∑ i, f (e i)
  rw [this, sum_insert_zero h0]
  --> ⊢ ∑ x ∈ image e univ, f x ≤ ∑ i, f (e i)
  exact sum_image_le_of_nonneg fun x hx => hf x (this ▸ mem_insert_of_mem hx)

theorem Spectral.sum_pow_le (h : Spectral z) {s : Finset ℝ} (hs : s ⊆ eigs z) {c : ℕ}
    (hc : Even c) (h0 : 0 < c) : ∑ x ∈ s, x ^ c ≤ z c :=
  h.hasSpec c h0 ▸ h.hasSpec.sum_le hs _ (zero_pow h0.ne') fun _ _ => hc.pow_nonneg _

theorem Spectral.rad_pow_le (h : Spectral z) {c : ℕ} (hc : Even c) (h0 : 0 < c) :
    rad z ^ c ≤ z c := by
  obtain ⟨x, hx, hr⟩ := rad_mem z
  --> x : ℝ;  hx : x ∈ eigs z;  hr : rad z = |x|
  simpa [hr, hc.pow_abs] using h.sum_pow_le (singleton_subset_iff.2 hx) hc h0

theorem Spectral.nonneg (h : Spectral z) {c : ℕ} (hc : Even c) (h0 : 0 < c) : 0 ≤ z c :=
  (hc.pow_nonneg _).trans (h.rad_pow_le hc h0)

theorem Spectral.abs_le (h : Spectral z) {c : ℕ} (hc : Even c) (h0 : 0 < c) (k : ℕ) :
    |z (c + k)| ≤ z c * rad z ^ k := by
  rw [h.hasSpec c h0, h.hasSpec _ (by omega), Finset.sum_mul]
  --> ⊢ |∑ i, eig z i ^ (c + k)| ≤ ∑ i, eig z i ^ c * rad z ^ k
  refine (abs_sum_le_sum_abs _ _).trans (sum_le_sum fun i _ => ?_)
  --> i : Fin (eigData z).fst;  x✝ : i ∈ univ  ⊢ |eig z i ^ (c + k)| ≤ eig z i ^ c * rad z ^ k
  rw [abs_pow, pow_add, ← hc.pow_abs (eig z i)]
  --> ⊢ |eig z i| ^ c * |eig z i| ^ k ≤ |eig z i| ^ c * rad z ^ k
  gcongr
  --> ⊢ |eig z i| ≤ rad z
  exact abs_le_rad (h.hasSpec.mem i)

theorem Spectral.exists_le (h : Spectral z) : ∃ C : ℝ, 1 ≤ C ∧ ∀ c, 0 < c → z c ≤ C * rad z ^ c := by
  refine ⟨(eigData z).1 + 1, by simp, fun c hc => ?_⟩
  --> c : ℕ;  hc : 0 < c  ⊢ z c ≤ (↑(eigData z).fst + 1) * rad z ^ c
  rw [h.hasSpec c hc]
  --> ⊢ ∑ i, eig z i ^ c ≤ (↑(eigData z).fst + 1) * rad z ^ c
  refine (sum_le_sum (g := fun _ => rad z ^ c) fun i _ => (le_abs_self _).trans ?_).trans ?_
  --> i : Fin (eigData z).fst;  x✝ : i ∈ univ  ⊢ |eig z i ^ c| ≤ rad z ^ c
  · rw [abs_pow]; gcongr; /-> ⊢ |eig z i| ≤ rad z -/ exact abs_le_rad (h.hasSpec.mem i)
  --> ⊢ ∑ i, rad z ^ c ≤ (↑(eigData z).fst + 1) * rad z ^ c
  · simp [add_mul, pow_nonneg (rad_nonneg z)]

theorem le_of_even_pow_le {r u C : ℝ} (hu : 0 ≤ u) (n : ℕ)
    (h : ∀ c, Even c → n < c → r ^ c ≤ C * u ^ c) : r ≤ u := by
  by_contra! hr
  --> hr : u < r  ⊢ False
  have h0 : 0 < r := hu.trans_lt hr
  have := ((tendsto_pow_atTop_nhds_zero_of_lt_one (div_nonneg hu h0.le)
    ((div_lt_one h0).2 hr)).const_mul C).eventually_lt_const (u := 1) (by simp)
  --> this : ∀ᶠ (a : ℕ) in Filter.atTop, C * (u / r) ^ a < 1
  obtain ⟨m, hm⟩ := Filter.eventually_atTop.1 this
  --> m : ℕ;  hm : ∀ (b : ℕ), m ≤ b → C * (u / r) ^ b < 1
  have := hm (2 * (m + n + 1)) (by omega)
  --> this : C * (u / r) ^ (2 * (m + n + 1)) < 1
  rw [div_pow, ← mul_div_assoc, div_lt_one (by positivity)] at this
  --> this : C * u ^ (2 * (m + n + 1)) < r ^ (2 * (m + n + 1))
  exact this.not_ge (h _ (by simp) (by omega))

theorem Spectral.le_rad (h : Spectral z) {r C : ℝ} (hC : 0 ≤ C) (n : ℕ)
    (hr : ∀ c, Even c → n < c → r ^ c ≤ C * z c) : r ≤ rad z := by
  obtain ⟨D, -, hD⟩ := h.exists_le
  --> D : ℝ;  hD : ∀ (c : ℕ), 0 < c → z c ≤ D * rad z ^ c
  refine le_of_even_pow_le (C := C * D) (rad_nonneg z) n fun c hc hn => (hr c hc hn).trans ?_
  --> c : ℕ;  hc : Even c;  hn : n < c  ⊢ C * z c ≤ C * D * rad z ^ c
  rw [mul_assoc]; gcongr; /-> ⊢ z c ≤ D * rad z ^ c -/ exact hD c (by omega)

/-- Power means: `z c ^ (1/c)` decreases. -/
theorem Spectral.pow_le_pow (h : Spectral z) {c d : ℕ} (hc : Even c) (h0 : 0 < c) (hd : c ≤ d) :
    z d ^ c ≤ z c ^ d := by
  obtain ⟨k, rfl⟩ := Nat.exists_eq_add_of_le hd
  --> k : ℕ;  hd : c ≤ c + k  ⊢ z (c + k) ^ c ≤ z c ^ (c + k)
  have := h.nonneg hc h0
  --> this : 0 ≤ z c
  have := rad_nonneg z
  --> this : 0 ≤ rad z
  calc _ = |z (c + k)| ^ c := (hc.pow_abs _).symm
    _ ≤ (z c * rad z ^ k) ^ c := by gcongr; /-> ⊢ |z (c + k)| ≤ z c * rad z ^ k -/ exact h.abs_le hc h0 k
    _ = z c ^ c * (rad z ^ c) ^ k := by ring
    _ ≤ _ := by rw [pow_add]; gcongr; /-> ⊢ rad z ^ c ≤ z c -/ exact h.rad_pow_le hc h0

/-- Perron. -/
theorem Spectral.rad_eq_top (h : Spectral z) (hz : ∀ c, 0 ≤ z c) : rad z = top z := by
  refine le_antisymm ?_ (top_le_rad z)
  --> ⊢ rad z ≤ top z
  obtain ⟨x, hx, hr⟩ := rad_mem z
  --> x : ℝ;  hx : x ∈ eigs z;  hr : rad z = |x|
  obtain h0 | h0 := le_or_gt 0 x
  --> h0 : 0 ≤ x
  · rw [hr, abs_of_nonneg h0]; /-> ⊢ x ≤ top z -/ exact le_top_of_mem hx
  --> h0 : x < 0
  obtain ⟨i, rfl⟩ := (h.hasSpec.mem_eigs.1 hx).resolve_left h0.ne
  --> i : Fin (eigData z).fst;  hx : eig z i ∈ eigs z;  hr : rad z = |eig z i|;  h0 : eig z i < 0
  rw [hr, abs_of_neg h0]
  --> ⊢ -eig z i ≤ top z
  refine le_of_even_pow_le (C := (eigData z).1 * top z / -eig z i) (top_nonneg z) 0 fun c hc _ => ?_
  --> c : ℕ;  hc : Even c;  x✝ : 0 < c  ⊢ (-eig z i) ^ c ≤ ↑(eigData z).fst * top z / -eig z i * top z ^ c
  have h1 := single_le_sum (f := fun i => top z ^ (c + 1) - eig z i ^ (c + 1))
    (fun j _ => sub_nonneg.2 (hc.add_one.pow_le_pow.2 (le_top_of_mem (h.hasSpec.mem j)))) (mem_univ i)
  --> h1 : top z ^ (c + 1) - eig z i ^ (c + 1) ≤ ∑ x, (top z ^ (c + 1) - eig z x ^ (c + 1))
  rw [sum_sub_distrib, ← h.hasSpec _ c.succ_pos] at h1
  --> h1 : top z ^ (c + 1) - eig z i ^ (c + 1) ≤ ∑ x, top z ^ (c + 1) - z c.succ
  rw [div_mul_eq_mul_div, le_div_iff₀ (by linarith), hc.neg_pow]
  --> ⊢ eig z i ^ c * -eig z i ≤ ↑(eigData z).fst * top z * top z ^ c
  have h2 := pow_nonneg (top_nonneg z) (c + 1)
  --> h2 : 0 ≤ top z ^ (c + 1)
  simp only [sum_const, card_univ, Fintype.card_fin, nsmul_eq_mul, pow_succ] at h1 h2
  --> h1 : top z ^ c * top z - eig z i ^ c * eig z i ≤ ↑(eigData z).fst * (top z ^ c * top z) - z c.succ
  --> h2 : 0 ≤ top z ^ c * top z
  linarith [hz c.succ]

/-! ### Symmetric matrices -/

/-- The spectral theorem. -/
theorem exists_diag [DecidableEq V] (S : Matrix V V ℝ) (hS : ∀ x y, S x y = S y x) :
    ∃ (e : V → ℝ) (U : Matrix V V ℝ), HasSpec (tr S) e ∧ Uᵀ * U = 1 ∧
      ∀ k, S ^ k = U * diagonal (e ^ k) * Uᵀ := by
  obtain ⟨e, U, φ, he, h1, hφ, -⟩ := exists_calculus (M := S) (ext fun x y => hS y x)
  --> e : V → ℝ;  U : Matrix V V ℝ;  φ : (V → ℝ) →* Matrix V V ℝ;  he : φ e = S;  h1 : Uᵀ * U = 1
  --> hφ : ∀ (f : V → ℝ), φ f = U * diagonal f * Uᵀ
  have h2 (k : ℕ) : S ^ k = U * diagonal (e ^ k) * Uᵀ := by rw [← hφ, φ.map_pow, he]
  refine ⟨e, _, fun c hc => ?_, h1, h2⟩
  --> c : ℕ;  hc : 0 < c  ⊢ tr S c = ∑ i, e i ^ c
  rw [tr_eq_trace S hc, h2, trace_mul_cycle, h1]
  --> ⊢ (1 * diagonal (e ^ c)).trace = ∑ i, e i ^ c
  simp

theorem spectral_tr {S : V → V → ℝ} (hS : ∀ x y, S x y = S y x) : Spectral (tr S) := by
  classical
  obtain ⟨e, -, h, -⟩ := exists_diag S hS
  --> e : V → ℝ;  h : HasSpec (tr S) e
  exact h.spectral

theorem exists_coeffs [DecidableEq V] (S : Matrix V V ℝ) (hS : ∀ x y, S x y = S y x) :
    ∃ (n : ℕ) (e : Fin n → ℝ) (f : (V → ℝ) → Fin n → ℝ), HasSpec (tr S) e ∧
      ∀ k u v, u ⬝ᵥ S ^ k *ᵥ v = ∑ i, e i ^ k * (f u i * f v i) := by
  obtain ⟨e, U, h, -, hU⟩ := exists_diag S hS
  --> e : V → ℝ;  U : Matrix V V ℝ;  h : HasSpec (tr S) e
  --> hU : ∀ (k : ℕ), S ^ k = U * diagonal (e ^ k) * Uᵀ
  have p := (Fintype.equivFin V).symm
  --> p : Fin (Fintype.card V) ≃ V
  refine ⟨_, _, fun v i => (v ᵥ* U) (p i), h.comp p, fun k u v => ?_⟩
  --> k : ℕ;  u v : V → ℝ
  --> ⊢ u ⬝ᵥ S ^ k *ᵥ v = ∑ i, e (p i) ^ k * ((fun v i => (v ᵥ* U) (p i)) u i * (fun v i => (v ᵥ* U) (p i)) v i)
  rw [hU, ← mulVec_mulVec, ← mulVec_mulVec, dotProduct_mulVec, mulVec_transpose, dotProduct,
    ← p.sum_comp]
  --> ⊢ ∑ i, (u ᵥ* U) (p i) * (diagonal (e ^ k) *ᵥ v ᵥ* U) (p i) = …
  exact sum_congr rfl fun i _ => by rw [mulVec_diagonal, Pi.pow_apply]; /-> i : Fin (Fintype.card V);  x✝ : i ∈ univ  ⊢ (u ᵥ* U) (p i) * (e (p i) ^ k * (v ᵥ* U) (p i)) = … -/ ring

theorem dot_pow_le [DecidableEq V] (S : Matrix V V ℝ) (hS : ∀ x y, S x y = S y x) (k : ℕ)
    (v : V → ℝ) : v ⬝ᵥ S ^ k *ᵥ v ≤ rad (tr S) ^ k * (v ⬝ᵥ v) := by
  obtain ⟨n, e, f, h, hf⟩ := exists_coeffs S hS
  --> n : ℕ;  e : Fin n → ℝ;  f : (V → ℝ) → Fin n → ℝ;  h : HasSpec (tr S) e
  --> hf : ∀ (k : ℕ) (u v : V → ℝ), u ⬝ᵥ S ^ k *ᵥ v = ∑ i, e i ^ k * (f u i * f v i)
  have := hf 0 v v
  --> this : v ⬝ᵥ S ^ 0 *ᵥ v = ∑ i, e i ^ 0 * (f v i * f v i)
  simp only [pow_zero, one_mulVec, one_mul] at this
  --> this : v ⬝ᵥ v = ∑ x, f v x * f v x
  rw [hf, this, Finset.mul_sum]
  --> ⊢ ∑ i, e i ^ k * (f v i * f v i) ≤ ∑ i, rad (tr S) ^ k * (f v i * f v i)
  refine sum_le_sum fun i _ => mul_le_mul_of_nonneg_right ((le_abs_self _).trans ?_) (mul_self_nonneg _)
  --> i : Fin n;  x✝ : i ∈ univ  ⊢ |e i ^ k| ≤ rad (tr S) ^ k
  rw [abs_pow]; gcongr; /-> ⊢ |e i| ≤ rad (tr S) -/ exact abs_le_rad (h.mem i)

/-- Collatz–Wielandt. -/
theorem rad_le_of_super {S : V → V → ℝ} (hS : ∀ x y, S x y = S y x) (h0 : ∀ x y, 0 ≤ S x y)
    {u : ℝ} (hu : 0 ≤ u) (v : V → ℝ) (hv : ∀ x, 0 < v x) (h : ∀ x, ∑ y, S x y * v y ≤ u * v x) :
    rad (tr S) ≤ u := by
  classical
  have key (k : ℕ) : ∀ x y, (of S ^ k) x y * v y ≤ u ^ k * v x := by
    induction k with
    --> ⊢ ∀ (x y : V), (of S ^ 0) x y * v y ≤ u ^ 0 * v x
    | zero => intro x y; /-> x y : V -/ by_cases hxy : x = y <;> simp [hxy, (hv _).le]
    | succ k ih =>
      --> ih : ∀ (x y : V), (of S ^ k) x y * v y ≤ u ^ k * v x
      --> ⊢ ∀ (x y : V), (of S ^ (k + 1)) x y * v y ≤ u ^ (k + 1) * v x
      intro x y
      --> x y : V
      rw [pow_succ', Matrix.mul_apply, Finset.sum_mul, pow_succ, mul_assoc]
      --> ⊢ ∑ i, of S x i * (of S ^ k) i y * v y ≤ u ^ k * (u * v x)
      refine le_trans ?_ (mul_le_mul_of_nonneg_left (h x) (by positivity))
      --> ⊢ ∑ i, of S x i * (of S ^ k) i y * v y ≤ u ^ k * ∑ y, S x y * v y
      rw [Finset.mul_sum]
      --> ⊢ ∑ i, of S x i * (of S ^ k) i y * v y ≤ ∑ i, u ^ k * (S x i * v i)
      exact sum_le_sum fun w _ => by rw [of_apply]; /-> w : V;  x✝ : w ∈ univ  ⊢ S x w * (of S ^ k) w y * v y ≤ u ^ k * (S x w * v w) -/ nlinarith [ih w y, h0 x w]
  refine le_of_even_pow_le (C := Fintype.card V) hu 0 fun c hc hp => ?_
  --> c : ℕ;  hc : Even c;  hp : 0 < c  ⊢ rad (tr S) ^ c ≤ ↑(Fintype.card V) * u ^ c
  refine ((spectral_tr hS).rad_pow_le hc hp).trans ((tr_eq_trace (of S) hp).trans_le ?_)
  --> ⊢ (of S ^ c).trace ≤ ↑(Fintype.card V) * u ^ c
  exact (sum_le_sum fun x _ => le_of_mul_le_mul_right (key c x x) (hv x)).trans (by simp)

/-! ### Trial vectors -/

/-- `Gk i j = ⟨v i, S ^ k v j⟩` for some vectors `v i` and a symmetric `S` with traces `z`. -/
def Gram {α : Type*} (z : ℕ → ℝ) (G0 G1 G2 : α → α → ℝ) : Prop :=
  ∃ (n : ℕ) (e : Fin n → ℝ) (v : α → Fin n → ℝ), HasSpec z e ∧ ∀ i j,
    G0 i j = ∑ x, v i x * v j x ∧ G1 i j = ∑ x, e x * (v i x * v j x) ∧
    G2 i j = ∑ x, e x ^ 2 * (v i x * v j x)

/-- `gk = ⟨v, S ^ k v⟩` for some vector `v` and a symmetric `S` with traces `z`. -/
def Mom (z : ℕ → ℝ) (g0 g1 g2 : ℝ) : Prop :=
  ∃ (n : ℕ) (e w : Fin n → ℝ), HasSpec z e ∧ (∀ x, 0 ≤ w x) ∧
    g0 = ∑ x, w x ∧ g1 = ∑ x, e x * w x ∧ g2 = ∑ x, e x ^ 2 * w x

/-- A matrix applied to a vector. -/
def act {V' : Type*} (S : V' → V → ℝ) (v : V → ℝ) (x : V') : ℝ := ∑ y, S x y * v y

theorem act_dot {S : V → V → ℝ} (hS : ∀ x y, S x y = S y x) (u v : V → ℝ) :
    act S u ⬝ᵥ v = u ⬝ᵥ act S v := by
  simp only [act, dotProduct, Finset.sum_mul, Finset.mul_sum]
  --> ⊢ ∑ i, ∑ i_1, S i i_1 * u i_1 * v i = ∑ i, ∑ i_1, u i * (S i i_1 * v i_1)
  exact sum_comm.trans (sum_congr rfl fun x _ => sum_congr rfl fun y _ => by rw [hS]; /-> x : V;  x✝¹ : x ∈ univ;  y : V;  x✝ : y ∈ univ  ⊢ S x y * u x * v y = u x * (S x y * v y) -/ ring)

theorem gram_tr {α : Type*} {S : V → V → ℝ} (hS : ∀ x y, S x y = S y x) (v : α → V → ℝ) :
    Gram (tr S) (fun i j => v i ⬝ᵥ v j) (fun i j => v i ⬝ᵥ act S (v j))
      fun i j => act S (v i) ⬝ᵥ act S (v j) := by
  classical
  obtain ⟨n, e, f, h, hf⟩ := exists_coeffs (of S) hS
  --> n : ℕ;  e : Fin n → ℝ;  f : (V → ℝ) → Fin n → ℝ;  h : HasSpec (tr (of S)) e
  --> hf : ∀ (k : ℕ) (u v : V → ℝ), u ⬝ᵥ of S ^ k *ᵥ v = ∑ i, e i ^ k * (f u i * f v i)
  have ha (u : V → ℝ) : act S u = of S *ᵥ u := rfl
  refine ⟨n, e, fun i => f (v i), h, fun i j => ⟨?_, ?_, (act_dot hS _ _).trans ?_⟩⟩
  --> i j : α  ⊢ (fun i j => v i ⬝ᵥ v j) i j = ∑ x, (fun i => f (v i)) i x * (fun i => f (v i)) j x
  · simpa using hf 0 (v i) (v j)
  --> i j : α
  --> ⊢ (fun i j => v i ⬝ᵥ act S (v j)) i j = ∑ x, e x * ((fun i => f (v i)) i x * (fun i => f (v i)) j x)
  · simpa [ha] using hf 1 (v i) (v j)
  --> i j : α
  --> ⊢ v i ⬝ᵥ act S (act S (v j)) = ∑ x, e x ^ 2 * ((fun i => f (v i)) i x * (fun i => f (v i)) j x)
  · simpa [ha, sq] using hf 2 (v i) (v j)

theorem Gram.mom {α : Type*} {G0 G1 G2 : α → α → ℝ} (h : Gram z G0 G1 G2) (i : α) :
    Mom z (G0 i i) (G1 i i) (G2 i i) :=
  let ⟨n, e, _, h, hv⟩ := h; ⟨n, e, _, h, fun _ => mul_self_nonneg _, hv i i⟩

theorem mom_tr {S : V → V → ℝ} (hS : ∀ x y, S x y = S y x) (v : V → ℝ) :
    Mom (tr S) (v ⬝ᵥ v) (v ⬝ᵥ act S v) (act S v ⬝ᵥ act S v) := (gram_tr hS id).mom v

/-- Linear combinations of trial vectors. -/
theorem Gram.comb {α : Type*} {G0 G1 G2 : ι → ι → ℝ} (h : Gram z G0 G1 G2) (c : α → ι → ℝ) :
    Gram z (fun p q => ∑ i, ∑ j, c p i * c q j * G0 i j) (fun p q => ∑ i, ∑ j, c p i * c q j * G1 i j)
      fun p q => ∑ i, ∑ j, c p i * c q j * G2 i j := by
  obtain ⟨n, e, v, h, hv⟩ := h
  --> n : ℕ;  e : Fin n → ℝ;  v : ι → Fin n → ℝ;  h : HasSpec z e
  --> hv : ∀ (i j : ι), G0 i j = ∑ x, v i x * v j x ∧ G1 i j = ∑ x, e x * (v i x * v j x) ∧ G2 i j = ∑ x, e x ^ 2 * (v i x * v j x)
  refine ⟨n, e, fun p x => ∑ i, c p i * v i x, h, fun p q => ⟨?_, ?_, ?_⟩⟩ <;>
  · simp only [hv, Finset.sum_mul_sum]
    simp only [Finset.mul_sum]
    rw [sum_comm (γ := Fin n)]
    refine sum_congr rfl fun i _ => sum_comm.trans ?_
    exact sum_congr rfl fun _ _ => sum_congr rfl fun _ _ => by ring

namespace Mom
variable {g0 g1 g2 : ℝ} (h : Mom z g0 g1 g2)
include h

theorem spectral : Spectral z := let ⟨_, _, _, h, _⟩ := h; h.spectral

theorem quad {p q r : ℝ} (hq : ∀ x ∈ eigs z, 0 ≤ p + q * x + r * x ^ 2) :
    0 ≤ p * g0 + q * g1 + r * g2 := by
  obtain ⟨n, e, w, h, hw, rfl, rfl, rfl⟩ := h
  --> n : ℕ;  e w : Fin n → ℝ;  h : HasSpec z e;  hw : ∀ (x : Fin n), 0 ≤ w x
  --> ⊢ 0 ≤ p * ∑ x, w x + q * ∑ x, e x * w x + r * ∑ x, e x ^ 2 * w x
  simp only [Finset.mul_sum, ← sum_add_distrib]
  --> ⊢ 0 ≤ ∑ x, (p * w x + q * (e x * w x) + r * (e x ^ 2 * w x))
  exact sum_nonneg fun i _ => by nlinarith [hq _ (h.mem i), hw i]

theorem g0_nonneg : 0 ≤ g0 := by simpa using h.quad (p := 1) (q := 0) (r := 0) (by simp)

/-- Rayleigh. -/
theorem g1_le : g1 ≤ top z * g0 := by
  linarith [h.quad (p := top z) (q := -1) (r := 0) fun x hx => by linarith [le_top_of_mem hx]]

theorem g2_le : g2 ≤ rad z ^ 2 * g0 := by
  linarith [h.quad (p := rad z ^ 2) (q := 0) (r := -1) fun x hx => by
    --> x : ℝ;  hx : x ∈ eigs z  ⊢ 0 ≤ rad z ^ 2 + 0 * x + -1 * x ^ 2
    nlinarith [abs_le_rad hx, abs_nonneg x, sq_abs x]]

theorem g1_sq_le : g1 ^ 2 ≤ g0 * g2 := by
  obtain ⟨n, e, w, h, hw, rfl, rfl, rfl⟩ := h
  --> n : ℕ;  e w : Fin n → ℝ;  h : HasSpec z e;  hw : ∀ (x : Fin n), 0 ≤ w x
  --> ⊢ (∑ x, e x * w x) ^ 2 ≤ (∑ x, w x) * ∑ x, e x ^ 2 * w x
  exact sum_sq_le_sum_mul_sum_of_sq_le_mul _ (fun i _ => hw i)
    (fun i _ => mul_nonneg (sq_nonneg _) (hw i)) fun i _ => le_of_eq (by ring)

/-- Existence of an eigenvalue in `(b, u)`. -/
theorem exists_eig {b u : ℝ} (hbu : b ≤ u) (hq : g2 - (b + u) * g1 + b * u * g0 < 0) :
    ∃ x ∈ eigs z, b < x ∧ x < u := by
  by_contra! hx
  --> hx : ∀ x ∈ eigs z, b < x → u ≤ x  ⊢ False
  linarith [h.quad (p := b * u) (q := -(b + u)) (r := 1) fun x hm => by
    --> x : ℝ;  hm : x ∈ eigs z  ⊢ 0 ≤ b * u + -(b + u) * x + 1 * x ^ 2
    obtain hb | hb := le_or_gt x b
    --> hb : x ≤ b
    · nlinarith
    --> hb : b < x
    · nlinarith [hx x hm hb]]

/-- Temple's bound, with the gap certified by a trace. -/
theorem temple {b u : ℝ} {M : ℕ} (hb : 0 ≤ b) (hbu : b ≤ u)
    (hq : g2 - (b + u) * g1 + b * u * g0 < 0) (hM : Even M) (h0 : 0 < M)
    (hz : z M ≤ u ^ M + b ^ M) : rad z ≤ u := by
  obtain ⟨x, hx, h1, h2⟩ := h.exists_eig hbu hq
  --> x : ℝ;  hx : x ∈ eigs z;  h1 : b < x;  h2 : x < u
  obtain ⟨y, hy, hr⟩ := rad_mem z
  --> y : ℝ;  hy : y ∈ eigs z;  hr : rad z = |y|
  by_contra! hu
  --> hu : u < rad z  ⊢ False
  rw [hr] at hu
  --> hu : u < |y|
  have hxy : x ≠ y := by rintro rfl; rw [abs_of_nonneg (by linarith)] at hu; /-> hy : x ∈ eigs z;  hr : rad z = |x|;  hu : u < x  ⊢ False -/ linarith
  have := h.spectral.sum_pow_le (s := {x, y}) (by simp [insert_subset_iff, hx, hy]) hM h0
  --> this : ∑ x ∈ {x, y}, x ^ M ≤ z M
  rw [sum_pair hxy, ← hM.pow_abs y] at this
  --> this : x ^ M + |y| ^ M ≤ z M
  linarith [pow_lt_pow_left₀ h1 hb h0.ne', pow_lt_pow_left₀ hu (hb.trans hbu) h0.ne']

end Mom

end
end HC

end

section -- HC.Torus



/-! The hard-core model on the torus, and its relation with `value`. -/

namespace HC
open Finset Filter
noncomputable section

open Classical in
/-- Iverson bracket. -/
def iv (P : Prop) : ℝ := if P then 1 else 0

theorem iv_eq (P : Prop) [Decidable P] : iv P = if P then 1 else 0 := by unfold iv; congr
@[simp] theorem iv_true : iv True = 1 := by simp [iv]
@[simp] theorem iv_false : iv False = 0 := by simp [iv]
@[simp] theorem iv_eq_zero {P : Prop} : iv P = 0 ↔ ¬P := by simp [iv]
theorem iv_pos {P : Prop} (h : P) : iv P = 1 := by simp [h]
theorem iv_neg {P : Prop} (h : ¬P) : iv P = 0 := by simp [h]
theorem iv_nonneg (P : Prop) : 0 ≤ iv P := by by_cases h : P <;> simp [h]
theorem iv_le_one (P : Prop) : iv P ≤ 1 := by by_cases h : P <;> simp [h]
theorem iv_congr {P Q : Prop} (h : P ↔ Q) : iv P = iv Q := by rw [h]
theorem iv_mul_iv (P Q : Prop) : iv P * iv Q = iv (P ∧ Q) := by by_cases h : P <;> simp [h]
theorem prod_iv {ι : Type*} [Fintype ι] (P : ι → Prop) : ∏ i, iv (P i) = iv (∀ i, P i) := by
  classical simp [iv_eq, Fintype.prod_boole]
theorem sum_iv {ι : Type*} [Fintype ι] (P : ι → Prop) [DecidablePred P] :
    ∑ i, iv (P i) = (univ.filter P).card := by simp [iv_eq]

/-- Two neighbouring sites are not both occupied. -/
def Ok (p q : Bool) : Prop := ¬(p = true ∧ q = true)

instance : DecidableRel Ok := fun _ _ => inferInstanceAs (Decidable ¬_)

theorem ok_comm {p q : Bool} : Ok p q ↔ Ok q p := by revert p q; /-> ⊢ ∀ {p q : Bool}, Ok p q ↔ Ok q p -/ decide

variable {a b c : ℕ}

def Ind2 (x : Fin b → Fin a → Bool) : Prop :=
  ∀ j i, Ok (x j i) (x j (nx i)) ∧ Ok (x j i) (x (nx j) i)

def Ind3 (x : Fin c → Fin b → Fin a → Bool) : Prop :=
  ∀ k j i, Ok (x k j i) (x k j (nx i)) ∧ Ok (x k j i) (x k (nx j) i) ∧ Ok (x k j i) (x (nx k) j i)

/-- The layer-to-layer transfer matrix. -/
def TM (a b : ℕ) (x y : Fin b → Fin a → Bool) : ℝ :=
  iv (Ind2 x ∧ Ind2 y ∧ ∀ j i, Ok (x j i) (y j i))

/-- `Z a b c` is the number of independent sets of the `a × b × c` torus. -/
def Z (a b : ℕ) : ℕ → ℝ := tr (TM a b)

theorem TM_symm (a b : ℕ) (x y) : TM a b x y = TM a b y x :=
  iv_congr <| by simp only [ok_comm (p := x _ _) (q := y _ _)]; /-> ⊢ (Ind2 x ∧ Ind2 y ∧ ∀ (j : Fin b) (i : Fin a), Ok (y j i) (x j i)) ↔ Ind2 y ∧ Ind2 x ∧ ∀ (j : Fin b) (i : Fin a), Ok (y j i) (x j i) -/ tauto

theorem Z_spectral (a b : ℕ) : Spectral (Z a b) := spectral_tr (TM_symm a b)

theorem Z_eq_sum (a b c : ℕ) : Z a b c = ∑ x : Fin c → Fin b → Fin a → Bool, iv (Ind3 x) :=
  sum_congr rfl fun _ _ => (prod_iv _).trans <| iv_congr
    ⟨fun h k j i => ⟨((h k).1 j i).1, ((h k).1 j i).2, (h k).2.2 j i⟩, fun h k =>
      ⟨fun j i => ⟨(h _ j i).1, (h _ j i).2.1⟩, fun j i => ⟨(h _ j i).1, (h _ j i).2.1⟩,
        fun j i => (h k j i).2.2⟩⟩

theorem Z_swap12 (a b c : ℕ) : Z a b c = Z b a c := by
  rw [Z_eq_sum, Z_eq_sum]
  --> ⊢ ∑ x, iv (Ind3 x) = ∑ x, iv (Ind3 x)
  refine Fintype.sum_equiv (Equiv.piCongrRight fun _ => Equiv.piComm _) _ _ fun x => iv_congr ?_
  --> x : Fin c → Fin b → Fin a → Bool
  --> ⊢ Ind3 x ↔ Ind3 ((Equiv.piCongrRight fun x => Equiv.piComm fun a_1 b => Bool) x)
  constructor <;> exact fun h k j i => ⟨(h k i j).2.1, (h k i j).1, (h k i j).2.2⟩

theorem Z_swap23 (a b c : ℕ) : Z a b c = Z a c b := by
  rw [Z_eq_sum, Z_eq_sum]
  --> ⊢ ∑ x, iv (Ind3 x) = ∑ x, iv (Ind3 x)
  refine Fintype.sum_equiv (Equiv.piComm _) _ _ fun x => iv_congr ?_
  --> x : Fin c → Fin b → Fin a → Bool  ⊢ Ind3 x ↔ Ind3 ((Equiv.piComm fun a_1 b => Fin a → Bool) x)
  constructor <;> exact fun h k j i => ⟨(h j k i).1, (h j k i).2.2, (h j k i).2.1⟩

theorem one_le_Z (a b c : ℕ) : 1 ≤ Z a b c := by
  rw [Z_eq_sum]
  --> ⊢ 1 ≤ ∑ x, iv (Ind3 x)
  refine le_trans ?_ (single_le_sum (fun _ _ => iv_nonneg _) (mem_univ fun _ _ _ => false))
  --> ⊢ 1 ≤ iv (Ind3 fun x x_1 x_2 => false)
  simp [Ind3, Ok]

theorem Z_pos (a b c : ℕ) : 0 < Z a b c := one_pos.trans_le (one_le_Z a b c)

theorem rad_Z (a b : ℕ) : rad (Z a b) = top (Z a b) :=
  (Z_spectral a b).rad_eq_top fun c => (Z_pos a b c).le

/-- `Z ^ (1/abc)` decreases from even sizes to any larger ones. -/
theorem Z_pow_le {a' b' c' : ℕ} (ha : Even a) (hb : Even b) (hc : Even c) (h0 : 0 < a * b * c)
    (ha' : a ≤ a') (hb' : b ≤ b') (hc' : c ≤ c') :
    Z a' b' c' ^ (a * b * c) ≤ Z a b c ^ (a' * b' * c') := by
  simp only [CanonicallyOrderedAdd.mul_pos] at h0
  --> h0 : (0 < a ∧ 0 < b) ∧ 0 < c
  have h1 := (Z_spectral a' b').pow_le_pow hc h0.2 hc'
  --> h1 : Z a' b' c' ^ c ≤ Z a' b' c ^ c'
  have h2 := (Z_spectral a' c).pow_le_pow hb h0.1.2 hb'
  --> h2 : Z a' c b' ^ b ≤ Z a' c b ^ b'
  have h3 := (Z_spectral b c).pow_le_pow ha h0.1.1 ha'
  --> h3 : Z b c a' ^ a ≤ Z b c a ^ a'
  simp only [Z_swap23 _ c] at h2 h3
  --> h2 : Z a' b' c ^ b ≤ Z a' b c ^ b';  h3 : Z b a' c ^ a ≤ Z b a c ^ a'
  rw [Z_swap12, Z_swap12 b] at h3
  --> h3 : Z a' b c ^ a ≤ Z a b c ^ a'
  have hp (a b c n : ℕ) : 0 ≤ Z a b c ^ n := (pow_pos (Z_pos a b c) n).le
  calc _ = (Z a' b' c' ^ c) ^ (a * b) := by ring
    _ ≤ _ := pow_le_pow_left₀ (hp ..) h1 _
    _ = (Z a' b' c ^ b) ^ (a * c') := by ring
    _ ≤ _ := pow_le_pow_left₀ (hp ..) h2 _
    _ = (Z a' b c ^ a) ^ (b' * c') := by ring
    _ ≤ _ := pow_le_pow_left₀ (hp ..) h3 _
    _ = _ := by ring

def toSite {n : ℕ} (p : Fin n × Fin n × Fin n) : Problem.Site := ![p.2.2, p.2.1, p.1]

theorem toSite_injective (n : ℕ) : (@toSite n).Injective := by
  rintro ⟨_, _, _⟩ ⟨_, _, _⟩ h
  --> fst✝³ fst✝² snd✝¹ fst✝¹ fst✝ snd✝ : Fin n
  --> h : toSite (fst✝³, fst✝², snd✝¹) = toSite (fst✝¹, fst✝, snd✝)
  --> ⊢ (fst✝³, fst✝², snd✝¹) = (fst✝¹, fst✝, snd✝)
  simp_all [toSite, Fin.val_inj]

theorem Z_le_count (L : ℕ) : Z L L L ≤ Problem.count L := by
  classical
  rw [Z_eq_sum, sum_iv, Nat.cast_le]
  --> ⊢ #(filter Ind3 univ) ≤ Problem.count L
  refine card_le_card_of_injOn (fun x => (univ.filter fun p => x p.1 p.2.1 p.2.2).image toSite)
    (fun x hx => ?_) fun x _ y _ h => ?_
  --> x : Fin L → Fin L → Fin L → Bool;  hx : x ∈ ↑(filter Ind3 univ)
  --> ⊢ (fun x => image toSite {p | x p.1 p.2.1 p.2.2 = true}) x ∈ ↑(filter Problem.Independent (Problem.cube L).powerset)
  · have hx : Ind3 x := by simpa using hx
    refine mem_filter.2 ⟨mem_powerset.2 (image_subset_iff.2 fun p _ => ?_), fun s hs d hd => ?_⟩
    --> p : Fin L × Fin L × Fin L;  x✝ : p ∈ {p | x p.1 p.2.1 p.2.2 = true}  ⊢ toSite p ∈ Problem.cube L
    · simp [Problem.cube, toSite, Fin.forall_fin_succ]
    --> s : Problem.Site;  hs : s ∈ (fun x => image toSite {p | x p.1 p.2.1 p.2.2 = true}) x;  d : Fin 3
    --> hd : s + Pi.single d 1 ∈ (fun x => image toSite {p | x p.1 p.2.1 p.2.2 = true}) x  ⊢ False
    obtain ⟨⟨k, j, i⟩, h1, rfl⟩ := mem_image.1 hs
    --> k j i : Fin L;  h1 : (k, j, i) ∈ {p | x p.1 p.2.1 p.2.2 = true}
    --> hs : toSite (k, j, i) ∈ (fun x => image toSite {p | x p.1 p.2.1 p.2.2 = true}) x
    --> hd : toSite (k, j, i) + Pi.single d 1 ∈ (fun x => image toSite {p | x p.1 p.2.1 p.2.2 = true}) x
    obtain ⟨⟨k', j', i'⟩, h2, h⟩ := mem_image.1 hd
    --> k' j' i' : Fin L;  h2 : (k', j', i') ∈ {p | x p.1 p.2.1 p.2.2 = true}
    --> h : toSite (k', j', i') = toSite (k, j, i) + Pi.single d 1
    have hn (i i' : Fin L) (h : (i' : ℤ) = i + 1) : i' = nx i := by
      ext; /-> ⊢ ↑i' = ↑(nx i) -/ rw [nx_val, Nat.mod_eq_of_lt] <;> omega
    have h12 := And.intro (mem_filter.1 h1).2 (mem_filter.1 h2).2
    --> h12 : x (k, j, i).1 (k, j, i).2.1 (k, j, i).2.2 = true ∧ x (k', j', i').1 (k', j', i').2.1 (k', j', i').2.2 = true
    rw [funext_iff] at h
    --> h : ∀ (x : Fin 3), toSite (k', j', i') x = (toSite (k, j, i) + Pi.single d 1) x
    fin_cases d <;> simp [toSite, Fin.forall_fin_succ, Fin.val_inj, -Matrix.cons_add] at h <;>
      obtain ⟨e1, e2, e3⟩ := h
    --> hd : toSite (k, j, i) + Pi.single ((fun i => i) ⟨0, ⋯⟩) 1 ∈ …;  e1 : ↑↑i' = ↑↑i + 1;  e2 : j' = j
    --> e3 : k' = k
    · rw [hn _ _ e1, e2, e3] at h12; /-> h12 : x (k, j, i).1 (k, j, i).2.1 (k, j, i).2.2 = true ∧ x (k, j, nx i).1 (k, j, nx i).2.1 (k, j, nx i).2.2 = true -/ exact (hx k j i).1 h12
    --> hd : toSite (k, j, i) + Pi.single ((fun i => i) ⟨1, ⋯⟩) 1 ∈ …;  e1 : i' = i;  e2 : ↑↑j' = ↑↑j + 1
    --> e3 : k' = k
    · rw [e1, hn _ _ e2, e3] at h12; /-> h12 : x (k, j, i).1 (k, j, i).2.1 (k, j, i).2.2 = true ∧ x (k, nx j, i).1 (k, nx j, i).2.1 (k, nx j, i).2.2 = true -/ exact (hx k j i).2.1 h12
    --> hd : toSite (k, j, i) + Pi.single ((fun i => i) ⟨2, ⋯⟩) 1 ∈ …;  e1 : i' = i;  e2 : j' = j
    --> e3 : ↑↑k' = ↑↑k + 1
    · rw [e1, e2, hn _ _ e3] at h12; /-> h12 : x (k, j, i).1 (k, j, i).2.1 (k, j, i).2.2 = true ∧ x (nx k, j, i).1 (nx k, j, i).2.1 (nx k, j, i).2.2 = true -/ exact (hx k j i).2.2 h12
  --> x : Fin L → Fin L → Fin L → Bool;  x✝¹ : x ∈ ↑(filter Ind3 univ);  y : Fin L → Fin L → Fin L → Bool
  --> x✝ : y ∈ ↑(filter Ind3 univ)
  --> h : (fun x => image toSite {p | x p.1 p.2.1 p.2.2 = true}) x = (fun x => image toSite {p | x p.1 p.2.1 p.2.2 = true}) y
  --> ⊢ x = y
  · ext k j i
    --> k j i : Fin L  ⊢ x k j i = y k j i
    simpa using congrArg ((k, j, i) ∈ ·) (image_injective (toSite_injective L) h)

theorem count_le_Z (L : ℕ) : Problem.count L ≤ Z (L + 1) (L + 1) (L + 1) := by
  classical
  rw [Z_eq_sum, sum_iv, Nat.cast_le]
  --> ⊢ Problem.count L ≤ #(filter Ind3 univ)
  refine card_le_card_of_injOn (fun S k j i => toSite (k, j, i) ∈ S) (fun S hS => ?_)
    fun S hS S' hS' h => ?_
  --> S : Finset Problem.Site;  hS : S ∈ ↑(filter Problem.Independent (Problem.cube L).powerset)
  --> ⊢ (fun S k j i => decide (toSite (k, j, i) ∈ S)) S ∈ ↑(filter Ind3 univ)
  · obtain ⟨h1, h2⟩ := mem_filter.1 hS
    --> h1 : S ∈ (Problem.cube L).powerset;  h2 : Problem.Independent S
    refine mem_filter.2 ⟨mem_univ _, fun k j i => ?_⟩
    --> k j i : Fin (L + 1)
    --> ⊢ Ok (… S k j i) ((fun S k j i => decide (toSite (k, j, i) ∈ S)) S k j (nx i)) ∧ Ok ((fun S k j i => decide (toSite (k, j, i) ∈ S)) S k j i) ((fun S k j i => decide (toSite (k, j, i) ∈ S)) S k (nx j) i) ∧ Ok ((fun S k j i => decide (toSite (k, j, i) ∈ S)) S k j i) ((fun S k j i => decide (toSite (k, j, i) ∈ S)) S (nx k) j i)
    by_cases h : toSite (k, j, i) ∈ S
    swap; /-> h : toSite (k, j, i) ∉ S -/ · simp [Ok, h]
    --> h : toSite (k, j, i) ∈ S
    have hc : i < L ∧ j < L ∧ k < L := by
      simpa [Problem.cube, toSite, Fin.forall_fin_succ] using mem_powerset.1 h1 h
    have (d p) (hp : toSite (k, j, i) + Pi.single d 1 = p) : p ∉ S := hp ▸ h2 _ h d
    simp only [Ok, decide_eq_true_eq, h, true_and]
    --> ⊢ toSite (k, j, nx i) ∉ S ∧ toSite (k, nx j, i) ∉ S ∧ toSite (nx k, j, i) ∉ S
    refine ⟨this 0 _ ?_, this 1 _ ?_, this 2 _ ?_⟩ <;> ext d <;> fin_cases d <;>
      simp [toSite, nx_val, Nat.mod_eq_of_lt, hc, -Matrix.cons_add]
  --> S : Finset Problem.Site;  hS : S ∈ ↑(filter Problem.Independent (Problem.cube L).powerset)
  --> S' : Finset Problem.Site;  hS' : S' ∈ ↑(filter Problem.Independent (Problem.cube L).powerset)
  --> h : (fun S k j i => decide (toSite (k, j, i) ∈ S)) S = (fun S k j i => decide (toSite (k, j, i) ∈ S)) S'
  --> ⊢ S = S'
  · ext s
    --> s : Problem.Site  ⊢ s ∈ S ↔ s ∈ S'
    by_cases hs : s ∈ Problem.cube L
    --> hs : s ∈ Problem.cube L
    · have (d : Fin 3) : ∃ i : Fin (L + 1), s d = i := by
        have := mem_Ico.1 (Fintype.mem_piFinset.1 hs d)
        --> this : 0 ≤ s d ∧ s d < ↑L
        exact ⟨⟨(s d).toNat, by omega⟩, by simp [this.1]⟩
      choose p hp using this
      --> p : Fin 3 → Fin (L + 1);  hp : ∀ (d : Fin 3), s d = ↑↑(p d)
      have : s = toSite (p 2, p 1, p 0) := by ext d; /-> d : Fin 3  ⊢ s d = toSite (p 2, p 1, p 0) d -/ fin_cases d <;> exact hp _
      simpa [← this] using congrFun₃ h (p 2) (p 1) (p 0)
    --> hs : s ∉ Problem.cube L
    · exact iff_of_false (fun h => hs (mem_powerset.1 (mem_filter.1 hS).1 h))
        fun h => hs (mem_powerset.1 (mem_filter.1 hS').1 h)

def seqH (L : ℕ) : ℝ := Real.log (Problem.count L) / (L : ℝ) ^ 3

theorem seqH_eventually_le (ha : Even a) (hb : Even b) (hc : Even c) (h0 : 0 < a * b * c) {u : ℝ}
    (hu : Real.log (Z a b c) / (a * b * c : ℕ) < u) : ∀ᶠ L in atTop, seqH L ≤ u := by
  have := (((tendsto_one_div_atTop_nhds_zero_nat.const_add (1 : ℝ)).pow 3).mul_const
    (Real.log (Z a b c) / (a * b * c : ℕ))).eventually_le_const (u := u) (by simpa using hu)
  --> this : ∀ᶠ (a_1 : ℕ) in atTop, (1 + 1 / ↑a_1) ^ 3 * (Real.log (Z a b c) / ↑(a * b * c)) ≤ u
  filter_upwards [this, eventually_gt_atTop (a + b + c)] with L hL hl
  --> L : ℕ;  hL : (1 + 1 / ↑L) ^ 3 * (Real.log (Z a b c) / ↑(a * b * c)) ≤ u;  hl : a + b + c < L
  have h1 := Real.log_le_log ((Z_pos ..).trans_le (Z_le_count L)) (count_le_Z L)
  --> h1 : Real.log ↑(Problem.count L) ≤ Real.log (Z (L + 1) (L + 1) (L + 1))
  have h2 := Real.log_le_log (pow_pos (Z_pos ..) _)
    (Z_pow_le (a' := L + 1) (b' := L + 1) (c' := L + 1) ha hb hc h0 (by omega) (by omega) (by omega))
  --> h2 : Real.log (Z (L + 1) (L + 1) (L + 1) ^ (a * b * c)) ≤ Real.log (Z a b c ^ ((L + 1) * (L + 1) * (L + 1)))
  rw [Real.log_pow, Real.log_pow, ← le_div_iff₀' (by positivity)] at h2
  --> h2 : Real.log (Z (L + 1) (L + 1) (L + 1)) ≤ ↑((L + 1) * (L + 1) * (L + 1)) * Real.log (Z a b c) / ↑(a * b * c)
  refine (div_le_div_of_nonneg_right (h1.trans h2) (by positivity)).trans (le_of_eq_of_le ?_ hL)
  --> ⊢ ↑((L + 1) * (L + 1) * (L + 1)) * Real.log (Z a b c) / ↑(a * b * c) / ↑L ^ 3 = (1 + 1 / ↑L) ^ 3 * (Real.log (Z a b c) / ↑(a * b * c))
  have : 0 < L := by omega
  generalize a * b * c = n
  --> n : ℕ  ⊢ … / ↑n / ↑L ^ 3 = (1 + 1 / ↑L) ^ 3 * (Real.log (Z a b c) / ↑n)
  push_cast
  --> ⊢ (↑L + 1) * (↑L + 1) * (↑L + 1) * Real.log (Z a b c) / ↑n / ↑L ^ 3 = …
  field_simp

theorem value_le_log_Z (ha : Even a) (hb : Even b) (hc : Even c) (h0 : 0 < a * b * c) :
    value ≤ Real.log (Z a b c) / (a * b * c : ℕ) :=
  le_of_forall_gt_imp_ge_of_dense fun _ hu => limsup_le_of_le
    (isCoboundedUnder_le_of_le atTop (x := 0) fun _ => by positivity)
    (seqH_eventually_le ha hb hc h0 hu)

theorem exp_value_pow_le_Z (ha : Even a) (hb : Even b) (hc : Even c) :
    Real.exp value ^ (a * b * c) ≤ Z a b c := by
  obtain h0 | h0 := (a * b * c).eq_zero_or_pos
  --> h0 : a * b * c = 0
  · simpa [h0] using one_le_Z a b c
  --> h0 : a * b * c > 0
  rw [← Real.exp_nat_mul, ← Real.le_log_iff_exp_le (Z_pos ..), ← le_div_iff₀' (by positivity)]
  --> ⊢ value ≤ Real.log (Z a b c) / ↑(a * b * c)
  exact value_le_log_Z ha hb hc h0

theorem exp_value_pow_le_rad (ha : Even a) (hb : Even b) :
    Real.exp value ^ (a * b) ≤ rad (Z a b) :=
  (Z_spectral a b).le_rad zero_le_one 0 fun c hc _ => by
    --> ⊢ (Real.exp value ^ (a * b)) ^ c ≤ 1 * Z a b c
    simpa [← pow_mul] using exp_value_pow_le_Z ha hb hc

theorem upper_of_rad (ha : Even a) (hb : Even b) (h0 : 0 < a * b) {u : ℝ}
    (h : rad (Z a b) ≤ Real.exp (a * b * u)) : Upper u := by
  have := (exp_value_pow_le_rad ha hb).trans h
  --> this : Real.exp value ^ (a * b) ≤ Real.exp (↑a * ↑b * u)
  rw [← Real.exp_nat_mul, Real.exp_le_exp, ← Nat.cast_mul] at this
  --> this : ↑(a * b) * value ≤ ↑(a * b) * u
  exact le_of_mul_le_mul_left this (by positivity)

theorem lower_of_rad {l : ℝ} (C : ℝ) (n : ℕ)
    (h : ∀ a, Even a → n < a → Real.exp (l * a ^ 2 - C * a) ≤ rad (Z a a)) : Lower l := by
  refine le_of_forall_lt_imp_le_of_dense fun r hr => le_limsup_of_frequently_le ?_
    ⟨_, seqH_eventually_le even_two even_two even_two (by simp) (lt_add_one _)⟩
  --> r : ℝ;  hr : r < l  ⊢ ∃ᶠ (i : ℕ) in atTop, r ≤ Real.log ↑(Problem.count i) / ↑i ^ 3
  have he : ∃ᶠ a : ℕ in atTop, Even a := Nat.frequently_even
  have := ((tendsto_const_div_atTop_nhds_zero_nat C).const_sub l).eventually_const_le (u := r)
    (by simpa)
  --> this : ∀ᶠ (a : ℕ) in atTop, r ≤ l - C / ↑a
  refine he.mp ?_
  --> ⊢ ∀ᶠ (x : ℕ) in atTop, Even x → r ≤ Real.log ↑(Problem.count x) / ↑x ^ 3
  filter_upwards [this, eventually_gt_atTop n] with a h1 h2 ha
  --> a : ℕ;  h1 : r ≤ l - C / ↑a;  h2 : n < a;  ha : Even a  ⊢ r ≤ Real.log ↑(Problem.count a) / ↑a ^ 3
  have h0 : 0 < a := by omega
  have := Real.log_le_log (by positivity) <| (pow_le_pow_left₀ (Real.exp_nonneg _) (h a ha h2) a).trans
    (((Z_spectral a a).rad_pow_le ha h0).trans (Z_le_count a))
  --> this : Real.log (Real.exp (l * ↑a ^ 2 - C * ↑a) ^ a) ≤ Real.log ↑(Problem.count a)
  rw [Real.log_pow, Real.log_exp] at this
  --> this : ↑a * (l * ↑a ^ 2 - C * ↑a) ≤ Real.log ↑(Problem.count a)
  refine h1.trans ((le_div_iff₀ (by positivity)).2 (le_of_eq_of_le ?_ this))
  --> ⊢ (l - C / ↑a) * ↑a ^ 3 = ↑a * (l * ↑a ^ 2 - C * ↑a)
  field_simp

end
end HC

end

section -- HC.Net


/-! Two-dimensional vertex models ("nets") on the torus, and matrix product states. -/

namespace HC
open Finset
noncomputable section

/-- Weights `W bottom top left right`. -/
abbrev Net (E : Type*) := E → E → E → E → ℝ

variable {E F H V V' : Type*} {a b : ℕ}

structure IsFlip (rev : E → E) (sign : E → ℝ) : Prop where
  rev_rev : rev.Involutive
  sign_sq : ∀ e, sign e * sign e = 1

/-- The net has the symmetries of the square. -/
structure SymNet (W : Net E) (rev : E → E) (sign : E → ℝ) : Prop extends IsFlip rev sign where
  diag : ∀ b t l r, W b t l r = W l r b t
  mirror : ∀ b t l r, W t b l r = sign l * sign r * W b t (rev l) (rev r)

def SymMPS (A : E → V → V → ℝ) (rev : E → E) (sign : E → ℝ) : Prop :=
  ∀ e x y, A e y x = sign e * A (rev e) x y

def pull (p : F → E) (W : Net E) : Net F := fun b t l r => W (p b) (p t) (p l) (p r)

theorem SymNet.pull {W : Net E} {rev sign} (h : SymNet W rev sign) {p : F → E} {rev' : F → F}
    (hr : rev'.Involutive) (hp : ∀ f, p (rev' f) = rev (p f)) :
    SymNet (pull p W) rev' fun f => sign (p f) :=
  ⟨⟨hr, fun _ => h.sign_sq _⟩, fun _ _ _ _ => h.diag .., fun _ _ _ _ => by
    --> ⊢ HC.pull p W x✝² x✝³ x✝¹ x✝ = sign (p x✝¹) * sign (p x✝) * HC.pull p W x✝³ x✝² (rev' x✝¹) (rev' x✝)
    simp only [HC.pull, hp]; /-> ⊢ W (p x✝²) (p x✝³) (p x✝¹) (p x✝) = sign (p x✝¹) * sign (p x✝) * W (p x✝³) (p x✝²) (rev (p x✝¹)) (rev (p x✝)) -/ exact h.mirror ..⟩

theorem SymNet.mul {W W' : Net E} {rev sign sign'} (h : SymNet W rev sign)
    (h' : SymNet W' rev sign') : SymNet (W * W') rev fun e => sign e * sign' e := by
  refine ⟨⟨h.rev_rev, fun e => ?_⟩, fun b t l r => congrArg₂ (· * ·) (h.diag ..) (h'.diag ..),
    fun b t l r => ?_⟩
  --> e : E  ⊢ sign e * sign' e * (sign e * sign' e) = 1
  · rw [mul_mul_mul_comm, h.sign_sq, h'.sign_sq, one_mul]
  --> b t l r : E
  --> ⊢ (W * W') t b l r = sign l * sign' l * (sign r * sign' r) * (W * W') b t (rev l) (rev r)
  · simp only [Pi.mul_apply, h.mirror b t, h'.mirror b t]; /-> ⊢ sign l * sign r * W b t (rev l) (rev r) * (sign' l * sign' r * W' b t (rev l) (rev r)) = … * (W b t (rev l) (rev r) * W' b t (rev l) (rev r)) -/ ring

/-- The weight of the configuration with bottom edges `h j i` and left edges `v j i`. -/
def wt (W : H → H → V → V → ℝ) (h : Fin b → Fin a → H) (v : Fin b → Fin a → V) : ℝ :=
  ∏ j, ∏ i, W (h j i) (h (nx j) i) (v j i) (v j (nx i))

theorem wt_mul (W W' : Net E) (h v : Fin b → Fin a → E) : wt (W * W') h v = wt W h v * wt W' h v := by
  simp only [wt, Pi.mul_apply, prod_mul_distrib]

theorem ne_zero_of_wt {W : H → H → V → V → ℝ} {h : Fin b → Fin a → H} {v} (h0 : wt W h v ≠ 0) (j i) :
    W (h j i) (h (nx j) i) (v j i) (v j (nx i)) ≠ 0 :=
  prod_ne_zero_iff.1 (prod_ne_zero_iff.1 h0 j (mem_univ _)) i (mem_univ _)

variable [Fintype E] [Fintype F] [Fintype H] [Fintype V] [Fintype V']

/-- The row-to-row transfer matrix on a ring of `a` faces. -/
def rowMat (W : H → H → V → V → ℝ) (a : ℕ) (b t : Fin a → H) : ℝ := cyc fun i => W (b i) (t i)

/-- `ZN W a b` is the partition function on the `a × b` torus. -/
def ZN (W : H → H → V → V → ℝ) (a : ℕ) : ℕ → ℝ := tr (rowMat W a)

theorem ZN_eq_sum (W : H → H → V → V → ℝ) (a b : ℕ) :
    ZN W a b = ∑ h : Fin b → Fin a → H, ∑ v, wt W h v := by
  simp only [ZN, tr, cyc, rowMat, Fintype.prod_sum, wt]

theorem ZN_transpose (W : H → H → V → V → ℝ) (a b : ℕ) :
    ZN W a b = ZN (fun b t l r => W l r b t) b a := by
  rw [ZN_eq_sum, ZN_eq_sum, sum_comm]
  --> ⊢ ∑ y, ∑ x, wt W x y = ∑ h, ∑ v, wt (fun b t l r => W l r b t) h v
  exact Fintype.sum_equiv (Equiv.piComm _) _ _ fun _ =>
    Fintype.sum_equiv (Equiv.piComm _) _ _ fun _ => prod_comm

theorem ZN_smul (k : ℝ) (W : Net E) (a b : ℕ) :
    ZN (fun b t l r => k * W b t l r) a b = k ^ (a * b) * ZN W a b := by
  simp [ZN_eq_sum, wt, prod_mul_distrib, Finset.mul_sum, pow_mul]

/-- Restriction to the edge states that occur, or reindexing. -/
theorem ZN_restrict (W : Net E) {p : F → E} (hp : p.Injective)
    (h : ∀ b t l r, W b t l r ≠ 0 → b ∈ Set.range p ∧ l ∈ Set.range p) : ZN (pull p W) = ZN W := by
  ext a b
  --> a b : ℕ  ⊢ ZN (pull p W) a b = ZN W a b
  trans ZN (fun b t => W (p b) (p t)) a b
  --> ⊢ ZN (pull p W) a b = ZN (fun b t => W (p b) (p t)) a b
  · exact congrArg (tr · b) <| funext₂ fun x y =>
      cyc_restrict (fun i => W (p (x i)) (p (y i))) hp fun _ _ _ h0 => (h _ _ _ _ h0).2
  --> ⊢ ZN (fun b t => W (p b) (p t)) a b = ZN W a b
  rw [ZN_transpose, ZN_transpose W]
  --> ⊢ ZN (fun b t l r => W (p l) (p r) b t) b a = ZN (fun b t l r => W l r b t) b a
  exact congrArg (tr · a) <| funext₂ fun x y =>
    cyc_restrict (fun i l r => W l r (x i) (y i)) hp fun _ _ _ h0 => (h _ _ _ _ h0).1

theorem ZN_equiv (W : Net E) (p : F ≃ E) : ZN (pull p W) = ZN W :=
  ZN_restrict W p.injective fun _ _ _ _ _ => ⟨p.surjective _, p.surjective _⟩

/-- `P M Qᵀ`. -/
def conjM (P Q : V' → V → ℝ) (M : V → V → ℝ) (x y : V') : ℝ := ∑ w, (∑ u, P x u * M u w) * Q y w

theorem cyc_conj [DecidableEq V] (M : Fin a → V → V → ℝ) {P Q : V' → V → ℝ}
    (h : ∀ x y, ∑ u, Q u x * P u y = if x = y then 1 else 0) :
    (cyc fun i => conjM P Q (M i)) = cyc M := by
  refine (cyc_comm _ fun w y => Q y w).trans (congrArg cyc (funext₃ fun i x y => ?_))
  --> i : Fin a;  x y : V  ⊢ ∑ x_1, Q x_1 x * ∑ u, P x_1 u * M i u y = M i x y
  simp only [Finset.mul_sum, ← mul_assoc]
  --> ⊢ ∑ x_1, ∑ x_2, Q x_1 x * P x_1 x_2 * M i x_2 y = M i x y
  rw [sum_comm]
  --> ⊢ ∑ y_1, ∑ x_1, Q x_1 x * P x_1 y_1 * M i y_1 y = M i x y
  simp [← Finset.sum_mul, h]

/-- Change of edge basis: `P` on the bottom and left legs, `Q` on the top and right legs. -/
def gaugeNet (P Q : F → E → ℝ) (W : Net E) : Net F :=
  fun b t => conjM P Q fun l r => conjM P Q (fun b t => W b t l r) b t

omit [Fintype F] in
theorem gaugeNet_apply (P Q : F → E → ℝ) (W : Net E) (b t l r : F) : gaugeNet P Q W b t l r =
    ∑ r', ∑ l', ∑ t', ∑ b', P b b' * Q t t' * P l l' * Q r r' * W b' t' l' r' := by
  simp only [gaugeNet, conjM, Finset.mul_sum, Finset.sum_mul]
  --> ⊢ ∑ x, ∑ x_1, ∑ x_2, ∑ i, P l x_1 * (P b i * W i x_2 x_1 x * Q t x_2) * Q r x = …
  iterate 4 refine sum_congr rfl fun _ _ => ?_
  --> x✝⁷ : E;  x✝⁶ : x✝⁷ ∈ univ;  x✝⁵ : E;  x✝⁴ : x✝⁵ ∈ univ;  x✝³ : E;  x✝² : x✝³ ∈ univ;  x✝¹ : E
  --> x✝ : x✝¹ ∈ univ
  --> ⊢ P l x✝⁵ * (P b x✝¹ * W x✝¹ x✝³ x✝⁵ x✝⁷ * Q t x✝³) * Q r x✝⁷ = P b x✝¹ * Q t x✝³ * P l x✝⁵ * Q r x✝⁷ * W x✝¹ x✝³ x✝⁵ x✝⁷
  ring

theorem ZN_gauge [DecidableEq E] (W : Net E) {P Q : F → E → ℝ}
    (h : ∀ x y, ∑ u, Q u x * P u y = if x = y then 1 else 0) : ZN (gaugeNet P Q W) = ZN W := by
  ext a b
  --> a b : ℕ  ⊢ ZN (gaugeNet P Q W) a b = ZN W a b
  trans ZN (fun b t l r => conjM P Q (fun b t => W b t l r) b t) a b
  --> ⊢ ZN (gaugeNet P Q W) a b = ZN (fun b t l r => conjM P Q (fun b t => W b t l r) b t) a b
  · exact congrArg (tr · b) <| funext₂ fun x y => cyc_conj _ h
  --> ⊢ ZN (fun b t l r => conjM P Q (fun b t => W b t l r) b t) a b = ZN W a b
  rw [ZN_transpose, ZN_transpose W]
  --> ⊢ ZN (fun b t l r => conjM P Q (fun b_1 t_1 => W b_1 t_1 b t) l r) b a = ZN (fun b t l r => W l r b t) b a
  exact congrArg (tr · a) <| funext₂ fun x y => cyc_conj _ h

omit [Fintype F] in
theorem SymNet.gauge {W : Net E} {rev sign} (h : SymNet W rev sign) {U : F → E → ℝ} {rev' sign'}
    (hf : IsFlip rev' sign') (hU : ∀ f e, U f e * sign e = sign' f * U (rev' f) (rev e)) :
    SymNet (gaugeNet U U W) rev' sign' := by
  refine ⟨hf, fun b t l r => ?_, fun b t l r => ?_⟩
  --> b t l r : F  ⊢ gaugeNet U U W b t l r = gaugeNet U U W l r b t
  · rw [gaugeNet_apply, gaugeNet_apply, sum_comm_cycle]
    --> ⊢ ∑ z, ∑ x, ∑ y, ∑ b', U b b' * U t z * U l y * U r x * W b' z y x = ∑ r', ∑ l', ∑ t', ∑ b', U l b' * U r t' * U b l' * U t r' * W b' t' l' r'
    refine sum_congr rfl fun _ _ => sum_comm_cycle.trans ?_
    --> x✝¹ : E;  x✝ : x✝¹ ∈ univ
    --> ⊢ ∑ z, ∑ x, ∑ y, U b z * U t x✝¹ * U l y * U r x * W z x✝¹ y x = ∑ l', ∑ t', ∑ b', U l b' * U r t' * U b l' * U t x✝¹ * W b' t' l' x✝¹
    iterate 3 refine sum_congr rfl fun _ _ => ?_
    --> x✝⁶ : x✝⁷ ∈ univ;  x✝⁴ : x✝⁵ ∈ univ;  x✝² : x✝³ ∈ univ
    --> ⊢ U b x✝⁵ * U t x✝⁷ * U l x✝¹ * U r x✝³ * W x✝⁵ x✝⁷ x✝¹ x✝³ = U l x✝¹ * U r x✝³ * U b x✝⁵ * U t x✝⁷ * W x✝¹ x✝³ x✝⁵ x✝⁷
    rw [h.diag]; /-> ⊢ … * W x✝¹ x✝³ x✝⁵ x✝⁷ = … -/ ring
  --> b t l r : F  ⊢ gaugeNet U U W t b l r = sign' l * sign' r * gaugeNet U U W b t (rev' l) (rev' r)
  · simp only [gaugeNet_apply, Finset.mul_sum]
    --> ⊢ ∑ r', ∑ l', ∑ t', ∑ b', U t b' * U b t' * U l l' * U r r' * W b' t' l' r' = ∑ x, ∑ x_1, ∑ x_2, ∑ i, sign' l * sign' r * (U b i * U t x_2 * U (rev' l) x_1 * U (rev' r) x * W i x_2 x_1 x)
    refine Fintype.sum_bijective _ h.rev_rev.bijective _ _ fun r' => ?_
    --> r' : E
    --> ⊢ … = ∑ x, ∑ x_1, ∑ i, sign' l * sign' r * (U b i * U t x_1 * U (rev' l) x * U (rev' r) (rev r') * W i x_1 x (rev r'))
    refine Fintype.sum_bijective _ h.rev_rev.bijective _ _ fun l' => sum_comm.trans ?_
    --> l' : E
    --> ⊢ ∑ y, ∑ x, U t y * U b x * U l l' * U r r' * W y x l' r' = ∑ x, ∑ i, sign' l * sign' r * (U b i * U t x * U (rev' l) (rev l') * U (rev' r) (rev r') * W i x (rev l') (rev r'))
    refine sum_congr rfl fun t' _ => sum_congr rfl fun b' _ => ?_
    --> t' : E;  x✝¹ : t' ∈ univ;  b' : E;  x✝ : b' ∈ univ
    --> ⊢ U t t' * U b b' * U l l' * U r r' * W t' b' l' r' = sign' l * sign' r * (U b b' * U t t' * U (rev' l) (rev l') * U (rev' r) (rev r') * W b' t' (rev l') (rev r'))
    rw [h.mirror]
    --> ⊢ U t t' * U b b' * U l l' * U r r' * (sign l' * sign r' * W b' t' (rev l') (rev r')) = …
    linear_combination U t t' * U b b' * W b' t' (rev l') (rev r') *
      congrArg₂ (· * ·) (hU l l') (hU r r')

/-- What is used about the torus partition functions of a symmetric net. -/
structure Modular (z : ℕ → ℕ → ℝ) : Prop where
  comm : ∀ a b, z a b = z b a
  spectral : ∀ a, Spectral (z a)

/-! ### Matrix product states -/

/-- A periodic MPS with site-dependent tensors. -/
def mpsI (A : Fin a → E → V → V → ℝ) (e : Fin a → E) : ℝ := cyc fun i => A i (e i)

/-- A uniform periodic MPS. -/
def mps (A : E → V → V → ℝ) (a : ℕ) : (Fin a → E) → ℝ := mpsI fun _ => A

/-- The channel `∑ A e ⊗ A' e`. -/
def chan (A : E → V → V → ℝ) (A' : E → V' → V' → ℝ) (x y : V × V') : ℝ :=
  ∑ e, A e x.1 y.1 * A' e x.2 y.2

/-- The MPS tensor after one more row. -/
def app (W : Net E) (A : E → V → V → ℝ) (t : E) (x y : V × E) : ℝ :=
  ∑ b, A b x.1 y.1 * W b t x.2 y.2

theorem mpsI_dot (A : Fin a → E → V → V → ℝ) (A' : Fin a → E → V' → V' → ℝ) :
    mpsI A ⬝ᵥ mpsI A' = cyc fun i => chan (A i) (A' i) := by
  simp only [dotProduct, mpsI, cyc_mul]
  --> ⊢ (∑ i, cyc fun i_1 x y => A i_1 (i i_1) x.1 y.1 * A' i_1 (i i_1) x.2 y.2) = cyc fun i => chan (A i) (A' i)
  exact sum_cyc fun i e (x y : V × V') => A i e x.1 y.1 * A' i e x.2 y.2

theorem mps_dot (A : E → V → V → ℝ) (A' : E → V' → V' → ℝ) (a : ℕ) :
    mps A a ⬝ᵥ mps A' a = tr (chan A A') a := mpsI_dot _ _

theorem tr_chan_comm (A : E → V → V → ℝ) (A' : E → V' → V' → ℝ) :
    tr (chan A A') = tr (chan A' A) := by
  ext a; /-> a : ℕ  ⊢ tr (chan A A') a = tr (chan A' A) a -/ rw [← mps_dot, ← mps_dot, dotProduct_comm]

omit [Fintype V] [Fintype V'] in
theorem IsFlip.chan_symm {A : E → V → V → ℝ} {A' : E → V' → V' → ℝ} {rev sign} (h : IsFlip rev sign)
    (hA : SymMPS A rev sign) (hA' : SymMPS A' rev sign) (x y) : chan A A' x y = chan A A' y x := by
  refine Fintype.sum_bijective _ h.rev_rev.bijective _ _ fun e => ?_
  --> e : E  ⊢ A e x.1 y.1 * A' e x.2 y.2 = A (rev e) y.1 x.1 * A' (rev e) y.2 x.2
  rw [hA, hA', mul_mul_mul_comm, h.sign_sq, one_mul]

namespace SymNet
variable {W : Net E} {rev : E → E} {sign : E → ℝ} (h : SymNet W rev sign)
include h

theorem row_symm (a : ℕ) (x y) : rowMat W a x y = rowMat W a y x := by
  rw [rowMat, rowMat, ← cyc_equiv (fun i => W (y i) (x i)) h.rev_rev.toPerm]
  --> ⊢ (cyc fun i => W (x i) (y i)) = cyc fun i x_1 y_1 => W (y i) (x i) ((Function.Involutive.toPerm rev ⋯) x_1) ((Function.Involutive.toPerm rev ⋯) y_1)
  exact (congrArg cyc (funext₃ fun i l r => h.mirror ..)).trans (cyc_diag _ h.sign_sq)

theorem modular : Modular (ZN W) :=
  ⟨fun a b => (ZN_transpose W a b).trans (by congr; ext; /-> x✝³ x✝² x✝¹ x✝ : E  ⊢ W x✝¹ x✝ x✝³ x✝² = W x✝³ x✝² x✝¹ x✝ -/ exact h.diag ..),
    fun a => spectral_tr (h.row_symm a)⟩

omit [Fintype V] in
theorem symMPS_app {A : E → V → V → ℝ} (hA : SymMPS A rev sign) : SymMPS (app W A) rev sign := by
  intro t x y
  --> t : E;  x y : V × E  ⊢ app W A t y x = sign t * app W A (rev t) x y
  rw [app, app, Finset.mul_sum]
  --> ⊢ ∑ b, A b y.1 x.1 * W b t y.2 x.2 = ∑ i, sign t * (A i x.1 y.1 * W i (rev t) x.2 y.2)
  refine Fintype.sum_bijective _ h.rev_rev.bijective _ _ fun e => ?_
  --> e : E  ⊢ A e y.1 x.1 * W e t y.2 x.2 = sign t * (A (rev e) x.1 y.1 * W (rev e) (rev t) x.2 y.2)
  rw [hA, h.diag, h.mirror, h.diag]
  --> ⊢ sign e * A (rev e) x.1 y.1 * (sign e * sign t * W (rev e) (rev t) x.2 y.2) = …
  linear_combination sign t * A (rev e) x.1 y.1 * W (rev e) (rev t) x.2 y.2 * h.sign_sq e

theorem act_mpsI (A : Fin a → E → V → V → ℝ) :
    act (rowMat W a) (mpsI A) = mpsI fun i => app W (A i) := by
  ext t
  --> t : Fin a → E  ⊢ act (rowMat W a) (mpsI A) t = mpsI (fun i => app W (A i)) t
  refine (sum_congr rfl fun e _ => ?_).trans
    (sum_cyc fun i e (x y : V × E) => A i e x.1 y.1 * W e (t i) x.2 y.2)
  --> e : Fin a → E;  x✝ : e ∈ univ
  --> ⊢ rowMat W a t e * mpsI A e = cyc fun i x y => A i (e i) x.1 y.1 * W (e i) (t i) x.2 y.2
  rw [h.row_symm, mul_comm]
  --> ⊢ mpsI A e * rowMat W a e t = cyc fun i x y => A i (e i) x.1 y.1 * W (e i) (t i) x.2 y.2
  exact cyc_mul _ _

theorem act_mps (A : E → V → V → ℝ) (a : ℕ) : act (rowMat W a) (mps A a) = mps (app W A) a :=
  h.act_mpsI _

theorem gram {α : Type*} {U : α → Type*} [∀ i, Fintype (U i)] (A : ∀ i, E → U i → U i → ℝ) (a : ℕ) :
    Gram (ZN W a) (fun i j => tr (chan (A i) (A j)) a) (fun i j => tr (chan (A i) (app W (A j))) a)
      fun i j => tr (chan (app W (A i)) (app W (A j))) a := by
  simpa only [h.act_mps, mps_dot, ZN] using gram_tr (h.row_symm a) fun i => mps (A i) a

theorem mom (A : E → V → V → ℝ) (a : ℕ) :
    Mom (ZN W a) (tr (chan A A) a) (tr (chan A (app W A)) a) (tr (chan (app W A) (app W A)) a) :=
  (h.gram (fun _ : Unit => A) a).mom ()

end SymNet

end
end HC

end

section -- HC.Layers



/-! Slabs and PEPS sandwiches as nets. -/

namespace HC
open Finset
noncomputable section

variable {E E' F Q : Type*} {a b : ℕ}

/-- `p` lists, without repetition, exactly the elements that satisfy `P`. -/
structure Enum (p : F → E) (P : E → Prop) : Prop where
  inj : p.Injective
  mem : ∀ f, P (p f)
  surj : ∀ e, P e → ∃ f, p f = e

theorem Enum.subtype (P : E → Prop) : Enum (Subtype.val (p := P)) P :=
  ⟨Subtype.val_injective, Subtype.prop, fun e h => ⟨⟨e, h⟩, rfl⟩⟩

theorem Enum.pi {p : F → E} {P} (h : Enum p P) (ι : Type*) :
    Enum (fun (x : ι → F) i => p (x i)) fun x => ∀ i, P (x i) := by
  refine ⟨h.inj.comp_left, fun _ _ => h.mem _, fun x hx => ?_⟩
  --> x : ι → E;  hx : ∀ (i : ι), P (x i)  ⊢ ∃ f, (fun i => p (f i)) = x
  choose y hy using fun i => h.surj _ (hx i)
  --> y : ι → F;  hy : ∀ (i : ι), p (y i) = x i
  exact ⟨y, funext hy⟩

theorem Enum.sum [Fintype E] [Fintype F] {p : F → E} {P} (h : Enum p P) (g : E → ℝ) :
    ∑ f, g (p f) = ∑ e, iv (P e) * g e :=
  Fintype.sum_of_injective p h.inj _ _ (fun e he => by rw [iv_neg (mt (h.surj e) he), zero_mul])
    fun f => by rw [iv_pos (h.mem f), one_mul]

/-- The four edges of a face (oriented `+x` or `+y`) agree at its corners. -/
def Fits (src dst : E → Q) (b t l r : E) : Prop :=
  src b = src l ∧ dst b = src r ∧ src t = dst l ∧ dst t = dst r

def graphNet (src dst : E → Q) : Net E := fun b t l r => iv (Fits src dst b t l r)

theorem symNet_graph {src dst : E → Q} {rev : E → E} (hr : rev.Involutive)
    (h : ∀ e, src (rev e) = dst e) : SymNet (graphNet src dst) rev fun _ => 1 := by
  have h' (e : E) : dst (rev e) = src e := by rw [← h, hr]
  refine ⟨⟨hr, by simp⟩, fun b t l r => iv_congr ?_, fun b t l r => ?_⟩
  --> b t l r : E  ⊢ Fits src dst b t l r ↔ Fits src dst l r b t
  · simp only [Fits]; /-> ⊢ src b = src l ∧ dst b = src r ∧ src t = dst l ∧ dst t = dst r ↔ src l = src b ∧ dst l = src t ∧ src r = dst b ∧ dst r = dst t -/ grind
  --> b t l r : E  ⊢ graphNet src dst t b l r = 1 * 1 * graphNet src dst b t (rev l) (rev r)
  · simp only [graphNet, Fits, h, h', one_mul]; /-> ⊢ iv (src t = src l ∧ dst t = src r ∧ src b = dst l ∧ dst b = dst r) = iv (src b = dst l ∧ dst b = dst r ∧ src t = src l ∧ dst t = src r) -/ exact iv_congr (by tauto)

theorem exists_corners {src dst : E → Q} {h v : Fin b → Fin a → E}
    (hf : ∀ j i, Fits src dst (h j i) (h (nx j) i) (v j i) (v j (nx i))) :
    ∃ x : Fin b → Fin a → Q, ∀ j i, src (h j i) = x j i ∧ dst (h j i) = x j (nx i) ∧
      src (v j i) = x j i ∧ dst (v j i) = x (nx j) i :=
  ⟨fun j i => src (h j i), fun j i => ⟨rfl, (hf j i).2.1.trans (hf j _).1.symm, (hf j i).1.symm,
    (hf j i).2.2.1.symm⟩⟩

theorem wt_pull (p : F → E) (W : Net E) (h v : Fin b → Fin a → F) :
    wt (pull p W) h v = wt W (fun j i => p (h j i)) fun j i => p (v j i) := rfl

variable [Fintype E] [Fintype E'] [Fintype F] [Fintype Q]

theorem sum_edges_prod (g : (Fin b → Fin a → E × F) → (Fin b → Fin a → E × F) → ℝ) :
    ∑ h, ∑ v, g h v = ∑ h : Fin b → Fin a → E, ∑ v : Fin b → Fin a → E, ∑ h' : Fin b → Fin a → F,
      ∑ v' : Fin b → Fin a → F, g (fun j i => (h j i, h' j i)) fun j i => (v j i, v' j i) := by
  have (g : (Fin b → Fin a → E × F) → ℝ) : ∑ h, g h = ∑ h : Fin b → Fin a → E,
      ∑ h' : Fin b → Fin a → F, g fun j i => (h j i, h' j i) := by
    rw [← Fintype.sum_prod_type']
    --> ⊢ ∑ h, g h = ∑ x, g fun j i => (x.1 j i, x.2 j i)
    exact Fintype.sum_equiv ⟨fun h => (fun j i => (h j i).1, fun j i => (h j i).2),
      fun h j i => (h.1 j i, h.2 j i), fun _ => rfl, fun _ => rfl⟩ _ _ fun _ => rfl
  simp only [this]
  --> ⊢ (∑ h, ∑ h', ∑ h_1, ∑ h'_1, g (fun j i => (h j i, h' j i)) fun j i => (h_1 j i, h'_1 j i)) = …
  exact sum_congr rfl fun _ _ => sum_comm

theorem Enum.ZN_pull {p : F → E} {P} (hp : Enum p P) (W : Net E) (a b : ℕ) :
    ZN (pull p W) a b = ∑ h : Fin b → Fin a → E, ∑ v, wt W h v * iv (∀ j i, P (h j i) ∧ P (v j i)) := by
  have H := (hp.pi (Fin a)).pi (Fin b)
  --> H : Enum (fun x i i_1 => p (x i i_1)) fun x => ∀ (i : Fin b) (i_1 : Fin a), P (x i i_1)
  rw [ZN_eq_sum]
  --> ⊢ ∑ h, ∑ v, wt (pull p W) h v = ∑ h, ∑ v, wt W h v * iv (∀ (j : Fin b) (i : Fin a), P (h j i) ∧ P (v j i))
  refine (H.sum fun h => ∑ v : Fin b → Fin a → F, wt W h fun j i => p (v j i)).trans ?_
  --> ⊢ (∑ e, iv (∀ (i : Fin b) (i_1 : Fin a), P (e i i_1)) * ∑ v, wt W e fun j i => p (v j i)) = …
  simp only [H.sum (wt W _), Finset.mul_sum, forall_and, ← iv_mul_iv]
  --> ⊢ ∑ x, ∑ i, iv (∀ (i : Fin b) (i_1 : Fin a), P (x i i_1)) * (iv (∀ (i_1 : Fin b) (i_2 : Fin a), P (i i_1 i_2)) * wt W x i) = ∑ x, ∑ x_1, wt W x x_1 * (iv (∀ (x_2 : Fin b) (x_3 : Fin a), P (x x_2 x_3)) * iv (∀ (x : Fin b) (x_2 : Fin a), P (x_1 x x_2)))
  exact sum_congr rfl fun _ _ => sum_congr rfl fun _ _ => by ring

theorem sum_wt_graph (g : (Fin b → Fin a → Q × Q) → (Fin b → Fin a → Q × Q) → ℝ) :
    ∑ h, ∑ v, wt (graphNet Prod.fst Prod.snd) h v * g h v = ∑ x : Fin b → Fin a → Q,
      g (fun j i => (x j i, x j (nx i))) fun j i => (x j i, x (nx j) i) := by
  simp only [wt, graphNet, prod_iv]
  --> ⊢ ∑ x, ∑ x_1, iv (∀ (i : Fin b) (i_1 : Fin a), Fits Prod.fst Prod.snd (x i i_1) (x (nx i) i_1) (x_1 i i_1) (x_1 i (nx i_1))) * g x x_1 = …
  rw [← Fintype.sum_prod_type']
  --> ⊢ ∑ x, iv (∀ (i : Fin b) (i_1 : Fin a), Fits Prod.fst Prod.snd (x.1 i i_1) (x.1 (nx i) i_1) (x.2 i i_1) (x.2 i (nx i_1))) * g x.1 x.2 = …
  refine (Enum.sum (p := fun x : Fin b → Fin a → Q =>
    (fun j i => (x j i, x j (nx i)), fun j i => (x j i, x (nx j) i))) ⟨?_, ?_, ?_⟩ _).symm
  --> ⊢ Function.Injective fun x => (fun j i => (x j i, x j (nx i)), fun j i => (x j i, x (nx j) i))
  · exact fun x y h => congrArg (fun p j i => (p.1 j i).1) h
  --> ⊢ ∀ (f : Fin b → Fin a → Q) (i : Fin b) (i_1 : Fin a), Fits Prod.fst Prod.snd ((fun j i => (f j i, f j (nx i)), fun j i => (f j i, f (nx j) i)).1 i i_1) ((fun j i => (f j i, f j (nx i)), fun j i => (f j i, f (nx j) i)).1 (nx i) i_1) ((fun j i => (f j i, f j (nx i)), fun j i => (f j i, f (nx j) i)).2 i i_1) ((fun j i => (f j i, f j (nx i)), fun j i => (f j i, f (nx j) i)).2 i (nx i_1))
  · simp [Fits]
  --> ⊢ ∀ (e : (Fin b → Fin a → Q × Q) × (Fin b → Fin a → Q × Q)), (∀ (i : Fin b) (i_1 : Fin a), Fits Prod.fst Prod.snd (e.1 i i_1) (e.1 (nx i) i_1) (e.2 i i_1) (e.2 i (nx i_1))) → ∃ f, (fun j i => (f j i, f j (nx i)), fun j i => (f j i, f (nx j) i)) = e
  · intro e he
    --> e : (Fin b → Fin a → Q × Q) × (Fin b → Fin a → Q × Q)
    --> he : ∀ (i : Fin b) (i_1 : Fin a), Fits Prod.fst Prod.snd (e.1 i i_1) (e.1 (nx i) i_1) (e.2 i i_1) (e.2 i (nx i_1))
    obtain ⟨x, hx⟩ := exists_corners he
    --> x : Fin b → Fin a → Q
    --> hx : ∀ (j : Fin b) (i : Fin a), (e.1 j i).1 = x j i ∧ (e.1 j i).2 = x j (nx i) ∧ (e.2 j i).1 = x j i ∧ (e.2 j i).2 = x (nx j) i
    exact ⟨x, by ext <;> simp [hx]⟩

/-- The periodic slab of thickness `M`: edges are the pairs of disjoint independent sets of the cycle. -/
theorem ZN_slab {M : ℕ} {src dst : E → Fin M → Bool}
    (h : Enum (fun e => (src e, dst e)) fun q =>
      ∀ k, Ok (q.1 k) (q.1 (nx k)) ∧ Ok (q.2 k) (q.2 (nx k)) ∧ Ok (q.1 k) (q.2 k)) :
    ZN (graphNet src dst) = Z M := by
  ext a b
  --> a b : ℕ  ⊢ ZN (graphNet src dst) a b = Z M a b
  refine (h.ZN_pull (graphNet Prod.fst Prod.snd) a b).trans ?_
  --> ⊢ ∑ h, ∑ v, wt (graphNet Prod.fst Prod.snd) h v * iv (∀ (j : Fin b) (i : Fin a), (∀ (k : Fin M), Ok ((h j i).1 k) ((h j i).1 (nx k)) ∧ Ok ((h j i).2 k) ((h j i).2 (nx k)) ∧ Ok ((h j i).1 k) ((h j i).2 k)) ∧ ∀ (k : Fin M), Ok ((v j i).1 k) ((v j i).1 (nx k)) ∧ Ok ((v j i).2 k) ((v j i).2 (nx k)) ∧ Ok ((v j i).1 k) ((v j i).2 k)) = Z M a b
  rw [sum_wt_graph, Z_eq_sum]
  refine sum_congr rfl fun x _ => iv_congr ⟨fun h j i k => ?_, fun h j i => ?_⟩
  --> x : Fin b → Fin a → Fin M → Bool;  x✝ : x ∈ univ;  j : Fin b;  i : Fin a;  k : Fin M
  --> ⊢ Ok (x j i k) (x j i (nx k)) ∧ Ok (x j i k) (x j (nx i) k) ∧ Ok (x j i k) (x (nx j) i k)
  · exact ⟨((h j i).1 k).1, ((h j i).1 k).2.2, ((h j i).2 k).2.2⟩
  --> x : Fin b → Fin a → Fin M → Bool;  x✝ : x ∈ univ;  h : Ind3 x;  j : Fin b;  i : Fin a  ⊢ (long)
  · unfold Ind3 at h; /-> h : ∀ (k : Fin b) (j : Fin a) (i : Fin M), Ok (x k j i) (x k j (nx i)) ∧ Ok (x k j i) (x k (nx j) i) ∧ Ok (x k j i) (x (nx k) j i)  ⊢ (long) -/ simp [h]

theorem modular_Z (M : ℕ) : Modular (Z M) := ⟨Z_swap23 M, Z_spectral M⟩

/-! ### PEPS -/

structure IsPeps (w : Net E) (src dst : E → Bool) : Prop where
  ok : ∀ e, Ok (src e) (dst e)
  fits : ∀ b t l r, w b t l r ≠ 0 → Fits src dst b t l r

/-- The vector on the `a × b` torus that a PEPS tensor describes. -/
def peps (w : Net E) (src : E → Bool) (a b : ℕ) (x : Fin b → Fin a → Bool) : ℝ :=
  ∑ h, ∑ v, if x = fun j i => src (h j i) then wt w h v else 0

theorem sum_peps (w : Net E) (src : E → Bool) (f : (Fin b → Fin a → Bool) → ℝ) :
    ∑ x, f x * peps w src a b x = ∑ h, ∑ v, (f fun j i => src (h j i)) * wt w h v := by
  simp only [peps, Finset.mul_sum]
  --> ⊢ (∑ x, ∑ x_1, ∑ i, f x * if x = fun j i => src (x_1 j i) then wt w x_1 i else 0) = …
  rw [← sum_comm_cycle]
  --> ⊢ (∑ x, ∑ y, ∑ z, f z * if z = fun j i => src (x j i) then wt w x y else 0) = …
  simp

variable {w : Net E} {src dst : E → Bool} {w' : Net E'} {src' dst' : E' → Bool} {p : F → E} {p' : F → E'}

theorem IsPeps.ind (hw : IsPeps w src dst) {x} (h0 : peps w src a b x ≠ 0) : Ind2 x := by
  obtain ⟨h, -, h1⟩ := exists_ne_zero_of_sum_ne_zero h0
  --> h : Fin b → Fin a → E;  h1 : (∑ v, if x = fun j i => src (h j i) then wt w h v else 0) ≠ 0
  obtain ⟨v, -, h2⟩ := exists_ne_zero_of_sum_ne_zero h1
  --> v : Fin b → Fin a → E;  h2 : (if x = fun j i => src (h j i) then wt w h v else 0) ≠ 0
  obtain ⟨rfl, h3⟩ := ite_ne_right_iff.1 h2
  --> h3 : wt w h v ≠ 0;  h0 : (peps w src a b fun j i => src (h j i)) ≠ 0
  --> h1 : (∑ v, if (fun j i => src (h j i)) = fun j i => src (h j i) then wt w h v else 0) ≠ 0
  --> h2 : (if (fun j i => src (h j i)) = fun j i => src (h j i) then wt w h v else 0) ≠ 0
  --> ⊢ Ind2 fun j i => src (h j i)
  obtain ⟨x, hx⟩ := exists_corners fun j i => hw.fits _ _ _ _ (ne_zero_of_wt h3 j i)
  --> hx : ∀ (j : Fin b) (i : Fin a), src (h j i) = x j i ∧ dst (h j i) = x j (nx i) ∧ src (v j i) = x j i ∧ dst (v j i) = x (nx j) i
  exact fun j i => by simpa only [hx] using And.intro (hw.ok (h j i)) (hw.ok (v j i))

/-- Two PEPS with corner variables in `Q` between them, and any constraint `P` on the edges. -/
theorem ZN_sandwich (hw : IsPeps w src dst) (hw' : IsPeps w' src' dst') {ms md : F → Q}
    (P : Bool → Bool → Bool → Bool → Q × Q → Prop)
    (hp : Enum (fun f => (p f, p' f, ms f, md f)) fun e =>
      P (src e.1) (dst e.1) (src' e.2.1) (dst' e.2.1) e.2.2) (a b : ℕ) :
    ZN (pull p w * pull p' w' * graphNet ms md) a b = ∑ x, (∑ x', (∑ y : Fin b → Fin a → Q, iv (∀ j i,
      P (x j i) (x j (nx i)) (x' j i) (x' j (nx i)) (y j i, y j (nx i)) ∧
      P (x j i) (x (nx j) i) (x' j i) (x' (nx j) i) (y j i, y (nx j) i))) *
        peps w' src' a b x') * peps w src a b x := by
  have e : pull p w * pull p' w' * graphNet ms md = pull (fun f => (p f, p' f, ms f, md f))
      (pull (·.1) w * pull (·.2.1) w' * pull (·.2.2) (graphNet Prod.fst Prod.snd)) := by
    ext; /-> x✝³ x✝² x✝¹ x✝ : F  ⊢ (pull p w * pull p' w' * graphNet ms md) x✝³ x✝² x✝¹ x✝ = pull (fun f => (p f, p' f, ms f, md f)) … x✝³ x✝² x✝¹ x✝ -/ simp only [pull, Pi.mul_apply, graphNet, Fits]
  rw [e, hp.ZN_pull, sum_peps, sum_edges_prod]
  refine sum_congr rfl fun h _ => sum_congr rfl fun v _ => ?_
  --> h : Fin b → Fin a → E;  x✝¹ : h ∈ univ;  v : Fin b → Fin a → E;  x✝ : v ∈ univ  ⊢ (long)
  rw [sum_peps, sum_edges_prod, Finset.sum_mul]
  refine sum_congr rfl fun h' _ => ?_
  --> h' : Fin b → Fin a → E';  x✝ : h' ∈ univ  ⊢ (long)
  rw [Finset.sum_mul]
  refine sum_congr rfl fun v' _ => ?_
  --> v' : Fin b → Fin a → E';  x✝ : v' ∈ univ  ⊢ (long)
  simp only [wt_mul, wt_pull, mul_assoc, ← Finset.mul_sum, sum_wt_graph]
  by_cases h0 : wt w h v = 0
  --> h0 : wt w h v = 0  ⊢ (long)
  · simp [h0]
  --> h0 : ¬wt w h v = 0  ⊢ (long)
  by_cases h0' : wt w' h' v' = 0
  --> h0' : wt w' h' v' = 0  ⊢ (long)
  · simp [h0']
  --> h0' : ¬wt w' h' v' = 0  ⊢ (long)
  obtain ⟨x, hx⟩ := exists_corners fun j i => hw.fits _ _ _ _ (ne_zero_of_wt h0 j i)
  --> x : Fin b → Fin a → Bool
  --> hx : ∀ (j : Fin b) (i : Fin a), src (h j i) = x j i ∧ dst (h j i) = x j (nx i) ∧ src (v j i) = x j i ∧ dst (v j i) = x (nx j) i
  --> ⊢ (long)
  obtain ⟨x', hx'⟩ := exists_corners fun j i => hw'.fits _ _ _ _ (ne_zero_of_wt h0' j i)
  --> x' : Fin b → Fin a → Bool
  --> hx' : ∀ (j : Fin b) (i : Fin a), src' (h' j i) = x' j i ∧ dst' (h' j i) = x' j (nx i) ∧ src' (v' j i) = x' j i ∧ dst' (v' j i) = x' (nx j) i
  --> ⊢ (long)
  simp only [hx, hx']
  ring

theorem ZN_pair (hw : IsPeps w src dst) (hw' : IsPeps w' src' dst') (C : Bool → Bool → Prop)
    (hp : Enum (fun f => (p f, p' f)) fun e => C (src e.1) (src' e.2) ∧ C (dst e.1) (dst' e.2))
    (a b : ℕ) : ZN (pull p w * pull p' w') a b =
      peps w src a b ⬝ᵥ act (fun x x' => iv (∀ j i, C (x j i) (x' j i))) (peps w' src' a b) := by
  have h1 : graphNet (fun _ : F => ()) (fun _ => ()) = 1 := by ext; /-> x✝³ x✝² x✝¹ x✝ : F  ⊢ graphNet (fun x => ()) (fun x => ()) x✝³ x✝² x✝¹ x✝ = 1 x✝³ x✝² x✝¹ x✝ -/ simp [graphNet, Fits]
  --> h1 : (graphNet (fun x => ()) fun x => ()) = 1
  have := ZN_sandwich (p := p) (p' := p') (ms := fun _ => ()) (md := fun _ => ()) hw hw'
    (fun s d s' d' _ => C s s' ∧ C d d') ⟨fun _ _ h => hp.inj (by simpa using h), hp.mem,
      fun e he => by simpa [Prod.ext_iff] using hp.surj (e.1, e.2.1) he⟩ a b
  --> this : ZN (pull p w * pull p' w' * graphNet (fun x => ()) fun x => ()) a b = ∑ x, (∑ x', (∑ y, iv (∀ (j : Fin b) (i : Fin a), (C (x j i) (x' j i) ∧ C (x j (nx i)) (x' j (nx i))) ∧ C (x j i) (x' j i) ∧ C (x (nx j) i) (x' (nx j) i))) * peps w' src' a b x') * peps w src a b x
  rw [h1, mul_one] at this
  --> this : ZN (pull p w * pull p' w') a b = …
  rw [this, dotProduct_comm]
  --> ⊢ ∑ x, (∑ x', (∑ y, iv (∀ (j : Fin b) (i : Fin a), (C (x j i) (x' j i) ∧ C (x j (nx i)) (x' j (nx i))) ∧ C (x j i) (x' j i) ∧ C (x (nx j) i) (x' (nx j) i))) * peps w' src' a b x') * peps w src a b x = … ⬝ᵥ peps w src a b
  simp only [dotProduct, act, Fintype.sum_unique (ι := Fin b → Fin a → Unit)]
  --> ⊢ ∑ x, (∑ x_1, iv (∀ (j : Fin b) (i : Fin a), (C (x j i) (x_1 j i) ∧ C (x j (nx i)) (x_1 j (nx i))) ∧ C (x j i) (x_1 j i) ∧ C (x (nx j) i) (x_1 (nx j) i)) * peps w' src' a b x_1) * peps w src a b x = ∑ x, (∑ x_1, iv (∀ (j : Fin b) (i : Fin a), C (x j i) (x_1 j i)) * peps w' src' a b x_1) * peps w src a b x
  congr! 5
  --> x✝¹ : Fin b → Fin a → Bool;  a✝¹ : x✝¹ ∈ univ;  x✝ : Fin b → Fin a → Bool;  a✝ : x✝ ∈ univ
  --> ⊢ (∀ (j : Fin b) (i : Fin a), (C (x✝¹ j i) (x✝ j i) ∧ C (x✝¹ j (nx i)) (x✝ j (nx i))) ∧ C (x✝¹ j i) (x✝ j i) ∧ C (x✝¹ (nx j) i) (x✝ (nx j) i)) ↔ ∀ (j : Fin b) (i : Fin a), C (x✝¹ j i) (x✝ j i)
  exact ⟨fun h j i => (h j i).1.1, fun h => by simp [h]⟩

/-- `N₀`. -/
theorem peps_dot0 (hw : IsPeps w src dst) (hw' : IsPeps w' src' dst')
    (hp : Enum (fun f => (p f, p' f)) fun e => src e.1 = src' e.2 ∧ dst e.1 = dst' e.2) (a b : ℕ) :
    peps w src a b ⬝ᵥ peps w' src' a b = ZN (pull p w * pull p' w') a b := by
  rw [ZN_pair hw hw' Eq hp]
  --> ⊢ peps w src a b ⬝ᵥ peps w' src' a b = peps w src a b ⬝ᵥ act (fun x x' => iv (∀ (j : Fin b) (i : Fin a), x j i = x' j i)) (peps w' src' a b)
  congr; ext x
  --> x : Fin b → Fin a → Bool
  --> ⊢ peps w' src' a b x = act (fun x x' => iv (∀ (j : Fin b) (i : Fin a), x j i = x' j i)) (peps w' src' a b) x
  simp [act, ← funext_iff, iv_eq]

/-- `N₁`. -/
theorem peps_dot1 (hw : IsPeps w src dst) (hw' : IsPeps w' src' dst')
    (hp : Enum (fun f => (p f, p' f)) fun e => Ok (src e.1) (src' e.2) ∧ Ok (dst e.1) (dst' e.2))
    (a b : ℕ) :
    peps w src a b ⬝ᵥ act (TM a b) (peps w' src' a b) = ZN (pull p w * pull p' w') a b := by
  rw [ZN_pair hw hw' Ok hp]
  --> ⊢ … = peps w src a b ⬝ᵥ act (fun x x' => iv (∀ (j : Fin b) (i : Fin a), Ok (x j i) (x' j i))) (peps w' src' a b)
  refine sum_congr rfl fun x _ => mul_eq_mul_left_iff.2 (or_iff_not_imp_right.2 fun h => ?_)
  --> x : Fin b → Fin a → Bool;  x✝ : x ∈ univ;  h : ¬peps w src a b x = 0
  --> ⊢ act (TM a b) (peps w' src' a b) x = act … (peps w' src' a b) x
  refine sum_congr rfl fun x' _ => mul_eq_mul_right_iff.2 (or_iff_not_imp_right.2 fun h' => ?_)
  --> x' : Fin b → Fin a → Bool;  x✝ : x' ∈ univ;  h' : ¬peps w' src' a b x' = 0
  --> ⊢ TM a b x x' = (fun x x' => iv (∀ (j : Fin b) (i : Fin a), Ok (x j i) (x' j i))) x x'
  simp [TM, hw.ind h, hw'.ind h']

/-- `N₂`; `ms`, `md` are the spins of the middle layer at the two ends of an edge. -/
theorem peps_dot2 (hw : IsPeps w src dst) (hw' : IsPeps w' src' dst') {ms md : F → Bool}
    (hp : Enum (fun f => (p f, p' f, ms f, md f)) fun (e, e', s, d) =>
      Ok s d ∧ Ok s (src e) ∧ Ok d (dst e) ∧ Ok s (src' e') ∧ Ok d (dst' e')) (a b : ℕ) :
    act (TM a b) (peps w src a b) ⬝ᵥ act (TM a b) (peps w' src' a b) =
      ZN (pull p w * pull p' w' * graphNet ms md) a b := by
  rw [ZN_sandwich hw hw' (fun s d s' d' m => Ok m.1 m.2 ∧ Ok m.1 s ∧ Ok m.2 d ∧ Ok m.1 s' ∧ Ok m.2 d') hp]
  simp only [dotProduct, act, Finset.sum_mul_sum]
  simp only [Finset.sum_mul]
  rw [← sum_comm_cycle]
  refine sum_congr rfl fun x _ => sum_congr rfl fun x' _ => sum_congr rfl fun y _ => ?_
  --> x : Fin b → Fin a → Bool;  x✝² : x ∈ univ;  x' : Fin b → Fin a → Bool;  x✝¹ : x' ∈ univ
  --> y : Fin b → Fin a → Bool;  x✝ : y ∈ univ
  --> ⊢ TM a b y x * peps w src a b x * (TM a b y x' * peps w' src' a b x') = iv (∀ (j : Fin b) (i : Fin a), (Ok (y j i) (y j (nx i)) ∧ Ok (y j i) (x j i) ∧ Ok (y j (nx i)) (x j (nx i)) ∧ Ok (y j i) (x' j i) ∧ Ok (y j (nx i)) (x' j (nx i))) ∧ Ok (y j i) (y (nx j) i) ∧ Ok (y j i) (x j i) ∧ Ok (y (nx j) i) (x (nx j) i) ∧ Ok (y j i) (x' j i) ∧ Ok (y (nx j) i) (x' (nx j) i)) * peps w' src' a b x' * peps w src a b x
  by_cases h : peps w src a b x = 0
  --> h : peps w src a b x = 0
  · simp [h]
  --> h : ¬peps w src a b x = 0
  by_cases h' : peps w' src' a b x' = 0
  --> h' : peps w' src' a b x' = 0
  · simp [h']
  --> h' : ¬peps w' src' a b x' = 0
  rw [mul_mul_mul_comm, ← mul_assoc, mul_right_comm, TM, TM, iv_mul_iv]
  --> ⊢ iv ((Ind2 y ∧ Ind2 x ∧ ∀ (j : Fin b) (i : Fin a), Ok (y j i) (x j i)) ∧ Ind2 y ∧ Ind2 x' ∧ ∀ (j : Fin b) (i : Fin a), Ok (y j i) (x' j i)) * peps w' src' a b x' * peps w src a b x = …
  congr 3
  --> ⊢ … = ∀ (j : Fin b) (i : Fin a), …
  simp only [hw.ind h, hw'.ind h', true_and, eq_iff_iff]
  --> ⊢ ((Ind2 y ∧ …) ∧ Ind2 y ∧ …) ↔ …
  unfold Ind2
  --> ⊢ (((∀ (j : Fin b) (i : Fin a), Ok (y j i) (y j (nx i)) ∧ Ok (y j i) (y (nx j) i)) ∧ …) ∧ (∀ (j : Fin b) (i : Fin a), Ok (y j i) (y j (nx i)) ∧ Ok (y j i) (y (nx j) i)) ∧ …) ↔ …
  constructor <;> intro h <;> simp [h]

/-! ### The lower bound -/

/-- `zk = ZN Nk` for a PEPS, and `yk = tr Ek` for a boundary MPS of `N₁`. -/
theorem lower_of_moms {z0 z1 : ℕ → ℕ → ℝ} {z2 y0 y1 y2 : ℕ → ℝ}
    (h3 : ∀ a, Mom (Z a a) (z0 a a) (z1 a a) (z2 a)) (hz : Modular z0)
    (h2 : ∀ a, Mom (z1 a) (y0 a) (y1 a) (y2 a)) (hy0 : Spectral y0) (hy1 : Spectral y1)
    {m : ℕ} (hm : Even m) (h0 : 0 < m) {f0 e0 e1 l : ℝ} (hf0 : rad (z0 m) ≤ Real.exp (m * f0))
    (he0 : rad y0 ≤ Real.exp e0) (he1 : Real.exp e1 ≤ rad y1) (hl : l ≤ e1 - e0 - f0) : Lower l := by
  have key {z : ℕ → ℝ} {f : ℝ} (h : Spectral z) (hf : rad z ≤ Real.exp f) :
      ∃ C, ∀ c : ℕ, 0 < c → z c ≤ Real.exp (C + c * f) := by
    obtain ⟨C, h1, hC⟩ := h.exists_le
    --> C : ℝ;  h1 : 1 ≤ C;  hC : ∀ (c : ℕ), 0 < c → z c ≤ C * rad z ^ c
    refine ⟨Real.log C, fun c hc => (hC c hc).trans ?_⟩
    --> c : ℕ;  hc : 0 < c  ⊢ C * rad z ^ c ≤ Real.exp (Real.log C + ↑c * f)
    rw [Real.exp_add, Real.exp_log (by linarith), Real.exp_nat_mul]
    --> ⊢ C * rad z ^ c ≤ C * Real.exp f ^ c
    gcongr; /-> ⊢ 0 ≤ rad z -/ exact rad_nonneg z
  have ray {z : ℕ → ℝ} {g0 g1 g2 u l : ℝ} (h : Mom z g0 g1 g2) (hu : g0 ≤ Real.exp u)
      (hl : Real.exp l ≤ g1) : Real.exp (l - u) ≤ rad z := by
    rw [Real.exp_sub, div_le_iff₀ (Real.exp_pos _)]
    --> ⊢ Real.exp l ≤ rad z * Real.exp u
    exact hl.trans (h.g1_le.trans (mul_le_mul (top_le_rad z) hu h.g0_nonneg (rad_nonneg z)))
  obtain ⟨C, hC⟩ := key hy0 he0
  --> C : ℝ;  hC : ∀ (c : ℕ), 0 < c → y0 c ≤ Real.exp (C + ↑c * e0)
  obtain ⟨D, hD⟩ := key (hz.spectral m) hf0
  --> D : ℝ;  hD : ∀ (c : ℕ), 0 < c → z0 m c ≤ Real.exp (D + ↑c * (↑m * f0))
  refine hl.trans (lower_of_rad (C + D / m) m fun a ha hma => ?_)
  --> a : ℕ;  ha : Even a;  hma : m < a
  --> ⊢ Real.exp ((e1 - e0 - f0) * ↑a ^ 2 - (C + D / ↑m) * ↑a) ≤ rad (Z a a)
  have ha0 : 0 < a := by omega
  have pw {z : ℕ → ℝ} {l : ℝ} (h : Spectral z) (hl : Real.exp l ≤ rad z) : Real.exp (a * l) ≤ z a := by
    rw [Real.exp_nat_mul]
    --> ⊢ Real.exp l ^ a ≤ z a
    exact (pow_le_pow_left₀ (Real.exp_nonneg _) hl a).trans (h.rad_pow_le ha ha0)
  have hu : z0 a a ≤ Real.exp (a * (D / m + a * f0)) := by
    refine le_of_pow_le_pow_left₀ h0.ne' (Real.exp_nonneg _) ?_
    --> ⊢ z0 a a ^ m ≤ Real.exp (↑a * (D / ↑m + ↑a * f0)) ^ m
    refine ((hz.spectral a).pow_le_pow hm h0 hma.le).trans ?_
    --> ⊢ z0 a m ^ a ≤ Real.exp (↑a * (D / ↑m + ↑a * f0)) ^ m
    rw [hz.comm]
    --> ⊢ z0 m a ^ a ≤ Real.exp (↑a * (D / ↑m + ↑a * f0)) ^ m
    refine (pow_le_pow_left₀ ((hz.spectral m).nonneg ha ha0) (hD a ha0) a).trans_eq ?_
    --> ⊢ Real.exp (D + ↑a * (↑m * f0)) ^ a = Real.exp (↑a * (D / ↑m + ↑a * f0)) ^ m
    rw [← Real.exp_nat_mul, ← Real.exp_nat_mul]
    --> ⊢ Real.exp (↑a * (D + ↑a * (↑m * f0))) = Real.exp (↑m * (↑a * (D / ↑m + ↑a * f0)))
    congr 1; /-> ⊢ ↑a * (D + ↑a * (↑m * f0)) = ↑m * (↑a * (D / ↑m + ↑a * f0)) -/ field_simp
  refine le_of_eq_of_le ?_ (ray (h3 a) hu (pw (h2 a).spectral (ray (h2 a) (hC a ha0) (pw hy1 he1))))
  --> ⊢ … = Real.exp (↑a * (↑a * e1 - (C + ↑a * e0)) - ↑a * (D / ↑m + ↑a * f0))
  congr 1; /-> ⊢ (e1 - e0 - f0) * ↑a ^ 2 - (C + D / ↑m) * ↑a = ↑a * (↑a * e1 - (C + ↑a * e0)) - ↑a * (D / ↑m + ↑a * f0) -/ ring

end
end HC

end

section -- HC.Irf


/-! Interaction-round-a-face models: the arguments of `W : Net Q` are now the corners `bl br tl tr`. -/

namespace HC
open Finset
noncomputable section

variable {Q H H' I I' F : Type*} {a b k : ℕ}

structure SymFace (W : Net Q) : Prop where
  diag : ∀ p q r s, W p q r s = W p r q s
  mirror : ∀ p q r s, W p q r s = W r s p q

theorem SymFace.mirror' {W : Net Q} (h : SymFace W) (p q r s : Q) : W p q r s = W q p s r := by
  rw [h.diag, h.mirror, h.diag]

theorem SymFace.rot {W : Net Q} (h : SymFace W) (p q r s : Q) : W p q r s = W s r q p := by
  rw [h.mirror, h.mirror']

def irfRow (W : Net Q) (a : ℕ) (x y : Fin a → Q) : ℝ := ∏ i, W (x i) (x (nx i)) (y i) (y (nx i))

def wtI (W : Net Q) (x : Fin b → Fin a → Q) : ℝ := ∏ j, irfRow W a (x j) (x (nx j))

/-- The indicator that `R` holds along the four sides. -/
def sides (R : Q → Q → Prop) : Net Q := fun p q r s => iv (R p q ∧ R r s ∧ R p r ∧ R q s)

theorem wtI_mul (W W' : Net Q) (x : Fin b → Fin a → Q) : wtI (W * W') x = wtI W x * wtI W' x := by
  simp only [wtI, irfRow, Pi.mul_apply, prod_mul_distrib]

theorem wtI_pull (p : F → Q) (W : Net Q) (x : Fin b → Fin a → F) :
    wtI (pull p W) x = wtI W fun j i => p (x j i) := rfl

theorem wtI_sides (R : Q → Q → Prop) (x : Fin b → Fin a → Q) :
    wtI (sides R) x = iv (∀ j i, R (x j i) (x j (nx i)) ∧ R (x j i) (x (nx j) i)) := by
  simp only [wtI, irfRow, sides, prod_iv]
  --> ⊢ iv (∀ (i : Fin b) (i_1 : Fin a), R (x i i_1) (x i (nx i_1)) ∧ R (x (nx i) i_1) (x (nx i) (nx i_1)) ∧ R (x i i_1) (x (nx i) i_1) ∧ R (x i (nx i_1)) (x (nx i) (nx i_1))) = …
  exact iv_congr (by constructor <;> intro h <;> simp [h])

theorem SymFace.row_symm {W : Net Q} (h : SymFace W) (a : ℕ) (x y) :
    irfRow W a x y = irfRow W a y x := prod_congr rfl fun _ _ => h.mirror ..

variable [Fintype Q] [Fintype H] [Fintype H'] [Fintype I] [Fintype I'] [Fintype F]

/-- `ZI W a b` is the partition function on the `a × b` torus. -/
def ZI (W : Net Q) (a : ℕ) : ℕ → ℝ := tr (irfRow W a)

theorem ZI_eq_sum (W : Net Q) (a b : ℕ) : ZI W a b = ∑ x : Fin b → Fin a → Q, wtI W x := rfl

theorem ZI_smul (t : ℝ) (W : Net Q) (a b : ℕ) : ZI (t • W) a b = t ^ (a * b) * ZI W a b := by
  simp [ZI_eq_sum, wtI, irfRow, prod_mul_distrib, Finset.mul_sum, pow_mul]

theorem SymFace.modular {W : Net Q} (h : SymFace W) : Modular (ZI W) := by
  refine ⟨fun a b => ?_, fun a => spectral_tr (h.row_symm a)⟩
  --> a b : ℕ  ⊢ ZI W a b = ZI W b a
  simp only [ZI_eq_sum, wtI, irfRow]
  --> ⊢ ∑ x, ∏ j, ∏ i, W (x j i) (x j (nx i)) (x (nx j) i) (x (nx j) (nx i)) = ∑ x, ∏ j, ∏ i, W (x j i) (x j (nx i)) (x (nx j) i) (x (nx j) (nx i))
  exact Fintype.sum_equiv (Equiv.piComm _) _ _ fun _ =>
    prod_comm.trans (prod_congr rfl fun _ _ => prod_congr rfl fun _ _ => h.diag ..)

theorem Enum.ZI_pull {p : F → Q} {P} (hp : Enum p P) (W : Net Q) (a b : ℕ) :
    ZI (pull p W) a b = ∑ x : Fin b → Fin a → Q, iv (∀ j i, P (x j i)) * wtI W x :=
  ((hp.pi (Fin a)).pi (Fin b)).sum (wtI W)

def Disj (u v : Fin k → Bool) : Prop := ∀ l, Ok (u l) (v l)

theorem ZI_slab {col : Q → Fin k → Bool} (h : Enum col fun u => ∀ l, Ok (u l) (u (nx l))) :
    ZI (pull col (sides Disj)) = Z k := by
  ext a b
  --> a b : ℕ  ⊢ ZI (pull col (sides Disj)) a b = Z k a b
  simp only [h.ZI_pull, Z_eq_sum, wtI_sides, iv_mul_iv, Ind3, Disj, forall_and]

/-! ### Vectors with hidden variables -/

def pushF (f : I → F) (g : I → ℝ) (x : F) : ℝ := ∑ i, iv (x = f i) * g i

theorem sum_pushF (f : I → F) (g : I → ℝ) (v : F → ℝ) :
    ∑ x, v x * pushF f g x = ∑ i, v (f i) * g i := by
  classical
  simp only [pushF, Finset.mul_sum]
  --> ⊢ ∑ x, ∑ i, v x * (iv (x = f i) * g i) = ∑ i, v (f i) * g i
  rw [sum_comm]
  --> ⊢ ∑ y, ∑ x, v x * (iv (x = f y) * g y) = ∑ i, v (f i) * g i
  simp [iv_eq]

theorem dot_iterate (S : F → F → ℝ) (k : ℕ) (u v : F → ℝ) : u ⬝ᵥ (act S)^[k] v =
    ∑ x : Fin (k + 1) → F, u (x 0) * v (x (Fin.last k)) * ∏ l : Fin k, S (x l.castSucc) (x l.succ) := by
  induction k generalizing u with
  --> ⊢ u ⬝ᵥ (act S)^[0] v = ∑ x, u (x 0) * v (x (Fin.last 0)) * ∏ l, S (x l.castSucc) (x l.succ)
  | zero => rw [sum_fin_succ_pi]; /-> ⊢ u ⬝ᵥ (act S)^[0] v = ∑ x, ∑ v_1, u (Fin.cons x v_1 0) * v (Fin.cons x v_1 (Fin.last 0)) * ∏ l, S (Fin.cons x v_1 l.castSucc) (Fin.cons x v_1 l.succ) -/ simp [dotProduct]
  | succ k ih =>
    --> ih : ∀ (u : F → ℝ), u ⬝ᵥ (act S)^[k] v = ∑ x, u (x 0) * v (x (Fin.last k)) * ∏ l, S (x l.castSucc) (x l.succ)
    --> ⊢ u ⬝ᵥ (act S)^[k + 1] v = ∑ x, u (x 0) * v (x (Fin.last (k + 1))) * ∏ l, S (x l.castSucc) (x l.succ)
    rw [Function.iterate_succ_apply', sum_fin_succ_pi]
    --> ⊢ u ⬝ᵥ act S ((act S)^[k] v) = ∑ x, ∑ v_1, u (Fin.cons x v_1 0) * v (Fin.cons x v_1 (Fin.last (k + 1))) * ∏ l, S (Fin.cons x v_1 l.castSucc) (Fin.cons x v_1 l.succ)
    refine sum_congr rfl fun x _ => (congrArg _ (ih (S x))).trans ?_
    --> x : F;  x✝ : x ∈ univ
    --> ⊢ u x * ∑ x_1, S x (x_1 0) * v (x_1 (Fin.last k)) * ∏ l, S (x_1 l.castSucc) (x_1 l.succ) = …
    rw [Finset.mul_sum]
    --> ⊢ ∑ i, u x * (S x (i 0) * v (i (Fin.last k)) * ∏ l, S (i l.castSucc) (i l.succ)) = …
    refine sum_congr rfl fun y _ => ?_
    --> y : Fin (k + 1) → F;  x✝ : y ∈ univ
    --> ⊢ u x * (S x (y 0) * v (y (Fin.last k)) * ∏ l, S (y l.castSucc) (y l.succ)) = u (Fin.cons x y 0) * v (Fin.cons x y (Fin.last (k + 1))) * ∏ l, S (Fin.cons x y l.castSucc) (Fin.cons x y l.succ)
    simp [Fin.prod_univ_succ]; /-> ⊢ … = u x * v (y (Fin.last k)) * (S x (y 0) * ∏ l, S (y l.castSucc) (y l.succ)) -/ ring

/-- `g k = ⟨v, S ^ k v⟩` for all `k`, for some vector `v` and a symmetric `S` with traces `z`. -/
def Moms (z g : ℕ → ℝ) : Prop :=
  ∃ (n : ℕ) (e w : Fin n → ℝ), HasSpec z e ∧ (∀ x, 0 ≤ w x) ∧ ∀ k, g k = ∑ x, e x ^ k * w x

theorem moms_tr {S : F → F → ℝ} (hS : ∀ x y, S x y = S y x) (v : F → ℝ) :
    Moms (tr S) fun k => v ⬝ᵥ (act S)^[k] v := by
  classical
  obtain ⟨n, e, f, h, hf⟩ := exists_coeffs (.of S) hS
  --> n : ℕ;  e : Fin n → ℝ;  f : (F → ℝ) → Fin n → ℝ;  h : HasSpec (tr (Matrix.of S)) e
  --> hf : ∀ (k : ℕ) (u v : F → ℝ), u ⬝ᵥ (Matrix.of S ^ k).mulVec v = ∑ i, e i ^ k * (f u i * f v i)
  refine ⟨n, e, _, h, fun x => mul_self_nonneg (f v x), fun k => .trans (congrArg _ ?_) (hf k v v)⟩
  --> k : ℕ  ⊢ (act S)^[k] v = (Matrix.of S ^ k).mulVec v
  induction k with
  --> ⊢ (act S)^[0] v = (Matrix.of S ^ 0).mulVec v
  | zero => simp
  --> ih : (act S)^[k] v = (Matrix.of S ^ k).mulVec v
  --> ⊢ (act S)^[k + 1] v = (Matrix.of S ^ (k + 1)).mulVec v
  | succ k ih => rw [Function.iterate_succ_apply', ih, pow_succ', ← Matrix.mulVec_mulVec]; /-> ⊢ act S ((Matrix.of S ^ k).mulVec v) = (Matrix.of S).mulVec ((Matrix.of S ^ k).mulVec v) -/ rfl

theorem Moms.mom {z g : ℕ → ℝ} (h : Moms z g) (hk : Even k) : Mom z (g k) (g (k + 1)) (g (k + 2)) := by
  obtain ⟨n, e, w, h, hw, hg⟩ := h
  --> n : ℕ;  e w : Fin n → ℝ;  h : HasSpec z e;  hw : ∀ (x : Fin n), 0 ≤ w x
  --> hg : ∀ (k : ℕ), g k = ∑ x, e x ^ k * w x
  refine ⟨n, e, _, h, fun x => mul_nonneg (hk.pow_nonneg (e x)) (hw x), ?_, ?_, ?_⟩ <;>
    exact (hg _).trans (sum_congr rfl fun _ _ => by ring)

/-- The trial state with hidden corner variables `h`, whose physical spin is `ph h`. -/
def irfPeps (w : Net H) (ph : H → Bool) (a b : ℕ) (x : Fin b → Fin a → Bool) : ℝ :=
  iv (Ind2 x) * pushF (fun h j i => ph (h j i)) (wtI w) x

theorem dot_iterate_comm {S : F → F → ℝ} (hS : ∀ x y, S x y = S y x) (k : ℕ) (u v : F → ℝ) :
    u ⬝ᵥ (act S)^[k] v = v ⬝ᵥ (act S)^[k] u := by
  induction k generalizing v with
  --> ⊢ u ⬝ᵥ (act S)^[0] v = v ⬝ᵥ (act S)^[0] u
  | zero => exact dotProduct_comm ..
  --> ih : ∀ (v : F → ℝ), u ⬝ᵥ (act S)^[k] v = v ⬝ᵥ (act S)^[k] u
  --> ⊢ u ⬝ᵥ (act S)^[k + 1] v = v ⬝ᵥ (act S)^[k + 1] u
  | succ k ih => rw [Function.iterate_succ_apply, ih, act_dot hS, Function.iterate_succ_apply']

theorem moms_comb {S : F → F → ℝ} (hS : ∀ x y, S x y = S y x) {ι : Type*} (s : Finset ι) (c : ι → ℝ)
    (v : ι → F → ℝ) : Moms (tr S) fun k => ∑ i ∈ s, ∑ j ∈ s, c i * c j * (v i ⬝ᵥ (act S)^[k] (v j)) := by
  convert moms_tr hS fun x => ∑ i ∈ s, c i * v i x using 2
  --> x✝ : ℕ
  --> ⊢ ∑ i ∈ s, ∑ j ∈ s, c i * c j * v i ⬝ᵥ (act S)^[x✝] (v j) = (fun x => ∑ i ∈ s, c i * v i x) ⬝ᵥ (act S)^[x✝] fun x => ∑ i ∈ s, c i * v i x
  simp only [dot_iterate, Finset.sum_mul_sum]
  --> ⊢ ∑ x ∈ s, ∑ x_1 ∈ s, c x * c x_1 * ∑ x_2, v x (x_2 0) * v x_1 (x_2 (Fin.last x✝)) * ∏ l, S (x_2 l.castSucc) (x_2 l.succ) = ∑ x, (∑ i ∈ s, ∑ j ∈ s, c i * v i (x 0) * (c j * v j (x (Fin.last x✝)))) * ∏ l, S (x l.castSucc) (x l.succ)
  simp only [Finset.mul_sum, Finset.sum_mul]
  --> ⊢ ∑ x ∈ s, ∑ x_1 ∈ s, ∑ i, c x * c x_1 * (v x (i 0) * v x_1 (i (Fin.last x✝)) * ∏ l, S (i l.castSucc) (i l.succ)) = ∑ x, ∑ x_1 ∈ s, ∑ i ∈ s, c x_1 * v x_1 (x 0) * (c i * v i (x (Fin.last x✝))) * ∏ l, S (x l.castSucc) (x l.succ)
  rw [sum_comm_cycle]
  --> ⊢ ∑ z, ∑ x ∈ s, ∑ y ∈ s, c x * c y * (v x (z 0) * v y (z (Fin.last x✝)) * ∏ l, S (z l.castSucc) (z l.succ)) = …
  iterate 3 refine sum_congr rfl fun _ _ => ?_
  --> x✝⁵ : Fin (x✝⁶ + 1) → F;  x✝⁴ : x✝⁵ ∈ univ;  x✝³ : ι;  x✝² : x✝³ ∈ s;  x✝¹ : ι;  x✝ : x✝¹ ∈ s
  --> ⊢ c x✝³ * c x✝¹ * (v x✝³ (x✝⁵ 0) * v x✝¹ (x✝⁵ (Fin.last x✝⁶)) * ∏ l, S (x✝⁵ l.castSucc) (x✝⁵ l.succ)) = c x✝³ * v x✝³ (x✝⁵ 0) * (c x✝¹ * v x✝¹ (x✝⁵ (Fin.last x✝⁶))) * ∏ l, S (x✝⁵ l.castSucc) (x✝⁵ l.succ)
  ring

theorem sum_grid_prod (g : (Fin b → Fin a → H × F) → ℝ) :
    ∑ x, g x = ∑ x : Fin b → Fin a → H, ∑ y : Fin b → Fin a → F, g fun j i => (x j i, y j i) := by
  rw [← Fintype.sum_prod_type']
  --> ⊢ ∑ x, g x = ∑ x, g fun j i => (x.1 j i, x.2 j i)
  exact Fintype.sum_equiv ⟨fun h => (fun j i => (h j i).1, fun j i => (h j i).2),
    fun h j i => (h.1 j i, h.2 j i), fun _ => rfl, fun _ => rfl⟩ _ _ fun _ => rfl

/-- The net `N_k`: a corner state is a column of `k + 1` spins and a hidden variable at each end. -/
theorem ZI_stack (w : Net H) (w' : Net H') {ph : H → Bool} {ph' : H' → Bool}
    {p : Q → (Fin (k + 1) → Bool) × H × H'}
    (hp : Enum p fun e => e.1 0 = ph e.2.1 ∧ e.1 (Fin.last k) = ph' e.2.2 ∧
      ∀ l : Fin k, Ok (e.1 l.castSucc) (e.1 l.succ)) (a b : ℕ) :
    ZI (pull p (pull (·.1) (sides Disj) * (pull (·.2.1) w * pull (·.2.2) w'))) a b =
      irfPeps w ph a b ⬝ᵥ (act (TM a b))^[k] (irfPeps w' ph' a b) := by
  rw [hp.ZI_pull, dot_iterate, sum_grid_prod]
  refine (Fintype.sum_equiv ⟨fun x j i l => x l j i, fun x l j i => x j i l, fun _ => rfl, fun _ => rfl⟩
    _ _ fun x => ?_).symm
  --> x : Fin (k + 1) → Fin b → Fin a → Bool  ⊢ (long)
  rw [sum_grid_prod, irfPeps, irfPeps, pushF, pushF, mul_mul_mul_comm, Finset.sum_mul_sum]
  simp only [Finset.mul_sum, Finset.sum_mul]
  refine sum_congr rfl fun h _ => sum_congr rfl fun h' _ => ?_
  --> h : Fin b → Fin a → H;  x✝¹ : h ∈ univ;  h' : Fin b → Fin a → H';  x✝ : h' ∈ univ  ⊢ (long)
  simp only [wtI_mul, wtI_pull, wtI_sides, TM, prod_iv, Equiv.coe_fn_mk]
  rw [mul_mul_mul_comm _ (wtI w h), mul_right_comm]
  simp only [← mul_assoc, iv_mul_iv]
  congr 3
  simp only [funext_iff, Disj, eq_iff_iff]
  constructor
  · rintro ⟨⟨⟨h0, -⟩, h1⟩, h2, h3⟩
    --> h1 : ∀ (i : Fin k), Ind2 (x i.castSucc) ∧ Ind2 (x i.succ) ∧ ∀ (j : Fin b) (i_1 : Fin a), Ok (x i.castSucc j i_1) (x i.succ j i_1)
    --> h0 : Ind2 (x 0);  h2 : ∀ (x_1 : Fin b) (x_2 : Fin a), x 0 x_1 x_2 = ph (h x_1 x_2)
    --> h3 : ∀ (x_1 : Fin b) (x_2 : Fin a), x (Fin.last k) x_1 x_2 = ph' (h' x_1 x_2)
    --> ⊢ (∀ (j : Fin b) (i : Fin a), x 0 j i = ph (h j i) ∧ x (Fin.last k) j i = ph' (h' j i) ∧ ∀ (l : Fin k), Ok (x l.castSucc j i) (x l.succ j i)) ∧ ∀ (j : Fin b) (i : Fin a), (∀ (l : Fin (k + 1)), Ok (x l j i) (x l j (nx i))) ∧ ∀ (l : Fin (k + 1)), Ok (x l j i) (x l (nx j) i)
    have hi : ∀ l, Ind2 (x l) := Fin.cases h0 fun l => (h1 l).2.1
    exact ⟨fun j i => ⟨h2 j i, h3 j i, fun l => (h1 l).2.2 j i⟩,
      fun j i => ⟨fun l => (hi l j i).1, fun l => (hi l j i).2⟩⟩
  · rintro ⟨h1, h2⟩
    --> h1 : ∀ (j : Fin b) (i : Fin a), x 0 j i = ph (h j i) ∧ x (Fin.last k) j i = ph' (h' j i) ∧ ∀ (l : Fin k), Ok (x l.castSucc j i) (x l.succ j i)
    --> h2 : ∀ (j : Fin b) (i : Fin a), (∀ (l : Fin (k + 1)), Ok (x l j i) (x l j (nx i))) ∧ ∀ (l : Fin (k + 1)), Ok (x l j i) (x l (nx j) i)
    --> ⊢ ((Ind2 (x 0) ∧ Ind2 (x (Fin.last k))) ∧ ∀ (i : Fin k), Ind2 (x i.castSucc) ∧ Ind2 (x i.succ) ∧ ∀ (j : Fin b) (i_1 : Fin a), Ok (x i.castSucc j i_1) (x i.succ j i_1)) ∧ (∀ (x_1 : Fin b) (x_2 : Fin a), x 0 x_1 x_2 = ph (h x_1 x_2)) ∧ ∀ (x_1 : Fin b) (x_2 : Fin a), x (Fin.last k) x_1 x_2 = ph' (h' x_1 x_2)
    have hi (l) : Ind2 (x l) := fun j i => ⟨(h2 j i).1 l, (h2 j i).2 l⟩
    simp [hi, h1]

/-- An MPS whose bond state `x` sits on a site with corner state `sec x`. -/
def hid (sec : I → Q) (A : I → I → ℝ) (a : ℕ) : (Fin a → Q) → ℝ :=
  pushF (fun v i => sec (v i)) fun v : Fin a → I => ∏ i, A (v i) (v (nx i))

theorem hid_dot {sec : I → Q} {sec' : I' → Q} (A : I → I → ℝ) (A' : I' → I' → ℝ) {p : F → I × I'}
    (hp : Enum p fun e => sec' e.2 = sec e.1) (a : ℕ) :
    hid sec A a ⬝ᵥ hid sec' A' a = tr (fun x y => A (p x).1 (p y).1 * A' (p x).2 (p y).2) a := by
  rw [tr, cyc, (hp.pi (Fin a)).sum fun v => ∏ i, A (v i).1 (v (nx i)).1 * A' (v i).2 (v (nx i)).2,
    dotProduct, hid, hid, sum_pushF, sum_pi_prod, sum_comm]
  --> ⊢ ∑ i, (pushF (fun v i => sec (v i)) (fun v => ∏ i, A (v i) (v (nx i))) fun i_1 => sec' (i i_1)) * ∏ i_1, A' (i i_1) (i (nx i_1)) = ∑ y, ∑ x, iv (∀ (i : Fin a), sec' ((fun i => (x i, y i)) i).2 = sec ((fun i => (x i, y i)) i).1) * ∏ i, A ((fun i => (x i, y i)) i).1 ((fun i => (x i, y i)) (nx i)).1 * A' ((fun i => (x i, y i)) i).2 ((fun i => (x i, y i)) (nx i)).2
  simp only [pushF, Finset.sum_mul, prod_mul_distrib, funext_iff, mul_assoc]

theorem act_hid (W : Net Q) (sec : I → Q) (A : I → I → ℝ) (a : ℕ) : act (irfRow W a) (hid sec A a) =
    hid Prod.fst (fun x y : Q × I => W x.1 y.1 (sec x.2) (sec y.2) * A x.2 y.2) a := by
  classical
  ext x
  --> x : Fin a → Q
  --> ⊢ act (irfRow W a) (hid sec A a) x = hid Prod.fst (fun x y => W x.1 y.1 (sec x.2) (sec y.2) * A x.2 y.2) a x
  rw [act, hid, sum_pushF, hid, pushF, sum_pi_prod, sum_comm]
  --> ⊢ ∑ i, (irfRow W a x fun i_1 => sec (i i_1)) * ∏ i_1, A (i i_1) (i (nx i_1)) = ∑ y, ∑ x_1, iv (x = fun i => ((fun i => (x_1 i, y i)) i).1) * ∏ i, W ((fun i => (x_1 i, y i)) i).1 ((fun i => (x_1 i, y i)) (nx i)).1 (sec ((fun i => (x_1 i, y i)) i).2) (sec ((fun i => (x_1 i, y i)) (nx i)).2) * A ((fun i => (x_1 i, y i)) i).2 ((fun i => (x_1 i, y i)) (nx i)).2
  simp [iv_eq, irfRow, prod_mul_distrib]

end
end HC

end

section -- HC.Fro


/-! Frobenius and Schatten-4 norms, for blocks `s × t` of arbitrary functions and for matrices. -/

namespace HC
open Finset Matrix
noncomputable section

variable {l m n : Type*}

def froOn (s : Finset m) (t : Finset n) (M : m → n → ℝ) : ℝ := √(∑ i ∈ s, ∑ j ∈ t, M i j ^ 2)

/-- `|M Mᵀ|_F`, the square of the Schatten-4 norm. -/
def schat (s : Finset m) (t : Finset n) (M : m → n → ℝ) : ℝ :=
  froOn s s fun i k => ∑ j ∈ t, M i j * M k j

section
variable (s : Finset m) (t : Finset n) (M N : m → n → ℝ)

theorem froOn_nonneg : 0 ≤ froOn s t M := Real.sqrt_nonneg _

theorem froOn_sq : froOn s t M ^ 2 = ∑ i ∈ s, ∑ j ∈ t, M i j ^ 2 := Real.sq_sqrt (by positivity)

theorem froOn_swap : (froOn t s fun j i => M i j) = froOn s t M := congrArg _ sum_comm

theorem sum_le_froOn : ∑ i ∈ s, ∑ j ∈ t, M i j * N i j ≤ froOn s t M * froOn s t N := by
  simpa only [sum_product, froOn] using
    Real.sum_mul_le_sqrt_mul_sqrt (s ×ˢ t) (fun x => M x.1 x.2) fun x => N x.1 x.2

theorem froOn_add : (froOn s t fun i j => M i j + N i j) ≤ froOn s t M + froOn s t N := by
  refine Real.sqrt_le_iff.2 ⟨add_nonneg (froOn_nonneg ..) (froOn_nonneg ..), ?_⟩
  --> ⊢ ∑ i ∈ s, ∑ j ∈ t, (fun i j => M i j + N i j) i j ^ 2 ≤ (froOn s t M + froOn s t N) ^ 2
  simp only [add_sq, froOn_sq, sum_add_distrib, mul_assoc, ← Finset.mul_sum]
  --> ⊢ ∑ x ∈ s, ∑ x_1 ∈ t, M x x_1 ^ 2 + 2 * ∑ i ∈ s, ∑ i_1 ∈ t, M i i_1 * N i i_1 + ∑ x ∈ s, ∑ x_1 ∈ t, N x x_1 ^ 2 ≤ ∑ i ∈ s, ∑ j ∈ t, M i j ^ 2 + 2 * (froOn s t M * froOn s t N) + ∑ i ∈ s, ∑ j ∈ t, N i j ^ 2
  linarith [sum_le_froOn s t M N]

theorem froOn_sum (u : Finset l) (M : l → m → n → ℝ) :
    (froOn s t fun i j => ∑ k ∈ u, M k i j) ≤ ∑ k ∈ u, froOn s t (M k) := by
  induction u using Finset.cons_induction with
  --> ⊢ (froOn s t fun i j => ∑ k ∈ ∅, M k i j) ≤ ∑ k ∈ ∅, froOn s t (M k)
  | empty => simp [froOn]
  --> k : l;  hk : k ∉ u;  ih : (froOn s t fun i j => ∑ k ∈ u, M k i j) ≤ ∑ k ∈ u, froOn s t (M k)
  --> ⊢ (froOn s t fun i j => ∑ k ∈ cons k u hk, M k i j) ≤ ∑ k ∈ cons k u hk, froOn s t (M k)
  | cons k u hk ih => simp only [sum_cons]; /-> ⊢ (froOn s t fun i j => M k i j + ∑ k ∈ u, M k i j) ≤ froOn s t (M k) + ∑ k ∈ u, froOn s t (M k) -/ grw [froOn_add, ih]

theorem sum_gram_comm (u : Finset l) (N : l → n → ℝ) :
    ∑ i ∈ s, ∑ k ∈ u, (∑ j ∈ t, M i j * N k j) ^ 2 =
      ∑ j ∈ t, ∑ j' ∈ t, (∑ i ∈ s, M i j * M i j') * ∑ k ∈ u, N k j * N k j' := by
  simp only [sq, Finset.sum_mul_sum]
  --> ⊢ ∑ x ∈ s, ∑ x_1 ∈ u, ∑ i ∈ t, ∑ j ∈ t, M x i * N x_1 i * (M x j * N x_1 j) = ∑ x ∈ t, ∑ x_1 ∈ t, ∑ i ∈ s, ∑ j ∈ u, M i x * M i x_1 * (N j x * N j x_1)
  rw [sum_comm_cycle]
  --> ⊢ ∑ z ∈ t, ∑ x ∈ s, ∑ y ∈ u, ∑ j ∈ t, M x z * N y z * (M x j * N y j) = …
  refine sum_congr rfl fun _ _ => sum_comm_cycle.trans ?_
  --> x✝¹ : n;  x✝ : x✝¹ ∈ t
  --> ⊢ ∑ z ∈ t, ∑ x ∈ s, ∑ y ∈ u, M x x✝¹ * N y x✝¹ * (M x z * N y z) = ∑ x ∈ t, ∑ i ∈ s, ∑ j ∈ u, M i x✝¹ * M i x * (N j x✝¹ * N j x)
  iterate 3 refine sum_congr rfl fun _ _ => ?_
  --> x✝⁶ : x✝⁷ ∈ t;  x✝⁴ : x✝⁵ ∈ t;  x✝³ : m;  x✝² : x✝³ ∈ s;  x✝¹ : l;  x✝ : x✝¹ ∈ u
  --> ⊢ M x✝³ x✝⁷ * N x✝¹ x✝⁷ * (M x✝³ x✝⁵ * N x✝¹ x✝⁵) = M x✝³ x✝⁷ * M x✝³ x✝⁵ * (N x✝¹ x✝⁷ * N x✝¹ x✝⁵)
  ring

theorem schat_nonneg : 0 ≤ schat s t M := froOn_nonneg ..

theorem schat_sq : schat s t M ^ 2 = ∑ i ∈ s, ∑ k ∈ s, (∑ j ∈ t, M i j * M k j) ^ 2 := froOn_sq ..

theorem schat_swap : (schat t s fun j i => M i j) = schat s t M := by
  unfold schat froOn
  --> ⊢ √(∑ i ∈ t, ∑ j ∈ t, (fun i k => ∑ j ∈ s, (fun j i => M i j) i j * (fun j i => M i j) k j) i j ^ 2) = √(∑ i ∈ s, ∑ j ∈ s, (fun i k => ∑ j ∈ t, M i j * M k j) i j ^ 2)
  rw [sum_gram_comm]; /-> ⊢ √(∑ j ∈ s, ∑ j' ∈ s, (∑ i ∈ t, M j i * M j' i) * ∑ k ∈ t, M j k * M j' k) = … -/ simp only [sq]

/-- Subadditivity under any partition of the columns. -/
theorem schat_cols [DecidableEq l] {u : Finset l} {g : n → l} (h : ∀ j ∈ t, g j ∈ u) :
    schat s t M ≤ ∑ k ∈ u, schat s (t.filter (g · = k)) M := by
  refine le_of_eq_of_le ?_ (froOn_sum ..)
  --> ⊢ schat s t M = froOn s s fun i j => ∑ k ∈ u, ∑ j_1 ∈ t with g j_1 = k, M i j_1 * M j j_1
  simp only [sum_fiberwise_of_maps_to h, schat]

theorem schat_rows [DecidableEq l] {u : Finset l} {g : m → l} (h : ∀ i ∈ s, g i ∈ u) :
    schat s t M ≤ ∑ k ∈ u, schat (s.filter (g · = k)) t M := by
  simpa only [schat_swap _ t M] using schat_cols t s (fun j i => M i j) h

theorem schat_union_cols [DecidableEq n] {t t' : Finset n} (h : Disjoint t t') :
    schat s (t ∪ t') M ≤ schat s t M + schat s t' M := by
  simp only [schat, sum_union h]; /-> ⊢ (froOn s s fun i k => ∑ j ∈ t, M i j * M k j + ∑ j ∈ t', M i j * M k j) ≤ (froOn s s fun i k => ∑ j ∈ t, M i j * M k j) + froOn s s fun i k => ∑ j ∈ t', M i j * M k j -/ exact froOn_add ..

theorem schat_union_rows [DecidableEq m] {s s' : Finset m} (h : Disjoint s s') :
    schat (s ∪ s') t M ≤ schat s t M + schat s' t M := by
  simpa only [schat_swap _ t M] using schat_union_cols t (fun j i => M i j) h

/-- Peeling the group `s` off a symmetric matrix, using only its lower triangle. -/
theorem schat_peel [DecidableEq m] {s s' : Finset m} (h : Disjoint s s') {M : m → m → ℝ}
    (hM : ∀ i j, M i j = M j i) :
    schat (s ∪ s') (s ∪ s') M ≤ schat s (s ∪ s') M + schat s s' M + schat s' s' M := by
  grw [schat_union_rows _ _ h, schat_union_cols s' _ h, ← schat_swap s' s, ← funext₂ hM, add_assoc]

/-- Pinching. -/
theorem schat_pinch [DecidableEq l] {u : Finset l} {g : m → l} (h : ∀ i ∈ s, g i ∈ u) :
    schat s t M ^ 2 ≤
      u.card * ∑ i ∈ s, ∑ k ∈ s, if g k = g i then (∑ j ∈ t, M i j * M k j) ^ 2 else 0 := by
  refine (pow_le_pow_left₀ (schat_nonneg ..) (schat_rows s t M h) 2).trans
    (sq_sum_le_card_mul_sum_sq.trans_eq (congrArg _ ?_))
  --> ⊢ ∑ i ∈ u, schat ({x ∈ s | g x = i}) t M ^ 2 = …
  rw [← sum_fiberwise_of_maps_to h]
  --> ⊢ … = ∑ j ∈ u, ∑ i ∈ s with g i = j, …
  refine sum_congr rfl fun k _ => (schat_sq ..).trans (sum_congr rfl fun i hi => ?_)
  --> k : l;  x✝ : k ∈ u;  i : m;  hi : i ∈ {i ∈ s | g i = k}
  --> ⊢ ∑ k ∈ s with g k = k, (∑ j ∈ t, M i j * M k j) ^ 2 = …
  rw [sum_filter, (mem_filter.1 hi).2]

theorem froOn_mul_le (u : Finset l) (N : l → n → ℝ) :
    (froOn s u fun i k => ∑ j ∈ t, M i j * N k j) ≤ froOn s t M * froOn u t N := by
  refine Real.sqrt_le_iff.2 ⟨mul_nonneg (froOn_nonneg ..) (froOn_nonneg ..), ?_⟩
  --> ⊢ ∑ i ∈ s, ∑ j ∈ u, (fun i k => ∑ j ∈ t, M i j * N k j) i j ^ 2 ≤ (froOn s t M * froOn u t N) ^ 2
  rw [mul_pow, froOn_sq, froOn_sq, Finset.sum_mul_sum]
  --> ⊢ … ≤ ∑ i ∈ s, ∑ j ∈ u, (∑ j ∈ t, M i j ^ 2) * ∑ j_1 ∈ t, N j j_1 ^ 2
  gcongr; /-> i : m;  a✝¹ : i ∈ s;  j : l;  a✝ : j ∈ u  ⊢ (fun i k => ∑ j ∈ t, M i j * N k j) i j ^ 2 ≤ (∑ j ∈ t, M i j ^ 2) * ∑ j_1 ∈ t, N j j_1 ^ 2 -/ exact sum_mul_sq_le_sq_mul_sq ..

theorem sqrt_schat_le : √(schat s t M) ≤ froOn s t M :=
  Real.sqrt_le_iff.2 ⟨froOn_nonneg .., (froOn_mul_le ..).trans_eq (sq _).symm⟩

theorem froOn_mul_le_schat (u : Finset l) (N : l → n → ℝ) :
    (froOn s u fun i k => ∑ j ∈ t, M i j * N k j) ≤ √(schat s t M) * √(schat u t N) := by
  rw [← Real.sqrt_mul (schat_nonneg ..), froOn, sum_gram_comm, ← schat_swap s, ← schat_swap u]
  --> ⊢ √(∑ j ∈ t, ∑ j' ∈ t, (∑ i ∈ s, M i j * M i j') * ∑ k ∈ u, N k j * N k j') ≤ √((schat t s fun j i => M i j) * schat t u fun j i => N i j)
  exact Real.sqrt_le_sqrt (sum_le_froOn ..)

theorem sqrt_schat_add :
    √(schat s t fun i j => M i j + N i j) ≤ √(schat s t M) + √(schat s t N) := by
  refine Real.sqrt_le_iff.2 ⟨by positivity, ?_⟩
  --> ⊢ (schat s t fun i j => M i j + N i j) ≤ (√(schat s t M) + √(schat s t N)) ^ 2
  rw [schat]; simp only [add_mul, mul_add, sum_add_distrib]
  --> ⊢ (froOn s s fun i k => ∑ x ∈ t, M i x * M k x + ∑ x ∈ t, N i x * M k x + (∑ x ∈ t, M i x * N k x + ∑ x ∈ t, N i x * N k x)) ≤ …
  grw [froOn_add, froOn_add, froOn_add]
  --> ⊢ ((froOn s s fun i k => ∑ x ∈ t, M i x * M k x) + froOn s s fun i k => ∑ x ∈ t, N i x * M k x) + ((froOn s s fun i k => ∑ x ∈ t, M i x * N k x) + froOn s s fun i k => ∑ x ∈ t, N i x * N k x) ≤ …
  linarith [froOn_mul_le_schat s t M s M, froOn_mul_le_schat s t M s N, froOn_mul_le_schat s t N s M,
    froOn_mul_le_schat s t N s N]

end

/-- A symmetric double sum from its lower triangle. -/
theorem sum_triangle {f : ℕ → ℕ → ℝ} (h : ∀ i k, f i k = f k i) (n : ℕ) :
    ∑ i ∈ range n, ∑ k ∈ range n, f i k = ∑ i ∈ range n, (f i i + 2 * ∑ k ∈ range i, f i k) := by
  induction n with
  --> ⊢ ∑ i ∈ range 0, ∑ k ∈ range 0, f i k = ∑ i ∈ range 0, (f i i + 2 * ∑ k ∈ range i, f i k)
  | zero => simp
  | succ n ih =>
    --> ih : ∑ i ∈ range n, ∑ k ∈ range n, f i k = ∑ i ∈ range n, (f i i + 2 * ∑ k ∈ range i, f i k)
    --> ⊢ ∑ i ∈ range (n + 1), ∑ k ∈ range (n + 1), f i k = ∑ i ∈ range (n + 1), (f i i + 2 * ∑ k ∈ range i, f i k)
    rw [sum_range_succ, sum_range_succ _ n, sum_range_succ _ n, ← ih]
    --> ⊢ ∑ x ∈ range n, ∑ k ∈ range (n + 1), f x k + (∑ x ∈ range n, f n x + f n n) = ∑ i ∈ range n, ∑ k ∈ range n, f i k + (f n n + 2 * ∑ k ∈ range n, f n k)
    simp only [sum_range_succ, sum_add_distrib, h _ n]; /-> ⊢ ∑ x ∈ range n, ∑ k ∈ range n, f x k + ∑ x ∈ range n, f n x + (∑ x ∈ range n, f n x + f n n) = ∑ x ∈ range n, ∑ k ∈ range n, f x k + (f n n + 2 * ∑ x ∈ range n, f n x) -/ ring

variable [Fintype l] [Fintype m] [Fintype n]

def fro (M : Matrix m n ℝ) : ℝ := froOn univ univ M

/-- The Frobenius inner product. -/
def fip (M N : Matrix m n ℝ) : ℝ := ∑ i, ∑ j, M i j * N i j

variable (M N P : Matrix m n ℝ)

theorem fro_nonneg : 0 ≤ fro M := froOn_nonneg ..
theorem fro_sq : fro M ^ 2 = ∑ i, ∑ j, M i j ^ 2 := froOn_sq ..
theorem fip_self : fip M M = fro M ^ 2 := by rw [fro_sq]; /-> ⊢ fip M M = ∑ i, ∑ j, M i j ^ 2 -/ simp only [fip, sq]
theorem fip_self_nonneg : 0 ≤ fip M M := by rw [fip_self]; /-> ⊢ 0 ≤ fro M ^ 2 -/ positivity
theorem fip_le : fip M N ≤ fro M * fro N := sum_le_froOn ..
theorem fip_comm : fip M N = fip N M := by simp only [fip, mul_comm]
theorem fip_add : fip M (N + P) = fip M N + fip M P := by simp [fip, mul_add, sum_add_distrib]
theorem fip_sub : fip M (N - P) = fip M N - fip M P := by simp [fip, mul_sub]
theorem sub_fip : fip (M - N) P = fip M P - fip N P := by simp [fip, sub_mul]
theorem fip_transpose : fip Mᵀ Nᵀ = fip M N := sum_comm
theorem fip_eq_trace : fip M N = (M * Nᵀ).trace := rfl
theorem fro_transpose : fro Mᵀ = fro M := froOn_swap ..
theorem fro_add : fro (M + N) ≤ fro M + fro N := froOn_add ..
theorem fro_neg : fro (-M) = fro M := by simp [fro, froOn]
theorem fro_sub : fro (M - N) ≤ fro M + fro N := by grw [sub_eq_add_neg, fro_add, fro_neg]

theorem fro_mul (A : Matrix l m ℝ) : fro (A * M) ≤ fro A * fro M := by
  rw [← fro_transpose M]; /-> ⊢ fro (A * M) ≤ fro A * fro Mᵀ -/ exact froOn_mul_le univ univ A univ Mᵀ

theorem fip_mul_right (A : Matrix m l ℝ) (B : Matrix l n ℝ) : fip M (A * B) = fip (M * Bᵀ) A := by
  simp only [fip_eq_trace, transpose_mul, Matrix.mul_assoc]

theorem fip_mul_left (A : Matrix m l ℝ) (B : Matrix l n ℝ) : fip M (A * B) = fip (Aᵀ * M) B := by
  simp only [fip_eq_trace, transpose_mul, ← Matrix.mul_assoc]
  --> ⊢ (M * Bᵀ * Aᵀ).trace = (Aᵀ * M * Bᵀ).trace
  exact trace_mul_cycle ..

/-- Multiplying by a near isometry. -/
theorem fro_isometry_mul [DecidableEq m] (V : Matrix l m ℝ) {v : ℝ} (h : 1 + fro (Vᵀ * V - 1) ≤ v) :
    fro (V * M) ≤ √v * fro M := by
  have h0 := fro_nonneg M
  --> h0 : 0 ≤ fro M
  rw [← Real.sqrt_sq h0, ← Real.sqrt_mul' _ (sq_nonneg _)]
  --> ⊢ fro (V * M) ≤ √(v * fro M ^ 2)
  refine Real.le_sqrt_of_sq_le ?_
  --> ⊢ fro (V * M) ^ 2 ≤ v * fro M ^ 2
  have := (fip_le ((Vᵀ * V - 1) * M) M).trans (mul_le_mul_of_nonneg_right (fro_mul ..) h0)
  --> this : fip ((Vᵀ * V - 1) * M) M ≤ fro (Vᵀ * V - 1) * fro M * fro M
  rw [Matrix.sub_mul, sub_fip, Matrix.one_mul, Matrix.mul_assoc, ← fip_mul_left, fip_self, fip_self] at this
  --> this : fro (V * M) ^ 2 - fro M ^ 2 ≤ fro (Vᵀ * V - 1) * fro M * fro M
  nlinarith [sq_nonneg (fro M)]

end
end HC

end

section -- HC.Baxter



/-! Block MPS, their channels, and the moments of Baxter's trial vectors. -/

namespace HC
open Finset Matrix
noncomputable section

/-! ### One sector: `K` is the enlarged corner, `Y = C A` and `C = diagonal c` -/
section
variable {m n m' n' : Type*} [Fintype m] [Fintype n] [Fintype m'] [Fintype n'] [DecidableEq m]
  [DecidableEq m'] (K : Matrix n n ℝ) (Y : Matrix n m ℝ) (c : m → ℝ)

def res0 : Matrix m m ℝ := Yᵀ * Y - diagonal c * diagonal c
def res1 : Matrix n m ℝ := K * Y - Y * diagonal c
def res2 : Matrix n n ℝ := K * K - Y * Yᵀ

/-- The six numbers that an engine must bound. -/
def stats : Fin 6 → ℝ :=
  ![fip (diagonal c * diagonal c) (diagonal c * diagonal c), fip (diagonal c * diagonal c) (res0 Y c),
    fip (Y * diagonal c) (res1 K Y c), fip (res0 Y c) (res0 Y c), fip (res1 K Y c) (res1 K Y c),
    fip (res2 K Y) (res2 K Y)]

/-- All six are bounded above, and the first three also below. -/
def Encl (x : Fin 6 → ℝ) (lo hi : ℕ → ℝ) : Prop := ∀ i : Fin 6, (i.1 < 3 → lo i ≤ x i) ∧ (i.1 < 4 ∨ hi 5 < 1 → x i ≤ hi i)

theorem encl_iff {x : Fin 6 → ℝ} {lo hi : ℕ → ℝ} : Encl x lo hi ↔ (lo 0 ≤ x 0 ∧ x 0 ≤ hi 0) ∧
    (lo 1 ≤ x 1 ∧ x 1 ≤ hi 1) ∧ (lo 2 ≤ x 2 ∧ x 2 ≤ hi 2) ∧ x 3 ≤ hi 3 ∧ (hi 5 < 1 → x 4 ≤ hi 4) ∧ (hi 5 < 1 → x 5 ≤ hi 5) := by
  simp [Encl, Fin.forall_fin_succ]

theorem res0_apply (a b : m) : res0 Y c a b = ∑ i, Y i a * Y i b - if a = b then c a ^ 2 else 0 := by
  rw [res0, diagonal_mul_diagonal, sq]; /-> ⊢ (Yᵀ * Y - diagonal fun i => c i * c i) a b = ∑ i, Y i a * Y i b - if a = b then c a * c a else 0 -/ rfl

theorem res1_apply (i : n) (b : m) : res1 K Y c i b = ∑ k, K i k * Y k b - Y i b * c b := by
  rw [res1, Matrix.sub_apply, mul_diagonal]; /-> ⊢ (K * Y) i b - Y i b * c b = ∑ k, K i k * Y k b - Y i b * c b -/ rfl

/-- `M'` is `M` with zero rows and columns dropped, renumbered, and with signs changed. -/
structure Sub (p : n' → n) (r : m' → m) (s : n' → ℝ) (t : m' → ℝ) (M' : Matrix n' m' ℝ)
    (M : Matrix n m ℝ) : Prop where
  hp : p.Injective
  hr : r.Injective
  hs : ∀ i, s i * s i = 1
  ht : ∀ j, t j * t j = 1
  eq : ∀ i j, M (p i) (r j) = s i * t j * M' i j
  zero : ∀ i j, i ∉ Set.range p ∨ j ∉ Set.range r → M i j = 0

end

namespace Sub
variable {l m n l' m' n' : Type*} {p : n' → n} {r : m' → m} {u : l' → l} {s t w} {M M' N N'}
  (h : Sub p r s t M' M)
include h

theorem transpose : Sub r p t s M'ᵀ Mᵀ :=
  ⟨h.hr, h.hp, h.ht, h.hs, fun i j => by simp [h.eq, mul_comm], fun i j hz => h.zero j i hz.symm⟩

theorem sub (g : Sub p r s t N' N) : Sub p r s t (M' - N') (M - N) :=
  ⟨h.hp, h.hr, h.hs, h.ht, by simp [h.eq, g.eq, mul_sub], fun i j hz => by simp [h.zero i j hz, g.zero i j hz]⟩

theorem mul [Fintype m] [Fintype m'] {N N'} (g : Sub r u t w N' N) : Sub p u s w (M' * N') (M * N) := by
  refine ⟨h.hp, g.hr, h.hs, g.ht, fun i k => ?_, fun i k hz => sum_eq_zero fun j _ => ?_⟩
  --> i : n';  k : l'  ⊢ (M * N) (p i) (u k) = s i * w k * (M' * N') i k
  · simp only [Matrix.mul_apply, Finset.mul_sum]
    --> ⊢ ∑ j, M (p i) j * N j (u k) = ∑ i_1, s i * w k * (M' i i_1 * N' i_1 k)
    refine (Fintype.sum_of_injective r h.hr _ _ (fun j hj => by simp [h.zero _ j (.inr hj)]) fun j => ?_).symm
    --> j : m'  ⊢ s i * w k * (M' i j * N' j k) = M (p i) (r j) * N (r j) (u k)
    rw [h.eq, g.eq]; /-> ⊢ s i * w k * (M' i j * N' j k) = s i * t j * M' i j * (t j * w k * N' j k) -/ linear_combination -(s i * w k * M' i j * N' j k) * h.ht j
  --> i : n;  k : l;  hz : i ∉ Set.range p ∨ k ∉ Set.range u;  j : m;  x✝ : j ∈ univ
  --> ⊢ (fun j => M i j) j * (fun j => N j k) j = 0
  · exact mul_eq_zero.2 (hz.imp (h.zero _ _ ∘ .inl) (g.zero _ _ ∘ .inr))

theorem fip [Fintype m] [Fintype m'] [Fintype n] [Fintype n'] (g : Sub p r s t N' N) :
    fip M' N' = fip M N := by
  have := h.mul g.transpose
  --> this : Sub p p s s (M' * N'ᵀ) (M * Nᵀ)
  rw [fip_eq_trace, fip_eq_trace]
  --> ⊢ (M' * N'ᵀ).trace = (M * Nᵀ).trace
  exact Fintype.sum_of_injective p h.hp _ _ (fun i hi => this.zero i i (.inl hi))
    fun i => by simp [this.eq, h.hs]

end Sub

section
variable {m n m' n' : Type*} [Fintype m] [Fintype n] [Fintype m'] [Fintype n'] [DecidableEq m]
  [DecidableEq m'] {K : Matrix n n ℝ} {Y : Matrix n m ℝ} {c : m → ℝ}

theorem stats_congr {p : n' → n} {r : m' ≃ m} {s t K' Y' c'} (hK : Sub p p s s K' K)
    (hY : Sub p r s t Y' Y) (hc : ∀ j, c (r j) = c' j) : stats K' Y' c' = stats K Y c := by
  have hC : Sub r r t t (diagonal c') (diagonal c) :=
    ⟨hY.hr, hY.hr, hY.ht, hY.ht, fun i j => by by_cases h : i = j <;> simp [h, hc, hY.ht], by simp⟩
  have x0 := hC.mul hC
  --> x0 : Sub (⇑r) (⇑r) t t (diagonal c' * diagonal c') (diagonal c * diagonal c)
  have x1 := hY.mul hC
  --> x1 : Sub p (⇑r) s t (Y' * diagonal c') (Y * diagonal c)
  have r0 := (hY.transpose.mul hY).sub x0
  --> r0 : Sub (⇑r) (⇑r) t t (Y'ᵀ * Y' - diagonal c' * diagonal c') (Yᵀ * Y - diagonal c * diagonal c)
  have r1 := (hK.mul hY).sub x1
  --> r1 : Sub p (⇑r) s t (K' * Y' - Y' * diagonal c') (K * Y - Y * diagonal c)
  have r2 := (hK.mul hK).sub (hY.mul hY.transpose)
  --> r2 : Sub p p s s (K' * K' - Y' * Y'ᵀ) (K * K - Y * Yᵀ)
  simp only [stats, res0, res1, res2, x0.fip x0, x0.fip r0, x1.fip r1, r0.fip r0, r1.fip r1, r2.fip r2]

theorem res2_eq (hK : Kᵀ = K) {V : Matrix n m ℝ} (hV : Y = V * diagonal c) :
    res2 K Y = (K - Y * Vᵀ) * (K - Y * Vᵀ)ᵀ + V * (res1 K Y c)ᵀ + (V * (res1 K Y c)ᵀ)ᵀ -
      V * (V * res0 Y c)ᵀ := by
  subst hV
  --> ⊢ res2 K (V * diagonal c) = (K - V * diagonal c * Vᵀ) * (K - V * diagonal c * Vᵀ)ᵀ + V * (res1 K (V * diagonal c) c)ᵀ + (V * (res1 K (V * diagonal c) c)ᵀ)ᵀ - V * (V * res0 (V * diagonal c) c)ᵀ
  simp only [res0, res1, res2, transpose_mul, transpose_sub, transpose_transpose, hK,
    diagonal_transpose, Matrix.mul_sub, Matrix.sub_mul, Matrix.mul_assoc]
  --> ⊢ K * K - V * (diagonal c * (diagonal c * Vᵀ)) = K * K - V * (diagonal c * (Vᵀ * K)) - (K * (V * (diagonal c * Vᵀ)) - V * (diagonal c * (Vᵀ * (V * (diagonal c * Vᵀ))))) + (V * (diagonal c * (Vᵀ * K)) - V * (diagonal c * (diagonal c * Vᵀ))) + (K * (V * (diagonal c * Vᵀ)) - V * (diagonal c * (diagonal c * Vᵀ))) - (V * (diagonal c * (Vᵀ * (V * (diagonal c * Vᵀ)))) - V * (diagonal c * (diagonal c * Vᵀ)))
  abel

/-- The simplest bound on the last residual; `d = 1 / c`. -/
theorem res2_le (hK : Kᵀ = K) {d : m → ℝ} (hd : ∀ b, d b * c b = 1) {r0 r1 d4 v : ℝ}
    (h0 : stats K Y c 3 ≤ r0) (h1 : stats K Y c 4 ≤ r1)
    (hv : ∑ a, ∑ b, (d a * res0 Y c a b * d b) ^ 2 ≤ v)
    (h4 : (schat univ univ fun i k => K i k - ∑ b, Y i b * (Y k b * d b)) ^ 2 ≤ d4) :
    stats K Y c 5 ≤ (√d4 + √(1 + √v) * (2 * √r1 + √(1 + √v) * √r0)) ^ 2 := by
  replace h0 := Real.le_sqrt_of_sq_le ((fip_self _).symm.trans_le h0)
  --> h0 : fro (res0 Y c) ≤ √r0
  replace h1 := Real.le_sqrt_of_sq_le ((fip_self _).symm.trans_le h1)
  --> h1 : fro (res1 K Y c) ≤ √r1
  have hV : Y = Y * diagonal d * diagonal c := by simp [Matrix.mul_assoc, hd]
  have hG : 1 + fro ((Y * diagonal d)ᵀ * (Y * diagonal d) - 1) ≤ 1 + √v := by
    have : (Y * diagonal d)ᵀ * (Y * diagonal d) - 1 = diagonal d * res0 Y c * diagonal d := by
      simp [res0, Matrix.mul_sub, Matrix.sub_mul, ← Matrix.mul_assoc, ← mul_assoc, hd, mul_comm (c _)]
    grw [this, ← hv]; /-> ⊢ 1 + fro (diagonal d * res0 Y c * diagonal d) ≤ 1 + √(∑ a, ∑ b, (d a * res0 Y c a b * d b) ^ 2) -/ simp [fro, froOn]
  have hD : fro ((K - Y * (Y * diagonal d)ᵀ) * (K - Y * (Y * diagonal d)ᵀ)ᵀ) ≤ √d4 := by
    simp only [← mul_diagonal d Y] at h4
    --> h4 : (schat univ univ fun i k => K i k - ∑ x, Y i x * (Y * diagonal d) k x) ^ 2 ≤ d4
    exact Real.le_sqrt_of_sq_le h4
  refine (fip_self _).trans_le (pow_le_pow_left₀ (fro_nonneg _) ?_ 2)
  --> ⊢ fro (res2 K Y) ≤ √d4 + √(1 + √v) * (2 * √r1 + √(1 + √v) * √r0)
  generalize Y * diagonal d = V at *
  --> V : Matrix n m ℝ;  hV : Y = V * diagonal c;  hG : 1 + fro (Vᵀ * V - 1) ≤ 1 + √v
  --> hD : fro ((K - Y * Vᵀ) * (K - Y * Vᵀ)ᵀ) ≤ √d4
  grw [res2_eq hK hV, fro_sub, fro_add, fro_add, hD, fro_transpose, fro_isometry_mul (res1 K Y c)ᵀ V hG,
    fro_isometry_mul (V * res0 Y c)ᵀ V hG, fro_transpose, fro_transpose, fro_isometry_mul _ V hG, h0, h1]
  --> ⊢ √d4 + √(1 + √v) * √r1 + √(1 + √v) * √r1 + √(1 + √v) * (√(1 + √v) * √r0) ≤ …
  linarith

end

/-! ### Block MPS -/

variable {Q : Type*} {U V V' : Q → Type*}

abbrev Blocks (V : Q → Type*) := ∀ p q, Matrix (V p) (V q) ℝ

def Blocks.big (A : Blocks V) (x y : Sigma V) : ℝ := A x.1 y.1 x.2 y.2

def Blocks.Symm (A : Blocks V) : Prop := ∀ p q x y, A p q x y = A q p y x

/-- The MPS after one more row. -/
def Blocks.row (A : Blocks V) (W : Net Q) : Blocks fun _ : Q => Sigma V :=
  fun p q => of fun x y => W p q x.1 y.1 * A.big x y

/-- The channel `X ↦ fun p => ∑ q, A p q * X q * (A' p q)ᵀ`. -/
def bchan (A : Blocks V) (A' : Blocks V') (x y : (q : Q) × V q × V' q) : ℝ :=
  A x.1 y.1 x.2.1 y.2.1 * A' x.1 y.1 x.2.2 y.2.2

def bvec (X : ∀ q, Matrix (V q) (V' q) ℝ) (x : (q : Q) × V q × V' q) : ℝ := X x.1 x.2.1 x.2.2

theorem Blocks.Symm.row {A : Blocks V} (h : A.Symm) {W : Net Q} (hW : SymFace W) : (A.row W).Symm :=
  fun _ _ _ _ => congrArg₂ (· * ·) (hW.mirror' ..) (h ..)

theorem Blocks.Symm.bchan {A : Blocks V} {A' : Blocks V'} (h : A.Symm) (h' : A'.Symm) (x y) :
    bchan A A' x y = bchan A A' y x := congrArg₂ (· * ·) (h ..) (h' ..)

variable [Fintype Q] [∀ q, Fintype (U q)] [∀ q, Fintype (V q)] [∀ q, Fintype (V' q)]

theorem bvec_dot (X X' : ∀ q, Matrix (V q) (V' q) ℝ) : bvec X ⬝ᵥ bvec X' = ∑ q, fip (X q) (X' q) := by
  simp only [dotProduct, bvec, fip, Fintype.sum_sigma, Fintype.sum_prod_type]

theorem act_bchan (A : Blocks V) (A' : Blocks V') (X) :
    act (bchan A A') (bvec X) = bvec fun p => ∑ q, A p q * (X q * (A' p q)ᵀ) := by
  ext x
  --> x : (q : Q) × V q × V' q
  --> ⊢ act (bchan A A') (bvec X) x = bvec (fun p => ∑ q, A p q * (X q * (A' p q)ᵀ)) x
  simp only [act, bvec, bchan, Fintype.sum_sigma, Fintype.sum_prod_type, Matrix.sum_apply,
    Matrix.mul_apply, Finset.mul_sum, transpose_apply]
  --> ⊢ ∑ x_1, ∑ x_2, ∑ x_3, A x.fst x_1 x.snd.1 x_2 * A' x.fst x_1 x.snd.2 x_3 * X x_1 x_2 x_3 = ∑ c, ∑ j, ∑ i, A x.fst c x.snd.1 j * (X c j i * A' x.fst c x.snd.2 i)
  iterate 3 refine sum_congr rfl fun _ _ => ?_
  --> x✝⁵ : Q;  x✝⁴ : x✝⁵ ∈ univ;  x✝³ : V x✝⁵;  x✝² : x✝³ ∈ univ;  x✝¹ : V' x✝⁵;  x✝ : x✝¹ ∈ univ
  --> ⊢ A x.fst x✝⁵ x.snd.1 x✝³ * A' x.fst x✝⁵ x.snd.2 x✝¹ * X x✝⁵ x✝³ x✝¹ = A x.fst x✝⁵ x.snd.1 x✝³ * (X x✝⁵ x✝³ x✝¹ * A' x.fst x✝⁵ x.snd.2 x✝¹)
  ring

def Blocks.mps (A : Blocks V) (a : ℕ) : (Fin a → Q) → ℝ := hid Sigma.fst A.big a

theorem Blocks.mps_dot (A : Blocks V) (A' : Blocks V') (a : ℕ) :
    A.mps a ⬝ᵥ A'.mps a = tr (bchan A A') a := by
  refine hid_dot A.big A'.big (p := fun x : (q : Q) × V q × V' q => (⟨x.1, x.2.1⟩, ⟨x.1, x.2.2⟩))
    ⟨?_, fun _ => rfl, ?_⟩ a
  --> ⊢ Function.Injective fun x => (⟨x.fst, x.snd.1⟩, ⟨x.fst, x.snd.2⟩)
  · rintro ⟨_, _, _⟩ ⟨_, _, _⟩ ⟨⟩; /-> fst✝¹ : Q;  fst✝ : V fst✝¹;  snd✝ : V' fst✝¹  ⊢ ⟨fst✝¹, (fst✝, snd✝)⟩ = ⟨fst✝¹, (fst✝, snd✝)⟩ -/ rfl
  --> ⊢ ∀ (e : Sigma V × Sigma V'), e.2.fst = e.1.fst → ∃ f, (⟨f.fst, f.snd.1⟩, ⟨f.fst, f.snd.2⟩) = e
  · rintro ⟨⟨q, x⟩, _, y⟩ ⟨⟩; /-> q : Q;  x : V q;  y : V' q  ⊢ ∃ f, (⟨f.fst, f.snd.1⟩, ⟨f.fst, f.snd.2⟩) = (⟨q, x⟩, ⟨q, y⟩) -/ exact ⟨⟨q, x, y⟩, rfl⟩

theorem Blocks.act_mps (A : Blocks V) (W : Net Q) (a : ℕ) :
    act (irfRow W a) (A.mps a) = (A.row W).mps a := by
  rw [mps, act_hid]
  --> ⊢ hid Prod.fst (fun x y => W x.1 y.1 x.2.fst y.2.fst * A.big x.2 y.2) a = (A.row W).mps a
  ext x
  --> x : Fin a → Q
  --> ⊢ hid Prod.fst (fun x y => W x.1 y.1 x.2.fst y.2.fst * A.big x.2 y.2) a x = (A.row W).mps a x
  exact Fintype.sum_equiv (Equiv.piCongrRight fun _ => (Equiv.sigmaEquivProd _ _).symm) _ _ fun _ => rfl

/-- Any family of block MPS as trial vectors for the row matrix. -/
theorem SymFace.gram {W : Net Q} (h : SymFace W) {α : Type*} {V : α → Q → Type*}
    [∀ i q, Fintype (V i q)] (A : ∀ i, Blocks (V i)) (a : ℕ) :
    Gram (ZI W a) (fun i j => tr (bchan (A i) (A j)) a) (fun i j => tr (bchan ((A i).row W) (A j)) a)
      fun i j => tr (bchan ((A i).row W) ((A j).row W)) a := by
  simpa only [← Blocks.mps_dot, ← Blocks.act_mps, act_dot (h.row_symm a), ZI] using
    gram_tr (h.row_symm a) fun i => (A i).mps a

/-- The blocks `A p q * L q` side by side. -/
def Blocks.grow (A : Blocks V) (L : ∀ q, Matrix (V q) (U q) ℝ) (p : Q) : Matrix (V p) (Sigma U) ℝ :=
  of fun x y => (A p y.1 * L y.1) x y.2

theorem act_bchan_mul (A : Blocks V) (A' : Blocks V') (L : ∀ q, Matrix (V q) (U q) ℝ)
    (L' : ∀ q, Matrix (V' q) (U q) ℝ) :
    act (bchan A A') (bvec fun q => L q * (L' q)ᵀ) = bvec fun p => A.grow L p * (A'.grow L' p)ᵀ := by
  rw [act_bchan]
  --> ⊢ (bvec fun p => ∑ q, A p q * (L q * (L' q)ᵀ * (A' p q)ᵀ)) = bvec fun p => A.grow L p * (A'.grow L' p)ᵀ
  congr; ext p x y
  --> p : Q;  x : V p;  y : V' p
  --> ⊢ (∑ q, A p q * (L q * (L' q)ᵀ * (A' p q)ᵀ)) x y = (A.grow L p * (A'.grow L' p)ᵀ) x y
  simp only [Matrix.mul_assoc, ← transpose_mul]
  --> ⊢ (∑ x, A p x * (L x * (A' p x * L' x)ᵀ)) x y = (A.grow L p * (A'.grow L' p)ᵀ) x y
  simp only [← Matrix.mul_assoc]
  --> ⊢ (∑ x, A p x * L x * (A' p x * L' x)ᵀ) x y = (A.grow L p * (A'.grow L' p)ᵀ) x y
  rw [Matrix.mul_apply, Fintype.sum_sigma, Matrix.sum_apply]; /-> ⊢ ∑ c, (A p c * L c * (A' p c * L' c)ᵀ) x y = ∑ x_1, ∑ y_1, A.grow L p x ⟨x_1, y_1⟩ * (A'.grow L' p)ᵀ ⟨x_1, y_1⟩ y -/ rfl

theorem mom_bchan {A : Blocks V} {A' : Blocks V'} (h : A.Symm) (h' : A'.Symm)
    {L : ∀ q, Matrix (V q) (U q) ℝ} {L' : ∀ q, Matrix (V' q) (U q) ℝ} {G G'} (hG : A.grow L = G)
    (hG' : A'.grow L' = G') :
    Mom (tr (bchan A A')) (∑ q, fip (L q * (L' q)ᵀ) (L q * (L' q)ᵀ))
      (∑ q, fip (L q * (L' q)ᵀ) (G q * (G' q)ᵀ)) (∑ q, fip (G q * (G' q)ᵀ) (G q * (G' q)ᵀ)) := by
  simpa only [act_bchan_mul, bvec_dot, hG, hG'] using mom_tr (h.bchan h') (bvec fun q => L q * (L' q)ᵀ)

def Blocks.Y (A : Blocks V) (c : ∀ q, V q → ℝ) (q : Q) : Matrix (Sigma V) (V q) ℝ :=
  of fun x b => c x.1 x.2 * A x.1 q x.2 b

def Blocks.K (A : Blocks V) (W : Net Q) (c : ∀ q, V q → ℝ) (q : Q) : Matrix (Sigma V) (Sigma V) ℝ :=
  of fun x y => ∑ s, W s x.1 y.1 q * ∑ g, A x.1 s x.2 g * c s g * A s y.1 g y.2

/-- Everything that the scalar inference knows about a corner-transfer-matrix environment of a net:
`z a b` is the torus, `yk a = Tr E_k ^ a` the cylinder, and `zjk` the box of `j × k` faces. -/
structure Ctm (z : ℕ → ℕ → ℝ) (y0 y1 y2 : ℕ → ℝ) (z00 z01 z02 z11 z12 z22 : ℝ) : Prop where
  modular : Modular z
  mom : ∀ a, Mom (z a) (y0 a) (y1 a) (y2 a)
  mom0 : Mom y0 z00 z01 z02
  mom1 : Mom y1 z01 z11 z12
  mom2 : Mom y2 z02 z12 z22

/-- The same in terms of the sums `x` of the `stats` of all sectors. -/
def Baxter (z : ℕ → ℕ → ℝ) (y0 y1 y2 : ℕ → ℝ) (x : Fin 6 → ℝ) : Prop :=
  Ctm z y0 y1 y2 (x 0) (x 0 + x 1) (x 0 + 2 * x 1 + x 3) (x 0 + x 1 + x 2) (x 0 + x 1 + 2 * x 2 + x 4)
    (x 0 + 4 * x 2 - x 3 + 2 * x 4 + x 5)

theorem baxter {W : Net Q} (hW : SymFace W) {A : Blocks V} (h : A.Symm) [∀ q, DecidableEq (V q)]
    (c : ∀ q, V q → ℝ) : Baxter (ZI W) (tr (bchan A A)) (tr (bchan (A.row W) A))
      (tr (bchan (A.row W) (A.row W))) fun i => ∑ q, stats (A.K W c q) (A.Y c q) (c q) i := by
  have g0 : (A.grow fun q => diagonal (c q)) = fun q => (A.Y c q)ᵀ := by
    ext q b x; /-> q : Q;  b : V q;  x : Sigma V  ⊢ A.grow (fun q => diagonal (c q)) q b x = (A.Y c q)ᵀ b x -/ simp [Blocks.grow, Blocks.Y, h q x.1, mul_comm]
  have g1 : (A.row W).grow (A.Y c) = A.K W c := by
    ext q x y
    --> q : Q;  x y : Sigma V  ⊢ (A.row W).grow (A.Y c) q x y = A.K W c q x y
    simp only [Blocks.grow, Blocks.Y, Blocks.K, Blocks.row, Blocks.big, of_apply, Matrix.mul_apply,
      Fintype.sum_sigma, Finset.mul_sum, hW.rot q, mul_assoc]
  have hK (q : Q) : (A.K W c q)ᵀ = A.K W c q := by
    ext x y
    --> x y : Sigma V  ⊢ (A.K W c q)ᵀ x y = A.K W c q x y
    refine sum_congr rfl fun s _ => congrArg₂ _ (hW.diag ..) (sum_congr rfl fun g _ => ?_)
    --> s : Q;  x✝¹ : s ∈ univ;  g : V s;  x✝ : g ∈ univ
    --> ⊢ A y.fst s y.snd g * c s g * A s x.fst g x.snd = A x.fst s x.snd g * c s g * A s y.fst g y.snd
    rw [h y.1, h x.1]; /-> ⊢ A s y.fst g y.snd * c s g * A s x.fst g x.snd = A s x.fst g x.snd * c s g * A s y.fst g y.snd -/ ring
  have e1 (q : Q) : fip (A.Y c q * diagonal (c q)) (A.Y c q * diagonal (c q)) =
      fip (diagonal (c q) * diagonal (c q)) ((A.Y c q)ᵀ * A.Y c q) := by
    rw [fip_mul_left, fip_comm _ (_ * _), fip_mul_right, diagonal_transpose, Matrix.mul_assoc]
  have e2 (q : Q) : fip (A.Y c q * (A.Y c q)ᵀ) (A.Y c q * (A.Y c q)ᵀ) =
      fip ((A.Y c q)ᵀ * A.Y c q) ((A.Y c q)ᵀ * A.Y c q) := by
    rw [fip_mul_left, fip_mul_right, Matrix.mul_assoc]
  have e3 (q : Q) : fip (A.Y c q * (A.Y c q)ᵀ) (A.K W c q * A.K W c q) =
      fip (A.K W c q * A.Y c q) (A.K W c q * A.Y c q) := by
    rw [fip_mul_left, fip_mul_right, Matrix.mul_assoc, hK]
  have e4 (q : Q) := fip_comm ((A.Y c q)ᵀ * A.Y c q) (diagonal (c q) * diagonal (c q))
  --> e4 : ∀ (q : Q), fip ((A.Y c q)ᵀ * A.Y c q) (diagonal (c q) * diagonal (c q)) = fip (diagonal (c q) * diagonal (c q)) ((A.Y c q)ᵀ * A.Y c q)
  have e5 (q : Q) := fip_comm (A.K W c q * A.Y c q) (A.Y c q * diagonal (c q))
  --> e5 : ∀ (q : Q), fip (A.K W c q * A.Y c q) (A.Y c q * diagonal (c q)) = fip (A.Y c q * diagonal (c q)) (A.K W c q * A.Y c q)
  have e6 (q : Q) := fip_comm (A.K W c q * A.K W c q) (A.Y c q * (A.Y c q)ᵀ)
  --> e6 : ∀ (q : Q), fip (A.K W c q * A.K W c q) (A.Y c q * (A.Y c q)ᵀ) = fip (A.Y c q * (A.Y c q)ᵀ) (A.K W c q * A.K W c q)
  have m0 := mom_bchan h h g0 g0
  --> m0 : Mom (tr (bchan A A)) (∑ q, fip (diagonal (c q) * (diagonal (c q))ᵀ) (diagonal (c q) * (diagonal (c q))ᵀ)) (∑ q, fip (diagonal (c q) * (diagonal (c q))ᵀ) ((A.Y c q)ᵀ * (A.Y c q)ᵀᵀ)) (∑ q, fip ((A.Y c q)ᵀ * (A.Y c q)ᵀᵀ) ((A.Y c q)ᵀ * (A.Y c q)ᵀᵀ))
  have m1 := mom_bchan (h.row hW) h g1 g0
  --> m1 : Mom (tr (bchan (A.row W) A)) (∑ q, fip (A.Y c q * (diagonal (c q))ᵀ) (A.Y c q * (diagonal (c q))ᵀ)) (∑ q, fip (A.Y c q * (diagonal (c q))ᵀ) (A.K W c q * (A.Y c q)ᵀᵀ)) (∑ q, fip (A.K W c q * (A.Y c q)ᵀᵀ) (A.K W c q * (A.Y c q)ᵀᵀ))
  have m2 := mom_bchan (h.row hW) (h.row hW) g1 g1
  --> m2 : Mom (tr (bchan (A.row W) (A.row W))) (∑ q, fip (A.Y c q * (A.Y c q)ᵀ) (A.Y c q * (A.Y c q)ᵀ)) (∑ q, fip (A.Y c q * (A.Y c q)ᵀ) (A.K W c q * (A.K W c q)ᵀ)) (∑ q, fip (A.K W c q * (A.K W c q)ᵀ) (A.K W c q * (A.K W c q)ᵀ))
  simp only [diagonal_transpose, transpose_transpose, hK] at m0 m1 m2
  --> m0 : Mom (tr (bchan A A)) (∑ x, fip (diagonal (c x) * diagonal (c x)) (diagonal (c x) * diagonal (c x))) (∑ x, fip (diagonal (c x) * diagonal (c x)) ((A.Y c x)ᵀ * A.Y c x)) (∑ x, fip ((A.Y c x)ᵀ * A.Y c x) ((A.Y c x)ᵀ * A.Y c x))
  --> m1 : Mom (tr (bchan (A.row W) A)) (∑ x, fip (A.Y c x * diagonal (c x)) (A.Y c x * diagonal (c x))) (∑ x, fip (A.Y c x * diagonal (c x)) (A.K W c x * A.Y c x)) (∑ x, fip (A.K W c x * A.Y c x) (A.K W c x * A.Y c x))
  --> m2 : Mom (tr (bchan (A.row W) (A.row W))) … (∑ x, fip (A.Y c x * (A.Y c x)ᵀ) (A.K W c x * A.K W c x)) (∑ x, fip (A.K W c x * A.K W c x) (A.K W c x * A.K W c x))
  simp only [Baxter, Finset.mul_sum, ← sum_add_distrib, ← sum_sub_distrib, stats, Matrix.cons_val, res0, res1,
    res2, fip_sub, sub_fip, e4, e5, e6]
  refine ⟨hW.modular, fun a => (hW.gram (fun _ : Unit => A) a).mom (), ?_, ?_, ?_⟩
  · convert m0 using 2 <;> ring
  · convert m1 using 2 <;> simp only [e1] <;> ring
  · convert m2 using 2 <;> simp only [e1, e2, e3] <;> ring

/-! ### Short rings -/

theorem sum_kron_mul {σ τ : Type*} [Fintype σ] [Fintype τ] (M : σ → Blocks V) (N : τ → Blocks V) :
    ∑ x, ∑ y, (∑ s, bchan (M s) (M s) x y) * ∑ t, bchan (N t) (N t) x y =
      ∑ p, ∑ r, ∑ s, ∑ t, fip (M s p r) (N t p r) ^ 2 := by
  simp only [Fintype.sum_sigma]
  --> ⊢ ∑ x, ∑ y, ∑ x_1, ∑ y_1, (∑ s, bchan (M s) (M s) ⟨x, y⟩ ⟨x_1, y_1⟩) * ∑ t, bchan (N t) (N t) ⟨x, y⟩ ⟨x_1, y_1⟩ = …
  refine sum_congr rfl fun p _ => sum_comm.trans (sum_congr rfl fun r _ => ?_)
  --> p : Q;  x✝¹ : p ∈ univ;  r : Q;  x✝ : r ∈ univ
  --> ⊢ ∑ x, ∑ y, (∑ s, bchan (M s) (M s) ⟨p, x⟩ ⟨r, y⟩) * ∑ t, bchan (N t) (N t) ⟨p, x⟩ ⟨r, y⟩ = …
  have := sum_gram_comm univ univ (fun s (x : V p × V r) => M s p r x.1 x.2) univ
    fun t x => N t p r x.1 x.2
  --> this : ∑ i, ∑ k, (∑ j, M i p r j.1 j.2 * N k p r j.1 j.2) ^ 2 = ∑ j, ∑ j', (∑ i, M i p r j.1 j.2 * M i p r j'.1 j'.2) * ∑ k, N k p r j.1 j.2 * N k p r j'.1 j'.2
  simp only [Fintype.sum_prod_type, fip] at this ⊢
  --> this : ∑ x, ∑ x_1, (∑ x_2, ∑ x_3, M x p r x_2 x_3 * N x_1 p r x_2 x_3) ^ 2 = ∑ x, ∑ x_1, ∑ x_2, ∑ x_3, (∑ x_4, M x_4 p r x x_1 * M x_4 p r x_2 x_3) * ∑ x_4, N x_4 p r x x_1 * N x_4 p r x_2 x_3
  --> ⊢ ∑ x, ∑ y, ∑ x_1, ∑ y_1, (∑ s, bchan (M s) (M s) ⟨p, (x, y)⟩ ⟨r, (x_1, y_1)⟩) * ∑ t, bchan (N t) (N t) ⟨p, (x, y)⟩ ⟨r, (x_1, y_1)⟩ = ∑ s, ∑ t, (∑ i, ∑ j, M s p r i j * N t p r i j) ^ 2
  rw [this]
  --> ⊢ … = ∑ x, ∑ x_1, ∑ x_2, ∑ x_3, (∑ x_4, M x_4 p r x x_1 * M x_4 p r x_2 x_3) * ∑ x_4, N x_4 p r x x_1 * N x_4 p r x_2 x_3
  exact sum_congr rfl fun _ _ => sum_comm

theorem tr_short {A : Blocks V} (h : A.Symm) :
    tr (bchan A A) 2 = ∑ p, ∑ r, fip (A p r) (A p r) ^ 2 ∧
    tr (bchan A A) 3 = ∑ p, ∑ r, ∑ s, fip (A p s * A s r) (A p r) ^ 2 ∧
    tr (bchan A A) 4 = ∑ p, ∑ r, ∑ s, ∑ t, fip (A p s * A s r) (A p t * A t r) ^ 2 := by
  classical
  have hS : (of (bchan A A))ᵀ = of (bchan A A) := by ext x y; /-> x y : (q : Q) × V q × V q  ⊢ (of (bchan A A))ᵀ x y = of (bchan A A) x y -/ exact h.bchan h y x
  have key (i j : ℕ) : tr (bchan A A) (i + j + 1) =
      fip (of (bchan A A) ^ i) (of (bchan A A) ^ (j + 1)) := by
    rw [fip_eq_trace, transpose_pow, hS, ← pow_add]
    --> ⊢ tr (bchan A A) (i + j + 1) = (of (bchan A A) ^ (i + (j + 1))).trace
    exact tr_eq_trace (of (bchan A A)) (by omega)
  let M (s : Q) : Blocks V := fun p r => A p s * A s r
  have h2 (x y) : (of (bchan A A) ^ 2) x y = ∑ s, bchan (M s) (M s) x y := by
    simp only [sq, Matrix.mul_apply, bchan, M, of_apply, Fintype.sum_sigma, Fintype.sum_prod_type,
      Finset.sum_mul_sum]
    --> ⊢ ∑ x_1, ∑ x_2, ∑ x_3, A x.fst x_1 x.snd.1 x_2 * A x.fst x_1 x.snd.2 x_3 * (A x_1 y.fst x_2 y.snd.1 * A x_1 y.fst x_3 y.snd.2) = ∑ s, ∑ i, ∑ j, A x.fst s x.snd.1 i * A s y.fst i y.snd.1 * (A x.fst s x.snd.2 j * A s y.fst j y.snd.2)
    iterate 3 refine sum_congr rfl fun _ _ => ?_
    --> x✝⁵ : Q;  x✝⁴ : x✝⁵ ∈ univ;  x✝³ : V x✝⁵;  x✝² : x✝³ ∈ univ;  x✝¹ : V x✝⁵;  x✝ : x✝¹ ∈ univ
    --> ⊢ A x.fst x✝⁵ x.snd.1 x✝³ * A x.fst x✝⁵ x.snd.2 x✝¹ * (A x✝⁵ y.fst x✝³ y.snd.1 * A x✝⁵ y.fst x✝¹ y.snd.2) = A x.fst x✝⁵ x.snd.1 x✝³ * A x✝⁵ y.fst x✝³ y.snd.1 * (A x.fst x✝⁵ x.snd.2 x✝¹ * A x✝⁵ y.fst x✝¹ y.snd.2)
    ring
  refine ⟨(key 1 0).trans ?_, (key 2 0).trans ?_, (key 2 1).trans ?_⟩ <;> rw [fip]
  --> ⊢ ∑ i, ∑ j, (of (bchan A A) ^ 1) i j * (of (bchan A A) ^ (0 + 1)) i j = ∑ p, ∑ r, fip (A p r) (A p r) ^ 2
  · simpa using sum_kron_mul (fun _ : Unit => A) fun _ : Unit => A
  --> ⊢ ∑ i, ∑ j, (of (bchan A A) ^ 2) i j * (of (bchan A A) ^ (0 + 1)) i j = …
  · simpa [h2] using sum_kron_mul M fun _ : Unit => A
  --> ⊢ ∑ i, ∑ j, (of (bchan A A) ^ 2) i j * (of (bchan A A) ^ (1 + 1)) i j = …
  · simpa [h2] using sum_kron_mul M M

end
end HC

end

section -- HC.Env


/-! An IRF net with a boundary MPS, as plain functions on `ℕ`. This is what the numerical jobs talk about. -/

namespace HC
open Finset Matrix
noncomputable section

/-- Corner states `q < nq`, graph `adj`, face weights `W bl br tl tr`, corner eigenvalues `c q a` and
MPS entries `A p q a b`, for `a < chi p`, `b < chi q`. -/
structure Env where
  nq : ℕ
  adj : ℕ → ℕ → ℕ
  W : Net ℕ
  chi : ℕ → ℕ
  c : ℕ → ℕ → ℝ
  A : ℕ → ℕ → ℕ → ℕ → ℝ

theorem sign_mul_self (n : ℕ) : (-1 : ℝ) ^ n * (-1) ^ n = 1 := by simp [← mul_pow]

namespace Env
variable (E : Env)

structure Valid : Prop where
  adj_le : ∀ p q, E.adj p q ≤ 1
  adj_symm : ∀ p q, E.adj p q = E.adj q p
  face : SymFace E.W
  W_zero : ∀ p q r s, E.adj p q = 0 → E.W p q r s = 0
  A_symm : ∀ p q a b, E.A p q a b = E.A q p b a
  A_supp : ∀ p q a b, E.A p q a b ≠ 0 → p < E.nq ∧ a < E.chi p ∧ E.adj p q = 1

/-- A symmetry: it permutes the corner states by `σ`, and multiplies bond state `(p, a)` by `(-1) ^ sg p a`. -/
structure Aut (σ : ℕ → ℕ) (sg : ℕ → ℕ → ℕ) : Prop where
  inj : σ.Injective
  lt : ∀ p, p < E.nq → σ p < E.nq
  fix : ∀ p, E.nq ≤ p → σ p = p
  adj : ∀ p q, E.adj (σ p) (σ q) = E.adj p q
  W : ∀ p q r s, E.W (σ p) (σ q) (σ r) (σ s) = E.W p q r s
  chi : ∀ p, E.chi (σ p) = E.chi p
  c : ∀ p a, E.c (σ p) a = E.c p a
  A : ∀ p q a b, E.A (σ p) (σ q) a b = (-1) ^ sg p a * (-1) ^ sg q b * E.A p q a b

def net : Net (Fin E.nq) := pull Fin.val E.W

def blocks : Blocks fun q : Fin E.nq => Fin (E.chi q) := fun p q => of fun a b => E.A p q a b

/-- The torus partition function of the net. -/
def z : ℕ → ℕ → ℝ := ZI E.net

def y0 : ℕ → ℝ := tr (bchan E.blocks E.blocks)
def y1 : ℕ → ℝ := tr (bchan (E.blocks.row E.net) E.blocks)
def y2 : ℕ → ℝ := tr (bchan (E.blocks.row E.net) (E.blocks.row E.net))

def T (p r s a b : ℕ) : ℝ := ∑ g ∈ range (E.chi s), E.A p s a g * E.c s g * E.A s r g b

/-- The enlarged corner of sector `q`, at row `(p, a)` and column `(r, b)`. -/
def K (q p r a b : ℕ) : ℝ := ∑ s ∈ range E.nq, E.W s p r q * E.T p r s a b

/-- An engine proves `Encl (E.sector q) lo hi`; see `Valid.sector_eq`. -/
def sector (q : ℕ) : Fin 6 → ℝ :=
  stats (of fun x y : (p : Fin E.nq) × Fin (E.chi p) => E.K q x.1 y.1 x.2 y.2)
    (of fun x (b : Fin (E.chi q)) => E.c x.1 x.2 * E.A x.1 q x.2 b) fun b => E.c q b

def total (i : Fin 6) : ℝ := ∑ q ∈ range E.nq, E.sector q i

/-- `i ↦ (rp i, ra i)`, for `i < n`, lists the rows of sector `q` in any order; `pos` is its inverse. -/
def Rows (q n : ℕ) (rp ra : ℕ → ℕ) (pos : ℕ → ℕ → ℕ) : Prop :=
  (∀ i < n, rp i < E.nq ∧ ra i < E.chi (rp i) ∧ pos (rp i) (ra i) = i) ∧
    ∀ p < E.nq, ∀ a < E.chi p * E.adj p q, pos p a < n ∧ rp (pos p a) = p ∧ ra (pos p a) = a

/-- The product `A p s * A s r`, or `A p r` for `s = nq`. -/
def M (p r s a b : ℕ) : ℝ :=
  if s = E.nq then E.A p r a b else ∑ g ∈ range (E.chi s), E.A p s a g * E.A s r g b

def G (p r s t : ℕ) : ℝ := ∑ a ∈ range (E.chi p), ∑ b ∈ range (E.chi r), E.M p r s a b * E.M p r t a b

/-- The contribution of the pair `p, r` to `E.y0 (i + 2)`. -/
def ring (p r : ℕ) : Fin 3 → ℝ := ![E.G p r E.nq E.nq ^ 2, ∑ s ∈ range E.nq, E.G p r s E.nq ^ 2,
  ∑ s ∈ range E.nq, ∑ t ∈ range E.nq, E.G p r s t ^ 2]

theorem G_symm (p r s t : ℕ) : E.G p r s t = E.G p r t s := by simp only [G, mul_comm]

variable {E}

namespace Valid
variable (h : E.Valid)
include h

theorem symm : E.blocks.Symm := fun _ _ _ _ => h.A_symm ..

theorem net : SymFace E.net := ⟨fun _ _ _ _ => h.face.diag .., fun _ _ _ _ => h.face.mirror ..⟩

theorem baxter : Baxter E.z E.y0 E.y1 E.y2 E.total := by
  unfold total; simp only [sum_range]
  --> ⊢ Baxter E.z E.y0 E.y1 E.y2 fun i => ∑ i_1, E.sector (↑i_1) i
  simp only [sector, K, T, sum_range]
  --> ⊢ Baxter E.z E.y0 E.y1 E.y2 fun i => ∑ i_1, stats (of fun x y => ∑ i, E.W ↑i ↑x.fst ↑y.fst ↑i_1 * ∑ i_2, E.A ↑x.fst ↑i ↑x.snd ↑i_2 * E.c ↑i ↑i_2 * E.A ↑i ↑y.fst ↑i_2 ↑y.snd) (of fun x b => E.c ↑x.fst ↑x.snd * E.A ↑x.fst ↑i_1 ↑x.snd ↑b) (fun b => E.c ↑i_1 ↑b) i
  exact HC.baxter h.net h.symm fun q a => E.c q a

theorem y0_eq (i : Fin 3) : E.y0 (i + 2) = ∑ p ∈ range E.nq, ∑ r ∈ range E.nq, E.ring p r i := by
  obtain ⟨h2, h3, h4⟩ := tr_short h.symm
  --> h2 : tr (bchan E.blocks E.blocks) 2 = ∑ p, ∑ r, fip (E.blocks p r) (E.blocks p r) ^ 2
  --> h3 : tr (bchan E.blocks E.blocks) 3 = ∑ p, ∑ r, ∑ s, fip (E.blocks p s * E.blocks s r) (E.blocks p r) ^ 2
  --> h4 : tr (bchan E.blocks E.blocks) 4 = ∑ p, ∑ r, ∑ s, ∑ t, fip (E.blocks p s * E.blocks s r) (E.blocks p t * E.blocks t r) ^ 2
  have (s : Fin E.nq) : s.1 ≠ E.nq := s.2.ne
  simp only [fip, blocks, Matrix.mul_apply, of_apply] at h2 h3 h4
  --> h2 : tr (bchan E.blocks E.blocks) 2 = ∑ p, ∑ r, (∑ i, ∑ j, E.A ↑p ↑r ↑i ↑j * E.A ↑p ↑r ↑i ↑j) ^ 2
  --> h3 : tr (bchan E.blocks E.blocks) 3 = ∑ p, ∑ r, ∑ s, (∑ i, ∑ j, (∑ j_1, E.A ↑p ↑s ↑i ↑j_1 * E.A ↑s ↑r ↑j_1 ↑j) * E.A ↑p ↑r ↑i ↑j) ^ 2
  --> h4 : tr (bchan E.blocks E.blocks) 4 = ∑ p, ∑ r, ∑ s, ∑ t, (∑ i, ∑ j, (∑ j_1, E.A ↑p ↑s ↑i ↑j_1 * E.A ↑s ↑r ↑j_1 ↑j) * ∑ j_1, E.A ↑p ↑t ↑i ↑j_1 * E.A ↑t ↑r ↑j_1 ↑j) ^ 2
  revert i
  --> ⊢ ∀ (i : Fin 3), E.y0 (↑i + 2) = ∑ p ∈ range E.nq, ∑ r ∈ range E.nq, E.ring p r i
  simp only [Fin.forall_fin_succ, IsEmpty.forall_iff, and_true, ring, cons_val_zero, cons_val_succ, G, M,
    sum_range, this, if_true, if_false, Fin.val_succ, Fin.val_zero, y0]
  exact ⟨h2, h3, h4⟩

theorem A_zero {p q : ℕ} (h0 : E.adj p q = 0) (a b : ℕ) : E.A p q a b = 0 := by
  by_contra hA; have := h.A_supp _ _ _ _ hA; /-> hA : ¬E.A p q a b = 0;  this : p < E.nq ∧ a < E.chi p ∧ E.adj p q = 1  ⊢ False -/ omega

theorem K_symm (q p r a b : ℕ) : E.K q p r a b = E.K q r p b a := by
  refine sum_congr rfl fun s _ => congrArg₂ _ (h.face.diag ..) (sum_congr rfl fun g _ => ?_)
  --> s : ℕ;  x✝¹ : s ∈ range E.nq;  g : ℕ;  x✝ : g ∈ range (E.chi s)
  --> ⊢ E.A p s a g * E.c s g * E.A s r g b = E.A r s b g * E.c s g * E.A s p g a
  rw [h.A_symm p, h.A_symm r]; /-> ⊢ E.A s p g a * E.c s g * E.A s r g b = E.A s r g b * E.c s g * E.A s p g a -/ ring

theorem K_supp {q p r a b : ℕ} (h0 : E.K q p r a b ≠ 0) : p < E.nq ∧ a < E.chi p ∧ E.adj p q = 1 := by
  obtain ⟨s, -, h1⟩ := exists_ne_zero_of_sum_ne_zero h0
  --> s : ℕ;  h1 : E.W s p r q * E.T p r s a b ≠ 0
  obtain ⟨g, -, h2⟩ := exists_ne_zero_of_sum_ne_zero (right_ne_zero_of_mul h1)
  --> g : ℕ;  h2 : E.A p s a g * E.c s g * E.A s r g b ≠ 0
  have := h.A_supp _ _ _ _ (left_ne_zero_of_mul (left_ne_zero_of_mul h2))
  --> this : p < E.nq ∧ a < E.chi p ∧ E.adj p s = 1
  have := mt (h.W_zero p q s r) (by rw [h.face.mirror, h.face.diag]; /-> ⊢ ¬E.W s p r q = 0 -/ exact left_ne_zero_of_mul h1)
  --> this : ¬E.adj p q = 0
  have := h.adj_le p q
  --> this : E.adj p q ≤ 1
  omega

/-- Only common neighbours `s` contribute. -/
theorem K_eq (q p r a b : ℕ) : E.K q p r a b =
    ∑ s ∈ range E.nq, ∑ _u ∈ range (E.adj s p * E.adj s r), E.W s p r q * E.T p r s a b := by
  refine sum_congr rfl fun s _ => ?_
  --> s : ℕ;  x✝ : s ∈ range E.nq
  --> ⊢ E.W s p r q * E.T p r s a b = ∑ _u ∈ range (E.adj s p * E.adj s r), E.W s p r q * E.T p r s a b
  obtain h1 | h1 := Nat.le_one_iff_eq_zero_or_eq_one.1 (h.adj_le s p)
  --> h1 : E.adj s p = 0
  · simp [h.W_zero _ _ _ _ h1]
  --> h1 : E.adj s p = 1
  obtain h2 | h2 := Nat.le_one_iff_eq_zero_or_eq_one.1 (h.adj_le s r)
  --> h2 : E.adj s r = 0
  · simp [h.face.diag s p, h.W_zero _ _ _ _ h2]
  --> h2 : E.adj s r = 1
  simp [h1, h2]

theorem sector_eq {q n rp ra pos} (hr : E.Rows q n rp ra pos) : E.sector q =
    stats (of fun i k : Fin n => E.K q (rp i) (rp k) (ra i) (ra k))
      (of fun i (b : Fin (E.chi q)) => E.c (rp i) (ra i) * E.A (rp i) q (ra i) b) fun b => E.c q b := by
  let f (i : Fin n) : (p : Fin E.nq) × Fin (E.chi p) := ⟨⟨_, (hr.1 i i.2).1⟩, _, (hr.1 i i.2).2.1⟩
  have hf : f.Injective := fun i k e => Fin.ext <| (hr.1 i i.2).2.2.symm.trans <|
    (congrArg (fun x => pos x.1 x.2) e).trans (hr.1 k k.2).2.2
  have key (x : (p : Fin E.nq) × Fin (E.chi p)) (hx : E.adj x.1 q = 1) : x ∈ Set.range f := by
    obtain ⟨h1, h2, h3⟩ := hr.2 x.1 x.1.2 x.2 (by simp [hx])
    --> h1 : pos ↑x.fst ↑x.snd < n;  h2 : rp (pos ↑x.fst ↑x.snd) = ↑x.fst
    --> h3 : ra (pos ↑x.fst ↑x.snd) = ↑x.snd
    exact ⟨⟨_, h1⟩, Sigma.ext (Fin.ext h2) ((Fin.heq_ext_iff (congrArg _ h2)).2 h3)⟩
  refine (stats_congr (p := f) (r := .refl _) (s := 1) (t := 1) ⟨hf, hf, by simp, by simp, by simp [f], ?_⟩
    ⟨hf, Equiv.injective _, by simp, by simp, by simp [f], ?_⟩ fun _ => rfl).symm <;> intro x y <;>
    contrapose! <;> intro h0
  --> x y : (p : Fin E.nq) × Fin (E.chi ↑p);  h0 : of (fun x y => E.K q ↑x.fst ↑y.fst ↑x.snd ↑y.snd) x y ≠ 0
  --> ⊢ x ∈ Set.range f ∧ y ∈ Set.range f
  · exact ⟨key x (h.K_supp h0).2.2, key y (h.K_supp ((h.K_symm ..).trans_ne h0)).2.2⟩
  --> x : (p : Fin E.nq) × Fin (E.chi ↑p);  y : Fin (E.chi q)
  --> h0 : of (fun x b => E.c ↑x.fst ↑x.snd * E.A (↑x.fst) q ↑x.snd ↑b) x y ≠ 0
  --> ⊢ x ∈ Set.range f ∧ y ∈ Set.range ⇑(Equiv.refl (Fin (E.chi q)))
  · exact ⟨key x (h.A_supp _ _ _ _ (right_ne_zero_of_mul h0)).2.2, by simp⟩

theorem M_zero {p r s : ℕ} (h0 : (if s = E.nq then E.adj p r else E.adj p s * E.adj s r) = 0) (a b : ℕ) :
    E.M p r s a b = 0 := by
  unfold M; split_ifs at h0 ⊢
  --> h✝ : s = E.nq;  h0 : E.adj p r = 0  ⊢ E.A p r a b = 0
  · exact h.A_zero h0 ..
  --> h✝ : ¬s = E.nq;  h0 : E.adj p s * E.adj s r = 0
  --> ⊢ ∑ g ∈ range (E.chi s), E.A p s a g * E.A s r g b = 0
  · obtain h0 | h0 := mul_eq_zero.1 h0 <;> simp [h.A_zero h0]

end Valid

namespace Aut
variable {σ sg} (h : E.Aut σ sg)
include h

theorem bij : Function.Bijective fun p : Fin E.nq => Fin.mk _ (h.lt p p.2) :=
  Finite.injective_iff_bijective.1 fun _ _ e => Fin.ext (h.inj (congrArg Fin.val e))

theorem sum (f : ℕ → ℝ) : ∑ p ∈ range E.nq, f p = ∑ p ∈ range E.nq, f (σ p) := by
  rw [sum_range, sum_range, ← h.bij.sum_comp]

theorem T (p r s a b : ℕ) :
    E.T (σ p) (σ r) (σ s) a b = (-1) ^ sg p a * (-1) ^ sg r b * E.T p r s a b := by
  simp only [Env.T, h.chi, h.c, h.A, Finset.mul_sum]
  --> ⊢ ∑ x ∈ range (E.chi s), (-1) ^ sg p a * (-1) ^ sg s x * E.A p s a x * E.c s x * ((-1) ^ sg s x * (-1) ^ sg r b * E.A s r x b) = ∑ i ∈ range (E.chi s), (-1) ^ sg p a * (-1) ^ sg r b * (E.A p s a i * E.c s i * E.A s r i b)
  exact sum_congr rfl fun g _ => by have := sign_mul_self (sg s g); /-> g : ℕ;  x✝ : g ∈ range (E.chi s);  this : (-1) ^ sg s g * (-1) ^ sg s g = 1  ⊢ (-1) ^ sg p a * (-1) ^ sg s g * E.A p s a g * E.c s g * ((-1) ^ sg s g * (-1) ^ sg r b * E.A s r g b) = (-1) ^ sg p a * (-1) ^ sg r b * (E.A p s a g * E.c s g * E.A s r g b) -/ grind

theorem K (q p r a b : ℕ) :
    E.K (σ q) (σ p) (σ r) a b = (-1) ^ sg p a * (-1) ^ sg r b * E.K q p r a b := by
  rw [Env.K, h.sum, Env.K, Finset.mul_sum]
  --> ⊢ ∑ p_1 ∈ range E.nq, E.W (σ p_1) (σ p) (σ r) (σ q) * E.T (σ p) (σ r) (σ p_1) a b = ∑ i ∈ range E.nq, (-1) ^ sg p a * (-1) ^ sg r b * (E.W i p r q * E.T p r i a b)
  exact sum_congr rfl fun s _ => by rw [h.W, h.T]; /-> s : ℕ;  x✝ : s ∈ range E.nq  ⊢ E.W s p r q * ((-1) ^ sg p a * (-1) ^ sg r b * E.T p r s a b) = (-1) ^ sg p a * (-1) ^ sg r b * (E.W s p r q * E.T p r s a b) -/ ring

theorem sector (q : ℕ) : E.sector (σ q) = E.sector q := by
  let f : Equiv.Perm ((p : Fin E.nq) × Fin (E.chi p)) :=
    .sigmaCongr (.ofBijective _ h.bij) fun p => finCongr (h.chi p).symm
  refine (stats_congr (p := f) (r := finCongr (h.chi q).symm) (s := fun x => (-1) ^ sg x.1 x.2)
    (t := fun b => (-1) ^ sg q b)
    ⟨f.injective, f.injective, fun _ => sign_mul_self _, fun _ => sign_mul_self _, fun x y => ?_, by simp⟩
    ⟨f.injective, Equiv.injective _, fun _ => sign_mul_self _, fun _ => sign_mul_self _, fun x b => ?_,
      by simp only [Equiv.range_eq_univ]; simp⟩ fun b => ?_).symm
  --> x y : (p : Fin E.nq) × Fin (E.chi ↑p)
  --> ⊢ of (fun x y => E.K (σ q) ↑x.fst ↑y.fst ↑x.snd ↑y.snd) (f x) (f y) = (-1) ^ sg ↑x.fst ↑x.snd * (-1) ^ sg ↑y.fst ↑y.snd * of (fun x y => E.K q ↑x.fst ↑y.fst ↑x.snd ↑y.snd) x y
  · exact h.K q x.1 y.1 x.2 y.2
  --> x : (p : Fin E.nq) × Fin (E.chi ↑p);  b : Fin (E.chi q)
  --> ⊢ of (fun x b => E.c ↑x.fst ↑x.snd * E.A (↑x.fst) (σ q) ↑x.snd ↑b) (f x) ((finCongr ⋯) b) = (-1) ^ sg ↑x.fst ↑x.snd * (-1) ^ sg q ↑b * of (fun x b => E.c ↑x.fst ↑x.snd * E.A (↑x.fst) q ↑x.snd ↑b) x b
  · exact (congrArg₂ (· * ·) (h.c x.1 x.2) (h.A x.1 q x.2 b)).trans (mul_left_comm ..)
  --> b : Fin (E.chi q)  ⊢ E.c (σ q) ↑((finCongr ⋯) b) = E.c q ↑b
  · exact h.c q b

theorem M (p r s a b : ℕ) :
    E.M (σ p) (σ r) (σ s) a b = (-1) ^ sg p a * (-1) ^ sg r b * E.M p r s a b := by
  simp only [Env.M, h.chi, h.A, h.inj.eq_iff' (h.fix _ le_rfl), mul_ite, Finset.mul_sum]
  --> ⊢ (if s = E.nq then (-1) ^ sg p a * (-1) ^ sg r b * E.A p r a b else ∑ x ∈ range (E.chi s), (-1) ^ sg p a * (-1) ^ sg s x * E.A p s a x * ((-1) ^ sg s x * (-1) ^ sg r b * E.A s r x b)) = if s = E.nq then (-1) ^ sg p a * (-1) ^ sg r b * E.A p r a b else ∑ i ∈ range (E.chi s), (-1) ^ sg p a * (-1) ^ sg r b * (E.A p s a i * E.A s r i b)
  congr 2 with g; have := sign_mul_self (sg s g); /-> g : ℕ;  this : (-1) ^ sg s g * (-1) ^ sg s g = 1  ⊢ (-1) ^ sg p a * (-1) ^ sg s g * E.A p s a g * ((-1) ^ sg s g * (-1) ^ sg r b * E.A s r g b) = (-1) ^ sg p a * (-1) ^ sg r b * (E.A p s a g * E.A s r g b) -/ grind

theorem G (p r s t : ℕ) : E.G (σ p) (σ r) (σ s) (σ t) = E.G p r s t := by
  simp only [Env.G, h.M, h.chi]
  --> ⊢ ∑ x ∈ range (E.chi p), ∑ x_1 ∈ range (E.chi r), (-1) ^ sg p x * (-1) ^ sg r x_1 * E.M p r s x x_1 * ((-1) ^ sg p x * (-1) ^ sg r x_1 * E.M p r t x x_1) = ∑ a ∈ range (E.chi p), ∑ b ∈ range (E.chi r), E.M p r s a b * E.M p r t a b
  congr 1 with a; congr 1 with b
  --> a b : ℕ
  --> ⊢ (-1) ^ sg p a * (-1) ^ sg r b * E.M p r s a b * ((-1) ^ sg p a * (-1) ^ sg r b * E.M p r t a b) = E.M p r s a b * E.M p r t a b
  have := sign_mul_self (sg p a); have := sign_mul_self (sg r b); /-> this✝ : (-1) ^ sg p a * (-1) ^ sg p a = 1;  this : (-1) ^ sg r b * (-1) ^ sg r b = 1 -/ grind

theorem ring (p r : ℕ) : E.ring (σ p) (σ r) = E.ring p r := by
  simp only [Env.ring, ← h.G p r, h.fix _ le_rfl, Matrix.vecCons_inj, true_and, and_true]
  --> ⊢ ∑ s ∈ range E.nq, E.G (σ p) (σ r) s E.nq ^ 2 = ∑ x ∈ range E.nq, E.G (σ p) (σ r) (σ x) E.nq ^ 2 ∧ ∑ s ∈ range E.nq, ∑ t ∈ range E.nq, E.G (σ p) (σ r) s t ^ 2 = ∑ x ∈ range E.nq, ∑ x_1 ∈ range E.nq, E.G (σ p) (σ r) (σ x) (σ x_1) ^ 2
  exact ⟨h.sum _, (h.sum _).trans (sum_congr rfl fun _ _ => h.sum _)⟩

end Aut

theorem Valid.ring_symm (h : E.Valid) (p r : ℕ) : E.ring p r = E.ring r p := by
  have hM (s a b : ℕ) : E.M p r s a b = E.M r p s b a := by
    simp only [M, h.A_symm p, h.A_symm s r, mul_comm]
  have hG (s t : ℕ) : E.G p r s t = E.G r p s t := by simp only [G, hM]; /-> ⊢ ∑ x ∈ range (E.chi p), ∑ x_1 ∈ range (E.chi r), E.M r p s x_1 x * E.M r p t x_1 x = ∑ a ∈ range (E.chi r), ∑ b ∈ range (E.chi p), E.M r p s a b * E.M r p t a b -/ exact sum_comm
  simp only [ring, hG]

end Env

end
end HC

end

section -- LowerH.Fmt



/-! The meaning of num/job/fmt.fx. -/

namespace HC
open Finset Numerics
noncomputable section

abbrev env (j : ℕ) : Env := ⟨eNq j, eAdj j, S.eW j, eChi j, S.eC j, S.eA j⟩

def pNet (i : ℕ) : Net (Fin (pSize i)) := pull Fin.val (S.pW i)

def pPh (i : ℕ) (h : Fin (pSize i)) : Bool := (pSpin i h).testBit 0

/-- PEPS number `i` on the `a × b` torus. -/
def pVec (i a b : ℕ) := irfPeps (pNet i) (pPh i) a b

/-- `⟨ψ i, T ^ k ψ i'⟩`. -/
def pmix (i i' a b k : ℕ) : ℝ := pVec i a b ⬝ᵥ (act (TM a b))^[k] (pVec i' a b)

abbrev pmom (i : ℕ) := pmix i i

theorem moms_pmom (i a b : ℕ) : Moms (Z a b) (pmom i a b) := moms_tr (TM_symm a b) _

theorem pmix_comm (i i' : ℕ) : pmix i i' = pmix i' i := funext₃ fun a b _ => dot_iterate_comm (TM_symm a b) ..

theorem moms_pmix {ι : Type*} (s : Finset ι) (c : ι → ℝ) (f : ι → ℕ) (a b : ℕ) :
    Moms (Z a b) fun k => ∑ x ∈ s, ∑ y ∈ s, c x * c y * pmix (f x) (f y) a b k :=
  moms_comb (TM_symm a b) ..

theorem gram_pmix (a b : ℕ) : Gram (Z a b) (pmix · · a b 0) (pmix · · a b 1) (pmix · · a b 2) := by
  simpa [pmix, act_dot (TM_symm a b), Z] using gram_tr (TM_symm a b) (pVec · a b)

variable {j : ℕ}

theorem eBit_eq (m l : ℕ) : eBit m l = (m.testBit l).toNat := (Nat.toNat_testBit m l).symm

theorem eBit_mul (m l n k : ℕ) : eBit m l * eBit n k = 0 ↔ Ok (m.testBit l) (n.testBit k) := by
  rw [eBit_eq, eBit_eq]; /-> ⊢ (m.testBit l).toNat * (n.testBit k).toNat = 0 ↔ Ok (m.testBit l) (n.testBit k) -/ cases m.testBit l <;> cases n.testBit k <;> decide

theorem eBit_inj (m l n k : ℕ) : eBit m l = eBit n k ↔ m.testBit l = n.testBit k := by
  rw [eBit_eq, eBit_eq]; /-> ⊢ (m.testBit l).toNat = (n.testBit k).toNat ↔ m.testBit l = n.testBit k -/ cases m.testBit l <;> cases n.testBit k <;> decide

def maskBits (k m : ℕ) (l : Fin k) : Bool := m.testBit l

theorem maskBits_bijective (k : ℕ) : Function.Bijective fun m : Fin (2 ^ k) => maskBits k m := by
  convert (finFunctionFinEquiv.symm.trans (.piCongrRight fun _ : Fin k => finTwoEquiv)).bijective
  --> x✝ : Fin (2 ^ k)
  --> ⊢ maskBits k ↑x✝ = (finFunctionFinEquiv.symm.trans (Equiv.piCongrRight fun x => finTwoEquiv)) x✝
  ext l; /-> l : Fin k  ⊢ maskBits k (↑x✝) l = (finFunctionFinEquiv.symm.trans (Equiv.piCongrRight fun x => finTwoEquiv)) x✝ l -/ simp [maskBits, finTwoEquiv, Nat.testBit_eq_decide_div_mod_eq, Fin.ext_iff, Bool.beq_eq_decide_eq]

theorem enum_of_count {E F : Type*} [Fintype F] [DecidableEq E] {p : F → E} {P : E → Prop} [DecidablePred P]
    (h : ∀ e, (∑ f, if p f = e then 1 else 0) = if P e then 1 else 0) : Enum p P := by
  simp only [← card_filter] at h
  --> h : ∀ (e : E), #{i | p i = e} = if P e then 1 else 0
  have (e : E) : P e ↔ ∃ f, p f = e := by simpa using (congrArg (· ≠ 0) (h e)).symm
  refine ⟨fun f g e => card_le_one.1 ((h (p g)).trans_le ?_) f (by simpa) g (by simp),
    fun f => (this _).2 ⟨f, rfl⟩, fun e => (this e).1⟩
  --> f g : F;  e : p f = p g  ⊢ (if P (p g) then 1 else 0) ≤ 1
  split <;> simp

theorem eAdj_le (j p q : ℕ) : eAdj j p q ≤ 1 := by unfold eAdj; /-> ⊢ (if p < eNq j ∧ q < eNq j ∧ ∑ l ∈ range (eK j + 1), eBit (eMask j p) l * eBit (eMask j q) l = 0 ∧ pEdge (ePeps j 0) (eEnd j p 0) (eEnd j q 0) = 1 ∧ pEdge (ePeps j 1) (eEnd j p 1) (eEnd j q 1) = 1 then 1 else 0) ≤ 1 -/ split <;> simp

theorem eAdj_eq_one {p q : ℕ} : eAdj j p q = 1 ↔ p < eNq j ∧ q < eNq j ∧
    Disj (maskBits (eK j + 1) (eMask j p)) (maskBits _ (eMask j q)) ∧
    pEdge (ePeps j 0) (eEnd j p 0) (eEnd j q 0) = 1 ∧ pEdge (ePeps j 1) (eEnd j p 1) (eEnd j q 1) = 1 := by
  simp only [eAdj, Nat.one_ne_zero.ite_eq_left_iff, sum_range, sum_eq_zero_iff, eBit_mul, mem_univ,
    forall_const, Disj, maskBits]

theorem fix_same {v w s : ℕ} (h : S.eSame v w s) (e : ℕ) : S.fix v e = (-1) ^ s * S.fix w e := by
  obtain ⟨h1, h2 | h2⟩ := h
  --> h1 : v / 2 = w / 2;  h2 : w / 2 = 0
  · simp only [S.fix, h1, h2]; /-> ⊢ (-1) ^ v * ↑0 / 2 ^ e = (-1) ^ s * ((-1) ^ w * ↑0 / 2 ^ e) -/ simp
  --> h1 : v / 2 = w / 2;  h2 : v % 2 = (s + w) % 2
  · rw [S.fix, S.fix, h1, neg_one_pow_eq_pow_mod_two, h2, ← neg_one_pow_eq_pow_mod_two]; /-> ⊢ (-1) ^ (s + w) * ↑(w / 2) / 2 ^ e = (-1) ^ s * ((-1) ^ w * ↑(w / 2) / 2 ^ e) -/ ring

theorem pNet_symm {i : ℕ} (h : S.pValid i) : SymFace (pNet i) := by
  replace h (a b c d : Fin (pSize i)) := h a a.2 b b.2 c c.2 d d.2
  --> h : ∀ (a b c d : Fin (pSize i)), pEdge i ↑a ↑b = pEdge i ↑b ↑a ∧ pWord i ↑a ↑b ↑c ↑d = pWord i ↑a ↑c ↑b ↑d ∧ pWord i ↑a ↑b ↑c ↑d = pWord i ↑c ↑d ↑a ↑b
  constructor <;> intro a b c d <;> simp only [pNet, pull, S.pW]
  --> a b c d : Fin (pSize i)
  --> ⊢ (if pEdge i ↑a ↑b = 1 ∧ pEdge i ↑c ↑d = 1 ∧ pEdge i ↑a ↑c = 1 ∧ pEdge i ↑b ↑d = 1 then S.fix (pWord i ↑a ↑b ↑c ↑d) 48 else 0) = if pEdge i ↑a ↑c = 1 ∧ pEdge i ↑b ↑d = 1 ∧ pEdge i ↑a ↑b = 1 ∧ pEdge i ↑c ↑d = 1 then S.fix (pWord i ↑a ↑c ↑b ↑d) 48 else 0
  · rw [(h a b c d).2.1]; /-> ⊢ (if … then S.fix (pWord i ↑a ↑c ↑b ↑d) 48 else 0) = … -/ exact if_congr (by tauto) rfl rfl
  --> a b c d : Fin (pSize i)
  --> ⊢ (if pEdge i ↑a ↑b = 1 ∧ pEdge i ↑c ↑d = 1 ∧ pEdge i ↑a ↑c = 1 ∧ pEdge i ↑b ↑d = 1 then S.fix (pWord i ↑a ↑b ↑c ↑d) 48 else 0) = if pEdge i ↑c ↑d = 1 ∧ pEdge i ↑a ↑b = 1 ∧ pEdge i ↑c ↑a = 1 ∧ pEdge i ↑d ↑b = 1 then S.fix (pWord i ↑c ↑d ↑a ↑b) 48 else 0
  · rw [(h a b c d).2.2, (h a c a a).1, (h b d a a).1]; /-> ⊢ (if pEdge i ↑a ↑b = 1 ∧ pEdge i ↑c ↑d = 1 ∧ … then S.fix (pWord i ↑c ↑d ↑a ↑b) 48 else 0) = if pEdge i ↑c ↑d = 1 ∧ pEdge i ↑a ↑b = 1 ∧ pEdge i ↑c ↑a = 1 ∧ pEdge i ↑d ↑b = 1 then S.fix (pWord i ↑c ↑d ↑a ↑b) 48 else 0 -/ exact if_congr (by tauto) rfl rfl

theorem modular_pmix {i i' : ℕ} (h : S.pValid i) (h' : S.pValid i') (k : ℕ) :
    Modular fun a b => pmix i i' a b k := by
  simp only [pmix, pVec, ← ZI_stack _ _ (Enum.subtype _)]
  --> ⊢ Modular fun a b => ZI (pull Subtype.val (pull (fun x => x.1) (sides Disj) * (pull (fun x => x.2.1) (pNet i) * pull (fun x => x.2.2) (pNet i')))) a b
  have hw := pNet_symm h
  --> hw : SymFace (pNet i)
  have hw' := pNet_symm h'
  --> hw' : SymFace (pNet i')
  have (u v : Fin (k + 1) → Bool) : Disj u v → Disj v u := fun h l => ok_comm.1 (h l)
  refine SymFace.modular ⟨fun p q r s => ?_, fun p q r s => ?_⟩ <;> simp only [pull, Pi.mul_apply, sides]
  --> p q r s : { e // e.1 0 = pPh i e.2.1 ∧ e.1 (Fin.last k) = pPh i' e.2.2 ∧ ∀ (l : Fin k), Ok (e.1 l.castSucc) (e.1 l.succ) }
  --> ⊢ iv (Disj (↑p).1 (↑q).1 ∧ Disj (↑r).1 (↑s).1 ∧ Disj (↑p).1 (↑r).1 ∧ Disj (↑q).1 (↑s).1) * (pNet i (↑p).2.1 (↑q).2.1 (↑r).2.1 (↑s).2.1 * pNet i' (↑p).2.2 (↑q).2.2 (↑r).2.2 (↑s).2.2) = iv (Disj (↑p).1 (↑r).1 ∧ Disj (↑q).1 (↑s).1 ∧ Disj (↑p).1 (↑q).1 ∧ Disj (↑r).1 (↑s).1) * (pNet i (↑p).2.1 (↑r).2.1 (↑q).2.1 (↑s).2.1 * pNet i' (↑p).2.2 (↑r).2.2 (↑q).2.2 (↑s).2.2)
  · exact congrArg₂ _ (iv_congr (by grind)) (congrArg₂ _ (hw.diag ..) (hw'.diag ..))
  --> p q r s : { e // e.1 0 = pPh i e.2.1 ∧ e.1 (Fin.last k) = pPh i' e.2.2 ∧ ∀ (l : Fin k), Ok (e.1 l.castSucc) (e.1 l.succ) }
  --> ⊢ iv (Disj (↑p).1 (↑q).1 ∧ Disj (↑r).1 (↑s).1 ∧ Disj (↑p).1 (↑r).1 ∧ Disj (↑q).1 (↑s).1) * (pNet i (↑p).2.1 (↑q).2.1 (↑r).2.1 (↑s).2.1 * pNet i' (↑p).2.2 (↑q).2.2 (↑r).2.2 (↑s).2.2) = iv (Disj (↑r).1 (↑s).1 ∧ Disj (↑p).1 (↑q).1 ∧ Disj (↑r).1 (↑p).1 ∧ Disj (↑s).1 (↑q).1) * (pNet i (↑r).2.1 (↑s).2.1 (↑p).2.1 (↑q).2.1 * pNet i' (↑r).2.2 (↑s).2.2 (↑p).2.2 (↑q).2.2)
  · exact congrArg₂ _ (iv_congr (by grind)) (congrArg₂ _ (hw.mirror ..) (hw'.mirror ..))

theorem env_pValid (h : S.eValid j) : S.pValid (ePeps j 0) ∧ S.pValid (ePeps j 1) :=
  ⟨h.2.1 0 two_pos, h.2.1 1 one_lt_two⟩

theorem env_valid (h : S.eValid j) : (env j).Valid := by
  obtain ⟨-, hp, ⟨hq, -⟩, hA, -⟩ := h
  --> hp : ∀ e < 2, S.pValid (ePeps j e)
  --> hq : ∀ q < eNq j, eMask j q < 2 ^ (eK j + 1) ∧ eEnd j q 0 < pSize (ePeps j 0) ∧ eEnd j q 1 < pSize (ePeps j 1)
  --> hA : ∀ p < eNq j, ∀ q < p + 1, ∀ a < eLen j p q, ∀ b < eChi j q, S.eSame (eAw j p q a b) (eAw j q p b a) 0
  have hw {p q r s} (h1 : p < eNq j) (h2 : q < eNq j) (h3 : r < eNq j) (h4 : s < eNq j) :=
    And.intro (hp 0 two_pos _ (hq p h1).2.1 _ (hq q h2).2.1 _ (hq r h3).2.1 _ (hq s h4).2.1)
      (hp 1 one_lt_two _ (hq p h1).2.2 _ (hq q h2).2.2 _ (hq r h3).2.2 _ (hq s h4).2.2)
  have hs {p q} (h : eAdj j p q = 1) : eAdj j q p = 1 := by
    obtain ⟨h1, h2, h3, h4⟩ := eAdj_eq_one.1 h
    --> h1 : p < eNq j;  h2 : q < eNq j
    --> h3 : Disj (maskBits (eK j + 1) (eMask j p)) (maskBits (eK j + 1) (eMask j q))
    --> h4 : pEdge (ePeps j 0) (eEnd j p 0) (eEnd j q 0) = 1 ∧ pEdge (ePeps j 1) (eEnd j p 1) (eEnd j q 1) = 1
    rw [(hw h1 h2 h1 h1).1.1, (hw h1 h2 h1 h1).2.1] at h4
    --> h4 : pEdge (ePeps j 0) (eEnd j q 0) (eEnd j p 0) = 1 ∧ pEdge (ePeps j 1) (eEnd j q 1) (eEnd j p 1) = 1
    exact eAdj_eq_one.2 ⟨h2, h1, fun l => ok_comm.1 (h3 l), h4⟩
  have hs (p q : ℕ) : eAdj j p q = eAdj j q p := by
    have := @hs p q; have := @hs q p; have := eAdj_le j p q; have := eAdj_le j q p; /-> this✝² : eAdj j p q = 1 → eAdj j q p = 1;  this✝¹ : eAdj j q p = 1 → eAdj j p q = 1;  this✝ : eAdj j p q ≤ 1;  this : eAdj j q p ≤ 1 -/ omega
  replace hw {p q r s} (h1 : eAdj j p q = 1) (h2 : eAdj j r s = 1) :=
    hw (eAdj_eq_one.1 h1).1 (eAdj_eq_one.1 h1).2.1 (eAdj_eq_one.1 h2).1 (eAdj_eq_one.1 h2).2.1
  refine ⟨eAdj_le j, hs, ⟨fun p q r s => ?_, fun p q r s => ?_⟩, fun p q r s h => ?_, fun p q a b => ?_,
    fun p q a b h => ?_⟩ <;> dsimp only [env, S.eW, S.eA, S.eFace] at *
  --> p q r s : ℕ  ⊢ (long)
  · exact if_ctx_congr (by omega) (fun h => by rw [(hw h.1 h.2.1).1.2.1, (hw h.1 h.2.1).2.2.1]) fun _ => rfl
  --> p q r s : ℕ  ⊢ (long)
  · rw [hs p r, hs q s]
    exact if_ctx_congr (by omega) (fun h => by rw [(hw h.1 h.2.1).1.2.2, (hw h.1 h.2.1).2.2.2]) fun _ => rfl
  --> p q r s : ℕ;  h : eAdj j p q = 0
  --> ⊢ (if eAdj j p q = 1 ∧ eAdj j r s = 1 ∧ eAdj j p r = 1 ∧ eAdj j q s = 1 then S.fix (eScale j) 48 * (S.fix (pWord (ePeps j 0) (eEnd j p 0) (eEnd j q 0) (eEnd j r 0) (eEnd j s 0)) 48 * S.fix (pWord (ePeps j 1) (eEnd j p 1) (eEnd j q 1) (eEnd j r 1) (eEnd j s 1)) 48) else 0) = 0
  · simp [h]
  --> p q a b : ℕ
  --> ⊢ (if eAdj j p q = 1 ∧ a < eChi j p ∧ b < eChi j q then S.fix (eAw j p q a b) 51 else 0) = if eAdj j q p = 1 ∧ b < eChi j q ∧ a < eChi j p then S.fix (eAw j q p b a) 51 else 0
  · wlog hpq : q ≤ p generalizing p q a b
    --> this : ∀ (p q a b : ℕ), q ≤ p → (if eAdj j p q = 1 ∧ a < eChi j p ∧ b < eChi j q then S.fix (eAw j p q a b) 51 else 0) = if eAdj j q p = 1 ∧ b < eChi j q ∧ a < eChi j p then S.fix (eAw j q p b a) 51 else 0
    --> hpq : ¬q ≤ p
    · exact (this _ _ _ _ (by omega)).symm
    --> hpq : q ≤ p
    rw [hs q]
    --> ⊢ … = if eAdj j p q = 1 ∧ b < eChi j q ∧ a < eChi j p then S.fix (eAw j q p b a) 51 else 0
    refine if_ctx_congr (by omega) (fun h => ?_) fun _ => rfl
    --> h : eAdj j p q = 1 ∧ b < eChi j q ∧ a < eChi j p
    --> ⊢ S.fix (eAw j p q a b) 51 = S.fix (eAw j q p b a) 51
    simpa using fix_same (hA p (eAdj_eq_one.1 h.1).1 q (by omega) a (by simp [eLen, h]) b h.2.1) 51
  --> p q a b : ℕ
  --> h : (if eAdj j p q = 1 ∧ a < eChi j p ∧ b < eChi j q then S.fix (eAw j p q a b) 51 else 0) ≠ 0
  --> ⊢ p < eNq j ∧ a < eChi j p ∧ eAdj j p q = 1
  · have h := (ite_ne_right_iff.1 h).1
    --> h : eAdj j p q = 1 ∧ a < eChi j p ∧ b < eChi j q
    exact ⟨(eAdj_eq_one.1 h.1).1, h.2.1, h.1⟩

theorem env_aut (h : S.eValid j) (g : ℕ) : (env j).Aut (eAct j g) (eSgn j g) := by
  by_cases hg : 0 < g ∧ g < eNg j
  swap
  --> hg : ¬(0 < g ∧ g < eNg j)
  · have e : eAct j g = fun q => q := by ext; /-> ⊢ eAct j g x✝ = x✝ -/ exact if_neg (by tauto)
    constructor <;> simp [e, eSgn, hg, Function.Injective]
  --> hg : 0 < g ∧ g < eNg j
  have hv := env_valid h
  --> hv : (env j).Valid
  obtain ⟨he, h⟩ := (h.2.2.2.2 g hg.2).resolve_left hg.1.ne'
  --> he : ePeps j (g % 2) = ePeps j 0;  h : S.eAut j g
  have fix {p} (hp : ¬p < eNq j) : eAct j g p = p := by simp [eAct, hp]
  have lt (p : ℕ) : eAct j g p < eNq j ↔ p < eNq j := by
    by_cases hp : p < eNq j
    --> hp : p < eNq j
    exacts [iff_of_true (h p hp).1 hp, by rw [fix hp]]
  have chi (p : ℕ) : eChi j (eAct j g p) = eChi j p := by
    by_cases hp : p < eNq j
    --> hp : p < eNq j
    exacts [(h p hp).2.1, by rw [fix hp]]
  have h2 {p q} (hp : p < eNq j ∧ q < eNq j) := (h p hp.1).2.2.2.2.2 q hp.2
  --> h2 : ∀ {p q : ℕ}, p < eNq j ∧ q < eNq j → (eAct j g p ≠ eAct j g q ∨ p = q) ∧ eAdj j (eAct j g p) (eAct j g q) = eAdj j p q ∧ ∀ a < if q ≤ p then eLen j p q else 0, ∀ b < eChi j q, S.eSame (eAw j (eAct j g p) (eAct j g q) a b) (eAw j p q a b) (eSgn j g p a + eSgn j g q b)
  have adj (p q : ℕ) : eAdj j (eAct j g p) (eAct j g q) = eAdj j p q := by
    by_cases hp : p < eNq j ∧ q < eNq j
    --> hp : p < eNq j ∧ q < eNq j
    exacts [(h2 hp).2.1, by simp [eAdj, lt, ← and_assoc, hp]]
  refine ⟨fun p q e => ?_, fun p => (lt p).2, fun p hp => fix hp.not_gt, adj, fun p q r s => ?_, chi,
    fun p a => ?_, fun p q a b => ?_⟩
  --> p q : ℕ;  e : eAct j g p = eAct j g q  ⊢ p = q
  · have hq := lt p; rw [e, lt] at hq
    --> hq : q < eNq j ↔ p < eNq j
    by_cases hp : p < eNq j
    --> hp : p < eNq j
    exacts [(h2 ⟨hp, hq.2 hp⟩).1.resolve_left (· e), by rwa [fix hp, fix (mt hq.1 hp)] at e]
  --> p q r s : ℕ  ⊢ (env j).W (eAct j g p) (eAct j g q) (eAct j g r) (eAct j g s) = (env j).W p q r s
  · simp only [S.eW, adj]
    --> ⊢ (if eAdj j p q = 1 ∧ eAdj j r s = 1 ∧ eAdj j p r = 1 ∧ eAdj j q s = 1 then S.fix (eScale j) 48 * (S.eFace j 0 (eAct j g p) (eAct j g q) (eAct j g r) (eAct j g s) * S.eFace j 1 (eAct j g p) (eAct j g q) (eAct j g r) (eAct j g s)) else 0) = if eAdj j p q = 1 ∧ eAdj j r s = 1 ∧ eAdj j p r = 1 ∧ eAdj j q s = 1 then S.fix (eScale j) 48 * (S.eFace j 0 p q r s * S.eFace j 1 p q r s) else 0
    refine ite_congr rfl (fun ha => ?_) fun _ => rfl
    --> ha : eAdj j p q = 1 ∧ eAdj j r s = 1 ∧ eAdj j p r = 1 ∧ eAdj j q s = 1
    --> ⊢ S.fix (eScale j) 48 * (S.eFace j 0 (eAct j g p) (eAct j g q) (eAct j g r) (eAct j g s) * S.eFace j 1 (eAct j g p) (eAct j g q) (eAct j g r) (eAct j g s)) = S.fix (eScale j) 48 * (S.eFace j 0 p q r s * S.eFace j 1 p q r s)
    have h1 := eAdj_eq_one.1 ha.1
    --> h1 : p < eNq j ∧ q < eNq j ∧ Disj (maskBits (eK j + 1) (eMask j p)) (maskBits (eK j + 1) (eMask j q)) ∧ pEdge (ePeps j 0) (eEnd j p 0) (eEnd j q 0) = 1 ∧ pEdge (ePeps j 1) (eEnd j p 1) (eEnd j q 1) = 1
    have h2 := eAdj_eq_one.1 ha.2.1
    --> h2 : r < eNq j ∧ s < eNq j ∧ Disj (maskBits (eK j + 1) (eMask j r)) (maskBits (eK j + 1) (eMask j s)) ∧ pEdge (ePeps j 0) (eEnd j r 0) (eEnd j s 0) = 1 ∧ pEdge (ePeps j 1) (eEnd j r 1) (eEnd j s 1) = 1
    obtain e | e := Nat.mod_two_eq_zero_or_one g <;> rw [e] at he <;>
      simp [S.eFace, he, fun p hp => (h p hp).2.2.1, fun p hp => (h p hp).2.2.2.1, h1, h2, e, mul_comm]
  --> p a : ℕ  ⊢ (env j).c (eAct j g p) a = (env j).c p a
  · by_cases hp : p < eNq j
    --> hp : p < eNq j
    · simp +contextual only [S.eC, chi, (h p hp).2.2.2.2.1]
    --> hp : ¬p < eNq j
    · rw [fix hp]
  --> p q a b : ℕ
  --> ⊢ (env j).A (eAct j g p) (eAct j g q) a b = (-1) ^ eSgn j g p a * (-1) ^ eSgn j g q b * (env j).A p q a b
  · wlog hpq : q ≤ p generalizing p q a b
    --> this : ∀ (p q a b : ℕ), q ≤ p → (env j).A (eAct j g p) (eAct j g q) a b = (-1) ^ eSgn j g p a * (-1) ^ eSgn j g q b * (env j).A p q a b
    --> hpq : ¬q ≤ p
    · rw [hv.A_symm, this _ _ _ _ (by omega), hv.A_symm]; /-> ⊢ (-1) ^ eSgn j g q b * (-1) ^ eSgn j g p a * (env j).A p q a b = … -/ ring
    --> hpq : q ≤ p
    simp only [S.eA, adj, chi, mul_ite, mul_zero, ← pow_add]
    --> ⊢ (if eAdj j p q = 1 ∧ a < eChi j p ∧ b < eChi j q then S.fix (eAw j (eAct j g p) (eAct j g q) a b) 51 else 0) = if eAdj j p q = 1 ∧ a < eChi j p ∧ b < eChi j q then (-1) ^ (eSgn j g p a + eSgn j g q b) * S.fix (eAw j p q a b) 51 else 0
    refine ite_congr rfl (fun ha => ?_) fun _ => rfl
    --> ha : eAdj j p q = 1 ∧ a < eChi j p ∧ b < eChi j q
    --> ⊢ S.fix (eAw j (eAct j g p) (eAct j g q) a b) 51 = (-1) ^ (eSgn j g p a + eSgn j g q b) * S.fix (eAw j p q a b) 51
    have h1 := eAdj_eq_one.1 ha.1
    --> h1 : p < eNq j ∧ q < eNq j ∧ Disj (maskBits (eK j + 1) (eMask j p)) (maskBits (eK j + 1) (eMask j q)) ∧ pEdge (ePeps j 0) (eEnd j p 0) (eEnd j q 0) = 1 ∧ pEdge (ePeps j 1) (eEnd j p 1) (eEnd j q 1) = 1
    exact fix_same ((h2 ⟨h1.1, h1.2.1⟩).2.2 a (by simp [eLen, ha, hpq]) b ha.2.2) 51

theorem env_states (h : S.eValid j) :
    ∃ p : Fin (eNq j) → (Fin (eK j + 1) → Bool) × Fin (pSize (ePeps j 0)) × Fin (pSize (ePeps j 1)),
      (Enum p fun e => (∀ l : Fin (eK j), Ok (e.1 l.castSucc) (e.1 l.succ)) ∧ if ePeps j 0 = 0
        then Ok (e.1 (Fin.last _)) (e.1 0) else e.1 0 = pPh _ e.2.1 ∧ e.1 (Fin.last _) = pPh _ e.2.2) ∧
      (env j).net = S.fix (eScale j) 48 •
        pull p (pull (·.1) (sides Disj) * (pull (·.2.1) (pNet _) * pull (·.2.2) (pNet _))) := by
  obtain ⟨hq, hc⟩ := h.2.2.1
  --> hq : ∀ q < eNq j, eMask j q < 2 ^ (eK j + 1) ∧ eEnd j q 0 < pSize (ePeps j 0) ∧ eEnd j q 1 < pSize (ePeps j 1)
  --> hc : ∀ m < 2 ^ (eK j + 1), ∀ a < pSize (ePeps j 0), ∀ b < pSize (ePeps j 1), (∑ q ∈ range (eNq j), if eMask j q = m ∧ eEnd j q 0 = a ∧ eEnd j q 1 = b then 1 else 0) = eColumn (ePeps j 0) (ePeps j 1) (eK j) m a b
  refine ⟨fun q => (maskBits _ (eMask j q), ⟨_, (hq q q.2).2.1⟩, ⟨_, (hq q q.2).2.2⟩), enum_of_count ?_, ?_⟩
  --> ⊢ ∀ (e : (Fin (eK j + 1) → Bool) × Fin (pSize (ePeps j 0)) × Fin (pSize (ePeps j 1))), (∑ f, if (maskBits (eK j + 1) (eMask j ↑f), ⟨eEnd j (↑f) 0, ⋯⟩, ⟨eEnd j (↑f) 1, ⋯⟩) = e then 1 else 0) = if … then 1 else 0
  · rintro ⟨u, a, b⟩
    --> u : Fin (eK j + 1) → Bool;  a : Fin (pSize (ePeps j 0));  b : Fin (pSize (ePeps j 1))
    --> ⊢ (∑ f, if … = (u, a, b) then 1 else 0) = if (∀ (l : Fin (eK j)), Ok ((u, a, b).1 l.castSucc) ((u, a, b).1 l.succ)) ∧ if ePeps j 0 = 0 then Ok ((u, a, b).1 (Fin.last (eK j))) ((u, a, b).1 0) else (u, a, b).1 0 = pPh (ePeps j 0) (u, a, b).2.1 ∧ (u, a, b).1 (Fin.last (eK j)) = pPh (ePeps j 1) (u, a, b).2.2 then 1 else 0
    obtain ⟨m, rfl⟩ := (maskBits_bijective _).2 u
    --> m : Fin (2 ^ (eK j + 1))  ⊢ (long)
    have e (q : Fin (eNq j)) := (maskBits_bijective _).1.eq_iff (a := ⟨_, (hq q q.2).1⟩) (b := m)
    --> e : ∀ (q : Fin (eNq j)), maskBits (eK j + 1) ↑⟨eMask j ↑q, ⋯⟩ = maskBits (eK j + 1) ↑m ↔ ⟨eMask j ↑q, ⋯⟩ = m
    --> ⊢ (long)
    simp only [Fin.ext_iff] at e
    --> e : ∀ (q : Fin (eNq j)), maskBits (eK j + 1) (eMask j ↑q) = maskBits (eK j + 1) ↑m ↔ eMask j ↑q = ↑m
    --> ⊢ (long)
    simp only [Prod.ext_iff, e, Fin.ext_iff]
    --> ⊢ (∑ x, if eMask j ↑x = ↑m ∧ eEnd j (↑x) 0 = ↑a ∧ eEnd j (↑x) 1 = ↑b then 1 else 0) = if (∀ (l : Fin (eK j)), Ok (maskBits (eK j + 1) (↑m) l.castSucc) (maskBits (eK j + 1) (↑m) l.succ)) ∧ if ePeps j 0 = 0 then Ok (maskBits (eK j + 1) (↑m) (Fin.last (eK j))) (maskBits (eK j + 1) (↑m) 0) else maskBits (eK j + 1) (↑m) 0 = pPh (ePeps j 0) a ∧ maskBits (eK j + 1) (↑m) (Fin.last (eK j)) = pPh (ePeps j 1) b then 1 else 0
    refine ((sum_range _).symm.trans (hc m m.2 a a.2 b b.2)).trans (if_congr ?_ rfl rfl)
    --> ⊢ (∑ l ∈ range (eK j), eBit (↑m) l * eBit (↑m) (l + 1) = 0 ∧ if ePeps j 0 = 0 then eBit (↑m) (eK j) * eBit (↑m) 0 = 0 else eBit (↑m) 0 = eBit (pSpin (ePeps j 0) ↑a) 0 ∧ eBit (↑m) (eK j) = eBit (pSpin (ePeps j 1) ↑b) 0) ↔ …
    simp only [sum_range, sum_eq_zero_iff, mem_univ, forall_const, eBit_mul, eBit_inj, maskBits,
      pPh, Fin.val_castSucc, Fin.val_succ, Fin.val_last, Fin.val_zero]
  --> ⊢ (env j).net = S.fix (eScale j) 48 • pull (fun q => (maskBits (eK j + 1) (eMask j ↑q), ⟨eEnd j (↑q) 0, ⋯⟩, ⟨eEnd j (↑q) 1, ⋯⟩)) …
  · ext p q r s
    --> p q r s : Fin (env j).nq  ⊢ (env j).net p q r s = (S.fix (eScale j) 48 • …) p q r s
    simp only [Env.net, pull, Pi.smul_apply, Pi.mul_apply, sides, pNet, S.pW, S.eW, S.eFace, smul_eq_mul]
    simp only [iv, ite_zero_mul_ite_zero]
    simp only [mul_ite, mul_zero, one_mul]
    refine @if_congr _ _ _ (_) (_) _ _ _ _ ?_ rfl rfl
    simp only [eAdj_eq_one, Fin.is_lt, true_and]
    constructor <;> intro h <;> simp [h]

theorem env_peps (h : S.eValid j) (hi : ePeps j 0 ≠ 0) (a b : ℕ) :
    (env j).z a b = S.fix (eScale j) 48 ^ (a * b) * pmix (ePeps j 0) (ePeps j 1) a b (eK j) := by
  obtain ⟨p, hp, e⟩ := env_states h
  --> p : Fin (eNq j) → (Fin (eK j + 1) → Bool) × Fin (pSize (ePeps j 0)) × Fin (pSize (ePeps j 1))
  --> hp : Enum p fun e => (∀ (l : Fin (eK j)), Ok (e.1 l.castSucc) (e.1 l.succ)) ∧ if ePeps j 0 = 0 then Ok (e.1 (Fin.last (eK j))) (e.1 0) else e.1 0 = pPh (ePeps j 0) e.2.1 ∧ e.1 (Fin.last (eK j)) = pPh (ePeps j 1) e.2.2
  --> e : (env j).net = S.fix (eScale j) 48 • pull p (pull (fun x => x.1) (sides Disj) * (pull (fun x => x.2.1) (pNet (ePeps j 0)) * pull (fun x => x.2.2) (pNet (ePeps j 1))))
  rw [Env.z, e, ZI_smul, ZI_stack (ph := pPh _) (ph' := pPh _), pmix, pVec, pVec]
  --> ⊢ Enum p fun e => e.1 0 = pPh (ePeps j 0) e.2.1 ∧ e.1 (Fin.last (eK j)) = pPh (ePeps j 1) e.2.2 ∧ ∀ (l : Fin (eK j)), Ok (e.1 l.castSucc) (e.1 l.succ)
  convert hp using 2; rw [if_neg hi]; /-> x✝ : (Fin (eK j + 1) → Bool) × Fin (pSize (ePeps j 0)) × Fin (pSize (ePeps j 1))  ⊢ (x✝.1 0 = pPh (ePeps j 0) x✝.2.1 ∧ x✝.1 (Fin.last (eK j)) = pPh (ePeps j 1) x✝.2.2 ∧ ∀ (l : Fin (eK j)), Ok (x✝.1 l.castSucc) (x✝.1 l.succ)) ↔ (∀ (l : Fin (eK j)), Ok (x✝.1 l.castSucc) (x✝.1 l.succ)) ∧ x✝.1 0 = pPh (ePeps j 0) x✝.2.1 ∧ x✝.1 (Fin.last (eK j)) = pPh (ePeps j 1) x✝.2.2 -/ exact and_rotate.symm

theorem env_slab (h : S.eValid j) (hi : ePeps j 0 = 0 ∧ ePeps j 1 = 0) (a b : ℕ) :
    (env j).z a b = S.fix (eScale j) 48 ^ (a * b) * Z (eK j + 1) a b := by
  obtain ⟨p, hp, e⟩ := env_states h
  --> p : Fin (eNq j) → (Fin (eK j + 1) → Bool) × Fin (pSize (ePeps j 0)) × Fin (pSize (ePeps j 1))
  --> hp : Enum p fun e => (∀ (l : Fin (eK j)), Ok (e.1 l.castSucc) (e.1 l.succ)) ∧ if ePeps j 0 = 0 then Ok (e.1 (Fin.last (eK j))) (e.1 0) else e.1 0 = pPh (ePeps j 0) e.2.1 ∧ e.1 (Fin.last (eK j)) = pPh (ePeps j 1) e.2.2
  --> e : (env j).net = S.fix (eScale j) 48 • pull p (pull (fun x => x.1) (sides Disj) * (pull (fun x => x.2.1) (pNet (ePeps j 0)) * pull (fun x => x.2.2) (pNet (ePeps j 1))))
  obtain ⟨h1, h2, h3⟩ := h.1
  --> h1 : pSize 0 = 1;  h2 : pEdge 0 0 0 = 1;  h3 : pWord 0 0 0 0 0 = 2 ^ 49
  have h1 : pSize (ePeps j 0) = 1 ∧ pSize (ePeps j 1) = 1 := by simp [hi, h1]
  have h0 : (∀ x : Fin (pSize (ePeps j 0)), x.1 = 0) ∧ ∀ x : Fin (pSize (ePeps j 1)), x.1 = 0 := by
    constructor <;> omega
  rw [Env.z, e, ZI_smul, ← ZI_slab (col := fun q => (p q).1)]
  --> ⊢ S.fix (eScale j) 48 ^ (a * b) * ZI (pull p (pull (fun x => x.1) (sides Disj) * (pull (fun x => x.2.1) (pNet (ePeps j 0)) * pull (fun x => x.2.2) (pNet (ePeps j 1))))) a b = S.fix (eScale j) 48 ^ (a * b) * ZI (pull (fun q => (p q).1) (sides Disj)) a b
  · refine congrArg (_ * ZI · a b) ?_
    --> ⊢ pull p … = pull (fun q => (p q).1) (sides Disj)
    ext; /-> x✝³ x✝² x✝¹ x✝ : Fin (eNq j)  ⊢ pull p … x✝³ x✝² x✝¹ x✝ = pull (fun q => (p q).1) (sides Disj) x✝³ x✝² x✝¹ x✝ -/ norm_num [pull, pNet, S.pW, h0, hi, h2, h3, S.fix]
  --> ⊢ Enum (fun q => (p q).1) fun u => ∀ (l : Fin (eK j + 1)), Ok (u l) (u (nx l))
  simp only [if_pos hi.1, Fin.forall_fin_succ', nx_castSucc, nx_last] at hp ⊢
  --> hp : Enum p fun e => (∀ (l : Fin (eK j)), Ok (e.1 l.castSucc) (e.1 l.succ)) ∧ Ok (e.1 (Fin.last (eK j))) (e.1 0)
  --> ⊢ Enum (fun q => (p q).1) fun u => (∀ (i : Fin (eK j)), Ok (u i.castSucc) (u i.succ)) ∧ Ok (u (Fin.last (eK j))) (u 0)
  refine ⟨fun x y e => hp.inj (Prod.ext e (by ext <;> simp only [h0])), hp.mem, fun u hu => ?_⟩
  --> u : Fin (eK j + 1) → Bool
  --> hu : (∀ (i : Fin (eK j)), Ok (u i.castSucc) (u i.succ)) ∧ Ok (u (Fin.last (eK j))) (u 0)
  --> ⊢ ∃ f, (p f).1 = u
  exact (hp.surj (u, ⟨0, by omega⟩, ⟨0, by omega⟩) hu).imp fun _ => congrArg Prod.fst

/-- Loops of fewer than 8 steps run one after another, which leaves the cores to the loops inside them. -/
theorem of_serial {P : ℕ → Prop} (h : ∀ x < 7, ∀ y < 7, ∀ z < 7, P ((x * 7 + y) * 7 + z)) (hj : j < 343) :
    P j := by
  simpa only [Nat.div_add_mod'] using h (j / 7 / 7) (by omega) (j / 7 % 7) (by omega) (j % 7) (by omega)

theorem eAll_get (h : S.eAll) (hj : j < eCount) : S.eValid j ∧ j < 343 :=
  ⟨(of_serial h.2 (hj.trans_le h.1)).resolve_left hj.not_ge, hj.trans_le h.1⟩

/-- What the engine proves. -/
def AllSectors : Prop := ∀ j < eCount, Encl (env j).total (bLo j (eNq j)) (bHi j (eNq j))

theorem env_all (h : S.eAll) (hs : AllSectors) (hj : j < eCount) : S.eValid j ∧
    Baxter (env j).z (env j).y0 (env j).y1 (env j).y2 (env j).total ∧
    Encl (env j).total (bLo j (eNq j)) (bHi j (eNq j)) :=
  have h := eAll_get h hj
  ⟨h.1, (env_valid h.1).baxter, hs j hj⟩

end
end HC

end

section -- HC.Eig


/-! Sorted eigenvalues of both signs. -/

namespace HC
open Finset
noncomputable section

variable {ι κ : Type*} [Fintype ι] [Fintype κ] {z : ℕ → ℝ} {e : ι → ℝ} {t : ℝ} {s i : ℕ}

/-- The `i`-th largest value of `e` (counting from 0), or `0` if that is negative or missing. -/
def nth (e : ι → ℝ) (i : ℕ) : ℝ := sInf {t | 0 ≤ t ∧ #{x | t < e x} ≤ i}

theorem nth_spec (e : ι → ℝ) : ∃ σ : Fin (Fintype.card ι) ≃ ι, ∀ i,
    nth e i = (if h : i < Fintype.card ι then max 0 (e (σ ⟨i, h⟩)) else 0) ∧
      ∀ t, nth e i ≤ t ↔ 0 ≤ t ∧ #{x | t < e x} ≤ i := by
  have p := (Fintype.equivFin ι).symm
  --> p : Fin (Fintype.card ι) ≃ ι
  obtain ⟨σ, hσ⟩ : ∃ σ : Fin (Fintype.card ι) ≃ ι, Antitone fun j => e (σ j) :=
    ⟨(Tuple.sort fun j => -e (p j)).trans p,
      fun _ _ h => neg_le_neg_iff.1 (Tuple.monotone_sort (fun j => -e (p j)) h)⟩
  refine ⟨σ, fun i => ?_⟩
  --> i : ℕ
  have : {t | 0 ≤ t ∧ #{x | t < e x} ≤ i} =
      Set.Ici (if h : i < Fintype.card ι then max 0 (e (σ ⟨i, h⟩)) else 0) := by
    ext t
    --> t : ℝ  ⊢ t ∈ {t | 0 ≤ t ∧ #{x | t < e x} ≤ i} ↔ t ∈ …
    split_ifs with h
    --> h : i < Fintype.card ι  ⊢ t ∈ {t | 0 ≤ t ∧ #{x | t < e x} ≤ i} ↔ t ∈ Set.Ici (max 0 (e (σ ⟨i, h⟩)))
    · have := (Tuple.lt_card_gt_iff_apply_gt_of_antitone (j := ⟨i, h⟩) (a := t) hσ).not
      --> this : ¬↑⟨i, h⟩ < #{i | t < e (σ i)} ↔ ¬t < e (σ ⟨i, h⟩)
      rw [card_equiv σ (t := {x | t < e x}) (by simp), not_lt, not_lt] at this
      --> this : #{x | t < e x} ≤ ↑⟨i, h⟩ ↔ e (σ ⟨i, h⟩) ≤ t
      exact (and_congr_right' this).trans max_le_iff.symm
    --> h : ¬i < Fintype.card ι  ⊢ t ∈ {t | 0 ≤ t ∧ #{x | t < e x} ≤ i} ↔ t ∈ Set.Ici 0
    · exact and_iff_left ((card_le_univ _).trans (not_lt.1 h))
  rw [nth, this, csInf_Ici]
  --> ⊢ ((if h : i < Fintype.card ι then max 0 (e (σ ⟨i, h⟩)) else 0) = …) ∧ ∀ (t : ℝ), (if h : i < Fintype.card ι then max 0 (e (σ ⟨i, h⟩)) else 0) ≤ t ↔ 0 ≤ t ∧ #{x | t < e x} ≤ i
  exact ⟨rfl, fun t => (Set.ext_iff.1 this t).symm⟩

theorem nth_le_iff : nth e i ≤ t ↔ 0 ≤ t ∧ #{x | t < e x} ≤ i := ((nth_spec e).choose_spec i).2 t

theorem nth_nonneg (e : ι → ℝ) (i : ℕ) : 0 ≤ nth e i := (nth_le_iff.1 le_rfl).1

theorem nth_anti (e : ι → ℝ) : Antitone (nth e) :=
  fun i _ h => nth_le_iff.2 ⟨nth_nonneg e i, (nth_le_iff.1 le_rfl).2.trans h⟩

theorem nth_eq_zero (h : Fintype.card ι ≤ i) : nth e i = 0 :=
  ((nth_spec e).choose_spec i).1.trans (dif_neg h.not_gt)

theorem le_nth (h : i < #{x | t ≤ e x}) : t ≤ nth e i := by
  by_contra! ht
  --> ht : nth e i < t  ⊢ False
  exact h.not_ge (le_trans (card_le_card (monotone_filter_right _ fun _ _ => ht.trans_le))
    (nth_le_iff.1 le_rfl).2)

theorem nth_zero_le_iff : nth e 0 ≤ t ↔ 0 ≤ t ∧ ∀ x, e x ≤ t := by simp [nth_le_iff]

theorem nth_smul (e : ι → ℝ) (ht : 0 ≤ t) (i : ℕ) : nth (fun x => t * e x) i = t * nth e i := by
  refine eq_of_forall_ge_iff fun u => ?_
  --> u : ℝ  ⊢ nth (fun x => t * e x) i ≤ u ↔ t * nth e i ≤ u
  obtain rfl | ht := ht.eq_or_lt
  --> ht : 0 ≤ 0  ⊢ nth (fun x => 0 * e x) i ≤ u ↔ 0 * nth e i ≤ u
  · simp +contextual [nth_le_iff, not_lt_of_ge]
  --> ht : 0 < t
  · rw [← le_div_iff₀' ht, nth_le_iff, nth_le_iff]
    --> ⊢ 0 ≤ u ∧ #{x | u < t * e x} ≤ i ↔ 0 ≤ u / t ∧ #{x | u / t < e x} ≤ i
    simp [le_div_iff₀' ht, div_lt_iff₀' ht]

/-- The sorted positive eigenvalues (`s = 0`), and the moduli of the negative ones (`s = 1`). -/
def ev (z : ℕ → ℝ) (s : ℕ) : ℕ → ℝ := nth fun x => (-1) ^ s * eig z x

theorem ev_nonneg (z : ℕ → ℝ) (s i : ℕ) : 0 ≤ ev z s i := nth_nonneg _ _

theorem ev_anti (z : ℕ → ℝ) (s : ℕ) : Antitone (ev z s) := nth_anti _

/-- `z 0` is irrelevant. -/
theorem ev_congr {z' : ℕ → ℝ} (h : ∀ c, 0 < c → z c = z' c) : ev z = ev z' := by
  have hs : (fun p : (n : ℕ) × (Fin n → ℝ) => HasSpec z p.2) = fun p => HasSpec z' p.2 :=
    funext fun _ => propext <| forall₂_congr fun c hc => by rw [h c hc]
  have : eigData z = eigData z' := open Classical in
    congrArg (fun P : (n : ℕ) × (Fin n → ℝ) → Prop => if h : ∃ p, P p then h.choose else ⟨0, 0⟩) hs
  unfold ev eig; /-> ⊢ (fun s => nth fun x => (-1) ^ s * (eigData z).snd x) = fun s => nth fun x => (-1) ^ s * (eigData z').snd x -/ rw [this]

namespace HasSpec
variable (h : HasSpec z e)
include h

theorem ev_eq (s : ℕ) : ev z s = nth fun x => (-1) ^ s * e x := by
  refine funext fun i => eq_of_forall_ge_iff fun t => ?_
  --> i : ℕ;  t : ℝ  ⊢ ev z s i ≤ t ↔ nth (fun x => (-1) ^ s * e x) i ≤ t
  rw [ev, nth_le_iff, nth_le_iff]
  --> ⊢ 0 ≤ t ∧ #{x | t < (-1) ^ s * eig z x} ≤ i ↔ 0 ≤ t ∧ #{x | t < (-1) ^ s * e x} ≤ i
  refine and_congr_right fun ht => ?_
  --> ht : 0 ≤ t  ⊢ #{x | t < (-1) ^ s * eig z x} ≤ i ↔ #{x | t < (-1) ^ s * e x} ≤ i
  have := h.spectral.hasSpec.sum_eq h (fun x => if t < (-1) ^ s * x then 1 else 0) (by simpa)
  --> this : (∑ i, if t < (-1) ^ s * eig z i then 1 else 0) = ∑ i, if t < (-1) ^ s * e i then 1 else 0
  simp only [sum_boole, Nat.cast_inj] at this
  --> this : #{x | t < (-1) ^ s * eig z x} = #{x | t < (-1) ^ s * e x}
  rw [this]

theorem ev_le_iff (ht : 0 ≤ t) : ev z s i ≤ t ↔ #{x | t < (-1) ^ s * e x} ≤ i := by
  rw [h.ev_eq, nth_le_iff, and_iff_right ht]

theorem lt_ev_iff (ht : 0 ≤ t) : t < ev z s i ↔ i < #{x | t < (-1) ^ s * e x} :=
  lt_iff_lt_of_le_iff_le (h.ev_le_iff ht)

theorem le_ev (hi : i < #{x | t ≤ (-1) ^ s * e x}) : t ≤ ev z s i := h.ev_eq s ▸ le_nth hi

theorem ev_zero_le_iff : ev z s 0 ≤ t ↔ 0 ≤ t ∧ ∀ x, (-1) ^ s * e x ≤ t := by
  rw [h.ev_eq, nth_zero_le_iff]

theorem le_ev_zero (s : ℕ) (x : ι) : (-1) ^ s * e x ≤ ev z s 0 := (h.ev_zero_le_iff.1 le_rfl).2 x

theorem scale (t : ℝ) : HasSpec (fun c => t ^ c * z c) fun x => t * e x :=
  fun c hc => by simp only [h c hc, mul_pow, mul_sum]

end HasSpec

theorem ev_smul (h : Spectral z) (ht : 0 ≤ t) (s i : ℕ) :
    ev (fun c => t ^ c * z c) s i = t * ev z s i := by
  rw [(h.hasSpec.scale t).ev_eq, ev, ← nth_smul _ ht]
  --> ⊢ nth (fun x => (-1) ^ s * (t * eig z x)) i = nth (fun x => t * ((-1) ^ s * eig z x)) i
  simp only [mul_left_comm]

theorem ev_zero_le_iff_eigs : ev z s 0 ≤ t ↔ ∀ x ∈ eigs z, (-1) ^ s * x ≤ t := by
  simp [ev, nth_zero_le_iff, eigs]

theorem top_eq_ev (z : ℕ → ℝ) : top z = ev z 0 0 :=
  eq_of_forall_ge_iff fun t => (max'_le_iff _ _).trans <| by simp [ev_zero_le_iff_eigs]

theorem rad_eq_ev (z : ℕ → ℝ) : rad z = max (ev z 0 0) (ev z 1 0) :=
  eq_of_forall_ge_iff fun t => (sup'_le_iff _ _).trans <| by simp [ev_zero_le_iff_eigs, abs_le', forall_and]

end
end HC

end

section -- HC.Op


/-! Symmetric operators with given traces, and counting their eigenvalues. -/

namespace HC
open Finset RealInnerProductSpace
noncomputable section

variable {E : Type*} [NormedAddCommGroup E] [InnerProductSpace ℝ E] {ι : Type*} {z : ℕ → ℝ} {σ k : ℕ} {u : ℝ}

theorem exists_comb_perp (v : ι → E) {T : Finset ι} {F : Finset E} (h : #F < #T) :
    ∃ c : ι → ℝ, (∃ i ∈ T, c i ≠ 0) ∧ ∀ f ∈ F, ⟪f, ∑ i ∈ T, c i • v i⟫ = 0 := by
  have : ¬LinearIndepOn ℝ (fun i (f : F) => ⟪f.1, v i⟫) T := fun hl =>
    h.not_ge (by simpa using hl.fintype_card_le_finrank)
  obtain ⟨c, h1, h2⟩ := not_linearIndepOn_finset_iff.1 this
  --> c : ι → ℝ;  h1 : (∑ i ∈ T, c i • fun f => ⟪↑f, v i⟫) = 0;  h2 : ∃ i ∈ T, c i ≠ 0
  exact ⟨c, h2, fun f hf => by simpa [inner_sum, inner_smul_right] using congrFun h1 ⟨f, hf⟩⟩

theorem sum_mul_sq_pos {T : Finset ι} {g c : ι → ℝ} (hg : ∀ i ∈ T, 0 < g i) (hc : ∃ i ∈ T, c i ≠ 0) :
    0 < ∑ i ∈ T, g i * c i ^ 2 :=
  let ⟨i, hi, h⟩ := hc
  sum_pos' (fun i hi => mul_nonneg (hg i hi).le (sq_nonneg _)) ⟨i, hi, mul_pos (hg i hi) (sq_pos_iff.2 h)⟩

/-- `S` is symmetric and `z` is its sequence of traces. -/
structure IsOp (z : ℕ → ℝ) (S : E →ₗ[ℝ] E) : Prop where
  symm : S.IsSymmetric
  trace : ∀ c, 0 < c → z c = (S ^ c).trace ℝ E

namespace IsOp
variable [FiniteDimensional ℝ E] {S : E →ₗ[ℝ] E} (h : IsOp z S)
include h

theorem diag : ∃ (n : ℕ) (e : Fin n → ℝ) (b : OrthonormalBasis (Fin n) ℝ E), HasSpec z e ∧
    (∀ x, S (b x) = e x • b x) ∧ ∀ k v w, ⟪v, (S ^ k) w⟫ = ∑ x, e x ^ k * (⟪b x, v⟫ * ⟪b x, w⟫) := by
  obtain ⟨n, e, b, hb⟩ := exists_eigenbasis h.symm
  --> n : ℕ;  e : Fin n → ℝ;  b : OrthonormalBasis (Fin n) ℝ E;  hb : ∀ (x : Fin n), S (b x) = e x • b x
  have key (k x) : (S ^ k) (b x) = e x ^ k • b x := by
    induction k with
    --> ⊢ (S ^ 0) (b x) = e x ^ 0 • b x
    | zero => simp
    --> ih : (S ^ k) (b x) = e x ^ k • b x  ⊢ (S ^ (k + 1)) (b x) = e x ^ (k + 1) • b x
    | succ k ih => simp [pow_succ', ih, hb, smul_smul, mul_comm]
  refine ⟨_, e, b, fun c hc => ?_, hb, fun k v w => ?_⟩
  --> c : ℕ;  hc : 0 < c  ⊢ z c = ∑ i, e i ^ c
  · simp [h.trace c hc, LinearMap.trace_eq_sum_inner _ b, key, inner_smul_right]
  --> k : ℕ;  v w : E
  · rw [← b.sum_inner_mul_inner]
    --> ⊢ ∑ i, ⟪v, b i⟫ * ⟪b i, (S ^ k) w⟫ = ∑ x, e x ^ k * (⟪b x, v⟫ * ⟪b x, w⟫)
    refine sum_congr rfl fun x _ => ?_
    --> x : Fin n;  x✝ : x ∈ univ  ⊢ ⟪v, b x⟫ * ⟪b x, (S ^ k) w⟫ = e x ^ k * (⟪b x, v⟫ * ⟪b x, w⟫)
    rw [← h.symm.pow k, key, real_inner_smul_left, real_inner_comm v]; /-> ⊢ ⟪v, b x⟫ * (e x ^ k * ⟪b x, w⟫) = e x ^ k * (⟪v, b x⟫ * ⟪b x, w⟫) -/ ring

theorem spectral : Spectral z := let ⟨_, _, _, h, _⟩ := h.diag; h.spectral

theorem gram (v : ι → E) :
    Gram z (fun i j => ⟪v i, v j⟫) (fun i j => ⟪v i, S (v j)⟫) fun i j => ⟪S (v i), S (v j)⟫ := by
  obtain ⟨n, e, b, he, -, hb⟩ := h.diag
  --> n : ℕ;  e : Fin n → ℝ;  b : OrthonormalBasis (Fin n) ℝ E;  he : HasSpec z e
  --> hb : ∀ (k : ℕ) (v w : E), ⟪v, (S ^ k) w⟫ = ∑ x, e x ^ k * (⟪b x, v⟫ * ⟪b x, w⟫)
  exact ⟨n, e, fun i x => ⟪b x, v i⟫, he, fun i j => ⟨by simpa using hb 0 (v i) (v j),
    by simpa using hb 1 (v i) (v j), (h.symm _ _).trans (hb 2 _ _)⟩⟩

theorem norm_le (w : E) : ‖S w‖ ≤ rad z * ‖w‖ := by
  refine le_of_pow_le_pow_left₀ two_ne_zero (mul_nonneg (rad_nonneg z) (norm_nonneg w)) ?_
  --> ⊢ ‖S w‖ ^ 2 ≤ (rad z * ‖w‖) ^ 2
  simpa [mul_pow] using ((h.gram id).mom w).g2_le

theorem jensen {w : E} (hw : ‖w‖ ≤ 1) {c : ℕ} (hc : Even c) (h0 : 0 < c) :
    ⟪w, S w⟫ ^ c ≤ ⟪w, (S ^ c) w⟫ := by
  obtain ⟨n, e, b, -, -, hb⟩ := h.diag
  --> n : ℕ;  e : Fin n → ℝ;  b : OrthonormalBasis (Fin n) ℝ E
  --> hb : ∀ (k : ℕ) (v w : E), ⟪v, (S ^ k) w⟫ = ∑ x, e x ^ k * (⟪b x, v⟫ * ⟪b x, w⟫)
  have := (hc.convexOn_pow (𝕜 := ℝ)).map_add_sum_le (t := univ) (w := fun x => ⟪b x, w⟫ ^ 2) (p := e) (q := 0)
    (fun _ _ => sq_nonneg _) (sub_add_cancel 1 _) (by simp) (by simpa [b.sum_sq_inner_right]) trivial
  --> this : ((1 - ∑ i, ⟪b i, w⟫ ^ 2) • 0 + ∑ i, ⟪b i, w⟫ ^ 2 • e i) ^ c ≤ (1 - ∑ i, ⟪b i, w⟫ ^ 2) • 0 ^ c + ∑ i, ⟪b i, w⟫ ^ 2 • e i ^ c
  have h1 := hb 1 w w
  --> h1 : ⟪w, (S ^ 1) w⟫ = ∑ x, e x ^ 1 * (⟪b x, w⟫ * ⟪b x, w⟫)
  rw [pow_one] at h1
  --> h1 : ⟪w, S w⟫ = ∑ x, e x ^ 1 * (⟪b x, w⟫ * ⟪b x, w⟫)
  simpa [h1, hb, h0.ne', sq, mul_comm] using this

/-- Courant–Fischer. -/
theorem ev_le_iff (hu : 0 ≤ u) : ev z σ k ≤ u ↔
    ∃ F : Finset E, #F ≤ k ∧ ∀ w, (∀ f ∈ F, ⟪f, w⟫ = 0) → (-1) ^ σ * ⟪w, S w⟫ ≤ u * ⟪w, w⟫ := by
  classical
  obtain ⟨n, e, b, he, hS, hb⟩ := h.diag
  --> n : ℕ;  e : Fin n → ℝ;  b : OrthonormalBasis (Fin n) ℝ E;  he : HasSpec z e
  --> hS : ∀ (x : Fin n), S (b x) = e x • b x
  --> hb : ∀ (k : ℕ) (v w : E), ⟪v, (S ^ k) w⟫ = ∑ x, e x ^ k * (⟪b x, v⟫ * ⟪b x, w⟫)
  rw [he.ev_le_iff hu]
  --> ⊢ #{x | u < (-1) ^ σ * e x} ≤ k ↔ …
  refine ⟨fun hk => ⟨image b _, card_image_le.trans hk, fun w hw => ?_⟩, fun ⟨F, hk, hF⟩ => ?_⟩
  --> hk : #{x | u < (-1) ^ σ * e x} ≤ k;  w : E;  hw : ∀ f ∈ image ⇑b {x | u < (-1) ^ σ * e x}, ⟪f, w⟫ = 0
  · change (-1) ^ σ * ⟪w, (S ^ 1) w⟫ ≤ u * ⟪w, (S ^ 0) w⟫
    rw [hb, hb, mul_sum, mul_sum]
    --> ⊢ ∑ i, (-1) ^ σ * (e i ^ 1 * (⟪b i, w⟫ * ⟪b i, w⟫)) ≤ ∑ i, u * (e i ^ 0 * (⟪b i, w⟫ * ⟪b i, w⟫))
    refine sum_le_sum fun x _ => ?_
    --> x : Fin n;  x✝ : x ∈ univ
    --> ⊢ (-1) ^ σ * (e x ^ 1 * (⟪b x, w⟫ * ⟪b x, w⟫)) ≤ u * (e x ^ 0 * (⟪b x, w⟫ * ⟪b x, w⟫))
    obtain hx | hx := lt_or_ge u ((-1) ^ σ * e x)
    --> hx : u < (-1) ^ σ * e x
    · simp [hw (b x) (mem_image_of_mem _ (by simpa))]
    --> hx : (-1) ^ σ * e x ≤ u
    · nlinarith [mul_self_nonneg ⟪b x, w⟫]
  --> x✝ : ∃ F, #F ≤ k ∧ ∀ (w : E), (∀ f ∈ F, ⟪f, w⟫ = 0) → (-1) ^ σ * ⟪w, S w⟫ ≤ u * ⟪w, w⟫;  F : Finset E
  --> hk : #F ≤ k;  hF : ∀ (w : E), (∀ f ∈ F, ⟪f, w⟫ = 0) → (-1) ^ σ * ⟪w, S w⟫ ≤ u * ⟪w, w⟫
  --> ⊢ #{x | u < (-1) ^ σ * e x} ≤ k
  by_contra! hlt
  --> hlt : k < #{x | u < (-1) ^ σ * e x}  ⊢ False
  obtain ⟨c, ⟨i, hi, hc⟩, hp⟩ := exists_comb_perp b (hk.trans_lt hlt)
  --> c : Fin n → ℝ;  hp : ∀ f ∈ F, ⟪f, ∑ i with u < (-1) ^ σ * e i, c i • b i⟫ = 0;  i : Fin n
  --> hi : i ∈ {x | u < (-1) ^ σ * e x};  hc : c i ≠ 0
  refine (hF _ hp).not_gt ?_
  --> ⊢ u * ⟪∑ i with u < (-1) ^ σ * e i, c i • b i, ∑ i with u < (-1) ^ σ * e i, c i • b i⟫ < (-1) ^ σ * ⟪∑ i with u < (-1) ^ σ * e i, c i • b i, S (∑ i with u < (-1) ^ σ * e i, c i • b i)⟫
  simp only [map_sum, map_smul, hS, smul_smul, b.orthonormal.inner_sum, mul_sum, conj_trivial]
  --> ⊢ ∑ i with u < (-1) ^ σ * e i, u * (c i * c i) < ∑ i with u < (-1) ^ σ * e i, (-1) ^ σ * (c i * (c i * e i))
  refine sum_lt_sum (fun j hj => ?_) ⟨i, hi, ?_⟩
  --> j : Fin n;  hj : j ∈ {x | u < (-1) ^ σ * e x}  ⊢ u * (c j * c j) ≤ (-1) ^ σ * (c j * (c j * e j))
  · nlinarith [mul_self_nonneg (c j), (mem_filter.1 hj).2]
  --> ⊢ u * (c i * c i) < (-1) ^ σ * (c i * (c i * e i))
  · nlinarith [mul_self_pos.2 hc, (mem_filter.1 hi).2]

theorem lt_ev (hu : 0 ≤ u) (v : ι → E) {T : Finset ι} (hk : k < #T)
    (hv : ∀ (c : ι → ℝ) w, (∃ i ∈ T, c i ≠ 0) → w = ∑ i ∈ T, c i • v i → u * ⟪w, w⟫ < (-1) ^ σ * ⟪w, S w⟫) :
    u < ev z σ k := by
  by_contra! hle
  --> hle : ev z σ k ≤ u  ⊢ False
  obtain ⟨F, hF, hw⟩ := (h.ev_le_iff hu).1 hle
  --> F : Finset E;  hF : #F ≤ k;  hw : ∀ (w : E), (∀ f ∈ F, ⟪f, w⟫ = 0) → (-1) ^ σ * ⟪w, S w⟫ ≤ u * ⟪w, w⟫
  obtain ⟨c, hc, hp⟩ := exists_comb_perp v (hF.trans_lt hk)
  --> c : ι → ℝ;  hc : ∃ i ∈ T, c i ≠ 0;  hp : ∀ f ∈ F, ⟪f, ∑ i ∈ T, c i • v i⟫ = 0
  exact (hw _ hp).not_gt (hv c _ hc rfl)

omit [FiniteDimensional ℝ E] in
theorem scale (t : ℝ) : IsOp (fun c => t ^ c * z c) (t • S) :=
  ⟨h.symm.smul rfl, fun c hc => by simp [h.trace c hc, smul_pow]⟩

end IsOp

theorem Gram.exists_op {G0 G1 G2 : ι → ι → ℝ} (h : Gram z G0 G1 G2) :
    ∃ (n : ℕ) (S : Module.End ℝ (EuclideanSpace ℝ (Fin n))) (v : ι → EuclideanSpace ℝ (Fin n)), IsOp z S ∧
      G0 = (fun i j => ⟪v i, v j⟫) ∧ G1 = (fun i j => ⟪v i, S (v j)⟫) ∧ G2 = fun i j => ⟪S (v i), S (v j)⟫ := by
  obtain ⟨n, e, v, he, hv⟩ := h
  --> n : ℕ;  e : Fin n → ℝ;  v : ι → Fin n → ℝ;  he : HasSpec z e
  --> hv : ∀ (i j : ι), G0 i j = ∑ x, v i x * v j x ∧ G1 i j = ∑ x, e x * (v i x * v j x) ∧ G2 i j = ∑ x, e x ^ 2 * (v i x * v j x)
  obtain ⟨S, hS⟩ : ∃ S : Module.End ℝ (EuclideanSpace ℝ (Fin n)), ∀ w x, S w x = e x * w x :=
    ⟨(Matrix.diagonal e).toEuclideanLin, fun w x => Matrix.mulVec_diagonal e w.ofLp x⟩
  have key (k w x) : (S ^ k) w x = e x ^ k * w x := by
    induction k with
    --> ⊢ ((S ^ 0) w).ofLp x = e x ^ 0 * w.ofLp x
    | zero => simp
    --> ih : ((S ^ k) w).ofLp x = e x ^ k * w.ofLp x  ⊢ ((S ^ (k + 1)) w).ofLp x = e x ^ (k + 1) * w.ofLp x
    | succ k ih => simp [pow_succ', ih, hS, mul_assoc]
  refine ⟨n, S, fun i => .toLp 2 (v i), ⟨fun a b => ?_, fun c hc => ?_⟩, ?_, ?_, ?_⟩
  swap
  --> c : ℕ;  hc : 0 < c  ⊢ z c = (LinearMap.trace ℝ (EuclideanSpace ℝ (Fin n))) (S ^ c)
  · simp [he c hc, LinearMap.trace_eq_sum_inner _ (EuclideanSpace.basisFun _ ℝ), EuclideanSpace.inner_single_left, key]
  --> a b : EuclideanSpace ℝ (Fin n)  ⊢ ⟪S a, b⟫ = ⟪a, S b⟫
  all_goals
    try ext i j
    simp only [hv, PiLp.inner_apply, hS, RCLike.inner_apply, conj_trivial]
    exact sum_congr rfl fun _ _ => by ring

theorem Gram.symm {G0 G1 G2 : ι → ι → ℝ} (h : Gram z G0 G1 G2) (i j : ι) :
    G0 i j = G0 j i ∧ G1 i j = G1 j i ∧ G2 i j = G2 j i := by
  obtain ⟨n, e, v, -, hv⟩ := h
  --> n : ℕ;  e : Fin n → ℝ;  v : ι → Fin n → ℝ
  --> hv : ∀ (i j : ι), G0 i j = ∑ x, v i x * v j x ∧ G1 i j = ∑ x, e x * (v i x * v j x) ∧ G2 i j = ∑ x, e x ^ 2 * (v i x * v j x)
  simp only [hv, mul_comm (v i _), and_self]

theorem Gram.congr {α : Type*} {G0 G1 G2 : ι → ι → ℝ} {H0 H1 H2 : α → α → ℝ} (h : Gram z G0 G1 G2) (p : α → ι)
    (hp : ∀ i j, H0 i j = G0 (p i) (p j) ∧ H1 i j = G1 (p i) (p j) ∧ H2 i j = G2 (p i) (p j)) : Gram z H0 H1 H2 := by
  obtain ⟨n, e, v, he, hv⟩ := h
  --> n : ℕ;  e : Fin n → ℝ;  v : ι → Fin n → ℝ;  he : HasSpec z e
  --> hv : ∀ (i j : ι), G0 i j = ∑ x, v i x * v j x ∧ G1 i j = ∑ x, e x * (v i x * v j x) ∧ G2 i j = ∑ x, e x ^ 2 * (v i x * v j x)
  exact ⟨n, e, fun i => v (p i), he, fun i j => by simp only [hp, hv, and_self]⟩

/-- The vectors can be given extra components in the kernel. -/
theorem Gram.dilate {m : ℕ} {G0 G1 G2 : ι → ι → ℝ} (h : Gram z G0 G1 G2) (w : ι → Fin m → ℝ) :
    Gram z (fun i j => G0 i j + ∑ x, w i x * w j x) G1 G2 := by
  obtain ⟨n, e, v, he, hv⟩ := h
  --> n : ℕ;  e : Fin n → ℝ;  v : ι → Fin n → ℝ;  he : HasSpec z e
  --> hv : ∀ (i j : ι), G0 i j = ∑ x, v i x * v j x ∧ G1 i j = ∑ x, e x * (v i x * v j x) ∧ G2 i j = ∑ x, e x ^ 2 * (v i x * v j x)
  refine ⟨n + m, Fin.append e 0, fun i => Fin.append (v i) (w i), fun c hc => ?_, fun i j => ?_⟩
  --> c : ℕ;  hc : 0 < c  ⊢ z c = ∑ i, Fin.append e 0 i ^ c
  · simp [Fin.sum_univ_add, he c hc, hc.ne']
  --> i j : ι
  --> ⊢ … i j = ∑ x, (fun i => Fin.append (v i) (w i)) i x * (fun i => Fin.append (v i) (w i)) j x ∧ G1 i j = ∑ x, Fin.append e 0 x * ((fun i => Fin.append (v i) (w i)) i x * (fun i => Fin.append (v i) (w i)) j x) ∧ G2 i j = ∑ x, Fin.append e 0 x ^ 2 * ((fun i => Fin.append (v i) (w i)) i x * (fun i => Fin.append (v i) (w i)) j x)
  · simp [Fin.sum_univ_add, hv]

/-- Gershgorin. -/
theorem quad_le_rows {T : Finset ι} {G : ι → ι → ℝ} (hs : ∀ i j, G i j = G j i) (c : ι → ℝ) :
    ∑ i ∈ T, ∑ j ∈ T, c i * G i j * c j ≤ ∑ i ∈ T, c i ^ 2 * ∑ j ∈ T, |G i j| := by
  have : ∑ i ∈ T, ∑ j ∈ T, 2 * (c i * G i j * c j) ≤ ∑ i ∈ T, ∑ j ∈ T, (c i ^ 2 * |G i j| + c j ^ 2 * |G j i|) := by
    gcongr with i _ j _
    --> i : ι;  a✝¹ : i ∈ T;  j : ι;  a✝ : j ∈ T
    --> ⊢ 2 * (c i * G i j * c j) ≤ c i ^ 2 * |G i j| + c j ^ 2 * |G j i|
    rw [hs j]
    --> ⊢ 2 * (c i * G i j * c j) ≤ c i ^ 2 * |G i j| + c j ^ 2 * |G i j|
    obtain ⟨h, h0⟩ | ⟨h, h0⟩ := abs_cases (G i j) <;> rw [h] <;>
      nlinarith [sq_nonneg (c i - c j), sq_nonneg (c i + c j)]
  simp only [sum_add_distrib] at this
  --> this : … ≤ ∑ x ∈ T, ∑ x_1 ∈ T, c x ^ 2 * |G x x_1| + ∑ x ∈ T, ∑ x_1 ∈ T, c x_1 ^ 2 * |G x_1 x|
  rw [sum_comm (f := fun i j => c j ^ 2 * _)] at this
  --> this : … ≤ … + ∑ y ∈ T, ∑ x ∈ T, c y ^ 2 * |G y x|
  simp only [← mul_sum] at this
  --> this : 2 * ∑ i ∈ T, ∑ i_1 ∈ T, c i * G i i_1 * c i_1 ≤ ∑ x ∈ T, c x ^ 2 * ∑ i ∈ T, |G x i| + ∑ x ∈ T, c x ^ 2 * ∑ i ∈ T, |G x i|
  linarith

theorem exists_complete [Fintype ι] [DecidableEq ι] {G : ι → ι → ℝ} (hs : ∀ i j, G i j = G j i)
    (h1 : ∀ i, ∑ j, |G i j| ≤ 1) :
    ∃ (m : ℕ) (w : ι → Fin m → ℝ), ∀ i j, G i j + ∑ x, w i x * w j x = if i = j then 1 else 0 := by
  obtain ⟨m, w, hw⟩ := exists_dyads (M := .of fun i j => (if i = j then 1 else 0) - G i j) <|
    .of_dotProduct_mulVec_nonneg (by ext i j; simp [hs i, eq_comm]) fun c => by
      --> c : ι → ℝ  ⊢ 0 ≤ star c ⬝ᵥ (Matrix.of fun i j => (if i = j then 1 else 0) - G i j).mulVec c
      have := quad_le_rows (T := univ) hs c
      --> this : ∑ i, ∑ j, c i * G i j * c j ≤ ∑ i, c i ^ 2 * ∑ j, |G i j|
      grw [h1] at this
      --> this : ∑ i, ∑ j, c i * G i j * c j ≤ ∑ i, c i ^ 2 * 1
      simpa [dotProduct, Matrix.mulVec, mul_sum, mul_assoc, mul_sub, sub_mul, sq] using this
  --> m : ℕ;  w : Fin m → ι → ℝ
  --> hw : (Matrix.of fun i j => (if i = j then 1 else 0) - G i j) = ∑ i, Matrix.vecMulVec (w i) (w i)
  refine ⟨m, fun i x => w x i, fun i j => .symm ?_⟩
  --> i j : ι  ⊢ (if i = j then 1 else 0) = G i j + ∑ x, (fun i x => w x i) i x * (fun i x => w x i) j x
  simpa [Matrix.sum_apply, Matrix.vecMulVec_apply, sub_eq_iff_eq_add'] using congrFun₂ hw i j

/-- A matrix whose scaled off-diagonal part has a small Frobenius norm is positive definite. -/
theorem quad_pos_of_fro {n : ℕ} {B : ℕ → ℕ → ℝ} {w c : ℕ → ℝ} (hs : ∀ a b, B a b = B b a) (hw : ∀ a, 0 < w a)
    (hd : ∀ a < n, 1 ≤ w a * B a a) (hf : 2 * ∑ a ∈ range n, w a * ∑ b ∈ range a, w b * B a b ^ 2 < 1)
    (hc : ∃ a ∈ range n, c a ≠ 0) : 0 < ∑ a ∈ range n, ∑ b ∈ range n, c a * B a b * c b := by
  have key (Y : ℝ) (hY : 0 ≤ Y) : 2 * Y * ∑ a ∈ range n, (w a)⁻¹ * c a ^ 2 ≤
      (∑ a ∈ range n, (w a)⁻¹ * c a ^ 2) ^ 2 + 2 * Y ^ 2 * (∑ a ∈ range n, w a * ∑ b ∈ range a, w b * B a b ^ 2) +
        2 * Y * ∑ a ∈ range n, ∑ b ∈ range n, c a * B a b * c b := by
    clear hf hc
    induction n with
    --> hd : ∀ a < 0, 1 ≤ w a * B a a
    --> ⊢ 2 * Y * ∑ a ∈ range 0, (w a)⁻¹ * c a ^ 2 ≤ (∑ a ∈ range 0, (w a)⁻¹ * c a ^ 2) ^ 2 + 2 * Y ^ 2 * ∑ a ∈ range 0, … + 2 * Y * ∑ a ∈ range 0, ∑ b ∈ range 0, c a * B a b * c b
    | zero => simp
    | succ n ih =>
      --> ih : (∀ a < n, 1 ≤ w a * B a a) → 2 * Y * ∑ a ∈ range n, (w a)⁻¹ * c a ^ 2 ≤ (∑ a ∈ range n, (w a)⁻¹ * c a ^ 2) ^ 2 + 2 * Y ^ 2 * ∑ a ∈ range n, w a * ∑ b ∈ range a, w b * B a b ^ 2 + 2 * Y * ∑ a ∈ range n, ∑ b ∈ range n, c a * B a b * c b
      --> hd : ∀ a < n + 1, 1 ≤ w a * B a a
      --> ⊢ 2 * Y * ∑ a ∈ range (n + 1), (w a)⁻¹ * c a ^ 2 ≤ (∑ a ∈ range (n + 1), (w a)⁻¹ * c a ^ 2) ^ 2 + 2 * Y ^ 2 * ∑ a ∈ range (n + 1), … + 2 * Y * ∑ a ∈ range (n + 1), ∑ b ∈ range (n + 1), c a * B a b * c b
      have h0 := hw n
      --> h0 : 0 < w n
      have h1 : 0 ≤ ∑ b ∈ range n, ((w n)⁻¹ * c n ^ 2 * ((w b)⁻¹ * c b ^ 2) + Y ^ 2 * w n * (w b * B n b ^ 2) +
          Y * (c n * B n b * c b + c b * B b n * c n)) := sum_nonneg fun b _ => by
        --> b : ℕ;  x✝ : b ∈ range n
        --> ⊢ 0 ≤ (w n)⁻¹ * c n ^ 2 * ((w b)⁻¹ * c b ^ 2) + Y ^ 2 * w n * (w b * B n b ^ 2) + Y * (c n * B n b * c b + c b * B b n * c n)
        have := hw b
        --> this : 0 < w b
        rw [hs b]; field_simp; /-> ⊢ 0 * w n * w b ≤ c n ^ 2 * c b ^ 2 + w n ^ 2 * w b ^ 2 * Y ^ 2 * B n b ^ 2 + w n * c n * w b * c b * Y * B n b * (1 + 1) -/ linarith [sq_nonneg (c n * c b + Y * w n * w b * B n b)]
      have h2 : Y * c n ^ 2 * (w n)⁻¹ ≤ Y * c n ^ 2 * B n n := by
        gcongr; /-> ⊢ (w n)⁻¹ ≤ B n n -/ exact (inv_le_iff_one_le_mul₀' h0).2 (hd n n.lt_succ_self)
      have h3 := ih fun a ha => hd a (by omega)
      --> h3 : 2 * Y * ∑ a ∈ range n, (w a)⁻¹ * c a ^ 2 ≤ (∑ a ∈ range n, (w a)⁻¹ * c a ^ 2) ^ 2 + 2 * Y ^ 2 * ∑ a ∈ range n, w a * ∑ b ∈ range a, w b * B a b ^ 2 + 2 * Y * ∑ a ∈ range n, ∑ b ∈ range n, c a * B a b * c b
      simp only [sum_range_succ, sum_add_distrib, ← mul_sum] at h1 ⊢
      --> h1 : 0 ≤ (w n)⁻¹ * c n ^ 2 * ∑ i ∈ range n, (w i)⁻¹ * c i ^ 2 + Y ^ 2 * w n * ∑ i ∈ range n, w i * B n i ^ 2 + Y * (∑ x ∈ range n, c n * B n x * c x + ∑ x ∈ range n, c x * B x n * c n)
      --> ⊢ 2 * Y * (∑ a ∈ range n, (w a)⁻¹ * c a ^ 2 + (w n)⁻¹ * c n ^ 2) ≤ (∑ a ∈ range n, (w a)⁻¹ * c a ^ 2 + (w n)⁻¹ * c n ^ 2) ^ 2 + 2 * Y ^ 2 * (∑ a ∈ range n, … + w n * ∑ b ∈ range n, w b * B n b ^ 2) + 2 * Y * (∑ x ∈ range n, ∑ b ∈ range n, c x * B x b * c b + ∑ b ∈ range n, c n * B n b * c b + (∑ x ∈ range n, c x * B x n * c n + c n * B n n * c n))
      linarith [sq_nonneg ((w n)⁻¹ * c n ^ 2)]
  have hY := sum_mul_sq_pos (fun a _ => inv_pos.2 (hw a)) hc
  --> hY : 0 < ∑ i ∈ range n, (w i)⁻¹ * c i ^ 2
  exact pos_of_mul_pos_right (by linarith [key _ hY.le, mul_lt_mul_of_pos_left hf (pow_pos hY 2)]) hY.le

theorem Gram.le_ev {G0 G1 G2 : ι → ι → ℝ} (h : Gram z G0 G1 G2) (p : ℕ → ι) {B : ℕ → ℕ → ℝ} {w : ℕ → ℝ}
    (hf : (∀ a < k + 1, 1 ≤ w a * B a a) ∧ 2 * ∑ a ∈ range (k + 1), w a * ∑ b ∈ range a, w b * B a b ^ 2 < 1)
    (hw : ∀ a, 0 < w a) (hB : ∀ a b, b ≤ a → B a b = (-1) ^ σ * G1 (p a) (p b) - u * G0 (p a) (p b)) :
    u ≤ ev z σ k := by
  obtain ⟨n, S, v, hz, rfl, rfl, -⟩ := h.exists_op
  --> n : ℕ;  S : Module.End ℝ (EuclideanSpace ℝ (Fin n));  v : ι → EuclideanSpace ℝ (Fin n);  hz : IsOp z S
  --> h : Gram z (fun i j => ⟪v i, v j⟫) (fun i j => ⟪v i, S (v j)⟫) G2
  --> hB : ∀ (a b : ℕ), b ≤ a → B a b = (-1) ^ σ * (fun i j => ⟪v i, S (v j)⟫) (p a) (p b) - u * (fun i j => ⟪v i, v j⟫) (p a) (p b)
  refine (le_total u 0).elim (·.trans (ev_nonneg ..)) fun hu => (hz.lt_ev hu (v ∘ p) (T := range (k + 1)) (by simp) ?_).le
  --> hu : 0 ≤ u
  --> ⊢ ∀ (c : ℕ → ℝ) (w : EuclideanSpace ℝ (Fin n)), (∃ i ∈ range (k + 1), c i ≠ 0) → w = ∑ i ∈ range (k + 1), c i • (v ∘ p) i → u * ⟪w, w⟫ < (-1) ^ σ * ⟪w, S w⟫
  rintro c _ hc rfl
  --> c : ℕ → ℝ;  hc : ∃ i ∈ range (k + 1), c i ≠ 0
  --> ⊢ u * ⟪…, ∑ i ∈ range (k + 1), c i • (v ∘ p) i⟫ < (-1) ^ σ * ⟪∑ i ∈ range (k + 1), c i • (v ∘ p) i, S (∑ i ∈ range (k + 1), c i • (v ∘ p) i)⟫
  refine sub_pos.1 <| (quad_pos_of_fro (B := fun a b => (-1) ^ σ * ⟪v (p a), S (v (p b))⟫ - u * ⟪v (p a), v (p b)⟫)
    (fun a b => by simp only [h.symm (p a)]) hw (by simpa [hB] using hf.1) (hf.2.trans_eq' ?_) hc).trans_eq ?_
  --> ⊢ 2 * ∑ a ∈ range (k + 1), w a * ∑ b ∈ range a, w b * B a b ^ 2 = 2 * ∑ a ∈ range (k + 1), w a * ∑ b ∈ range a, w b * ((-1) ^ σ * ⟪v (p a), S (v (p b))⟫ - u * ⟪v (p a), v (p b)⟫) ^ 2
  · congr! 6 with a _ b hb; /-> a : ℕ;  a✝ : a ∈ range (k + 1);  b : ℕ;  hb : b ∈ range a  ⊢ B a b = (-1) ^ σ * ⟪v (p a), S (v (p b))⟫ - u * ⟪v (p a), v (p b)⟫ -/ exact hB a b (mem_range.1 hb).le
  --> ⊢ ∑ a ∈ range (k + 1), ∑ b ∈ range (k + 1), c a * ((-1) ^ σ * ⟪v (p a), S (v (p b))⟫ - u * ⟪v (p a), v (p b)⟫) * c b = … - u * ⟪∑ i ∈ range (k + 1), c i • (v ∘ p) i, ∑ i ∈ range (k + 1), c i • (v ∘ p) i⟫
  · rw [sum_inner, sum_inner]
    --> ⊢ … = (-1) ^ σ * ∑ i ∈ range (k + 1), ⟪c i • (v ∘ p) i, …⟫ - u * ∑ i ∈ range (k + 1), ⟪c i • (v ∘ p) i, …⟫
    simp only [map_sum, map_smul, inner_sum, mul_sum, ← sum_sub_distrib, inner_smul_right, real_inner_smul_left]
    --> ⊢ … = ∑ x ∈ range (k + 1), ∑ x_1 ∈ range (k + 1), ((-1) ^ σ * (c x_1 * (c x * ⟪(v ∘ p) x, S ((v ∘ p) x_1)⟫)) - u * (c x_1 * (c x * ⟪(v ∘ p) x, (v ∘ p) x_1⟫)))
    exact sum_congr rfl fun _ _ => sum_congr rfl fun _ _ => by dsimp; /-> x✝² : x✝³ ∈ range (k + 1);  x✝ : x✝¹ ∈ range (k + 1)  ⊢ c x✝³ * ((-1) ^ σ * ⟪v (p x✝³), S (v (p x✝¹))⟫ - u * ⟪v (p x✝³), v (p x✝¹)⟫) * c x✝¹ = (-1) ^ σ * (c x✝¹ * (c x✝³ * ⟪v (p x✝³), S (v (p x✝¹))⟫)) - u * (c x✝¹ * (c x✝³ * ⟪v (p x✝³), v (p x✝¹)⟫)) -/ ring

end
end HC

end

section -- HC.Label



/-! Labelled matrices as programs see them: the labels are `c < n`, with the rows `R c`. -/

namespace HC
open Finset
noncomputable section

variable {Q I I' H ρ σ : Type*} {n a : ℕ}

def Linked (u v : Fin a → Bool) : Prop := (∀ l, Ok (u l) (u (nx l))) ∧ (∀ l, Ok (v l) (v (nx l))) ∧ Disj u v

/-- A PEPS on a torus is an MPS whose bond states are hidden rings. -/
def ringMat (w : Net H) (ph : H → Bool) (a : ℕ) (x y : Fin a → H) : ℝ := iv (Linked (ph ∘ x) (ph ∘ y)) * irfRow w a x y

theorem SymFace.ringMat {w : Net H} (h : SymFace w) (ph a x y) : ringMat w ph a x y = ringMat w ph a y x :=
  congrArg₂ (· * ·) (iv_congr (by simp only [Linked, Disj, @ok_comm ((ph ∘ x) _) ((ph ∘ y) _)]; tauto)) (h.row_symm ..)

theorem irfPeps_eq_hid [Fintype H] (w : Net H) (ph a) : irfPeps w ph a = hid (ph ∘ ·) (ringMat w ph a) := by
  ext b x
  --> b : ℕ;  x : Fin b → Fin a → Bool  ⊢ irfPeps w ph a b x = hid (fun x => ph ∘ x) (ringMat w ph a) b x
  simp only [irfPeps, hid, pushF, ringMat, mul_sum, prod_mul_distrib, prod_iv, ← mul_assoc, iv_mul_iv, wtI]
  --> ⊢ ∑ x_1, iv (Ind2 x ∧ x = fun j i => ph (x_1 j i)) * ∏ j, irfRow w a (x_1 j) (x_1 (nx j)) = ∑ x_1, iv ((x = fun i => ph ∘ x_1 i) ∧ ∀ (i : Fin b), Linked (ph ∘ x_1 i) (ph ∘ x_1 (nx i))) * ∏ x, irfRow w a (x_1 x) (x_1 (nx x))
  congr! 3
  --> x✝ : Fin b → Fin a → H;  a✝ : x✝ ∈ univ
  --> ⊢ (Ind2 x ∧ x = fun j i => ph (x✝ j i)) ↔ (x = fun i => ph ∘ x✝ i) ∧ ∀ (i : Fin b), Linked (ph ∘ x✝ i) (ph ∘ x✝ (nx i))
  refine and_comm.trans (and_congr_right ?_)
  --> ⊢ (x = fun j i => ph (x✝ j i)) → (Ind2 x ↔ ∀ (i : Fin b), Linked (ph ∘ x✝ i) (ph ∘ x✝ (nx i)))
  rintro rfl
  --> ⊢ (Ind2 fun j i => ph (x✝ j i)) ↔ ∀ (i : Fin b), Linked (ph ∘ x✝ i) (ph ∘ x✝ (nx i))
  simp +contextual [Ind2, Linked, Disj, forall_and]

/-- `F` is the symmetric matrix `A` with the labels `sec`, except that zero rows may be missing. -/
def Stores (R : ℕ → Finset ρ) (F : ℕ → ℕ → ρ → ρ → ℝ) (q : Fin n ≃ Q) (sec : I → Q) (A : I → I → ℝ) : Prop :=
  (∀ i j, A i j = A j i) ∧ ∃ p : ∀ c : Fin n, ∀ x ∈ R c, I, (∀ c x h, sec (p c x h) = q c) ∧
    (∀ c x hx y hy, p c x hx = p c y hy → x = y) ∧ (∀ c x hx d y hy, A (p c x hx) (p d y hy) = F c d x y) ∧
    ∀ i j, A i j ≠ 0 → ∃ c x h, p c x h = i

def sandwich (s t : Finset ρ) (f g : ρ → ℝ) (X : ρ → ρ → ℝ) : ℝ := ∑ x ∈ s, ∑ y ∈ t, f x * g y * X x y

section
variable (s t : Finset ρ) (f g u v : ρ → ℝ)

theorem sandwich_sum (T : Finset σ) (X : σ → ρ → ρ → ℝ) :
    (sandwich s t f g fun x y => ∑ k ∈ T, X k x y) = ∑ k ∈ T, sandwich s t f g (X k) := by
  simp only [sandwich, mul_sum]; /-> ⊢ ∑ x ∈ s, ∑ x_1 ∈ t, ∑ i ∈ T, f x * g x_1 * X i x x_1 = ∑ k ∈ T, ∑ x ∈ s, ∑ y ∈ t, f x * g y * X k x y -/ exact sum_comm_cycle

theorem sandwich_mul : (sandwich s t f g fun x y => u x * v y) = (∑ x ∈ s, f x * u x) * ∑ y ∈ t, g y * v y := by
  simp only [sandwich, sum_mul_sum, mul_mul_mul_comm _ (g _)]

theorem sum_mul_assoc (T : Finset σ) (M : ρ → σ → ℝ) (w : σ → ℝ) :
    ∑ k ∈ T, (∑ x ∈ s, f x * M x k) * w k = ∑ x ∈ s, f x * ∑ k ∈ T, M x k * w k := by
  simp only [mul_sum, sum_mul, mul_assoc]; /-> ⊢ ∑ x ∈ T, ∑ x_1 ∈ s, f x_1 * (M x_1 x * w x) = ∑ x ∈ s, ∑ i ∈ T, f x * (M x i * w i) -/ exact sum_comm

theorem sum_sandwich (S T : Finset σ) (M N : ρ → σ → ℝ) (X : σ → σ → ℝ) (Y : ρ → ρ → ℝ) :
    ∑ x ∈ s, ∑ y ∈ t, sandwich S T (M x) (N y) X * Y x y =
      ∑ k ∈ S, ∑ l ∈ T, X k l * sandwich s t (M · k) (N · l) Y := by
  simpa only [sum_product, sandwich, mul_comm (X _ _)] using
    sum_mul_assoc (S ×ˢ T) (fun k => X k.1 k.2) (s ×ˢ t) (fun k x => M x.1 k.1 * N x.2 k.2) fun x => Y x.1 x.2

end

def ldot (n : ℕ) (R R' : ℕ → Finset ρ) (X Y : ℕ → ρ → ρ → ℝ) : ℝ :=
  ∑ c ∈ range n, ∑ x ∈ R c, ∑ y ∈ R' c, X c x y * Y c x y

def lact (n : ℕ) (R R' : ℕ → Finset ρ) (F F' : ℕ → ℕ → ρ → ρ → ℝ) (X : ℕ → ρ → ρ → ℝ) (c : ℕ) (x y : ρ) : ℝ :=
  ∑ d ∈ range n, sandwich (R d) (R' d) (F c d x) (F' c d y) (X d)

def lblocks (n : ℕ) (R : ℕ → Finset ρ) (F : ℕ → ℕ → ρ → ρ → ℝ) : Blocks fun c : Fin n => R c :=
  fun c d => .of fun x y => F c d x y

namespace Stores
variable {R R' : ℕ → Finset ρ} {F F'} {q : Fin n ≃ Q} {sec : I → Q} {sec' : I' → Q} {A A'}
  (h : Stores R F q sec A) (h' : Stores R' F' q sec' A')
include h

theorem symm : (lblocks n R F).Symm := by
  obtain ⟨hs, p, -, -, he, -⟩ := h
  --> hs : ∀ (i j : I), A i j = A j i;  p : (c : Fin n) → (x : ρ) → x ∈ R ↑c → I
  --> he : ∀ (c : Fin n) (x : ρ) (hx : x ∈ R ↑c) (d : Fin n) (y : ρ) (hy : y ∈ R ↑d), A (p c x hx) (p d y hy) = F (↑c) (↑d) x y
  exact fun c d x y => (he c x x.2 d y y.2).symm.trans ((hs ..).trans (he ..))

variable [Fintype I] [Fintype I']

theorem mps (x : Fin a → Fin n) : (lblocks n R F).mps a x = hid sec A a (q ∘ x) := by
  obtain ⟨-, p, hl, hi, he, hc⟩ := h
  --> p : (c : Fin n) → (x : ρ) → x ∈ R ↑c → I
  --> hl : ∀ (c : Fin n) (x : ρ) (h : x ∈ R ↑c), sec (p c x h) = q c
  --> hi : ∀ (c : Fin n) (x : ρ) (hx : x ∈ R ↑c) (y : ρ) (hy : y ∈ R ↑c), p c x hx = p c y hy → x = y
  --> he : ∀ (c : Fin n) (x : ρ) (hx : x ∈ R ↑c) (d : Fin n) (y : ρ) (hy : y ∈ R ↑d), A (p c x hx) (p d y hy) = F (↑c) (↑d) x y
  --> hc : ∀ (i j : I), A i j ≠ 0 → ∃ c x, ∃ (h : x ∈ R ↑c), p c x h = i
  refine Fintype.sum_of_injective ((fun x => p x.1 x.2 x.2.2) ∘ ·) (Function.Injective.comp_left ?_) _ _
    (fun v hv => mul_eq_zero_of_right _ ?_) fun v => by simp [funext_iff, hl, he, Blocks.big, lblocks]
  --> ⊢ Function.Injective fun x => p x.fst ↑x.snd ⋯
  · rintro ⟨c, x⟩ ⟨d, y⟩ e
    --> c : Fin n;  x : ↥(R ↑c);  d : Fin n;  y : ↥(R ↑d)
    --> e : (fun x => p x.fst ↑x.snd ⋯) ⟨c, x⟩ = (fun x => p x.fst ↑x.snd ⋯) ⟨d, y⟩  ⊢ ⟨c, x⟩ = ⟨d, y⟩
    obtain rfl : c = d := by simpa [hl] using congrArg sec e
    --> ⊢ ⟨c, x⟩ = ⟨c, y⟩
    exact congrArg _ (Subtype.ext (hi _ _ _ _ _ e))
  --> v : Fin a → I;  hv : v ∉ Set.range fun x => (fun x => p x.fst ↑x.snd ⋯) ∘ x
  --> ⊢ (fun v => ∏ i, A (v i) (v (nx i))) v = 0
  · by_contra h0
    --> h0 : ¬(fun v => ∏ i, A (v i) (v (nx i))) v = 0  ⊢ False
    choose c x hx e using fun i => hc _ _ (prod_ne_zero_iff.1 h0 i (mem_univ _))
    --> c : Fin a → Fin n;  x : Fin a → ρ;  hx : ∀ (i : Fin a), x i ∈ R ↑(c i)
    --> e : ∀ (i : Fin a), p (c i) (x i) ⋯ = v i
    exact hv ⟨fun i => ⟨c i, x i, hx i⟩, funext e⟩

include h'

theorem gram [Fintype Q] : let E := lact n R R' F F'
    Gram (fun a => hid sec A a ⬝ᵥ hid sec' A' a) (ldot n R R') (fun X Y => ldot n R R' X (E Y))
      fun X Y => ldot n R R' (E X) (E Y) := by
  have (a : ℕ) : tr (bchan (lblocks n R F) (lblocks n R' F')) a = hid sec A a ⬝ᵥ hid sec' A' a :=
    (Blocks.mps_dot ..).symm.trans <| Fintype.sum_equiv (.piCongrRight fun _ => q) _ _ fun x => by rw [h.mps, h'.mps]; /-> a : ℕ;  x : Fin a → Fin n  ⊢ hid sec A a (⇑q ∘ x) * hid sec' A' a (⇑q ∘ x) = hid sec A a ((Equiv.piCongrRight fun x => q) x) * hid sec' A' a ((Equiv.piCongrRight fun x => q) x) -/ rfl
  simp only [← this]
  --> ⊢ Gram (fun a => tr (bchan (lblocks n R F) (lblocks n R' F')) a) (ldot n R R') (fun X Y => ldot n R R' X (lact n R R' F F' Y)) fun X Y => ldot n R R' (lact n R R' F F' X) (lact n R R' F F' Y)
  refine (gram_tr (h.symm.bchan h'.symm) id).congr (fun X x => X x.1 x.2.1 x.2.2) fun X Y => ?_
  --> X Y : ℕ → ρ → ρ → ℝ
  --> ⊢ (ldot n R R' X Y = (id fun x => X ↑x.fst ↑x.snd.1 ↑x.snd.2) ⬝ᵥ id fun x => Y ↑x.fst ↑x.snd.1 ↑x.snd.2) ∧ ldot n R R' X (lact n R R' F F' Y) = (id fun x => X ↑x.fst ↑x.snd.1 ↑x.snd.2) ⬝ᵥ act … (id fun x => Y ↑x.fst ↑x.snd.1 ↑x.snd.2) ∧ … = act (bchan (lblocks n R F) (lblocks n R' F')) (id fun x => X ↑x.fst ↑x.snd.1 ↑x.snd.2) ⬝ᵥ act (bchan (lblocks n R F) (lblocks n R' F')) (id fun x => Y ↑x.fst ↑x.snd.1 ↑x.snd.2)
  simp only [ldot, lact, sandwich, sum_range, ← sum_coe_sort (R _), ← sum_coe_sort (R' _), dotProduct, act,
    Fintype.sum_sigma, Fintype.sum_prod_type]
  exact ⟨rfl, rfl, rfl⟩

end Stores

end
end HC

end

section -- HC.Digits


/-! Words as numbers. -/

namespace HC
open Finset

def digitsOf (d a : ℕ) [NeZero d] (n : ℕ) (i : Fin a) : Fin d := Fin.ofNat d (n / d ^ (i : ℕ))

variable {d a : ℕ} [NeZero d]

@[simp] theorem digitsOf_val (n : ℕ) (i : Fin a) : (digitsOf d a n i : ℕ) = n / d ^ (i : ℕ) % d := rfl

theorem digitsOf_bijective (d a : ℕ) [NeZero d] :
    Function.Bijective fun n : Fin (d ^ a) => digitsOf d a n := finFunctionFinEquiv.symm.bijective

theorem sum_digitsOf (f : (Fin a → Fin d) → ℝ) :
    ∑ x, f x = ∑ n : Fin (d ^ a), f (digitsOf d a n) := ((digitsOf_bijective d a).sum_comp f).symm

end HC

end

section -- LowerH.Ring




/-! The labelled matrices of a small job. -/

namespace HC
open Finset Numerics

theorem Stores.tr_eq {Q I I' ρ σ : Type*} [Fintype Q] [Fintype I] [Fintype I'] {n} {R : ℕ → Finset ρ} {R' : ℕ → Finset σ} {F F'}
    {q : Fin n ≃ Q} {sec : I → Q} {sec' : I' → Q} {A A'} (h : Stores R F q sec A) (h' : Stores R' F' q sec' A') (a : ℕ) :
    tr (bchan (lblocks n R F) (lblocks n R' F')) a = hid sec A a ⬝ᵥ hid sec' A' a :=
  (Blocks.mps_dot ..).symm.trans <| Fintype.sum_equiv (.piCongrRight fun _ => q) _ _ fun x => by rw [h.mps, h'.mps]; /-> ⊢ hid sec A a (⇑q ∘ x) * hid sec' A' a (⇑q ∘ x) = hid sec A a ((Equiv.piCongrRight fun x => q) x) * hid sec' A' a ((Equiv.piCongrRight fun x => q) x) -/ rfl

namespace Small
open S.gJob
noncomputable section
variable {g c d a : ℕ}

abbrev Row1 := (_ : ℕ) × ℕ × ℕ

def rows1 (g c : ℕ) : Finset Row1 := (range (gSites g)).sigma fun a => range (gMult g c a) ×ˢ range (gChi g a)

def mat1 (g c d : ℕ) (x y : Row1) : ℝ :=
  if gLink g c d = 1 ∧ gAdj g x.1 y.1 = 1 then S.gW g c d x.1 y.1 x.2.1 y.2.1 * S.gHalf g x.1 y.1 x.2.2 y.2.2 else 0

abbrev blocks0 (g : ℕ) := lblocks (gLabels g) (fun c => range (gChi g c)) (S.gHalf g)
abbrev blocks1 (g : ℕ) := lblocks (gLabels g) (rows1 g) (mat1 g)

theorem mem_rows1 {x : Row1} : x ∈ rows1 g c ↔ x.1 < gSites g ∧ x.2.1 < gMult g c x.1 ∧ x.2.2 < gChi g x.1 := by
  simp only [rows1, mem_sigma, mem_product, mem_range]

theorem gLink_le (g c d : ℕ) : gLink g c d ≤ 1 := by
  have := eAdj_le (gSrc g) c d; unfold gLink rLink; /-> this : eAdj (gSrc g) c d ≤ 1  ⊢ (if gLabels g ≤ max c d then 0 else if gRing g = 0 then eAdj (gSrc g) c d else if rClash (gRing g) c c 1 = 0 ∧ rClash (gRing g) d d 1 = 0 ∧ rClash (gRing g) c d 0 = 0 then 1 else 0) ≤ 1 -/ split_ifs <;> omega

theorem rClash_eq_zero {n o : ℕ} : rClash n c d o = 0 ↔ ∀ l : Fin n, Ok (c.testBit l) (d.testBit ((l + o) % n)) := by
  simp only [rClash, sum_range, sum_eq_zero_iff, eBit_mul, mem_univ, true_implies]

theorem rLink_eq_one {n : ℕ} : rLink n c d = 1 ↔ Linked (maskBits n c) (maskBits n d) := by
  simp only [rLink, Nat.one_ne_zero.ite_eq_left_iff, rClash_eq_zero, Linked, Disj, maskBits, nx_val, add_zero, Nat.mod_eq_of_lt (Fin.is_lt _)]

section
variable (hj : S.gJob g) (hr : gRing g ≠ 0) {x y : Row1}
include hj hr

theorem ring_row (hx : x ∈ rows1 g c) : rSpins g x.1 = c % 2 ^ (rLen g 1 + 2) ∧ isRow g c x.1 x.2.1 x.2.2 := by
  obtain ⟨hs, -, -, -, h, -⟩ := (if_neg hr).mp hj.1
  --> hs : slim g = 0;  h : ∀ c < nl g, ∀ a < S.gJob.nx g, ∀ v < gMult g c a, ∀ i < chi g a, isRow g c a v i
  obtain ⟨h1, h2, h3⟩ := mem_rows1.1 hx
  --> h1 : x.fst < gSites g;  h2 : x.snd.1 < gMult g c x.fst;  h3 : x.snd.2 < gChi g x.fst
  have := Nat.ne_zero_of_lt h2
  --> this : gMult g c x.fst ≠ 0
  rw [gMult, if_neg hr, ite_ne_left_iff, ne_comm, ite_ne_right_iff] at this
  --> this : ¬(gLabels g ≤ c ∨ gSites g ≤ x.fst) ∧ c % 2 ^ (rLen g 1 + 2) = rSpins g x.fst ∧ gChi g (gBack g c x.fst) ≠ 0
  exact ⟨this.2.1.symm, h c (not_le.1 (mt .inl this.1)) _ h1 _ h2 _ (h3.trans_eq (if_pos hs).symm)⟩

theorem ring_faces (hx : x ∈ rows1 g c) (hy : y ∈ rows1 g d) :
    let u := rSite g c x.1 x.2.1 x.2.2; let v := rSite g d y.1 y.2.1 y.2.2
    mat1 g c d x y = iv (Linked (maskBits (gRing g) c) (maskBits _ d)) * ∏ l ∈ range (gRing g), S.pW (gSrc g) (u l) (u (l + 1)) (v l) (v (l + 1)) := by
  intro u v
  --> u v : ℕ → ℕ
  --> ⊢ mat1 g c d x y = iv (Linked (maskBits (gRing g) c) (maskBits (gRing g) d)) * ∏ l ∈ range (gRing g), S.pW (gSrc g) (u l) (u (l + 1)) (v l) (v (l + 1))
  obtain ⟨-, (h2 : 2 ≤ gRing g), (h8 : gRing g ≤ 8), -⟩ := (if_neg hr).mp hj.1
  --> h2 : 2 ≤ gRing g;  h8 : gRing g ≤ 8
  have hl : gRing g = rLen g 1 + 1 + (rLen g 0 + 1) := by unfold rLen; /-> ⊢ gRing g = (gRing g - 2 + 1) / 2 + 1 + ((gRing g - 2 + 0) / 2 + 1) -/ omega
  have strip (z) (hz : z < 2) (x y i j) : S.rStrip g z x y i j = ∏ l ∈ range (rLen g z + 1), S.rFace g z x y i j l := by
    rw [prod_subset (range_mono (show _ ≤ 4 by unfold rLen; omega)) fun l _ hl => by exact if_neg (mem_range_succ_iff.not.1 hl)]
    --> ⊢ S.rStrip g z x y i j = ∏ x_1 ∈ range 4, S.rFace g z x y i j x_1
    simp only [S.rStrip, prod_range_succ, prod_range_zero, one_mul]
  have half {c x} (hx : x ∈ rows1 g c) {l} (hl : l ≤ rLen g 1 + 1) : rSite g c x.1 x.2.1 x.2.2 l = rHid g 1 x.1 x.2.2 l := by
    obtain hl | rfl := hl.lt_or_eq
    --> hl : l < rLen g 1 + 1
    exacts [if_pos hl, (ring_row hj hr hx).2.2.1.2.2.elim (·.trans ·.symm)]
  have lt {c x} (hx : x ∈ rows1 g c) : c < gLabels g := not_le.1 fun h => (mem_rows1.1 hx).2.1.ne_bot (if_pos (.inl h))
  rw [mat1, gLink, if_neg (max_lt (lt hx) (lt hy)).not_ge, if_neg hr, ← rLink_eq_one, iv_eq, boole_mul, ite_and]
  --> ⊢ (if rLink (gRing g) c d = 1 then if gAdj g x.fst y.fst = 1 then S.gW g c d x.fst y.fst x.snd.1 y.snd.1 * S.gHalf g x.fst y.fst x.snd.2 y.snd.2 else 0 else 0) = if rLink (gRing g) c d = 1 then … else 0
  refine ite_congr rfl (fun hL => ?_) fun _ => rfl
  --> hL : rLink (gRing g) c d = 1  ⊢ (if gAdj g x.fst y.fst = 1 then … else 0) = …
  split_ifs with ha
  --> ha : gAdj g x.fst y.fst = 1
  --> ⊢ S.gW g c d x.fst y.fst x.snd.1 y.snd.1 * S.gHalf g x.fst y.fst x.snd.2 y.snd.2 = ∏ l ∈ range (gRing g), S.pW (gSrc g) (u l) (u (l + 1)) (v l) (v (l + 1))
  · simp only [S.gW, S.gHalf, if_neg hr, (mem_rows1.1 hx).1, gBack, add_lt_iff_neg_left, Nat.not_lt_zero, if_true, if_false, Nat.add_sub_cancel_left]
    --> ⊢ S.rStrip g 0 (rBack g c x.fst) (rBack g d y.fst) x.snd.1 y.snd.1 * S.rStrip g 1 x.fst y.fst x.snd.2 y.snd.2 = …
    rw [hl, prod_range_add, strip 0 two_pos, strip 1 one_lt_two, mul_comm]
    --> ⊢ (∏ l ∈ range (rLen g 1 + 1), S.rFace g 1 x.fst y.fst x.snd.2 y.snd.2 l) * ∏ l ∈ range (rLen g 0 + 1), S.rFace g 0 (rBack g c x.fst) (rBack g d y.fst) x.snd.1 y.snd.1 l = (∏ x ∈ range (rLen g 1 + 1), S.pW (gSrc g) (u x) (u (x + 1)) (v x) (v (x + 1))) * ∏ x ∈ range (rLen g 0 + 1), S.pW (gSrc g) (u (rLen g 1 + 1 + x)) (u (rLen g 1 + 1 + x + 1)) (v (rLen g 1 + 1 + x)) (v (rLen g 1 + 1 + x + 1))
    congr 1 <;> refine prod_congr rfl fun l hl => (if_pos (mem_range_succ_iff.1 hl)).trans ?_
    --> l : ℕ;  hl : l ∈ range (rLen g 1 + 1)
    --> ⊢ S.pW (gSrc g) (rHid g 1 x.fst x.snd.2 l) (rHid g 1 x.fst x.snd.2 (l + 1)) (rHid g 1 y.fst y.snd.2 l) (rHid g 1 y.fst y.snd.2 (l + 1)) = S.pW (gSrc g) (u l) (u (l + 1)) (v l) (v (l + 1))
    · simp only [u, v, half hx, half hy, (mem_range.1 hl).le, Nat.succ_le_of_lt (mem_range.1 hl)]
    --> l : ℕ;  hl : l ∈ range (rLen g 0 + 1)
    --> ⊢ S.pW (gSrc g) (rHid g 0 (rBack g c x.fst) x.snd.1 l) (rHid g 0 (rBack g c x.fst) x.snd.1 (l + 1)) (rHid g 0 (rBack g d y.fst) y.snd.1 l) (rHid g 0 (rBack g d y.fst) y.snd.1 (l + 1)) = S.pW (gSrc g) (u (rLen g 1 + 1 + l)) (u (rLen g 1 + 1 + l + 1)) (v (rLen g 1 + 1 + l)) (v (rLen g 1 + 1 + l + 1))
    · simp only [u, v, rSite, add_assoc _ l, add_lt_iff_neg_left, Nat.not_lt_zero, if_false, Nat.add_sub_cancel_left]
  --> ha : ¬gAdj g x.fst y.fst = 1
  --> ⊢ 0 = ∏ l ∈ range (gRing g), S.pW (gSrc g) (u l) (u (l + 1)) (v l) (v (l + 1))
  contrapose! ha
  --> ha : 0 ≠ ∏ l ∈ range (gRing g), S.pW (gSrc g) (u l) (u (l + 1)) (v l) (v (l + 1))
  --> ⊢ gAdj g x.fst y.fst = 1
  have e (l) (hl : l < gRing g) : pEdge (gSrc g) (u l) (v l) = 1 := (ite_ne_right_iff.1 (prod_ne_zero_iff.1 ha.symm l (mem_range.2 hl))).1.2.2.1
  obtain ⟨a1, -, ⟨a2, -, a3, -⟩, -⟩ := ring_row hj hr hx
  --> a1 : rSpins g x.fst = c % 2 ^ (rLen g 1 + 2)
  --> a2 : rSite g c x.fst x.snd.1 x.snd.2 0 = x.fst % isRow.n g c x.fst x.snd.1 x.snd.2
  --> a3 : rSite g c x.fst x.snd.1 x.snd.2 (isRow.h g c x.fst x.snd.1 x.snd.2) = x.fst / isRow.n g c x.fst x.snd.1 x.snd.2 % isRow.n g c x.fst x.snd.1 x.snd.2
  obtain ⟨b1, -, ⟨b2, -, b3, -⟩, -⟩ := ring_row hj hr hy
  --> b1 : rSpins g y.fst = d % 2 ^ (rLen g 1 + 2)
  --> b2 : rSite g d y.fst y.snd.1 y.snd.2 0 = y.fst % isRow.n g d y.fst y.snd.1 y.snd.2
  --> b3 : rSite g d y.fst y.snd.1 y.snd.2 (isRow.h g d y.fst y.snd.1 y.snd.2) = y.fst / isRow.n g d y.fst y.snd.1 y.snd.2 % isRow.n g d y.fst y.snd.1 y.snd.2
  refine (if_neg hr).trans (if_pos ⟨if_pos ⟨(congrArg₂ _ a2 b2).symm.trans (e 0 (by omega)),
    (congrArg₂ _ a3 b3).symm.trans (e (rLen g 1 + 1) (by omega))⟩, .inr (rClash_eq_zero.2 fun l => ?_)⟩)
  --> l : Fin (gRing g)  ⊢ Ok ((rSpins g x.fst).testBit ↑l) ((rSpins g y.fst).testBit ((↑l + 0) % gRing g))
  rw [a1, b1, add_zero, Nat.mod_eq_of_lt l.2, Nat.testBit_mod_two_pow, Nat.testBit_mod_two_pow]
  --> ⊢ Ok (decide (↑l < rLen g 1 + 2) && c.testBit ↑l) (decide (↑l < rLen g 1 + 2) && d.testBit ↑l)
  cases decide (l < rLen g 1 + 2)
  --> ⊢ Ok (false && c.testBit ↑l) (false && d.testBit ↑l)
  exacts [by simp [Ok], (rLink_eq_one.1 hL).2.2 l]

theorem ring_stores : Stores (rows1 g) (mat1 g) ((finCongr (if_neg hr : gLabels g = _)).trans (.ofBijective _ (maskBits_bijective _)))
    (pPh (gSrc g) ∘ ·) (ringMat (pNet (gSrc g)) (pPh _) (gRing g)) := by
  obtain ⟨hs, -, -, hv, -, hy⟩ := (if_neg hr).mp hj.1
  --> hs : slim g = 0;  hv : S.pValid (src g)
  --> hy : ∀ y < pSize (src g) ^ ring g, rBroken g y ≠ 0 ∨ hasRow g y
  have h {c x} (hx : x ∈ rows1 g c) := (ring_row hj hr hx).2
  --> h : ∀ {c : ℕ} {x : Row1}, x ∈ rows1 g c → isRow g c x.fst x.snd.1 x.snd.2
  let p (c x) (hx : x ∈ rows1 g c) (l : Fin (gRing g)) : Fin (pSize (gSrc g)) := ⟨_, ((h hx).1 l l.2).1⟩
  have hp (c x hx) : pPh _ ∘ p c x hx = maskBits _ c := funext fun l => (eBit_inj ..).1 ((h hx).1 l l.2).2
  --> hp : ∀ (c : ℕ) (x : Row1) (hx : x ∈ rows1 g c), pPh (gSrc g) ∘ p c x hx = maskBits (gRing g) c
  refine ⟨(pNet_symm hv).ringMat _ _, (p ·), (hp ·), fun c ⟨a, v, i⟩ hx ⟨e, w, j⟩ hy he => ?_, fun c x hx d y hy => ?_, fun x z h0 => ?_⟩
  --> c : Fin (if gRing g = 0 then eNq (gSrc g) else 2 ^ gRing g);  x✝¹ x✝ : Row1;  a v i : ℕ
  --> hx : ⟨a, (v, i)⟩ ∈ rows1 g ↑c;  e w j : ℕ;  hy : ⟨e, (w, j)⟩ ∈ rows1 g ↑c
  --> he : (fun x => p ↑x) c ⟨a, (v, i)⟩ hx = (fun x => p ↑x) c ⟨e, (w, j)⟩ hy  ⊢ ⟨a, (v, i)⟩ = ⟨e, (w, j)⟩
  · have : isRow.y g c a v i = isRow.y g c e w j := sum_congr rfl fun l hl => congrArg (fun f => (f ⟨l, mem_range.1 hl⟩).1 * _) he
    obtain ⟨-, a1, a2, a3⟩ := this ▸ (h hx).2.2
    --> a1 : rKey g (isRow.y g (↑c) e w j) = ⟨a, (v, i)⟩.fst
    --> a2 : rPath g 0 (rBack g ↑c ⟨a, (v, i)⟩.fst) (isRow.y g (↑c) e w j) = ⟨a, (v, i)⟩.snd.1
    --> a3 : rPath g 1 ⟨a, (v, i)⟩.fst (isRow.y g (↑c) e w j) = ⟨a, (v, i)⟩.snd.2
    obtain ⟨-, b1, b2, b3⟩ := (h hy).2.2
    --> b1 : rKey g (isRow.y g ↑c ⟨e, (w, j)⟩.fst ⟨e, (w, j)⟩.snd.1 ⟨e, (w, j)⟩.snd.2) = ⟨e, (w, j)⟩.fst
    --> b2 : rPath g 0 (rBack g ↑c ⟨e, (w, j)⟩.fst) (isRow.y g ↑c ⟨e, (w, j)⟩.fst ⟨e, (w, j)⟩.snd.1 ⟨e, (w, j)⟩.snd.2) = ⟨e, (w, j)⟩.snd.1
    --> b3 : rPath g 1 ⟨e, (w, j)⟩.fst (isRow.y g ↑c ⟨e, (w, j)⟩.fst ⟨e, (w, j)⟩.snd.1 ⟨e, (w, j)⟩.snd.2) = ⟨e, (w, j)⟩.snd.2
    obtain rfl : a = e := a1.symm.trans b1
    --> ⊢ ⟨a, (v, i)⟩ = ⟨a, (w, j)⟩
    exact congrArg _ (Prod.ext (a2.symm.trans b2) (a3.symm.trans b3))
  --> c : Fin (if gRing g = 0 then eNq (gSrc g) else 2 ^ gRing g);  x : Row1;  hx : x ∈ rows1 g ↑c
  --> d : Fin (if gRing g = 0 then eNq (gSrc g) else 2 ^ gRing g);  y : Row1;  hy : y ∈ rows1 g ↑d
  --> ⊢ ringMat (pNet (gSrc g)) (pPh (gSrc g)) (gRing g) ((fun x => p ↑x) c x hx) ((fun x => p ↑x) d y hy) = mat1 g (↑c) (↑d) x y
  · have (c x hx) (l : Fin (gRing g)) : rSite g c x.1 x.2.1 x.2.2 (l + 1) = p c x hx (HC.nx l) := by
      simp only [p, nx_val]
      --> ⊢ rSite g c x.fst x.snd.1 x.snd.2 (↑l + 1) = rSite g c x.fst x.snd.1 x.snd.2 ((↑l + 1) % gRing g)
      obtain hl | hl := (show l + 1 ≤ gRing g from l.2).lt_or_eq
      --> hl : ↑l + 1 < gRing g
      · rw [Nat.mod_eq_of_lt hl]
      --> hl : ↑l + 1 = gRing g
      · rw [hl, Nat.mod_self]; /-> ⊢ rSite g c x.fst x.snd.1 x.snd.2 (gRing g) = rSite g c x.fst x.snd.1 x.snd.2 0 -/ exact (h hx).2.1.2.1.trans (h hx).2.1.1.symm
    simp only [ring_faces hj hr hx hy, ringMat, hp, prod_range, this _ _ hx, this _ _ hy]; /-> ⊢ iv (Linked (maskBits (gRing g) ↑c) (maskBits (gRing g) ↑d)) * irfRow (pNet (gSrc g)) (gRing g) (p (↑c) x hx) (p (↑d) y hy) = iv (Linked (maskBits (gRing g) ↑c) (maskBits (gRing g) ↑d)) * ∏ x_1, S.pW (gSrc g) (rSite g (↑c) x.fst x.snd.1 x.snd.2 ↑x_1) (↑(p (↑c) x hx (nx x_1))) (rSite g (↑d) y.fst y.snd.1 y.snd.2 ↑x_1) ↑(p (↑d) y hy (nx x_1)) -/ rfl
  --> x z : Fin (gRing g) → Fin (pSize (gSrc g))
  --> h0 : ringMat (pNet (gSrc g)) (pPh (gSrc g)) (gRing g) x z ≠ 0
  --> ⊢ ∃ c x_1, ∃ (h : x_1 ∈ rows1 g ↑c), (fun x => p ↑x) c x_1 h = x
  have : NeZero (pSize (gSrc g)) := (x ⟨0, by omega⟩).neZero
  obtain ⟨y, rfl⟩ := (digitsOf_bijective ..).2 x
  --> y : Fin (pSize (gSrc g) ^ gRing g)
  --> h0 : ringMat (pNet (gSrc g)) (pPh (gSrc g)) (gRing g) ((fun n => digitsOf (pSize (gSrc g)) (gRing g) ↑n) y) z ≠ 0
  --> ⊢ ∃ c x, ∃ (h : x ∈ rows1 g ↑c), (fun x => p ↑x) c x h = (fun n => digitsOf (pSize (gSrc g)) (gRing g) ↑n) y
  obtain ⟨⟨h1, h2, h3, h4⟩, h5⟩ := (hy y y.2).neg_resolve_left <| (sum_range _).trans <| sum_eq_zero fun l hl => if_pos <| by
    --> l : Fin (gRing g);  hl : l ∈ univ
    --> ⊢ pEdge (gSrc g) (rDigit g ↑y ↑l) (rDigit g (↑y) ((↑l + 1) % gRing g)) = 1
    simpa only [digitsOf_val, nx_val, rDigit] using (ite_ne_right_iff.1 (prod_ne_zero_iff.1 (right_ne_zero_of_mul h0) l hl)).1.1
  --> h5 : ∀ l < ring g, rSite g (hasRow.c g ↑y) (hasRow.a g ↑y) (hasRow.v g ↑y) (hasRow.i g ↑y) l = rDigit g (↑y) l
  --> h1 : hasRow.c g ↑y < nl g;  h2 : hasRow.a g ↑y < S.gJob.nx g
  --> h3 : hasRow.v g ↑y < gMult g (hasRow.c g ↑y) (hasRow.a g ↑y)
  --> h4 : hasRow.i g ↑y < chi g (hasRow.a g ↑y)
  exact ⟨⟨_, h1⟩, ⟨_, _, _⟩, mem_rows1.2 ⟨h2, h3, h4.trans_eq (if_pos hs)⟩, funext fun l => Fin.ext (h5 l l.2)⟩

end

section
variable (hr : gRing g = 0)
include hr

theorem env_labels : gLabels g = eNq (gSrc g) := if_pos hr
theorem env_sites : gSites g = eNq (gSrc g) := if_pos hr
theorem env_gChi (h : a < eNq (gSrc g)) : gChi g a = eChi (gSrc g) a := by simp [gChi, env_sites, *]
theorem env_gLink : gLink g c d = eAdj (gSrc g) c d := by
  rw [gLink, if_pos hr, env_labels hr, ite_eq_right_iff]; /-> ⊢ eNq (gSrc g) ≤ max c d → 0 = eAdj (gSrc g) c d -/ exact fun h => (if_neg (by omega)).symm
theorem env_gMult : gMult g c a = eAdj (gSrc g) a c := by
  rw [gMult, if_pos hr, env_labels hr, env_sites hr, ite_eq_right_iff]; /-> ⊢ eNq (gSrc g) ≤ c ∨ eNq (gSrc g) ≤ a → 0 = eAdj (gSrc g) a c -/ exact fun h => (if_neg (by omega)).symm

variable (hv : S.eValid (gSrc g))
include hv

theorem env_mat1 (x y) : mat1 g c d x y = S.eW (gSrc g) c d x.1 y.1 * S.eA (gSrc g) x.1 y.1 x.2.2 y.2.2 := by
  simp only [mat1, env_gLink hr, gAdj, S.gW, S.gHalf, if_pos hr]
  --> ⊢ (if eAdj (gSrc g) c d = 1 ∧ eAdj (gSrc g) x.fst y.fst = 1 then S.eW (gSrc g) x.fst y.fst c d * … else 0) = S.eW (gSrc g) c d x.fst y.fst * S.eA (gSrc g) x.fst y.fst x.snd.2 y.snd.2
  split_ifs with h
  --> h : eAdj (gSrc g) c d = 1 ∧ eAdj (gSrc g) x.fst y.fst = 1
  --> ⊢ S.eW (gSrc g) x.fst y.fst c d * S.eA (gSrc g) x.fst y.fst x.snd.2 y.snd.2 = S.eW (gSrc g) c d x.fst y.fst * S.eA (gSrc g) x.fst y.fst x.snd.2 y.snd.2
  · exact congrArg (· * _) ((env_valid hv).face.mirror ..)
  --> h : ¬(eAdj (gSrc g) c d = 1 ∧ eAdj (gSrc g) x.fst y.fst = 1)
  --> ⊢ 0 = S.eW (gSrc g) c d x.fst y.fst * S.eA (gSrc g) x.fst y.fst x.snd.2 y.snd.2
  · rw [S.eW, if_neg fun e => h ⟨e.1, e.2.1⟩, zero_mul]

theorem stores0 : Stores (fun c => range (gChi g c)) (S.gHalf g) (finCongr (env_labels hr)) Sigma.fst (env (gSrc g)).blocks.big := by
  have e (c : Fin (gLabels g)) := env_gChi hr (c.cast (env_labels hr)).2
  --> e : ∀ (c : Fin (gLabels g)), gChi g ↑(Fin.cast ⋯ c) = eChi (gSrc g) ↑(Fin.cast ⋯ c)
  refine ⟨fun _ _ => (env_valid hv).symm .., fun c x h => ⟨c.cast (env_labels hr), x, (mem_range.1 h).trans_eq (e c)⟩, fun _ _ _ => rfl,
    fun _ _ _ _ _ h => congrArg (·.2.1) h, fun _ _ _ _ _ _ => (if_pos hr).symm, fun x _ _ => ?_⟩
  --> x x✝¹ : (q : Fin (env (gSrc g)).nq) × Fin ((env (gSrc g)).chi ↑q)
  --> x✝ : (env (gSrc g)).blocks.big x x✝¹ ≠ 0
  --> ⊢ ∃ c x_1, ∃ (h : x_1 ∈ (fun c => range (gChi g c)) ↑c), (fun c x h => ⟨Fin.cast ⋯ c, ⟨x, ⋯⟩⟩) c x_1 h = x
  exact ⟨x.1.cast (env_labels hr).symm, x.2, mem_range.2 (x.2.2.trans_eq (env_gChi hr x.1.2).symm), rfl⟩

theorem stores1 : Stores (rows1 g) (mat1 g) (finCongr (env_labels hr)) Sigma.fst ((env (gSrc g)).blocks.row (env (gSrc g)).net).big := by
  have e {c x} : x ∈ rows1 g c ↔ x.1 < eNq (gSrc g) ∧ x.2.1 < eAdj (gSrc g) x.1 c ∧ x.2.2 < eChi (gSrc g) x.1 := by
    rw [mem_rows1, env_sites hr, env_gMult hr]; /-> ⊢ x.fst < eNq (gSrc g) ∧ x.snd.1 < eAdj (gSrc g) x.fst c ∧ x.snd.2 < gChi g x.fst ↔ … -/ exact and_congr_right fun h => by rw [env_gChi hr h]
  have h := env_valid hv
  --> h : (env (gSrc g)).Valid
  refine ⟨fun _ _ => h.symm.row h.net .., fun c x h => ⟨c.cast (env_labels hr), ⟨_, (e.1 h).1⟩, _, (e.1 h).2.2⟩, fun _ _ _ => rfl,
    fun c x hx y hy h => ?_, fun _ _ _ _ _ _ => (env_mat1 hr hv ..).symm, fun ⟨c, a, i⟩ y h0 => ?_⟩
  --> c : Fin (gLabels g);  x : Row1;  hx : x ∈ rows1 g ↑c;  y : Row1;  hy : y ∈ rows1 g ↑c
  --> h : (fun c x h => ⟨Fin.cast ⋯ c, ⟨⟨x.fst, ⋯⟩, ⟨x.snd.2, ⋯⟩⟩⟩) c x hx = (fun c x h => ⟨Fin.cast ⋯ c, ⟨⟨x.fst, ⋯⟩, ⟨x.snd.2, ⋯⟩⟩⟩) c y hy
  --> ⊢ x = y
  · have := e.1 hx; have := e.1 hy; have := eAdj_le (gSrc g) x.1 c; have := eAdj_le (gSrc g) y.1 c
    --> this✝² : x.fst < eNq (gSrc g) ∧ x.snd.1 < eAdj (gSrc g) x.fst ↑c ∧ x.snd.2 < eChi (gSrc g) x.fst
    --> this✝¹ : y.fst < eNq (gSrc g) ∧ y.snd.1 < eAdj (gSrc g) y.fst ↑c ∧ y.snd.2 < eChi (gSrc g) y.fst
    --> this✝ : eAdj (gSrc g) x.fst ↑c ≤ 1;  this : eAdj (gSrc g) y.fst ↑c ≤ 1
    exact Sigma.ext (congrArg (·.2.1.1) h) (heq_of_eq (Prod.ext (by omega) (congrArg (·.2.2.1) h)))
  --> x✝ y : (_ : Fin (env (gSrc g)).nq) × (q : Fin (env (gSrc g)).nq) × Fin ((env (gSrc g)).chi ↑q)
  --> c : Fin (eNq (gSrc g));  a : Fin (env (gSrc g)).nq;  i : Fin ((env (gSrc g)).chi ↑a)
  --> h0 : ((env (gSrc g)).blocks.row (env (gSrc g)).net).big ⟨c, ⟨a, i⟩⟩ y ≠ 0
  --> ⊢ ∃ c_1 x, ∃ (h : x ∈ rows1 g ↑c_1), (fun c x h => ⟨Fin.cast ⋯ c, ⟨⟨x.fst, ⋯⟩, ⟨x.snd.2, ⋯⟩⟩⟩) c_1 x h = ⟨c, ⟨a, i⟩⟩
  exact ⟨c.cast (env_labels hr).symm, ⟨a, 0, i⟩, e.2 ⟨a.2, ((h.adj_symm ..).trans (ite_ne_right_iff.1 (left_ne_zero_of_mul h0)).1.2.2.1).ge, i.2⟩, rfl⟩

theorem side0_spec : (blocks0 g).Symm ∧ tr (bchan (blocks0 g) (blocks0 g)) = (env (gSrc g)).y0 ∧ tr (bchan (blocks1 g) (blocks0 g)) = (env (gSrc g)).y1 :=
  have h := stores0 hr hv
  ⟨h.symm, funext fun a => (h.tr_eq h a).trans (Blocks.mps_dot ..), funext fun a => ((stores1 hr hv).tr_eq h a).trans (Blocks.mps_dot ..)⟩

end

variable (he : S.eAll) (hj : S.gJob g)
include he hj

theorem job_env (hr : gRing g = 0) : S.eValid (gSrc g) := (eAll_get he ((if_pos hr).mp hj.1)).1

theorem gLink_symm (c d : ℕ) : gLink g c d = gLink g d c := by
  unfold gLink; rw [max_comm]
  --> ⊢ (if gLabels g ≤ max d c then 0 else if gRing g = 0 then eAdj (gSrc g) c d else rLink (gRing g) c d) = if gLabels g ≤ max d c then 0 else if gRing g = 0 then eAdj (gSrc g) d c else rLink (gRing g) d c
  refine congrArg _ (ite_congr rfl (fun hr => (env_valid (job_env he hj hr)).adj_symm ..) fun _ => if_congr ?_ rfl rfl)
  --> x✝ : ¬gRing g = 0
  --> ⊢ rClash (gRing g) c c 1 = 0 ∧ rClash (gRing g) d d 1 = 0 ∧ rClash (gRing g) c d 0 = 0 ↔ rClash (gRing g) d d 1 = 0 ∧ rClash (gRing g) c c 1 = 0 ∧ rClash (gRing g) d c 0 = 0
  simp only [rClash_eq_zero, add_zero, Nat.mod_eq_of_lt (Fin.is_lt _), @ok_comm (c.testBit _) (d.testBit _)]
  exact and_left_comm

theorem side1_spec : (blocks1 g).Symm ∧
    tr (bchan (blocks1 g) (blocks1 g)) = if gRing g = 0 then (env (gSrc g)).y2 else (pmom (gSrc g) (gRing g) · 0) := by
  split_ifs with hr
  --> hr : gRing g = 0  ⊢ (blocks1 g).Symm ∧ tr (bchan (blocks1 g) (blocks1 g)) = (env (gSrc g)).y2
  · have h := stores1 hr (job_env he hj hr)
    --> h : Stores (rows1 g) (mat1 g) (finCongr ⋯) Sigma.fst ((env (gSrc g)).blocks.row (env (gSrc g)).net).big
    exact ⟨h.symm, funext fun a => (h.tr_eq h a).trans (Blocks.mps_dot ..)⟩
  --> hr : ¬gRing g = 0
  --> ⊢ (blocks1 g).Symm ∧ tr (bchan (blocks1 g) (blocks1 g)) = fun x => pmom (gSrc g) (gRing g) x 0
  · have h := ring_stores hj hr
    --> h : Stores (rows1 g) (mat1 g) ((finCongr ⋯).trans (Equiv.ofBijective (fun m => maskBits (gRing g) ↑m) ⋯)) (fun x => pPh (gSrc g) ∘ x) (ringMat (pNet (gSrc g)) (pPh (gSrc g)) (gRing g))
    exact ⟨h.symm, funext fun a => (h.tr_eq h a).trans (by rw [← irfPeps_eq_hid]; /-> a : ℕ  ⊢ irfPeps (pNet (gSrc g)) (pPh (gSrc g)) (gRing g) a ⬝ᵥ irfPeps (pNet (gSrc g)) (pPh (gSrc g)) (gRing g) a = pmom (gSrc g) (gRing g) a 0 -/ rfl)⟩

end
end HC.Small

end

section -- HC.Fam



/-! The mathematics behind num/job/infer.fx: weights on sorted eigenvalues, minima of sparse polynomials,
merging of coefficients, and the channels of strips of any width. -/

namespace HC
open Finset Filter
noncomputable section

variable {ι : Type*} {z G : ℕ → ℝ} {σ : ℝ} {ok : ℕ → Prop} {W : ℕ → ℕ → ℝ}

/-- For the orders `ok`, `G` is the moment sequence of the weights `W` on `σ` times the eigenvalues of `z`. -/
def Weights (z : ℕ → ℝ) (σ : ℝ) (ok : ℕ → Prop) (G : ℕ → ℝ) (W : ℕ → ℕ → ℝ) : Prop :=
  ∀ᶠ N in atTop, ∀ n, ok n →
    G n = ∑ s ∈ range 2, ∑ i ∈ range N, |W s i| * (((-1) ^ s * σ) ^ n * ev z s i ^ n)

theorem Weights.mono {ok' : ℕ → Prop} {G'} (h : Weights z σ ok G W) (hG : ∀ n, ok' n → ok n ∧ G' n = G n) :
    Weights z σ ok' G' W := Eventually.mono h fun _ h n hn => (hG n hn).2.trans (h n (hG n hn).1)

theorem exists_sum_nth [Fintype ι] (e w : ι → ℝ) : ∃ W : ℕ → ℝ, ∀ N ≥ Fintype.card ι,
    ∀ F : ℝ → ℝ → ℝ, F 0 0 = 0 → ∑ i ∈ range N, F (W i) (nth e i) = ∑ x, F (w x) (max 0 (e x)) := by
  obtain ⟨p, hp⟩ := nth_spec e
  --> p : Fin (Fintype.card ι) ≃ ι
  --> hp : ∀ (i : ℕ), (nth e i = if h : i < Fintype.card ι then max 0 (e (p ⟨i, h⟩)) else 0) ∧ ∀ (t : ℝ), nth e i ≤ t ↔ 0 ≤ t ∧ #{x | t < e x} ≤ i
  refine ⟨fun i => if h : i < Fintype.card ι then w (p ⟨i, h⟩) else 0, fun N hN F h0 => ?_⟩
  --> N : ℕ;  hN : N ≥ Fintype.card ι;  F : ℝ → ℝ → ℝ;  h0 : F 0 0 = 0
  --> ⊢ ∑ i ∈ range N, F ((fun i => if h : i < Fintype.card ι then w (p ⟨i, h⟩) else 0) i) (nth e i) = ∑ x, F (w x) (max 0 (e x))
  rw [eventually_constant_sum _ hN, sum_range, ← p.sum_comp]
  --> ⊢ ∑ i, F (… ↑i) (nth e ↑i) = ∑ i, F (w (p i)) (max 0 (e (p i)))
  · simp [(hp _).1]
  --> ⊢ ∀ n ≥ Fintype.card ι, F ((fun i => if h : i < Fintype.card ι then w (p ⟨i, h⟩) else 0) n) (nth e n) = 0
  · intro i hi; /-> i : ℕ;  hi : i ≥ Fintype.card ι  ⊢ F ((fun i => if h : i < Fintype.card ι then w (p ⟨i, h⟩) else 0) i) (nth e i) = 0 -/ simpa [(hp i).1, hi.not_gt]

theorem Spectral.weights (h : Spectral z) : Weights z 1 (0 < ·) z fun _ _ => 1 := by
  refine eventually_atTop.2 ⟨Fintype.card (Fin (eigData z).1), fun N hN n hn => ?_⟩
  --> N : ℕ;  hN : Fintype.card (Fin (eigData z).fst) ≤ N;  n : ℕ;  hn : (fun x => 0 < x) n
  --> ⊢ z n = ∑ s ∈ range 2, ∑ i ∈ range N, |(fun x x_1 => 1) s i| * (((-1) ^ s * 1) ^ n * ev z s i ^ n)
  have (s : ℕ) := (exists_sum_nth (fun x => (-1) ^ s * eig z x) 0).choose_spec N hN
    (fun _ t => ((-1) ^ s * t) ^ n) (by simp [hn.ne'])
  --> this : ∀ (s : ℕ), ∑ i ∈ range N, ((-1) ^ s * nth (fun x => (-1) ^ s * eig z x) i) ^ n = ∑ x, ((-1) ^ s * max 0 ((-1) ^ s * eig z x)) ^ n
  simp only [abs_one, one_mul, mul_one, ← mul_pow, ev, this]
  --> ⊢ z n = ∑ x ∈ range 2, ∑ x_1, ((-1) ^ x * max 0 ((-1) ^ x * eig z x_1)) ^ n
  rw [sum_comm, h.hasSpec n hn]
  --> ⊢ ∑ i, eig z i ^ n = ∑ y, ∑ x ∈ range 2, ((-1) ^ x * max 0 ((-1) ^ x * eig z y)) ^ n
  refine sum_congr rfl fun x _ => ?_
  --> x : Fin (eigData z).fst;  x✝ : x ∈ univ
  --> ⊢ eig z x ^ n = ∑ x_1 ∈ range 2, ((-1) ^ x_1 * max 0 ((-1) ^ x_1 * eig z x)) ^ n
  obtain h | h := le_total 0 (eig z x) <;> simp [sum_range_succ, h, hn.ne']

theorem Moms.weights (h : Moms z G) : ∃ W, ∀ σ, Weights z σ (fun _ => True) (fun n => σ ^ n * G n) W := by
  obtain ⟨m, e, w, h, hw, hG⟩ := h
  --> m : ℕ;  e w : Fin m → ℝ;  h : HasSpec z e;  hw : ∀ (x : Fin m), 0 ≤ w x
  --> hG : ∀ (k : ℕ), G k = ∑ x, e x ^ k * w x
  choose W hW using fun s : ℕ =>
    exists_sum_nth (fun x => (-1) ^ s * e x) fun x => if s = (if e x < 0 then 1 else 0) then w x else 0
  --> W : ℕ → ℕ → ℝ
  --> hW : ∀ (s N : ℕ), N ≥ Fintype.card (Fin m) → ∀ (F : ℝ → ℝ → ℝ), F 0 0 = 0 → ∑ i ∈ range N, F (W s i) (nth (fun x => (-1) ^ s * e x) i) = ∑ x, F (if s = if e x < 0 then 1 else 0 then w x else 0) (max 0 ((-1) ^ s * e x))
  refine ⟨W, fun σ => eventually_atTop.2 ⟨m, fun N hN n _ => ?_⟩⟩
  --> σ : ℝ;  N : ℕ;  hN : m ≤ N;  n : ℕ;  x✝ : (fun x => True) n
  --> ⊢ (fun n => σ ^ n * G n) n = ∑ s ∈ range 2, ∑ i ∈ range N, |W s i| * (((-1) ^ s * σ) ^ n * ev z s i ^ n)
  simp only [h.ev_eq, fun s => hW s N (by simpa) (fun w t => |w| * (((-1) ^ s * σ) ^ n * t ^ n)) (by simp)]
  --> ⊢ σ ^ n * G n = ∑ x ∈ range 2, ∑ x_1, |if x = if e x_1 < 0 then 1 else 0 then w x_1 else 0| * (((-1) ^ x * σ) ^ n * max 0 ((-1) ^ x * e x_1) ^ n)
  rw [sum_comm, hG, mul_sum]
  --> ⊢ ∑ i, σ ^ n * (e i ^ n * w i) = ∑ y, ∑ x ∈ range 2, |if x = if e y < 0 then 1 else 0 then w y else 0| * (((-1) ^ x * σ) ^ n * max 0 ((-1) ^ x * e y) ^ n)
  refine sum_congr rfl fun x _ => ?_
  --> x : Fin m;  x✝ : x ∈ univ
  --> ⊢ σ ^ n * (e x ^ n * w x) = ∑ x_1 ∈ range 2, |if x_1 = if e x < 0 then 1 else 0 then w x else 0| * (((-1) ^ x_1 * σ) ^ n * max 0 ((-1) ^ x_1 * e x) ^ n)
  simp only [← mul_pow]
  --> ⊢ σ ^ n * (e x ^ n * w x) = ∑ x_1 ∈ range 2, … * ((-1) ^ x_1 * σ * max 0 ((-1) ^ x_1 * e x)) ^ n
  split_ifs with h
  --> h : e x < 0  ⊢ σ ^ n * (e x ^ n * w x) = ∑ x_1 ∈ range 2, |if x_1 = 1 then w x else 0| * …
  · simp [sum_range_succ, h.le, abs_of_nonneg (hw x)]; /-> ⊢ σ ^ n * (e x ^ n * w x) = w x * (σ * e x) ^ n -/ ring
  --> h : ¬e x < 0  ⊢ σ ^ n * (e x ^ n * w x) = ∑ x_1 ∈ range 2, |if x_1 = 0 then w x else 0| * …
  · simp [sum_range_succ, not_lt.1 h, abs_of_nonneg (hw x)]; ring

theorem Moms.unscale {z' : ℕ → ℝ} (h : Moms z' G) (hz : ∀ c, z' c = σ ^ c * z c) (hσ : σ ≠ 0) :
    Moms z fun n => G n / σ ^ n := by
  obtain ⟨m, e, w, h, hw, hG⟩ := h
  --> m : ℕ;  e w : Fin m → ℝ;  h : HasSpec z' e;  hw : ∀ (x : Fin m), 0 ≤ w x
  --> hG : ∀ (k : ℕ), G k = ∑ x, e x ^ k * w x
  refine ⟨m, fun x => e x / σ, w, fun c hc => ?_, hw, fun k => ?_⟩
  --> c : ℕ;  hc : 0 < c  ⊢ z c = ∑ i, (fun x => e x / σ) i ^ c
  · simp [div_pow, ← sum_div, ← h c hc, hz, hσ]
  --> k : ℕ  ⊢ (fun n => G n / σ ^ n) k = ∑ x, (fun x => e x / σ) x ^ k * w x
  · simp only [hG, sum_div, div_pow, div_mul_eq_mul_div]

theorem Mom.weights (h : Mom z (G 0) (G 1) (G 2)) : ∃ W, Weights z 1 (· < 3) G W := by
  obtain ⟨m, e, w, h, hw, hG⟩ := h
  --> m : ℕ;  e w : Fin m → ℝ;  h : HasSpec z e;  hw : ∀ (x : Fin m), 0 ≤ w x
  --> hG : G 0 = ∑ x, w x ∧ G 1 = ∑ x, e x * w x ∧ G 2 = ∑ x, e x ^ 2 * w x
  refine (Moms.weights ⟨m, e, w, h, hw, fun _ => rfl⟩).imp fun W h => (h 1).mono fun n hn => ?_
  --> W : ℕ → ℕ → ℝ;  h : ∀ (σ : ℝ), Weights z σ (fun x => True) (fun n => σ ^ n * ∑ x, e x ^ n * w x) W
  --> n : ℕ;  hn : n < 3  ⊢ True ∧ G n = 1 ^ n * ∑ x, e x ^ n * w x
  interval_cases n <;> simp [hG]

/-- If a polynomial is nonnegative beyond the first `K s` eigenvalues, only those need to be counted. -/
theorem Weights.sum_le (h : Weights z σ ok G W) (T : Finset ι) (c : ι → ℝ) (n : ι → ℕ) (K : ℕ → ℕ)
    (hn : ∀ k ∈ T, c k = 0 ∨ ok (n k)) {p : ℕ → ℝ → ℝ}
    (hp : ∀ s t, p s t = ∑ k ∈ T, c k * ((-1) ^ s * σ) ^ n k * t ^ n k)
    (h0 : ∀ s < 2, ∀ t ∈ Set.Icc 0 (ev z s (K s)), 0 ≤ p s t) :
    ∑ s ∈ range 2, ∑ i ∈ range (K s), |W s i| * p s (ev z s i) ≤ ∑ k ∈ T, c k * G (n k) := by
  obtain ⟨N, h, hN⟩ := (h.and ((range 2).eventually_all.2 fun s _ => eventually_ge_atTop (K s))).exists
  --> N : ℕ
  --> h : ∀ (n : ℕ), ok n → G n = ∑ s ∈ range 2, ∑ i ∈ range N, |W s i| * (((-1) ^ s * σ) ^ n * ev z s i ^ n)
  --> hN : ∀ i ∈ range 2, K i ≤ N
  refine (Finset.sum_le_sum fun s hs => sum_le_sum_of_subset_of_nonneg (range_mono (hN s hs))
    fun i _ hi => mul_nonneg (abs_nonneg _)
      (h0 s (mem_range.1 hs) _ ⟨ev_nonneg .., ev_anti z s (by simpa using hi)⟩)).trans_eq ?_
  --> ⊢ ∑ i ∈ range 2, ∑ i_1 ∈ range N, |W i i_1| * p i (ev z i i_1) = ∑ k ∈ T, c k * G (n k)
  simp only [hp, mul_sum]
  --> ⊢ ∑ x ∈ range 2, ∑ x_1 ∈ range N, ∑ i ∈ T, |W x x_1| * (c i * ((-1) ^ x * σ) ^ n i * ev z x x_1 ^ n i) = ∑ k ∈ T, c k * G (n k)
  refine sum_comm_cycle.trans (sum_congr rfl fun k hk => ?_)
  --> k : ι;  hk : k ∈ T
  --> ⊢ ∑ x ∈ range 2, ∑ y ∈ range N, |W x y| * (c k * ((-1) ^ x * σ) ^ n k * ev z x y ^ n k) = c k * G (n k)
  obtain hc | hc := hn k hk
  --> hc : c k = 0
  · simp [hc]
  --> hc : ok (n k)
  simp only [h _ hc, mul_sum]
  --> ⊢ … = ∑ x ∈ range 2, ∑ i ∈ range N, c k * (|W x i| * (((-1) ^ x * σ) ^ n k * ev z x i ^ n k))
  exact sum_congr rfl fun _ _ => sum_congr rfl fun _ _ => by ring

/-- A sparse polynomial lies above the control points of a parabola through its ends. -/
theorem poly_cell (T : Finset ι) (c : ι → ℝ) (n : ι → ℕ) {w g x y t m : ℝ} {F : ℝ → ℝ}
    (hF : ∀ t, F t = w * ∑ k ∈ T, c k * t ^ n k + g * t) (hw : 0 ≤ w) (hx : 0 ≤ x)
    (ht : t ∈ Set.Icc x y) (h1 : m ≤ F x) (h2 : m ≤ F y)
    (h3 : m ≤ (F x + F y) / 2 - w * (∑ k ∈ T, c k * (n k * (n k - 1) : ℕ) *
      (if c k < 0 then x else y) ^ (n k - 2)) * ((y - x) / 2) ^ 2) : m ≤ F t := by
  set M := ∑ k ∈ T, c k * (n k * (n k - 1) : ℕ) * (if c k < 0 then x else y) ^ (n k - 2)
  have D (c : ι → ℝ) (n : ι → ℕ) (t : ℝ) :
      HasDerivAt (fun t => ∑ k ∈ T, c k * t ^ n k) (∑ k ∈ T, c k * n k * t ^ (n k - 1)) t :=
    .fun_sum fun k _ => mul_assoc (c k) .. ▸ (hasDerivAt_pow _ t).const_mul _
  have : ConcaveOn ℝ (Set.Icc x y) fun t => ∑ k ∈ T, c k * t ^ n k - M / 2 * t ^ 2 := by
    refine concaveOn_of_hasDerivWithinAt2_nonpos (convex_Icc x y) (by fun_prop) (fun t _ => ?_)
      (fun t _ => ((D (fun k => c k * n k) (fun k => n k - 1) t).sub
        ((hasDerivAt_id t).const_mul M)).hasDerivWithinAt) fun t ht => ?_
    --> ht : t✝ ∈ Set.Icc x y;  x✝ : t ∈ interior (Set.Icc x y)
    --> ⊢ HasDerivWithinAt (fun t => …) (((fun t => ∑ k ∈ T, c k * ↑(n k) * t ^ (n k - 1)) - fun y => M * id y) t) (interior (Set.Icc x y)) t
    · exact (((D c n t).sub ((hasDerivAt_pow 2 t).const_mul _)).congr_deriv (by simp; ring)).hasDerivWithinAt
    --> ht✝ : t✝ ∈ Set.Icc x y;  ht : t ∈ interior (Set.Icc x y)
    --> ⊢ ∑ k ∈ T, c k * ↑(n k) * ↑(n k - 1) * t ^ (n k - 1 - 1) - M * 1 ≤ 0
    obtain ⟨a, b⟩ := interior_subset ht
    --> a : x ≤ t;  b : t ≤ y
    rw [mul_one, sub_nonpos]
    --> ⊢ ∑ k ∈ T, c k * ↑(n k) * ↑(n k - 1) * t ^ (n k - 1 - 1) ≤ M
    refine sum_le_sum fun k _ => ?_
    --> k : ι;  x✝ : k ∈ T  ⊢ … ≤ c k * ↑(n k * (n k - 1)) * (if c k < 0 then x else y) ^ (n k - 2)
    rw [mul_assoc (c k), ← Nat.cast_mul]
    --> ⊢ c k * ↑(n k * (n k - 1)) * t ^ (n k - 1 - 1) ≤ …
    split_ifs with h
    --> h : c k < 0
    --> ⊢ c k * ↑(n k * (n k - 1)) * t ^ (n k - 1 - 1) ≤ c k * ↑(n k * (n k - 1)) * x ^ (n k - 2)
    · exact mul_le_mul_of_nonpos_left (pow_le_pow_left₀ hx a _)
        (mul_nonpos_of_nonpos_of_nonneg h.le (Nat.cast_nonneg _))
    --> h : ¬c k < 0
    --> ⊢ c k * ↑(n k * (n k - 1)) * t ^ (n k - 1 - 1) ≤ c k * ↑(n k * (n k - 1)) * y ^ (n k - 2)
    · exact mul_le_mul_of_nonneg_left (pow_le_pow_left₀ (hx.trans a) b _)
        (mul_nonneg (not_lt.1 h) (Nat.cast_nonneg _))
  have hxy := ht.1.trans ht.2
  --> hxy : x ≤ y
  obtain ⟨a, b, ha, hb, hab, rfl⟩ := Icc_subset_segment ht
  --> a b : ℝ;  ha : 0 ≤ a;  hb : 0 ≤ b;  hab : a + b = 1;  ht : a • x + b • y ∈ Set.Icc x y
  --> ⊢ m ≤ F (a • x + b • y)
  have := mul_le_mul_of_nonneg_left (this.2 ⟨le_rfl, hxy⟩ ⟨hxy, le_rfl⟩ ha hb hab) hw
  --> this : w * (a • (fun t => …) x + b • (fun t => ∑ k ∈ T, c k * t ^ n k - M / 2 * t ^ 2) y) ≤ w * (fun t => ∑ k ∈ T, c k * t ^ n k - M / 2 * t ^ 2) (a • x + b • y)
  have e1 := mul_le_mul_of_nonneg_left h1 (sq_nonneg a)
  --> e1 : a ^ 2 * m ≤ a ^ 2 * F x
  have e2 := mul_le_mul_of_nonneg_left h2 (sq_nonneg b)
  --> e2 : b ^ 2 * m ≤ b ^ 2 * F y
  have e3 := mul_le_mul_of_nonneg_left h3 (mul_nonneg ha hb)
  --> e3 : a * b * m ≤ a * b * ((F x + F y) / 2 - w * M * ((y - x) / 2) ^ 2)
  obtain rfl := eq_sub_of_add_eq hab
  --> ha : 0 ≤ 1 - b;  hab : 1 - b + b = 1;  ht : (1 - b) • x + b • y ∈ Set.Icc x y
  --> this : w * ((1 - b) • … + …) ≤ w * … ((1 - b) • x + b • y);  e1 : (1 - b) ^ 2 * m ≤ (1 - b) ^ 2 * F x
  --> e3 : (1 - b) * b * m ≤ (1 - b) * b * ((F x + F y) / 2 - w * M * ((y - x) / 2) ^ 2)
  --> ⊢ m ≤ F ((1 - b) • x + b • y)
  simp only [hF, smul_eq_mul] at this e1 e2 e3 ⊢
  --> this : w * ((1 - b) * (∑ k ∈ T, c k * x ^ n k - M / 2 * x ^ 2) + b * (∑ k ∈ T, c k * y ^ n k - M / 2 * y ^ 2)) ≤ w * (∑ x_1 ∈ T, c x_1 * ((1 - b) * x + b * y) ^ n x_1 - M / 2 * ((1 - b) * x + b * y) ^ 2)
  --> e1 : (1 - b) ^ 2 * m ≤ (1 - b) ^ 2 * (w * ∑ k ∈ T, c k * x ^ n k + g * x)
  --> e2 : b ^ 2 * m ≤ b ^ 2 * (w * ∑ k ∈ T, c k * y ^ n k + g * y)
  --> e3 : (1 - b) * b * m ≤ (1 - b) * b * ((w * ∑ k ∈ T, c k * x ^ n k + g * x + (w * ∑ k ∈ T, c k * y ^ n k + g * y)) / 2 - w * M * ((y - x) / 2) ^ 2)
  --> ⊢ m ≤ w * ∑ k ∈ T, c k * ((1 - b) * x + b * y) ^ n k + g * ((1 - b) * x + b * y)
  linear_combination this + e1 + e2 + 2 * e3

/-- Terms with equal keys may share their coefficients equally. -/
theorem sum_merge (T : Finset ι) (key : ι → ℕ) (c : ι → ℝ) (v : ℕ → ℝ) : ∑ k ∈ T, c k * v (key k) =
    ∑ k ∈ T, (∑ l ∈ T, if key l = key k then c l else 0) * v (key k) /
      (∑ l ∈ T, if key l = key k then 1 else 0 : ℕ) := by
  rw [sum_comp (fun x => (∑ l ∈ T, if key l = x then c l else 0) * v x /
    (∑ l ∈ T, if key l = x then 1 else 0 : ℕ)) key]
  --> ⊢ ∑ k ∈ T, c k * v (key k) = ∑ b ∈ image key T, #({a ∈ T | key a = b}) • ((∑ l ∈ T, if key l = b then c l else 0) * v b / ↑(∑ l ∈ T, if key l = b then 1 else 0))
  refine (sum_image' _ fun k hk => ?_).symm
  --> k : ι;  hk : k ∈ T
  --> ⊢ #({a ∈ T | key a = key k}) • ((∑ l ∈ T, if key l = key k then c l else 0) * v (key k) / ↑(∑ l ∈ T, if key l = key k then 1 else 0)) = ∑ j ∈ T with key j = key k, c j * v (key j)
  rw [← card_filter, nsmul_eq_mul, mul_div_cancel₀, ← sum_filter, sum_mul]
  --> ⊢ ∑ i ∈ T with key i = key k, c i * v (key k) = ∑ j ∈ T with key j = key k, c j * v (key j)
  · exact sum_congr rfl fun l hl => by rw [(mem_filter.1 hl).2]
  --> ⊢ ↑(#({a ∈ T | key a = key k})) ≠ 0
  · exact Nat.cast_ne_zero.2 (card_ne_zero_of_mem (mem_filter.2 ⟨hk, rfl⟩))

namespace Env
variable (E : Env)

/-- `Tr E_k ^ a`, for a strip of any width `k`. -/
def strip (k a : ℕ) : ℝ := (act (irfRow E.net a))^[k] (E.blocks.mps a) ⬝ᵥ E.blocks.mps a

theorem strip_zero : E.strip 0 = E.y0 := funext fun _ => Blocks.mps_dot ..

theorem strip_one : E.strip 1 = E.y1 := by ext; /-> x✝ : ℕ  ⊢ E.strip 1 x✝ = E.y1 x✝ -/ simp [strip, y1, Blocks.act_mps, Blocks.mps_dot]

variable {E} (h : E.Valid)
include h

theorem Valid.strip_two : E.strip 2 = E.y2 := by
  ext a
  --> a : ℕ  ⊢ E.strip 2 a = E.y2 a
  refine (act_dot (h.net.row_symm a) _ _).trans ?_
  --> ⊢ act (irfRow E.net a) (E.blocks.mps a) ⬝ᵥ act (irfRow E.net a) (E.blocks.mps a) = E.y2 a
  simp [y2, Blocks.act_mps, Blocks.mps_dot]

theorem Valid.moms_strip (a : ℕ) : Moms (E.z a) (E.strip · a) := by
  simpa only [strip, z, ZI, dotProduct_comm] using moms_tr (h.net.row_symm a) (E.blocks.mps a)

theorem Valid.spectral_strip (k : ℕ) : Spectral (E.strip k) := by
  suffices ∀ (V : Fin E.nq → Type) [∀ q, Fintype (V q)] (A : Blocks V), A.Symm →
    Spectral fun a => (act (irfRow E.net a))^[k] (A.mps a) ⬝ᵥ E.blocks.mps a from this _ _ h.symm
  --> ⊢ ∀ (V : Fin E.nq → Type) [inst : (q : Fin E.nq) → Fintype (V q)] (A : Blocks V), A.Symm → Spectral fun a => (act (irfRow E.net a))^[k] (A.mps a) ⬝ᵥ E.blocks.mps a
  induction k with
  --> ⊢ ∀ (V : Fin E.nq → Type) [inst : (q : Fin E.nq) → Fintype (V q)] (A : Blocks V), A.Symm → Spectral fun a => (act (irfRow E.net a))^[0] (A.mps a) ⬝ᵥ E.blocks.mps a
  | zero => intro V _ A hA; /-> V : Fin E.nq → Type;  A : Blocks V;  hA : A.Symm -/ simpa [Blocks.mps_dot] using spectral_tr (hA.bchan h.symm)
  --> ih : ∀ (V : Fin E.nq → Type) [inst : (q : Fin E.nq) → Fintype (V q)] (A : Blocks V), A.Symm → Spectral fun a => (act (irfRow E.net a))^[k] (A.mps a) ⬝ᵥ E.blocks.mps a
  --> ⊢ ∀ (V : Fin E.nq → Type) [inst : (q : Fin E.nq) → Fintype (V q)] (A : Blocks V), A.Symm → Spectral fun a => (act (irfRow E.net a))^[k + 1] (A.mps a) ⬝ᵥ E.blocks.mps a
  | succ k ih => intro V _ A hA; simpa [Blocks.act_mps] using ih _ _ (hA.row h.net)

end Env

end
end HC

end

section -- LowerH.Trace



/-! The short traces of a small job. -/

namespace HC
open Finset Numerics
noncomputable section

section
variable {ρ τ : Type*} (R : ℕ → Finset ρ) (F : ℕ → ℕ → ρ → ρ → ℝ)

def lpath (c d : ℕ) (x y : ρ) : Option ℕ → ℝ
  | none => F c d x y
  | some s => ∑ z ∈ R s, F c s x z * F d s y z

def lloop (c d : ℕ) (s t : Option ℕ) : ℝ := ∑ x ∈ R c, ∑ y ∈ R d, lpath R F c d x y s * lpath R F c d x y t

def lstops (n i : ℕ) (f : Option ℕ → ℝ) : ℝ := if i = 0 then f none else ∑ s ∈ range n, f (some s)

/-- The part of trace `i + 2` with the labels `c` and `d` at opposite sites. -/
def lring (n i c d : ℕ) : ℝ := lstops n (i / 2) fun s => lstops n i fun t => lloop R F c d s t ^ 2

variable {R F} {n i : ℕ}

theorem tr_lring (h : (lblocks n R F).Symm) (hi : i < 3) :
    tr (bchan (lblocks n R F) (lblocks n R F)) (i + 2) = ∑ c ∈ range n, ∑ d ∈ range n, lring R F n i c d := by
  have e (c d s x y) : (lblocks n R F c s * lblocks n R F s d) x y = lpath R F c d x y (some s) := by
    simp only [Matrix.mul_apply, h s d, lpath, ← sum_coe_sort (R _)]; /-> ⊢ ∑ x_1, lblocks n R F c s x x_1 * lblocks n R F d s y x_1 = ∑ i, F ↑c ↑s ↑x ↑i * F ↑d ↑s ↑y ↑i -/ rfl
  have := tr_short h
  --> this : tr (bchan (lblocks n R F) (lblocks n R F)) 2 = ∑ p, ∑ r, fip (lblocks n R F p r) (lblocks n R F p r) ^ 2 ∧ tr (bchan (lblocks n R F) (lblocks n R F)) 3 = ∑ p, ∑ r, ∑ s, fip (lblocks n R F p s * lblocks n R F s r) (lblocks n R F p r) ^ 2 ∧ tr (bchan (lblocks n R F) (lblocks n R F)) 4 = ∑ p, ∑ r, ∑ s, ∑ t, fip (lblocks n R F p s * lblocks n R F s r) (lblocks n R F p t * lblocks n R F t r) ^ 2
  simp only [fip, e, mul_comm _ (lblocks n R F _ _ _ _)] at this
  --> this : … = ∑ x, ∑ x_1, (∑ x_2, ∑ x_3, lblocks n R F x x_1 x_2 x_3 * lblocks n R F x x_1 x_2 x_3) ^ 2 ∧ … = ∑ x, ∑ x_1, ∑ x_2, (∑ x_3, ∑ x_4, lblocks n R F x x_1 x_3 x_4 * lpath R F (↑x) (↑x_1) (↑x_3) (↑x_4) (some ↑x_2)) ^ 2 ∧ … = ∑ x, ∑ x_1, ∑ x_2, ∑ x_3, (∑ x_4, ∑ x_5, lpath R F (↑x) (↑x_1) (↑x_4) (↑x_5) (some ↑x_2) * lpath R F (↑x) (↑x_1) (↑x_4) (↑x_5) (some ↑x_3)) ^ 2
  interval_cases i <;> simp only [lring, lstops, lloop, sum_range, ← sum_coe_sort (R _)]
  --> hi : 0 < 3  ⊢ (long)
  exacts [this.1, this.2.1, this.2.2]

theorem lring_symm (h : (lblocks n R F).Symm) (c d : Fin n) : lring R F n i c d = lring R F n i d c := by
  have (x : R c) (y : R d) : lpath R F c d x y = lpath R F d c y x :=
    funext (Option.rec (h c d x y) fun _ => sum_congr rfl fun _ _ => mul_comm ..)
  have (s t : Option ℕ) : lloop R F c d s t = lloop R F d c s t :=
    sum_comm.trans (sum_congr rfl fun y hy => sum_congr rfl fun x hx => by rw [this ⟨x, hx⟩ ⟨y, hy⟩])
  simp only [lring, this]

theorem lring_congr {R' : ℕ → Finset τ} {F' : ℕ → ℕ → τ → τ → ℝ} (σ : ℕ → ℕ) (π : ℕ → ρ → τ) (ε : ℕ → ρ → ℕ)
    (hσ : ∀ f : ℕ → ℝ, ∑ c ∈ range n, f c = ∑ c ∈ range n, f (σ c)) (hR : ∀ c (f : τ → ℝ), ∑ x ∈ R' (σ c), f x = ∑ x ∈ R c, f (π c x))
    (hF : ∀ c d x y, F' (σ c) (σ d) (π c x) (π d y) = (-1) ^ ε c x * (-1) ^ ε d y * F c d x y) (c d : ℕ) :
    lring R' F' n i (σ c) (σ d) = lring R F n i c d := by
  have h1 (x y) (s : Option ℕ) : lpath R' F' (σ c) (σ d) (π c x) (π d y) (s.map σ) = (-1) ^ (ε c x + ε d y) * lpath R F c d x y s := by
    cases s <;> simp only [Option.map, lpath, hR, hF, pow_add, mul_sum]
    --> ⊢ ∑ x_1 ∈ R val✝, (-1) ^ ε c x * (-1) ^ ε val✝ x_1 * F c val✝ x x_1 * ((-1) ^ ε d y * (-1) ^ ε val✝ x_1 * F d val✝ y x_1) = ∑ i ∈ R val✝, (-1) ^ ε c x * (-1) ^ ε d y * (F c val✝ x i * F d val✝ y i)
    congr 1 with z; /-> z : ρ  ⊢ (-1) ^ ε c x * (-1) ^ ε val✝ z * F c val✝ x z * ((-1) ^ ε d y * (-1) ^ ε val✝ z * F d val✝ y z) = (-1) ^ ε c x * (-1) ^ ε d y * (F c val✝ x z * F d val✝ y z) -/ rw [mul_mul_mul_comm, mul_mul_mul_comm (_ ^ _) (_ ^ _), sign_mul_self, mul_one]
  have h2 (i f) : lstops n i f = lstops n i fun s => f (s.map σ) := congrArg (ite _ _) (hσ _)
  rw [lring, h2]; congr with s; rw [h2]
  --> s : Option ℕ
  --> ⊢ (lstops n i fun s_1 => lloop R' F' (σ c) (σ d) (Option.map σ s) (Option.map σ s_1) ^ 2) = lstops n i fun t => lloop R F c d s t ^ 2
  simp only [lloop, hR, h1, mul_mul_mul_comm _ (lpath _ _ _ _ _ _ _), sign_mul_self, one_mul]

theorem sum_halves {s : Finset ρ} (σ : ρ → ρ) {w : ρ → ℕ} {f : ρ → ℝ} (h : ∀ x ∈ s, σ x ∈ s ∧ σ (σ x) = x ∧ w x + w (σ x) = 2 ∧ f (σ x) = f x) :
    ∑ x ∈ s, w x * f x = ∑ x ∈ s, f x := by
  have h1 : ∑ x ∈ s, w (σ x) * f x = ∑ x ∈ s, w x * f x := by apply sum_nbij' σ σ <;> intro x hx <;> simp only [h x hx]
  have h2 : ∑ x ∈ s, (w x + w (σ x) : ℕ) * f x = ∑ x ∈ s, 2 * f x := sum_congr rfl fun x hx => by rw [(h x hx).2.2.1]; /-> x : ρ;  hx : x ∈ s  ⊢ ↑2 * f x = 2 * f x -/ rfl
  simp only [Nat.cast_add, add_mul, sum_add_distrib, ← mul_sum] at h2
  --> h2 : ∑ x ∈ s, ↑(w x) * f x + ∑ x ∈ s, ↑(w (σ x)) * f x = 2 * ∑ i ∈ s, f i
  linear_combination (h2 - h1) / 2

theorem sum_quot_rem (m n : ℕ) (f : ℕ → ℕ → ℝ) : ∑ k ∈ range (m * n), f (k / n) (k % n) = ∑ i ∈ range m, ∑ j ∈ range n, f i j := by
  simp only [sum_range, ← Fintype.sum_prod_type']; exact Fintype.sum_equiv finProdFinEquiv.symm _ _ fun _ => rfl

end

namespace Small
open S.gJob
variable {g i c d : ℕ}

theorem sum_gItem (g f c n : ℕ) (u : ℕ → ℝ) :
    ∑ j ∈ range (gLen g f c n), u (gItem g f c n j) = ∑ a ∈ range n, ∑ j ∈ range (gPart g f c a), u (j * 4096 + a) := by
  induction n with
  --> ⊢ ∑ j ∈ range (gLen g f c 0), u (gItem g f c 0 j) = ∑ a ∈ range 0, ∑ j ∈ range (gPart g f c a), u (j * 4096 + a)
  | zero => rfl
  | succ n ih =>
    --> ih : ∑ j ∈ range (gLen g f c n), u (gItem g f c n j) = ∑ a ∈ range n, ∑ j ∈ range (gPart g f c a), u (j * 4096 + a)
    --> ⊢ ∑ j ∈ range (gLen g f c (n + 1)), u (gItem g f c (n + 1) j) = ∑ a ∈ range (n + 1), …
    rw [gLen, sum_range_succ_comm, sum_range_succ_comm, sum_range_add, ← ih]
    --> ⊢ ∑ x ∈ range (gPart g f c n), u (gItem g f c (n + 1) x) + ∑ x ∈ range (∑ x ∈ range n, gPart g f c x), u (gItem g f c (n + 1) (gPart g f c n + x)) = ∑ j ∈ range (gPart g f c n), u (j * 4096 + n) + ∑ j ∈ range (gLen g f c n), u (gItem g f c n j)
    congr 1 <;> refine sum_congr rfl fun j hj => ?_ <;> rw [gItem] <;> simp [mem_range.1 hj]

def traceA (g c d i j : ℕ) : ℝ := if gLink g c d = 1 then A g c d i 0 j else 0

abbrev tracePart (g : ℕ) := lring (fun c => range (gWide g c)) (traceA g) (gLabels g)

variable (he : S.eAll) (hj : S.gJob g)
include hj

theorem trace_dense (hd : gDense g = 1) (hs : gSlim g = 0) (c d : ℕ) : lring (rows1 g) (mat1 g) (gLabels g) i c d = tracePart g i c d := by
  let π (w : ℕ) : Row1 := ⟨w % 4096, w / 4096 / chi g (w % 4096), w / 4096 % chi g (w % 4096)⟩
  refine lring_congr id (fun c j => π (row g c j)) 0 (fun _ => rfl) (fun c f => ?_) (fun c d x y => ?_) c d
  --> f : Row1 → ℝ  ⊢ ∑ x ∈ rows1 g (id c), f x = ∑ x ∈ range (gWide g c), f (π (row g c x))
  · trans ∑ j ∈ range (gLen g 1 c (gSites g)), (f ∘ π) (gItem g 1 c (gSites g) j)
    swap; /-> ⊢ ∑ j ∈ range (gLen g 1 c (gSites g)), (f ∘ π) (gItem g 1 c (gSites g) j) = … -/ exact sum_congr (by simp [gWide, gRows, hd]) fun j h => congrArg (f ∘ π) (if_pos (by simpa [gWide, hd] using h)).symm
    --> ⊢ ∑ x ∈ rows1 g (id c), f x = ∑ j ∈ range (gLen g 1 c (gSites g)), (f ∘ π) (gItem g 1 c (gSites g) j)
    rw [sum_gItem, rows1, sum_sigma]
    --> ⊢ ∑ a ∈ range (gSites g), ∑ s ∈ range (gMult g (id c) a) ×ˢ range (gChi g a), f ⟨a, s⟩ = ∑ a ∈ range (gSites g), ∑ j ∈ range (gPart g 1 c a), (f ∘ π) (j * 4096 + a)
    refine sum_congr rfl fun a ha => ?_
    --> a : ℕ;  ha : a ∈ range (gSites g)
    --> ⊢ ∑ s ∈ range (gMult g (id c) a) ×ˢ range (gChi g a), f ⟨a, s⟩ = ∑ j ∈ range (gPart g 1 c a), (f ∘ π) (j * 4096 + a)
    have : a < 4096 := (mem_range.1 ha).trans_le hj.2.1.2.1
    have (j : ℕ) : (j * 4096 + a) % 4096 = a ∧ (j * 4096 + a) / 4096 = j := by omega
    simp only [Function.comp, π, this, sum_product, ← sum_quot_rem]
    --> ⊢ ∑ k ∈ range (gMult g (id c) a * gChi g a), f ⟨a, (k / gChi g a, k % gChi g a)⟩ = ∑ x ∈ range (gPart g 1 c a), f ⟨a, (x / chi g a, x % chi g a)⟩
    simp [gPart, chi, gTall, hs]
  --> x y : ℕ
  --> ⊢ mat1 g (id c) (id d) (π (row g c x)) (π (row g d y)) = (-1) ^ 0 c x * (-1) ^ 0 d y * traceA g c d x y
  · simp only [mat1, traceA, A, dense, hd, ite_and, Pi.zero_apply, pow_zero, one_mul]; /-> ⊢ (if gLink g (id c) (id d) = 1 then if gAdj g (π (row g c x)).fst (π (row g d y)).fst = 1 then S.gW g (id c) (id d) (π (row g c x)).fst (π (row g d y)).fst (π (row g c x)).snd.1 (π (row g d y)).snd.1 * S.gHalf g (π (row g c x)).fst (π (row g d y)).fst (π (row g c x)).snd.2 (π (row g d y)).snd.2 else 0 else 0) = if gLink g c d = 1 then if 1 = 0 then S.gHalf g c d x y else full g c d (row g c x) (row g d y) else 0 -/ rfl

include he

theorem trace_GG (hi : i < 3) (hc : c < gLabels g) (hw : gWeight g c d ≠ 0) :
    ∑ k ∈ range (GG_len g (3 * c + i) d), GG g (3 * c + i) d 0 0 k ^ 2 = tracePart g i c d / 4096 := by
  have hn : gCommon g c d = gLen g (4 * d + 2) c (gLabels g) := by simp [gCommon, hc.not_ge, hw, gLen, gPart, Nat.mul_add_div]
  have sum (f : ℕ → ℝ) : ∑ j ∈ range (gCommon g c d), f (common g c d j) = ∑ s ∈ range (gLabels g), if gLink g c s = 1 ∧ gLink g d s = 1 then f s else 0 := by
    refine (sum_congr (congrArg _ hn) fun j h => congrArg f (if_pos (hn ▸ mem_range.1 h))).trans ((sum_gItem ..).trans (sum_congr rfl fun s _ => ?_))
    --> s : ℕ;  x✝ : s ∈ range (gLabels g)
    --> ⊢ ∑ j ∈ range (gPart g (4 * d + 2) c s), f (j * 4096 + s) = if gLink g c s = 1 ∧ gLink g d s = 1 then f s else 0
    have := gLink_le g c s; have := gLink_le g d s
    --> this✝ : gLink g c s ≤ 1;  this : gLink g d s ≤ 1
    simp [gPart, Nat.mul_add_div, gBoth, gLink_symm he hj s]
    --> ⊢ ∑ x ∈ range (gLink g c s * gLink g d s), f (x * 4096 + s) = …
    interval_cases gLink g c s <;> interval_cases gLink g d s <;> simp
  have paths (f : (ℕ → ℕ → ℝ) → ℝ) (h0 : f 0 = 0) : ∑ j ∈ range (gCommon g c d), f (pair g c d (j + 1)) =
      ∑ s ∈ range (gLabels g), f fun x y => lpath (fun c => range (gWide g c)) (traceA g) c d x y (some s) := by
    refine (sum fun s => f fun x y => AAt g c d s x y 0).trans (sum_congr rfl fun s _ => ?_)
    --> s : ℕ;  x✝ : s ∈ range (gLabels g)
    --> ⊢ (if gLink g c s = 1 ∧ gLink g d s = 1 then f fun x y => AAt g c d s x y 0 else 0) = …
    simp only [lpath, traceA, ite_zero_mul_ite_zero]
    --> ⊢ … = f fun x y => ∑ z ∈ range (gWide g s), if gLink g c s = 1 ∧ gLink g d s = 1 then A g c s x 0 z * A g d s y 0 z else 0
    split_ifs
    --> h✝ : gLink g c s = 1 ∧ gLink g d s = 1
    --> ⊢ (f fun x y => AAt g c d s x y 0) = f fun x y => ∑ x_1 ∈ range (gWide g s), A g c s x 0 x_1 * A g d s y 0 x_1
    exacts [rfl, by simp only [sum_const_zero]; /-> h✝ : ¬(gLink g c s = 1 ∧ gLink g d s = 1)  ⊢ 0 = f fun x y => 0 -/ exact h0.symm]
  let T (u v : ℕ → ℕ → ℝ) := ∑ x ∈ range (gWide g c), ∑ y ∈ range (gWide g d), u x y * v x y
  have hT (a b) : ∑ k ∈ range (TR_len g c d), TR g c d a 0 k * TR g c d b 0 k = T (pair g c d a) (pair g c d b) / 64 := by
    simp only [T, ← sum_quot_rem, sum_div, TR, TR.n, S.fix]; /-> ⊢ ∑ k ∈ range (TR_len g c d), (-1) ^ 2 * ↑(2 / 2) / 2 ^ 3 * pair g c d a (k / gWide g d) (k % gWide g d) * ((-1) ^ 2 * ↑(2 / 2) / 2 ^ 3 * pair g c d b (k / gWide g d) (k % gWide g d)) = ∑ i ∈ range (gWide g c * gWide g d), pair g c d a (i / gWide g d) (i % gWide g d) * pair g c d b (i / gWide g d) (i % gWide g d) / 64 -/ exact sum_congr rfl fun _ _ => by ring
  have : (3 * c + i) / 3 = c ∧ (3 * c + i) % 3 = i := by omega
  rw [show (4096 : ℝ) = 64 ^ 2 by norm_num]
  --> ⊢ ∑ k ∈ range (GG_len g (3 * c + i) d), GG g (3 * c + i) d 0 0 k ^ 2 = tracePart g i c d / 64 ^ 2
  simp only [GG, GG_len, GG.c, GG.n, this, hT]
  --> ⊢ ∑ x ∈ range (gCommon g c d ^ i), (if i = 0 then ∑ x ∈ range (gWide g c * gLink g c d), S.fix 2 6 * AAt g c c d x x (tolR g) else T (pair g c d (if i = 1 then 0 else x / gCommon g c d + 1)) (pair g c d (x % gCommon g c d + 1)) / 64) ^ 2 = tracePart g i c d / 64 ^ 2
  interval_cases i <;> simp only [OfNat.ofNat_ne_zero, OfNat.ofNat_ne_one, one_ne_zero, if_true, if_false, div_pow, ← sum_div]
  --> hi : 0 < 3;  this : (3 * c + 0) / 3 = c ∧ (3 * c + 0) % 3 = 0
  --> ⊢ ∑ x ∈ range (gCommon g c d ^ 0), (∑ x ∈ range (gWide g c * gLink g c d), …) ^ 2 = tracePart g 0 c d / 64 ^ 2
  · rw [pow_zero, sum_range_one, ← mul_sum, show tracePart g 0 c d = T (traceA g c d) (traceA g c d) ^ 2 from rfl, ← div_pow]
    --> ⊢ (S.fix 2 6 * ∑ i ∈ range (gWide g c * gLink g c d), AAt g c c d i i (tolR g)) ^ 2 = (T (traceA g c d) (traceA g c d) / 64) ^ 2
    obtain h | h := Nat.le_one_iff_eq_zero_or_eq_one.1 (gLink_le g c d) <;> norm_num [T, traceA, h, AAt, A_len, S.fix, div_eq_inv_mul]
  --> hi : 1 < 3;  this : (3 * c + 1) / 3 = c ∧ (3 * c + 1) % 3 = 1
  --> ⊢ (∑ i ∈ range (gCommon g c d ^ 1), T (pair g c d 0) (pair g c d (i % gCommon g c d + 1)) ^ 2) / 64 ^ 2 = tracePart g 1 c d / 64 ^ 2
  · rw [pow_one, sum_congr rfl fun j h => by rw [Nat.mod_eq_of_lt (mem_range.1 h)], paths (T (pair g c d 0) · ^ 2) (by simp [T])]; /-> ⊢ (∑ s ∈ range (gLabels g), (T (pair g c d 0) fun x y => lpath (fun c => range (gWide g c)) (traceA g) c d x y (some s)) ^ 2) / 64 ^ 2 = tracePart g 1 c d / 64 ^ 2 -/ rfl
  --> hi : 2 < 3;  this : (3 * c + 2) / 3 = c ∧ (3 * c + 2) % 3 = 2
  --> ⊢ (∑ i ∈ range (gCommon g c d ^ 2), T (pair g c d (i / gCommon g c d + 1)) (pair g c d (i % gCommon g c d + 1)) ^ 2) / 64 ^ 2 = tracePart g 2 c d / 64 ^ 2
  · rw [sq (gCommon ..), sum_quot_rem _ _ fun a b => T (pair g c d (a + 1)) (pair g c d (b + 1)) ^ 2,
      paths (fun u => ∑ b ∈ range _, T u (pair g c d (b + 1)) ^ 2) (by simp [T])]
    --> ⊢ (∑ s ∈ range (gLabels g), ∑ b ∈ range (gCommon g c d), T (fun x y => lpath (fun c => range (gWide g c)) (traceA g) c d x y (some s)) (pair g c d (b + 1)) ^ 2) / 64 ^ 2 = tracePart g 2 c d / 64 ^ 2
    exact congrArg (· / _) (sum_congr rfl fun s _ => paths (T (lpath (fun c => range (gWide g c)) (traceA g) c d · · (some s)) · ^ 2) (by simp [T]))

theorem gBar_spec (c : ℕ) : gBar g (gBar g c) = c ∧ (c < gLabels g → gBar g c < gLabels g) := by
  by_cases hr : gRing g = 0
  swap; /-> hr : ¬gRing g = 0 -/ simp [gBar, hr]
  --> hr : gRing g = 0
  have h := env_aut (job_env he hj hr) (gFlip g)
  --> h : (env (gSrc g)).Aut (eAct (gSrc g) (gFlip g)) (eSgn (gSrc g) (gFlip g))
  have := fun h => (hj.2.2.1 c h).1
  --> this : c < S.gJob.nx g → bar g (bar g c) = c
  simp only [bar, gBar, if_pos hr, S.gJob.nx, env_sites hr, env_labels hr] at this ⊢
  --> this : c < eNq (gSrc g) → eAct (gSrc g) (gFlip g) (eAct (gSrc g) (gFlip g) c) = c
  --> ⊢ eAct (gSrc g) (gFlip g) (eAct (gSrc g) (gFlip g) c) = c ∧ (c < eNq (gSrc g) → eAct (gSrc g) (gFlip g) c < eNq (gSrc g))
  exact ⟨(lt_or_ge c _).elim this fun hc => by rw [h.fix c hc, h.fix c hc], h.lt c⟩

theorem trace_total {ρ : Type} {R : ℕ → Finset ρ} {F x} (ht : trace g x) (h : (lblocks (gLabels g) R F).Symm)
    (e : ∀ c d, lring R F (gLabels g) (ringPow x) c d = tracePart g (ringPow x) c d)
    (hb : gRing g = 0 → ∀ c d, lring R F (eNq (gSrc g)) (ringPow x) (eAct (gSrc g) (gFlip g) c) (eAct (gSrc g) (gFlip g) d) = lring R F (eNq (gSrc g)) (ringPow x) c d) :
    tr (bchan (lblocks (gLabels g) R F) (lblocks _ R F)) (ringPow x + 2) ∈ Set.Icc (ringLo x) (ringHi x) := by
  obtain ⟨-, -, -, -, (hi : ringPow x < 3), h1, h2⟩ := ht
  --> hi : ringPow x < 3;  h1 : ringLo x / 4096 ≤ trace.total g x;  h2 : trace.total g x ≤ ringHi x / 4096
  refine Set.mem_of_eq_of_mem (y := trace.total g x * 4096) ?_ ⟨by linarith, by linarith⟩
  --> ⊢ tr (bchan (lblocks (gLabels g) R F) (lblocks (gLabels g) R F)) (ringPow x + 2) = trace.total g x * 4096
  rw [tr_lring h hi, ← sum_product']
  --> ⊢ ∑ x_1 ∈ range (gLabels g) ×ˢ range (gLabels g), lring R F (gLabels g) (ringPow x) x_1.1 x_1.2 = trace.total g x * 4096
  set f := lring R F (gLabels g) (ringPow x)
  --> ⊢ ∑ x ∈ range (gLabels g) ×ˢ range (gLabels g), f x.1 x.2 = trace.total g x * 4096
  have hb (c d) : f (gBar g c) (gBar g d) = f c d := by
    unfold gBar; split_ifs with hr
    --> hr : gRing g = 0  ⊢ f (eAct (gSrc g) (gFlip g) c) (eAct (gSrc g) (gFlip g) d) = f c d
    exacts [by simp only [f, env_labels hr, hb hr], rfl]
  have hs := gBar_spec he hj
  --> hs : ∀ (c : ℕ), gBar g (gBar g c) = c ∧ (c < gLabels g → gBar g c < gLabels g)
  have hk (c) : gKey g (gBar g c) = gKey g c := by simp only [gKey, hs, max_comm]
  rw [← sum_halves Prod.swap (w := fun p => min (gKey g p.1 + 1 - gKey g p.2) 2),
    ← sum_halves (Prod.map (gBar g) (gBar g)) (w := fun p => gOrbit g p.1), sum_product, ← div_eq_iff (by norm_num)]
  --> ⊢ (∑ x ∈ range (gLabels g), ∑ y ∈ range (gLabels g), ↑(gOrbit g (x, y).1) * (↑(min (gKey g (x, y).1 + 1 - gKey g (x, y).2) 2) * f (x, y).1 (x, y).2)) / 4096 = trace.total g x
  · simp only [sum_div]
    --> ⊢ ∑ x ∈ range (gLabels g), ∑ i ∈ range (gLabels g), ↑(gOrbit g x) * (↑(min (gKey g x + 1 - gKey g i) 2) * f x i) / 4096 = trace.total g x
    refine sum_congr rfl fun c hc => sum_congr rfl fun d _ => ?_
    --> c : ℕ;  hc : c ∈ range (nl g);  d : ℕ;  x✝ : d ∈ range (nl g)
    --> ⊢ ↑(gOrbit g c) * (↑(min (gKey g c + 1 - gKey g d) 2) * f c d) / 4096 = if gWeight g c d = 0 then 0 else ↑(gWeight g c d) * ∑ k_ ∈ range (GG_len g (3 * c + trace.i g x) d), GG g (3 * c + trace.i g x) d 0 0 k_ * GG g (3 * c + trace.i g x) d 0 0 k_
    rw [← mul_assoc, ← Nat.cast_mul, show gOrbit g c * _ = gWeight g c d from mul_eq_mul_left_iff.2 (by unfold gOrbit gKey; /-> ⊢ min (max c (gBar g c) + 1 - max d (gBar g d)) 2 = min (c + 1 - max d (gBar g d)) 2 ∨ min (c + 1 - gBar g c) 2 = 0 -/ omega)]
    --> ⊢ ↑(gWeight g c d) * f c d / 4096 = …
    split_ifs with hw
    --> hw : gWeight g c d = 0  ⊢ ↑(gWeight g c d) * f c d / 4096 = 0
    · simp [hw]
    --> hw : ¬gWeight g c d = 0  ⊢ ↑(gWeight g c d) * f c d / 4096 = …
    · simp only [← sq, trace.i, trace_GG he hj hi (mem_range.1 hc) hw, e, mul_div_assoc]
  all_goals rintro ⟨c, d⟩ hx; simp only [mem_product, mem_range] at hx
  --> c d : ℕ;  hx : c < gLabels g ∧ d < gLabels g  ⊢ (long)
  · simp [hs, hx, hk, hb, gOrbit]; /-> ⊢ min (c + 1 - gBar g c) 2 + min (gBar g c + 1 - c) 2 = 2 -/ omega
  --> c d : ℕ;  hx : c < gLabels g ∧ d < gLabels g
  --> ⊢ (c, d).swap ∈ … ∧ (c, d).swap.swap = (c, d) ∧ min (gKey g (c, d).1 + 1 - gKey g (c, d).2) 2 + min (gKey g (c, d).swap.1 + 1 - gKey g (c, d).swap.2) 2 = 2 ∧ f (c, d).swap.1 (c, d).swap.2 = f (c, d).1 (c, d).2
  · exact ⟨by simp [hx], rfl, by dsimp; omega, lring_symm h ⟨d, hx.2⟩ ⟨c, hx.1⟩⟩

theorem trace_job {x : ℕ} (ht : trace g x) : (if ringRing x = 0 then (env (ringEnv x)).strip (ringKind x)
    else (pmom (ringEnv x) (ringRing x) · 0)) (ringPow x + 2) ∈ Set.Icc (ringLo x) (ringHi x) := by
  have ⟨(h1 : _ = gSrc g), (h2 : _ = gRing g), h3, h4, _⟩ := ht
  --> h1 : ringEnv x = gSrc g;  h2 : ringRing x = gRing g;  h3 : ringKind x = 2 * dense g
  --> h4 : dense g = 1 ∧ slim g = 0 ∨ dense g + ring g = 0
  --> right✝ : trace.i g x < 3 ∧ ringLo x / 4096 ≤ trace.total g x ∧ trace.total g x ≤ ringHi x / 4096
  have ha hr := env_aut (job_env he hj hr) (gFlip g)
  --> ha : gRing g = 0 → (env (gSrc g)).Aut (eAct (gSrc g) (gFlip g)) (eSgn (gSrc g) (gFlip g))
  have hc (hr : gRing g = 0) (c) : gChi g (eAct (gSrc g) (gFlip g) c) = gChi g c := by
    obtain h | h := lt_or_ge c (eNq (gSrc g))
    --> h : c < eNq (gSrc g)
    · rw [env_gChi hr h, env_gChi hr ((ha hr).lt c h)]; /-> ⊢ eChi (gSrc g) (eAct (gSrc g) (gFlip g) c) = eChi (gSrc g) c -/ exact (ha hr).chi c
    --> h : eNq (gSrc g) ≤ c
    · rw [(ha hr).fix c h]
  rw [h1, h2, h3]
  --> ⊢ (if gRing g = 0 then (env (gSrc g)).strip (2 * dense g) else fun x => pmom (gSrc g) (gRing g) x 0) (ringPow x + 2) ∈ Set.Icc (ringLo x) (ringHi x)
  obtain ⟨hd, hs⟩ | ⟨hd, (hr : gRing g = 0)⟩ := h4.imp_right add_eq_zero.1 <;> rw [hd]
  --> hd : dense g = 1;  hs : slim g = 0
  --> ⊢ (if gRing g = 0 then (env (gSrc g)).strip (2 * 1) else …) (ringPow x + 2) ∈ Set.Icc (ringLo x) (ringHi x)
  · obtain ⟨h, e⟩ := side1_spec he hj
    --> h : (blocks1 g).Symm
    --> e : tr (bchan (blocks1 g) (blocks1 g)) = if gRing g = 0 then (env (gSrc g)).y2 else fun x => pmom (gSrc g) (gRing g) x 0
    refine Set.mem_of_eq_of_mem (congrFun (.trans (ite_congr rfl (fun hr => (env_valid (job_env he hj hr)).strip_two) fun _ => rfl) e.symm) _)
      (trace_total he hj ht h (trace_dense hj hd hs) fun hr => ?_)
    --> hr : gRing g = 0
    --> ⊢ ∀ (c d : ℕ), lring (rows1 g) (mat1 g) (eNq (gSrc g)) (ringPow x) (eAct (gSrc g) (gFlip g) c) (eAct (gSrc g) (gFlip g) d) = lring (rows1 g) (mat1 g) (eNq (gSrc g)) (ringPow x) c d
    have h := ha hr
    --> h : (env (gSrc g)).Aut (eAct (gSrc g) (gFlip g)) (eSgn (gSrc g) (gFlip g))
    refine lring_congr _ (fun _ x => ⟨eAct (gSrc g) (gFlip g) x.1, x.2⟩) (fun _ x => eSgn (gSrc g) (gFlip g) x.1 x.2.2) h.sum (fun c f => ?_) fun c d x y => ?_
    --> c : ℕ;  f : Row1 → ℝ
    --> ⊢ ∑ x ∈ rows1 g (eAct (gSrc g) (gFlip g) c), f x = ∑ x ∈ rows1 g c, f ⟨eAct (gSrc g) (gFlip g) x.fst, x.snd⟩
    · simp only [rows1, sum_sigma, env_sites hr, env_gMult hr]
      --> ⊢ ∑ a ∈ range (eNq (gSrc g)), ∑ s ∈ range (eAdj (gSrc g) a (eAct (gSrc g) (gFlip g) c)) ×ˢ range (gChi g a), f ⟨a, s⟩ = ∑ x ∈ range (eNq (gSrc g)), ∑ x_1 ∈ range (eAdj (gSrc g) x c) ×ˢ range (gChi g x), f ⟨eAct (gSrc g) (gFlip g) x, x_1⟩
      exact (h.sum _).trans (sum_congr rfl fun a _ => by rw [hc hr, show eAdj _ _ _ = _ from h.adj a c])
    --> ht : trace g x✝;  h1 : ringEnv x✝ = gSrc g;  h2 : ringRing x✝ = gRing g
    --> h3 : ringKind x✝ = 2 * dense g
    --> right✝ : trace.i g x✝ < 3 ∧ ringLo x✝ / 4096 ≤ trace.total g x✝ ∧ trace.total g x✝ ≤ ringHi x✝ / 4096
    --> c d : ℕ;  x y : Row1
    --> ⊢ mat1 g (eAct (gSrc g) (gFlip g) c) (eAct (gSrc g) (gFlip g) d) ⟨eAct (gSrc g) (gFlip g) x.fst, x.snd⟩ ⟨eAct (gSrc g) (gFlip g) y.fst, y.snd⟩ = (-1) ^ eSgn (gSrc g) (gFlip g) x.fst x.snd.2 * (-1) ^ eSgn (gSrc g) (gFlip g) y.fst y.snd.2 * mat1 g c d x y
    · simp only [env_mat1 hr (job_env he hj hr)]
      --> ⊢ S.eW (gSrc g) (eAct (gSrc g) (gFlip g) c) (eAct (gSrc g) (gFlip g) d) (eAct (gSrc g) (gFlip g) x.fst) (eAct (gSrc g) (gFlip g) y.fst) * S.eA (gSrc g) (eAct (gSrc g) (gFlip g) x.fst) (eAct (gSrc g) (gFlip g) y.fst) x.snd.2 y.snd.2 = … * (S.eW (gSrc g) c d x.fst y.fst * S.eA (gSrc g) x.fst y.fst x.snd.2 y.snd.2)
      exact (congrArg₂ (· * ·) (h.W ..) (h.A ..)).trans (mul_left_comm ..)
  --> hd : dense g = 0;  hr : gRing g = 0
  --> ⊢ (if gRing g = 0 then (env (gSrc g)).strip (2 * 0) else …) (ringPow x + 2) ∈ Set.Icc (ringLo x) (ringHi x)
  · obtain ⟨h, e, -⟩ := side0_spec hr (job_env he hj hr)
    --> h : (blocks0 g).Symm;  e : tr (bchan (blocks0 g) (blocks0 g)) = (env (gSrc g)).y0
    rw [if_pos hr, mul_zero, Env.strip_zero]
    --> ⊢ (env (gSrc g)).y0 (ringPow x + 2) ∈ Set.Icc (ringLo x) (ringHi x)
    exact Set.mem_of_eq_of_mem (congrFun e.symm _) <| trace_total he hj ht h
      (lring_congr id (fun _ x => x) 0 (fun _ => rfl) (by simp [gWide, show gDense g = 0 from hd]) (by simp +contextual [traceA, A, hd, S.gHalf, hr, env_gLink, S.eA, ite_and]))
      fun _ => lring_congr _ (fun _ x => x) (eSgn (gSrc g) (gFlip g)) (ha hr).sum (fun _ _ => by rw [hc hr]) (by simpa only [S.gHalf, if_pos hr] using (ha hr).A)

end Small

theorem job_of_claim (h : S.gAll) {f : ℕ → ℕ} {x : ℕ} (h0 : f 0 = 0) (hx : x < f gCount) : ∃ g, S.gJob g ∧ ∃ y < f (g + 1) - f g, f g + y = x := by
  obtain ⟨g, h1, h2⟩ := Nat.exists_not_and_succ_of_not_zero_of_exists (p := fun g => g ≤ gCount ∧ x < f g) (by omega) ⟨_, le_rfl, hx⟩
  --> g : ℕ;  h1 : ¬(g ≤ gCount ∧ x < f g);  h2 : g + 1 ≤ gCount ∧ x < f (g + 1)
  exact ⟨g, (of_serial h.2.2.2.2 (h2.1.trans h.2.2.2.1)).resolve_left (by omega), x - f g, by omega⟩

theorem trace_all (he : S.eAll) (h : S.gAll) {x : ℕ} (hx : x < ringCount) : (if ringRing x = 0 then (env (ringEnv x)).strip (ringKind x)
    else (pmom (ringEnv x) (ringRing x) · 0)) (ringPow x + 2) ∈ Set.Icc (ringLo x) (ringHi x) := by
  obtain ⟨g, hj, y, hy, rfl⟩ := job_of_claim h (add_eq_zero.1 h.1).2 (h.2.2.1 ▸ hx)
  --> g : ℕ;  hj : S.gJob g;  y : ℕ;  hy : y < gTraces (g + 1) - gTraces g;  hx : gTraces g + y < ringCount
  --> ⊢ (if ringRing (gTraces g + y) = 0 then (env (ringEnv (gTraces g + y))).strip (ringKind (gTraces g + y)) else fun x => pmom (ringEnv (gTraces g + y)) (ringRing (gTraces g + y)) x 0) (ringPow (gTraces g + y) + 2) ∈ Set.Icc (ringLo (gTraces g + y)) (ringHi (gTraces g + y))
  exact Small.trace_job he hj (hj.2.2.2.2 y hy)
end
end HC

end

section -- HC.Delta


/-! The identities and inequalities behind the fast engine. -/

namespace HC
open Finset Matrix
noncomputable section

section
variable {m n : Type*} [Fintype m] [Fintype n] [DecidableEq m] {K D : Matrix n n ℝ} {Y V : Matrix n m ℝ} {c : m → ℝ}

theorem delta_mul (hV : Y = V * diagonal c) (hD : D = K - Y * Vᵀ) : D * Y = res1 K Y c - V * res0 Y c := by
  subst hV hD
  --> ⊢ (K - V * diagonal c * Vᵀ) * (V * diagonal c) = res1 K (V * diagonal c) c - V * res0 (V * diagonal c) c
  simp only [res0, res1, transpose_mul, diagonal_transpose, Matrix.mul_sub, Matrix.sub_mul, Matrix.mul_assoc]
  --> ⊢ K * (V * diagonal c) - V * (diagonal c * (Vᵀ * (V * diagonal c))) = K * (V * diagonal c) - V * (diagonal c * diagonal c) - (V * (diagonal c * (Vᵀ * (V * diagonal c))) - V * (diagonal c * diagonal c))
  abel

theorem res0_eq (hV : Y = V * diagonal c) : res0 Y c = diagonal c * (Vᵀ * V - 1) * diagonal c := by
  simp [hV, res0, Matrix.mul_sub, Matrix.sub_mul, Matrix.mul_assoc]

/-- The cross term between `Δ²` and the other residuals is of second order in them. -/
theorem res_le (hK : Kᵀ = K) (hV : Y = V * diagonal c) (hD : D = K - Y * Vᵀ) {ν x : ℝ} (hν : fro (Vᵀ * V - 1) ≤ ν)
    (hx : (fro (D * Y) + √(1 + ν) * fro (res0 Y c)) ^ 2 ≤ x) : fro (res1 K Y c) ^ 2 ≤ x ∧
    fro (res2 K Y) ^ 2 ≤ schat univ univ D ^ 2 + (4 * fip (D * (D * V)) (D * Y) + 2 * fro (Vᵀ * (D * Y)) ^ 2) + (2 + 4 * ν) * x := by
  have ν0 := (fro_nonneg _).trans hν
  --> ν0 : 0 ≤ ν
  have iso {α : Type _} [Fintype α] (M : Matrix α m ℝ) := (fro_isometry_mul Mᵀ V (add_le_add le_rfl hν)).trans_eq (congrArg _ (fro_transpose M))
  --> iso : ∀ {α : Type ?u.205} [inst : Fintype α] (M : Matrix α m ℝ), fro (V * Mᵀ) ≤ √(1 + ν) * fro M
  have hs : Dᵀ = D := by simp [hD, hK, hV, Matrix.mul_assoc]
  have hZ := eq_add_of_sub_eq (delta_mul hV hD).symm
  --> hZ : res1 K Y c = D * Y + V * res0 Y c
  have hU : V * res0 Y c = Y * (Vᵀ * V - 1) * diagonal c := by rw [res0_eq hV, hV]; /-> ⊢ V * (diagonal c * (Vᵀ * V - 1) * diagonal c) = V * diagonal c * (Vᵀ * V - 1) * diagonal c -/ simp only [Matrix.mul_assoc]
  have h2 : res2 K Y = D * Dᵀ + (V * (V * res0 Y c)ᵀ)ᵀ + (V * (D * Y)ᵀ + (V * (D * Y)ᵀ)ᵀ) := by
    rw [res2_eq hK hV, ← hD, hZ]; simp only [transpose_add, Matrix.mul_add]; /-> ⊢ D * Dᵀ + (V * (D * Y)ᵀ + V * (V * res0 Y c)ᵀ) + ((V * (D * Y)ᵀ)ᵀ + (V * (V * res0 Y c)ᵀ)ᵀ) - V * (V * res0 Y c)ᵀ = … -/ abel
  grw [← fro_isometry_mul (res0 Y c) V (add_le_add le_rfl hν)] at hx
  swap; /-> ⊢ 0 ≤ fro (D * Y) + fro (V * res0 Y c) -/ exact add_nonneg (fro_nonneg _) (fro_nonneg _)
  --> hx : (fro (D * Y) + fro (V * res0 Y c)) ^ 2 ≤ x
  have c1 (M : Matrix n m ℝ) : fip (D * Dᵀ) (V * Mᵀ)ᵀ = fip (D * (D * V)) M := by
    rw [transpose_mul, fip_mul_right, hs]; /-> ⊢ fip (D * D * Vᵀᵀ) Mᵀᵀ = fip (D * (D * V)) M -/ simp [Matrix.mul_assoc]
  have c2 (M : Matrix n m ℝ) : fip (D * Dᵀ) (V * Mᵀ) = fip (D * (D * V)) M := by rw [← c1, ← fip_transpose, transpose_mul D, transpose_transpose]
  generalize V * res0 Y c = U, Vᵀ * V - 1 = N at *
  --> U : Matrix n m ℝ;  N : Matrix m m ℝ;  hν : fro N ≤ ν;  hx : (fro (D * Y) + fro U) ^ 2 ≤ x
  --> hZ : res1 K Y c = D * Y + U;  hU : U = Y * N * diagonal c
  --> h2 : res2 K Y = D * Dᵀ + (V * Uᵀ)ᵀ + (V * (D * Y)ᵀ + (V * (D * Y)ᵀ)ᵀ)
  have c3 : fip (D * (D * V)) U = fip (D * Y * N) (D * Y) := by
    rw [hU, fip_mul_right, fip_comm, Matrix.mul_assoc, fip_mul_left, hs]; /-> ⊢ fip (D * (Y * N)) (D * V * (diagonal c)ᵀ) = fip (D * Y * N) (D * Y) -/ simp [hV, Matrix.mul_assoc]
  generalize D * Y = Z at *
  --> Z : Matrix n m ℝ;  hx : (fro Z + fro U) ^ 2 ≤ x;  hZ : res1 K Y c = Z + U
  --> h2 : res2 K Y = D * Dᵀ + (V * Uᵀ)ᵀ + (V * Zᵀ + (V * Zᵀ)ᵀ);  c3 : fip (D * (D * V)) U = fip (Z * N) Z
  --> ⊢ fro (res1 K Y c) ^ 2 ≤ x ∧ fro (res2 K Y) ^ 2 ≤ schat univ univ D ^ 2 + (4 * fip (D * (D * V)) Z + 2 * fro (Vᵀ * Z) ^ 2) + (2 + 4 * ν) * x
  have z := fro_nonneg Z; have u := fro_nonneg U
  --> z : 0 ≤ fro Z;  u : 0 ≤ fro U
  refine ⟨(pow_le_pow_left₀ (fro_nonneg _) (hZ ▸ fro_add ..) 2).trans hx, ?_⟩
  --> ⊢ fro (res2 K Y) ^ 2 ≤ schat univ univ D ^ 2 + (4 * fip (D * (D * V)) Z + 2 * fro (Vᵀ * Z) ^ 2) + (2 + 4 * ν) * x
  replace c3 : fip (D * (D * V)) U ≤ fro Z * ν * fro Z := by grw [c3, fip_le, fro_mul, hν]
  have c4 : fip (V * Zᵀ) (V * Zᵀ)ᵀ ≤ fro (Vᵀ * Z) ^ 2 := by
    rw [fip_comm, fip_mul_left, transpose_mul, ← Matrix.mul_assoc, fip_comm, fip_mul_right, ← transpose_mul, transpose_transpose]
    --> ⊢ fip (Vᵀ * Z)ᵀ (Vᵀ * Z) ≤ fro (Vᵀ * Z) ^ 2
    grw [fip_le, fro_transpose, sq]
  have c5 (M E : Matrix n m ℝ) : fro (V * Mᵀ) * fro (V * Eᵀ) ≤ (1 + ν) * (fro M * fro E) := by
    refine (mul_le_mul (iso M) (iso E) (fro_nonneg _) ((fro_nonneg _).trans (iso M))).trans_eq ?_
    --> iso : ∀ {α : Type u_2} [inst : Fintype α] (M : Matrix α m ℝ), fro (V * Mᵀ) ≤ √(1 + ν) * fro M
    --> ⊢ √(1 + ν) * fro M * (√(1 + ν) * fro E) = (1 + ν) * (fro M * fro E)
    rw [mul_mul_mul_comm, Real.mul_self_sqrt (by positivity)]
  have c6 (M E : Matrix n n ℝ) : fro (M + E) ^ 2 = fro M ^ 2 + 2 * fip M E + fro E ^ 2 := by
    simp [fro_sq, fip, add_sq, sum_add_distrib, Finset.mul_sum, mul_assoc]
  rw [h2, add_assoc, show schat univ univ D = fro (D * Dᵀ) from rfl]; simp only [c6, fip_add, c1, c2]
  --> ⊢ fro (D * Dᵀ) ^ 2 + 2 * (fip (D * (D * V)) U + (fip (D * (D * V)) Z + fip (D * (D * V)) Z)) + (fro (V * Uᵀ)ᵀ ^ 2 + 2 * (fip (V * Uᵀ)ᵀ (V * Zᵀ) + fip (V * Uᵀ)ᵀ (V * Zᵀ)ᵀ) + (fro (V * Zᵀ) ^ 2 + 2 * fip (V * Zᵀ) (V * Zᵀ)ᵀ + fro (V * Zᵀ)ᵀ ^ 2)) ≤ fro (D * Dᵀ) ^ 2 + … + (2 + 4 * ν) * x
  grw [← hx, c3, c4, fip_le (V * Uᵀ)ᵀ, fip_le (V * Uᵀ)ᵀ]; simp only [fro_transpose]
  --> ⊢ fro (D * Dᵀ) ^ 2 + 2 * (fro Z * ν * fro Z + …) + (fro (V * Uᵀ) ^ 2 + 2 * (fro (V * Uᵀ) * fro (V * Zᵀ) + fro (V * Uᵀ) * fro (V * Zᵀ)) + (fro (V * Zᵀ) ^ 2 + 2 * fro (Vᵀ * Z) ^ 2 + fro (V * Zᵀ) ^ 2)) ≤ … + (2 + 4 * ν) * (fro Z + fro U) ^ 2
  linarith [c5 Z Z, c5 U Z, c5 U U, show 0 ≤ fro U * (4 * ν * fro Z + (1 + 3 * ν) * fro U) by positivity]

end

section
variable {α β : Type*} (s : Finset α) (t : Finset β) (D : α → α → ℝ) (Y : β → α → ℝ) (c : β → ℝ)

def actOn (f : α → ℝ) (i : α) : ℝ := ∑ k ∈ s, D i k * f k

/-- `|Z|²` and `4 ⟨D Z / c, Z⟩ + 2 |Vᵀ Z|²`, for `Z = D Y` and `V = Y / c`.  `Y b` is a column. -/
def noise : ℝ × ℝ := (∑ b ∈ t, ∑ i ∈ s, actOn s D (Y b) i * actOn s D (Y b) i,
  4 * ∑ b ∈ t, (∑ i ∈ s, actOn s D (actOn s D (Y b)) i * actOn s D (Y b) i) / c b + 2 * ∑ b ∈ t, ∑ a ∈ t, ((∑ i ∈ s, Y a i * actOn s D (Y b) i) / c a) ^ 2)

def Bessel (ν : ℝ) : Prop := ∀ e : α → ℝ, ∑ a ∈ t, ((∑ i ∈ s, Y a i * e i) / c a) ^ 2 ≤ ν * ∑ i ∈ s, e i ^ 2

variable {s t D Y c}

theorem bessel [DecidableEq β] {ν : ℝ} (h : (froOn t t fun a b => (∑ i ∈ s, Y a i * Y b i) / (c a * c b) - if a = b then 1 else 0) ≤ ν) : Bessel s t Y c (1 + ν) := fun e => by
  --> ⊢ ∑ a ∈ t, ((∑ i ∈ s, Y a i * e i) / c a) ^ 2 ≤ (1 + ν) * ∑ i ∈ s, e i ^ 2
  have ν0 := (froOn_nonneg ..).trans h
  --> ν0 : 0 ≤ ν
  obtain ⟨x, hx⟩ : ∃ x : β → ℝ, ∀ a, (∑ i ∈ s, Y a i * e i) / c a = x a := ⟨_, fun _ => rfl⟩
  have h1 := sum_mul_sq_le_sq_mul_sq s (fun i => ∑ a ∈ t, x a * Y a i / c a) e
  --> h1 : (∑ i ∈ s, (∑ a ∈ t, x a * Y a i / c a) * e i) ^ 2 ≤ (∑ i ∈ s, (∑ a ∈ t, x a * Y a i / c a) ^ 2) * ∑ i ∈ s, e i ^ 2
  have h2 := (sum_le_froOn t t (fun a b => x a * x b) _).trans (mul_le_mul_of_nonneg_left h (froOn_nonneg ..))
  --> h2 : ∑ i ∈ t, ∑ j ∈ t, x i * x j * ((∑ i_1 ∈ s, Y i i_1 * Y j i_1) / (c i * c j) - if i = j then 1 else 0) ≤ (froOn t t fun a b => x a * x b) * ν
  simp (config := { contextual := true }) only [froOn, mul_pow, ← Finset.sum_mul_sum, mul_sub, sum_sub_distrib, mul_ite, mul_one, mul_zero, sum_ite_eq, if_true, ← sq] at h2
  --> h2 : ∑ x_1 ∈ t, ∑ x_2 ∈ t, x x_1 * x x_2 * ((∑ i ∈ s, Y x_1 i * Y x_2 i) / (c x_1 * c x_2)) - ∑ x_1 ∈ t, x x_1 ^ 2 ≤ √((∑ i ∈ t, x i ^ 2) ^ 2) * ν
  rw [Real.sqrt_sq (by positivity), sub_le_iff_le_add] at h2
  --> h2 : … ≤ (∑ i ∈ t, x i ^ 2) * ν + ∑ x_1 ∈ t, x x_1 ^ 2
  have e1 : ∑ i ∈ s, (∑ a ∈ t, x a * Y a i / c a) * e i = ∑ a ∈ t, x a * ((∑ i ∈ s, Y a i * e i) / c a) := by
    simp only [Finset.sum_mul, sum_div, Finset.mul_sum]; rw [sum_comm]; congr with a; congr with i; /-> a : β;  i : α  ⊢ x a * Y a i / c a * e i = x a * (Y a i * e i / c a) -/ ring
  have e2 : ∑ i ∈ s, (∑ a ∈ t, x a * Y a i / c a) ^ 2 = ∑ a ∈ t, ∑ b ∈ t, x a * x b * ((∑ i ∈ s, Y a i * Y b i) / (c a * c b)) := by
    simp only [sq, Finset.sum_mul_sum]; rw [← sum_comm_cycle]; simp only [sum_div, Finset.mul_sum]; congr with a; congr with b; congr with i; /-> a b : β;  i : α  ⊢ x a * Y a i / c a * (x b * Y b i / c b) = x a * x b * (Y a i * Y b i / (c a * c b)) -/ ring
  grw [e1, e2, h2] at h1; simp only [hx, ← sq] at h1 ⊢
  --> h1 : (∑ x_1 ∈ t, x x_1 ^ 2) ^ 2 ≤ ((∑ i ∈ t, x i ^ 2) * ν + ∑ x_1 ∈ t, x x_1 ^ 2) * ∑ i ∈ s, e i ^ 2
  --> ⊢ ∑ x_1 ∈ t, x x_1 ^ 2 ≤ (1 + ν) * ∑ i ∈ s, e i ^ 2
  obtain z | z := (show 0 ≤ ∑ a ∈ t, x a ^ 2 by positivity).eq_or_lt
  --> z : 0 = ∑ a ∈ t, x a ^ 2
  · rw [← z]; /-> ⊢ 0 ≤ (1 + ν) * ∑ i ∈ s, e i ^ 2 -/ positivity
  --> z : 0 < ∑ a ∈ t, x a ^ 2
  · exact le_of_mul_le_mul_left (by linarith) z

theorem froOn_le_mul {M N : β → α → ℝ} {k : ℝ} (hk : 0 ≤ k) (f : β → ℝ) (h : ∀ b ∈ t, |f b| ≤ k) (e : ∀ b i, M b i = f b * N b i) : froOn t s M ≤ k * froOn t s N := by
  refine Real.sqrt_le_iff.2 ⟨mul_nonneg hk (froOn_nonneg ..), ?_⟩
  --> ⊢ ∑ i ∈ t, ∑ j ∈ s, M i j ^ 2 ≤ (k * froOn t s N) ^ 2
  simp only [e, mul_pow, froOn_sq, Finset.mul_sum, ← sq_abs (f _)]; gcongr with b hb; /-> b : β;  hb : b ∈ t;  x : α;  a✝ : x ∈ s  ⊢ |f b| ≤ k -/ exact h b hb

theorem froOn_le_add {M : β → α → ℝ} (N : β → α → ℝ) {x y : ℝ} (hx : froOn t s N ≤ x) (hy : (froOn t s fun b i => M b i - N b i) ≤ y) : froOn t s M ≤ x + y := by
  simpa using (froOn_add ..).trans (add_le_add hx hy)

/-- From approximations `σ c w` of `Z` and `v` of `V`. -/
theorem noise_le (v w : β → α → ℝ) (σ : β → ℝ) {δ ε η ν B l M T F S : ℝ} (hD : (schat s s fun i k => D i k * δ) ≤ l) (hV : Bessel s t Y c ν) (hB : 0 ≤ B)
    (hσ : ∀ b ∈ t, 0 < σ b ∧ σ b * |c b| * σ b ≤ 1 / 16 ∧ (c b = 0 ∨ 1 ≤ σ b * |c b| * B))
    (hE : (froOn t s fun b i => actOn s D (Y b) i - σ b * c b * w b i) ≤ ε) (hv : (froOn t s fun a i => Y a i / c a - v a i) ≤ η)
    (hM : (froOn t s fun b i => σ b * c b * w b i) ≤ M) (hF : froOn t s w ≤ F) (hS : √(schat t s w) ≤ S)
    (hT : (froOn t t fun b a => ∑ i ∈ s, σ b * c b * w b i * v a i) ≤ T) :
    noise s t (fun i k => D i k * δ) Y c ≤ ((M + ε) ^ 2 * δ ^ 2, (√l * ((S + B * ε) * (F + B * ε) / 4) + 2 * (T + η * M + √ν * ε) ^ 2) * δ ^ 2) := by
  obtain ⟨Z, hZ⟩ : ∃ Z : β → α → ℝ, ∀ b, actOn s D (Y b) = Z b := ⟨_, fun _ => rfl⟩
  have e (b) : actOn s (fun i k => D i k * δ) (Y b) = fun i => Z b i * δ := by simp only [← hZ, actOn, Finset.sum_mul, ← mul_right_comm _ δ]; /-> ⊢ actOn s (fun i k => D i k * δ) (Y b) = fun i => ∑ x ∈ s, D i x * δ * Y b x -/ rfl
  simp only [noise, e, hZ] at hE ⊢; clear e hZ; generalize (fun i k => D i k * δ) = D at hD
  --> hE : (froOn t s fun b i => Z b i - σ b * c b * w b i) ≤ ε;  hD : schat s s D ≤ l
  --> ⊢ (∑ x ∈ t, ∑ x_1 ∈ s, Z x x_1 * δ * (Z x x_1 * δ), 4 * ∑ x ∈ t, (∑ x_1 ∈ s, actOn s D (fun i => Z x i * δ) x_1 * (Z x x_1 * δ)) / c x + 2 * ∑ x ∈ t, ∑ x_1 ∈ t, ((∑ x_2 ∈ s, Y x_1 x_2 * (Z x x_2 * δ)) / c x_1) ^ 2) ≤ …
  have sq_le {γ : Type _} {u : Finset γ} {N x} (h : froOn t u N ≤ x) := mul_le_mul_of_nonneg_right (Real.sqrt_le_iff.1 h).2 (sq_nonneg δ)
  --> sq_le : ∀ {γ : Type ?u.303} {u : Finset γ} {N : β → γ → ℝ} {x : ℝ}, froOn t u N ≤ x → (∑ i ∈ t, ∑ j ∈ u, N i j ^ 2) * δ ^ 2 ≤ x ^ 2 * δ ^ 2
  refine ⟨le_of_eq_of_le ?_ (sq_le (froOn_le_add _ hM hE)), (add_le_add ?_ ?_).trans_eq (add_mul ..).symm⟩
  --> sq_le : ∀ {γ : Type u_1} {u : Finset γ} {N : β → γ → ℝ} {x : ℝ}, …
  --> ⊢ ….1 = (∑ i ∈ t, ∑ j ∈ s, Z i j ^ 2) * δ ^ 2
  · simp only [← sq, mul_pow, Finset.sum_mul]
  --> sq_le : ∀ {γ : Type u_1} {u : Finset γ} {N : β → γ → ℝ} {x : ℝ}, …
  --> ⊢ 4 * ∑ x ∈ t, (∑ x_1 ∈ s, actOn s D (fun i => Z x i * δ) x_1 * (Z x x_1 * δ)) / c x ≤ √l * ((S + B * ε) * (F + B * ε) / 4) * δ ^ 2
  · let E b i := (σ b * c b)⁻¹ * (Z b i - σ b * c b * w b i)
    have h1 : froOn t s E ≤ B * ε := by
      refine (froOn_le_mul hB _ (fun b hb => ?_) fun _ _ => rfl).trans (mul_le_mul_of_nonneg_left hE hB)
      --> b : β;  hb : b ∈ t  ⊢ |(σ b * c b)⁻¹| ≤ B
      obtain ⟨h0, -, z | z⟩ := hσ b hb
      --> h0 : 0 < σ b;  z : c b = 0
      · simpa [z]
      --> h0 : 0 < σ b;  z : 1 ≤ σ b * |c b| * B
      · rw [abs_inv, abs_mul, abs_of_pos h0, ← mul_one _⁻¹]; /-> ⊢ (σ b * |c b|)⁻¹ * 1 ≤ B -/ exact inv_mul_le_of_le_mul₀ (by positivity) hB z
    have h2 := (froOn_le_mul (k := 1 / 16) (by norm_num) (fun b => σ b * c b * σ b) (fun b hb => by simpa only [abs_mul, abs_of_pos (hσ b hb).1] using (hσ b hb).2.1)
      fun _ _ => rfl).trans (mul_le_mul_of_nonneg_left ((froOn_add ..).trans (add_le_add hF h1)) (by norm_num))
    --> h2 : (froOn t s fun x x_1 => σ x * c x * σ x * (w x x_1 + E x x_1)) ≤ 1 / 16 * (F + B * ε)
    have h4 := (froOn_swap ..).trans_le ((froOn_mul_le_schat ..).trans (mul_le_mul (Real.sqrt_le_sqrt hD)
      ((sqrt_schat_add ..).trans (add_le_add hS ((sqrt_schat_le ..).trans h1))) (by positivity) (by positivity)))
    --> h4 : (froOn t s fun j i => ∑ j_1 ∈ s, D i j_1 * (w j j_1 + E j j_1)) ≤ √l * (S + B * ε)
    refine le_of_eq_of_le ?_ ((mul_le_mul_of_nonneg_left ((sum_le_froOn ..).trans (mul_le_mul h4 h2 (froOn_nonneg ..) ((froOn_nonneg ..).trans h4)))
      (show 0 ≤ 4 * δ ^ 2 by positivity)).trans_eq (by ring))
    --> ⊢ … = 4 * δ ^ 2 * ∑ i ∈ t, ∑ j ∈ s, (∑ j_1 ∈ s, D j j_1 * (w i j_1 + E i j_1)) * (σ i * c i * σ i * (w i j + E i j))
    simp only [actOn, Finset.mul_sum, Finset.sum_mul, sum_div, E]
    --> ⊢ ∑ x ∈ t, ∑ x_1 ∈ s, ∑ i ∈ s, 4 * (D x_1 i * (Z x i * δ) * (Z x x_1 * δ) / c x) = ∑ x ∈ t, ∑ x_1 ∈ s, ∑ i ∈ s, 4 * δ ^ 2 * (D x_1 i * (w x i + (σ x * c x)⁻¹ * (Z x i - σ x * c x * w x i)) * (σ x * c x * σ x * (w x x_1 + (σ x * c x)⁻¹ * (Z x x_1 - σ x * c x * w x x_1))))
    refine sum_congr rfl fun b hb => sum_congr rfl fun i _ => sum_congr rfl fun k _ => ?_
    --> b : β;  hb : b ∈ t;  i : α;  x✝¹ : i ∈ s;  k : α;  x✝ : k ∈ s
    --> ⊢ 4 * (D i k * (Z b k * δ) * (Z b i * δ) / c b) = 4 * δ ^ 2 * (D i k * (w b k + (σ b * c b)⁻¹ * (Z b k - σ b * c b * w b k)) * (σ b * c b * σ b * (w b i + (σ b * c b)⁻¹ * (Z b i - σ b * c b * w b i))))
    by_cases z : c b = 0; /-> z : c b = 0 -/ simp [z]
    --> z : ¬c b = 0
    have := (hσ b hb).1; field_simp; /-> this : 0 < σ b  ⊢ D i k * Z b k * δ ^ 2 * Z b i = D i k * δ ^ 2 * (c b * w b k * σ b + (Z b k - c b * w b k * σ b)) * (c b * σ b * w b i + (Z b i - c b * σ b * w b i)) -/ ring
  --> sq_le : ∀ {γ : Type u_1} {u : Finset γ} {N : β → γ → ℝ} {x : ℝ}, …
  --> ⊢ … ≤ 2 * (T + η * M + √ν * ε) ^ 2 * δ ^ 2
  · have h1 : (froOn t t fun b a => (∑ i ∈ s, Y a i * (σ b * c b * w b i)) / c a) ≤ T + η * M := by
      refine froOn_le_add _ hT (le_of_eq_of_le ?_ ((froOn_mul_le ..).trans ((mul_le_mul hM hv (froOn_nonneg ..) ((froOn_nonneg ..).trans hM)).trans_eq (mul_comm ..))))
      --> ⊢ (froOn t t fun b i => (∑ i_1 ∈ s, Y i i_1 * (σ b * c b * w b i_1)) / c i - ∑ i_1 ∈ s, σ b * c b * w b i_1 * v i i_1) = froOn t t fun i k => ∑ j ∈ s, σ i * c i * w i j * (Y k j / c k - v k j)
      simp only [sum_div, ← sum_sub_distrib]; congr with b a; congr with i; /-> b a : β;  i : α  ⊢ Y a i * (σ b * c b * w b i) / c a - σ b * c b * w b i * v a i = σ b * c b * w b i * (Y a i / c a - v a i) -/ ring
    have h2 : (froOn t t fun b a => (∑ i ∈ s, Y a i * Z b i) / c a) ≤ T + η * M + √ν * ε := by
      refine froOn_le_add _ h1 ?_
      --> ⊢ (froOn t t fun b i => (∑ i_1 ∈ s, Y i i_1 * Z b i_1) / c i - (∑ i_1 ∈ s, Y i i_1 * (σ b * c b * w b i_1)) / c i) ≤ √ν * ε
      grw [← hE, froOn, froOn, ← Real.sqrt_mul' _ (by positivity), Finset.mul_sum]
      --> ⊢ √(∑ i ∈ t, ∑ j ∈ t, ((∑ i_1 ∈ s, Y j i_1 * Z i i_1) / c j - (∑ i_1 ∈ s, Y j i_1 * (σ i * c i * w i i_1)) / c j) ^ 2) ≤ √(∑ i ∈ t, ν * ∑ j ∈ s, (Z i j - σ i * c i * w i j) ^ 2)
      simp only [← sub_div, ← sum_sub_distrib, ← mul_sub]; /-> ⊢ √(∑ x ∈ t, ∑ x_1 ∈ t, ((∑ x_2 ∈ s, Y x_1 x_2 * (Z x x_2 - σ x * c x * w x x_2)) / c x_1) ^ 2) ≤ … -/ exact Real.sqrt_le_sqrt (sum_le_sum fun _ _ => hV _)
    grw [← (Real.sqrt_le_iff.1 h2).2]; /-> ⊢ … ≤ (2 * ∑ i ∈ t, ∑ j ∈ t, (fun b a => (∑ i ∈ s, Y a i * Z b i) / c a) i j ^ 2) * δ ^ 2 -/ simp only [← mul_assoc, ← Finset.sum_mul, mul_div_right_comm _ δ, mul_pow, le_rfl]

end

theorem schat_mul_const (s t : Finset ℕ) (M : ℕ → ℕ → ℝ) (c : ℝ) : (schat s t fun i k => M i k * c) = schat s t M * c ^ 2 := by
  simp only [schat, froOn, mul_mul_mul_comm _ c, ← Finset.sum_mul, mul_pow _ (c * c)]
  --> ⊢ √((∑ i ∈ s, ∑ i_1 ∈ s, (∑ i_2 ∈ t, M i i_2 * M i_1 i_2) ^ 2) * (c * c) ^ 2) = √(∑ x ∈ s, ∑ x_1 ∈ s, (∑ j ∈ t, M x j * M x_1 j) ^ 2) * c ^ 2
  rw [Real.sqrt_mul' _ (sq_nonneg _), Real.sqrt_sq (mul_self_nonneg c), sq]

/-- A symmetric matrix from the strips of its lower triangle. -/
theorem schat_strips {M : ℕ → ℕ → ℝ} (hM : ∀ i k, M i k = M k i) {o : ℕ → ℕ} (h0 : o 0 = 0) (n : ℕ) (h : ∀ g < n, o g ≤ o (g + 1)) :
    schat (Ico 0 (o n)) (Ico 0 (o n)) M ≤
      ∑ g ∈ range n, (2 * schat (Ico (o g) (o (g + 1))) (Ico 0 (o g)) M + schat (Ico (o g) (o (g + 1))) (Ico (o g) (o (g + 1))) M) := by
  induction n with
  --> h : ∀ g < 0, o g ≤ o (g + 1)  ⊢ schat (Ico 0 (o 0)) (Ico 0 (o 0)) M ≤ ∑ g ∈ range 0, …
  | zero => simp [h0, schat, froOn]
  | succ n ih =>
    --> ih : (∀ g < n, o g ≤ o (g + 1)) → schat (Ico 0 (o n)) (Ico 0 (o n)) M ≤ ∑ g ∈ range n, (2 * schat (Ico (o g) (o (g + 1))) (Ico 0 (o g)) M + schat (Ico (o g) (o (g + 1))) (Ico (o g) (o (g + 1))) M)
    --> h : ∀ g < n + 1, o g ≤ o (g + 1)
    --> ⊢ schat (Ico 0 (o (n + 1))) (Ico 0 (o (n + 1))) M ≤ ∑ g ∈ range (n + 1), …
    have d := Ico_disjoint_Ico_consecutive 0 (o n) (o (n + 1))
    --> d : Disjoint (Ico 0 (o n)) (Ico (o n) (o (n + 1)))
    grw [sum_range_succ, ← ih fun g hg => h g (by omega), ← Ico_union_Ico_eq_Ico (Nat.zero_le _) (h n (by omega)), schat_union_rows _ _ d,
      schat_union_cols _ _ d, schat_union_cols _ _ d]
    --> ⊢ schat (Ico 0 (o n)) (Ico 0 (o n)) M + schat (Ico 0 (o n)) (Ico (o n) (o (n + 1))) M + (schat (Ico (o n) (o (n + 1))) (Ico 0 (o n)) M + schat (Ico (o n) (o (n + 1))) (Ico (o n) (o (n + 1))) M) ≤ schat (Ico 0 (o n)) (Ico 0 (o n)) M + (2 * schat (Ico (o n) (o (n + 1))) (Ico 0 (o n)) M + schat (Ico (o n) (o (n + 1))) (Ico (o n) (o (n + 1))) M)
    have := schat_swap (Ico 0 (o n)) (Ico (o n) (o (n + 1))) M
    --> this : (schat (Ico (o n) (o (n + 1))) (Ico 0 (o n)) fun j i => M i j) = schat (Ico 0 (o n)) (Ico (o n) (o (n + 1))) M
    rw [← funext₂ hM] at this; /-> this : schat (Ico (o n) (o (n + 1))) (Ico 0 (o n)) M = schat (Ico 0 (o n)) (Ico (o n) (o (n + 1))) M -/ linarith

namespace Env
variable (E : Env)

def states : Finset ((_ : ℕ) × ℕ) := (range E.nq).sigma fun p => range (E.chi p)
def Y (q p a b : ℕ) : ℝ := E.c p a * E.A p q a b
def YY (q a b : ℕ) : ℝ := ∑ x ∈ E.states, E.Y q x.1 x.2 a * E.Y q x.1 x.2 b
def R0 (q a b : ℕ) : ℝ := E.YY q a b - if a = b then E.c q a ^ 2 else 0
def R1 (q p a b : ℕ) : ℝ := ∑ x ∈ E.states, E.K q p x.1 a x.2 * E.Y q x.1 x.2 b - E.Y q p a b * E.c q b
def P (q p r a e : ℕ) : ℝ := ∑ b ∈ range (E.chi q), E.Y q p a b * (E.Y q r e b / E.c q b)
def D (q p r a e : ℕ) : ℝ := E.K q p r a e - E.P q p r a e
def N0 (q m : ℕ) : ℝ := ∑ a ∈ range (E.chi q), ∑ b ∈ range (E.chi q), E.R0 q a b ^ 2 / (E.c q a * E.c q b) ^ m
def NZ (q : ℕ) (D : Net ℕ) (t : Finset ℕ) : ℝ × ℝ := noise E.states t (fun x y => D x.1 y.1 x.2 y.2) (fun b x => E.Y q x.1 x.2 b) (E.c q)
def S4 (D : Net ℕ) : ℝ := schat E.states E.states fun x y => D x.1 y.1 x.2 y.2
def Q (p r a e : ℕ) : ℝ := ∑ q ∈ range E.nq, E.T p r q a e * E.K q p r a e
def ray (p r : ℕ) : ℝ := ∑ a ∈ range (E.chi p), E.c p a * ∑ e ∈ range (E.chi r), E.c r e * E.Q p r a e

theorem sum_states (f : ℕ → ℕ → ℝ) : ∑ x ∈ E.states, f x.1 x.2 = ∑ p ∈ range E.nq, ∑ a ∈ range (E.chi p), f p a := sum_sigma ..

theorem P_symm (q p r a e : ℕ) : E.P q p r a e = E.P q r p e a := sum_congr rfl fun _ _ => by ring

theorem R0_symm (q a b : ℕ) : E.R0 q a b = E.R0 q b a := by
  by_cases h : a = b <;> simp [R0, YY, h, eq_comm (a := b), mul_comm]

theorem sector_sums (q : ℕ) : E.sector q 0 = ∑ a ∈ range (E.chi q), E.c q a ^ 4 ∧
    E.sector q 1 = ∑ a ∈ range (E.chi q), E.c q a ^ 2 * E.YY q a a - E.sector q 0 ∧
    E.sector q 2 = ∑ x ∈ E.states, ∑ b ∈ range (E.chi q), E.Y q x.1 x.2 b * E.c q b * E.R1 q x.1 x.2 b ∧
    E.sector q 3 = E.N0 q 0 ∧ E.sector q 4 = ∑ x ∈ E.states, ∑ b ∈ range (E.chi q), E.R1 q x.1 x.2 b ^ 2 ∧
    E.sector q 5 = ∑ x ∈ E.states, ∑ y ∈ E.states, (∑ z ∈ E.states, E.K q x.1 z.1 x.2 z.2 * E.K q z.1 y.1 z.2 y.2 -
      ∑ b ∈ range (E.chi q), E.Y q x.1 x.2 b * E.Y q y.1 y.2 b) ^ 2 := by
  simp only [sector, stats, Matrix.cons_val, fip, res0_apply, res1_apply, mul_diagonal]
  simp only [N0, R0, R1, YY, Y, states, sum_sigma, sum_range, Fintype.sum_sigma, res2, Matrix.mul_apply, Fin.val_inj, sq, of_apply,
    Matrix.sub_apply, transpose_apply, pow_zero, div_one, and_true, diagonal_apply, ite_mul, zero_mul, sum_ite_eq, mem_univ, if_true]
  --> ⊢ ∑ x, E.c q ↑x * E.c q ↑x * (E.c q ↑x * E.c q ↑x) = ∑ i, E.c q ↑i ^ 4 ∧ ∑ x, E.c q ↑x * E.c q ↑x * (∑ x_1, ∑ x_2, E.c ↑x_1 ↑x_2 * E.A (↑x_1) q ↑x_2 ↑x * (E.c ↑x_1 ↑x_2 * E.A (↑x_1) q ↑x_2 ↑x) - E.c q ↑x * E.c q ↑x) = ∑ i, E.c q ↑i * E.c q ↑i * ∑ i_1, ∑ i_2, E.c ↑i_1 ↑i_2 * E.A (↑i_1) q ↑i_2 ↑i * (E.c ↑i_1 ↑i_2 * E.A (↑i_1) q ↑i_2 ↑i) - ∑ x, E.c q ↑x * E.c q ↑x * (E.c q ↑x * E.c q ↑x)
  exact ⟨sum_congr rfl fun _ _ => by ring, by simp only [mul_sub, sum_sub_distrib]⟩

variable {E}

namespace Aut
variable {σ sg} (h : E.Aut σ sg)
include h

theorem states (f : (_ : ℕ) × ℕ → ℝ) : ∑ x ∈ E.states, f x = ∑ x ∈ E.states, f ⟨σ x.1, x.2⟩ := by
  rw [Env.states, sum_sigma, h.sum, sum_sigma]; /-> ⊢ ∑ p ∈ range E.nq, ∑ s ∈ range (E.chi (σ p)), f ⟨σ p, s⟩ = ∑ a ∈ range E.nq, ∑ s ∈ range (E.chi a), f ⟨σ ⟨a, s⟩.fst, ⟨a, s⟩.snd⟩ -/ simp only [h.chi]

theorem Q (p r a e : ℕ) : E.Q (σ p) (σ r) a e = E.Q p r a e := by
  refine (h.sum _).trans (sum_congr rfl fun q _ => ?_)
  --> q : ℕ;  x✝ : q ∈ range E.nq
  --> ⊢ E.T (σ p) (σ r) (σ q) a e * E.K (σ q) (σ p) (σ r) a e = E.T p r q a e * E.K q p r a e
  have := sign_mul_self (sg p a); have := sign_mul_self (sg r e); rw [h.T, h.K]; /-> this✝ : (-1) ^ sg p a * (-1) ^ sg p a = 1;  this : (-1) ^ sg r e * (-1) ^ sg r e = 1  ⊢ (-1) ^ sg p a * (-1) ^ sg r e * E.T p r q a e * ((-1) ^ sg p a * (-1) ^ sg r e * E.K q p r a e) = E.T p r q a e * E.K q p r a e -/ grind

end Aut

namespace Valid
variable (h : E.Valid)
include h

theorem T_symm (p r s a e : ℕ) : E.T p r s a e = E.T r p s e a :=
  sum_congr rfl fun _ _ => by rw [h.A_symm p, h.A_symm r]; /-> ⊢ E.A s p x✝¹ a * E.c s x✝¹ * E.A s r x✝¹ e = E.A s r x✝¹ e * E.c s x✝¹ * E.A s p x✝¹ a -/ ring

theorem D_symm (q p r a e : ℕ) : E.D q p r a e = E.D q r p e a := by rw [D, h.K_symm, P_symm, D]

theorem Q_symm (p r a e : ℕ) : E.Q p r a e = E.Q r p e a := by simp only [Q, h.T_symm p, h.K_symm _ p]

theorem total_ray : E.total 0 + E.total 1 + E.total 2 = ∑ p ∈ range E.nq, ∑ r ∈ range E.nq, E.ray p r := by
  trans ∑ x ∈ E.states, ∑ y ∈ E.states, ∑ q ∈ range E.nq, E.c x.1 x.2 * (E.c y.1 y.2 * (E.T x.1 y.1 q x.2 y.2 * E.K q x.1 y.1 x.2 y.2))
  --> ⊢ E.total 0 + E.total 1 + E.total 2 = ∑ x ∈ E.states, ∑ y ∈ E.states, ∑ q ∈ range E.nq, E.c x.fst x.snd * (E.c y.fst y.snd * (E.T x.fst y.fst q x.snd y.snd * E.K q x.fst y.fst x.snd y.snd))
  · simp only [total, ← sum_add_distrib]; rw [sum_comm_cycle]
    --> ⊢ ∑ x ∈ range E.nq, (E.sector x 0 + E.sector x 1 + E.sector x 2) = ∑ z ∈ range E.nq, ∑ x ∈ E.states, ∑ y ∈ E.states, E.c x.fst x.snd * (E.c y.fst y.snd * (E.T x.fst y.fst z x.snd y.snd * E.K z x.fst y.fst x.snd y.snd))
    refine sum_congr rfl fun q _ => ?_
    --> q : ℕ;  x✝ : q ∈ range E.nq
    --> ⊢ E.sector q 0 + E.sector q 1 + E.sector q 2 = ∑ x ∈ E.states, ∑ y ∈ E.states, E.c x.fst x.snd * (E.c y.fst y.snd * (E.T x.fst y.fst q x.snd y.snd * E.K q x.fst y.fst x.snd y.snd))
    obtain ⟨-, h1, h2, -⟩ := E.sector_sums q
    --> h1 : E.sector q 1 = ∑ a ∈ range (E.chi q), E.c q a ^ 2 * E.YY q a a - E.sector q 0
    --> h2 : E.sector q 2 = ∑ x ∈ E.states, ∑ b ∈ range (E.chi q), E.Y q x.fst x.snd b * E.c q b * E.R1 q x.fst x.snd b
    simp only [h1, h2, add_sub_cancel, YY, T, Finset.mul_sum, Finset.sum_mul]
    --> ⊢ ∑ a ∈ range (E.chi q), ∑ i ∈ E.states, E.c q a ^ 2 * (E.Y q i.fst i.snd a * E.Y q i.fst i.snd a) + ∑ x ∈ E.states, ∑ b ∈ range (E.chi q), E.Y q x.fst x.snd b * E.c q b * E.R1 q x.fst x.snd b = ∑ x ∈ E.states, ∑ x_1 ∈ E.states, ∑ i ∈ range (E.chi q), E.c x.fst x.snd * (E.c x_1.fst x_1.snd * (E.A x.fst q x.snd i * E.c q i * E.A q x_1.fst i x_1.snd * E.K q x.fst x_1.fst x.snd x_1.snd))
    rw [sum_comm, ← sum_add_distrib]
    --> ⊢ ∑ x ∈ E.states, (∑ x_1 ∈ range (E.chi q), E.c q x_1 ^ 2 * (E.Y q x.fst x.snd x_1 * E.Y q x.fst x.snd x_1) + …) = …
    refine sum_congr rfl fun x _ => ?_
    --> x : (_ : ℕ) × ℕ;  x✝ : x ∈ E.states
    --> ⊢ ∑ x_1 ∈ range (E.chi q), E.c q x_1 ^ 2 * (E.Y q x.fst x.snd x_1 * E.Y q x.fst x.snd x_1) + ∑ b ∈ range (E.chi q), E.Y q x.fst x.snd b * E.c q b * E.R1 q x.fst x.snd b = ∑ x_1 ∈ E.states, ∑ i ∈ range (E.chi q), E.c x.fst x.snd * (E.c x_1.fst x_1.snd * (E.A x.fst q x.snd i * E.c q i * E.A q x_1.fst i x_1.snd * E.K q x.fst x_1.fst x.snd x_1.snd))
    rw [sum_comm, ← sum_add_distrib]
    --> ⊢ ∑ x_1 ∈ range (E.chi q), (… + E.Y q x.fst x.snd x_1 * E.c q x_1 * E.R1 q x.fst x.snd x_1) = ∑ y ∈ range (E.chi q), ∑ x_1 ∈ E.states, E.c x.fst x.snd * (E.c x_1.fst x_1.snd * (E.A x.fst q x.snd y * E.c q y * E.A q x_1.fst y x_1.snd * E.K q x.fst x_1.fst x.snd x_1.snd))
    refine sum_congr rfl fun b _ => ?_
    --> b : ℕ;  x✝ : b ∈ range (E.chi q)
    --> ⊢ E.c q b ^ 2 * (E.Y q x.fst x.snd b * E.Y q x.fst x.snd b) + E.Y q x.fst x.snd b * E.c q b * E.R1 q x.fst x.snd b = ∑ x_1 ∈ E.states, E.c x.fst x.snd * (E.c x_1.fst x_1.snd * (E.A x.fst q x.snd b * E.c q b * E.A q x_1.fst b x_1.snd * E.K q x.fst x_1.fst x.snd x_1.snd))
    rw [R1, show ∀ c y s : ℝ, c ^ 2 * (y * y) + y * c * (s - y * c) = y * c * s by intros; ring, Finset.mul_sum]
    --> ⊢ ∑ i ∈ E.states, E.Y q x.fst x.snd b * E.c q b * (E.K q x.fst i.fst x.snd i.snd * E.Y q i.fst i.snd b) = …
    exact sum_congr rfl fun y _ => by simp only [Y, h.A_symm q]; /-> y : (_ : ℕ) × ℕ;  x✝ : y ∈ E.states  ⊢ E.c x.fst x.snd * E.A x.fst q x.snd b * E.c q b * (E.K q x.fst y.fst x.snd y.snd * (E.c y.fst y.snd * E.A y.fst q y.snd b)) = E.c x.fst x.snd * (E.c y.fst y.snd * (E.A x.fst q x.snd b * E.c q b * E.A y.fst q y.snd b * E.K q x.fst y.fst x.snd y.snd)) -/ ring
  --> ⊢ ∑ x ∈ E.states, ∑ y ∈ E.states, ∑ q ∈ range E.nq, E.c x.fst x.snd * (E.c y.fst y.snd * (E.T x.fst y.fst q x.snd y.snd * E.K q x.fst y.fst x.snd y.snd)) = …
  · simp only [states, sum_sigma, ray, Q, Finset.mul_sum]; /-> ⊢ ∑ x ∈ range E.nq, ∑ x_1 ∈ range (E.chi x), ∑ x_2 ∈ range E.nq, ∑ x_3 ∈ range (E.chi x_2), ∑ x_4 ∈ range E.nq, E.c x x_1 * (E.c x_2 x_3 * (E.T x x_2 x_4 x_1 x_3 * E.K x_4 x x_2 x_1 x_3)) = ∑ x ∈ range E.nq, ∑ r ∈ range E.nq, ∑ x_1 ∈ range (E.chi x), ∑ x_2 ∈ range (E.chi r), ∑ i ∈ range E.nq, E.c x x_1 * (E.c r x_2 * (E.T x r i x_1 x_2 * E.K i x r x_1 x_2)) -/ exact sum_congr rfl fun _ _ => sum_comm

theorem off {q p a : ℕ} (c : ¬(a < E.chi p ∧ E.adj p q = 1)) :
    (∀ b, E.Y q p a b = 0) ∧ (∀ r e, E.K q p r a e = 0) ∧ ∀ r e, E.K q r p e a = 0 := by
  have k (r e : ℕ) : E.K q p r a e = 0 := by_contra fun k => c (h.K_supp k).2
  exact ⟨fun b => mul_eq_zero_of_right _ (by_contra fun k => c (h.A_supp _ _ _ _ k).2), k, fun _ _ => by rw [h.K_symm, k]⟩

theorem sector_le {q : ℕ} (hc : ∀ b < E.chi q, E.c q b ≠ 0) {ν r a x : ℝ} {z : ℝ × ℝ} (hν : √(E.N0 q 2) ≤ ν) (hr : E.sector q 3 ≤ r)
    (ha : E.S4 (E.D q) ^ 2 ≤ a) (hz : E.NZ q (E.D q) (range (E.chi q)) ≤ z) (hx : (√z.1 + √(1 + ν) * √r) ^ 2 ≤ x) :
    E.sector q 4 ≤ x ∧ E.sector q 5 ≤ a + z.2 + (2 + 4 * ν) * x := by
  let K := of fun i k : E.states => E.K q i.1.1 k.1.1 i.1.2 k.1.2
  let Y := of fun (i : E.states) (b : Fin (E.chi q)) => E.Y q i.1.1 i.1.2 b
  let c (b : Fin (E.chi q)) := E.c q b
  let V := of fun i b => Y i b / c b
  let D := of fun i k : E.states => E.D q i.1.1 k.1.1 i.1.2 k.1.2
  have L (f : _ → ℝ) := (sum_coe_sort E.states f).symm
  --> L : ∀ (f : (_ : ℕ) × ℕ → ℝ), ∑ i ∈ E.states, f i = ∑ i, f ↑i
  replace hc (b) : c b ≠ 0 := hc b b.2
  have hV : Y = V * diagonal c := by ext; /-> i✝ : ↥E.states;  j✝ : Fin (E.chi q)  ⊢ Y i✝ j✝ = (V * diagonal c) i✝ j✝ -/ simp [V, hc]
  have hD : D = K - Y * Vᵀ := by ext; /-> i✝ j✝ : ↥E.states  ⊢ D i✝ j✝ = (K - Y * Vᵀ) i✝ j✝ -/ exact sub_right_inj.2 (sum_range _)
  have r0 (a b : Fin _) : E.R0 q a b = res0 Y c a b := by
    rw [res0_apply, R0, YY, L]; /-> ⊢ (∑ i, E.Y q (↑i).fst (↑i).snd ↑a * E.Y q (↑i).fst (↑i).snd ↑b - if ↑a = ↑b then E.c q ↑a ^ 2 else 0) = ∑ i, Y i a * Y i b - if a = b then c a ^ 2 else 0 -/ simp [Y, c, Fin.val_inj]
  obtain ⟨-, -, -, s3, s4, s5⟩ := E.sector_sums q
  --> s3 : E.sector q 3 = E.N0 q 0
  --> s4 : E.sector q 4 = ∑ x ∈ E.states, ∑ b ∈ range (E.chi q), E.R1 q x.fst x.snd b ^ 2
  --> s5 : E.sector q 5 = ∑ x ∈ E.states, ∑ y ∈ E.states, (∑ z ∈ E.states, E.K q x.fst z.fst x.snd z.snd * E.K q z.fst y.fst z.snd y.snd - ∑ b ∈ range (E.chi q), E.Y q x.fst x.snd b * E.Y q y.fst y.snd b) ^ 2
  replace s3 : √(E.sector q 3) = fro (res0 Y c) := by simp [s3, N0, sum_range, r0, fro, froOn]
  replace hν : fro (Vᵀ * V - 1) ≤ ν := by
    simp only [N0, sum_range, r0, res0_eq hV, mul_diagonal, diagonal_mul] at hν
    --> hν : √(∑ x, ∑ x_1, (c x * (Vᵀ * V - 1) x x_1 * c x_1) ^ 2 / (E.c q ↑x * E.c q ↑x_1) ^ 2) ≤ ν
    refine le_of_eq_of_le (congrArg Real.sqrt (sum_congr rfl fun a _ => sum_congr rfl fun b _ => ?_)) hν
    --> ha : E.S4 (E.D q) ^ 2 ≤ a✝;  a : Fin (E.chi q);  x✝¹ : a ∈ univ;  b : Fin (E.chi q);  x✝ : b ∈ univ
    --> ⊢ (Vᵀ * V - 1) a b ^ 2 = (c a * (Vᵀ * V - 1) a b * c b) ^ 2 / (E.c q ↑a * E.c q ↑b) ^ 2
    rw [eq_div_iff (pow_ne_zero _ (mul_ne_zero (hc a) (hc b)))]; /-> ⊢ (Vᵀ * V - 1) a b ^ 2 * (c a * c b) ^ 2 = (c a * (Vᵀ * V - 1) a b * c b) ^ 2 -/ ring
  have e : E.NZ q (E.D q) (range (E.chi q)) = (fro (D * Y) ^ 2, 4 * fip (D * (D * V)) (D * Y) + 2 * fro (Vᵀ * (D * Y)) ^ 2) := by
    rw [← fro_transpose, ← fro_transpose (Vᵀ * _), ← fip_transpose]
    --> ⊢ E.NZ q (E.D q) (range (E.chi q)) = (fro (D * Y)ᵀ ^ 2, 4 * fip (D * (D * V))ᵀ (D * Y)ᵀ + 2 * fro (Vᵀ * (D * Y))ᵀ ^ 2)
    simp only [NZ, noise, actOn, L, sum_range, fro_sq, fip, transpose_apply, Matrix.mul_apply, V, Y, D, c, of_apply, ← sq, ← mul_div_assoc, div_mul_eq_mul_div, ← sum_div]
  obtain ⟨z1, z2⟩ := e ▸ hz
  --> z1 : (fro (D * Y) ^ 2, 4 * fip (D * (D * V)) (D * Y) + 2 * fro (Vᵀ * (D * Y)) ^ 2).1 ≤ z.1
  --> z2 : (fro (D * Y) ^ 2, 4 * fip (D * (D * V)) (D * Y) + 2 * fro (Vᵀ * (D * Y)) ^ 2).2 ≤ z.2
  have := fro_nonneg (D * Y)
  --> this : 0 ≤ fro (D * Y)
  have := res_le (x := x) (by ext; exact h.K_symm ..) hV hD hν (by grw [← s3, hr, Real.le_sqrt_of_sq_le z1, hx])
  --> this : fro (res1 K Y c) ^ 2 ≤ x ∧ fro (res2 K Y) ^ 2 ≤ schat univ univ D ^ 2 + (4 * fip (D * (D * V)) (D * Y) + 2 * fro (Vᵀ * (D * Y)) ^ 2) + (2 + 4 * ν) * x
  grw [← ha, ← z2]
  --> ⊢ E.sector q 4 ≤ x ∧ E.sector q 5 ≤ E.S4 (E.D q) ^ 2 + (fro (D * Y) ^ 2, 4 * fip (D * (D * V)) (D * Y) + 2 * fro (Vᵀ * (D * Y)) ^ 2).2 + (2 + 4 * ν) * x
  refine this.imp (le_of_eq_of_le ?_) fun k => le_of_eq_of_le ?_ (k.trans_eq ?_)
  --> ⊢ E.sector q 4 = fro (res1 K Y c) ^ 2
  · simp only [s4, fro_sq, R1, res1_apply, L, sum_range]; /-> ⊢ ∑ i, ∑ i_1, (∑ i_2, E.K q (↑i).fst (↑i_2).fst (↑i).snd (↑i_2).snd * E.Y q (↑i_2).fst (↑i_2).snd ↑i_1 - E.Y q (↑i).fst (↑i).snd ↑i_1 * E.c q ↑i_1) ^ 2 = ∑ x, ∑ x_1, (∑ k, K x k * Y k x_1 - Y x x_1 * c x_1) ^ 2 -/ rfl
  --> k : fro (res2 K Y) ^ 2 ≤ schat univ univ D ^ 2 + (4 * fip (D * (D * V)) (D * Y) + 2 * fro (Vᵀ * (D * Y)) ^ 2) + (2 + 4 * ν) * x
  --> ⊢ E.sector q 5 = fro (res2 K Y) ^ 2
  · simp only [s5, fro_sq, L, sum_range]; /-> ⊢ ∑ i, ∑ i_1, (∑ i_2, E.K q (↑i).fst (↑i_2).fst (↑i).snd (↑i_2).snd * E.K q (↑i_2).fst (↑i_1).fst (↑i_2).snd (↑i_1).snd - ∑ i_2, E.Y q (↑i).fst (↑i).snd ↑i_2 * E.Y q (↑i_1).fst (↑i_1).snd ↑i_2) ^ 2 = ∑ i, ∑ j, res2 K Y i j ^ 2 -/ rfl
  --> k : fro (res2 K Y) ^ 2 ≤ schat univ univ D ^ 2 + (4 * fip (D * (D * V)) (D * Y) + 2 * fro (Vᵀ * (D * Y)) ^ 2) + (2 + 4 * ν) * x
  --> ⊢ schat univ univ D ^ 2 + (4 * fip (D * (D * V)) (D * Y) + 2 * fro (Vᵀ * (D * Y)) ^ 2) + (2 + 4 * ν) * x = …
  · simp only [S4, schat, froOn, L, D, of_apply]

end Valid

/-! ### A sector that is fixed by an involution splits into an even and an odd part -/

variable (E) (q : ℕ) (σ : ℕ → ℕ) (sg : ℕ → ℕ → ℕ)

structure Flip : Prop where
  valid : E.Valid
  aut : E.Aut σ sg
  fix : σ q = q
  twice : ∀ p < E.nq, σ (σ p) = p ∧ ∀ a < E.chi p, sg (σ p) a = sg p a

structure Parity (s : ℕ) (f : ℕ → ℕ → ℝ) : Prop where
  off : ∀ p a, ¬(a < E.chi p ∧ E.adj p q = 1) → f p a = 0
  move : ∀ p a, f (σ p) a = (-1) ^ s * (-1) ^ sg p a * f p a

def part (s p r a e : ℕ) : ℝ := (E.D q p r a e + (-1) ^ s * (-1) ^ sg r e * E.D q p (σ r) a e) / 2

/-- `ω i * f (rp i) (ra i)` are orthonormal coordinates for the vectors of parity `s`. -/
def Lists (s n : ℕ) (rp ra : ℕ → ℕ) (ω : ℕ → ℝ) : Prop := ∀ ⦃f g⦄, E.Parity q σ sg s f → E.Parity q σ sg s g →
  ∑ x ∈ E.states, f x.1 x.2 * g x.1 x.2 = ∑ i ∈ range n, ω i * f (rp i) (ra i) * (ω i * g (rp i) (ra i))

namespace Flip
variable {E q σ sg} (h : E.Flip q σ sg) {s b : ℕ} {f g f' g' : ℕ → ℕ → ℝ}
include h

theorem Y (p a b : ℕ) : E.Y q (σ p) a b = (-1) ^ sg q b * (-1) ^ sg p a * E.Y q p a b := by
  have := h.aut.A p q a b
  --> this : E.A (σ p) (σ q) a b = (-1) ^ sg p a * (-1) ^ sg q b * E.A p q a b
  rw [h.fix] at this; simp only [Env.Y, this, h.aut.c]; /-> this : E.A (σ p) q a b = (-1) ^ sg p a * (-1) ^ sg q b * E.A p q a b  ⊢ E.c p a * ((-1) ^ sg p a * (-1) ^ sg q b * E.A p q a b) = (-1) ^ sg q b * (-1) ^ sg p a * (E.c p a * E.A p q a b) -/ ring

theorem D (p r a e : ℕ) : E.D q (σ p) (σ r) a e = (-1) ^ sg p a * (-1) ^ sg r e * E.D q p r a e := by
  simp only [Env.D, mul_sub, ← h.aut.K, h.fix, P, Finset.mul_sum, h.Y]
  --> ⊢ E.K q (σ p) (σ r) a e - ∑ x ∈ range (E.chi q), (-1) ^ sg q x * (-1) ^ sg p a * E.Y q p a x * ((-1) ^ sg q x * (-1) ^ sg r e * E.Y q r e x / E.c q x) = E.K q (σ p) (σ r) a e - ∑ i ∈ range (E.chi q), (-1) ^ sg p a * (-1) ^ sg r e * (E.Y q p a i * (E.Y q r e i / E.c q i))
  congr with b; have := sign_mul_self (sg q b); /-> b : ℕ;  this : (-1) ^ sg q b * (-1) ^ sg q b = 1  ⊢ (-1) ^ sg q b * (-1) ^ sg p a * E.Y q p a b * ((-1) ^ sg q b * (-1) ^ sg r e * E.Y q r e b / E.c q b) = (-1) ^ sg p a * (-1) ^ sg r e * (E.Y q p a b * (E.Y q r e b / E.c q b)) -/ grind

theorem D_eq (p r a e : ℕ) : E.D q p r a e = E.part q σ sg 0 p r a e + E.part q σ sg 1 p r a e := by
  have := h; simp only [part]; /-> this : E.Flip q σ sg  ⊢ E.D q p r a e = (E.D q p r a e + (-1) ^ 0 * (-1) ^ sg r e * E.D q p (σ r) a e) / 2 + (E.D q p r a e + (-1) ^ 1 * (-1) ^ sg r e * E.D q p (σ r) a e) / 2 -/ ring

theorem part_symm (s p r a e : ℕ) : E.part q σ sg s p r a e = E.part q σ sg s r p e a := by
  obtain k | k : σ (σ p) = p ∧ sg (σ p) a = sg p a ∨ ¬a < E.chi p := by have := h.twice p; have := h.aut.fix p; /-> this✝ : p < E.nq → σ (σ p) = p ∧ ∀ a < E.chi p, sg (σ p) a = sg p a;  this : E.nq ≤ p → σ p = p -/ grind
  · have := h.D (σ p) r a e; have := sign_mul_self (sg r e)
    --> this✝ : E.D q (σ (σ p)) (σ r) a e = (-1) ^ sg (σ p) a * (-1) ^ sg r e * E.D q (σ p) r a e
    --> this : (-1) ^ sg r e * (-1) ^ sg r e = 1
    rw [part, part, h.1.D_symm q r, h.1.D_symm q r]; /-> ⊢ (E.D q p r a e + (-1) ^ s * (-1) ^ sg r e * E.D q p (σ r) a e) / 2 = (E.D q p r a e + (-1) ^ s * (-1) ^ sg p a * E.D q (σ p) r a e) / 2 -/ grind
  · simp [part, Env.D, P, h.1.off (q := q) (k ·.1), h.1.off (q := q) (p := σ p) (a := a) (by rw [h.aut.chi]; /-> ⊢ ¬(a < E.chi p ∧ E.adj (σ p) q = 1) -/ omega)]

theorem parity_Y (hb : sg q b % 2 = s) : E.Parity q σ sg s (E.Y q · · b) :=
  ⟨fun _ _ c => (h.1.off c).1 b, fun _ _ => by rw [h.Y, ← hb, ← neg_one_pow_eq_pow_mod_two]⟩

theorem parity (s p a : ℕ) : E.Parity q σ sg s (E.part q σ sg s p · a ·) := by
  refine ⟨fun r e c => by simp [h.part_symm s p, part.eq_1 _ _ _ _ _ r, Env.D, P, h.1.off c], fun r e => ?_⟩
  --> r e : ℕ  ⊢ E.part q σ sg s p (σ r) a e = (-1) ^ s * (-1) ^ sg r e * E.part q σ sg s p r a e
  have := h.D r p e a; have := sign_mul_self (sg r e); have := sign_mul_self (sg p a); have := sign_mul_self s
  --> this✝² : E.D q (σ r) (σ p) e a = (-1) ^ sg r e * (-1) ^ sg p a * E.D q r p e a
  --> this✝¹ : (-1) ^ sg r e * (-1) ^ sg r e = 1;  this✝ : (-1) ^ sg p a * (-1) ^ sg p a = 1
  --> this : (-1) ^ s * (-1) ^ s = 1
  rw [h.part_symm, part, part, h.1.D_symm q p, h.1.D_symm q p]; /-> ⊢ (E.D q (σ r) p e a + (-1) ^ s * (-1) ^ sg p a * E.D q (σ r) (σ p) e a) / 2 = (-1) ^ s * (-1) ^ sg r e * ((E.D q r p e a + (-1) ^ s * (-1) ^ sg r e * E.D q (σ r) p e a) / 2) -/ grind

theorem parity_mul (s : ℕ) (v : _ → ℝ) : E.Parity q σ sg s fun p a => ∑ x ∈ E.states, E.part q σ sg s p x.1 a x.2 * v x := by
  simp only [h.part_symm s _ (Sigma.fst _)]
  --> ⊢ E.Parity q σ sg s fun p a => ∑ x ∈ E.states, E.part q σ sg s x.fst p x.snd a * v x
  exact ⟨fun p a c => by simp [(h.parity s _ _).off p a c], fun p a => by simp only [(h.parity s _ _).move, Finset.mul_sum, mul_assoc]⟩

theorem split (f0 : E.Parity q σ sg 0 f) (f1 : E.Parity q σ sg 1 f') : ∑ x ∈ E.states, f x.1 x.2 * f' x.1 x.2 = 0 := by
  refine self_eq_neg.1 ((h.aut.states _).trans (.trans (sum_congr rfl fun x _ => ?_) (sum_neg_distrib _)))
  --> x : (_ : ℕ) × ℕ;  x✝ : x ∈ E.states
  --> ⊢ f ⟨σ x.fst, x.snd⟩.fst ⟨σ x.fst, x.snd⟩.snd * f' ⟨σ x.fst, x.snd⟩.fst ⟨σ x.fst, x.snd⟩.snd = -(f x.fst x.snd * f' x.fst x.snd)
  have := sign_mul_self (sg x.1 x.2); rw [f0.move, f1.move]; /-> this : (-1) ^ sg x.fst x.snd * (-1) ^ sg x.fst x.snd = 1  ⊢ (-1) ^ 0 * (-1) ^ sg x.fst ⟨σ x.fst, x.snd⟩.snd * f x.fst ⟨σ x.fst, x.snd⟩.snd * ((-1) ^ 1 * (-1) ^ sg x.fst ⟨σ x.fst, x.snd⟩.snd * f' x.fst ⟨σ x.fst, x.snd⟩.snd) = -(f x.fst x.snd * f' x.fst x.snd) -/ grind

theorem S4_split : E.S4 (E.D q) ^ 2 = E.S4 (E.part q σ sg 0) ^ 2 + E.S4 (E.part q σ sg 1) ^ 2 := by
  have k {f f' g g'} (f0 : E.Parity q σ sg 0 f) (f1 : E.Parity q σ sg 1 f') (g0 : E.Parity q σ sg 0 g) (g1 : E.Parity q σ sg 1 g') :
      ∑ x ∈ E.states, (f x.1 x.2 + f' x.1 x.2) * (g x.1 x.2 + g' x.1 x.2) = ∑ x ∈ E.states, f x.1 x.2 * g x.1 x.2 + ∑ x ∈ E.states, f' x.1 x.2 * g' x.1 x.2 := by
    simp only [add_mul, mul_add, sum_add_distrib, h.split f0 g1, mul_comm (f' _ _) (g _ _), h.split g0 f1, add_zero, zero_add]
  simp only [S4, schat_sq]; refine sum_comm.trans (.trans ?_ (congrArg₂ _ sum_comm sum_comm))
  --> ⊢ ∑ y ∈ E.states, ∑ x ∈ E.states, (∑ j ∈ E.states, E.D q x.fst j.fst x.snd j.snd * E.D q y.fst j.fst y.snd j.snd) ^ 2 = ∑ x ∈ E.states, ∑ y ∈ E.states, (∑ j ∈ E.states, E.part q σ sg 0 y.fst j.fst y.snd j.snd * E.part q σ sg 0 x.fst j.fst x.snd j.snd) ^ 2 + ∑ x ∈ E.states, ∑ y ∈ E.states, (∑ j ∈ E.states, E.part q σ sg 1 y.fst j.fst y.snd j.snd * E.part q σ sg 1 x.fst j.fst x.snd j.snd) ^ 2
  refine .trans (sum_congr rfl fun x _ => ?_) sum_add_distrib
  --> x : (_ : ℕ) × ℕ;  x✝ : x ∈ E.states
  --> ⊢ ∑ x_1 ∈ E.states, (∑ j ∈ E.states, E.D q x_1.fst j.fst x_1.snd j.snd * E.D q x.fst j.fst x.snd j.snd) ^ 2 = … + …
  simp only [sq, h.D_eq, k (h.parity 0 _ _) (h.parity 1 _ _) (h.parity 0 _ _) (h.parity 1 _ _)]
  exact k (h.parity_mul 0 _) (h.parity_mul 1 _) (h.parity_mul 0 _) (h.parity_mul 1 _)

theorem act_eq (hs : s < 2) (hf : E.Parity q σ sg s f) : actOn E.states (fun x y => E.D q x.1 y.1 x.2 y.2) (fun x => f x.1 x.2) =
    fun x => ∑ y ∈ E.states, E.part q σ sg s x.1 y.1 x.2 y.2 * f y.1 y.2 := by
  ext x; simp only [actOn, h.D_eq, add_mul, sum_add_distrib]; interval_cases s
  --> x : (_ : ℕ) × ℕ;  hs : 0 < 2;  hf : E.Parity q σ sg 0 f
  --> ⊢ ∑ x_1 ∈ E.states, E.part q σ sg 0 x.fst x_1.fst x.snd x_1.snd * f x_1.fst x_1.snd + ∑ x_1 ∈ E.states, E.part q σ sg 1 x.fst x_1.fst x.snd x_1.snd * f x_1.fst x_1.snd = ∑ y ∈ E.states, E.part q σ sg 0 x.fst y.fst x.snd y.snd * f y.fst y.snd
  · simp [mul_comm _ (f ..), h.split hf (h.parity 1 _ _)]
  --> x : (_ : ℕ) × ℕ;  hs : 1 < 2;  hf : E.Parity q σ sg 1 f
  --> ⊢ ∑ x_1 ∈ E.states, E.part q σ sg 0 x.fst x_1.fst x.snd x_1.snd * f x_1.fst x_1.snd + ∑ x_1 ∈ E.states, E.part q σ sg 1 x.fst x_1.fst x.snd x_1.snd * f x_1.fst x_1.snd = ∑ y ∈ E.states, E.part q σ sg 1 x.fst y.fst x.snd y.snd * f y.fst y.snd
  · simp [h.split (h.parity 0 _ _) hf]

theorem NZ_split (t) : E.NZ q (E.D q) t = E.NZ q (E.part q σ sg 0) (t.filter (sg q · % 2 = 0)) + E.NZ q (E.part q σ sg 1) (t.filter (sg q · % 2 = 1)) := by
  simp only [NZ, noise, Prod.mk_add_mk]; rw [add_add_add_comm]; simp only [← mul_add, sum_filter, ← sum_add_distrib]
  refine congrArg₂ _ ?_ (congrArg₂ _ (congrArg _ ?_) (congrArg _ ?_)) <;> refine sum_congr rfl fun b _ => ?_ <;>
    simp only [h.act_eq (Nat.mod_lt _ two_pos) (h.parity_Y rfl), h.act_eq (Nat.mod_lt _ two_pos) (h.parity_mul _ _)] <;> unfold actOn <;>
    obtain c | c := Nat.mod_two_eq_zero_or_one (sg q b) <;> simp only [c, ↓reduceIte, zero_ne_one, one_ne_zero, add_zero, zero_add]
  --> b : ℕ;  x✝ : b ∈ t;  c : sg q b % 2 = 0
  --> ⊢ ∑ x ∈ t, ((∑ x_1 ∈ E.states, E.Y q x_1.fst x_1.snd x * ∑ x ∈ E.states, E.part q σ sg 0 x_1.fst x.fst x_1.snd x.snd * E.Y q x.fst x.snd b) / E.c q x) ^ 2 = ∑ x ∈ t, if sg q x % 2 = 0 then ((∑ x_1 ∈ E.states, E.Y q x_1.fst x_1.snd x * ∑ x ∈ E.states, E.part q σ sg 0 x_1.fst x.fst x_1.snd x.snd * E.Y q x.fst x.snd b) / E.c q x) ^ 2 else 0
  all_goals refine sum_congr rfl fun a _ => (ite_eq_left_iff.2 fun k => ?_).symm
  --> a : ℕ;  x✝ : a ∈ t;  k : ¬sg q a % 2 = 0
  --> ⊢ 0 = ((∑ x ∈ E.states, E.Y q x.fst x.snd a * ∑ x_1 ∈ E.states, E.part q σ sg 0 x.fst x_1.fst x.snd x_1.snd * E.Y q x_1.fst x_1.snd b) / E.c q a) ^ 2
  · simp [mul_comm (E.Y q _ _ a), h.split (h.parity_mul 0 _) (h.parity_Y (b := a) (by omega))]
  --> c : sg q b % 2 = 1;  a : ℕ;  x✝ : a ∈ t;  k : ¬sg q a % 2 = 1
  --> ⊢ 0 = ((∑ x ∈ E.states, E.Y q x.fst x.snd a * ∑ x_1 ∈ E.states, E.part q σ sg 1 x.fst x_1.fst x.snd x_1.snd * E.Y q x_1.fst x_1.snd b) / E.c q a) ^ 2
  · simp [h.split (h.parity_Y (b := a) (by omega)) (h.parity_mul 1 _)]

theorem part_eq (hs : s < 2) (p r a e : ℕ) : E.part q σ sg s p r a e = E.K q p r a e / 2 + (-1) ^ s * (-1) ^ sg r e * E.K q p (σ r) a e / 2 -
    ∑ b ∈ range (E.chi q), if sg q b % 2 = s then E.Y q p a b * (E.Y q r e b / E.c q b) else 0 := by
  trans E.K q p r a e / 2 + (-1) ^ s * (-1) ^ sg r e * E.K q p (σ r) a e / 2 - (E.P q p r a e + (-1) ^ s * (-1) ^ sg r e * E.P q p (σ r) a e) / 2
  --> ⊢ E.part q σ sg s p r a e = … - (E.P q p r a e + (-1) ^ s * (-1) ^ sg r e * E.P q p (σ r) a e) / 2
  · simp only [part, Env.D]; /-> ⊢ (E.K q p r a e - E.P q p r a e + (-1) ^ s * (-1) ^ sg r e * (E.K q p (σ r) a e - E.P q p (σ r) a e)) / 2 = … -/ ring
  --> ⊢ … - (E.P q p r a e + (-1) ^ s * (-1) ^ sg r e * E.P q p (σ r) a e) / 2 = E.K q p r a e / 2 + (-1) ^ s * (-1) ^ sg r e * E.K q p (σ r) a e / 2 - …
  simp only [P, h.Y, Finset.mul_sum, ← sum_add_distrib, sum_div]; congr with b
  --> b : ℕ
  --> ⊢ (… + (-1) ^ s * (-1) ^ sg r e * (E.Y q p a b * ((-1) ^ sg q b * (-1) ^ sg r e * E.Y q r e b / E.c q b))) / 2 = if sg q b % 2 = s then E.Y q p a b * (E.Y q r e b / E.c q b) else 0
  have := sign_mul_self (sg r e); rw [neg_one_pow_eq_pow_mod_two (sg q b)]
  --> this : (-1) ^ sg r e * (-1) ^ sg r e = 1
  --> ⊢ (… + (-1) ^ s * (-1) ^ sg r e * (E.Y q p a b * ((-1) ^ (sg q b % 2) * (-1) ^ sg r e * E.Y q r e b / E.c q b))) / 2 = …
  obtain c | c := Nat.mod_two_eq_zero_or_one (sg q b) <;> interval_cases s <;> rw [c] <;> grind

theorem fold (μ : ℕ → ℕ → ℝ) (hμ : ∀ p q, μ p q + μ q p = 2) (hf : E.Parity q σ sg s f) (hg : E.Parity q σ sg s g) :
    ∑ x ∈ E.states, f x.1 x.2 * g x.1 x.2 = ∑ x ∈ E.states, μ (σ x.1) x.1 * (f x.1 x.2 * g x.1 x.2) := by
  refine mul_left_cancel₀ two_ne_zero (.trans ?_ ((congrArg _ (h.aut.states _).symm).trans (two_mul _).symm))
  --> ⊢ 2 * … = … + ∑ x ∈ E.states, μ (σ ⟨σ x.fst, x.snd⟩.fst) ⟨σ x.fst, x.snd⟩.fst * (f ⟨σ x.fst, x.snd⟩.fst ⟨σ x.fst, x.snd⟩.snd * g ⟨σ x.fst, x.snd⟩.fst ⟨σ x.fst, x.snd⟩.snd)
  rw [← sum_add_distrib, Finset.mul_sum]; refine sum_congr rfl fun x hx => ?_
  --> x : (_ : ℕ) × ℕ;  hx : x ∈ E.states  ⊢ 2 * (f x.fst x.snd * g x.fst x.snd) = … + …
  have := sign_mul_self (sg x.1 x.2); have := sign_mul_self s; have := hμ x.1 (σ x.1)
  --> this✝¹ : (-1) ^ sg x.fst x.snd * (-1) ^ sg x.fst x.snd = 1;  this✝ : (-1) ^ s * (-1) ^ s = 1
  --> this : μ x.fst (σ x.fst) + μ (σ x.fst) x.fst = 2
  simp only [hf.move, hg.move, (h.twice _ (mem_range.1 (mem_sigma.1 hx).1)).1]; /-> ⊢ 2 * (f x.fst x.snd * g x.fst x.snd) = … + μ x.fst (σ x.fst) * ((-1) ^ s * (-1) ^ sg x.fst x.snd * f x.fst x.snd * ((-1) ^ s * (-1) ^ sg x.fst x.snd * g x.fst x.snd)) -/ grind

variable {n : ℕ} {rp ra : ℕ → ℕ} {ω : ℕ → ℝ} (L : E.Lists q σ sg s n rp ra ω)
include L

theorem S4_eq : E.S4 (E.part q σ sg s) = schat (range n) (range n) fun i k => ω i * ω k * E.part q σ sg s (rp i) (rp k) (ra i) (ra k) := by
  refine congrArg Real.sqrt (sum_comm.trans ?_)
  --> ⊢ ∑ y ∈ E.states, ∑ x ∈ E.states, (fun i k => ∑ j ∈ E.states, (fun x y => E.part q σ sg s x.fst y.fst x.snd y.snd) i j * (fun x y => E.part q σ sg s x.fst y.fst x.snd y.snd) k j) x y ^ 2 = ∑ i ∈ range n, ∑ j ∈ range n, (fun i k => ∑ j ∈ range n, (fun i k => …) i j * (fun i k => ω i * ω k * E.part q σ sg s (rp i) (rp k) (ra i) (ra k)) k j) i j ^ 2
  simp only [sq, fun v => L (h.parity_mul s v) (h.parity_mul s v)]
  rw [sum_comm]; congr with i
  --> i : ℕ  ⊢ (long)
  simp only [mul_mul_mul_comm (ω i) _ (ω i), ← Finset.mul_sum, mul_comm (E.part q σ sg s (rp i) _ _ _)]
  rw [L (h.parity_mul s _) (h.parity_mul s _), Finset.mul_sum]; congr with k
  --> k : ℕ  ⊢ (long)
  rw [mul_mul_mul_comm, L (h.parity s _ _) (h.parity s _ _), Finset.mul_sum, Finset.mul_sum]
  congr 2 <;> ext <;> ring

theorem NZ_eq {t} (ht : ∀ b ∈ t, sg q b % 2 = s) : E.NZ q (E.part q σ sg s) t =
    noise (range n) t (fun i k => ω i * ω k * E.part q σ sg s (rp i) (rp k) (ra i) (ra k)) (fun b k => ω k * E.Y q (rp k) (ra k) b) (E.c q) := by
  have k {f} (hf : E.Parity q σ sg s f) : actOn (range n) (fun i k => ω i * ω k * E.part q σ sg s (rp i) (rp k) (ra i) (ra k)) (fun k => ω k * f (rp k) (ra k)) =
      fun i => ω i * ∑ y ∈ E.states, E.part q σ sg s (rp i) y.1 (ra i) y.2 * f y.1 y.2 := by
    ext i; rw [L (h.parity ..) hf, Finset.mul_sum]; /-> i : ℕ  ⊢ actOn (range n) … (fun k => ω k * f (rp k) (ra k)) i = ∑ i_1 ∈ range n, ω i * (ω i_1 * E.part q σ sg s (rp i) (rp i_1) (ra i) (ra i_1) * (ω i_1 * f (rp i_1) (ra i_1))) -/ simp only [actOn, mul_assoc]
  have m := h.parity_mul s
  --> m : ∀ (v : (_ : ℕ) × ℕ → ℝ), E.Parity q σ sg s fun p a => ∑ x ∈ E.states, E.part q σ sg s p x.fst a x.snd * v x
  refine congrArg₂ _ ?_ (congrArg₂ _ (congrArg _ ?_) (congrArg _ ?_)) <;> refine sum_congr rfl fun b hb => ?_ <;>
    simp only [k (h.parity_Y (ht b hb)), k (m _), ← L (m _) (m _)] <;> try rfl
  --> b : ℕ;  hb : b ∈ t
  --> ⊢ ∑ x ∈ t, ((∑ x_1 ∈ E.states, E.Y q x_1.fst x_1.snd x * actOn E.states (fun x y => E.part q σ sg s x.fst y.fst x.snd y.snd) (fun x => E.Y q x.fst x.snd b) x_1) / E.c q x) ^ 2 = ∑ x ∈ t, ((∑ x_1 ∈ range n, ω x_1 * E.Y q (rp x_1) (ra x_1) x * (ω x_1 * ∑ y ∈ E.states, E.part q σ sg s (rp x_1) y.fst (ra x_1) y.snd * E.Y q y.fst y.snd b)) / E.c q x) ^ 2
  exact sum_congr rfl fun a ha => by rw [← L (h.parity_Y (ht a ha)) (m _)]; /-> a : ℕ;  ha : a ∈ t  ⊢ ((∑ x ∈ E.states, E.Y q x.fst x.snd a * actOn E.states … (fun x => E.Y q x.fst x.snd b) x) / E.c q a) ^ 2 = ((∑ x ∈ E.states, E.Y q x.fst x.snd a * ∑ x_1 ∈ E.states, E.part q σ sg s x.fst x_1.fst x.snd x_1.snd * E.Y q x_1.fst x_1.snd b) / E.c q a) ^ 2 -/ rfl

theorem bessel (hc : ∀ b < E.chi q, E.c q b ≠ 0) {ν : ℝ} (hν : √(E.N0 q 2) ≤ ν) :
    Bessel (range n) ((range (E.chi q)).filter (sg q · % 2 = s)) (fun b k => ω k * E.Y q (rp k) (ra k) b) (E.c q) (1 + ν) := by
  refine HC.bessel ((Real.sqrt_le_sqrt ?_).trans hν)
  --> ⊢ ∑ i ∈ range (E.chi q) with sg q i % 2 = s, ∑ j ∈ range (E.chi q) with sg q j % 2 = s, (fun a b => (∑ i ∈ range n, ω i * E.Y q (rp i) (ra i) a * (ω i * E.Y q (rp i) (ra i) b)) / (E.c q a * E.c q b) - if a = b then 1 else 0) i j ^ 2 ≤ E.N0 q 2
  iterate 2 rw [sum_filter]; refine sum_le_sum fun a ha => ?_; split; swap; positivity
  --> ha✝ : a✝ ∈ range (E.chi q);  h✝¹ : sg q a✝ % 2 = s;  a : ℕ;  ha : a ∈ range (E.chi q)
  --> h✝ : sg q a % 2 = s  ⊢ … a✝ a ^ 2 ≤ E.R0 q a✝ a ^ 2 / (E.c q a✝ * E.c q a) ^ 2
  rename_i b hb k1 k2; have := hc a (mem_range.1 ha); have := hc b (mem_range.1 hb)
  --> b : ℕ;  hb : b ∈ range (E.chi q);  k1 : sg q b % 2 = s;  k2 : sg q a % 2 = s;  this✝ : E.c q a ≠ 0
  --> this : E.c q b ≠ 0  ⊢ … b a ^ 2 ≤ E.R0 q b a ^ 2 / (E.c q b * E.c q a) ^ 2
  simp only [← L (h.parity_Y k1) (h.parity_Y k2), R0, YY]; apply le_of_eq; split_ifs with c
  --> c : b = a
  --> ⊢ ((∑ x ∈ E.states, E.Y q x.fst x.snd b * E.Y q x.fst x.snd a) / (E.c q b * E.c q a) - 1) ^ 2 = (∑ x ∈ E.states, E.Y q x.fst x.snd b * E.Y q x.fst x.snd a - E.c q b ^ 2) ^ 2 / (E.c q b * E.c q a) ^ 2
  · subst c; /-> ha : b ∈ range (E.chi q);  k2 : sg q b % 2 = s  ⊢ ((∑ x ∈ E.states, E.Y q x.fst x.snd b * E.Y q x.fst x.snd b) / (E.c q b * E.c q b) - 1) ^ 2 = (∑ x ∈ E.states, E.Y q x.fst x.snd b * E.Y q x.fst x.snd b - E.c q b ^ 2) ^ 2 / (E.c q b * E.c q b) ^ 2 -/ field_simp
  --> c : ¬b = a
  --> ⊢ ((∑ x ∈ E.states, E.Y q x.fst x.snd b * E.Y q x.fst x.snd a) / (E.c q b * E.c q a) - 0) ^ 2 = (∑ x ∈ E.states, E.Y q x.fst x.snd b * E.Y q x.fst x.snd a - 0) ^ 2 / (E.c q b * E.c q a) ^ 2
  · ring

end Flip
end Env
end
end HC

end

section -- LowerH.FastRow




/-! The arithmetic and the kernels of the fast engine, num/job/fast.fx. -/

/-- `𝟚25` is the literal `33554432`. -/
macro:max "𝟚" n:num : term => return Lean.Syntax.mkNumLit (toString (2 ^ n.getNat))

namespace S.fastJob
open Numerics Finset Fx HC
noncomputable section

/-! ### Sums -/

theorem abs_sum_le {n : ℕ} {f g : ℕ → ℝ} (h : ∀ k < n, |f k| ≤ g k) : |∑ k ∈ range n, f k| ≤ ∑ k ∈ range n, g k :=
  (abs_sum_le_sum_abs ..).trans (sum_le_sum fun k hk => h k (mem_range.1 hk))

theorem sum_near {n : ℕ} {f g r : ℕ → ℝ} (h : ∀ k < n, |f k - g k| ≤ r k) :
    |∑ k ∈ range n, f k - ∑ k ∈ range n, g k| ≤ ∑ k ∈ range n, r k := by
  rw [← sum_sub_distrib]; /-> ⊢ |∑ x ∈ range n, (f x - g x)| ≤ ∑ k ∈ range n, r k -/ exact abs_sum_le h

theorem holder {n : ℕ} {f g : ℕ → ℝ} {r L : ℝ} (hf : ∀ k < n, |f k| ≤ r) (hg : ∑ k ∈ range n, |g k| ≤ L) (hr : 0 ≤ r := by positivity) :
    |∑ k ∈ range n, f k * g k| ≤ r * L := by
  grw [← hg, mul_sum]; /-> ⊢ |∑ k ∈ range n, f k * g k| ≤ ∑ i ∈ range n, r * |g i| -/ exact abs_sum_le fun k hk => by grw [abs_mul, hf k hk]

theorem form_near {n : ℕ} {W : ℕ → ℕ → ℝ} {t v D : ℕ → ℝ} {E : ℕ} {L : ℝ} (hW : ∀ k < n, ∀ i < n, W k i = W i k)
    (h1 : ∀ k < n, |∑ i ∈ range n, W k i * t i - D k| ≤ E) (h2 : ∀ k < n, |∑ i ∈ range n, (t i - v i) * W k i| ≤ E)
    (ht : ∑ k ∈ range n, |t k| ≤ L) (hv : ∑ k ∈ range n, |v k| ≤ L) :
    |∑ k ∈ range n, t k * ∑ i ∈ range n, W k i * t i - ∑ k ∈ range n, D k * v k| ≤ E * L + E * L := by
  refine le_of_eq_of_le (congrArg _ ?_) ((abs_add_le ..).trans (add_le_add (holder h1 hv) (holder h2 ht)))
  --> ⊢ … = ∑ k ∈ range n, (∑ i ∈ range n, W k i * t i - D k) * v k + ∑ k ∈ range n, (∑ i ∈ range n, (t i - v i) * W k i) * t k
  simp only [sum_mul]; rw [sum_comm, ← sum_sub_distrib, ← sum_add_distrib]
  --> ⊢ ∑ x ∈ range n, (t x * ∑ i ∈ range n, W x i * t i - D x * v x) = ∑ x ∈ range n, ((∑ i ∈ range n, W x i * t i - D x) * v x + ∑ x_1 ∈ range n, (t x - v x) * W x_1 x * t x_1)
  refine sum_congr rfl fun k hk => ?_
  --> k : ℕ;  hk : k ∈ range n
  --> ⊢ t k * ∑ i ∈ range n, W k i * t i - D k * v k = (∑ i ∈ range n, W k i * t i - D k) * v k + ∑ x ∈ range n, (t k - v k) * W x k * t x
  simp +contextual only [mul_assoc, ← mul_sum, ← hW k (mem_range.1 hk) _ (mem_range.1 _)]; /-> ⊢ … = … + (t k - v k) * ∑ i ∈ range n, W k i * t i -/ ring

theorem sum_trim {f : ℕ → ℝ} {n m : ℕ} (h : ∀ k, n ≤ k ∨ m ≤ k → f k = 0) : ∑ k ∈ range n, f k = ∑ k ∈ range m, f k :=
  sum_congr_of_eq_on_inter (by grind) (by grind) fun _ _ _ => rfl

theorem term_le {f : ℕ → ℕ} {n k m : ℕ} (h : ∑ k ∈ range n, f k ≤ m) (hk : k < n) : f k ≤ m :=
  (single_le_sum (fun _ _ => Nat.zero_le _) (mem_range.2 hk)).trans h

theorem cmp_add (x y : ℕ) : (zCmp x y + zCmp y x : ℝ) = 2 := by unfold zCmp; norm_cast; /-> ⊢ min (x + 1 - y) 2 + min (y + 1 - x) 2 = 2 -/ omega

theorem sum_cmp {f : ℕ → ℕ → ℝ} (h : ∀ a b, f a b = f b a) (k : ℕ → ℕ) (s : Finset ℕ) : ∑ a ∈ s, ∑ b ∈ s, f a b = ∑ a ∈ s, ∑ b ∈ s, zCmp (k a) (k b) * f a b := by
  have : ∑ a ∈ s, ∑ b ∈ s, (zCmp (k a) (k b) * f a b + zCmp (k b) (k a) * f b a) = 2 * ∑ a ∈ s, ∑ b ∈ s, f a b := by
    simp only [mul_sum]; congr with a; congr with b; /-> a b : ℕ  ⊢ ↑(zCmp (k a) (k b)) * f a b + ↑(zCmp (k b) (k a)) * f b a = 2 * f a b -/ rw [h b, ← add_mul, cmp_add]
  simp only [sum_add_distrib] at this; /-> this : ∑ x ∈ s, ∑ x_1 ∈ s, ↑(zCmp (k x) (k x_1)) * f x x_1 + ∑ x ∈ s, ∑ x_1 ∈ s, ↑(zCmp (k x_1) (k x)) * f x_1 x = 2 * ∑ a ∈ s, ∑ b ∈ s, f a b -/ linarith [sum_comm (s := s) (t := s) (f := fun a b => zCmp (k a) (k b) * f a b)]

theorem sum_rows {n m : ℕ} {f e y : ℕ → ℝ} {Y : ℕ → ℕ → ℝ} (hf : ∀ k < n, |f k| ≤ e k) (hY : ∀ k < n, Le m (Y k) (y k)) :
    ∑ b ∈ range m, (∑ k ∈ range n, f k * Y k b) ^ 2 ≤ (∑ k ∈ range n, e k * y k) ^ 2 := by
  refine Le.sq ?_
  --> ⊢ Le m (fun b => ∑ k ∈ range n, f k * Y k b) (∑ k ∈ range n, e k * y k)
  induction n with
  --> hf : ∀ k < 0, |f k| ≤ e k;  hY : ∀ k < 0, Le m (Y k) (y k)
  --> ⊢ Le m (fun b => ∑ k ∈ range 0, f k * Y k b) (∑ k ∈ range 0, e k * y k)
  | zero => exact Le.zero
  | succ n ih =>
    --> ih : (∀ k < n, |f k| ≤ e k) → (∀ k < n, Le m (Y k) (y k)) → Le m (fun b => ∑ k ∈ range n, f k * Y k b) (∑ k ∈ range n, e k * y k)
    --> hf : ∀ k < n + 1, |f k| ≤ e k;  hY : ∀ k < n + 1, Le m (Y k) (y k)
    --> ⊢ Le m (fun b => ∑ k ∈ range (n + 1), f k * Y k b) (∑ k ∈ range (n + 1), e k * y k)
    have h1 := hf n n.lt_succ_self; have h2 := hY n n.lt_succ_self
    --> h1 : |f n| ≤ e n;  h2 : Le m (Y n) (y n)
    simp only [sum_range_succ]
    --> ⊢ Le m (fun b => ∑ k ∈ range n, f k * Y k b + f n * Y n b) (∑ k ∈ range n, e k * y k + e n * y n)
    refine (ih (fun k _ => hf k (by omega)) fun k _ => hY k (by omega)).tri ⟨mul_nonneg ((abs_nonneg _).trans h1) h2.1, ?_⟩ (fun _ _ => abs_add_le ..) le_rfl
    --> ⊢ ∑ k ∈ range m, (f n * Y n k) ^ 2 ≤ (e n * y n) ^ 2
    simp only [mul_pow, ← mul_sum]; /-> ⊢ f n ^ 2 * ∑ i ∈ range m, Y n i ^ 2 ≤ e n ^ 2 * y n ^ 2 -/ grw [h2.2, ← sq_abs, h1]

theorem sum_count {n m : ℕ} {d c : ℕ → ℕ} (h : ∀ b < m, ∑ a ∈ range n, (if d a = b then 1 else 0) = c b) (f : ℕ → ℝ) (hf : ∀ b, ¬b < m → f b = 0) :
    ∑ a ∈ range n, f (d a) = ∑ b ∈ range m, c b * f b := by
  simp +contextual only [← h _ (mem_range.1 _), Nat.cast_sum, sum_mul]
  --> ⊢ ∑ a ∈ range n, f (d a) = ∑ x ∈ range m, ∑ i ∈ range n, ↑(if d i = x then 1 else 0) * f x
  rw [sum_comm]; /-> ⊢ ∑ a ∈ range n, f (d a) = ∑ y ∈ range n, ∑ x ∈ range m, ↑(if d y = x then 1 else 0) * f x -/ exact sum_congr rfl fun a _ => by by_cases c : d a < m <;> simp [c, hf]

theorem unpair' {n r : ℕ} (q : ℕ) (h : r < n) : (n * q + r) / n = q ∧ (n * q + r) % n = r := by simp only [mul_comm n, unpair q h, and_self]

/-! ### Words -/

/-- The word `f` stands for `x` within `ρ / 2²⁵`, unless it has underflowed. -/
structure Fine (x : ℝ) (f : ℕ) (ρ : ℝ) : Prop where
  out : 0 < f → |x * 𝟚25 - (f - 𝟚53)| ≤ ρ

theorem floor_near (a b : ℕ) : ((a / b : ℕ) : ℝ) ≤ a / b ∧ (a / b : ℝ) ≤ (a / b : ℕ) + 1 :=
  ⟨Nat.cast_div_le, by rw [← Nat.floor_div_eq_div (K := ℝ)]; exact (Nat.lt_floor_add_one _).le⟩

theorem mulhi_near (a b : ℕ) : (fx_mulhi a b : ℝ) ≤ a * b / 𝟚62 ∧ (a * b / 𝟚62 : ℝ) ≤ fx_mulhi a b + 1 := by
  rw [Enc.mulhi_eq]; /-> ⊢ ↑(a * b / 2 ^ 62) ≤ ↑a * ↑b / 4611686018427387904 ∧ ↑a * ↑b / 4611686018427387904 ≤ ↑(a * b / 2 ^ 62) + 1 -/ simpa using floor_near (a * b) 𝟚62

theorem cast_dist (a b : ℕ) : (fx_dist a b : ℝ) = |(a - b : ℝ)| := by
  rw [fx_dist, Nat.cast_sub min_le_max]; push_cast; exact max_sub_min_eq_abs' ..

theorem cast_sub_le (a b : ℕ) : (a - b : ℝ) ≤ (a - b : ℕ) := by rw [sub_le_iff_le_add]; norm_cast; omega

theorem signed_spec {x ρ : ℝ} {v s : ℕ} (y : ℝ) (h : |y - v| ≤ ρ) (e : x * 𝟚25 = (-1) ^ s * y) : Fine x (zSigned v s) ρ := by
  unfold zSigned
  --> ⊢ Fine x (9007199254740992 + v - s % 2 * (2 * v)) ρ
  refine ⟨fun c => ?_⟩
  --> c : 0 < 9007199254740992 + v - s % 2 * (2 * v)
  --> ⊢ |x * 33554432 - (↑(9007199254740992 + v - s % 2 * (2 * v)) - 9007199254740992)| ≤ ρ
  rw [e, Nat.cast_sub (Nat.lt_of_sub_pos c).le, neg_one_pow_eq_pow_mod_two]; clear c; rw [abs_le] at h ⊢
  --> h : -ρ ≤ y - ↑v ∧ y - ↑v ≤ ρ
  --> ⊢ -ρ ≤ (-1) ^ (s % 2) * y - (↑(9007199254740992 + v) - ↑(s % 2 * (2 * v)) - 9007199254740992) ∧ (-1) ^ (s % 2) * y - (↑(9007199254740992 + v) - ↑(s % 2 * (2 * v)) - 9007199254740992) ≤ ρ
  obtain c | c := Nat.mod_two_eq_zero_or_one s <;> simp only [c] <;> push_cast <;> constructor <;> linarith

theorem signed_div {x : ℝ} {a b s : ℕ} (e : x * 𝟚25 = (-1) ^ s * (a / b)) : Fine x (zSigned (a / b) s) 1 :=
  signed_spec _ (by have := floor_near a b; rw [abs_le]; constructor <;> linarith) e

theorem mulDiv_eq (m x y : ℕ) : zMulDiv m x y = m * x / y := by
  obtain rfl | hy := y.eq_zero_or_pos
  --> ⊢ zMulDiv m x 0 = m * x / 0
  · simp [zMulDiv]
  --> hy : y > 0
  have k (t B z : ℕ) : (t * B + z) / y = t / y * B + (t % y * B + z) / y := by
    rw [← Nat.mul_add_div hy, ← mul_assoc, ← add_assoc, ← add_mul, Nat.div_add_mod]
  have e : m * x = (m / 𝟚42 * x * 𝟚21 + m / 𝟚21 % 𝟚21 * x) * 𝟚21 + m % 𝟚21 * x := by
    linear_combination x * (by omega : m = 𝟚42 * (m / 𝟚42) + 𝟚21 * (m / 𝟚21 % 𝟚21) + m % 𝟚21)
  rw [e, k, k (m / _ * x), ((Nat.mod_modEq (m / _ * x) y).symm.mul_right _).add_right _]; /-> ⊢ zMulDiv m x y = (m / 4398046511104 * x / y * 2097152 + (m / 4398046511104 * x % y * 2097152 + m / 2097152 % 2097152 * x) / y) * 2097152 + ((m / 4398046511104 * x % y * 2097152 + m / 2097152 % 2097152 * x) % y * 2097152 + m % 2097152 * x) / y -/ simp only [zMulDiv]

def cval (w : ℕ) : ℝ := (-1) ^ w * (w / 4096 : ℕ) / 𝟚40

theorem abs_cval (w : ℕ) : |cval w| = (w / 4096 : ℕ) / 𝟚40 := by simp [cval, abs_div]

def scale (t : ℕ) (x y : ℝ) : ℝ := if t = 4 then 𝟚36 else if t = 0 ∨ t = 2 then x / y * 𝟚36 else (if t < 4 then -x else y) * 𝟚48

theorem entry_spec {t : ℕ} (ht : t < 7) (w x y k : ℕ) : Fine (S.fix w 51 * scale t (cval x) (cval y) / k) (zEntry t w x y k) 1 := by
  interval_cases t <;> simp +decide only [zEntry, scale, mulDiv_eq, Nat.div_div_eq_div_mul, S.fix, cval, ↓reduceIte] <;>
    apply signed_div <;> obtain c | c := neg_one_pow_eq_or ℝ y <;> push_cast [pow_add, c] <;> ring

theorem face_spec (x y : ℕ) {z : ℕ} (hz : z < 𝟚50) {k : ℕ} (hk : (6 : ℝ) ≤ k) (s : ℕ) :
    Fine ((-1) ^ s * (S.fix z 48 * (S.fix x 48 * S.fix y 48)) * 𝟚36 / k) (zFace x y z k s) 2 := by
  unfold zFace
  --> ⊢ Fine … (zSigned (fx_mulhi (fx_mulhi (x / 2 * 8192) (y / 2 * 8192)) (z / 2 * 16384) * 2 / k) (x + y + z + s)) 2
  refine signed_spec ((x / 2 : ℕ) * (y / 2 : ℕ) * (z / 2 : ℕ) / 𝟚83 / k) ?_ (by simp only [S.fix]; /-> ⊢ (-1) ^ s * ((-1) ^ z * ↑(z / 2) / 2 ^ 48 * ((-1) ^ x * ↑(x / 2) / 2 ^ 48 * ((-1) ^ y * ↑(y / 2) / 2 ^ 48))) * 68719476736 / ↑k * 33554432 = (-1) ^ (x + y + z + s) * (↑(x / 2) * ↑(y / 2) * ↑(z / 2) / 9671406556917033397649408 / ↑k) -/ ring)
  --> ⊢ |↑(x / 2) * ↑(y / 2) * ↑(z / 2) / 9671406556917033397649408 / ↑k - ↑…| ≤ 2
  have h0 : (z / 2 : ℕ) ≤ (𝟚49 : ℝ) := by norm_cast; /-> ⊢ z / 2 ≤ 562949953421312 -/ omega
  have h1 := mulhi_near (x / 2 * 8192) (y / 2 * 8192)
  --> h1 : ↑(fx_mulhi (x / 2 * 8192) (y / 2 * 8192)) ≤ ↑(x / 2 * 8192) * ↑(y / 2 * 8192) / 4611686018427387904 ∧ ↑(x / 2 * 8192) * ↑(y / 2 * 8192) / 4611686018427387904 ≤ ↑(fx_mulhi (x / 2 * 8192) (y / 2 * 8192)) + 1
  replace h1 := h1.imp (mul_le_mul_of_nonneg_right · (z / 2).cast_nonneg) (mul_le_mul_of_nonneg_right · (z / 2).cast_nonneg)
  --> h1 : … * ↑(z / 2) ≤ … * ↑(z / 2) ∧ … * ↑(z / 2) ≤ (… + 1) * ↑(z / 2)
  have h2 := mulhi_near (fx_mulhi (x / 2 * 8192) (y / 2 * 8192)) (z / 2 * 16384)
  --> h2 : ↑(fx_mulhi (fx_mulhi (x / 2 * 8192) (y / 2 * 8192)) (z / 2 * 16384)) ≤ ↑(fx_mulhi (x / 2 * 8192) (y / 2 * 8192)) * ↑(z / 2 * 16384) / 4611686018427387904 ∧ ↑(fx_mulhi (x / 2 * 8192) (y / 2 * 8192)) * ↑(z / 2 * 16384) / 4611686018427387904 ≤ ↑(fx_mulhi (fx_mulhi (x / 2 * 8192) (y / 2 * 8192)) (z / 2 * 16384)) + 1
  generalize fx_mulhi = f at *
  --> f : ℕ → ℕ → ℕ
  --> h1 : ↑(f (x / 2 * 8192) (y / 2 * 8192)) * ↑(z / 2) ≤ … ∧ … ≤ (↑(f (x / 2 * 8192) (y / 2 * 8192)) + 1) * ↑(z / 2)
  --> h2 : ↑(f (f (x / 2 * 8192) (y / 2 * 8192)) (z / 2 * 16384)) ≤ ↑(f (x / 2 * 8192) (y / 2 * 8192)) * ↑(z / 2 * 16384) / 4611686018427387904 ∧ ↑(f (x / 2 * 8192) (y / 2 * 8192)) * ↑(z / 2 * 16384) / 4611686018427387904 ≤ ↑(f (f (x / 2 * 8192) (y / 2 * 8192)) (z / 2 * 16384)) + 1
  --> ⊢ |… - ↑(f (f (x / 2 * 8192) (y / 2 * 8192)) (z / 2 * 16384) * 2 / k)| ≤ 2
  have h3 := div_spec (f (f (x / 2 * 8192) (y / 2 * 8192)) (z / 2 * 16384) * 2) k (by rify; /-> ⊢ 0 < ↑k -/ linarith)
  --> h3 : ↑(f (f (x / 2 * 8192) (y / 2 * 8192)) (z / 2 * 16384) * 2 / k) * ↑k ≤ ↑(f (f (x / 2 * 8192) (y / 2 * 8192)) (z / 2 * 16384) * 2) ∧ ↑(f (f (x / 2 * 8192) (y / 2 * 8192)) (z / 2 * 16384) * 2) ≤ (↑(f (f (x / 2 * 8192) (y / 2 * 8192)) (z / 2 * 16384) * 2 / k) + 1) * ↑k
  rw [← scaled (by linarith), abs_le]; push_cast at h1 h2 h3; constructor <;> linarith

theorem pick_spec (f : ℕ → ℕ) {k a : ℕ} (h : f (2 * (k / 2) + 1) ≤ 𝟚29) (e : a % 2 = k % 2) : zPick (f (2 * (k / 2) + 1) + f (2 * (k / 2)) * 𝟚34) a = f k := by
  conv_rhs => rw [← Nat.div_add_mod k 2]
  --> ⊢ zPick (f (2 * (k / 2) + 1) + f (2 * (k / 2)) * 17179869184) a = f (2 * (k / 2) + k % 2)
  obtain c | c := Nat.mod_two_eq_zero_or_one k <;> simp only [zPick, e, c, add_zero, ↓reduceIte, one_ne_zero] <;> omega

theorem is_spec {w a b c d e f : ℕ} (h : zIs w a b c d e f = 1) :
    zGet w 1 = a ∧ zGet w 𝟚10 = b ∧ zGet w 𝟚20 = c ∧ zGet w 𝟚30 = d ∧ zGet w 𝟚40 = e ∧ zGet w 𝟚50 = f := Nat.one_ne_zero.ite_eq_left_iff.1 h

theorem quad_spec {f d : ℕ} (hf : f ≤ 𝟚54) (hd : d ≤ 𝟚55) : |(f - 𝟚53 : ℝ) * (d - 𝟚54) / 𝟚54 - (zQuad f d - 3 * 𝟚53)| ≤ 2 := by
  have h0 : |(f - 𝟚53 : ℝ) * (d - 𝟚54)| ≤ 𝟚53 * 𝟚54 := by
    rify at hf hd; rw [abs_mul]; /-> hf : ↑f ≤ 18014398509481984;  hd : ↑d ≤ 36028797018963968  ⊢ |↑f - 9007199254740992| * |↑d - 18014398509481984| ≤ 9007199254740992 * 18014398509481984 -/ gcongr <;> rw [abs_le] <;> constructor <;> linarith [f.cast_nonneg (α := ℝ), d.cast_nonneg (α := ℝ)]
  have e (x : ℕ) : ((x % 𝟚27 : ℕ) : ℝ) = x - 𝟚27 * (x / 𝟚27 : ℕ) := eq_sub_of_add_eq (mod_cast Nat.mod_add_div ..)
  have h1 := floor_near (f / 𝟚27 * (d % 𝟚27) + f % 𝟚27 * (d / 𝟚27)) 𝟚27; have h2 := floor_near d 2
  --> h1 : ↑((f / 134217728 * (d % 134217728) + f % 134217728 * (d / 134217728)) / 134217728) ≤ ↑(f / 134217728 * (d % 134217728) + f % 134217728 * (d / 134217728)) / ↑134217728 ∧ ↑(f / 134217728 * (d % 134217728) + f % 134217728 * (d / 134217728)) / ↑134217728 ≤ ↑((f / 134217728 * (d % 134217728) + f % 134217728 * (d / 134217728)) / 134217728) + 1
  --> h2 : ↑(d / 2) ≤ ↑d / ↑2 ∧ ↑d / ↑2 ≤ ↑(d / 2) + 1
  have h3 := (And.intro (Nat.zero_le _) (Nat.mul_le_mul (by omega : f % 𝟚27 ≤ 𝟚27) (by omega : d % 𝟚27 ≤ 𝟚27))).imp
    (Nat.cast_le (α := ℝ) (n := f % 𝟚27 * (d % 𝟚27))).2 (Nat.cast_le (α := ℝ)).2
  --> h3 : ↑0 ≤ ↑(f % 134217728 * (d % 134217728)) ∧ ↑(f % 134217728 * (d % 134217728)) ≤ ↑(134217728 * 134217728)
  push_cast [e] at h1 h2 h3; simp only [abs_le, zQuad, show f / 𝟚27 % 𝟚28 = f / 𝟚27 ∧ d / 𝟚27 % 𝟚29 = d / 𝟚27 by omega] at h0 ⊢
  --> h2 : ↑(d / 2) ≤ ↑d / 2 ∧ ↑d / 2 ≤ ↑(d / 2) + 1
  --> h1 : … ≤ (↑(f / 134217728) * (↑d - 134217728 * ↑(d / 134217728)) + (↑f - 134217728 * ↑(f / 134217728)) * ↑(d / 134217728)) / 134217728 ∧ (↑(f / 134217728) * (↑d - 134217728 * ↑(d / 134217728)) + (↑f - 134217728 * ↑(f / 134217728)) * ↑(d / 134217728)) / 134217728 ≤ …
  --> h3 : 0 ≤ (↑f - 134217728 * ↑(f / 134217728)) * (↑d - 134217728 * ↑(d / 134217728)) ∧ (↑f - 134217728 * ↑(f / 134217728)) * (↑d - 134217728 * ↑(d / 134217728)) ≤ 18014398509481984
  --> h0 : -(9007199254740992 * 18014398509481984) ≤ … ∧ (↑f - 9007199254740992) * (↑d - 18014398509481984) ≤ …
  --> ⊢ (long)
  clear hf hd; rw [Nat.cast_sub ((Nat.cast_le (α := ℝ)).1 ?_)] <;> push_cast <;> and_intros <;> linarith

theorem quads_spec {f d : ℕ → ℕ} {n : ℕ} (h : ∀ k < n, f k ≤ 𝟚54 ∧ d k ≤ 𝟚55) :
    |(∑ k ∈ range n, (d k - 𝟚54 : ℝ) * ((f k - 𝟚53) / 𝟚25)) / 𝟚29 - ((∑ k ∈ range n, zQuad (f k) (d k) : ℕ) - n * (3 * 𝟚53))| ≤ n * 2 := by
  have := sum_near fun k hk => quad_spec (h k hk).1 (h k hk).2
  --> this : |∑ k ∈ range n, (↑(f k) - 9007199254740992) * (↑(d k) - 18014398509481984) / 18014398509481984 - ∑ k ∈ range n, (↑(zQuad (f k) (d k)) - 3 * 9007199254740992)| ≤ ∑ k ∈ range n, 2
  simp only [sum_sub_distrib, sum_const, card_range, nsmul_eq_mul, ← Nat.cast_sum] at this
  --> this : |… - (↑(∑ x ∈ range n, zQuad (f x) (d x)) - ↑n * (3 * 9007199254740992))| ≤ ↑n * 2
  rwa [sum_div, sum_congr rfl fun k _ => ?_]; /-> k : ℕ;  x✝ : k ∈ range n  ⊢ … / 536870912 = (↑(f k) - 9007199254740992) * (↑(d k) - 18014398509481984) / 18014398509481984 -/ ring

theorem root_spec (x : ℕ) : (0 : ℝ) ≤ (zRoot x - 1) * 𝟚20 ∧ (x : ℝ) ≤ ((zRoot x - 1) * 𝟚20) ^ 2 := by
  simp only [zRoot]; generalize fx_p _ = r
  --> r : ℕ
  --> ⊢ 0 ≤ (↑((x / (r + 1) + (r + 1)) / 2097152 + 2) - 1) * 1048576 ∧ ↑x ≤ ((↑((x / (r + 1) + (r + 1)) / 2097152 + 2) - 1) * 1048576) ^ 2
  have h1 := (div_spec x (r + 1) r.succ_pos).2
  --> h1 : ↑x ≤ (↑(x / (r + 1)) + 1) * ↑(r + 1)
  generalize x / (r + 1) = y at *
  --> y : ℕ;  h1 : ↑x ≤ (↑y + 1) * ↑(r + 1)
  --> ⊢ 0 ≤ (↑((y + (r + 1)) / 2097152 + 2) - 1) * 1048576 ∧ ↑x ≤ ((↑((y + (r + 1)) / 2097152 + 2) - 1) * 1048576) ^ 2
  have h2 : y + (r + 1) + 1 ≤ 𝟚21 * ((y + (r + 1)) / 𝟚21 + 1) := by omega
  generalize (y + (r + 1)) / 𝟚21 = z at *
  --> z : ℕ;  h2 : y + (r + 1) + 1 ≤ 2097152 * (z + 1)
  --> ⊢ 0 ≤ (↑(z + 2) - 1) * 1048576 ∧ ↑x ≤ ((↑(z + 2) - 1) * 1048576) ^ 2
  replace h2 := Nat.pow_le_pow_left h2 2; rify at h1 h2 ⊢
  --> h1 : ↑x ≤ (↑y + 1) * (↑r + 1);  h2 : (↑y + (↑r + 1) + 1) ^ 2 ≤ (2097152 * (↑z + 1)) ^ 2
  --> ⊢ 0 ≤ (↑z + 2 - 1) * 1048576 ∧ ↑x ≤ ((↑z + 2 - 1) * 1048576) ^ 2
  constructor <;> linarith [z.cast_nonneg (α := ℝ), sq_nonneg (y - r : ℝ)]

/-- The field `w` stands for `x` within `r`. -/
structure Cell (x : ℝ) (w : ℕ) (r : ℝ) : Prop where
  le : w ≤ 𝟚29
  out : |x - lv w| ≤ r

theorem scale_spec {a b y : ℕ} {x z r ρ : ℝ} (ha : a ≤ 2) (hb : b ≤ 2) (ok : zScale y (zOmega (a * b)) < 𝟚64) (h : 0 < y → |x - (y - 𝟚35)| ≤ r)
    (hz : z = √a * √b * x / 256) (hr : r + 65 ≤ 128 * ρ) : Cell z (zScale y (zOmega (a * b))) ρ := by
  have h1 : zOmega (a * b) ≤ 941664 ∧ |√a * √b| ≤ 2 ∧ |√a * √b * 470832 - zOmega (a * b)| ≤ 1 / 10 ^ 5 := by
    have h1 : √2 ≤ 1.41421356238 := Real.sqrt_le_iff.2 (by norm_num)
    have h2 : 1.41421356237 ≤ √2 := Real.le_sqrt_of_sq_le (by norm_num)
    clear ok; interval_cases a <;> interval_cases b <;> norm_num [zOmega, abs_le] <;> and_intros <;> linarith
  generalize zOmega _ = m, √a * √b = w at *
  --> m : ℕ;  w : ℝ;  ok : zScale y m < 18446744073709551616;  hz : z = w * x / 256
  --> h1 : m ≤ 941664 ∧ |w| ≤ 2 ∧ |w * 470832 - ↑m| ≤ 1 / 10 ^ 5  ⊢ Cell z (zScale y m) ρ
  have c : 0 < y ∧ y ≤ 𝟚36 := by_contra fun c => by simp [zScale, c] at ok
  have h2 : |(y - 𝟚35 : ℝ)| ≤ 𝟚35 := by rify at c; rw [abs_le]; /-> c : 0 < ↑y ∧ ↑y ≤ 68719476736  ⊢ -34359738368 ≤ ↑y - 34359738368 ∧ ↑y - 34359738368 ≤ 34359738368 -/ constructor <;> linarith only [c]
  have k {x y a b : ℝ} (h : |x| ≤ a) (h' : |y| ≤ b) := abs_le.1 ((abs_mul x y).trans_le (mul_le_mul h h' (abs_nonneg _) ((abs_nonneg _).trans h)))
  --> k : ∀ {x y a b : ℝ}, |x| ≤ a → |y| ≤ b → -(a * b) ≤ x * y ∧ x * y ≤ a * b
  have h3 := floor_near (y * m + (941664 - m) * 𝟚35 + 60266496) 120532992
  --> h3 : ↑((y * m + (941664 - m) * 34359738368 + 60266496) / 120532992) ≤ ↑(y * m + (941664 - m) * 34359738368 + 60266496) / ↑120532992 ∧ ↑(y * m + (941664 - m) * 34359738368 + 60266496) / ↑120532992 ≤ ↑((y * m + (941664 - m) * 34359738368 + 60266496) / 120532992) + 1
  rw [zScale, if_pos c]; clear ok; generalize (_ / 120532992 : ℕ) = v at *
  --> v : ℕ;  h3 : ↑v ≤ … ∧ … ≤ ↑v + 1  ⊢ Cell z v ρ
  push_cast [h1.1] at h3
  --> h3 : ↑v ≤ (↑y * ↑m + (941664 - ↑m) * 34359738368 + 60266496) / 120532992 ∧ (↑y * ↑m + (941664 - ↑m) * 34359738368 + 60266496) / 120532992 ≤ ↑v + 1
  refine ⟨Nat.le_of_lt_add_one ((Nat.cast_lt (α := ℝ)).1 ?_), abs_le.2 ?_⟩
  --> ⊢ ↑v < ↑(536870912 + 1)
  · push_cast; /-> ⊢ ↑v < 536870913 -/ linarith only [h3, k h2 (show |(m : ℝ)| ≤ 941664 by simpa using h1.1)]
  --> ⊢ -ρ ≤ z - lv v ∧ z - lv v ≤ ρ
  · rw [lv]; /-> ⊢ -ρ ≤ z - (↑v - 268435456) ∧ z - (↑v - 268435456) ≤ ρ -/ constructor <;> linarith only [h3, k h2 h1.2.2, k (h c.1) h1.2.1, hz, hr]

def Fits (f : ℕ) : Prop := 0 < f ∧ f ≤ 𝟚54
def kept (e f : ℕ) : ℕ := if e = 0 then zField f 0 * 𝟚25 else f
def val (e f : ℕ) : ℝ := (kept e f - 𝟚53) / 𝟚25

theorem val_zero (f : ℕ) : val 0 f = lv (zField f 0) := by rw [val, kept, if_pos rfl, lv]; push_cast; /-> ⊢ (↑(zField f 0) * 33554432 - 9007199254740992) / 33554432 = ↑(zField f 0) - 268435456 -/ ring

theorem field_spec {f l : ℕ} (h : zField f l < 𝟚64) : Fits f ∧ zField f l ≤ 𝟚29 := by
  unfold zField Fits at *; /-> h : (if 0 < f ∧ f ≤ 18014398509481984 then if l = 0 then (f + 16777216) / 33554432 else (f + 16777216) % 33554432 + 251658240 else 9223372036854775808 + 9223372036854775808) < 18446744073709551616  ⊢ (0 < f ∧ f ≤ 18014398509481984) ∧ (if 0 < f ∧ f ≤ 18014398509481984 then if l = 0 then (f + 16777216) / 33554432 else (f + 16777216) % 33554432 + 251658240 else 9223372036854775808 + 9223372036854775808) ≤ 536870912 -/ split_ifs at h ⊢ <;> omega

theorem Fits.kept_le {f : ℕ} (h : Fits f) (e : ℕ) : kept e f ≤ 𝟚54 := by unfold kept zField Fits at *; /-> h : 0 < f ∧ f ≤ 18014398509481984  ⊢ (if e = 0 then (if 0 < f ∧ f ≤ 18014398509481984 then if 0 = 0 then (f + 16777216) / 33554432 else (f + 16777216) % 33554432 + 251658240 else 9223372036854775808 + 9223372036854775808) * 33554432 else f) ≤ 18014398509481984 -/ split_ifs <;> omega

theorem Fits.val_le {f : ℕ} (h : Fits f) (e : ℕ) : |val e f| ≤ 𝟚28 := by
  have := h.kept_le e; rify at this; rw [val, abs_le]; /-> this : ↑(kept e f) ≤ 18014398509481984  ⊢ -268435456 ≤ (↑(kept e f) - 9007199254740992) / 33554432 ∧ (↑(kept e f) - 9007199254740992) / 33554432 ≤ 268435456 -/ constructor <;> linarith [(kept e f).cast_nonneg (α := ℝ)]

theorem Fits.limbs {f : ℕ} (h : Fits f) : |lv (zField f 1)| ≤ 𝟚24 ∧ (f - 𝟚53) / 𝟚25 = lv (zField f 0) + lv (zField f 1) / 𝟚25 := by
  simp only [zField, h.1, h.2, and_self, ↓reduceIte, one_ne_zero, lv, abs_le]
  --> ⊢ (-16777216 ≤ ↑((f + 16777216) % 33554432 + 251658240) - 268435456 ∧ ↑((f + 16777216) % 33554432 + 251658240) - 268435456 ≤ 16777216) ∧ (↑f - 9007199254740992) / 33554432 = ↑((f + 16777216) / 33554432) - 268435456 + (↑((f + 16777216) % 33554432 + 251658240) - 268435456) / 33554432
  have h2 := congrArg (Nat.cast (R := ℝ)) (Nat.div_add_mod (f + 𝟚24) 𝟚25)
  --> h2 : ↑(33554432 * ((f + 16777216) / 33554432) + (f + 16777216) % 33554432) = ↑(f + 16777216)
  have h3 := floor_near (f + 𝟚24) 𝟚25
  --> h3 : ↑((f + 16777216) / 33554432) ≤ ↑(f + 16777216) / ↑33554432 ∧ ↑(f + 16777216) / ↑33554432 ≤ ↑((f + 16777216) / 33554432) + 1
  push_cast at h2 h3 ⊢; and_intros <;> linarith

structure Approx (n : ℕ) (X v : ℕ → ℝ) (ρ L : ℕ) : Prop where
  err : ∀ k < n, |X k - v k| ≤ ρ / 𝟚25
  left : ∑ k ∈ range n, |X k| ≤ L
  right : ∑ k ∈ range n, |v k| ≤ L

theorem Approx.of {n σ ρ S L e e' : ℕ} {X : ℕ → ℝ} {f : ℕ → ℕ} (hX : ∀ k < n, Fine (X k) (f k) σ) (hf : ∀ k < n, Fits (f k))
    (hS : ∑ k ∈ range n, |val e' (f k)| ≤ S) (hn : n * (σ + 𝟚25) ≤ 𝟚39) (hρ : σ + zEps e ≤ ρ + 1) (hL : S + 𝟚14 ≤ L) :
    Approx n X (fun k => val e (f k)) ρ L := by
  have h1 (e k) (hk : k < n) : |val e (f k) * 𝟚25 - (f k - 𝟚53)| ≤ zEps e - 1 ∧ (zEps e - 1 : ℝ) ≤ 𝟚24 := by
    obtain rfl | c := eq_or_ne e 0
    --> hρ : σ + zEps e ≤ ρ + 1
    --> ⊢ |val 0 (f k) * 33554432 - (↑(f k) - 9007199254740992)| ≤ ↑(zEps 0) - 1 ∧ ↑(zEps 0) - 1 ≤ 16777216
    · have := (hf k hk).limbs; rw [abs_le] at this ⊢; norm_num [val_zero, zEps]; /-> this : (-16777216 ≤ lv (zField (f k) 1) ∧ lv (zField (f k) 1) ≤ 16777216) ∧ (↑(f k) - 9007199254740992) / 33554432 = lv (zField (f k) 0) + lv (zField (f k) 1) / 33554432  ⊢ ↑(f k) ≤ lv (zField (f k) 0) * 33554432 + 16777216 + 9007199254740992 ∧ lv (zField (f k) 0) * 33554432 ≤ 16777216 + (↑(f k) - 9007199254740992) -/ constructor <;> linarith only [this]
    --> c : e ≠ 0
    · simp [val, kept, zEps, c]
  rify at hn hρ hL
  --> hn : ↑n * (↑σ + 33554432) ≤ 549755813888;  hρ : ↑σ + ↑(zEps e) ≤ ↑ρ + 1;  hL : ↑S + 16384 ≤ ↑L
  have h2 (Z : ℕ → ℝ) (h : ∀ k < n, |Z k - val e' (f k)| ≤ σ / 𝟚25 + 1) : ∑ k ∈ range n, |Z k| ≤ L := by
    have := abs_le.1 (sum_near fun k hk => (abs_abs_sub_abs_le ..).trans (h k hk))
    --> this : -∑ k ∈ range n, (↑σ / 33554432 + 1) ≤ ∑ k ∈ range n, |Z k| - ∑ k ∈ range n, |val e' (f k)| ∧ ∑ k ∈ range n, |Z k| - ∑ k ∈ range n, |val e' (f k)| ≤ ∑ k ∈ range n, (↑σ / 33554432 + 1)
    rw [sum_const, card_range, nsmul_eq_mul] at this; /-> this : -(↑n * (↑σ / 33554432 + 1)) ≤ … ∧ … ≤ ↑n * (↑σ / 33554432 + 1) -/ linarith
  refine ⟨?_, h2 _ ?_, h2 _ ?_⟩ <;> intro k hk <;> rw [abs_le] <;> constructor <;>
    linarith [abs_le.1 ((hX k hk).1 (hf k hk).1), (h1 e k hk).imp_left abs_le.1, (h1 e' k hk).imp_left abs_le.1]

/-- The result `D` of a kernel stands for `x` within `r`. -/
structure Near (x : ℝ) (D r : ℕ) : Prop where
  out : |x / 16 - (D - 𝟚54)| ≤ r

theorem Near.congr {x y : ℝ} {D r : ℕ} (h : Near x D r) (e : x = y) : Near y D r := e ▸ h

theorem Approx.dot {n ρ ρ' L L' D r s : ℕ} {X Y v w : ℕ → ℝ} (x : Approx n X v ρ L) (y : Approx n Y w ρ' L')
    (h : Near (∑ k ∈ range n, v k * w k) D r) (hs : (ρ * L' + ρ' * L : ℝ) / 𝟚29 + r ≤ s) : Near (∑ k ∈ range n, X k * Y k) D s := by
  have h1 := holder x.1 y.2; have h2 := holder y.1 x.3; have h3 := h.1
  --> h1 : |∑ k ∈ range n, (X k - v k) * Y k| ≤ ↑ρ / 33554432 * ↑L'
  --> h2 : |∑ k ∈ range n, (Y k - w k) * v k| ≤ ↑ρ' / 33554432 * ↑L
  --> h3 : |(∑ k ∈ range n, v k * w k) / 16 - (↑D - 18014398509481984)| ≤ ↑r
  constructor; simp only [sub_mul, sum_sub_distrib, abs_le, mul_comm (Y _), mul_comm (w _)] at h1 h2 h3 ⊢
  --> h1 : -(↑ρ / 33554432 * ↑L') ≤ ∑ x ∈ range n, X x * Y x - ∑ x ∈ range n, v x * Y x ∧ ∑ x ∈ range n, X x * Y x - ∑ x ∈ range n, v x * Y x ≤ ↑ρ / 33554432 * ↑L'
  --> h2 : -(↑ρ' / 33554432 * ↑L) ≤ ∑ x ∈ range n, v x * Y x - ∑ x ∈ range n, v x * w x ∧ ∑ x ∈ range n, v x * Y x - ∑ x ∈ range n, v x * w x ≤ ↑ρ' / 33554432 * ↑L
  --> h3 : -↑r ≤ … ∧ (∑ k ∈ range n, v k * w k) / 16 - (↑D - 18014398509481984) ≤ ↑r
  --> ⊢ -↑s ≤ (∑ k ∈ range n, X k * Y k) / 16 - (↑D - 18014398509481984) ∧ (∑ k ∈ range n, X k * Y k) / 16 - (↑D - 18014398509481984) ≤ ↑s
  constructor <;> linarith

theorem Near.div {x y : ℝ} {D r w u : ℕ} (h : Near x D r) (hu : w % u = 0) (e : x * u = 16 * y) :
    |y / w - ((D / (w / u) : ℕ) - (𝟚54 / (w / u) : ℕ))| ≤ (r / (w / u) + 2 : ℕ) := by
  rw [show y / w = x / 16 / (w / u : ℕ) by rw [Nat.cast_div_charZero (Nat.dvd_of_mod_eq_zero hu), div_div_eq_mul_div]; congr 1; /-> ⊢ y = x / 16 * ↑u -/ linarith]
  --> ⊢ |x / 16 / ↑(w / u) - (↑(D / (w / u)) - ↑(18014398509481984 / (w / u)))| ≤ ↑(r / (w / u) + 2)
  generalize w / u = d
  --> d : ℕ  ⊢ |x / 16 / ↑d - (↑(D / d) - ↑(18014398509481984 / d))| ≤ ↑(r / d + 2)
  have h := (abs_le.1 h.1).imp (div_le_div_of_nonneg_right · d.cast_nonneg) (div_le_div_of_nonneg_right · d.cast_nonneg)
  --> h : -↑r / ↑d ≤ (x / 16 - (↑D - 18014398509481984)) / ↑d ∧ (x / 16 - (↑D - 18014398509481984)) / ↑d ≤ ↑r / ↑d
  have h1 := floor_near 𝟚54 d
  --> h1 : ↑(18014398509481984 / d) ≤ ↑18014398509481984 / ↑d ∧ ↑18014398509481984 / ↑d ≤ ↑(18014398509481984 / d) + 1
  simp only [neg_div, sub_div, abs_le] at h ⊢; push_cast at h1 ⊢; /-> h1 : ↑(18014398509481984 / d) ≤ 18014398509481984 / ↑d ∧ 18014398509481984 / ↑d ≤ ↑(18014398509481984 / d) + 1;  h : -(↑r / ↑d) ≤ x / 16 / ↑d - (↑D / ↑d - 18014398509481984 / ↑d) ∧ x / 16 / ↑d - (↑D / ↑d - 18014398509481984 / ↑d) ≤ ↑r / ↑d  ⊢ -(↑(r / d) + 2) ≤ … ∧ x / 16 / ↑d - (↑(D / d) - ↑(18014398509481984 / d)) ≤ ↑(r / d) + 2 -/ constructor <;> linarith only [h, h1, floor_near D d, floor_near r d]

theorem Near.of_mod {x : ℝ} {D r : ℕ} (K P : ℕ) (h : |x / 16 - (K - P)| ≤ r) (hx : |x| ≤ 𝟚58 - 𝟚40) (hr : r ≤ 𝟚30)
    (hD : (D + P) % 𝟚55 = (K + 𝟚54) % 𝟚55) : Near x (D % 𝟚55) r := by
  have : P ≤ K + 𝟚54 ∧ K < P + 𝟚54 := by rify at hr ⊢; /-> hr : ↑r ≤ 1073741824  ⊢ ↑P ≤ ↑K + 18014398509481984 ∧ ↑K < ↑P + 18014398509481984 -/ constructor <;> linarith only [abs_le.1 h, abs_le.1 hx, hr]
  have := congrArg (Nat.cast (R := ℝ)) (show D % 𝟚55 + P = K + 𝟚54 by omega)
  --> this : ↑(D % 36028797018963968 + P) = ↑(K + 18014398509481984)
  push_cast at this; /-> this : ↑(D % 36028797018963968) + ↑P = ↑K + 18014398509481984 -/ exact ⟨by rwa [show ((D % 𝟚55 : ℕ) - 𝟚54 : ℝ) = K - P by linarith only [this]]⟩

/-! ### Kernels -/

theorem loop_eq (A : ℕ → ℕ → ℕ → ℕ) (a b n : ℕ) : loopM A a b n = ∑ i ∈ range n, A a b i := by
  simp only [loopM, fx_pad2, Nat.zero_sub, zero_mul, add_zero, ite_self]

theorem scan_eq {A S : ℕ → ℕ} {a s n : ℕ} (h : a < 𝟚32 ∧ s < 128 ∧ n < 𝟚32) : scanM A S a s n = ∑ i ∈ range n, S (A (a + s * i)) := by
  simp only [scanM, fx_pad, fx_pad2, Nat.sub_self, Nat.zero_sub, zero_mul, add_zero, ite_self]
  --> ⊢ ∑ x ∈ range n, S (A (a % 4294967296 + s % 128 * (x % 4294967296))) = ∑ i ∈ range n, S (A (a + s * i))
  exact sum_congr rfl fun i hi => by rw [mem_range] at hi; /-> i : ℕ;  hi : i < n  ⊢ S (A (a % 4294967296 + s % 128 * (i % 4294967296))) = S (A (a + s * i)) -/ simp (disch := omega) only [Nat.mod_eq_of_lt]

structure Rounds (u n D x : ℕ) : Prop where
  le : u * D ≤ x
  ge : x ≤ u * (D + n)

theorem Rounds.div {u x : ℕ} (hu : 0 < u := by decide) : Rounds u 1 (x / u) x := ⟨Nat.mul_div_le .., (Nat.lt_mul_div_succ x hu).le⟩

theorem Rounds.sum {u n m : ℕ} {D x : ℕ → ℕ} (h : ∀ i ∈ range m, Rounds u n (D i) (x i)) : Rounds u (m * n) (∑ i ∈ range m, D i) (∑ i ∈ range m, x i) :=
  ⟨mul_sum (range m) D u ▸ sum_le_sum fun i hi => (h i hi).1, (sum_le_sum fun i hi => (h i hi).2).trans (by simp [← mul_sum, sum_add_distrib])⟩

def blocks (W S : ℕ → ℕ) (n r : ℕ) : ℕ := ∑ h ∈ range n, S (∑ g ∈ range 8, W (r + 1 + (8 * h + g))) + S (∑ g ∈ range r, W g + W r)

theorem blocks_spec {u n m : ℕ} (hu : 0 < u) (hm : m / 8 < n) (f : ℕ → ℕ) (c : ℕ) :
    Rounds u n (blocks (fun g => ∑ i ∈ range c, f (c * g + i)) (· / u) (m / 8) (m % 8)) (∑ i ∈ range (c * m + c), f i) := by
  rw [← mul_add_one, sum_mul_range]; generalize (fun g => ∑ i ∈ range c, f (c * g + i)) = W
  --> W : ℕ → ℕ  ⊢ Rounds u n (blocks W (fun x => x / u) (m / 8) (m % 8)) ((range (m + 1)).sum W)
  rw [show m + 1 = m % 8 + 1 + 8 * (m / 8) by omega, sum_range_add, sum_mul_range, sum_range_succ, blocks]
  --> ⊢ Rounds u n (∑ h ∈ range (m / 8), (∑ g ∈ range 8, W (m % 8 + 1 + (8 * h + g))) / u + (∑ g ∈ range (m % 8), W g + W (m % 8)) / u) (∑ x ∈ range (m % 8), W x + W (m % 8) + ∑ j ∈ range (m / 8), ∑ k ∈ range 8, W (m % 8 + 1 + (8 * j + k)))
  obtain ⟨_, _⟩ := Rounds.sum (m := m / 8) fun h _ => .div (x := ∑ g ∈ range 8, W (m % 8 + 1 + (8 * h + g))) hu
  --> le✝ : u * ∑ i ∈ range (m / 8), (∑ g ∈ range 8, W (m % 8 + 1 + (8 * i + g))) / u ≤ ∑ i ∈ range (m / 8), ∑ g ∈ range 8, W (m % 8 + 1 + (8 * i + g))
  --> ge✝ : ∑ i ∈ range (m / 8), ∑ g ∈ range 8, W (m % 8 + 1 + (8 * i + g)) ≤ u * (∑ i ∈ range (m / 8), (∑ g ∈ range 8, W (m % 8 + 1 + (8 * i + g))) / u + m / 8 * 1)
  obtain ⟨_, _⟩ := Rounds.div (x := ∑ g ∈ range (m % 8), W g + W (m % 8)) hu
  --> le✝ : u * ((∑ g ∈ range (m % 8), W g + W (m % 8)) / u) ≤ ∑ g ∈ range (m % 8), W g + W (m % 8)
  --> ge✝ : ∑ g ∈ range (m % 8), W g + W (m % 8) ≤ u * ((∑ g ∈ range (m % 8), W g + W (m % 8)) / u + 1)
  constructor <;> linarith [Nat.mul_le_mul_left u (Nat.add_one_le_of_lt hm)]

theorem wino_congr {A B : ℕ → ℕ} {a b c d : ℕ} (h : a = c ∧ b = d) : wino (A a + B b) = wino (A c + B d) := by rw [h.1, h.2]

theorem rows_spec {A B : ℕ → ℕ} {u a b m : ℕ} (hu : 0 < u) (hm : m < 64) :
    Rounds u 8 (rowsM A B (· / u) a b m) (∑ i ∈ range (4 * m + 4), wino (A (a % 𝟚32 + 28 + i) + B (b % 𝟚32 + 28 + i))) := by
  refine show (Rounds u 8 · _) _ from ?_
  --> ⊢ (fun x => Rounds u 8 x …) (rowsM A B (fun x => x / u) a b m)
  fx_open; intro K hK; iterate 3 fx_put
  --> K : ℕ → ℕ → ℕ → ℕ
  --> ⊢ … (K (a % 4294967296) (b % 4294967296) (m % 16) + if m < 16 then 0 else K (a % 4294967296 + (4 * (m % 16) + 4) + 0) (b % 4294967296 + (4 * (m % 16) + 4) + 0) 15 + if m < 32 then 0 else K (a % 4294967296 + (4 * (m % 16) + 4) + 64) (b % 4294967296 + (4 * (m % 16) + 4) + 64) 15 + if m < 48 then 0 else K (a % 4294967296 + (4 * (m % 16) + 4) + 128) (b % 4294967296 + (4 * (m % 16) + 4) + 128) 15)
  have piece (o n) (h : o < 256 ∧ n < 16) : Rounds u 2 (K (a % 𝟚32 + o) (b % 𝟚32 + o) n) (∑ i ∈ range (4 * n + 4), wino (A (a % 𝟚32 + 28 + (o + i)) + B (b % 𝟚32 + 28 + (o + i)))) := by
    refine (congrArg (Rounds _ _ · _) ?_).mp (blocks_spec hu (by clear hK; omega) _ 4)
    --> ⊢ blocks (fun g => ∑ i ∈ range 4, wino (A (a % 4294967296 + 28 + (o + (4 * g + i))) + B (b % 4294967296 + 28 + (o + (4 * g + i))))) (fun x => x / u) (n / 8) (n % 8) = K (a % 4294967296 + o) (b % 4294967296 + o) n
    generalize hW : (fun g => ∑ i ∈ range 4, wino _) = W
    --> W : ℕ → ℕ
    --> hW : (fun g => ∑ i ∈ range 4, wino (A (a % 4294967296 + 28 + (o + (4 * g + i))) + B (b % 4294967296 + 28 + (o + (4 * g + i))))) = W
    --> ⊢ blocks W (fun x => x / u) (n / 8) (n % 8) = K (a % 4294967296 + o) (b % 4294967296 + o) n
    fx_open hK; clear hK; iterate 8 fx_put
    intro w hw; iterate 2 fx_put
    --> w : ℕ → ℕ
    --> ⊢ … = (if n < 8 then 0 else (fun x => x / u) (w 4 + (w 8 + (w 12 + (w 16 + (w 20 + (w 24 + (w 28 + w 32)))))))) + (fun x => x / u) ((if n % 8 = 0 then 0 else w 40 + if n % 8 = 1 then 0 else w 44 + if n % 8 = 2 then 0 else w 48 + if n % 8 = 3 then 0 else w 52 + if n % 8 = 4 then 0 else w 56 + if n % 8 = 5 then 0 else w 60 + if n % 8 = 6 then 0 else w 64) + w 36)
    have e (v : ℕ) (h : v % 4 = 0 ∧ 1 < v ∧ v / 4 ≤ n % 8 + 9) : w v = W (n % 8 + 9 - v / 4) := by
      rw [hw]; clear hw
      simp only [← hW, Nat.sub_self, Nat.sub_zero, ite_self, ← wino_def, if_pos h.2.1, sum_range_succ, sum_range_zero, zero_add, ← add_assoc]
      repeat' first | apply wino_congr | apply congrArg₂ HAdd.hAdd
      --> ⊢ max ((a % 4294967296 + o) % 68719476736 + 64 + n % 8 * 4) 64 - v = a % 4294967296 + 28 + o + 4 * (n % 8 + 9 - v / 4) + 0 ∧ max ((b % 4294967296 + o) % 68719476736 + 64 + n % 8 * 4) 64 - v = b % 4294967296 + 28 + o + 4 * (n % 8 + 9 - v / 4) + 0
      all_goals omega
    clear hw hW; replace h := h.2
    --> h : n < 16
    interval_cases n <;> simp [blocks, sum_range_succ_comm, e]
  clear hK
  obtain ⟨h1, h2⟩ := piece 0 (m % 16) (by omega)
  --> h1 : u * K (a % 4294967296 + 0) (b % 4294967296 + 0) (m % 16) ≤ ∑ i ∈ range (4 * (m % 16) + 4), wino (A (a % 4294967296 + 28 + (0 + i)) + B (b % 4294967296 + 28 + (0 + i)))
  --> h2 : ∑ i ∈ range (4 * (m % 16) + 4), wino (A (a % 4294967296 + 28 + (0 + i)) + B (b % 4294967296 + 28 + (0 + i))) ≤ u * (K (a % 4294967296 + 0) (b % 4294967296 + 0) (m % 16) + 2)
  obtain ⟨h3, h4⟩ := Rounds.sum (m := m / 16) fun j hj => piece (4 * (m % 16) + 4 + 64 * j) 15 (by rw [mem_range] at hj; /-> j : ℕ;  hj : j < m / 16  ⊢ 4 * (m % 16) + 4 + 64 * j < 256 ∧ 15 < 16 -/ omega)
  --> h3 : u * ∑ i ∈ range (m / 16), K (a % 4294967296 + (4 * (m % 16) + 4 + 64 * i)) (b % 4294967296 + (4 * (m % 16) + 4 + 64 * i)) 15 ≤ ∑ i ∈ range (m / 16), ∑ i_1 ∈ range (4 * 15 + 4), wino (A (a % 4294967296 + 28 + (4 * (m % 16) + 4 + 64 * i + i_1)) + B (b % 4294967296 + 28 + (4 * (m % 16) + 4 + 64 * i + i_1)))
  --> h4 : ∑ i ∈ range (m / 16), ∑ i_1 ∈ range (4 * 15 + 4), wino (A (a % 4294967296 + 28 + (4 * (m % 16) + 4 + 64 * i + i_1)) + B (b % 4294967296 + 28 + (4 * (m % 16) + 4 + 64 * i + i_1))) ≤ u * (∑ i ∈ range (m / 16), K (a % 4294967296 + (4 * (m % 16) + 4 + 64 * i)) (b % 4294967296 + (4 * (m % 16) + 4 + 64 * i)) 15 + m / 16 * 2)
  have : m / 16 ≤ 3 := by omega
  rw [show 4 * m + 4 = 4 * (m % 16) + 4 + 64 * (m / 16) by omega, sum_range_add, sum_mul_range,
    show ite (m < 16) 0 _ = ∑ j ∈ range (m / 16), K (a % 𝟚32 + (4 * (m % 16) + 4) + 64 * j) (b % 𝟚32 + (4 * (m % 16) + 4) + 64 * j) 15 from ?_]
  --> ⊢ (fun x => Rounds u 8 x (∑ x ∈ range (4 * (m % 16) + 4), wino (A (a % 4294967296 + 28 + x) + B (b % 4294967296 + 28 + x)) + ∑ j ∈ range (m / 16), ∑ k ∈ range 64, wino (A (a % 4294967296 + 28 + (4 * (m % 16) + 4 + (64 * j + k))) + B (b % 4294967296 + 28 + (4 * (m % 16) + 4 + (64 * j + k)))))) (… + ∑ j ∈ range (m / 16), K (a % 4294967296 + (4 * (m % 16) + 4) + 64 * j) (b % 4294967296 + (4 * (m % 16) + 4) + 64 * j) 15)
  · simp only [add_assoc, add_zero, zero_add, Nat.reduceMul, Nat.reduceAdd] at h1 h2 h3 h4 ⊢
    --> h1 : u * K (a % 4294967296) (b % 4294967296) (m % 16) ≤ ∑ x ∈ range (4 * (m % 16) + 4), wino (A (a % 4294967296 + (28 + x)) + B (b % 4294967296 + (28 + x)))
    --> h2 : ∑ x ∈ range (4 * (m % 16) + 4), wino (A (a % 4294967296 + (28 + x)) + B (b % 4294967296 + (28 + x))) ≤ u * (K (a % 4294967296) (b % 4294967296) (m % 16) + 2)
    --> h3 : u * ∑ x ∈ range (m / 16), K (a % 4294967296 + (4 * (m % 16) + (4 + 64 * x))) (b % 4294967296 + (4 * (m % 16) + (4 + 64 * x))) 15 ≤ ∑ x ∈ range (m / 16), ∑ x_1 ∈ range 64, wino (A (a % 4294967296 + (28 + (4 * (m % 16) + (4 + (64 * x + x_1))))) + B (b % 4294967296 + (28 + (4 * (m % 16) + (4 + (64 * x + x_1))))))
    --> h4 : ∑ x ∈ range (m / 16), ∑ x_1 ∈ range 64, wino (A (a % 4294967296 + (28 + (4 * (m % 16) + (4 + (64 * x + x_1))))) + B (b % 4294967296 + (28 + (4 * (m % 16) + (4 + (64 * x + x_1)))))) ≤ u * (∑ x ∈ range (m / 16), K (a % 4294967296 + (4 * (m % 16) + (4 + 64 * x))) (b % 4294967296 + (4 * (m % 16) + (4 + 64 * x))) 15 + m / 16 * 2)
    --> ⊢ (long)
    constructor <;> linarith only [h1, h2, h3, h4, Nat.mul_le_mul_left u this]
  --> ⊢ (if m < 16 then 0 else …) = ∑ j ∈ range (m / 16), K (a % 4294967296 + (4 * (m % 16) + 4) + 64 * j) (b % 4294967296 + (4 * (m % 16) + 4) + 64 * j) 15
  simp (disch := decide) only [show ∀ k, k % 16 = 0 → (m < k ↔ m / 16 < k / 16) by omega]
  --> ⊢ (if m / 16 < 16 / 16 then 0 else … + if m / 16 < 32 / 16 then 0 else … + if m / 16 < 48 / 16 then 0 else …) = …
  interval_cases m / 16 <;> simp only [sum_range_succ, sum_range_zero, add_assoc, zero_add, add_zero, Nat.reduceDiv, Nat.reduceLT, Nat.reduceMul, ↓reduceIte]

theorem columns_spec {A B : ℕ → ℕ} {u a b m : ℕ} (hu : 0 < u) (hm : m < 32) :
    Rounds u 4 (columnsM A B (· / u) a b m) (∑ i ∈ range (2 * m + 2), wino (A (a % 𝟚32 + 14 + i) + B (b % 𝟚32 + 896 + 64 * i))) := by
  refine (congrArg (Rounds _ _ · _) ?_).mpr (blocks_spec hu (by omega) _ 2)
  --> ⊢ columnsM A B (fun x => x / u) a b m = blocks (fun g => ∑ i ∈ range 2, wino (A (a % 4294967296 + 14 + (2 * g + i)) + B (b % 4294967296 + 896 + 64 * (2 * g + i)))) (fun x => x / u) (m / 8) (m % 8)
  generalize hW : (fun g => ∑ i ∈ range 2, wino _) = W, (· / u) = S
  --> W S : ℕ → ℕ
  --> hW : (fun g => ∑ i ∈ range 2, wino (A (a % 4294967296 + 14 + (2 * g + i)) + B (b % 4294967296 + 896 + 64 * (2 * g + i)))) = W
  --> ⊢ columnsM A B S a b m = blocks W S (m / 8) (m % 8)
  unfold columnsM; extract_lets +onlyGivenNames a' b' m' D x p y q w
  --> a' b' m' : ℕ;  D : ℕ → ℕ;  x : ℕ;  p : ℕ → ℕ → ℕ → ℕ → ℕ → ℕ;  y : ℕ;  q : ℕ → ℕ → ℕ → ℕ → ℕ → ℕ
  --> w : ℕ → ℕ  ⊢ (long)
  have e (v : ℕ) (h : v % 2 = 0 ∧ 1 < v ∧ v / 2 ≤ m % 8 + 25) : w v = W (m % 8 + 25 - v / 2) := by
    simp only [← hW, w, p, q, x, y, a', b', m', Nat.sub_self, Nat.sub_zero, ite_self, ← wino_def, if_pos h.2.1, sum_range_succ, sum_range_zero, zero_add, ← add_assoc]
    repeat' first | apply wino_congr | apply congrArg₂ HAdd.hAdd
    --> ⊢ max (a % 4294967296 + 64 + m % 8 * 2) 64 - v = a % 4294967296 + 14 + 2 * (m % 8 + 25 - v / 2) + 0 ∧ max (b % 4294967296 + 4096 + m % 8 * 128) 4096 - v * 64 = b % 4294967296 + 896 + 64 * (2 * (m % 8 + 25 - v / 2) + 0)
    all_goals omega
  clear_value w; clear p q D x y hW; dsimp only [m']
  refine congrArg₂ _ ?_ (congrArg S ?_)
  --> ⊢ (if m < 8 then 0 else (if m < 16 then 0 else (if m < 24 then 0 else S (w 2 + (w 4 + (w 6 + (w 8 + (w 10 + (w 12 + (w 14 + w 16)))))))) + S (w 18 + (w 20 + (w 22 + (w 24 + (w 26 + (w 28 + (w 30 + w 32)))))))) + S (w 34 + (w 36 + (w 38 + (w 40 + (w 42 + (w 44 + (w 46 + w 48)))))))) = ∑ h ∈ range (m / 8), S (∑ g ∈ range 8, W (m % 8 + 1 + (8 * h + g)))
  · simp (disch := omega) only [e, show ∀ k, k % 8 = 0 → (m < k ↔ m / 8 < k / 8) by omega]
    have : m / 8 < 4 := by omega
    interval_cases m / 8 <;> simp [sum_range_succ_comm, add_assoc]
  --> ⊢ (if m % 8 = 0 then 0 else w 52 + if m % 8 = 1 then 0 else w 54 + if m % 8 = 2 then 0 else w 56 + if m % 8 = 3 then 0 else w 58 + if m % 8 = 4 then 0 else w 60 + if m % 8 = 5 then 0 else w 62 + if m % 8 = 6 then 0 else w 64) + w 50 = ∑ g ∈ range (m % 8), W g + W (m % 8)
  · have : m % 8 < 8 := by omega
    interval_cases m % 8 <;> simp [sum_range_succ_comm, e]

/-- The `n` words `A` hold the `N` fields `f`. -/
structure Line (s n N : ℕ) (A f : ℕ → ℕ) : Prop where
  size : N = 2 * n ∧ s < 2
  le : ∀ k < N, f k ≤ 𝟚29
  word : ∀ i < n, A i = f (2 * i + s) + f (2 * i + (1 - s)) * 𝟚34

namespace Line
variable {s n N l u a b r K P Q : ℕ} {A B f g : ℕ → ℕ}

theorem of (hs : N = 2 * n ∧ s < 2) (h : ∀ i < n, A i = zField (f (2 * i + s)) l + zField (f (2 * i + (1 - s))) l * 𝟚34)
    (ok : ∑ i ∈ range n, zOne (A i) ≤ 𝟚60 ∨ ∑ i ∈ range n, zTwo (A i) ≤ 𝟚60) : Line s n N A fun k => zField (f k) l := by
  refine ⟨hs, fun k hk => (field_spec ?_).2, h⟩
  --> k : ℕ;  hk : k < N  ⊢ zField (f k) l < 18446744073709551616
  have hi : k / 2 < n := by omega
  have : A (k / 2) / 2 < 𝟚63 := by_contra fun c => by
    --> c : ¬A (k / 2) / 2 < 9223372036854775808  ⊢ False
    have := ok.imp (term_le · hi) (term_le · hi); simp only [zOne, zTwo, if_neg c] at this; /-> this : A (k / 2) ≤ 1152921504606846976 ∨ A (k / 2) ≤ 1152921504606846976 -/ omega
  rw [h _ hi] at this
  --> this : (zField (f (2 * (k / 2) + s)) l + zField (f (2 * (k / 2) + (1 - s))) l * 17179869184) / 2 < 9223372036854775808
  obtain e | e : 2 * (k / 2) + s = k ∨ 2 * (k / 2) + (1 - s) = k := by omega
  all_goals rw [e] at this; omega

theorem fits (x : Line s n N A fun k => zField (f k) l) (k : ℕ) (hk : k < N) : Fits (f k) := (field_spec ((x.2 k hk).trans_lt (by decide))).1

theorem sum_le (x : Line s n N A f) {F : ℕ → ℝ} {S : ℕ → ℕ} (h : ∀ w, w / 2 < 𝟚63 → F (w % 𝟚30) + F (w / 𝟚34) ≤ S w) :
    ∑ k ∈ range N, F (f k) ≤ (∑ i ∈ range n, S (A i) : ℕ) := by
  obtain ⟨⟨rfl, hs⟩, h1, h2⟩ := x
  --> h2 : ∀ i < n, A i = f (2 * i + s) + f (2 * i + (1 - s)) * 17179869184;  hs : s < 2
  --> h1 : ∀ k < 2 * n, f k ≤ 536870912  ⊢ ∑ k ∈ range (2 * n), F (f k) ≤ ↑(∑ i ∈ range n, S (A i))
  rw [sum_mul_range, Nat.cast_sum]; refine sum_le_sum fun i hi => ?_
  --> i : ℕ;  hi : i ∈ range n  ⊢ ∑ k ∈ range 2, F (f (2 * i + k)) ≤ ↑(S (A i))
  rw [mem_range] at hi; have := h1 (2 * i + s) (by omega); have := h1 (2 * i + (1 - s)) (by omega); have := h2 i hi
  --> hi : i < n;  this✝¹ : f (2 * i + s) ≤ 536870912;  this✝ : f (2 * i + (1 - s)) ≤ 536870912
  --> this : A i = f (2 * i + s) + f (2 * i + (1 - s)) * 17179869184
  grw [← h _ (by omega), show A i % 𝟚30 = f (2 * i + s) by omega, show A i / 𝟚34 = f (2 * i + (1 - s)) by omega]
  --> ⊢ ∑ k ∈ range 2, F (f (2 * i + k)) ≤ F (f (2 * i + s)) + F (f (2 * i + (1 - s)))
  interval_cases s <;> simp [sum_range_succ, add_comm]

theorem self (x : Line s n N A f) : ∑ i ∈ range n, zSelf (A i) = ∑ i ∈ range n, (f (2 * i) + 𝟚28) * (f (2 * i + 1) + 𝟚28) := sum_congr rfl fun i hi => by
  --> ⊢ zSelf (A i) = (f (2 * i) + 268435456) * (f (2 * i + 1) + 268435456)
  obtain ⟨⟨rfl, hs⟩, h1, h2⟩ := x
  --> h2 : ∀ i < n, A i = f (2 * i + s) + f (2 * i + (1 - s)) * 17179869184;  hs : s < 2
  --> h1 : ∀ k < 2 * n, f k ≤ 536870912
  rw [mem_range] at hi; have := h1 (2 * i + s) (by omega); have := h2 i hi
  --> hi : i < n;  this✝ : f (2 * i + s) ≤ 536870912
  --> this : A i = f (2 * i + s) + f (2 * i + (1 - s)) * 17179869184
  unfold zSelf; rw [show A i % 𝟚30 = f (2 * i + s) by omega, show A i / 𝟚34 = f (2 * i + (1 - s)) by omega]
  --> ⊢ (f (2 * i + s) + 268435456) * (f (2 * i + (1 - s)) + 268435456) = …
  interval_cases s <;> simp only [add_zero, Nat.sub_zero, Nat.sub_self, mul_comm]

theorem one (x : Line s n N A f) : ∑ k ∈ range N, |lv (f k)| ≤ (∑ i ∈ range n, zOne (A i) : ℕ) := x.sum_le (F := (|lv ·|)) fun w h => by
  --> ⊢ |lv (w % 1073741824)| + |lv (w / 17179869184)| ≤ ↑(zOne w)
  simp only [zOne, if_pos h, lv]; grw [← cast_sub_le]; push_cast; /-> ⊢ |↑(w % 1073741824) - 268435456| + |↑(w / 17179869184) - 268435456| ≤ 2 * (max (↑(w % 1073741824)) 268435456 + max (↑(w / 17179869184)) 268435456) - (↑(w % 1073741824) + ↑(w / 17179869184) + 536870912) -/ grind

theorem two (x : Line s n N A f) : ∑ k ∈ range N, lv (f k) ^ 2 ≤ (∑ i ∈ range n, zTwo (A i) : ℕ) := x.sum_le (F := (lv · ^ 2)) fun w h => by
  --> ⊢ lv (w % 1073741824) ^ 2 + lv (w / 17179869184) ^ 2 ≤ ↑(zTwo w)
  simp only [zTwo, if_pos h, lv]; grw [← cast_sub_le]; push_cast; /-> ⊢ (↑(w % 1073741824) - 268435456) ^ 2 + (↑(w / 17179869184) - 268435456) ^ 2 ≤ ↑(w % 1073741824) * ↑(w % 1073741824) + ↑(w / 17179869184) * ↑(w / 17179869184) + 144115188075855872 - (↑(w % 1073741824) + ↑(w / 17179869184)) * 536870912 -/ linarith only

variable (x : Line 0 n N A f) (y : Line 1 n N B g)
include x y

theorem dot (hK : Rounds u a K (∑ i ∈ range n, wino (A i + B i))) (hP : Rounds u b P (∑ i ∈ range n, zSelf (A i)))
    (hQ : Rounds u b Q (∑ i ∈ range n, zSelf (B i))) (hr : a ≤ r ∧ 2 * b ≤ r) :
    |∑ k ∈ range N, lv (f k) * lv (g k) - (u * K + n * 𝟚58 - u * (P + Q))| ≤ u * r := by
  have e : ∑ k ∈ range N, lv (f k) * lv (g k) = ∑ i ∈ range n, (wino (A i + B i) + 𝟚58 - zSelf (A i) - zSelf (B i) : ℝ) := by
    obtain rfl := x.1.1
    --> x : Line 0 n (2 * n) A f;  y : Line 1 n (2 * n) B g  ⊢ ∑ k ∈ range (2 * n), lv (f k) * lv (g k) = …
    rw [sum_mul_range]; refine sum_congr rfl fun i hi => ?_
    --> i : ℕ;  hi : i ∈ range n
    --> ⊢ ∑ k ∈ range 2, lv (f (2 * i + k)) * lv (g (2 * i + k)) = … - ↑(zSelf (B i))
    rw [mem_range] at hi; have := x.2 (2 * i) (by omega); have := y.2 (2 * i + 1) (by omega); have e1 := x.3 i hi; have e2 := y.3 i hi
    --> hi : i < n;  this✝ : f (2 * i) ≤ 536870912;  this : g (2 * i + 1) ≤ 536870912
    --> e1 : A i = f (2 * i + 0) + f (2 * i + (1 - 0)) * 17179869184
    --> e2 : B i = g (2 * i + 1) + g (2 * i + (1 - 1)) * 17179869184
    simp only [Nat.sub_zero, Nat.sub_self, add_zero] at e1 e2
    --> e1 : A i = f (2 * i) + f (2 * i + 1) * 17179869184
    --> e2 : B i = g (2 * i + 1) + g (2 * i) * 17179869184
    simp only [wino_def, zSelf, sum_range_succ, sum_range_zero, add_zero, lv, show (A i + B i) / 𝟚34 = f (2 * i + 1) + g (2 * i) ∧ (A i + B i) % 𝟚32 = f (2 * i) + g (2 * i + 1) ∧
      A i % 𝟚30 = f (2 * i) ∧ A i / 𝟚34 = f (2 * i + 1) ∧ B i % 𝟚30 = g (2 * i + 1) ∧ B i / 𝟚34 = g (2 * i) by and_intros <;> omega]
    --> ⊢ 0 + (↑(f (2 * i)) - 268435456) * (↑(g (2 * i)) - 268435456) + (↑(f (2 * i + 1)) - 268435456) * (↑(g (2 * i + 1)) - 268435456) = ↑((f (2 * i + 1) + g (2 * i)) * (f (2 * i) + g (2 * i + 1))) + 288230376151711744 - ↑((f (2 * i) + 268435456) * (f (2 * i + 1) + 268435456)) - ↑((g (2 * i + 1) + 268435456) * (g (2 * i) + 268435456))
    push_cast; /-> ⊢ … = (↑(f (2 * i + 1)) + ↑(g (2 * i))) * (↑(f (2 * i)) + ↑(g (2 * i + 1))) + 288230376151711744 - (↑(f (2 * i)) + 268435456) * (↑(f (2 * i + 1)) + 268435456) - (↑(g (2 * i + 1)) + 268435456) * (↑(g (2 * i)) + 268435456) -/ ring
  obtain ⟨⟨h1, h2⟩, ⟨h3, h4⟩, h5, h6⟩ := And.intro hK (And.intro hP hQ)
  --> h1 : u * K ≤ ∑ i ∈ range n, wino (A i + B i);  h2 : ∑ i ∈ range n, wino (A i + B i) ≤ u * (K + a)
  --> h3 : u * P ≤ ∑ i ∈ range n, zSelf (A i);  h4 : ∑ i ∈ range n, zSelf (A i) ≤ u * (P + b)
  --> h5 : u * Q ≤ ∑ i ∈ range n, zSelf (B i);  h6 : ∑ i ∈ range n, zSelf (B i) ≤ u * (Q + b)
  replace hr := hr.imp (Nat.mul_le_mul_left u) (Nat.mul_le_mul_left u)
  --> hr : u * a ≤ u * r ∧ u * (2 * b) ≤ u * r
  rify at h1 h2 h3 h4 h5 h6 hr
  --> h1 : ↑u * ↑K ≤ ∑ x ∈ range n, ↑(wino (A x + B x))
  --> h2 : ∑ x ∈ range n, ↑(wino (A x + B x)) ≤ ↑u * (↑K + ↑a)
  --> h3 : ↑u * ↑P ≤ ∑ x ∈ range n, ↑(zSelf (A x));  h4 : ∑ x ∈ range n, ↑(zSelf (A x)) ≤ ↑u * (↑P + ↑b)
  --> h5 : ↑u * ↑Q ≤ ∑ x ∈ range n, ↑(zSelf (B x));  h6 : ∑ x ∈ range n, ↑(zSelf (B x)) ≤ ↑u * (↑Q + ↑b)
  --> hr : ↑u * ↑a ≤ ↑u * ↑r ∧ ↑u * (2 * ↑b) ≤ ↑u * ↑r
  simp only [e, abs_le, sum_sub_distrib, sum_add_distrib, sum_const, card_range, nsmul_eq_mul]; /-> ⊢ -(↑u * ↑r) ≤ ∑ x ∈ range n, ↑(wino (A x + B x)) + ↑n * 288230376151711744 - ∑ x ∈ range n, ↑(zSelf (A x)) - ∑ x ∈ range n, ↑(zSelf (B x)) - … ∧ ∑ x ∈ range n, ↑(wino (A x + B x)) + ↑n * 288230376151711744 - ∑ x ∈ range n, ↑(zSelf (A x)) - ∑ x ∈ range n, ↑(zSelf (B x)) - (↑u * ↑K + ↑n * 288230376151711744 - ↑u * (↑P + ↑Q)) ≤ ↑u * ↑r -/ constructor <;> linarith

theorem miss {m : ℕ} (e : n = 4 * m) (hK : Rounds 1024 a K (∑ i ∈ range n, wino (A i + B i))) (ha : a ≤ 8 * m)
    (hP : P = ∑ i ∈ range n, zTop (A i)) (hQ : Q = ∑ i ∈ range n, zTop (B i)) (v w : ℕ) :
    |∑ k ∈ range N, lv (f k) * lv (g k) - 1024 * (w - v)| ≤ 1024 * (fx_dist (K + m * 𝟚50 + v) (P + Q + w) + 8 * m : ℕ) := by
  have k (A : ℕ → ℕ) : Rounds 1024 _ (∑ i ∈ range n, zTop (A i)) (∑ i ∈ range n, zSelf (A i)) := .sum fun _ _ => .div
  --> k : ∀ (A : ℕ → ℕ), Rounds 1024 (n * 1) (∑ i ∈ range n, zTop (A i)) (∑ i ∈ range n, zSelf (A i))
  have := x.dot y (r := 8 * m) hK (k A) (k B) (by omega)
  --> this : |∑ k ∈ range N, lv (f k) * lv (g k) - (↑1024 * ↑K + ↑n * 288230376151711744 - ↑1024 * (↑(∑ i ∈ range n, zTop (A i)) + ↑(∑ i ∈ range n, zTop (B i))))| ≤ ↑1024 * ↑(8 * m)
  push_cast [← hP, ← hQ, cast_dist, abs_le] at this ⊢; subst e; push_cast at this
  --> x : Line 0 (4 * m) N A f;  y : Line 1 (4 * m) N B g
  --> hK : Rounds 1024 a K (∑ i ∈ range (4 * m), wino (A i + B i))
  --> hP : P = ∑ i ∈ range (4 * m), zTop (A i);  hQ : Q = ∑ i ∈ range (4 * m), zTop (B i)
  --> k : ∀ (A : ℕ → ℕ), Rounds 1024 (4 * m * 1) (∑ i ∈ range (4 * m), zTop (A i)) (∑ i ∈ range (4 * m), zSelf (A i))
  --> this : -(1024 * (8 * ↑m)) ≤ ∑ k ∈ range N, lv (f k) * lv (g k) - (1024 * ↑K + 4 * ↑m * 288230376151711744 - 1024 * (↑P + ↑Q)) ∧ ∑ k ∈ range N, lv (f k) * lv (g k) - (1024 * ↑K + 4 * ↑m * 288230376151711744 - 1024 * (↑P + ↑Q)) ≤ 1024 * (8 * ↑m)
  --> ⊢ -(1024 * (|↑K + ↑m * 1125899906842624 + ↑v - (↑P + ↑Q + ↑w)| + 8 * ↑m)) ≤ … ∧ ∑ k ∈ range N, lv (f k) * lv (g k) - 1024 * (↑w - ↑v) ≤ 1024 * (|↑K + ↑m * 1125899906842624 + ↑v - (↑P + ↑Q + ↑w)| + 8 * ↑m)
  constructor <;> linarith only [this, abs_le.1 (le_refl |(K + m * 𝟚50 + v - (P + Q + w) : ℝ)|)]

theorem near (hK : Rounds 16 a K (∑ i ∈ range n, wino (A i + B i))) (hP : Rounds 16 b P (∑ i ∈ range n, zSelf (A i)))
    (hQ : Rounds 16 b Q (∑ i ∈ range n, zSelf (B i))) (hr : (a ≤ r ∧ 2 * b ≤ r) ∧ r ≤ 𝟚30 ∧ n % 2 = 0) (h : |∑ k ∈ range N, lv (f k) * lv (g k)| ≤ 𝟚58 - 𝟚40) :
    Near (∑ k ∈ range N, lv (f k) * lv (g k)) ((K + (zCorr P + zCorr Q)) % 𝟚55) r := by
  refine .of_mod (K + 𝟚54 * n) (P + Q) ?_ h hr.2.1 (by unfold zCorr; /-> ⊢ (K + (36028797018963968 + 9007199254740992 - P % 36028797018963968 + (36028797018963968 + 9007199254740992 - Q % 36028797018963968)) + (P + Q)) % 36028797018963968 = (K + 18014398509481984 * n + 18014398509481984) % 36028797018963968 -/ omega)
  --> ⊢ |(∑ k ∈ range N, lv (f k) * lv (g k)) / 16 - (↑(K + 18014398509481984 * n) - ↑(P + Q))| ≤ ↑r
  have := x.dot y hK hP hQ hr.1
  --> this : |∑ k ∈ range N, lv (f k) * lv (g k) - (↑16 * ↑K + ↑n * 288230376151711744 - ↑16 * (↑P + ↑Q))| ≤ ↑16 * ↑r
  rw [abs_le] at this ⊢; push_cast at this ⊢; /-> this : -(16 * ↑r) ≤ ∑ k ∈ range N, lv (f k) * lv (g k) - (16 * ↑K + ↑n * 288230376151711744 - 16 * (↑P + ↑Q)) ∧ ∑ k ∈ range N, lv (f k) * lv (g k) - (16 * ↑K + ↑n * 288230376151711744 - 16 * (↑P + ↑Q)) ≤ 16 * ↑r  ⊢ -↑r ≤ … - (↑K + 18014398509481984 * ↑n - (↑P + ↑Q)) ∧ (∑ k ∈ range N, lv (f k) * lv (g k)) / 16 - (↑K + 18014398509481984 * ↑n - (↑P + ↑Q)) ≤ ↑r -/ constructor <;> linarith only [this]

end Line
end
end S.fastJob

end

section -- LowerH.FastTile


/-! The tables `F`, `T` and `W` of the fast engine, and the Rayleigh quotient. -/

namespace S.fastJob
open Numerics Finset Fx HC
noncomputable section

attribute [local irreducible] cum place tOwn wOwn tAt wAt tId com pos groups imp state fLow fAt bar needs

abbrev slot (j n p a : ℕ) : ℕ := zSlot (state j n p a)
def fVal (j t s p a g : ℕ) : ℕ := aVal j t s p (state j 2 p a) g (unit j t p (a / 8))
def fX (j t s p a b : ℕ) : ℝ := eA j p s (slot j 2 p a) b * scale t (eC j p (slot j 2 p a)) (eC j s b) / unit j t p (a / 8)
def tY (j p r i k a c y : ℕ) : ℝ := (env j).T p r (com j p r y) (slot j 2 p (8 * i + a)) (slot j 2 r (8 * k + c)) * (𝟚55 / (unit j 4 p i * unit j 5 r k))
def tX (j p r i k a c n : ℕ) : ℝ := tY j p r i k a c (2 * n) + tY j p r i k a c (2 * n + 1)
irreducible_def tVal (j p r i k a c n : ℕ) : ℕ := tTerm j (wRow j p r + 2 * n) (8 * i + a) (8 * k + c) (level j (imp j p i) (imp j r k)) +
  tTerm j (wRow j p r + (2 * n + 1)) (8 * i + a) (8 * k + c) (level j (imp j p i) (imp j r k)) - 27021597764222976
def wX (j p r y n : ℕ) : ℝ := (-1) ^ y * eW j (com j p r (2 * n)) p r (com j p r (2 * (y / 2))) * 𝟚36 / wUnit j p r
def tileQ (j p r i k : ℕ) : ℝ := ∑ a ∈ range 8, eC j p (slot j 2 p (8 * i + a)) *
  ∑ c ∈ range 8, eC j r (slot j 2 r (8 * k + c)) * (env j).Q p r (slot j 2 p (8 * i + a)) (slot j 2 r (8 * k + c))
def pairQ (j p r : ℕ) : ℝ := ∑ k ∈ range (last j 2 r + 1), ∑ i ∈ range (last j 2 p + 1), zCmp (imp j p i) (imp j r k) * tileQ j p r i k

variable {j p q r s a b c g t u i k e l m n x y : ℕ}

theorem adj_lt (h : eAdj j p q = 1) : p < eNq j ∧ q < eNq j := (eAdj_eq_one.1 h).imp id (·.1)

theorem last_lt (j n p : ℕ) : last j n p < 64 := Nat.mod_lt _ (by decide)
theorem unit_pos (j t p i : ℕ) : 0 < unit j t p i := by simp only [unit, unitT]; /-> ⊢ 0 < zExp (zHint j 2 (((if (512 * p + 8 * i + t) % 8 < 4 then (512 * p + 8 * i + t) % 8 % 2 + 2 else min ((512 * p + 8 * i + t) % 8) 5) * side j + (512 * p + 8 * i + t) / 512) * wide j + (512 * p + 8 * i + t) / 8 % 64 % wide j)) - 1 + 1 -/ omega
theorem wUnit_ge (j p r : ℕ) : 6 ≤ wUnit j p r := le_max_left ..
theorem level_lt (j x y : ℕ) : level j x y / 2 < 2 := by unfold level fine; /-> ⊢ ((if bar j 4 < x ∧ bar j (min (4 + 1) 5) < y ∧ needs j (4 / 2) (y / 256) ≤ x then 1 else 0) * if x < needs j 4 (y / 256) then 1 else 2) / 2 < 2 -/ split_ifs <;> decide
theorem link_lt (j p r : ℕ) : link j p r < eNg j + 2 := by unfold link; /-> ⊢ min (63 - zBest j p r (eNg j) % 64) (eNg j) < eNg j + 2 -/ omega

/-- One limb of a row of `F`. -/
structure Good (j x m s : ℕ) (f : ℕ → ℕ) : Prop where
  len : x / 𝟚58 = m ∧ m < 64
  line : Line s (4 * m + 4) (8 * (m + 1)) (fun i => F j (x % 𝟚32 + 28 + i)) f
  corr : fCorr j (x / 𝟚32 % 𝟚26) = zCorr ((∑ i ∈ range (4 * m + 4), zSelf (F j (x % 𝟚32 + 28 + i))) / 16)
  scan (S) : scanM (F j) S (x % 𝟚32 + 28) 1 (4 * m + 4) = ∑ i ∈ range (4 * m + 4), S (F j (x % 𝟚32 + 28 + i))
  norm : Le (8 * (m + 1)) (fun k => lv (f k)) 379000000

theorem fGood.spec (h : fGood j x m (2 * t + l) s p a) (hm : m < 64) (hl : l < 2) : Good j x m (t % 2) fun g => zField (fVal j t s p a g) l := by
  obtain ⟨h1, h2, h3, h4, h5, h6⟩ := h
  --> h1 : x % 4 = 0;  h2 : x / 288230376151711744 = m;  h3 : x % 4294967296 + 32768 < 4294967296
  --> h4 : fAt j (x / 4294967296 % 67108864) = x % 4294967296 + m * 4294967296
  --> h5 : fTwo j (x % 4294967296 + 28) 1 (4 * m + 4) ≤ 143641000000000000
  --> h6 : ∀ i < m + 1, placed j (x % 4294967296 / 4 + 7 + i) (2 * t + l) s p a i = 1
  have e (S) := @scan_eq (F j) S (x % 𝟚32 + 28) 1 (4 * m + 4) (by omega)
  --> e : ∀ (S : ℕ → ℕ), scanM (F j) S (x % 4294967296 + 28) 1 (4 * m + 4) = ∑ i ∈ range (4 * m + 4), S (F j (x % 4294967296 + 28 + 1 * i))
  simp only [one_mul] at e; rw [fTwo, e] at h5
  --> h5 : ∑ x_1 ∈ range (4 * m + 4), zTwo (F j (x % 4294967296 + 28 + x_1)) ≤ 143641000000000000
  --> e : ∀ (S : ℕ → ℕ), … = ∑ x_1 ∈ range (4 * m + 4), S (F j (x % 4294967296 + 28 + x_1))
  suffices L : Line .. by
    --> L : Line ?m.123 ?m.124 ?m.125 ?m.126 ?m.127
    refine ⟨⟨h2, hm⟩, L, ?_, e, by norm_num, L.two.trans ((Nat.cast_le.2 h5).trans (by norm_num))⟩
    --> L : Line (t % 2) (4 * m + 4) (8 * (m + 1)) (fun i => F j (x % 4294967296 + 28 + i)) fun g => zField (fVal j t s p a g) l
    --> ⊢ fCorr j (x / 4294967296 % 67108864) = zCorr ((∑ i ∈ range (4 * m + 4), zSelf (F j (x % 4294967296 + 28 + i))) / 16)
    simp only [fCorr, show fAt j (x / 𝟚32 % 𝟚26) % 𝟚32 = x % 𝟚32 ∧ fAt j (x / 𝟚32 % 𝟚26) / 𝟚32 = m by omega, fHigh, fRest, e]
    --> ⊢ zCorr (∑ x_1 ∈ range (4 * m + 4), zHigh (F j (x % 4294967296 + 28 + x_1)) + (∑ x_1 ∈ range (4 * m + 4), zLow (F j (x % 4294967296 + 28 + x_1))) / 16) = …
    rw [← Nat.mul_add_div (by decide), mul_sum, ← sum_add_distrib]; /-> ⊢ zCorr ((∑ x_1 ∈ range (4 * m + 4), (16 * … + …)) / 16) = … -/ simp only [zHigh, zLow, zSelf, Nat.div_add_mod]
  refine .of (by omega) (fun i hi => ?_) (.inr (h5.trans (by decide)))
  --> i : ℕ;  hi : i < 4 * m + 4
  --> ⊢ F j (x % 4294967296 + 28 + i) = zField (fVal j t s p a (2 * i + t % 2)) l + zField (fVal j t s p a (2 * i + (1 - t % 2))) l * 17179869184
  simp only [F, fVal, show (x % 𝟚32 + 28 + i) / 4 = x % 𝟚32 / 4 + 7 + i / 4 ∧ 4 * (i / 4) + (x % 𝟚32 + 28 + i) % 4 = i by omega,
    is_spec (h6 (i / 4) (by omega)), unpair' t hl]

theorem Good.near {f g} (h : Good j x m 0 f) (k : Good j y m 1 g) : Near (∑ i ∈ range (8 * (m + 1)), lv (f i) * lv (g i)) (FF j x y) 8 := by
  simp only [FF, h.corr, k.corr, h.len.1, fKer]
  --> ⊢ Near … ((rowsM (F j) (F j) zShort x y m + (zCorr ((∑ i ∈ range (4 * m + 4), zSelf (F j (x % 4294967296 + 28 + i))) / 16) + zCorr ((∑ i ∈ range (4 * m + 4), zSelf (F j (y % 4294967296 + 28 + i))) / 16))) % 36028797018963968) 8
  exact h.line.near k.line (rows_spec (by decide) h.len.2) .div .div (by omega) ((h.norm.dot k.norm).trans (by norm_num))

structure Stored (j x m s e : ℕ) (f : ℕ → ℕ) (X : ℕ → ℝ) (L : ℕ) : Prop where
  hi : Good j x m s fun g => zField (f g) 0
  lo : e ≠ 0 → Good j (fLow j x) m s fun g => zField (f g) 1
  approx : Approx (8 * (m + 1)) X (fun g => val e (f g)) (zEps e) (L * 𝟚25)

theorem Stored.dot {f g X Y} (h : Stored j x m 0 e f X a) (k : Stored j y m 1 e g Y b) :
    Near (∑ i ∈ range (8 * (m + 1)), X i * Y i) (fDot j x y e) (zErr (a + b) e) := by
  refine h.3.dot (r := 18) k.3 ?_ (by have := floor_near (zEps e * (a + b)) 16; rw [zErr]; push_cast at this ⊢; /-> this : ↑(zEps e * (a + b) / 16) ≤ ↑(zEps e) * (↑a + ↑b) / 16 ∧ ↑(zEps e) * (↑a + ↑b) / 16 ≤ ↑(zEps e * (a + b) / 16) + 1  ⊢ (↑(zEps e) * (↑b * 33554432) + ↑(zEps e) * (↑a * 33554432)) / 536870912 + 18 ≤ ↑(zEps e * (a + b) / 16) + 19 -/ linarith)
  --> ⊢ Near (∑ k ∈ range (8 * (m + 1)), val e (f k) * val e (g k)) (fDot j x y e) 18
  have e1 := (h.hi.near k.hi).1
  --> e1 : |(∑ i ∈ range (8 * (m + 1)), lv (zField (f i) 0) * lv (zField (g i) 0)) / 16 - (↑(FF j x y) - 18014398509481984)| ≤ ↑8
  constructor; unfold fDot; split_ifs with c
  --> c : e = 0
  --> ⊢ |(∑ k ∈ range (8 * (m + 1)), val e (f k) * val e (g k)) / 16 - (↑(FF j x y) - 18014398509481984)| ≤ ↑18
  · simp only [c, val_zero]; /-> ⊢ |(∑ x ∈ range (8 * (m + 1)), lv (zField (f x) 0) * lv (zField (g x) 0)) / 16 - (↑(FF j x y) - 18014398509481984)| ≤ ↑18 -/ exact e1.trans (by norm_num)
  --> c : ¬e = 0
  --> ⊢ |(∑ k ∈ range (8 * (m + 1)), val e (f k) * val e (g k)) / 16 - (↑(fFine j x y) - 18014398509481984)| ≤ ↑18
  have e2 := (h.hi.near (k.lo c)).1; have e3 := ((h.lo c).near k.hi).1; have e4 := h.hi.norm.dot k.hi.norm
  --> e2 : |(∑ i ∈ range (8 * (m + 1)), lv (zField (f i) 0) * lv (zField (g i) 1)) / 16 - (↑(FF j x (fLow j y)) - 18014398509481984)| ≤ ↑8
  --> e3 : |(∑ i ∈ range (8 * (m + 1)), lv (zField (f i) 1) * lv (zField (g i) 0)) / 16 - (↑(FF j (fLow j x) y) - 18014398509481984)| ≤ ↑8
  --> e4 : |∑ k ∈ range (8 * (m + 1)), lv (zField (f k) 0) * lv (zField (g k) 0)| ≤ 379000000 * 379000000
  have L (i) (hi : i ∈ range (8 * (m + 1))) := And.intro (h.hi.line.fits i (mem_range.1 hi)).limbs (k.hi.line.fits i (mem_range.1 hi)).limbs
  --> L : ∀ i ∈ range (8 * (m + 1)), (|lv (zField (f i) 1)| ≤ 16777216 ∧ (↑(f i) - 9007199254740992) / 33554432 = lv (zField (f i) 0) + lv (zField (f i) 1) / 33554432) ∧ |lv (zField (g i) 1)| ≤ 16777216 ∧ (↑(g i) - 9007199254740992) / 33554432 = lv (zField (g i) 0) + lv (zField (g i) 1) / 33554432
  have e5 := holder (fun i hi => (L i (mem_range.2 hi)).1.1) (sum_le_sum fun i hi => (L i hi).2.1)
  --> e5 : |∑ k ∈ range (8 * (m + 1)), lv (zField (f k) 1) * lv (zField (g k) 1)| ≤ 16777216 * ∑ i ∈ range (8 * (m + 1)), 16777216
  have hm : (m : ℝ) ≤ 64 := mod_cast h.hi.len.2.le
  have k (a b c d : ℝ) : (a + b / 𝟚25) * (c + d / 𝟚25) = a * c + (a * d + b * c + b * d / 𝟚25) / 𝟚25 := by ring
  rw [sum_congr rfl fun i hi => by rw [val, val, kept, kept, if_neg c, if_neg c, (L i hi).1.2, (L i hi).2.2, k]]; unfold fFine
  --> ⊢ |(∑ i ∈ range (8 * (m + 1)), (lv (zField (f i) 0) * lv (zField (g i) 0) + (lv (zField (f i) 0) * lv (zField (g i) 1) + lv (zField (f i) 1) * lv (zField (g i) 0) + lv (zField (f i) 1) * lv (zField (g i) 1) / 33554432) / 33554432)) / 16 - (↑(FF j x y + (FF j x (fLow j y) + FF j (fLow j x) y) / 33554432 - 1073741824) - 18014398509481984)| ≤ ↑18
  have e6 := floor_near (FF j x (fLow j y) + FF j (fLow j x) y) 𝟚25
  --> e6 : ↑((FF j x (fLow j y) + FF j (fLow j x) y) / 33554432) ≤ ↑(FF j x (fLow j y) + FF j (fLow j x) y) / ↑33554432 ∧ ↑(FF j x (fLow j y) + FF j (fLow j x) y) / ↑33554432 ≤ ↑((FF j x (fLow j y) + FF j (fLow j x) y) / 33554432) + 1
  generalize FF j = d at *
  --> d : ℕ → ℕ → ℕ;  e1 : |… - (↑(d x y) - 18014398509481984)| ≤ ↑8
  --> e2 : |… - (↑(d x (fLow j y)) - 18014398509481984)| ≤ ↑8
  --> e3 : |… - (↑(d (fLow j x) y) - 18014398509481984)| ≤ ↑8
  --> e6 : ↑((d x (fLow j y) + d (fLow j x) y) / 33554432) ≤ ↑(d x (fLow j y) + d (fLow j x) y) / ↑33554432 ∧ ↑(d x (fLow j y) + d (fLow j x) y) / ↑33554432 ≤ ↑((d x (fLow j y) + d (fLow j x) y) / 33554432) + 1
  --> ⊢ |… - (↑(d x y + (d x (fLow j y) + d (fLow j x) y) / 33554432 - 1073741824) - 18014398509481984)| ≤ ↑18
  simp only [sum_add_distrib, ← sum_div, abs_le, sum_const, card_range, nsmul_eq_mul] at e1 e2 e3 e4 e5 ⊢
  --> e1 : -↑8 ≤ … ∧ (∑ i ∈ range (8 * (m + 1)), lv (zField (f i) 0) * lv (zField (g i) 0)) / 16 - (↑(d x y) - 18014398509481984) ≤ ↑8
  --> e2 : -↑8 ≤ … ∧ (∑ i ∈ range (8 * (m + 1)), lv (zField (f i) 0) * lv (zField (g i) 1)) / 16 - (↑(d x (fLow j y)) - 18014398509481984) ≤ ↑8
  --> e3 : -↑8 ≤ … ∧ (∑ i ∈ range (8 * (m + 1)), lv (zField (f i) 1) * lv (zField (g i) 0)) / 16 - (↑(d (fLow j x) y) - 18014398509481984) ≤ ↑8
  --> e4 : -(379000000 * 379000000) ≤ … ∧ ∑ k ∈ range (8 * (m + 1)), lv (zField (f k) 0) * lv (zField (g k) 0) ≤ 379000000 * 379000000
  --> e5 : -(16777216 * (↑(8 * (m + 1)) * 16777216)) ≤ … ∧ ∑ k ∈ range (8 * (m + 1)), lv (zField (f k) 1) * lv (zField (g k) 1) ≤ 16777216 * (↑(8 * (m + 1)) * 16777216)
  --> ⊢ (long)
  rw [Nat.cast_sub ((Nat.cast_le (α := ℝ)).1 ?_)] <;> push_cast at e1 e2 e3 e5 e6 ⊢ <;> and_intros <;> linarith

structure Checked (j : ℕ) : Prop where
  valid : S.eValid j
  small : eScale j < 𝟚50
  all : ∀ p < eNq j, labelOk j p ∧ ∀ r < eNq j, pairOk j p r

/-- The pair is the first of its orbit. -/
structure First (j p r : ℕ) : Prop extends Checked j where
  lt : p < eNq j ∧ r < eNq j
  first : firstOk j p r (groups j p r)

structure Tile (j p r i k : ℕ) : Prop extends First j p r where
  le : i ≤ last j 2 p ∧ k ≤ last j 2 r ∧ imp j r k ≤ imp j p i

/-- Entry `z` of the source `x` stands for `K`. -/
structure Src (j x z : ℕ) (K : ℝ) : Prop where
  out : |K * 𝟚87 / whole j - (kCell j x z - (𝟚54 / (tDiv j (x / 𝟚32) / 2) : ℕ))| ≤ tErr j (x / 𝟚32)

namespace Checked
variable (h : Checked j)
include h

theorem A_comm (p q a b : ℕ) : eA j p q a b = eA j q p b a := (env_valid h.valid).A_symm ..

theorem adj_comm (p q : ℕ) : eAdj j p q = eAdj j q p := (env_valid h.valid).adj_symm p q

theorem state_spec (hn : n < 3) (hp : p < eNq j) (ha : a < 8 * (last j n p + 1)) : eC j p (slot j n p a) = cval (state j n p a) ∧
    (slot j n p a < eChi j p ↔ 4096 ≤ state j n p a) := by
  have k := ((h.all p hp).1.2.1 n hn).1 a ha
  --> k : stateOk j p (state j n p a)
  unfold slot; generalize state j n p a = w at *
  --> w : ℕ;  k : stateOk j p w  ⊢ eC j p (zSlot w) = cval w ∧ (zSlot w < eChi j p ↔ 4096 ≤ w)
  unfold stateOk at k; unfold eC; split_ifs at k ⊢ with c
  --> c : zSlot w < eChi j p;  k : eCw j p (zSlot w) = w / 4096 * 4096 + w % 2 ∧ 4096 ≤ w
  --> ⊢ fix (eCw j p (zSlot w)) 51 = cval w ∧ (zSlot w < eChi j p ↔ 4096 ≤ w)
  · refine ⟨?_, iff_of_true c k.2⟩
    --> ⊢ fix (eCw j p (zSlot w)) 51 = cval w
    have e := k.1; generalize eCw j p _ = v at e ⊢; clear k
    --> v : ℕ;  e : v = w / 4096 * 4096 + w % 2  ⊢ fix v 51 = cval w
    rw [S.fix, cval, neg_one_pow_eq_pow_mod_two, show v / 2 = 2048 * (w / 4096) by omega, show v % 2 = w % 2 by omega, ← neg_one_pow_eq_pow_mod_two]
    --> ⊢ (-1) ^ w * ↑(2048 * (w / 4096)) / 2 ^ 51 = (-1) ^ w * ↑(w / 4096) / 1099511627776
    push_cast; /-> ⊢ (-1) ^ w * (2048 * ↑(w / 4096)) / 2 ^ 51 = (-1) ^ w * ↑(w / 4096) / 1099511627776 -/ ring
  --> c : ¬zSlot w < eChi j p;  k : w < 4096  ⊢ 0 = cval w ∧ (zSlot w < eChi j p ↔ 4096 ≤ w)
  · simp [cval, c, k, Nat.div_eq_of_lt k]

theorem sum_slots (hn : n < 3) (hp : p < eNq j) (f : ℕ → ℝ) (hf : ∀ b, ¬b < eChi j p → f b = 0) :
    ∑ a ∈ range (8 * (last j n p + 1)), f (slot j n p a) = ∑ b ∈ range (eChi j p), if n = 2 ∨ eSgn j (flip j p) p b % 2 = n then f b else 0 :=
  (sum_count ((h.all p hp).1.2.1 n hn).2 f hf).trans (by simp)

theorem sum_chunks (hp : p < eNq j) (f : ℕ → ℝ) (hf : ∀ b, ¬b < eChi j p → f b = 0) :
    ∑ b ∈ range (eChi j p), f b = ∑ i ∈ range (last j 2 p + 1), ∑ a ∈ range 8, f (slot j 2 p (8 * i + a)) := by
  simpa [sum_mul_range] using (h.sum_slots (n := 2) (by decide) hp f hf).symm

theorem c_spec (hp : p < eNq j) (hb : b < eChi j p) : eC j p b ≠ 0 := by
  obtain ⟨a, ha, e⟩ := exists_ne_zero_of_sum_ne_zero ((((h.all p hp).1.2.1 2 (by decide)).2 b hb).trans_ne (by simp))
  --> a : ℕ;  ha : a ∈ range (8 * (last j 2 p + 1));  e : (if zSlot (state j 2 p a) = b then 1 else 0) ≠ 0
  obtain rfl := (ite_ne_right_iff.1 e).1
  --> hb : zSlot (state j 2 p a) < eChi j p
  --> e : (if zSlot (state j 2 p a) = zSlot (state j 2 p a) then 1 else 0) ≠ 0
  --> ⊢ eC j p (zSlot (state j 2 p a)) ≠ 0
  obtain ⟨h1, h2⟩ := h.state_spec (by decide) hp (mem_range.1 ha)
  --> h1 : eC j p (slot j 2 p a) = cval (state j 2 p a)
  --> h2 : slot j 2 p a < eChi j p ↔ 4096 ≤ state j 2 p a
  have := Nat.div_pos (h2.1 hb) (by decide)
  --> this : 0 < state j 2 p a / 4096
  rw [h1]; /-> ⊢ cval (state j 2 p a) ≠ 0 -/ exact abs_pos.1 (by rw [abs_cval]; /-> ⊢ 0 < ↑(state j 2 p a / 4096) / 1099511627776 -/ positivity)

theorem move (hg : g < eNg j + 2) (hp : p < eNq j) (hi : i ≤ last j 2 p) : i ≤ last j 2 (eAct j g p) ∧ imp j (eAct j g p) i = imp j p i ∧
    ∀ a < 8, slot j 2 (eAct j g p) (8 * i + a) = slot j 2 p (8 * i + a) ∧
      (slot j 2 p (8 * i + a) < eChi j p → eSgn j g p (slot j 2 p (8 * i + a)) = sign j g p i) := by
  obtain ⟨-, h1, h2⟩ := (h.all p hp).1.2.2.1 g hg
  --> h1 : last j 2 (act j g p) = last j 2 p
  --> h2 : ∀ a < 8 * (last j 2 p + 1), state j 2 (act j g p) a = state j 2 p a ∧ imp j (act j g p) (a / 8) = imp j p (a / 8) ∧ (eChi j p ≤ zSlot (state j 2 p a) ∨ eSgn j g p (zSlot (state j 2 p a)) = sign j g p (a / 8))
  replace h2 (a) (ha : a < 8) := (unpair' i ha).1 ▸ h2 (8 * i + a) (by omega)
  --> h2 : ∀ a < 8, state j 2 (act j g p) (8 * i + a) = state j 2 p (8 * i + a) ∧ imp j (act j g p) i = imp j p i ∧ (eChi j p ≤ zSlot (state j 2 p (8 * i + a)) ∨ eSgn j g p (zSlot (state j 2 p (8 * i + a))) = sign j g p i)
  exact ⟨hi.trans h1.ge, (h2 0 (by decide)).2.1, fun a ha => ⟨congrArg _ (h2 a ha).1, fun c => (h2 a ha).2.2.resolve_left c.not_ge⟩⟩

theorem aVal_spec (hs : eAdj j p s = 1) (ht : t < 7 ∧ min (t / 2) 2 = n) (ha : a < 8 * (last j 2 p + 1)) (hg : g < 8 * (last j n s + 1)) (k : ℕ) :
    Fine (eA j p s (slot j 2 p a) (slot j n s g) * scale t (eC j p (slot j 2 p a)) (eC j s (slot j n s g)) / k) (aVal j t s p (state j 2 p a) g k) 1 := by
  obtain ⟨h1, h2⟩ := h.state_spec (by decide) (adj_lt hs).1 ha
  --> h1 : eC j p (slot j 2 p a) = cval (state j 2 p a)
  --> h2 : slot j 2 p a < eChi j p ↔ 4096 ≤ state j 2 p a
  obtain ⟨h3, h4⟩ := h.state_spec (by omega) (adj_lt hs).2 hg
  --> h3 : eC j s (slot j n s g) = cval (state j n s g)
  --> h4 : slot j n s g < eChi j s ↔ 4096 ≤ state j n s g
  have e (c : Prop) [Decidable c] (w : ℕ) : (if c then S.fix w 51 else 0) = S.fix (if c then w else 0) 51 := by split_ifs <;> simp [S.fix]
  simp only [aVal, ht.2, eA, hs, true_and, h1, h2, h3, h4, e]; /-> ⊢ Fine (fix (if 4096 ≤ state j 2 p a ∧ 4096 ≤ state j n s g then eAw j p s (slot j 2 p a) (slot j n s g) else 0) 51 * scale t (cval (state j 2 p a)) (cval (state j n s g)) / ↑k) (zEntry t (if 4096 ≤ state j 2 p a ∧ 4096 ≤ state j n s g then eAw j p s (zSlot (state j 2 p a)) (zSlot (state j n s g)) else 0) (state j 2 p a) (state j n s g) k) 1 -/ exact entry_spec ht.1 ..

theorem stored (hs : eAdj j p s = 1) (ht : (t < 7 ∧ min (t / 2) 2 = n) ∧ t % 2 = l) (ha : a < 8 * (last j 2 p + 1)) (c : fOk j t s p a (last j n s))
    (he : e ≠ 0 → bar j t < imp j p (a / 8)) :
    Stored j (fRow j t s p a) (last j n s) l e (fVal j t s p a) (fun g => fX j t s p a (slot j n s g)) (ell j p (a / 8)) := by
  obtain ⟨ht, rfl⟩ := ht
  --> ht : t < 7 ∧ min (t / 2) 2 = n
  --> ⊢ Stored j (fRow j t s p a) (last j n s) (t % 2) e (fVal j t s p a) … (ell j p (a / 8))
  unfold fOk fOk.x at c
  --> c : fGood j (fRow j t s p a) (last j n s) (2 * t) s p a ∧ (imp j p (a / 8) ≤ bar j t ∨ fGood j (fLow j (fRow j t s p a)) (last j n s) (2 * t + 1) s p a) ∧ fOne j (fRow j t s p a % 4294967296 + 28) 1 (4 * last j n s + 4) + 32768 ≤ ell j p (a / 8) * 33554432
  have x := fGood.spec (l := 0) c.1 (last_lt ..) two_pos
  --> x : Good j (fRow j t s p a) (last j n s) (t % 2) fun g => zField (fVal j t s p a g) 0
  refine ⟨x, fun k => (c.2.1.resolve_left (he k).not_ge).spec (last_lt ..) one_lt_two,
    .of (σ := 1) (e' := 0) (fun g hg => ?_) x.line.fits ?_ (by have := x.len.2; omega) (add_comm ..).le (le_trans (Nat.add_le_add_left (by decide) _) c.2.2)⟩
  --> g : ℕ;  hg : g < 8 * (last j n s + 1)  ⊢ Fine (fX j t s p a (slot j n s g)) (fVal j t s p a g) ↑1
  · rw [Nat.cast_one]; /-> ⊢ Fine (fX j t s p a (slot j n s g)) (fVal j t s p a g) 1 -/ exact h.aVal_spec hs ht ha hg _
  --> ⊢ ∑ k ∈ range (8 * (last j n s + 1)), |val 0 (fVal j t s p a k)| ≤ ↑(fOne j (fRow j t s p a % 4294967296 + 28) 1 (4 * last j n s + 4))
  · simp only [val_zero, fOne, x.scan]; /-> ⊢ ∑ x ∈ range (8 * (last j n s + 1)), |lv (zField (fVal j t s p a x) 0)| ≤ ↑(∑ i ∈ range (4 * last j n s + 4), zOne (F j (fRow j t s p a % 4294967296 + 28 + i))) -/ exact x.line.one

theorem fDot_spec (hp : eAdj j p s = 1) (hr : eAdj j r s = 1) (hi : i ≤ last j 2 p) (hk : k ≤ last j 2 r) (ha : a < 8) (hc : c < 8)
    (x : fOk j t s p (8 * i + a) (last j n s)) (y : fOk j u s r (8 * k + c) (last j n s))
    (ht : t < 7 ∧ t % 2 = 0 ∧ min (t + 1) 5 = u ∧ min (t / 2) 2 = n) (he : e ≠ 0 → fine j t (imp j p i) (imp j r k) ≠ 0) :
    Near (∑ b ∈ range (eChi j s), if n = 2 ∨ eSgn j (flip j s) s b % 2 = n then fX j t s p (8 * i + a) b * fX j u s r (8 * k + c) b else 0)
      (fDot j (fRow j t s p (8 * i + a)) (fRow j u s r (8 * k + c)) e) (zErr (ell j p i + ell j r k) e) := by
  have x := h.stored (l := 0) (e := e) hp (by omega) (by omega) x; have y := h.stored (l := 1) (e := e) hr (by omega) (by omega) y
  --> x : (e ≠ 0 → bar j t < imp j p ((8 * i + a) / 8)) → Stored j (fRow j t s p (8 * i + a)) (last j n s) 0 e (fVal j t s p (8 * i + a)) (fun g => fX j t s p (8 * i + a) (slot j n s g)) (ell j p ((8 * i + a) / 8))
  --> y : (e ≠ 0 → bar j u < imp j r ((8 * k + c) / 8)) → Stored j (fRow j u s r (8 * k + c)) (last j n s) 1 e (fVal j u s r (8 * k + c)) (fun g => fX j u s r (8 * k + c) (slot j n s g)) (ell j r ((8 * k + c) / 8))
  simp only [unpair' i ha, unpair' k hc] at x y; simp only [fine, ite_ne_right_iff, ht] at he
  --> x : (e ≠ 0 → bar j t < imp j p i) → Stored j (fRow j t s p (8 * i + a)) (last j n s) 0 e (fVal j t s p (8 * i + a)) … (ell j p i)
  --> y : (e ≠ 0 → bar j u < imp j r k) → Stored j (fRow j u s r (8 * k + c)) (last j n s) 1 e (fVal j u s r (8 * k + c)) … (ell j r k)
  --> he : e ≠ 0 → (bar j t < imp j p i ∧ bar j u < imp j r k ∧ needs j (t / 2) (imp j r k / 256) ≤ imp j p i) ∧ 1 ≠ 0
  rw [← h.sum_slots (by omega) (adj_lt hp).2 _ fun b hb => by simp [fX, eA, hb]]
  --> ⊢ Near (∑ a_1 ∈ range (8 * (last j n s + 1)), fX j t s p (8 * i + a) (slot j n s a_1) * fX j u s r (8 * k + c) (slot j n s a_1)) … (zErr (ell j p i + ell j r k) e)
  exact (x (he · |>.1.1)).dot (y (he · |>.1.2.1))

theorem rows (hs : eAdj j p s = 1) (ha : a < 8 * (last j 2 p + 1)) : fOk j 4 s p a (last j 2 s) ∧ fOk j 5 s p a (last j 2 s) :=
  ((h.all p (adj_lt hs).1).2 s (adj_lt hs).2).2.2.resolve_left (· hs) a ha

theorem zRay_eq (ha : a < eChi j p) (hc : c < eChi j r) : zRay j p r a c = (env j).Q p r a c * 𝟚450 := by
  have e (w e : ℕ) : S.fix w e = zReal w / 2 ^ e := by
    rw [S.fix, neg_one_pow_eq_pow_mod_two]; /-> ⊢ (-1) ^ (w % 2) * ↑(w / 2) / 2 ^ e = zReal w / 2 ^ e -/ obtain c | c := Nat.mod_two_eq_zero_or_one w <;> simp [zReal, c]
  have k (p s : ℕ) := Nat.le_one_iff_eq_zero_or_eq_one.1 (eAdj_le j p s)
  --> k : ∀ (p s : ℕ), eAdj j p s = 0 ∨ eAdj j p s = 1
  unfold zRay; extract_lets t
  --> t : ℕ → ℝ
  --> ⊢ (∑ q ∈ range (eNq j), t q * ∑ s ∈ range (zBoth j p r q * eNq j), if zBoth j p r s = 1 then zReal (zWord j 0 s p r q) * zReal (zWord j 1 s p r q) * t s else 0) * zReal (eScale j) = …
  have ht (s) : (env j).T p r s a c = t s / 𝟚153 := by
    obtain x | x := k p s <;> obtain y | y := k r s <;> simp only [Env.T, h.A_comm s] <;> simp [t, zBoth, eA, eC, x, y, ha, hc, sum_div]
    --> x : eAdj j p s = 1;  y : eAdj j r s = 1
    --> ⊢ (∑ x ∈ range (eChi j s), if x < eChi j s then if x < eChi j s then if x < eChi j s then fix (eAw j p s a x) 51 * fix (eCw j s x) 51 * fix (eAw j r s c x) 51 else 0 else 0 else 0) = ∑ i ∈ range (eChi j s), zReal (eAw j p s a i) * zReal (eCw j s i) * zReal (eAw j r s c i) / …
    exact sum_congr rfl fun g hg => by simp only [if_pos (mem_range.1 hg), e]; /-> g : ℕ;  hg : g ∈ range (eChi j s)  ⊢ zReal (eAw j p s a g) / 2 ^ 51 * (zReal (eCw j s g) / 2 ^ 51) * (zReal (eAw j r s c g) / 2 ^ 51) = zReal (eAw j p s a g) * zReal (eCw j s g) * zReal (eAw j r s c g) / … -/ ring
  clear_value t
  simp only [Env.Q, Env.K, ht, sum_mul, mul_sum]; refine sum_congr rfl fun q _ => ?_
  --> q : ℕ;  x✝ : q ∈ range (eNq j)
  --> ⊢ ∑ i ∈ range (zBoth j p r q * eNq j), (t q * if zBoth j p r i = 1 then zReal (zWord j 0 i p r q) * zReal (zWord j 1 i p r q) * t i else 0) * zReal (eScale j) = ∑ i ∈ range (eNq j), t q / 11417981541647679048466287755595961091061972992 * (eW j i p r q * (t i / 11417981541647679048466287755595961091061972992)) * …
  obtain x | x := k p q <;> obtain y | y := k r q <;> simp [zBoth, eW, x, y, ← h.adj_comm p, ← h.adj_comm r]
  --> x : eAdj j p q = 1;  y : eAdj j r q = 1
  --> ⊢ (∑ x ∈ range (eNq j), if eAdj j p x = 1 ∧ eAdj j r x = 1 then t q * (zReal (zWord j 0 x p r q) * zReal (zWord j 1 x p r q) * t x) * zReal (eScale j) else 0) = ∑ x ∈ range (eNq j), if eAdj j p x = 1 ∧ eAdj j r x = 1 then … * (fix (eScale j) 48 * (eFace j 0 x p r q * eFace j 1 x p r q) * (t x / …)) * … else 0
  exact sum_congr rfl fun s _ => if_congr .rfl (by simp only [eFace, e, zWord]; ring) rfl

theorem linked (hp : p < eNq j) (hr : r < eNq j) : First j (eAct j (link j p r) p) (eAct j (link j p r) r) :=
  have g := (env_aut h.valid (link j p r)).lt
  ⟨h, ⟨g p hp, g r hr⟩, ((h.all _ (g p hp)).2 _ (g r hr)).2.1.resolve_left (· ((h.all p hp).2 r hr).1)⟩

end Checked

local notation "𝐦" => groups j p r
local notation "𝐰" => wAt j (wRow j p r + y)
local notation "𝐛" => tId j p r i k
local notation "𝐞" => level j (imp j p i) (imp j r k)
local notation "𝐱" => tAt j 𝐛 + (8 * a + c) * 4294967297
local notation "𝐝" => kErr j p r i k 𝐞 (tMax j 𝐛)
local notation "𝐚" => slot j 2 p (8 * i + a)
local notation "𝐜" => slot j 2 r (8 * k + c)

namespace First
variable (h : First j p r)
include h

theorem short : 𝐦 < 32 := by have := h.first.1; unfold deep at this; /-> this : 𝐦 < zHint j 0 1 % 33 -/ omega

theorem com_adj (hy : y < 8 * 𝐦 + 8) : (eAdj j p (com j p r y) = 1 ↔ com j p r y < eNq j) ∧ (eAdj j r (com j p r y) = 1 ↔ com j p r y < eNq j) := by
  have k (c : com j p r y < eNq j) : zBoth j p r (com j p r y) = 1 :=
    (mul_le_one' (eAdj_le ..) (eAdj_le ..)).antisymm ((if_pos rfl).ge.trans (term_le (h.first.2.1 _ c).1.le hy :))
  exact ⟨⟨(adj_lt · |>.2), (k · |> mul_eq_one.1 |>.1)⟩, (adj_lt · |>.2), (k · |> mul_eq_one.1 |>.2)⟩

theorem alike (c : zAlike j (com j p r y) s = 1) (hy : y < 8 * 𝐦 + 8) (hs : eAdj j p s = 1 ∧ eAdj j r s = 1) (q : ℕ) :
    eW j (com j p r y) p r q = eW j s p r q ∧ eW j q p r (com j p r y) = eW j q p r s := by
  simp only [eW, eFace, h.adj_comm s, h.adj_comm (com ..), h.com_adj hy, Nat.one_ne_zero.ite_eq_left_iff.1 c, hs, true_and]

theorem class_sum (f : ℕ → ℝ) (hf : ∀ s t, (∀ q, eW j s p r q = eW j t p r q ∧ eW j q p r s = eW j q p r t) → f s = f t) :
    ∑ n ∈ range (4 * 𝐦 + 4), f (com j p r (2 * n)) * tX j p r i k a c n =
      (∑ s ∈ range (eNq j), f s * (env j).T p r s 𝐚 𝐜) * (𝟚55 / (unit j 4 p i * unit j 5 r k)) := by
  have z {s} (hs : ¬(eAdj j p s = 1 ∧ eAdj j r s = 1)) (a c) : (env j).T p r s a c = 0 := by
    obtain hs | hs := not_and_or.1 hs <;> simp [Env.T, eA, h.adj_comm s, hs]
  have e := (sum_count (fun s hs => (h.first.2.1 s hs).1) (fun s => f s * (env j).T p r s 𝐚 𝐜)
    fun s hs => by rw [z (hs <| adj_lt ·.1 |>.2), mul_zero]).trans (sum_congr (g := fun s => f s * (env j).T p r s 𝐚 𝐜) rfl fun s _ => by
      --> s : ℕ;  x✝ : s ∈ range (side j)
      --> ⊢ ↑(zBoth j p r s) * (f s * (env j).T p r s 𝐚 𝐜) = f s * (env j).T p r s 𝐚 𝐜
      by_cases hs : eAdj j p s = 1 ∧ eAdj j r s = 1 <;> [simp [zBoth, hs]; simp [z hs]])
  --> e : ∑ a_1 ∈ range (8 * 𝐦 + 8), f (com j p r a_1) * (env j).T p r (com j p r a_1) 𝐚 𝐜 = ∑ s ∈ range (side j), f s * (env j).T p r s 𝐚 𝐜
  rw [← side, ← e, show 8 * 𝐦 + 8 = 2 * (4 * 𝐦 + 4) by omega, sum_mul_range, sum_mul]
  --> ⊢ … = ∑ i_1 ∈ range (4 * 𝐦 + 4), (∑ k_1 ∈ range 2, f (com j p r (2 * i_1 + k_1)) * (env j).T p r (com j p r (2 * i_1 + k_1)) 𝐚 𝐜) * …
  refine sum_congr rfl fun n hn => ?_
  --> n : ℕ;  hn : n ∈ range (4 * 𝐦 + 4)
  --> ⊢ … = (∑ k_1 ∈ range 2, f (com j p r (2 * n + k_1)) * (env j).T p r (com j p r (2 * n + k_1)) 𝐚 𝐜) * …
  have e (l) (hl : l < 2) (a c) : (f (com j p r (2 * n)) - f (com j p r (2 * n + l))) * (env j).T p r (com j p r (2 * n + l)) a c = 0 := by
    have hy : 2 * n + l < 8 * 𝐦 + 8 := by rw [mem_range] at hn; /-> hn : n < 4 * 𝐦 + 4 -/ omega
    refine mul_eq_zero.2 (or_iff_not_imp_right.2 fun c => sub_eq_zero.2 ?_)
    --> e : ∑ a ∈ range (8 * 𝐦 + 8), f (com j p r a) * (env j).T p r (com j p r a) (slot j 2 p (8 * i + a✝)) (slot j 2 r (8 * k + c✝¹)) = ∑ s ∈ range (side j), f s * (env j).T p r s (slot j 2 p (8 * i + a✝)) (slot j 2 r (8 * k + c✝¹))
    --> c : ¬(env j).T p r (com j p r (2 * n + l)) a c✝ = 0
    --> ⊢ f (com j p r (2 * n)) = f (com j p r (2 * n + l))
    have hs := of_not_not (mt (z · ..) c)
    --> hs : eAdj j p (com j p r (2 * n + l)) = 1 ∧ eAdj j r (com j p r (2 * n + l)) = 1
    exact hf _ _ (h.alike ((unpair' n hl).1 ▸ (h.first.2.2.1 _ hy).1.resolve_left (adj_lt hs.1).2.not_ge :) (by omega) hs)
  simp only [sum_range_succ, sum_range_zero, add_zero, tX, tY]
  --> ⊢ f (com j p r (2 * n)) * ((env j).T p r (com j p r (2 * n)) 𝐚 𝐜 * … + (env j).T p r (com j p r (2 * n + 1)) 𝐚 𝐜 * (36028797018963968 / (↑(unit j 4 p i) * ↑(unit j 5 r k)))) = (0 + f (com j p r (2 * n)) * (env j).T p r (com j p r (2 * n)) 𝐚 𝐜 + f (com j p r (2 * n + 1)) * (env j).T p r (com j p r (2 * n + 1)) 𝐚 𝐜) * (36028797018963968 / (↑(unit j 4 p i) * ↑(unit j 5 r k)))
  linear_combination (𝟚55 / (unit j 4 p i * unit j 5 r k) : ℝ) * e 1 one_lt_two 𝐚 𝐜

theorem wt_sum (y : ℕ) : ∑ n ∈ range (4 * 𝐦 + 4), wX j p r y n * tX j p r i k a c n =
    (-1) ^ y * (env j).K (com j p r (2 * (y / 2))) p r 𝐚 𝐜 * 𝟚91 / kUnit j p r i k := by
  refine (h.class_sum (fun s => (-1) ^ y * eW j s p r _ * 𝟚36 / wUnit j p r) fun s t e => by rw [(e _).1]).trans ?_
  --> ⊢ (∑ s ∈ range (eNq j), (-1) ^ y * eW j s p r (com j p r (2 * (y / 2))) * 68719476736 / ↑(wUnit j p r) * (env j).T p r s 𝐚 𝐜) * (36028797018963968 / (↑(unit j 4 p i) * ↑(unit j 5 r k))) = …
  simp only [Env.K, mul_sum, sum_mul, sum_div, kUnit]; /-> ⊢ ∑ i_1 ∈ range (eNq j), (-1) ^ y * eW j i_1 p r (com j p r (2 * (y / 2))) * 68719476736 / ↑(wUnit j p r) * (env j).T p r i_1 𝐚 𝐜 * … = ∑ i_1 ∈ range (eNq j), (-1) ^ y * (eW j i_1 p r (com j p r (2 * (y / 2))) * (env j).T p r i_1 𝐚 𝐜) * 2475880078570760549798248448 / ↑(wUnit j p r * (unit j 4 p i * unit j 5 r k)) -/ exact sum_congr rfl fun _ _ => by push_cast; /-> x✝ : x✝¹ ∈ range (eNq j)  ⊢ (-1) ^ y * eW j x✝¹ p r (com j p r (2 * (y / 2))) * 68719476736 / ↑(wUnit j p r) * (env j).T p r x✝¹ 𝐚 𝐜 * … = (-1) ^ y * (eW j x✝¹ p r (com j p r (2 * (y / 2))) * (env j).T p r x✝¹ 𝐚 𝐜) * 2475880078570760549798248448 / (↑(wUnit j p r) * (↑(unit j 4 p i) * ↑(unit j 5 r k))) -/ ring

theorem wVec (hy : y < 8 * 𝐦 + 8) : Line 0 (2 * 𝐦 + 2) (4 * 𝐦 + 4) (fun n => W j (𝐰 % 𝟚32 + 14 + n)) (fun n => zField (wFull j (2 * (𝐰 % 𝟚32) + n)) 0) ∧
    ∀ e, Approx (4 * 𝐦 + 4) (wX j p r y) (fun n => val e (wFull j (2 * (𝐰 % 𝟚32) + n))) (zEps e + 1) 1073725440 := by
  obtain ⟨-, h1, h2, -, -, h3⟩ := h.first.2.2.1 y hy
  --> h1 : zIs (wOwn j (wRow j p r + y)) y p r 0 0 0 = 1
  --> h2 : 𝐰 % 4294967296 = (wRow j p r + y) * (2 * deep j)
  --> h3 : ∑ i ∈ range (2 * 𝐦 + 2), zOne (W j (𝐰 % 4294967296 + 14 + i)) + 32768 ≤ 1073741824
  suffices L : Line .. by
    --> L : Line ?m.185 ?m.186 ?m.187 ?m.188 ?m.189
    refine ⟨L, fun e => .of (σ := 2) (e' := 0) (S := 1073709056) (fun n hn => ?_) L.fits ?_ (by have := h.short; omega) (by omega) le_rfl⟩
    --> L : Line 0 (2 * 𝐦 + 2) (4 * 𝐦 + 4) (fun n => W j (𝐰 % 4294967296 + 14 + n)) fun n => zField (wFull j (2 * (𝐰 % 4294967296) + n)) 0
    --> e n : ℕ;  hn : n < 4 * 𝐦 + 4  ⊢ Fine (wX j p r y n) (wFull j (2 * (𝐰 % 4294967296) + n)) ↑2
    · have := h.first.1
      --> this : 𝐦 < deep j
      simp only [h2, show ∀ y, 2 * (y * (2 * deep j)) = y * (4 * deep j) by intro; ring, wFull, unpair _ (show n < 4 * deep j by omega), is_spec h1, wVal, wX, eW,
        h.adj_comm (com ..), h.com_adj (y := 2 * n) (by omega), h.com_adj (y := 2 * (y / 2)) (by omega), ← and_assoc (c := _ ∧ _), side]
      by_cases c : com j p r (2 * n) < eNq j ∧ com j p r (2 * (y / 2)) < eNq j
      --> c : com j p r (2 * n) < eNq j ∧ com j p r (2 * (y / 2)) < eNq j  ⊢ (long)
      · simp only [c, and_self, if_true, eFace, zWord]; exact face_spec _ _ h.small (mod_cast wUnit_ge ..) y
      --> c : ¬(com j p r (2 * n) < eNq j ∧ com j p r (2 * (y / 2)) < eNq j)  ⊢ (long)
      · rw [if_neg (by tauto), if_neg c]; /-> ⊢ Fine ((-1) ^ y * 0 * 68719476736 / ↑(wUnit j p r)) 9007199254740992 ↑2 -/ exact ⟨by simp⟩
    --> L : Line 0 (2 * 𝐦 + 2) (4 * 𝐦 + 4) (fun n => W j (𝐰 % 4294967296 + 14 + n)) fun n => zField (wFull j (2 * (𝐰 % 4294967296) + n)) 0
    --> e : ℕ  ⊢ ∑ k ∈ range (4 * 𝐦 + 4), |val 0 (wFull j (2 * (𝐰 % 4294967296) + k))| ≤ ↑1073709056
    · simp only [val_zero]; /-> ⊢ ∑ x ∈ range (4 * 𝐦 + 4), |lv (zField (wFull j (2 * (𝐰 % 4294967296) + x)) 0)| ≤ ↑1073709056 -/ exact L.one.trans (Nat.cast_le.2 (Nat.le_sub_of_add_le h3))
  refine .of (by omega) (fun n _ => ?_) (.inl ((le_of_add_le_left h3).trans (by decide)))
  --> n : ℕ;  x✝ : n < 2 * 𝐦 + 2
  --> ⊢ W j (𝐰 % 4294967296 + 14 + n) = zField (wFull j (2 * (𝐰 % 4294967296) + (2 * n + 0))) 0 + zField (wFull j (2 * (𝐰 % 4294967296) + (2 * n + (1 - 0)))) 0 * 17179869184
  rw [W, add_right_comm _ 14, Nat.add_sub_cancel, mul_add, add_assoc, add_zero]

end First

namespace Tile
variable (h : Tile j p r i k)
include h

theorem ok : tileOk j p r i k (tAt j 𝐛) 𝐦 𝐞 :=
  (h.first.2.2.2 k (Nat.lt_succ_of_le h.le.2.1) i (Nat.lt_succ_of_le h.le.1)).resolve_left h.le.2.2.not_gt

theorem info : tLen j 𝐛 = 𝐦 * 2 + 𝐞 / 2 ∧ tDiv j 𝐛 = whole j / kUnit j p r i k * 2 + 𝐞 / 2 ∧ tErr j 𝐛 = 𝐝 / (whole j / kUnit j p r i k) + 2 := by
  have h1 := h.ok.2.2.2 0 (by positivity); have h2 := is_spec (h.first.2.2.1 0 (by omega)).2.1
  --> h1 : pageOk j (tOwn j (tAt j 𝐛 % 4294967296 / 128 + 7 + 0)) 𝐞 i k (wRow j p r + 0 * if 𝐞 < 2 then 8 else 4)
  --> h2 : zGet (wOwn j (wRow j p r + 0)) 1 = 0 ∧ zGet (wOwn j (wRow j p r + 0)) 1024 = p ∧ zGet (wOwn j (wRow j p r + 0)) 1048576 = r ∧ zGet (wOwn j (wRow j p r + 0)) 1073741824 = 0 ∧ zGet (wOwn j (wRow j p r + 0)) 1099511627776 = 0 ∧ zGet (wOwn j (wRow j p r + 0)) 1125899906842624 = 0
  simp only [pageOk, zero_mul, add_zero] at h1 h2
  --> h1 : zGet (tOwn j (tAt j 𝐛 % 4294967296 / 128 + 7)) 1 = 𝐞 ∧ zGet (tOwn j (tAt j 𝐛 % 4294967296 / 128 + 7)) 1024 = i ∧ zGet (tOwn j (tAt j 𝐛 % 4294967296 / 128 + 7)) 1048576 = k ∧ tOwn j (tAt j 𝐛 % 4294967296 / 128 + 7) / 1073741824 = wRow j p r
  --> h2 : zGet (wOwn j (wRow j p r)) 1 = 0 ∧ zGet (wOwn j (wRow j p r)) 1024 = p ∧ zGet (wOwn j (wRow j p r)) 1048576 = r ∧ zGet (wOwn j (wRow j p r)) 1073741824 = 0 ∧ zGet (wOwn j (wRow j p r)) 1099511627776 = 0 ∧ zGet (wOwn j (wRow j p r)) 1125899906842624 = 0
  simp only [tLen, tDiv, tErr, tInfo, h1, h2, Nat.reduceEqDiff, ↓reduceIte, and_self]

section
variable (ha : a < 8) (hc : c < 8)
include ha hc

theorem addr : 𝐱 % 𝟚32 = tAt j 𝐛 % 𝟚32 + (8 * a + c) ∧ 𝐱 / 𝟚32 = 64 * 𝐛 + (8 * a + c) := by have := h.ok.1; /-> this : tAt j 𝐛 % 128 = 0 ∧ tAt j 𝐛 % 4294967296 + 32768 < 4294967296 ∧ tAt j 𝐛 / 4294967296 = 64 * 𝐛 -/ omega

theorem scan (S : ℕ → ℕ) : scanM (T j) S (𝐱 % 𝟚32 + 896) 64 (2 * 𝐦 + 2) = ∑ n ∈ range (2 * 𝐦 + 2), S (T j (𝐱 % 𝟚32 + 896 + 64 * n)) :=
  scan_eq (by rw [(h.addr ha hc).1]; have := h.ok.1.2.1; have := h.short; /-> this✝ : tAt j 𝐛 % 4294967296 + 32768 < 4294967296;  this : 𝐦 < 32  ⊢ tAt j 𝐛 % 4294967296 + (8 * a + c) + 896 < 4294967296 ∧ 64 < 128 ∧ 2 * 𝐦 + 2 < 4294967296 -/ omega)

theorem scan_le : tScan j 𝐱 𝐦 (𝐞 / 2) + 𝟚15 ≤ tMax j 𝐛 := by
  have K (f : ℕ → ℕ) (z : ℕ) : f z ≤ max (max (f (4 * (z / 4))) (f (4 * (z / 4) + 1))) (max (f (4 * (z / 4) + 2)) (f (4 * (z / 4) + 3))) := by
    conv_lhs => rw [← Nat.div_add_mod z 4]
    --> ⊢ f (4 * (z / 4) + z % 4) ≤ …
    have := Nat.mod_lt z four_pos; /-> this : z % 4 < 4 -/ interval_cases z % 4 <;> simp
  unfold tMax; extract_lets x w f1 f4 f16
  --> x w : ℕ;  f1 f4 f16 : ℕ → ℕ  ⊢ … ≤ max (max (f16 0) (f16 1)) (max (f16 2) (f16 3)) + 32768
  have := (K f1 (8 * a + c)).trans ((K f4 _).trans (K f16 _))
  --> this : f1 (8 * a + c) ≤ max (max (f16 (4 * ((8 * a + c) / 4 / 4 / 4))) (f16 (4 * ((8 * a + c) / 4 / 4 / 4) + 1))) (max (f16 (4 * ((8 * a + c) / 4 / 4 / 4) + 2)) (f16 (4 * ((8 * a + c) / 4 / 4 / 4) + 3)))
  simp only [show (8 * a + c) / 4 / 4 / 4 = 0 by omega, f1, w, h.info.1, unpair _ (level_lt ..), mul_zero, zero_add] at this
  --> this : tScan j (x + (8 * a + c) * 4294967297) 𝐦 (𝐞 / 2) ≤ max (max (f16 0) (f16 1)) (max (f16 2) (f16 3))
  exact Nat.add_le_add_right this _

theorem word (hn : n / 2 < (𝐦 + 1) * (𝐞 / 2 + 1)) : T j (𝐱 % 𝟚32 + 896 + 64 * n) =
    if 𝐞 < 2 then zField (tVal j p r i k a c (2 * n + 1)) 0 + zField (tVal j p r i k a c (2 * n)) 0 * 𝟚34
    else if 0 < tVal j p r i k a c n ∧ tVal j p r i k a c n ≤ 𝟚54 then tVal j p r i k a c n else 𝟚63 + 𝟚63 := by
  have h1 := h.ok.2.2.2 _ hn; have h2 := h.ok.1.1
  --> h1 : pageOk j (tOwn j (tAt j 𝐛 % 4294967296 / 128 + 7 + n / 2)) 𝐞 i k (wRow j p r + n / 2 * if 𝐞 < 2 then 8 else 4)
  --> h2 : tAt j 𝐛 % 128 = 0
  rw [(h.addr ha hc).1]; generalize tAt j _ = x at *; generalize e : x % 𝟚32 + _ + 896 + _ = z
  --> x : ℕ
  --> h1 : pageOk j (tOwn j (x % 4294967296 / 128 + 7 + n / 2)) 𝐞 i k (wRow j p r + n / 2 * if 𝐞 < 2 then 8 else 4)
  --> h2 : x % 128 = 0;  z : ℕ;  e : x % 4294967296 + (8 * a + c) + 896 + 64 * n = z
  --> ⊢ T j z = if 𝐞 < 2 then zField (tVal j p r i k a c (2 * n + 1)) 0 + zField (tVal j p r i k a c (2 * n)) 0 * 17179869184 else if 0 < tVal j p r i k a c n ∧ tVal j p r i k a c n ≤ 18014398509481984 then tVal j p r i k a c n else 9223372036854775808 + 9223372036854775808
  have e : z / 128 = x % 𝟚32 / 128 + 7 + n / 2 ∧ z / 8 % 8 = a ∧ z % 8 = c ∧ z / 64 % 2 = n % 2 := by omega
  unfold pageOk at h1
  --> h1 : zGet … 1 = 𝐞 ∧ zGet (tOwn j (x % 4294967296 / 128 + 7 + n / 2)) 1024 = i ∧ zGet (tOwn j (x % 4294967296 / 128 + 7 + n / 2)) 1048576 = k ∧ tOwn j (x % 4294967296 / 128 + 7 + n / 2) / 1073741824 = wRow j p r + n / 2 * if 𝐞 < 2 then 8 else 4
  by_cases l : 𝐞 < 2 <;> simp only [T, tVal_def, e, h1, l, ↓reduceIte] <;>
    simp only [add_assoc, mul_add_one, show n / 2 * 4 + n % 2 * 2 = 2 * n ∧ n / 2 * 8 + n % 2 * 4 = 2 * (2 * n) by omega]

theorem line (l : 𝐞 / 2 = 0) : Line 1 (2 * 𝐦 + 2) (4 * 𝐦 + 4) (fun n => T j (𝐱 % 𝟚32 + 896 + 64 * n)) fun n => zField (tVal j p r i k a c n) 0 := by
  have := (le_of_add_le_left (h.scan_le ha hc)).trans h.ok.2.2.1.le
  --> this : tScan j (tAt j 𝐛 + (8 * a + c) * 4294967297) 𝐦 (𝐞 / 2) ≤ 68719476736
  rw [tScan, if_pos l, tOne, h.scan ha hc] at this
  --> this : ∑ n ∈ range (2 * 𝐦 + 2), zOne (T j (… % 4294967296 + 896 + 64 * n)) ≤ 68719476736
  exact .of (by clear this; omega) (fun n hn => by clear this; rw [h.word ha hc (by rw [l]; omega), if_pos (by omega), Nat.sub_self, add_zero]) (.inl (this.trans (by decide)))

theorem tTerm_spec (hy : y < 8 * 𝐦 + 8) :
    Near (tY j p r i k a c y * 𝟚29) (tTerm j (wRow j p r + y) (8 * i + a) (8 * k + c) 𝐞) (zErr (ell j p i + ell j r k) 𝐞) := by
  obtain ⟨h1, h2⟩ := h.com_adj hy; obtain ⟨hi, hk, -⟩ := h.le
  --> h1 : eAdj j p (com j p r y) = 1 ↔ com j p r y < eNq j
  --> h2 : eAdj j r (com j p r y) = 1 ↔ com j p r y < eNq j;  hi : i ≤ last j 2 p;  hk : k ≤ last j 2 r
  by_cases s : com j p r y < eNq j <;> simp only [tTerm, tLeft, tRight, tRow, is_spec (h.first.2.2.1 y hy).2.1, side, s, ↓reduceIte, Nat.reduceEqDiff]
  swap; /-> s : ¬com j p r y < eNq j  ⊢ Near (tY j p r i k a c y * 536870912) 18014398509481984 (zErr (ell j p i + ell j r k) 𝐞) -/ exact ⟨by simp [tY, Env.T, eA, h1, s]⟩
  --> s : com j p r y < eNq j
  --> ⊢ Near (tY j p r i k a c y * 536870912) (if fFirst j 4 (com j p r y) p = 0 then 18014398509481984 else fDot j (zNext (fFirst j 4 (com j p r y) p) (8 * i + a)) (zNext (fFirst j 5 (com j p r y) r) (8 * k + c)) 𝐞) (zErr (ell j p i + ell j r k) 𝐞)
  rw [if_neg (by unfold fFirst; /-> ⊢ ¬cum j ((com j p r y * side j + p) * 14 + 2 * 4) + last j (min (4 / 2) 2) (com j p r y) * 288230376151711744 + 4 = 0 -/ exact Nat.succ_ne_zero _)]
  --> ⊢ Near (tY j p r i k a c y * 536870912) (fDot j … … 𝐞) (zErr (ell j p i + ell j r k) 𝐞)
  have := h.fDot_spec (e := 𝐞) (h1.2 s) (h2.2 s) hi hk ha hc (h.rows (h1.2 s) (by omega)).1 (h.rows (h2.2 s) (by omega)).2 (by decide) left_ne_zero_of_mul
  --> this : Near (∑ b ∈ range (eChi j (com j p r y)), if 2 = 2 ∨ eSgn j (flip j (com j p r y)) (com j p r y) b % 2 = 2 then fX j 4 (com j p r y) p (8 * i + a) b * fX j 5 (com j p r y) r (8 * k + c) b else 0) (fDot j (fRow j 4 (com j p r y) p (8 * i + a)) (fRow j 5 (com j p r y) r (8 * k + c)) 𝐞) (zErr (ell j p i + ell j r k) 𝐞)
  unfold fRow at this; refine this.congr ?_
  --> this : Near … (fDot j (zNext (fFirst j 4 (com j p r y) p) (8 * i + a)) (zNext (fFirst j 5 (com j p r y) r) (8 * k + c)) 𝐞) (zErr (ell j p i + ell j r k) 𝐞)
  --> ⊢ (∑ b ∈ range (eChi j (com j p r y)), if 2 = 2 ∨ eSgn j (flip j (com j p r y)) (com j p r y) b % 2 = 2 then fX j 4 (com j p r y) p (8 * i + a) b * fX j 5 (com j p r y) r (8 * k + c) b else 0) = tY j p r i k a c y * 536870912
  simp only [tY, Env.T, sum_mul, h.A_comm (com ..)]
  --> ⊢ (∑ x ∈ range (eChi j (com j p r y)), if True ∨ eSgn j (flip j (com j p r y)) (com j p r y) x % 2 = 2 then fX j 4 (com j p r y) p (8 * i + a) x * fX j 5 (com j p r y) r (8 * k + c) x else 0) = ∑ i_1 ∈ range (eChi j (com j p r y)), eA j p (com j p r y) 𝐚 i_1 * eC j (com j p r y) i_1 * eA j r (com j p r y) 𝐜 i_1 * (36028797018963968 / (↑(unit j 4 p i) * ↑(unit j 5 r k))) * 536870912
  exact sum_congr rfl fun g _ => by simp [fX, scale, unpair' i ha, unpair' k hc]; /-> g : ℕ;  x✝ : g ∈ range (eChi j (com j p r y))  ⊢ eA j p (com j p r y) 𝐚 g * 68719476736 / ↑(unit j 4 p i) * (eA j r (com j p r y) 𝐜 g * (eC j (com j p r y) g * 281474976710656) / ↑(unit j 5 r k)) = eA j p (com j p r y) 𝐚 g * eC j (com j p r y) g * eA j r (com j p r y) 𝐜 g * … * 536870912 -/ ring

theorem tVec (hl : tScan j 𝐱 𝐦 (𝐞 / 2) + 𝟚15 ≤ l) : (∀ n < 4 * 𝐦 + 4, Fits (tVal j p r i k a c n)) ∧
    Approx (4 * 𝐦 + 4) (tX j p r i k a c) (fun n => val (𝐞 / 2) (tVal j p r i k a c n)) (2 * zErr (ell j p i + ell j r k) 𝐞 + zEps (𝐞 / 2)) l := by
  suffices H : (∀ n < 4 * 𝐦 + 4, Fits (tVal j p r i k a c n)) ∧ ∑ n ∈ range (4 * 𝐦 + 4), |val (𝐞 / 2) (tVal j p r i k a c n)| ≤ tScan j 𝐱 𝐦 (𝐞 / 2) by
    --> H : (∀ n < 4 * 𝐦 + 4, Fits (tVal j p r i k a c n)) ∧ ∑ n ∈ range (4 * 𝐦 + 4), |val (𝐞 / 2) (tVal j p r i k a c n)| ≤ ↑(tScan j (tAt j 𝐛 + (8 * a + c) * 4294967297) 𝐦 (𝐞 / 2))
    refine ⟨H.1, .of (fun n hn => ⟨fun c => ?_⟩) H.1 H.2 ?_ (Nat.le_succ _) (le_trans (Nat.add_le_add_left (by decide) _) hl)⟩ <;> clear hl H
    --> hc : c✝ < 8;  n : ℕ;  hn : n < 4 * 𝐦 + 4;  c : 0 < tVal j p r i k a c✝ n
    --> ⊢ |tX j p r i k a c✝ n * 33554432 - (↑(tVal j p r i k a c✝ n) - 9007199254740992)| ≤ ↑(2 * zErr (ell j p i + ell j r k) 𝐞)
    · rw [tVal_def] at c ⊢; rw [Nat.cast_sub (Nat.lt_of_sub_pos c).le, tX, abs_le]; clear c; push_cast
      --> c : ℕ;  hc : c < 8  ⊢ (long)
      constructor <;> linarith only [abs_le.1 (h.tTerm_spec ha hc (y := 2 * n) (by omega)).1, abs_le.1 (h.tTerm_spec ha hc (y := 2 * n + 1) (by omega)).1]
    --> ⊢ (4 * 𝐦 + 4) * (2 * zErr (ell j p i + ell j r k) 𝐞 + 33554432) ≤ 549755813888
    · refine (Nat.mul_le_mul (n₂ := 128) (m₂ := 𝟚32) (by have := h.short; omega) ?_)
      --> ⊢ 2 * zErr (ell j p i + ell j r k) 𝐞 + 33554432 ≤ 4294967296
      unfold zErr zEps ell; /-> ⊢ 2 * ((if 𝐞 = 0 then 16777217 else 1) * (zHint j 2 ((side j + p) * wide j + i) % 128 * 4 + zHint j 2 ((side j + r) * wide j + k) % 128 * 4) / 16 + 19) + 33554432 ≤ 4294967296 -/ split_ifs <;> omega
  have s := (le_of_add_le_left (h.scan_le ha hc)).trans h.ok.2.2.1.le
  --> s : tScan j (tAt j 𝐛 + (8 * a + c) * 4294967297) 𝐦 (𝐞 / 2) ≤ 68719476736
  clear hl; unfold tScan at s ⊢; split_ifs at s ⊢ with l
  --> l : 𝐞 / 2 = 0
  --> s : tOne j ((tAt j 𝐛 + (8 * a + c) * 4294967297) % 4294967296 + 896) 64 (2 * 𝐦 + 2) ≤ 68719476736
  --> ⊢ … ∧ … ≤ ↑(tOne j (… % 4294967296 + 896) 64 (2 * 𝐦 + 2))
  · exact ⟨(h.line ha hc l).fits, by simp only [l, val_zero, tOne, h.scan ha hc]; /-> ⊢ ∑ x ∈ range (4 * 𝐦 + 4), |lv (zField (tVal j p r i k a c x) 0)| ≤ ↑(∑ n ∈ range (2 * 𝐦 + 2), zOne (T j (… + 896 + 64 * n))) -/ exact (h.line ha hc l).one⟩
  --> l : ¬𝐞 / 2 = 0
  --> s : ∑ i_1 ∈ range (4 * 𝐦 + 4), (fx_dist (T j (… % 4294967296 + 896 + 64 * i_1)) 9007199254740992 / 33554432 + 1) ≤ 68719476736
  --> ⊢ … ∧ … ≤ ↑(∑ i_1 ∈ range (4 * 𝐦 + 4), (fx_dist (T j (… % 4294967296 + 896 + 64 * i_1)) 9007199254740992 / 33554432 + 1))
  have K (n) (hn : n < 4 * 𝐦 + 4) : Fits (tVal j p r i k a c n) ∧ T j (𝐱 % 𝟚32 + 896 + 64 * n) = tVal j p r i k a c n := by
    replace s := term_le s hn; revert s
    --> ⊢ fx_dist (T j …) 9007199254740992 / 33554432 + 1 ≤ 68719476736 → Fits (tVal j p r i k a c n) ∧ T j ((tAt j 𝐛 + (8 * a + c) * 4294967297) % 4294967296 + 896 + 64 * n) = tVal j p r i k a c n
    have : 𝐞 / 2 = 1 := by have := level_lt j (imp j p i) (imp j r k); /-> this : 𝐞 / 2 < 2 -/ omega
    rw [h.word ha hc (by rw [this]; omega), if_neg (by omega)]; split_ifs with c
    --> hc : c✝ < 8;  c : 0 < tVal j p r i k a c✝ n ∧ tVal j p r i k a c✝ n ≤ 18014398509481984
    --> ⊢ fx_dist (tVal j p r i k a c✝ n) 9007199254740992 / 33554432 + 1 ≤ 68719476736 → Fits (tVal j p r i k a c✝ n) ∧ tVal j p r i k a c✝ n = tVal j p r i k a c✝ n
    exacts [fun _ => ⟨c, rfl⟩, fun c => absurd c (by decide)]
  refine ⟨(K · · |>.1), ?_⟩
  --> ⊢ ∑ n ∈ range (4 * 𝐦 + 4), |val (𝐞 / 2) (tVal j p r i k a c n)| ≤ ↑(∑ i_1 ∈ range (4 * 𝐦 + 4), (fx_dist (T j ((tAt j 𝐛 + (8 * a + c) * 4294967297) % 4294967296 + 896 + 64 * i_1)) 9007199254740992 / 33554432 + 1))
  rw [Nat.cast_sum]; refine sum_le_sum fun n hn => ?_
  --> n : ℕ;  hn : n ∈ range (4 * 𝐦 + 4)
  --> ⊢ … ≤ ↑(fx_dist (T j (… + 64 * n)) 9007199254740992 / 33554432 + 1)
  grw [(K n (mem_range.1 hn)).2, Nat.cast_add_one, ← (floor_near ..).2, cast_dist, val, kept, if_neg l, abs_div]; /-> ⊢ |↑(tVal j p r i k a c n) - 9007199254740992| / |33554432| ≤ |↑(tVal j p r i k a c n) - ↑9007199254740992| / ↑33554432 -/ simp

theorem kDot_spec (hy : y < 8 * 𝐦 + 8) : Near (∑ n ∈ range (4 * 𝐦 + 4), wX j p r y n * tX j p r i k a c n) (kDot j 𝐰 𝐱 (𝐞 / 2)) 𝐝 := by
  obtain ⟨w1, w2⟩ := h.wVec hy; obtain ⟨t1, t2⟩ := h.tVec ha hc (h.scan_le ha hc)
  --> w1 : Line 0 (2 * 𝐦 + 2) (4 * 𝐦 + 4) (fun n => W j (𝐰 % 4294967296 + 14 + n)) fun n => zField (wFull j (2 * (𝐰 % 4294967296) + n)) 0
  --> w2 : ∀ (e : ℕ), Approx (4 * 𝐦 + 4) (wX j p r y) (fun n => val e (wFull j (2 * (𝐰 % 4294967296) + n))) (zEps e + 1) 1073725440
  --> t1 : ∀ n < 4 * 𝐦 + 4, Fits (tVal j p r i k a c n)
  --> t2 : Approx (4 * 𝐦 + 4) (tX j p r i k a c) (fun n => val (𝐞 / 2) (tVal j p r i k a c n)) (2 * zErr (ell j p i + ell j r k) 𝐞 + zEps (𝐞 / 2)) (tMax j 𝐛)
  obtain ⟨-, -, -, w3, w4, -⟩ := h.first.2.2.1 y hy
  --> w3 : 𝐰 / 4294967296 % 67108864 = wRow j p r + y;  w4 : 𝐰 / 288230376151711744 = 𝐦
  refine (w2 (𝐞 / 2)).dot (r := 8 * 𝐦 + 8) t2 ?_ ?_
  swap
  --> ⊢ (↑(zEps (𝐞 / 2) + 1) * ↑(tMax j 𝐛) + ↑(2 * zErr (ell j p i + ell j r k) 𝐞 + zEps (𝐞 / 2)) * ↑1073725440) / 536870912 + ↑(8 * 𝐦 + 8) ≤ ↑𝐝
  · have := floor_near ((zEps (𝐞 / 2) + 1) * (tMax j 𝐛 / 𝟚25 + 1)) 16
    --> this : ↑((zEps (𝐞 / 2) + 1) * (tMax j 𝐛 / 33554432 + 1) / 16) ≤ ↑((zEps (𝐞 / 2) + 1) * (tMax j 𝐛 / 33554432 + 1)) / ↑16 ∧ ↑((zEps (𝐞 / 2) + 1) * (tMax j 𝐛 / 33554432 + 1)) / ↑16 ≤ ↑((zEps (𝐞 / 2) + 1) * (tMax j 𝐛 / 33554432 + 1) / 16) + 1
    grw [kErr, (div_spec (tMax j 𝐛) 𝟚25 (by decide)).2]; generalize 2 * zErr _ _ + _ = x
    --> x : ℕ
    --> ⊢ (↑(zEps (𝐞 / 2) + 1) * ((↑(tMax j 𝐛 / 33554432) + 1) * ↑33554432) + ↑x * ↑1073725440) / 536870912 + ↑(8 * 𝐦 + 8) ≤ ↑(2 * x + (zEps (𝐞 / 2) + 1) * (tMax j 𝐛 / 33554432 + 1) / 16 + (8 * 𝐦 + 9))
    push_cast at this ⊢; /-> this : … ≤ (↑(zEps (𝐞 / 2)) + 1) * (↑(tMax j 𝐛 / 33554432) + 1) / 16 ∧ (↑(zEps (𝐞 / 2)) + 1) * (↑(tMax j 𝐛 / 33554432) + 1) / 16 ≤ …  ⊢ ((↑(zEps (𝐞 / 2)) + 1) * ((↑(tMax j 𝐛 / 33554432) + 1) * 33554432) + ↑x * 1073725440) / 536870912 + (8 * ↑𝐦 + 8) ≤ 2 * ↑x + ↑(… / 16) + (8 * ↑𝐦 + 9) -/ linarith only [this, x.cast_nonneg (α := ℝ)]
  --> ⊢ Near (∑ k_1 ∈ range (4 * 𝐦 + 4), val (𝐞 / 2) (wFull j (2 * (𝐰 % 4294967296) + k_1)) * val (𝐞 / 2) (tVal j p r i k a c k_1)) … (8 * 𝐦 + 8)
  have b : |∑ n ∈ range (4 * 𝐦 + 4), val (𝐞 / 2) (wFull j (2 * (𝐰 % 𝟚32) + n)) * val (𝐞 / 2) (tVal j p r i k a c n)| ≤ 𝟚58 - 𝟚40 := by
    simp only [mul_comm (val _ (wFull ..))]; /-> ⊢ |∑ x ∈ range (4 * 𝐦 + 4), val (𝐞 / 2) (tVal j p r i k a c x) * val (𝐞 / 2) (wFull j (2 * (𝐰 % 4294967296) + x))| ≤ 288230376151711744 - 1099511627776 -/ exact (holder (fun n hn => (t1 n hn).val_le _) (w2 _).3).trans (by norm_num)
  have := h.short
  --> this : 𝐦 < 32
  unfold kDot; split_ifs with l
  --> l : 𝐞 / 2 = 0  ⊢ Near … (WT j 𝐰 …) (8 * 𝐦 + 8)
  · simp only [l, val_zero] at b ⊢
    --> b : |∑ x ∈ range (4 * 𝐦 + 4), lv (zField (wFull j (2 * (𝐰 % 4294967296) + x)) 0) * lv (zField (tVal j p r i k a c x) 0)| ≤ 288230376151711744 - 1099511627776
    --> ⊢ Near (∑ x ∈ range (4 * 𝐦 + 4), lv (zField (wFull j (2 * (𝐰 % 4294967296) + x)) 0) * lv (zField (tVal j p r i k a c x) 0)) … (8 * 𝐦 + 8)
    simp only [WT, w3, w4, wCorr, tCorr, (h.addr ha hc).2, unpair' _ (show 8 * a + c < 64 by omega), h.info.1, l, add_zero, Nat.mul_mod_left, if_true]
    --> ⊢ Near … ((tKer j 𝐰 … 𝐦 + (zCorr (∑ x ∈ range (2 * 𝐦 + 2), zHigh (W j (𝐰 % 4294967296 + 14 + x))) + zCorr (tHigh j (tAt j 𝐛 % 4294967296 + (8 * a + c) + 896) 64 (𝐦 * 2 + 2)))) % 36028797018963968) (8 * 𝐦 + 8)
    rw [← (h.addr ha hc).1, mul_comm _ 2, tHigh, h.scan ha hc]
    --> ⊢ Near … ((… + (… + zCorr (∑ n ∈ range (2 * 𝐦 + 2), zHigh (T j ((tAt j 𝐛 + (8 * a + c) * 4294967297) % 4294967296 + 896 + 64 * n))))) % 36028797018963968) (8 * 𝐦 + 8)
    exact w1.near (h.line ha hc l) (columns_spec (by decide) h.short) (.sum fun _ _ => .div) (.sum fun _ _ => .div) (by omega) b
  --> l : ¬𝐞 / 2 = 0  ⊢ Near … (kFine j 𝐰 …) (8 * 𝐦 + 8)
  simp only [kFine, crosses, loop_eq, w4, cross]
  --> ⊢ Near … ((∑ i_1 ∈ range (4 * 𝐦 + 4), zQuad (T j (… % 4294967296 + 896 + 64 * i_1)) (wFull j (2 * (𝐰 % 4294967296) + i_1) + 9007199254740992) + 18014398509481984) % 36028797018963968) (8 * 𝐦 + 8)
  rw [sum_congr (M := ℕ) rfl fun n hn => by
    --> n : ℕ;  hn : n ∈ range (4 * 𝐦 + 4)
    --> ⊢ zQuad (T j (… + 64 * n)) (wFull j (2 * (𝐰 % 4294967296) + n) + 9007199254740992) = ?m.596 n
    replace hn := mem_range.1 hn; rw [h.word ha hc (by grw [← Nat.one_le_iff_ne_zero.2 l]; omega), if_neg (by omega), if_pos (c := _ ∧ _) (t1 n hn)]]
  --> ⊢ Near … ((∑ n ∈ range (4 * 𝐦 + 4), zQuad (tVal j p r i k a c n) (wFull j (2 * (𝐰 % 4294967296) + n) + 9007199254740992) + 18014398509481984) % 36028797018963968) (8 * 𝐦 + 8)
  have := quads_spec (d := fun n => wFull j (2 * (𝐰 % 𝟚32) + n) + 𝟚53) fun n hn => ⟨(t1 n hn).2, by grw [(w1.fits n hn).2]; /-> n : ℕ;  hn : n < 4 * 𝐦 + 4  ⊢ 18014398509481984 + 9007199254740992 ≤ 36028797018963968 -/ decide⟩
  --> this : |(∑ k_1 ∈ range (4 * 𝐦 + 4), (↑(wFull j (2 * (𝐰 % 4294967296) + k_1) + 9007199254740992) - 18014398509481984) * ((↑(tVal j p r i k a c k_1) - 9007199254740992) / 33554432)) / 536870912 - (↑(∑ k_1 ∈ range (4 * 𝐦 + 4), zQuad (tVal j p r i k a c k_1) (wFull j (2 * (𝐰 % 4294967296) + k_1) + 9007199254740992)) - ↑(4 * 𝐦 + 4) * (3 * 9007199254740992))| ≤ ↑(4 * 𝐦 + 4) * 2
  generalize ∑ n ∈ range _, zQuad _ _ = D at *
  --> D : ℕ;  this : |… - (↑D - …)| ≤ ↑(4 * 𝐦 + 4) * 2
  --> ⊢ Near … ((D + 18014398509481984) % 36028797018963968) (8 * 𝐦 + 8)
  refine .of_mod D (3 * 𝟚55 * (𝐦 + 1)) ((le_of_eq_of_le (congrArg _ (congrArg₂ _ ?_ (by push_cast; ring))) this).trans_eq (by push_cast; ring)) b (by omega) (by omega)
  --> ⊢ … / 16 = (∑ k_1 ∈ range (4 * 𝐦 + 4), (↑(wFull j (2 * (𝐰 % 4294967296) + k_1) + 9007199254740992) - 18014398509481984) * ((↑(tVal j p r i k a c k_1) - 9007199254740992) / 33554432)) / 536870912
  simp only [sum_div, val, kept, if_neg l]; /-> ⊢ ∑ i_1 ∈ range (4 * 𝐦 + 4), (↑(wFull j (2 * (𝐰 % 4294967296) + i_1)) - 9007199254740992) / 33554432 * ((↑(tVal j p r i k a c i_1) - 9007199254740992) / 33554432) / 16 = ∑ i_1 ∈ range (4 * 𝐦 + 4), (↑(wFull j (2 * (𝐰 % 4294967296) + i_1) + 9007199254740992) - 18014398509481984) * ((↑(tVal j p r i k a c i_1) - 9007199254740992) / 33554432) / 536870912 -/ exact sum_congr rfl fun _ _ => by push_cast; /-> x✝ : x✝¹ ∈ range (4 * 𝐦 + 4)  ⊢ (↑(wFull j (2 * (𝐰 % 4294967296) + x✝¹)) - 9007199254740992) / 33554432 * ((↑(tVal j p r i k a c x✝¹) - 9007199254740992) / 33554432) / 16 = (↑(wFull j (2 * (𝐰 % 4294967296) + x✝¹)) + 9007199254740992 - 18014398509481984) * ((↑(tVal j p r i k a c x✝¹) - 9007199254740992) / 33554432) / 536870912 -/ ring

theorem kCell_spec (hq : eAdj j p q = 1 ∧ eAdj j r q = 1) (s : ℕ) :
    Src j (𝐛 * 𝟚32 + (wRow j p r + (2 * pos j p r q + s % 2))) (8 * a + c) ((-1) ^ s * (env j).K q p r 𝐚 𝐜) := by
  obtain ⟨h1, h2⟩ := (h.first.2.1 q (adj_lt hq.1).2).2.resolve_left (· (mul_eq_one.2 hq))
  --> h1 : pos j p r q < 4 * 𝐦 + 4;  h2 : zAlike j (com j p r (2 * pos j p r q)) q = 1
  constructor
  --> ⊢ |(-1) ^ s * (env j).K q p r 𝐚 𝐜 * 154742504910672534362390528 / ↑(whole j) - (↑(kCell j … (8 * a + c)) - ↑(18014398509481984 / (tDiv j ((𝐛 * 4294967296 + (wRow j p r + (2 * pos j p r q + s % 2))) / 4294967296) / 2)))| ≤ ↑(tErr j ((𝐛 * 4294967296 + (wRow j p r + (2 * pos j p r q + s % 2))) / 4294967296))
  simp only [kCell, unpair _ (show wRow j p r + (2 * pos j p r q + s % 2) < 𝟚32 by have := h.short; unfold wRow; omega), h.info, unpair _ (level_lt ..)]
  --> ⊢ |… - (↑(kDot j (wAt j …) (tAt j 𝐛 + (8 * a + c) * 4294967297) (𝐞 / 2) / (whole j / kUnit j p r i k)) - ↑(18014398509481984 / (whole j / kUnit j p r i k)))| ≤ ↑(𝐝 / (whole j / kUnit j p r i k) + 2)
  refine (h.kDot_spec ha hc (by omega)).div h.ok.2.1 ?_
  --> ⊢ (∑ n ∈ range (4 * 𝐦 + 4), wX j p r (2 * pos j p r q + s % 2) n * tX j p r i k a c n) * ↑(kUnit j p r i k) = 16 * ((-1) ^ s * (env j).K q p r 𝐚 𝐜 * 154742504910672534362390528)
  have := wUnit_ge j p r; have := unit_pos j 4 p i; have := unit_pos j 5 r k
  --> this✝¹ : 6 ≤ wUnit j p r;  this✝ : 0 < unit j 4 p i;  this : 0 < unit j 5 r k
  rw [h.wt_sum, div_mul_cancel₀ _ (by unfold kUnit; positivity), neg_one_pow_eq_pow_mod_two, neg_one_pow_eq_pow_mod_two s]
  --> ⊢ (-1) ^ ((2 * pos j p r q + s % 2) % 2) * (env j).K (com j p r (2 * ((2 * pos j p r q + s % 2) / 2))) p r 𝐚 𝐜 * 2475880078570760549798248448 = 16 * ((-1) ^ (s % 2) * (env j).K q p r 𝐚 𝐜 * 154742504910672534362390528)
  simp only [unpair' _ (s.mod_lt two_pos), Env.K, h.alike h2 (by omega) hq]; /-> ⊢ ((-1) ^ (s % 2) * ∑ x ∈ range (eNq j), eW j x p r q * (env j).T p r x 𝐚 𝐜) * 2475880078570760549798248448 = 16 * (((-1) ^ (s % 2) * ∑ x ∈ range (eNq j), eW j x p r q * (env j).T p r x 𝐚 𝐜) * 154742504910672534362390528) -/ ring

theorem ray_spec : |(env j).Q p r 𝐚 𝐜 / (kUnit j p r i k * (unit j 4 p i * unit j 5 r k : ℕ) / 𝟚113) -
    (quads j (wRow j p r * 2 + 𝐞 / 2) 𝐱 (4 * 𝐦 + 4) - (3 * 𝟚55 * (𝐦 + 1) : ℕ))| ≤ (tScan j 𝐱 𝐦 (𝐞 / 2) / 𝟚16 + 3 + 𝟚20 / 𝐝 : ℕ) * 𝐝 / 4096 := by
  obtain ⟨t1, t2⟩ := h.tVec ha hc le_rfl
  --> t1 : ∀ n < 4 * 𝐦 + 4, Fits (tVal j p r i k a c n)
  --> t2 : Approx (4 * 𝐦 + 4) (tX j p r i k a c) (fun n => val (𝐞 / 2) (tVal j p r i k a c n)) (2 * zErr (ell j p i + ell j r k) 𝐞 + zEps (𝐞 / 2)) (tScan j (tAt j 𝐛 + (8 * a + c) * 4294967297) 𝐦 (𝐞 / 2) + 32768)
  have hv := (env_valid h.valid).face
  --> hv : SymFace (env j).W
  have hd : 2 * (2 * zErr (ell j p i + ell j r k) 𝐞 + zEps (𝐞 / 2)) < 𝐝 := by unfold kErr; /-> ⊢ … < 2 * (2 * zErr (ell j p i + ell j r k) 𝐞 + zEps (𝐞 / 2)) + (zEps (𝐞 / 2) + 1) * (tMax j 𝐛 / 33554432 + 1) / 16 + (8 * 𝐦 + 9) -/ omega
  have h1 := form_near (W := fun n l => wX j p r (2 * n) l / 16) (D := fun n => kDot j (wAt j (wRow j p r + 2 * n)) 𝐱 (𝐞 / 2) - 𝟚54) (E := 𝐝)
    (fun n _ l _ => ?_) (fun n hn => ?_) (fun n hn => (holder (L := 1073725440 / 16) t2.1 ?_).trans ?_) t2.2 t2.3
  rotate_left
  --> n : ℕ;  x✝¹ : n < 4 * 𝐦 + 4;  l : ℕ;  x✝ : l < 4 * 𝐦 + 4
  --> ⊢ wX j p r (2 * n) l / 16 = wX j p r (2 * l) n / 16
  · simp [wX]; congr 2; /-> ⊢ eW j (com j p r (2 * l)) p r (com j p r (2 * n)) = eW j (com j p r (2 * n)) p r (com j p r (2 * l)) -/ exact (hv.rot ..).trans (hv.diag ..)
  --> n : ℕ;  hn : n < 4 * 𝐦 + 4
  --> ⊢ |∑ i_1 ∈ range (4 * 𝐦 + 4), wX j p r (2 * n) i_1 / 16 * tX j p r i k a c i_1 - (↑(kDot j (wAt j (wRow j p r + 2 * n)) … (𝐞 / 2)) - 18014398509481984)| ≤ ↑𝐝
  · simpa only [div_mul_eq_mul_div, ← sum_div] using (h.kDot_spec ha hc (y := 2 * n) (by omega)).1
  --> n : ℕ;  hn : n < 4 * 𝐦 + 4  ⊢ ∑ k ∈ range (4 * 𝐦 + 4), |wX j p r (2 * n) k / 16| ≤ 1073725440 / 16
  · simp only [abs_div, ← sum_div]; grw [((h.wVec (by omega)).2 0).2]; /-> ⊢ ↑1073725440 / |16| ≤ 1073725440 / 16 -/ norm_num
  --> n : ℕ;  hn : n < 4 * 𝐦 + 4
  --> ⊢ ↑(2 * zErr (ell j p i + ell j r k) 𝐞 + zEps (𝐞 / 2)) / 33554432 * (1073725440 / 16) ≤ ↑𝐝
  · grw [← hd]; generalize 2 * zErr _ _ + _ = x; push_cast; /-> x : ℕ  ⊢ ↑x / 33554432 * (1073725440 / 16) ≤ 2 * ↑x -/ linarith only [x.cast_nonneg (α := ℝ)]
  have h2 := quads_spec (d := fun n => kDot j (wAt j (wRow j p r + 2 * n)) 𝐱 (𝐞 / 2)) fun n hn => ⟨(t1 n hn).kept_le (𝐞 / 2), by
    --> n : ℕ;  hn : n < 4 * 𝐦 + 4
    --> ⊢ kDot j (wAt j (wRow j p r + 2 * n)) (tAt j 𝐛 + (8 * a + c) * 4294967297) (𝐞 / 2) ≤ 36028797018963968
    simp only [kDot, WT, kFine]; split_ifs <;> exact (Nat.mod_lt _ (by decide)).le⟩
  rw [quads, loop_eq, sum_congr rfl fun n hn => show quad j _ _ n = zQuad (kept (𝐞 / 2) (tVal j p r i k a c n)) (kDot j (wAt j (wRow j p r + 2 * n)) 𝐱 (𝐞 / 2)) from ?_,
    show (env j).Q p r 𝐚 𝐜 / _ = (∑ n ∈ range (4 * 𝐦 + 4), tX j p r i k a c n * ∑ l ∈ range (4 * 𝐦 + 4), wX j p r (2 * n) l / 16 * tX j p r i k a c l) / 𝟚29 from ?_]
  --> ⊢ |(∑ n ∈ range (4 * 𝐦 + 4), tX j p r i k a c n * ∑ l ∈ range (4 * 𝐦 + 4), wX j p r (2 * n) l / 16 * tX j p r i k a c l) / 536870912 - (↑(∑ n ∈ range (4 * 𝐦 + 4), zQuad (kept (𝐞 / 2) (tVal j p r i k a c n)) (kDot j (wAt j (wRow j p r + 2 * n)) … (𝐞 / 2))) - ↑(3 * 36028797018963968 * (𝐦 + 1)))| ≤ …
  · replace hd := Nat.zero_lt_of_lt hd
    --> hd : 0 < 𝐝
    generalize tScan j _ _ _ = L, kErr j _ _ _ _ _ _ = E, ∑ n ∈ range _, zQuad _ _ = D at *
    --> L E D : ℕ;  t2 : Approx (4 * 𝐦 + 4) (tX j p r i k a c) … … (L + 32768)
    --> h1 : |∑ k_1 ∈ range (4 * 𝐦 + 4), tX j p r i k a c k_1 * ∑ i_1 ∈ range (4 * 𝐦 + 4), wX j p r (2 * k_1) i_1 / 16 * tX j p r i k a c i_1 - ∑ k_1 ∈ range (4 * 𝐦 + 4), (↑(kDot j (wAt j (wRow j p r + 2 * k_1)) (tAt j 𝐛 + (8 * a + c) * 4294967297) (𝐞 / 2)) - 18014398509481984) * val (𝐞 / 2) (tVal j p r i k a c k_1)| ≤ ↑E * ↑(L + 32768) + ↑E * ↑(L + 32768)
    --> h2 : |(∑ k_1 ∈ range (4 * 𝐦 + 4), (↑(kDot j (wAt j (wRow j p r + 2 * k_1)) (tAt j 𝐛 + (8 * a + c) * 4294967297) (𝐞 / 2)) - 18014398509481984) * ((↑(kept (𝐞 / 2) (tVal j p r i k a c k_1)) - 9007199254740992) / 33554432)) / 536870912 - (↑D - ↑(4 * 𝐦 + 4) * (3 * 9007199254740992))| ≤ ↑(4 * 𝐦 + 4) * 2
    --> hd : 0 < E
    --> ⊢ |… - (↑D - ↑(3 * 36028797018963968 * (𝐦 + 1)))| ≤ ↑(L / 65536 + 3 + 1048576 / E) * ↑E / 4096
    have h3 := (div_spec 𝟚20 E hd).2
    --> h3 : ↑1048576 ≤ (↑(1048576 / E) + 1) * ↑E
    grw [show L + 𝟚15 ≤ 𝟚16 * (L / 𝟚16 + 2) by omega] at h1
    --> h1 : … ≤ ↑E * ↑(65536 * (L / 65536 + 2)) + ↑E * ↑(65536 * (L / 65536 + 2))
    grw [show ((4 * 𝐦 + 4 : ℕ) * 2 : ℝ) ≤ 256 by have := h.short; norm_cast; omega] at h2
    --> h2 : |(∑ k_1 ∈ range (4 * 𝐦 + 4), (↑(kDot j (wAt j (wRow j p r + 2 * k_1)) (tAt j 𝐛 + (8 * a + c) * 4294967297) (𝐞 / 2)) - 18014398509481984) * ((↑(kept (𝐞 / 2) (tVal j p r i k a c k_1)) - 9007199254740992) / 33554432)) / 536870912 - (↑D - ↑(4 * 𝐦 + 4) * (3 * 9007199254740992))| ≤ 256
    simp only [abs_le, val] at h1 h2 ⊢; push_cast at h1 h2 h3 ⊢; constructor <;> linarith only [h1, h2, h3]
  --> ⊢ … = (∑ n ∈ range (4 * 𝐦 + 4), tX j p r i k a c n * ∑ l ∈ range (4 * 𝐦 + 4), wX j p r (2 * n) l / 16 * tX j p r i k a c l) / 536870912
  · simp only [div_mul_eq_mul_div (wX ..), ← sum_div, h.wt_sum, mul_comm (tX ..), pow_mul, neg_one_sq, one_pow, Nat.mul_div_cancel_left _ two_pos]
    --> ⊢ … = (∑ x ∈ range (4 * 𝐦 + 4), 1 * (env j).K (com j p r (2 * x)) p r 𝐚 𝐜 * 2475880078570760549798248448 / ↑(kUnit j p r i k) / 16 * tX j p r i k a c x) / 536870912
    rw [h.class_sum (fun q => 1 * (env j).K q p r 𝐚 𝐜 * 𝟚91 / kUnit j p r i k / 16) fun s t e => by simp only [Env.K, e]]
    --> ⊢ … = (∑ s ∈ range (eNq j), 1 * (env j).K s p r 𝐚 𝐜 * 2475880078570760549798248448 / ↑(kUnit j p r i k) / 16 * (env j).T p r s 𝐚 𝐜) * (36028797018963968 / (↑(unit j 4 p i) * ↑(unit j 5 r k))) / 536870912
    simp only [Env.Q, sum_mul, sum_div]; /-> ⊢ ∑ i_1 ∈ range (eNq j), (env j).T p r i_1 𝐚 𝐜 * (env j).K i_1 p r 𝐚 𝐜 / … = ∑ i_1 ∈ range (eNq j), 1 * (env j).K i_1 p r 𝐚 𝐜 * 2475880078570760549798248448 / ↑(kUnit j p r i k) / 16 * (env j).T p r i_1 𝐚 𝐜 * … / 536870912 -/ exact sum_congr rfl fun _ _ => by push_cast; /-> x✝ : x✝¹ ∈ range (eNq j)  ⊢ (env j).T p r x✝¹ 𝐚 𝐜 * (env j).K x✝¹ p r 𝐚 𝐜 / (↑(kUnit j p r i k) * (↑(unit j 4 p i) * ↑(unit j 5 r k)) / 10384593717069655257060992658440192) = 1 * (env j).K x✝¹ p r 𝐚 𝐜 * 2475880078570760549798248448 / ↑(kUnit j p r i k) / 16 * (env j).T p r x✝¹ 𝐚 𝐜 * … / 536870912 -/ ring
  --> n : ℕ;  hn : n ∈ range (4 * 𝐦 + 4)
  --> ⊢ quad j (wRow j p r * 2 + 𝐞 / 2) … n = zQuad (kept (𝐞 / 2) (tVal j p r i k a c n)) (kDot j (wAt j (wRow j p r + 2 * n)) … (𝐞 / 2))
  rw [mem_range] at hn; clear h1 h2 hd
  --> hn : n < 4 * 𝐦 + 4
  simp only [quad, unpair _ (level_lt ..), kept]; split_ifs with l
  --> l : 𝐞 / 2 = 0
  --> ⊢ zQuad (zPick (T j (… % 4294967296 + 896 + 64 * (n / 2))) n * 33554432) … = zQuad (zField (tVal j p r i k a c n) 0 * 33554432) (kDot j (wAt j (wRow j p r + 2 * n)) (tAt j 𝐛 + (8 * a + c) * 4294967297) (𝐞 / 2))
  · rw [h.word ha hc (by rw [l]; omega), if_pos (by omega), pick_spec (fun n => zField (tVal j p r i k a c n) 0) ((h.line ha hc l).2 _ (by omega)) rfl]
  --> l : ¬𝐞 / 2 = 0
  --> ⊢ zQuad (T j (… % 4294967296 + 896 + 64 * n)) … = zQuad (tVal j p r i k a c n) (kDot j (wAt j (wRow j p r + 2 * n)) (tAt j 𝐛 + (8 * a + c) * 4294967297) (𝐞 / 2))
  · rw [h.word ha hc (by grw [← Nat.one_le_iff_ne_zero.2 l]; omega), if_neg (by omega), if_pos (c := _ ∧ _) (t1 n hn)]

end

theorem rayTile_spec : |tileQ j p r i k - rayTile j p r i k 1| ≤ rayTile j p r i k 0 := by
  have K {p i a} (hp : p < eNq j) (hi : i ≤ last j 2 p) (ha : a < 8) :
      cr j 1 p (8 * i + a) = eC j p (slot j 2 p (8 * i + a)) ∧ cr j 0 p (8 * i + a) = |eC j p (slot j 2 p (8 * i + a))| := by
    rw [(h.state_spec (by decide) hp (by omega)).1, abs_cval]; /-> ⊢ cr j 1 p (8 * i + a) = cval (state j 2 p (8 * i + a)) ∧ cr j 0 p (8 * i + a) = ↑(state j 2 p (8 * i + a) / 4096) / 1099511627776 -/ simp [cr, cval, ← neg_one_pow_eq_pow_mod_two]
  have := wUnit_ge j p r; have := unit_pos j 4 p i; have := unit_pos j 5 r k; have l := h.le
  --> this✝¹ : 6 ≤ wUnit j p r;  this✝ : 0 < unit j 4 p i;  this : 0 < unit j 5 r k
  --> l : i ≤ last j 2 p ∧ k ≤ last j 2 r ∧ imp j r k ≤ imp j p i
  have v : (0 : ℝ) < kUnit j p r i k * (unit j 4 p i * unit j 5 r k : ℕ) := by unfold kUnit; /-> ⊢ 0 < ↑(wUnit j p r * (unit j 4 p i * unit j 5 r k)) * ↑(unit j 4 p i * unit j 5 r k) -/ positivity
  simp only [rayTile, sum_div]; refine sum_near fun a ha => ?_
  --> a : ℕ;  ha : a < 8
  --> ⊢ |eC j p 𝐚 * ∑ c ∈ range 8, eC j r 𝐜 * (env j).Q p r 𝐚 𝐜 - cr j 1 p (8 * i + a) * rayRow j p r i k a 1 / 10384593717069655257060992658440192| ≤ cr j 0 p (8 * i + a) * rayRow j p r i k a 0 / 10384593717069655257060992658440192
  simp only [K h.lt.1 l.1 ha, mul_div_assoc, ← mul_sub, abs_mul]; refine mul_le_mul_of_nonneg_left ?_ (abs_nonneg _)
  --> ⊢ |… - rayRow j p r i k a 1 / 10384593717069655257060992658440192| ≤ rayRow j p r i k a 0 / 10384593717069655257060992658440192
  have R (c) := h.ray_spec (c := c) ha
  --> R : ∀ c < 8, |(env j).Q p r 𝐚 𝐜 / (↑(kUnit j p r i k) * ↑(unit j 4 p i * unit j 5 r k) / 10384593717069655257060992658440192) - (↑(quads j (wRow j p r * 2 + 𝐞 / 2) (tAt j 𝐛 + (8 * a + c) * 4294967297) (4 * 𝐦 + 4)) - ↑(3 * 36028797018963968 * (𝐦 + 1)))| ≤ ↑(tScan j (tAt j 𝐛 + (8 * a + c) * 4294967297) 𝐦 (𝐞 / 2) / 65536 + 3 + 1048576 / 𝐝) * ↑𝐝 / 4096
  simp only [rayRow, ↓reduceIte, one_ne_zero]; generalize (kUnit j p r i k * _ : ℝ) = u at *
  --> u : ℝ;  v : 0 < u
  --> R : ∀ c < 8, |(env j).Q p r 𝐚 𝐜 / (u / 10384593717069655257060992658440192) - …| ≤ …  ⊢ (long)
  rw [mul_comm u, mul_comm u, mul_div_assoc, mul_div_assoc _ u, scaled (div_pos v (by norm_num))]; simp only [Nat.cast_sum, sum_mul, sum_div]
  refine sum_near fun c hc => ?_
  --> c : ℕ;  hc : c < 8  ⊢ (long)
  have s := h.state_spec (a := 8 * k + c) (n := 2) (by decide) h.lt.2 (by omega)
  --> s : eC j r 𝐜 = cval (state j 2 r (8 * k + c)) ∧ (𝐜 < eChi j r ↔ 4096 ≤ state j 2 r (8 * k + c))
  --> ⊢ (long)
  rw [(K h.lt.2 l.2.1 hc).1, mul_div_assoc, ← mul_sub, abs_mul]; split_ifs with z
  --> z : sharp j (state j 2 p (8 * i + a)) (state j 2 r (8 * k + c)) (min (keen j / kUnit j p r i k) 1099511627776 * 1048576) = 0
  --> ⊢ |eC j r 𝐜| * |(env j).Q p r 𝐚 𝐜 / (u / 10384593717069655257060992658440192) - (↑(quads j (wRow j p r * 2 + 𝐞 / 2) (tAt j 𝐛 + (8 * a + c) * 4294967297) (4 * 𝐦 + 4)) - ↑(3 * 36028797018963968 * (𝐦 + 1)))| ≤ ↑(state j 2 r (8 * k + c) / 4096 * (tScan j (tAt j 𝐛 + (8 * a + c) * 4294967297) 𝐦 (𝐞 / 2) / 65536 + 3 + 1048576 / 𝐝)) * ↑𝐝 / 4503599627370496
  · grw [R c hc, s.1, abs_cval, Nat.cast_mul]; /-> ⊢ ↑(state j 2 r (8 * k + c) / 4096) / 1099511627776 * (↑… * ↑𝐝 / 4096) ≤ ↑(state j 2 r (8 * k + c) / 4096) * ↑(tScan j (tAt j 𝐛 + (8 * a + c) * 4294967297) 𝐦 (𝐞 / 2) / 65536 + 3 + 1048576 / 𝐝) * ↑𝐝 / 4503599627370496 -/ exact le_of_eq (by ring)
  replace z := (Nat.zero_lt_of_lt (Nat.lt_of_sub_ne_zero z)).ne'
  simp only [mul_ne_zero_iff] at z
  rw [h.zRay_eq ((h.state_spec (by decide) h.lt.1 (by omega)).2.2 (by omega)) (s.2.2 (by omega)), sub_eq_zero.2 (by ring)]; /-> z : (state j 2 p (8 * i + a) / 4294967296 ≠ 0 ∧ state j 2 r (8 * k + c) / 4294967296 ≠ 0) ∧ state j 2 r (8 * k + c) / 4294967296 ≠ 0  ⊢ |eC j r 𝐜| * |0| ≤ ↑0 * ↑𝐝 / 4503599627370496 -/ simp

end Tile

namespace Checked
variable (h : Checked j)
include h

theorem z11_spec : |(env j).total 0 + (env j).total 1 + (env j).total 2 - z11 j 1| ≤ z11 j 0 := by
  have e : ∑ p ∈ range (eNq j), ∑ r ∈ range (eNq j), (pairQ j p r + pairQ j r p) = ∑ p ∈ range (eNq j), ∑ r ∈ range (eNq j), 2 * (env j).ray p r := by
    refine sum_congr rfl fun p hp => sum_congr rfl fun r hr => ?_
    --> p : ℕ;  hp : p ∈ range (eNq j);  r : ℕ;  hr : r ∈ range (eNq j)
    --> ⊢ pairQ j p r + pairQ j r p = 2 * (env j).ray p r
    have K {p} (hp : p ∈ range (eNq j)) (f : ℕ → ℝ) := h.sum_chunks (mem_range.1 hp) (fun a => eC j p a * f a) fun b hb => by simp [eC, hb]
    --> K : ∀ {p : ℕ}, p ∈ range (eNq j) → ∀ (f : ℕ → ℝ), ∑ b ∈ range (eChi j p), eC j p b * f b = ∑ i ∈ range (last j 2 p + 1), ∑ a ∈ range 8, eC j p 𝐚 * f 𝐚
    have e (i k) : tileQ j r p k i = tileQ j p r i k := by simp only [tileQ, (env_valid h.valid).Q_symm r, mul_sum, mul_left_comm (eC j r _)]; /-> ⊢ ∑ x ∈ range 8, ∑ x_1 ∈ range 8, eC j p (slot j 2 p (8 * i + x_1)) * (eC j r (slot j 2 r (8 * k + x)) * (env j).Q p r (slot j 2 p (8 * i + x_1)) (slot j 2 r (8 * k + x))) = ∑ x ∈ range 8, ∑ i_1 ∈ range 8, eC j p (slot j 2 p (8 * i + x)) * (eC j r (slot j 2 r (8 * k + i_1)) * (env j).Q p r (slot j 2 p (8 * i + x)) (slot j 2 r (8 * k + i_1))) -/ exact sum_comm
    rw [pairQ, sum_comm]; simp only [pairQ, e, ← sum_add_distrib, ← add_mul, cmp_add, ← mul_sum]
    --> ⊢ 2 * ∑ i ∈ range (last j 2 p + 1), ∑ i_1 ∈ range (last j 2 r + 1), tileQ j p r i i_1 = 2 * (env j).ray p r
    simp only [Env.ray, K hp, K hr]; simp only [tileQ, mul_sum]; exact sum_congr rfl fun _ _ => sum_comm
  simp only [sum_add_distrib, ← mul_sum, sum_comm (f := fun p r => pairQ j r p), ← two_mul] at e
  --> e : 2 * ∑ x ∈ range (eNq j), ∑ x_1 ∈ range (eNq j), pairQ j x x_1 = 2 * ∑ i ∈ range (eNq j), ∑ i_1 ∈ range (eNq j), (env j).ray i i_1
  rw [(env_valid h.valid).total_ray, ← mul_left_cancel₀ two_ne_zero e]
  --> ⊢ |∑ x ∈ range (eNq j), ∑ x_1 ∈ range (eNq j), pairQ j x x_1 - z11 j 1| ≤ z11 j 0
  refine sum_near fun p hp => sum_near fun r hr => ?_
  --> p : ℕ;  hp : p < eNq j;  r : ℕ;  hr : r < eNq j
  --> ⊢ |pairQ j p r - ray j (act j (link j p r) p) (act j (link j p r) r) 1| ≤ ray j (act j (link j p r) p) (act j (link j p r) r) 0
  have g := env_aut h.valid (link j p r)
  --> g : (env j).Aut (eAct j (link j p r)) (eSgn j (link j p r))
  have K {s} (hs : s < eNq j) := ((h.all s hs).1.2.2.1 _ (link_lt j p r)).2.1
  --> K : ∀ {s : ℕ}, s < eNq j → last j 2 (act j (link j p r) s) = last j 2 s
  simp only [ray, if_pos ((h.all p hp).2 r hr).1, K hp, K hr]
  refine sum_near fun k hk => sum_near fun i hi => ?_
  --> k : ℕ;  hk : k < last j 2 r + 1;  i : ℕ;  hi : i < last j 2 p + 1  ⊢ (long)
  obtain ⟨p1, p2, p3⟩ := h.move (link_lt j p r) hp (Nat.le_of_lt_succ hi)
  --> p1 : i ≤ last j 2 (eAct j (link j p r) p);  p2 : imp j (eAct j (link j p r) p) i = imp j p i
  --> p3 : ∀ a < 8, slot j 2 (eAct j (link j p r) p) (8 * i + a) = 𝐚 ∧ (𝐚 < eChi j p → eSgn j (link j p r) p 𝐚 = sign j (link j p r) p i)
  --> ⊢ (long)
  obtain ⟨r1, r2, r3⟩ := h.move (link_lt j p r) hr (Nat.le_of_lt_succ hk)
  --> r1 : k ≤ last j 2 (eAct j (link j p r) r);  r2 : imp j (eAct j (link j p r) r) k = imp j r k
  --> r3 : ∀ a < 8, slot j 2 (eAct j (link j p r) r) (8 * k + a) = slot j 2 r (8 * k + a) ∧ (slot j 2 r (8 * k + a) < eChi j r → eSgn j (link j p r) r (slot j 2 r (8 * k + a)) = sign j (link j p r) r k)
  --> ⊢ (long)
  rw [← p2, ← r2]; unfold act; split_ifs with c
  --> c : imp j (eAct j (link j p r) r) k ≤ imp j (eAct j (link j p r) p) i
  --> ⊢ |↑(zCmp (imp j (eAct j (link j p r) p) i) (imp j (eAct j (link j p r) r) k)) * tileQ j p r i k - ↑(zCmp (imp j (eAct j (link j p r) p) i) (imp j (eAct j (link j p r) r) k)) * rayTile j (eAct j (link j p r) p) (eAct j (link j p r) r) i k 1| ≤ ↑(zCmp (imp j (eAct j (link j p r) p) i) (imp j (eAct j (link j p r) r) k)) * rayTile j (eAct j (link j p r) p) (eAct j (link j p r) r) i k 0
  · grw [← mul_sub, abs_mul, Nat.abs_cast, ← Tile.rayTile_spec ⟨h.linked hp hr, p1, r1, c⟩]
    --> ⊢ … * |tileQ j p r i k - …| ≤ … * |tileQ j (eAct j (link j p r) p) (eAct j (link j p r) r) i k - rayTile j (eAct j (link j p r) p) (eAct j (link j p r) r) i k 1|
    have := g.c; dsimp only at this
    --> this : ∀ (p_1 a : ℕ), eC j (eAct j (link j p r) p_1) a = eC j p_1 a
    simp +contextual only [tileQ, (p3 _ (mem_range.1 _)).1, (r3 _ (mem_range.1 _)).1, g.Q, this, le_rfl]
  --> c : ¬imp j (eAct j (link j p r) r) k ≤ imp j (eAct j (link j p r) p) i
  --> ⊢ |↑(zCmp (imp j (eAct j (link j p r) p) i) (imp j (eAct j (link j p r) r) k)) * tileQ j p r i k - 0| ≤ 0
  · rw [show zCmp _ _ = 0 by unfold zCmp; omega]; /-> ⊢ |↑0 * tileQ j p r i k - 0| ≤ 0 -/ simp

theorem source_spec (hp : eAdj j p q = 1) (hr : eAdj j r q = 1) (hi : i ≤ last j 2 p) (hk : k ≤ last j 2 r) (ha : a < 8) (hc : c < 8)
    (le : imp j r k ≤ imp j p i) (s : ℕ) : Src j (source j q p r i k s) (8 * a + c) ((-1) ^ s * (env j).K q p r 𝐚 𝐜) := by
  have g := env_aut h.valid (link j p r)
  --> g : (env j).Aut (eAct j (link j p r)) (eSgn j (link j p r))
  obtain ⟨p1, p2, p3⟩ := h.move (link_lt j p r) (adj_lt hp).1 hi
  --> p1 : i ≤ last j 2 (eAct j (link j p r) p);  p2 : imp j (eAct j (link j p r) p) i = imp j p i
  --> p3 : ∀ a < 8, slot j 2 (eAct j (link j p r) p) (8 * i + a) = 𝐚 ∧ (𝐚 < eChi j p → eSgn j (link j p r) p 𝐚 = sign j (link j p r) p i)
  obtain ⟨r1, r2, r3⟩ := h.move (link_lt j p r) (adj_lt hr).1 hk
  --> r1 : k ≤ last j 2 (eAct j (link j p r) r);  r2 : imp j (eAct j (link j p r) r) k = imp j r k
  --> r3 : ∀ a < 8, slot j 2 (eAct j (link j p r) r) (8 * k + a) = slot j 2 r (8 * k + a) ∧ (slot j 2 r (8 * k + a) < eChi j r → eSgn j (link j p r) r (slot j 2 r (8 * k + a)) = sign j (link j p r) r k)
  simp only [source, act]
  --> ⊢ Src j (tId j (eAct j (link j p r) p) (eAct j (link j p r) r) i k * 4294967296 + (wRow j (eAct j (link j p r) p) (eAct j (link j p r) r) + (2 * pos j (eAct j (link j p r) p) (eAct j (link j p r) r) (eAct j (link j p r) q) + (s + sign j (link j p r) p i + sign j (link j p r) r k) % 2))) (8 * a + c) ((-1) ^ s * (env j).K q p r 𝐚 𝐜)
  refine (congrArg _ ?_).mp (Tile.kCell_spec ⟨h.linked (adj_lt hp).1 (adj_lt hr).1, p1, r1, by omega⟩ ha hc ⟨(g.adj ..).trans hp, (g.adj ..).trans hr⟩ _)
  --> ⊢ (-1) ^ … * (env j).K (eAct j (link j p r) q) (eAct j (link j p r) p) (eAct j (link j p r) r) (slot j 2 (eAct j (link j p r) p) (8 * i + a)) (slot j 2 (eAct j (link j p r) r) (8 * k + c)) = (-1) ^ s * (env j).K q p r 𝐚 𝐜
  rw [(p3 a ha).1, (r3 c hc).1, g.K, ← mul_assoc, mul_eq_mul_right_iff, or_iff_not_imp_right]
  --> ⊢ ¬(env j).K q p r 𝐚 𝐜 = 0 → … * ((-1) ^ eSgn j (link j p r) p 𝐚 * (-1) ^ eSgn j (link j p r) r 𝐜) = (-1) ^ s
  intro z
  --> z : ¬(env j).K q p r 𝐚 𝐜 = 0
  rw [(p3 a ha).2 ((env_valid h.valid).K_supp z).2.1, (r3 c hc).2 ((env_valid h.valid).K_supp (((env_valid h.valid).K_symm ..).trans_ne z)).2.1]
  --> ⊢ … * ((-1) ^ sign j (link j p r) p i * (-1) ^ sign j (link j p r) r k) = (-1) ^ s
  rw [add_assoc, pow_add, ← pow_add _ (sign ..), mul_assoc, sign_mul_self, mul_one]

end Checked
end
end S.fastJob

end

section -- LowerH.Fast


/-! The sectors of the fast engine, and the total. -/

namespace S.fastJob.sector
open Numerics Finset Fx HC part part.piece part.piece.strip part.piece.strip.noise
noncomputable section

attribute [local irreducible] cum tAt wAt tDiv tErr source imp state chunk cut tile spotT nu ng seat

variable {j p q s i k l o u0 v0 n t u v a b c x : ℕ} {d : ℝ}

theorem flip_fix (h : n ≤ flip j q) : n < eNg j + 2 ∧ eAct j n q = q := by
  unfold flip at h; /-> h : n ≤ if 1 < eNg j ∧ eAct j 1 q = q then 1 else 0 -/ split_ifs at h with c <;> interval_cases n <;> first | simp [eAct]; done | omega

theorem cc_eq (ha : a ∈ range (eChi j q)) : cc j q a = eC j q a ^ 2 := by
  rw [eC, if_pos (mem_range.1 ha), ← sq_abs, cc]; /-> ⊢ (↑(eCw j q a / 2) / 2251799813685248) ^ 2 = |fix (eCw j q a) 51| ^ 2 -/ norm_num [S.fix, abs_div]

structure Sector (j q : ℕ) : Prop extends Checked j where
  lt : q < eNq j
  sec : sector j q

structure Part (j q s : ℕ) : Prop extends Sector j q where
  two : s < 2
  ok : part j q s

local notation "σ" => eAct j (flip j q)
local notation "τ" => eSgn j (flip j q)
local notation:max "𝐩" u:max => chunk j q s u / 64
local notation:max "𝐢" u:max => chunk j q s u % 64
local notation:max "μ" u:max => mult j q s (𝐩 u) (𝐢 u)

namespace Sector
variable (h : Sector j q)
include h

theorem gram_spec (ha : a < eChi j q) (hb : b < eChi j q) : |(env j).YY q a b - gram j q a b 1| ≤ gram j q a b 0 := by
  have k (s : ℕ) := Nat.le_one_iff_eq_zero_or_eq_one.1 (eAdj_le j s q)
  --> k : ∀ (s : ℕ), eAdj j s q = 0 ∨ eAdj j s q = 1
  rw [Env.YY, Env.states, sum_sigma]; unfold gram; split_ifs with c
  --> c : a = b ∧ exact j < eCw j q a
  --> ⊢ |∑ a_1 ∈ range (env j).nq, ∑ s ∈ range ((env j).chi a_1), (env j).Y q ⟨a_1, s⟩.fst ⟨a_1, s⟩.snd a * (env j).Y q ⟨a_1, s⟩.fst ⟨a_1, s⟩.snd b - ↑1 * diagonal j q a| ≤ ↑0 * diagonal j q a
  · obtain ⟨rfl, c⟩ := c
    --> c : exact j < eCw j q a;  hb : a < eChi j q
    --> ⊢ |∑ a_1 ∈ range (env j).nq, ∑ s ∈ range ((env j).chi a_1), … * (env j).Y q ⟨a_1, s⟩.fst ⟨a_1, s⟩.snd a - ↑1 * diagonal j q a| ≤ ↑0 * diagonal j q a
    simp only [diagonal, if_pos c, zero_mul, one_mul, abs_nonpos_iff, sub_eq_zero, sum_div, Nat.cast_one, Nat.cast_zero]
    refine sum_congr rfl fun s _ => ?_
    obtain c | c := k s <;> simp [eLen, Env.Y, eA, eC, c, ha]
    exact sum_congr rfl fun b hb => by simp only [if_pos (mem_range.1 hb)]; rw [← abs_mul_abs_self]; simp [S.fix, abs_div]; ring
  --> c : ¬(a = b ∧ exact j < eCw j q a)
  --> ⊢ |∑ a_1 ∈ range (env j).nq, ∑ s ∈ range ((env j).chi a_1), (env j).Y q ⟨a_1, s⟩.fst ⟨a_1, s⟩.snd a * (env j).Y q ⟨a_1, s⟩.fst ⟨a_1, s⟩.snd b - rough j q (seat j q a) (seat j q b) 1| ≤ rough j q (seat j q a) (seat j q b) 0
  obtain ⟨a1, a2, -⟩ := h.sec.1 a ha; obtain ⟨b1, b2, b3⟩ := h.sec.1 b hb
  --> a1 : seat j q a < 8 * (last j 2 q + 1);  a2 : zSlot (state j 2 q (seat j q a)) = a
  --> b1 : seat j q b < 8 * (last j 2 q + 1);  b2 : zSlot (state j 2 q (seat j q b)) = b
  --> b3 : ∀ s < side j, eAdj j q s ≠ 1 ∨ fOk j 6 s q (seat j q b) (last j 2 s)
  generalize seat j q a = x, seat j q b = y at *
  --> x y : ℕ;  a1 : x < 8 * (last j 2 q + 1);  a2 : zSlot (state j 2 q x) = a
  --> b1 : y < 8 * (last j 2 q + 1);  b2 : zSlot (state j 2 q y) = b
  --> b3 : ∀ s < side j, eAdj j q s ≠ 1 ∨ fOk j 6 s q y (last j 2 s)
  --> ⊢ |… - rough j q x y 1| ≤ rough j q x y 0
  have := unit_pos j 6 q (y / 8); have := unit_pos j 5 q (x / 8)
  --> this✝ : 0 < unit j 6 q (y / 8);  this : 0 < unit j 5 q (x / 8)
  simp only [rough, ↓reduceIte, one_ne_zero, mul_div_assoc, degree]
  rw [scaled (by positivity), sum_div]; simp only [Nat.cast_sum, sum_mul, ← sum_sub_distrib]
  refine sum_near fun s hs => ?_
  --> s : ℕ;  hs : s < eNq j
  --> ⊢ |(∑ x ∈ range (eChi j s), (env j).Y q s x a * (env j).Y q s x b) / (↑(unit j 6 q (y / 8) * unit j 5 q (x / 8)) / 4951760157141521099596496896) - (↑(if eAdj j q s = 1 then fDot j (fRow j 6 s q y) (fRow j 5 s q x) (fine j 6 (imp j q (y / 8)) (imp j q (x / 8))) else 0) - ↑(eAdj j q s * 18014398509481984))| ≤ ↑(eAdj j q s * zErr (ell j q (y / 8) + ell j q (x / 8)) (fine j 6 (imp j q (y / 8)) (imp j q (x / 8))))
  obtain c | c := k s
  --> c : eAdj j s q = 0
  · simp [c, h.adj_comm q, Env.Y, eA]
  --> c : eAdj j s q = 1
  rw [h.adj_comm] at c; simp only [c, if_true, one_mul, Nat.cast_ofNat]
  --> c : eAdj j q s = 1
  --> ⊢ |… - (↑(fDot j (fRow j 6 s q y) (fRow j 5 s q x) …) - 18014398509481984)| ≤ ↑(zErr (ell j q (y / 8) + ell j q (x / 8)) …)
  have := fun e => h.fDot_spec (i := y / 8) (a := y % 8) (k := x / 8) (c := x % 8) (t := 6) (u := 5) (n := 2) (e := e) c c (by omega) (by omega) (by omega) (by omega)
  simp only [Nat.div_add_mod] at this
  --> this : ∀ (e : ℕ), fOk j 6 s q y (last j 2 s) → fOk j 5 s q x (last j 2 s) → 6 < 7 ∧ True ∧ min (6 + 1) 5 = 5 ∧ min (6 / 2) 2 = 2 → (e ≠ 0 → fine j 6 (imp j q (y / 8)) (imp j q (x / 8)) ≠ 0) → Near (∑ x_2 ∈ range (eChi j s), if True ∨ eSgn j (flip j s) s x_2 % 2 = 2 then fX j 6 s q y x_2 * fX j 5 s q x x_2 else 0) (fDot j (fRow j 6 s q y) (fRow j 5 s q x) e) (zErr (ell j q (y / 8) + ell j q (x / 8)) e)
  refine ((this _ ((b3 s hs).resolve_left (· c)) (h.rows c a1).2 (by decide) id).congr ?_).1.trans_eq' (by rw [mul_div_cancel_right₀ _ (by norm_num)])
  --> ⊢ (∑ x_1 ∈ range (eChi j s), if True ∨ eSgn j (flip j s) s x_1 % 2 = 2 then fX j 6 s q y x_1 * fX j 5 s q x x_1 else 0) = … * 16
  simp only [sum_div, sum_mul, Env.Y, h.A_comm s, ← a2, ← b2]
  --> ⊢ … = ∑ i ∈ range (eChi j s), eC j s i * eA j q s (zSlot (state j 2 q x)) i * (eC j s i * eA j q s (zSlot (state j 2 q y)) i) / … * 16
  exact sum_congr rfl fun g _ => by simp [fX, scale]; /-> g : ℕ;  x✝ : g ∈ range (eChi j s)  ⊢ eA j q s (slot j 2 q y) g * (eC j s g * 281474976710656) / ↑(unit j 6 q (y / 8)) * (eA j q s (slot j 2 q x) g * (eC j s g * 281474976710656) / ↑(unit j 5 q (x / 8))) = eC j s g * eA j q s (zSlot (state j 2 q x)) g * (eC j s g * eA j q s (zSlot (state j 2 q y)) g) / (↑(unit j 6 q (y / 8)) * ↑(unit j 5 q (x / 8)) / 4951760157141521099596496896) * 16 -/ ring

theorem norm0_spec (o : ℕ) : (env j).N0 q (2 * o) ≤ norm0 j q o := by
  rw [Env.N0, sum_cmp (fun a b => by rw [Env.R0_symm, mul_comm]) id]
  --> ⊢ ∑ a ∈ range ((env j).chi q), ∑ b ∈ range ((env j).chi q), ↑(zCmp (id a) (id b)) * ((env j).R0 q a b ^ 2 / ((env j).c q a * (env j).c q b) ^ (2 * o)) ≤ norm0 j q o
  refine sum_le_sum fun a ha => sum_le_sum fun b hb => ?_
  --> a : ℕ;  ha : a ∈ range ((env j).chi q);  b : ℕ;  hb : b ∈ range ((env j).chi q)
  --> ⊢ … ≤ r0 j q a b / (cc j q a * cc j q b) ^ o
  simp only [r0, cc_eq ha, cc_eq hb, ← mul_div_assoc, pow_mul, mul_pow, id]
  --> ⊢ ↑(zCmp a b) * (env j).R0 q a b ^ 2 / ((eC j q a ^ 2) ^ o * (eC j q b ^ 2) ^ o) ≤ (if b ≤ a then ↑(zCmp a b) * (|gram j q a b 1 - if a = b then eC j q a ^ 2 else 0| + gram j q a b 0) ^ 2 else 0) / ((eC j q a ^ 2) ^ o * (eC j q b ^ 2) ^ o)
  refine div_le_div_of_nonneg_right ?_ (by positivity)
  --> ⊢ ↑(zCmp a b) * (env j).R0 q a b ^ 2 ≤ if b ≤ a then … else 0
  by_cases c : b ≤ a
  --> c : b ≤ a
  · grw [if_pos c, ← h.gram_spec (mem_range.1 ha) (mem_range.1 hb), ← abs_add_le, sq_abs, sub_add_sub_cancel']; /-> ⊢ ↑(zCmp a b) * (env j).R0 q a b ^ 2 ≤ ↑(zCmp a b) * ((env j).YY q a b - if a = b then eC j q a ^ 2 else 0) ^ 2 -/ rfl
  --> c : ¬b ≤ a
  · simp [c, show zCmp a b = 0 by unfold zCmp; /-> ⊢ min (a + 1 - b) 2 = 0 -/ omega]

theorem z01_spec : (env j).sector q 0 = x0 j q ∧ |(env j).sector q 1 + (env j).sector q 0 - z01 j q 1| ≤ z01 j q 0 := by
  obtain ⟨e0, e1, -⟩ := (env j).sector_sums q
  --> e0 : (env j).sector q 0 = ∑ a ∈ range ((env j).chi q), (env j).c q a ^ 4
  --> e1 : (env j).sector q 1 = ∑ a ∈ range ((env j).chi q), (env j).c q a ^ 2 * (env j).YY q a a - (env j).sector q 0
  rw [e1, sub_add_cancel]
  --> ⊢ (env j).sector q 0 = x0 j q ∧ |∑ a ∈ range ((env j).chi q), (env j).c q a ^ 2 * (env j).YY q a a - z01 j q 1| ≤ z01 j q 0
  refine ⟨e0.trans (sum_congr rfl fun a ha => by rw [cc_eq ha]; ring), sum_near fun a ha => ?_⟩
  --> a : ℕ;  ha : a < (env j).chi q
  --> ⊢ |(env j).c q a ^ 2 * (env j).YY q a a - cc j q a * gram j q a a 1| ≤ cc j q a * gram j q a a 0
  grw [cc_eq (mem_range.2 ha), ← mul_sub, abs_mul, abs_sq, h.gram_spec ha ha]

theorem isFlip : (env j).Flip q σ τ := ⟨env_valid h.valid, env_aut h.valid _, (flip_fix le_rfl).2, fun p hp => by
  --> ⊢ σ (σ p) = p ∧ ∀ a < (env j).chi p, τ (σ p) a = τ p a
  unfold flip; split_ifs; /-> h✝ : 1 < eNg j ∧ eAct j 1 q = q  ⊢ eAct j 1 (eAct j 1 p) = p ∧ ∀ a < (env j).chi p, eSgn j 1 (eAct j 1 p) a = eSgn j 1 p a -/ exacts [(h.all p hp).1.2.2.2, by simp [eAct]]⟩

end Sector

def ra (j q s i : ℕ) : ℕ := slot j 2 (chunk j q s (i / 8) / 64) (8 * (chunk j q s (i / 8) % 64) + i % 8)
def om (j q s u : ℕ) : ℝ := √(mult j q s (chunk j q s u / 64) (chunk j q s u % 64))

section
variable (j q s)
def Δ (i k : ℕ) : ℝ := om j q s (i / 8) * om j q s (k / 8) * (env j).part q σ τ s (𝐩 (i / 8)) (𝐩 (k / 8)) (ra j q s i) (ra j q s k) / (whole j / 𝟚80)
def Yc (k b : ℕ) : ℝ := om j q s (k / 8) * (env j).Y q (𝐩 (k / 8)) (ra j q s k) b
irreducible_def cellAt (t z : ℕ) : ℕ := cell j q s t (wAt j (src0 j q s t % 𝟚32)) (tAt j (src0 j q s t / 𝟚32)) (tDiv j (src0 j q s t / 𝟚32))
  (vRow j q s t) (yRow j q s t) (pDiv j q s t) (factor j q s t) (bias j q s t) z
def ent (i k : ℕ) : ℕ := cellAt j q s (spot j q s (i / 8) (k / 8) / 2) (if spot j q s (i / 8) (k / 8) % 2 = 0 then 8 * (i % 8) + k % 8 else 8 * (k % 8) + i % 8)
def gEnt (o i v a l : ℕ) : ℕ := if o = 1 then column j q s a l else ent j q s i (8 * v + l)
end

theorem raw_eq (t x : ℕ) {y a b : ℕ} (h : x < 32 ∧ y = t * 32 + x ∧ a = 2 * x + 1 ∧ b = 2 * x) : raw j q s y = cellAt j q s t a + cellAt j q s t b * 𝟚34 := by
  unfold raw; /-> ⊢ (have t := y / 32; have s_1 := src0 j q s t; have y_1 := wAt j (s_1 % 4294967296); have x := tAt j (s_1 / 4294967296); have d := tDiv j (s_1 / 4294967296); have a := part.vRow j q s t; have c := yRow j q s t; have e := pDiv j q s t; have f := factor j q s t; have b := bias j q s t; have v := cell j q s t y_1 x d a c e f b (2 * (y % 32)); cell j q s t y_1 x d a c e f b (2 * (y % 32) + 1) + v * 17179869184) = … -/ simp only [h.2, unpair _ h.1, cellAt_def]

theorem join_congr {a b c d k : ℕ} (h : a = c) (h' : b = d) : a + b * k = c + d * k := by rw [h, h']

theorem unrow (b : ℕ) (_ : x < 4 * n) : (b * (4 * n) + 28 + x) / 4 - 7 = b * n + x / 4 ∧ (b * (4 * n) + 28 + x) % 4 = x % 4 := by rw [mul_left_comm]; /-> ⊢ (4 * (b * n) + 28 + x) / 4 - 7 = b * n + x / 4 ∧ (4 * (b * n) + 28 + x) % 4 = x % 4 -/ omega

theorem about_eq (u : ℕ) : about j q s u 0 = fRow j (2 * s) q (𝐩 u) (8 * 𝐢 u) ∧ about j q s u 1 = fRow j (2 * s + 1) q (𝐩 u) (8 * 𝐢 u) ∧
    about j q s u 2 = unit j (2 * s) (𝐩 u) (𝐢 u) ∧ about j q s u 3 = unit j (2 * s + 1) (𝐩 u) (𝐢 u) ∧ about j q s u 4 = imp j (𝐩 u) (𝐢 u) ∧
    about j q s u 5 = ell j (𝐩 u) (𝐢 u) ∧ about j q s u 6 = μ u ∧ about j q s u 7 = mass j q s (𝐩 u) (𝐢 u) := by
  simp +decide only [about, aboutT, unpair', ↓reduceIte, Nat.reduceMod]; /-> ⊢ fRow j (2 * s + 0) q (chunk j q s u / 64) (8 * (chunk j q s u % 64)) = … ∧ True ∧ unit j (2 * s + 0) (chunk j q s u / 64) (chunk j q s u % 64) = … ∧ True -/ simp only [add_zero, and_self]

theorem next_row (h : fOk j t q p a (last j s q)) (hs : min (t / 2) 2 = s) (b : ℕ) : zNext (fRow j t q p a) b = fRow j t q p (a + b) := by
  have h := h.1.2.1
  --> h : fOk.x j t q p a (last j s q) / 288230376151711744 = last j s q
  have k : last j s q ≤ fFirst j t q p / 𝟚58 := by unfold fFirst; rw [hs]; /-> ⊢ last j s q ≤ (cum j ((q * side j + p) * 14 + 2 * t) + last j s q * 288230376151711744 + 4) / 288230376151711744 -/ omega
  unfold fOk.x at h; unfold zNext; rw [h]; unfold fRow zNext at h ⊢
  --> h : (fFirst j t q p + a * (fFirst j t q p / 288230376151711744 * 4 + 4294967300)) / 288230376151711744 = last j s q
  --> ⊢ fFirst j t q p + a * (fFirst j t q p / 288230376151711744 * 4 + 4294967300) + b * (last j s q * 4 + 4294967300) = fFirst j t q p + (a + b) * (fFirst j t q p / 288230376151711744 * 4 + 4294967300)
  rw [k.antisymm (h ▸ Nat.div_le_div_right (Nat.le_add_right ..)), add_mul, add_assoc]

theorem mult_le (j q s p i : ℕ) : mult j q s p i ≤ 2 := by unfold mult zCmp; /-> ⊢ (if eAdj j p q ≠ 1 ∨ last j 2 p < i then 0 else if act j (g j q) p = p then (s + sign j (g j q) p i + 1) % 2 else min (act j (g j q) p + 1 - p) 2) ≤ 2 -/ split_ifs <;> omega

theorem scan_one {A S : ℕ → ℕ} (h : a < 𝟚32 ∧ n < 𝟚32) : scanM A S a 1 n = ∑ i ∈ range n, S (A (a + i)) := by rw [scan_eq (by omega)]; /-> ⊢ ∑ i ∈ range n, S (A (a + 1 * i)) = ∑ i ∈ range n, S (A (a + i)) -/ simp only [one_mul]

theorem sqrt_le_mul {x y c : ℝ} (h : x ≤ c ^ 2 * y) (hc : 0 ≤ c := by positivity) : √x ≤ c * √y := by grw [h, Real.sqrt_mul (sq_nonneg c), Real.sqrt_sq hc]

namespace Part
variable (h : Part j q s)
include h

theorem size : nu j q s < 8192 ∧ last j s q < 64 := ⟨h.ok.2.2.2.1.1, last_lt ..⟩

theorem mem (hu : u < nu j q s) : eAdj j (𝐩 u) q = 1 ∧ 𝐢 u ≤ last j 2 (𝐩 u) ∧ (flip j q = 0 → s = 0) ∧
    ∀ a < 8, ∀ l < 2, fOk j (2 * s + l) q (𝐩 u) (8 * 𝐢 u + a) (last j s q) := by
  have k := (if_pos rfl).ge.trans (term_le (h.ok.1 (chunk j q s u) (by unfold chunk side; have := h.lt; exact Nat.mod_lt _ (by omega))).le hu :)
  --> k : 1 ≤ min 1 (mult j q s (chunk j q s u / 64) (chunk j q s u % 64))
  replace k := ite_ne_left_iff.1 (Nat.one_le_iff_ne_zero.1 (le_min_iff.1 k).2)
  --> k : ¬(eAdj j (chunk j q s u / 64) q ≠ 1 ∨ last j 2 (chunk j q s u / 64) < chunk j q s u % 64) ∧ 0 ≠ if act j (g j q) (chunk j q s u / 64) = chunk j q s u / 64 then (s + sign j (g j q) (chunk j q s u / 64) (chunk j q s u % 64) + 1) % 2 else zCmp (act j (g j q) (chunk j q s u / 64)) (chunk j q s u / 64)
  refine ⟨by omega, by omega, fun e => ?_, fun a ha l hl => ?_⟩
  --> e : flip j q = 0  ⊢ s = 0
  · have := h.two; simp [g, e, act, sign, eAct, eSgn] at k; /-> this : s < 2;  k : (eAdj j (chunk j q s u / 64) q = 1 ∧ chunk j q s u % 64 ≤ last j 2 (chunk j q s u / 64)) ∧ ¬0 = (s + 1) % 2 -/ omega
  --> a : ℕ;  ha : a < 8;  l : ℕ;  hl : l < 2
  · simpa only [unpair' a hl, m] using (h.ok.2.1 u hu).2.1 (2 * a + l) (by omega)

theorem lists : (env j).Lists q σ τ s (8 * nu j q s) (fun i => 𝐩 (i / 8)) (ra j q s) fun i => om j q s (i / 8) := fun f f' hf hf' => by
  --> ⊢ ∑ x ∈ (env j).states, f x.fst x.snd * f' x.fst x.snd = ∑ i ∈ range (8 * nu j q s), (fun i => om j q s (i / 8)) i * f ((fun i => chunk j q s (i / 8) / 64) i) (ra j q s i) * ((fun i => om j q s (i / 8)) i * f' ((fun i => chunk j q s (i / 8) / 64) i) (ra j q s i))
  have := sum_count h.ok.1 (fun x => ∑ a ∈ range 8, mult j q s (x / 64) (x % 64) * (f * f') (x / 64) (slot j 2 (x / 64) (8 * (x % 64) + a)))
    fun x hx => by simp [mult, mt (@adj_lt j (x / 64) q) (by unfold side at hx; /-> x : ℕ;  hx : ¬x < 64 * eNq j  ⊢ ¬(x / 64 < eNq j ∧ q < eNq j) -/ omega)]
  --> this : ∑ a ∈ range (nu j q s), ∑ a_1 ∈ range 8, ↑(mult j q s (chunk j q s a / 64) (chunk j q s a % 64)) * (f * f') (chunk j q s a / 64) (slot j 2 (chunk j q s a / 64) (8 * (chunk j q s a % 64) + a_1)) = ∑ b ∈ range (64 * side j), ↑(min 1 (mult j q s (b / 64) (b % 64))) * ∑ a ∈ range 8, ↑(mult j q s (b / 64) (b % 64)) * (f * f') (b / 64) (slot j 2 (b / 64) (8 * (b % 64) + a))
  rw [h.isFlip.fold _ cmp_add hf hf', Env.states, sum_sigma]; rw [sum_mul_range] at this ⊢
  --> this : … = ∑ j_1 ∈ range (side j), ∑ k ∈ range 64, ↑(min 1 (mult j q s ((64 * j_1 + k) / 64) ((64 * j_1 + k) % 64))) * ∑ a ∈ range 8, ↑(mult j q s ((64 * j_1 + k) / 64) ((64 * j_1 + k) % 64)) * (f * f') ((64 * j_1 + k) / 64) (slot j 2 ((64 * j_1 + k) / 64) (8 * ((64 * j_1 + k) % 64) + a))
  --> ⊢ (long)
  refine .trans (sum_congr rfl fun p (hp : p ∈ range (eNq j)) => ?_) (this.symm.trans (sum_congr rfl fun u _ => sum_congr rfl fun a ha => ?_)) <;> clear this
  swap; · simp only [ra, om, unpair' u (mem_range.1 ha), Pi.mul_apply]; /-> u : ℕ;  x✝ : u ∈ range (nu j q s);  a : ℕ;  ha : a ∈ range 8  ⊢ (long) -/ rw [mul_mul_mul_comm, Real.mul_self_sqrt (Nat.cast_nonneg _)]
  --> p : ℕ;  hp : p ∈ range (eNq j)
  --> ⊢ ∑ s ∈ range ((env j).chi p), ↑(zCmp (σ ⟨p, s⟩.fst) ⟨p, s⟩.fst) * (f ⟨p, s⟩.fst ⟨p, s⟩.snd * f' ⟨p, s⟩.fst ⟨p, s⟩.snd) = ∑ k ∈ range 64, ↑(min 1 (mult j q s ((64 * p + k) / 64) ((64 * p + k) % 64))) * ∑ a ∈ range 8, ↑(mult j q s ((64 * p + k) / 64) ((64 * p + k) % 64)) * (f * f') ((64 * p + k) / 64) (slot j 2 ((64 * p + k) / 64) (8 * ((64 * p + k) % 64) + a))
  rw [mem_range] at hp; simp +contextual only [fun i (hi : i ∈ range 64) => unpair' p (mem_range.1 hi)]
  --> hp : p < eNq j
  --> ⊢ ∑ x ∈ range (eChi j p), ↑(zCmp (σ p) p) * (f p x * f' p x) = ∑ x ∈ range 64, ↑(min 1 (mult j q s p x)) * ∑ x_1 ∈ range 8, ↑(mult j q s p x) * (f * f') p (slot j 2 p (8 * x + x_1))
  rw [h.sum_chunks hp _ fun b hb => by simp [hf.off p b (hb ·.1)], sum_trim (n := 64) (m := last j 2 p + 1) fun i hi => by
    --> i : ℕ;  hi : 64 ≤ i ∨ last j 2 p + 1 ≤ i
    --> ⊢ ↑(min 1 (mult j q s p i)) * ∑ x ∈ range 8, ↑(mult j q s p i) * (f * f') p (slot j 2 p (8 * i + x)) = 0
    simp [mult, show last j 2 p < i by have := last_lt j 2 p; /-> this : last j 2 p < 64 -/ omega]]
  --> ⊢ ∑ i ∈ range (last j 2 p + 1), ∑ a ∈ range 8, ↑(zCmp (σ p) p) * (f p (slot j 2 p (8 * i + a)) * f' p (slot j 2 p (8 * i + a))) = ∑ k ∈ range (last j 2 p + 1), ↑(min 1 (mult j q s p k)) * ∑ x ∈ range 8, ↑(mult j q s p k) * (f * f') p (slot j 2 p (8 * k + x))
  refine sum_congr rfl fun i hi => .trans (sum_congr rfl fun a ha => ?_) (mul_sum ..).symm
  --> i : ℕ;  hi : i ∈ range (last j 2 p + 1);  a : ℕ;  ha : a ∈ range 8
  --> ⊢ … = ↑(min 1 (mult j q s p i)) * (↑(mult j q s p i) * (f * f') p (slot j 2 p (8 * i + a)))
  rw [mem_range_succ_iff] at hi
  --> hi : i ≤ last j 2 p
  have e := ((h.move (@flip_fix j q _ le_rfl).1 hp hi).2.2 a (mem_range.1 ha)).2
  --> e : slot j 2 p (8 * i + a) < eChi j p → τ p (slot j 2 p (8 * i + a)) = sign j (flip j q) p i
  generalize slot j 2 p _ = b at *
  --> b : ℕ;  e : b < eChi j p → τ p b = sign j (flip j q) p i
  --> ⊢ ↑(zCmp (σ p) p) * (f p b * f' p b) = ↑(min 1 (mult j q s p i)) * (↑(mult j q s p i) * (f * f') p b)
  by_cases z : f p b = 0; /-> z : f p b = 0 -/ simp [z]
  --> z : ¬f p b = 0
  obtain ⟨h1, h2⟩ : b < eChi j p ∧ eAdj j p q = 1 := of_not_not (mt (hf.off p b) z)
  suffices mult j q s p i = zCmp (σ p) p by rw [this]; /-> this : mult j q s p i = zCmp (σ p) p  ⊢ ↑(zCmp (σ p) p) * (f p b * f' p b) = ↑(min 1 (zCmp (σ p) p)) * (↑(zCmp (σ p) p) * (f * f') p b) -/ cases zCmp (σ p) p <;> simp
  rw [mult, if_neg (by omega)]; refine ite_eq_right_iff.2 fun (c : σ p = p) => ?_
  --> c : σ p = p  ⊢ (s + sign j (g j q) p i + 1) % 2 = zCmp (act j (g j q) p) p
  have := hf.move p b
  --> this : f (σ p) b = (-1) ^ s * (-1) ^ τ p b * f p b
  rw [c, ← pow_add, e h1, right_eq_mul₀ z, neg_one_pow_eq_one_iff_even (by norm_num), Nat.even_iff] at this
  --> this : (s + sign j (flip j q) p i) % 2 = 0
  unfold zCmp g act; /-> ⊢ (s + sign j (flip j q) p i + 1) % 2 = min (σ p + 1 - p) 2 -/ omega

theorem cell_spec (ok : spotOk j q s t u v = 1) (hu : u < nu j q s) (hv : v < nu j q s) (ha : a < 8) (hc : c < 8) :
    Cell (Δ j q s (8 * u + a) (8 * v + c)) (cellAt j q s t (8 * a + c)) (err j q s t / 128) := by
  obtain ⟨ht, e1, e2, le, dv⟩ := Nat.one_ne_zero.ite_eq_left_iff.1 ok
  --> ht : t < nu j q s * span j q s;  e1 : tile j q s t / 4294967296 = u
  --> e2 : tile j q s t % 4294967296 = v;  le : about j q s v 4 ≤ about j q s u 4
  --> dv : whole j % pUnit j q s u v = 0
  replace ok (z) (hz : z < 64) : cellAt j q s t z < 𝟚64 := by
    have := h.ok.2.2.1 (t * 32 + z / 2) (by omega)
    --> this : raw j q s (t * 32 + z / 2) ≤ 18446744073709551615
    rw [raw_eq t (z / 2) ⟨by omega, rfl, rfl, rfl⟩] at this
    --> this : cellAt j q s t (2 * (z / 2) + 1) + cellAt j q s t (2 * (z / 2)) * 17179869184 ≤ 18446744073709551615
    obtain e | e : 2 * (z / 2) = z ∨ 2 * (z / 2) + 1 = z := by omega
    all_goals rw [e] at this; omega
  obtain ⟨p1, p2, p3, p4⟩ := h.mem hu; obtain ⟨r1, r2, -, r4⟩ := h.mem hv
  --> p1 : eAdj j (chunk j q s u / 64) q = 1;  p2 : chunk j q s u % 64 ≤ last j 2 (chunk j q s u / 64)
  --> p3 : flip j q = 0 → s = 0
  --> p4 : ∀ a < 8, ∀ l < 2, fOk j (2 * s + l) q (chunk j q s u / 64) (8 * (chunk j q s u % 64) + a) (last j s q)
  --> r1 : eAdj j (chunk j q s v / 64) q = 1;  r2 : chunk j q s v % 64 ≤ last j 2 (chunk j q s v / 64)
  --> r4 : ∀ a < 8, ∀ l < 2, fOk j (2 * s + l) q (chunk j q s v / 64) (8 * (chunk j q s v % 64) + a) (last j s q)
  have hs := h.two; simp only [about_eq] at le
  --> hs : s < 2
  --> le : imp j (chunk j q s v / 64) (chunk j q s v % 64) ≤ imp j (chunk j q s u / 64) (chunk j q s u % 64)
  have K (f) (hf : f ≤ 1) : Src j (src j q s t f) (8 * a + c) ((-1) ^ (f * (s + τ (𝐩 v) (slot j 2 (𝐩 v) (8 * 𝐢 v + c)))) *
      (env j).K q (𝐩 u) (eAct j (f * flip j q) (𝐩 v)) (slot j 2 (𝐩 u) (8 * 𝐢 u + a)) (slot j 2 (𝐩 v) (8 * 𝐢 v + c))) := by
    obtain ⟨g1, g2⟩ := flip_fix (mul_le_of_le_one_left' (a := flip j q) hf)
    --> g1 : f * flip j q < eNg j + 2;  g2 : eAct j (f * flip j q) q = q
    obtain ⟨m1, m2, m3⟩ := h.move g1 (adj_lt r1).1 r2
    --> m1 : chunk j q s v % 64 ≤ last j 2 (eAct j (f * flip j q) (chunk j q s v / 64))
    --> m2 : imp j (eAct j (f * flip j q) (chunk j q s v / 64)) (chunk j q s v % 64) = imp j (chunk j q s v / 64) (chunk j q s v % 64)
    have A := env_aut h.valid (f * flip j q); have V := env_valid h.valid
    --> A : (env j).Aut (eAct j (f * flip j q)) (eSgn j (f * flip j q));  V : (env j).Valid
    simp only [src, e1, e2, act, g]
    --> ⊢ Src j (source j q (chunk j q s u / 64) … (chunk j q s u % 64) (chunk j q s v % 64) (f * (s + sign j (flip j q) (chunk j q s v / 64) (chunk j q s v % 64)))) (8 * a + c) ((-1) ^ (f * (s + τ (chunk j q s v / 64) …)) * (env j).K q (chunk j q s u / 64) (eAct j (f * flip j q) (chunk j q s v / 64)) (slot j 2 (chunk j q s u / 64) (8 * (chunk j q s u % 64) + a)) (slot j 2 (chunk j q s v / 64) (8 * (chunk j q s v % 64) + c)))
    refine (congrArg _ ?_).mp (h.source_spec p1 (((congrArg _ g2.symm).trans (A.adj ..)).trans r1) p2 m1 ha hc (m2.trans_le le) _)
    --> ⊢ (-1) ^ … * (env j).K q (chunk j q s u / 64) … … (slot j 2 (eAct j (f * flip j q) (chunk j q s v / 64)) (8 * (chunk j q s v % 64) + c)) = (-1) ^ (f * (s + τ (chunk j q s v / 64) …)) * (env j).K q (chunk j q s u / 64) (eAct j (f * flip j q) (chunk j q s v / 64)) (slot j 2 (chunk j q s u / 64) (8 * (chunk j q s u % 64) + a)) (slot j 2 (chunk j q s v / 64) (8 * (chunk j q s v % 64) + c))
    rw [(m3 c hc).1, mul_eq_mul_right_iff, or_iff_not_imp_right]
    --> ⊢ ¬… = 0 → (-1) ^ (f * (s + sign j (flip j q) (chunk j q s v / 64) (chunk j q s v % 64))) = (-1) ^ (f * (s + τ (chunk j q s v / 64) (slot j 2 (chunk j q s v / 64) (8 * (chunk j q s v % 64) + c))))
    exact fun z => by rw [((h.move (flip_fix le_rfl).1 (adj_lt r1).1 r2).2.2 c hc).2 ((V.K_supp ((V.K_symm ..).trans_ne z)).2.1.trans_eq (A.chi _))]
  have s1 : src1 j q s t = src j q s t 1 := ite_eq_right_iff.2 fun e => by simp [src0, src, e, p3 e, sign, eSgn]
  have P := (h.fDot_spec (t := 2 * s) p1 r1 p2 r2 ha hc (p4 a ha 0 two_pos) (r4 c hc 1 one_lt_two) (by omega) id).div dv
    (y := (∑ b ∈ range (eChi j q), if τ q b % 2 = s then (env j).Y q (𝐩 u) (slot j 2 (𝐩 u) (8 * 𝐢 u + a)) b *
      ((env j).Y q (𝐩 v) (slot j 2 (𝐩 v) (8 * 𝐢 v + c)) b / eC j q b) else 0) * -𝟚88) (by
    have := unit_pos j (2 * s) (𝐩 u) (𝐢 u); have := unit_pos j (2 * s + 1) (𝐩 v) (𝐢 v)
    --> this✝ : 0 < unit j (2 * s) (chunk j q s u / 64) (chunk j q s u % 64)
    --> this : 0 < unit j (2 * s + 1) (chunk j q s v / 64) (chunk j q s v % 64)  ⊢ (long)
    simp only [sum_mul, mul_sum, hs.ne, false_or, pUnit, about_eq, fX, unpair' _ ha, unpair' _ hc, Env.Y]; simp (disch := omega) only [scale, if_pos, if_neg]
    exact sum_congr rfl fun b _ => by split_ifs <;> push_cast <;> field_simp <;> ring)
  have n1 := next_row (p4 0 (by decide) 0 two_pos) (by omega); have n2 := next_row (r4 0 (by decide) 1 one_lt_two) (by omega)
  --> n1 : ∀ (b : ℕ), zNext (fRow j (2 * s + 0) q (chunk j q s u / 64) (8 * (chunk j q s u % 64) + 0)) b = fRow j (2 * s + 0) q (chunk j q s u / 64) (8 * (chunk j q s u % 64) + 0 + b)
  --> n2 : ∀ (b : ℕ), zNext (fRow j (2 * s + 1) q (chunk j q s v / 64) (8 * (chunk j q s v % 64) + 0)) b = fRow j (2 * s + 1) q (chunk j q s v / 64) (8 * (chunk j q s v % 64) + 0 + b)
  simp only [add_zero] at n1 n2; replace ok := ok (8 * a + c) (by omega)
  --> n1 : ∀ (b : ℕ), zNext (fRow j (2 * s) q (chunk j q s u / 64) (8 * (chunk j q s u % 64))) b = fRow j (2 * s) q (chunk j q s u / 64) (8 * (chunk j q s u % 64) + b)
  --> n2 : ∀ (b : ℕ), zNext (fRow j (2 * s + 1) q (chunk j q s v / 64) (8 * (chunk j q s v % 64))) b = fRow j (2 * s + 1) q (chunk j q s v / 64) (8 * (chunk j q s v % 64) + b)
  --> ok : cellAt j q s t (8 * a + c) < 18446744073709551616
  have f : (factor j q s t % 4 < 2 → src0 j q s t = src1 j q s t) ∧ factor j q s t % 2 = fine j (2 * s) (imp j (𝐩 u) (𝐢 u)) (imp j (𝐩 v) (𝐢 v)) ∧
      factor j q s t / 4 % 𝟚20 = zOmega (μ u * μ v) := by
    clear ok; simp only [factor, e1, e2, about_eq, fine, zOmega]; split_ifs <;> omega
  have e (x z) : kDot j (wAt j (x % 𝟚32)) (tAt j (x / 𝟚32) + z * 4294967297) (tDiv j (x / 𝟚32) % 2) / (tDiv j (x / 𝟚32) / 2) = kCell j x z := by
    unfold kCell; /-> ⊢ … = have d := tDiv j (x / 4294967296); kDot j (wAt j (x % 4294967296)) (tAt j (x / 4294967296) + z * 4294967297) (d % 2) / (d / 2) -/ with_reducible rfl
  revert ok; rw [cellAt_def]; unfold cell; simp only [e, f.2, unpair' a hc, part.vRow, yRow, e1, e2, about_eq, n1, n2]
  rw [ite_eq_right_iff.2 fun c => by rw [f.1 c]]
  refine fun ok => scale_spec (mult_le ..) (mult_le ..) ok (r := err j q s t - 65)
    (x := (env j).part q σ τ s (𝐩 u) (𝐩 v) (slot j 2 (𝐩 u) (8 * 𝐢 u + a)) (slot j 2 (𝐩 v) (8 * 𝐢 v + c)) * 𝟚88 / whole j) (fun y => ?_) ?_ (by linarith only)
  swap; simp only [Δ, om, ra, unpair' _ ha, unpair' _ hc]; ring
  --> y : 0 < kCell j (src0 j q s t) (8 * a + c) + kCell j (src1 j q s t) (8 * a + c) + fDot j (fRow j (2 * s) q (chunk j q s u / 64) (8 * (chunk j q s u % 64) + a)) (fRow j (2 * s + 1) q (chunk j q s v / 64) (8 * (chunk j q s v % 64) + c)) (fine j (2 * s) (imp j (chunk j q s u / 64) (chunk j q s u % 64)) (imp j (chunk j q s v / 64) (chunk j q s v % 64))) / pDiv j q s t + 34359738368 - bias j q s t
  --> ⊢ (long)
  rw [Nat.cast_sub (Nat.lt_of_sub_pos y).le, h.isFlip.part_eq hs]
  have k0 := (K 0 zero_le_one).1; have k1 := (K 1 le_rfl).1
  simp only [zero_mul, one_mul, pow_add, show ∀ p, eAct j 0 p = p by simp [eAct], abs_le] at k0 k1 P ⊢
  simp only [bias, err, pDiv, e1, e2, about_eq, f.2, s1, src0]; push_cast at P ⊢; constructor <;> [linear_combination k0.1 + k1.1 + P.1; linear_combination k0.2 + k1.2 + P.2]

theorem symm (i k : ℕ) : Δ j q s i k = Δ j q s k i := by rw [Δ, h.isFlip.part_symm, mul_comm (om ..), Δ]

theorem ent_spec (hi : i / 8 < nu j q s) (hk : k / 8 < nu j q s) : Cell (Δ j q s i k) (ent j q s i k) (err j q s (spot j q s (i / 8) (k / 8) / 2) / 128) := by
  have c := (h.ok.2.1 _ hi).1 _ hk; have l (i : ℕ) : i % 8 < 8 := by omega
  --> c : (if spot j q s (i / 8) (k / 8) % 2 = 0 then spotOk j q s (spot j q s (i / 8) (k / 8) / 2) (i / 8) (k / 8) else spotOk j q s (spot j q s (i / 8) (k / 8) / 2) (k / 8) (i / 8)) = 1
  unfold ent; split_ifs at c ⊢
  --> h✝ : spot j q s (i / 8) (k / 8) % 2 = 0
  --> c : spotOk j q s (spot j q s (i / 8) (k / 8) / 2) (i / 8) (k / 8) = 1
  --> ⊢ Cell (Δ j q s i k) (cellAt j q s (spot j q s (i / 8) (k / 8) / 2) (8 * (i % 8) + k % 8)) …
  · simpa only [Nat.div_add_mod] using h.cell_spec c hi hk (l i) (l k)
  --> h✝ : ¬spot j q s (i / 8) (k / 8) % 2 = 0
  --> c : spotOk j q s (spot j q s (i / 8) (k / 8) / 2) (k / 8) (i / 8) = 1
  --> ⊢ Cell (Δ j q s i k) (cellAt j q s (spot j q s (i / 8) (k / 8) / 2) (8 * (k % 8) + i % 8)) …
  · rw [h.symm]; /-> ⊢ Cell (Δ j q s k i) … … -/ simpa only [Nat.div_add_mod] using h.cell_spec c hk hi (l k) (l i)

theorem gather_eq (hu : b / 8 < nu j q s) (hv : x / 4 < nu j q s) :
    gather j q s (spot j q s (b / 8) (x / 4)) (b % 8) (x % 4) = ent j q s b (2 * x + 1) + ent j q s b (2 * x) * 𝟚34 := by
  have c := (h.ok.2.1 _ hu).1 _ hv
  --> c : (if spot j q s (b / 8) (x / 4) % 2 = 0 then spotOk j q s (spot j q s (b / 8) (x / 4) / 2) (b / 8) (x / 4) else spotOk j q s (spot j q s (b / 8) (x / 4) / 2) (x / 4) (b / 8)) = 1
  simp only [gather, ent, show 2 * x / 8 = x / 4 ∧ (2 * x + 1) / 8 = x / 4 by omega]
  generalize spot j q s _ _ = t at *
  --> t : ℕ
  --> c : (if t % 2 = 0 then spotOk j q s (t / 2) (b / 8) (x / 4) else spotOk j q s (t / 2) (x / 4) (b / 8)) = 1
  --> ⊢ (long)
  split_ifs at c ⊢
  --> h✝ : t % 2 = 0;  c : spotOk j q s (t / 2) (b / 8) (x / 4) = 1
  --> ⊢ raw j q s (t / 2 * 32 + (b % 8 * 4 + x % 4)) = cellAt j q s (t / 2) (8 * (b % 8) + (2 * x + 1) % 8) + cellAt j q s (t / 2) (8 * (b % 8) + 2 * x % 8) * 17179869184
  · exact raw_eq _ (b % 8 * 4 + x % 4) (by omega)
  --> h✝ : ¬t % 2 = 0;  c : spotOk j q s (t / 2) (x / 4) (b / 8) = 1
  --> ⊢ zPick (raw j q s (t / 2 * 32 + (x % 4 * 8 + b % 8 / 2) + 4)) (b % 8) + zPick (raw j q s (t / 2 * 32 + (x % 4 * 8 + b % 8 / 2))) (b % 8) * 17179869184 = cellAt j q s (t / 2) (8 * ((2 * x + 1) % 8) + b % 8) + cellAt j q s (t / 2) (8 * (2 * x % 8) + b % 8) * 17179869184
  have e (y r z : ℕ) (k : (z / 2 < 32 ∧ y = t / 2 * 32 + z / 2) ∧ r % 2 = z % 2) : zPick (raw j q s y) r = cellAt j q s (t / 2) z := by
    rw [raw_eq _ _ ⟨k.1.1, k.1.2, rfl, rfl⟩, pick_spec _ _ k.2]
    --> ⊢ cellAt j q s (t / 2) (2 * (z / 2) + 1) ≤ 536870912
    rw [← Nat.div_add_mod (_ + 1) 8]; /-> ⊢ cellAt j q s (t / 2) (8 * ((2 * (z / 2) + 1) / 8) + (2 * (z / 2) + 1) % 8) ≤ 536870912 -/ exact (h.cell_spec c hv hu (by omega) (by omega)).1
  apply join_congr <;> apply e <;> omega

theorem column_spec (hb : b < 8 * (last j s q + 1)) (hk : k < 8 * nu j q s) :
    Cell (Yc j q s k (slot j s q b) / eC j q (slot j s q b) * 𝟚26) (column j q s b k) 1 := by
  obtain ⟨p1, p2, -⟩ := h.mem (u := k / 8) (by omega); have hs := h.two
  --> p1 : eAdj j (chunk j q s (k / 8) / 64) q = 1
  --> p2 : chunk j q s (k / 8) % 64 ≤ last j 2 (chunk j q s (k / 8) / 64);  hs : s < 2
  have x := (h.aVal_spec (t := 2 * s) (a := 8 * 𝐢 (k / 8) + k % 8) p1 (by omega) (by omega) hb 512).1
  have ok := (h.ok.2.1 (k / 8) (by omega)).2.2 (8 * b + k % 8) (by unfold m; /-> ⊢ 8 * b + k % 8 < 64 * (last j s q + 1) -/ omega)
  --> ok : column j q s ((8 * b + k % 8) / 8) (8 * (k / 8) + (8 * b + k % 8) % 8) < 9223372036854775808
  simp only [unpair' b (k.mod_lt (by decide : 0 < 8)), Nat.div_add_mod] at ok
  --> ok : column j q s b k < 9223372036854775808
  simp only [column, about_eq] at ok ⊢; rw [← mul_one (mult ..)] at ok ⊢
  --> ok : zScale (aVal j (2 * s) q (chunk j q s (k / 8) / 64) (state j 2 (chunk j q s (k / 8) / 64) (8 * (chunk j q s (k / 8) % 64) + k % 8)) b 512 / 262144) (zOmega (mult j q s (chunk j q s (k / 8) / 64) (chunk j q s (k / 8) % 64) * 1)) < 9223372036854775808
  --> ⊢ Cell … (zScale (aVal j (2 * s) q (chunk j q s (k / 8) / 64) (state j 2 (chunk j q s (k / 8) / 64) (8 * (chunk j q s (k / 8) % 64) + k % 8)) b 512 / 262144) (zOmega (mult j q s (chunk j q s (k / 8) / 64) (chunk j q s (k / 8) % 64) * 1))) 1
  generalize aVal j _ _ _ _ _ _ = f at *
  --> f : ℕ
  --> x : 0 < f → |eA j (chunk j q s (k / 8) / 64) q (slot j 2 (chunk j q s (k / 8) / 64) (8 * (chunk j q s (k / 8) % 64) + k % 8)) (slot j s q b) * scale (2 * s) (eC j (chunk j q s (k / 8) / 64) (slot j 2 (chunk j q s (k / 8) / 64) (8 * (chunk j q s (k / 8) % 64) + k % 8))) (eC j q (slot j s q b)) / ↑512 * 33554432 - (↑f - 9007199254740992)| ≤ 1
  --> ok : zScale (f / 262144) … < 9223372036854775808  ⊢ Cell … (zScale (f / 262144) …) 1
  refine scale_spec (r := 2) (x := (env j).Y q (𝐩 (k / 8)) (ra j q s k) (slot j s q b) / eC j q (slot j s q b) * 𝟚34) (mult_le ..) one_le_two (ok.trans (by decide))
    (fun c => ?_) (by simp only [Yc, om, Nat.cast_one, Real.sqrt_one]; ring) (by norm_num)
  --> c : 0 < f / 262144
  --> ⊢ |(env j).Y q (chunk j q s (k / 8) / 64) (ra j q s k) (slot j s q b) / eC j q (slot j s q b) * 17179869184 - (↑(f / 262144) - 34359738368)| ≤ 2
  replace x := x (Nat.pos_of_div_pos c); have := floor_near f 𝟚18
  --> x : |eA j (chunk j q s (k / 8) / 64) q (slot j 2 (chunk j q s (k / 8) / 64) (8 * (chunk j q s (k / 8) % 64) + k % 8)) (slot j s q b) * scale (2 * s) (eC j (chunk j q s (k / 8) / 64) (slot j 2 (chunk j q s (k / 8) / 64) (8 * (chunk j q s (k / 8) % 64) + k % 8))) (eC j q (slot j s q b)) / ↑512 * 33554432 - (↑f - 9007199254740992)| ≤ 1
  --> this : ↑(f / 262144) ≤ ↑f / ↑262144 ∧ ↑f / ↑262144 ≤ ↑(f / 262144) + 1
  rw [scale, if_neg (by omega), if_pos (by omega)] at x
  --> x : |… * (eC j (chunk j q s (k / 8) / 64) … / eC j q (slot j s q b) * 68719476736) / ↑512 * 33554432 - (↑f - 9007199254740992)| ≤ 1
  simp only [abs_le, Env.Y, ra] at x ⊢; push_cast at x this; constructor <;> [linear_combination x.1 / 𝟚18 + this.1; linear_combination x.2 / 𝟚18 + this.2]

/-! ### Strips -/

theorem hLine (hb : u0 + b / 8 < nu j q s) (hv : v0 + n ≤ nu j q s) :
    Line 1 (4 * n) (8 * n) (fun x => H j q s (hRow j q s o u0 k v0 n b + 28 + x)) fun l => ent j q s (8 * u0 + b) (8 * v0 + l) := by
  refine ⟨by omega, fun l hl => (h.ent_spec (by omega) (by omega)).1, fun x hx => ?_⟩
  --> x : ℕ;  hx : x < 4 * n
  --> ⊢ … = ent j q s (8 * u0 + b) (8 * v0 + (2 * x + 1)) + ent j q s (8 * u0 + b) (8 * v0 + (2 * x + (1 - 1))) * 17179869184
  rw [hRow, add_right_comm _ _ 28, add_assoc, ← add_assoc (8 * v0), Nat.sub_self, add_zero, show 8 * v0 + 2 * x = 2 * (4 * v0 + x) by ring, ← h.gather_eq (by omega) (by omega)]
  --> ⊢ H j q s ((8 * u0 + b) * (4 * nu j q s) + 28 + (4 * v0 + x)) = gather j q s (spot j q s ((8 * u0 + b) / 8) ((4 * v0 + x) / 4)) ((8 * u0 + b) % 8) ((4 * v0 + x) % 4)
  simp (disch := omega) only [H, unrow, unpair, min_eq_left]

theorem row_le (hb : b < 𝟚16) (hn : n ≤ nu j q s) : b * (4 * n) ≤ 𝟚16 * 𝟚15 := Nat.mul_le_mul hb.le (by have := h.size; /-> this : nu j q s < 8192 ∧ last j s q < 64  ⊢ 4 * n ≤ 32768 -/ omega)

section
variable (hv : v0 + n ≤ nu j q s) (hu : o ≠ 1 → u0 + u < nu j q s) (ha : a < height j q s o u0 k v0 n)
include hv hu ha

theorem gLine : Line 0 (4 * n) (8 * n) (fun x => G j q s o u0 k v0 n u (a * (4 * n) + 28 + x)) (gEnt j q s o (8 * u0 + (8 * u + a)) v0 a) := by
  have le (l) (hl : l < 8 * n) : gEnt j q s o (8 * u0 + (8 * u + a)) v0 a l ≤ 𝟚29 := by
    unfold gEnt height at *; split_ifs at ha ⊢
    --> h✝ : o = 1;  ha : a < 8 * (m j q s + 1)  ⊢ column j q s a l ≤ 536870912
    exacts [(h.column_spec ha (by omega)).1, (h.ent_spec (by omega) (by omega)).1]
  refine ⟨by omega, le, fun x hx => ?_⟩
  --> x : ℕ;  hx : x < 4 * n
  --> ⊢ … = gEnt j q s o (8 * u0 + (8 * u + a)) v0 a (2 * x + 0) + gEnt j q s o (8 * u0 + (8 * u + a)) v0 a (2 * x + (1 - 0)) * 17179869184
  unfold G; extract_lets y b l w; simp only [add_zero, Nat.sub_zero]
  --> y b l w : ℕ
  --> ⊢ w / 17179869184 + w % 1073741824 * 17179869184 = gEnt j q s o (8 * u0 + (8 * u + a)) v0 a (2 * x) + gEnt j q s o (8 * u0 + (8 * u + a)) v0 a (2 * x + 1) * 17179869184
  suffices w = gEnt j q s o (8 * u0 + (8 * u + a)) v0 a (2 * x + 1) + gEnt j q s o (8 * u0 + (8 * u + a)) v0 a (2 * x) * 𝟚34 by
    --> this : w = gEnt j q s o (8 * u0 + (8 * u + a)) v0 a (2 * x + 1) + gEnt j q s o (8 * u0 + (8 * u + a)) v0 a (2 * x) * 17179869184
    have := le (2 * x + 1) (by omega); clear_value w; /-> this : gEnt j q s o (8 * u0 + (8 * u + a)) v0 a (2 * x + 1) ≤ 536870912 -/ omega
  simp only [w, y, b, l, gEnt, unrow a hx, unpair a (show x / 4 < n by omega), min_eq_left (Nat.le_sub_one_of_lt ha), Nat.div_add_mod, ite_not]
  --> ⊢ (if o = 1 then column j q s a (2 * x + 1) + column j q s a (2 * x) * 17179869184 else H j q s (hRow j q s o u0 k v0 n (8 * u + a) + 28 + x)) = (if o = 1 then column j q s a (2 * x + 1) else ent j q s (8 * u0 + (8 * u + a)) (8 * v0 + (2 * x + 1))) + (if o = 1 then column j q s a (2 * x) else ent j q s (8 * u0 + (8 * u + a)) (8 * v0 + 2 * x)) * 17179869184
  unfold height at ha; split_ifs at ha ⊢
  --> h✝ : o = 1;  ha : a < 8 * (m j q s + 1)
  --> ⊢ … = column j q s a (2 * x + 1) + column j q s a (2 * x) * 17179869184
  · with_reducible rfl
  --> h✝ : ¬o = 1;  ha : a < 8 * 1  ⊢ … = … + … * 17179869184
  · simpa only [Nat.sub_self, add_zero] using (h.hLine (u0 := u0) (b := 8 * u + a) (by omega) hv).3 x hx

theorem miss_spec (hb : u0 + b / 8 < nu j q s) (v w : ℕ) :
    |∑ l ∈ range (8 * n), lv (gEnt j q s o (8 * u0 + (8 * u + a)) v0 a l) * lv (ent j q s (8 * u0 + b) (8 * v0 + l)) - 1024 * (w - v)| ≤
      1024 * miss j q s o u0 k v0 n u a b v w := by
  have hn := h.size
  --> hn : nu j q s < 8192 ∧ last j s q < 64
  have h1 := h.row_le (b := a) (by unfold height m at ha; split_ifs at ha <;> omega) (le_of_add_le_right hv)
  --> h1 : a * (4 * n) ≤ 65536 * 32768
  have h2 : hRow j q s o u0 k v0 n b ≤ _ := Nat.add_le_add_right (h.row_le (by omega) le_rfl) _
  --> h2 : hRow j q s o u0 k v0 n b ≤ 65536 * 32768 + 4 * v0
  simp only [miss, GH, unpair' a (b.mod_lt (by decide : 0 < 8)), Nat.div_add_mod, segments, loop_eq]
  --> ⊢ … ≤ 1024 * ↑(fx_dist (∑ i ∈ range ((n + 63) / 64), strip.segment j q s o u0 k v0 n u (a * (4 * n)) (hRow j q s o u0 k v0 n b) i + n * 1125899906842624 + v) (gCorr j q s o u0 k v0 n u a + hCorr j q s o u0 k v0 n b + w) + 8 * n)
  refine (h.gLine hv hu ha).miss (h.hLine (o := o) (k := k) hb hv) rfl (a := (n + 63) / 64 * 8) ?_ (by omega) (scan_one (by omega)) (scan_one (by omega)) v w
  --> ⊢ Rounds 1024 ((n + 63) / 64 * 8) (∑ i ∈ range ((n + 63) / 64), …) (∑ i ∈ range (4 * n), wino (G j q s o u0 k v0 n u (a * (4 * n) + 28 + i) + H j q s (hRow j q s o u0 k v0 n b + 28 + i)))
  conv => enter [4, 1]; rw [show 4 * n = min (4 * n) (256 * ((n + 63) / 64)) by omega]
  --> ⊢ Rounds 1024 ((n + 63) / 64 * 8) … (∑ i ∈ range (min (4 * n) (256 * ((n + 63) / 64))), …)
  rw [← sum_blocks _ (fun l => 4 * min 63 (n - 1 - 64 * l) + 4) _ _ _ fun _ _ => by omega]
  --> ⊢ Rounds 1024 ((n + 63) / 64 * 8) … (∑ j_1 ∈ range ((n + 63) / 64), ∑ k_1 ∈ range (4 * min 63 (n - 1 - 64 * j_1) + 4), wino (G j q s o u0 k v0 n u (a * (4 * n) + 28 + (256 * j_1 + k_1)) + H j q s (hRow j q s o u0 k v0 n b + 28 + (256 * j_1 + k_1))))
  refine .sum fun l hl => ?_
  --> l : ℕ;  hl : l ∈ range ((n + 63) / 64)
  --> ⊢ Rounds 1024 8 (strip.segment j q s o u0 k v0 n u (a * (4 * n)) (hRow j q s o u0 k v0 n b) l) (∑ k_1 ∈ range (4 * min 63 (n - 1 - 64 * l) + 4), wino (G j q s o u0 k v0 n u (a * (4 * n) + 28 + (256 * l + k_1)) + H j q s (hRow j q s o u0 k v0 n b + 28 + (256 * l + k_1))))
  rw [mem_range] at hl
  --> hl : l < (n + 63) / 64
  have e {y} (hy : y ≤ 𝟚16 * 𝟚15 + 4 * v0) (x) : y + 28 + (256 * l + x) = (y + 256 * l) % 𝟚32 + 28 + x := by omega
  simp only [strip.segment, e (le_add_right h1), e h2]
  --> ⊢ Rounds 1024 8 (gKer j q s o u0 k v0 n u (a * (4 * n) + 256 * l) (hRow j q s o u0 k v0 n b + 256 * l) (min 63 (n - 1 - 64 * l))) (∑ x ∈ …, wino (G j q s o u0 k v0 n u ((a * (4 * n) + 256 * l) % 4294967296 + 28 + x) + H j q s ((hRow j q s o u0 k v0 n b + 256 * l) % 4294967296 + 28 + x)))
  exact rows_spec (by decide) (by omega)

end

theorem block_sum (hu : u0 + k ≤ nu j q s) (hv : v0 + n ≤ nu j q s) :
    (schat (range (8 * k)) (range (8 * n)) fun i l => lv (ent j q s (8 * u0 + i) (8 * v0 + l))) ^ 2 ≤ piece j q s 0 u0 k v0 n * (𝟚16 ^ 2) ^ 2 := by
  rw [schat_sq, sum_cmp (fun _ _ => by simp only [mul_comm]) (· / 8), sum_mul_range]
  --> ⊢ ∑ j_1 ∈ range k, ∑ k_1 ∈ range 8, ∑ b ∈ range (8 * k), ↑(zCmp ((8 * j_1 + k_1) / 8) (b / 8)) * (∑ j_2 ∈ range (8 * n), lv (ent j q s (8 * u0 + (8 * j_1 + k_1)) (8 * v0 + j_2)) * lv (ent j q s (8 * u0 + b) (8 * v0 + j_2))) ^ 2 ≤ …
  simp only [piece, strip, zero_ne_one, if_false, Nat.cast_sum, sum_mul]
  --> ⊢ … ≤ ∑ x ∈ range k, ∑ x_1 ∈ range 8, ∑ i ∈ range (8 * (x + 1)), ↑(term j q s 0 u0 k v0 n x x_1 i) * (65536 ^ 2) ^ 2
  refine sum_le_sum fun u hk => sum_le_sum fun a ha => ?_
  --> u : ℕ;  hk : u ∈ range k;  a : ℕ;  ha : a ∈ range 8
  --> ⊢ ∑ b ∈ range (8 * k), ↑(zCmp ((8 * u + a) / 8) (b / 8)) * (∑ j_1 ∈ range (8 * n), lv (ent j q s (8 * u0 + (8 * u + a)) (8 * v0 + j_1)) * lv (ent j q s (8 * u0 + b) (8 * v0 + j_1))) ^ 2 ≤ ∑ i ∈ range (8 * (u + 1)), ↑(term j q s 0 u0 k v0 n u a i) * (65536 ^ 2) ^ 2
  rw [mem_range] at hk ha; rw [(unpair' u ha).1]
  --> hk : u < k;  ha : a < 8  ⊢ ∑ b ∈ range (8 * k), ↑(zCmp u (b / 8)) * … ≤ …
  rw [← sum_subset (range_mono (show 8 * (u + 1) ≤ 8 * k by omega)) fun b _ hb => by simp [show zCmp u (b / 8) = 0 by rw [mem_range] at hb; unfold zCmp; /-> b : ℕ;  x✝ : b ∈ range (8 * k);  hb : ¬b < 8 * (u + 1)  ⊢ min (u + 1 - b / 8) 2 = 0 -/ omega]]
  --> ⊢ ∑ x ∈ range (8 * (u + 1)), ↑(zCmp u (x / 8)) * (∑ j_1 ∈ range (8 * n), … * lv (ent j q s (8 * u0 + x) (8 * v0 + j_1))) ^ 2 ≤ …
  refine sum_le_sum fun b hb => ?_
  --> b : ℕ;  hb : b ∈ range (8 * (u + 1))
  --> ⊢ ↑(zCmp u (b / 8)) * (∑ j_1 ∈ range (8 * n), … * lv (ent j q s (8 * u0 + b) (8 * v0 + j_1))) ^ 2 ≤ ↑(term j q s 0 u0 k v0 n u a b) * (65536 ^ 2) ^ 2
  have := h.miss_spec (o := 0) (u0 := u0) (k := k) (u := u) (b := b) hv (by omega) ha (by rw [mem_range] at hb; omega) 0 0
  --> this : |∑ l ∈ range (8 * n), lv (gEnt j q s 0 (8 * u0 + (8 * u + a)) v0 a l) * lv (ent j q s (8 * u0 + b) (8 * v0 + l)) - 1024 * (↑0 - ↑0)| ≤ 1024 * ↑(miss j q s 0 u0 k v0 n u a b 0 0)
  simp only [term, gEnt, zero_ne_one, if_false, sub_self, mul_zero, sub_zero] at this ⊢; generalize miss j q s 0 u0 k v0 n u a b 0 0 = d at *
  --> d : ℕ
  --> this : |∑ x ∈ range (8 * n), lv (ent j q s (8 * u0 + (8 * u + a)) (8 * v0 + x)) * lv (ent j q s (8 * u0 + b) (8 * v0 + x))| ≤ 1024 * ↑d
  --> ⊢ … ≤ ↑((d / 4194304 + 1) * (d / 4194304 + 1) * zCmp u (b / 8)) * (65536 ^ 2) ^ 2
  grw [← sq_abs, this, Nat.cast_mul, (div_spec d 𝟚22 (by decide)).2]; push_cast; /-> ⊢ ↑(zCmp u (b / 8)) * (1024 * ((↑(d / 4194304) + 1) * 4194304)) ^ 2 ≤ (↑(d / 4194304) + 1) * (↑(d / 4194304) + 1) * ↑(zCmp u (b / 8)) * (65536 ^ 2) ^ 2 -/ exact le_of_eq (by ring)

theorem block_spec (hu : u0 ≤ u ∧ u ≤ nu j q s) (hv : v0 ≤ v ∧ v ≤ nu j q s) :
    (schat (Ico (8 * u0) (8 * u)) (Ico (8 * v0) (8 * v)) fun i k => Δ j q s i k * (whole j / 𝟚80)) ≤ root j q s u0 (u - u0) v0 (v - v0) := by
  unfold root; split_ifs
  --> h✝ : v - v0 = 0
  --> ⊢ (schat (Ico (8 * u0) (8 * u)) (Ico (8 * v0) (8 * v)) fun i k => Δ j q s i k * (↑(whole j) / 1208925819614629174706176)) ≤ 0
  · simp [schat, froOn, show v ≤ v0 by omega]
  --> h✝ : ¬v - v0 = 0
  --> ⊢ … ≤ ((√√(piece j q s 0 u0 (u - u0) v0 (v - v0)) * 65536 + √↑(∑ u ∈ range (u - u0), ∑ v ∈ range (v - v0), err j q s (spot j q s (u0 + u) (v0 + v) / 2) ^ 2) / 16) * (↑(whole j) / 1208925819614629174706176)) ^ 2
  rw [schat_mul_const, mul_pow]; refine mul_le_mul_of_nonneg_right (Real.sqrt_le_iff.1 ?_).2 (sq_nonneg _)
  --> ⊢ √(schat (Ico (8 * u0) (8 * u)) (Ico (8 * v0) (8 * v)) (Δ j q s)) ≤ … + …
  let M (i k : ℕ) := lv (ent j q s (8 * u0 + i) (8 * v0 + k))
  refine le_of_eq_of_le ?_ ((sqrt_schat_add (range (8 * (u - u0))) (range (8 * (v - v0))) M
    fun i k => Δ j q s (8 * u0 + i) (8 * v0 + k) - M i k).trans (add_le_add ?_ ((sqrt_schat_le ..).trans ?_)))
  --> ⊢ … = √(schat (range (8 * (u - u0))) (range (8 * (v - v0))) fun i j_1 => M i j_1 + (Δ j q s (8 * u0 + i) (8 * v0 + j_1) - M i j_1))
  · simp only [add_sub_cancel, schat, froOn, sum_Ico_eq_sum_range, Nat.mul_sub]
  --> ⊢ √(schat (range (8 * (u - u0))) (range (8 * (v - v0))) M) ≤ √√(piece j q s 0 u0 (u - u0) v0 (v - v0)) * 65536
  · grw [Real.le_sqrt_of_sq_le (h.block_sum (by omega) (by omega))]; /-> ⊢ √√(piece j q s 0 u0 (u - u0) v0 (v - v0) * (65536 ^ 2) ^ 2) ≤ … -/ simp (disch := positivity) only [Real.sqrt_mul' _ (sq_nonneg _), Real.sqrt_sq, le_rfl]
  --> ⊢ (froOn (range (8 * (u - u0))) (range (8 * (v - v0))) fun i k => Δ j q s (8 * u0 + i) (8 * v0 + k) - M i k) ≤ …
  refine Real.sqrt_le_iff.2 ⟨by positivity, (sum_le_sum fun i hi => sum_le_sum
    (g := fun k => (err j q s (spot j q s (u0 + i / 8) (v0 + k / 8) / 2) / 128 : ℝ) ^ 2) fun k hk => ?_).trans_eq ?_⟩
  --> i : ℕ;  hi : i ∈ range (8 * (u - u0));  k : ℕ;  hk : k ∈ range (8 * (v - v0))
  --> ⊢ (fun i k => …) i k ^ 2 ≤ (↑(err j q s (spot j q s (u0 + i / 8) (v0 + k / 8) / 2)) / 128) ^ 2
  · rw [mem_range] at hi hk
    --> hi : i < 8 * (u - u0);  hk : k < 8 * (v - v0)  ⊢ (fun j_1 => … i j_1 ^ 2) k ≤ …
    dsimp only [M]; grw [← sq_abs, (h.ent_spec (i := 8 * u0 + i) (k := 8 * v0 + k) (by omega) (by omega)).2]; /-> ⊢ (↑(err j q s (spot j q s ((8 * u0 + i) / 8) ((8 * v0 + k) / 8) / 2)) / 128) ^ 2 ≤ … -/ simp only [Nat.mul_add_div (by decide : 0 < 8), le_rfl]
  --> ⊢ ∑ i ∈ range (8 * (u - u0)), ∑ i_1 ∈ range (8 * (v - v0)), (↑(err j q s (spot j q s (u0 + i / 8) (v0 + i_1 / 8) / 2)) / 128) ^ 2 = (… / 16) ^ 2
  · rw [div_pow, Real.sq_sqrt (by positivity)]; push_cast [sum_div, sum_mul_range]
    --> ⊢ ∑ j_1 ∈ range (u - u0), ∑ k ∈ range 8, ∑ j_2 ∈ range (v - v0), ∑ k_1 ∈ range 8, (↑(err j q s (spot j q s (u0 + (8 * j_1 + k) / 8) (v0 + (8 * j_2 + k_1) / 8) / 2)) / 128) ^ 2 = ∑ x ∈ range (u - u0), ∑ i ∈ range (v - v0), ↑(err j q s (spot j q s (u0 + x) (v0 + i) / 2)) ^ 2 / 16 ^ 2
    simp +contextual only [fun u a (ha : a ∈ range 8) => unpair' u (mem_range.1 ha), sum_const, card_range, smul_sum]
    --> ⊢ ∑ x ∈ range (u - u0), ∑ x_1 ∈ range (v - v0), 8 • 8 • (↑(err j q s (spot j q s (u0 + x) (v0 + x_1) / 2)) / 128) ^ 2 = …
    exact sum_congr rfl fun _ _ => sum_congr rfl fun _ _ => by ring

theorem delta_mul (i k : ℕ) : om j q s (i / 8) * om j q s (k / 8) * (env j).part q σ τ s (𝐩 (i / 8)) (𝐩 (k / 8)) (ra j q s i) (ra j q s k) = Δ j q s i k * (whole j / 𝟚80) :=
  have := h; (div_mul_cancel₀ _ (by unfold whole; positivity)).symm

theorem strips_spec : (env j).S4 ((env j).part q σ τ s) ≤ bLo j q (6 + s) := by
  obtain ⟨-, -, -, ⟨-, -, c0, c1, hg⟩, -, c⟩ := h.ok
  --> c0 : cut j q s 0 = 0;  c1 : cut j q s (ng j q s) = nu j q s
  --> hg : ∀ n < ng j q s, cut j q s n ≤ cut j q s (n + 1) ∧ cut j q s (n + 1) ≤ nu j q s
  --> c : see j q s 8 (∑ n ∈ range (ng j q s), (2 * root j q s (cut j q s n) (cut j q s (n + 1) - cut j q s n) 0 (cut j q s n) + root j q s (cut j q s n) (cut j q s (n + 1) - cut j q s n) (cut j q s n) (cut j q s (n + 1) - cut j q s n))) ≤ bLo j q (6 + s)
  simp only [h.isFlip.S4_eq h.lists, h.delta_mul, range_eq_Ico, ← c1]
  --> ⊢ (schat (Ico 0 (8 * cut j q s (ng j q s))) (Ico 0 (8 * cut j q s (ng j q s))) fun i k => Δ j q s i k * (↑(whole j) / 1208925819614629174706176)) ≤ bLo j q (6 + s)
  refine ((schat_strips (o := (8 * cut j q s ·)) (fun _ _ => by rw [h.symm]) (by simp [c0]) _
    fun g c => Nat.mul_le_mul_left _ (hg g c).1).trans (sum_le_sum fun g c => ?_)).trans c
  --> g : ℕ;  c : g ∈ range (ng j q s)  ⊢ (long)
  have h1 := hg g (mem_range.1 c)
  --> h1 : cut j q s g ≤ cut j q s (g + 1) ∧ cut j q s (g + 1) ≤ nu j q s  ⊢ (long)
  exact add_le_add (mul_le_mul_of_nonneg_left (h.block_spec (v0 := 0) h1 (by omega)) zero_le_two) (h.block_spec h1 h1)

/-! ### The product with `Y` -/

theorem mass_spec (hk : k < 8 * nu j q s) : Le (8 * (last j s q + 1)) (fun b => Yc j q s k (slot j s q b)) (μ (k / 8) * unit j (2 * s + 1) (𝐩 (k / 8)) (𝐢 (k / 8)) *
    zRoot (fTwo j (fRow j (2 * s + 1) q (𝐩 (k / 8)) (8 * 𝐢 (k / 8) + k % 8) % 𝟚32 + 28) 1 (4 * last j s q + 4)) / 𝟚28) := by
  obtain ⟨p1, p2, -, p4⟩ := h.mem (u := k / 8) (by omega); have hs := h.two; have ha : k % 8 < 8 := by omega
  --> p1 : eAdj j (chunk j q s (k / 8) / 64) q = 1
  --> p2 : chunk j q s (k / 8) % 64 ≤ last j 2 (chunk j q s (k / 8) / 64)
  --> p4 : ∀ a < 8, ∀ l < 2, fOk j (2 * s + l) q (chunk j q s (k / 8) / 64) (8 * (chunk j q s (k / 8) % 64) + a) (last j s q)
  --> hs : s < 2
  obtain ⟨x, -, y⟩ := h.stored (e := 0) (l := 1) p1 (by omega) (by omega) (p4 _ ha 1 one_lt_two) nofun
  --> x : Good j (fRow j (2 * s + 1) q (chunk j q s (k / 8) / 64) (8 * (chunk j q s (k / 8) % 64) + k % 8)) (last j s q) 1 fun g => zField (fVal j (2 * s + 1) q (chunk j q s (k / 8) / 64) (8 * (chunk j q s (k / 8) % 64) + k % 8) g) 0
  --> y : Approx (8 * (last j s q + 1)) (fun g => fX j (2 * s + 1) q (chunk j q s (k / 8) / 64) (8 * (chunk j q s (k / 8) % 64) + k % 8) (slot j s q g)) (fun g => val 0 (fVal j (2 * s + 1) q (chunk j q s (k / 8) / 64) (8 * (chunk j q s (k / 8) % 64) + k % 8) g)) (zEps 0) (ell j (chunk j q s (k / 8) / 64) ((8 * (chunk j q s (k / 8) % 64) + k % 8) / 8) * 33554432)
  have h1 := x.line.two; rw [fTwo, x.scan]; generalize ∑ i ∈ range _, zTwo _ = w at *
  --> w : ℕ
  --> h1 : ∑ k_1 ∈ range (8 * (last j s q + 1)), lv (zField (fVal j (2 * s + 1) q (chunk j q s (k / 8) / 64) (8 * (chunk j q s (k / 8) % 64) + k % 8) k_1) 0) ^ 2 ≤ ↑w
  --> ⊢ Le (8 * (last j s q + 1)) … (… * ↑(zRoot w) / 268435456)
  replace h1 := (Le.near (s := 23) ⟨(root_spec w).1, h1.trans (root_spec w).2⟩ (by have := last_lt j s q; omega) 1 zero_le_one
    (fun b hb => (val_zero _ ▸ y.1 b hb).trans (by norm_num [zEps])) (show _ ≤ (zRoot w * 𝟚20 : ℝ) by push_cast; linarith only)).2
  --> h1 : ∑ k_1 ∈ range (8 * (last j s q + 1)), fX j (2 * s + 1) q (chunk j q s (k / 8) / 64) … (slot j s q k_1) ^ 2 ≤ (↑(zRoot w) * 1048576) ^ 2
  have := unit_pos j (2 * s + 1) (𝐩 (k / 8)) (𝐢 (k / 8))
  --> this : 0 < unit j (2 * s + 1) (chunk j q s (k / 8) / 64) (chunk j q s (k / 8) % 64)
  refine ⟨by positivity, le_of_eq_of_le ?_ ((mul_le_mul_of_nonneg_right (mul_le_mul h1 (Nat.cast_le.2 (μ (k / 8)).le_mul_self) (by positivity) (by positivity))
    (sq_nonneg (unit j (2 * s + 1) (𝐩 (k / 8)) (𝐢 (k / 8)) / 𝟚48 : ℝ))).trans_eq (by push_cast; /-> ⊢ (↑(zRoot w) * 1048576) ^ 2 * (… * ↑(mult j q s (chunk j q s (k / 8) / 64) (chunk j q s (k / 8) % 64))) * (… / 281474976710656) ^ 2 = (↑(mult j q s (chunk j q s (k / 8) / 64) (chunk j q s (k / 8) % 64)) * ↑(unit j (2 * s + 1) (chunk j q s (k / 8) / 64) (chunk j q s (k / 8) % 64)) * ↑(zRoot w) / 268435456) ^ 2 -/ ring))⟩
  --> ⊢ ∑ k_1 ∈ range (8 * (last j s q + 1)), Yc j q s k (slot j s q k_1) ^ 2 = (∑ k_1 ∈ range (8 * (last j s q + 1)), fX j (2 * s + 1) q (chunk j q s (k / 8) / 64) (8 * (chunk j q s (k / 8) % 64) + k % 8) (slot j s q k_1) ^ 2) * … * (… / 281474976710656) ^ 2
  simp only [sum_mul, Yc, om, mul_pow, Real.sq_sqrt (Nat.cast_nonneg _), fX, unpair' _ ha, Env.Y, ra]; simp (disch := omega) only [scale, if_pos, if_neg]
  exact sum_congr rfl fun b _ => by field_simp

theorem far_row (hi : i / 8 < nu j q s) : ∑ b ∈ range (8 * (last j s q + 1)), (∑ k ∈ range (8 * nu j q s), (Δ j q s i k - lv (ent j q s i k)) * Yc j q s k (slot j s q b)) ^ 2 ≤
    ((∑ v ∈ range (nu j q s), err j q s (spot j q s (i / 8) v / 2) * about j q s v 7 : ℕ) / 𝟚35) ^ 2 := by
  refine (sum_rows (fun k hk => (h.ent_spec hi (by omega)).2) fun k => h.mass_spec).trans_eq (congrArg (· ^ 2) ?_)
  --> ⊢ ∑ k ∈ range (8 * nu j q s), ↑(err j q s (spot j q s (i / 8) (k / 8) / 2)) / 128 * (↑(mult j q s (chunk j q s (k / 8) / 64) (chunk j q s (k / 8) % 64)) * ↑(unit j (2 * s + 1) (chunk j q s (k / 8) / 64) (chunk j q s (k / 8) % 64)) * ↑(zRoot (fTwo j (fRow j (2 * s + 1) q (chunk j q s (k / 8) / 64) (8 * (chunk j q s (k / 8) % 64) + k % 8) % 4294967296 + 28) 1 (4 * last j s q + 4))) / 268435456) = … / 34359738368
  simp only [about_eq, mass, m, mul_sum, Nat.cast_sum, sum_div, sum_mul_range]
  exact sum_congr rfl fun v _ => sum_congr rfl fun a ha => by simp only [unpair' v (mem_range.1 ha), Nat.cast_mul]; /-> v : ℕ;  x✝ : v ∈ range (nu j q s);  a : ℕ;  ha : a ∈ range 8  ⊢ (long) -/ ring

local notation "𝐧" => nu j q s
local notation "𝐇" => 8 * (last j s q + 1)
local notation:max f "°" => f j q s 1 0 𝐧 0 𝐧 u d
local notation:max "𝐜" b:max => eC j q (slot j s q b)

theorem abs_c (hb : b < 𝐇) : |𝐜 b| = (state j s q b / 4096 : ℕ) / 𝟚40 := by rw [(h.state_spec (Nat.lt_succ_of_lt h.two) h.lt hb).1, abs_cval]

theorem grain_eq (hb : b < 𝐇) : grain j q s b = part.step j q s b / 𝟚16 * |𝐜 b| := by rw [h.abs_c hb, grain]; push_cast; /-> ⊢ ↑(step j q s b) * ↑(state j s q b / 4096) / 72057594037927936 = ↑(step j q s b) / 65536 * (↑(state j s q b / 4096) / 1099511627776) -/ ring

theorem near_term (hb : b < 𝐇) (hi : i < 8 * 𝐧) :
    (∑ k ∈ range (8 * 𝐧), lv (ent j q s i k) * Yc j q s k (slot j s q b) - part.step j q s b / 𝟚16 * 𝐜 b * lv (noise.Z° b i)) ^ 2 ≤ slipAt° b i * (|𝐜 b| / 64) ^ 2 := by
  have hn := h.size
  --> hn : 𝐧 < 8192 ∧ last j s q < 64
  have h1 := h.miss_spec (o := 1) (u0 := 0) (k := 𝐧) (u := u) (b := i) (zero_add _).le nofun hb (by omega) (𝟚28 * part.step j q s b) (noise.Z° b i * part.step j q s b)
  --> h1 : |∑ l ∈ range (8 * 𝐧), lv (gEnt j q s 1 (8 * 0 + (8 * u + b)) 0 b l) * lv (ent j q s (8 * 0 + i) (8 * 0 + l)) - 1024 * (↑(noise.Z j q s 1 0 𝐧 0 𝐧 u d b i * step j q s b) - ↑(268435456 * step j q s b))| ≤ 1024 * ↑(miss j q s 1 0 𝐧 0 𝐧 u b i (268435456 * step j q s b) (noise.Z j q s 1 0 𝐧 0 𝐧 u d b i * step j q s b))
  have h2 := holder (fun k hk => (h.column_spec hb hk).2) (h.hLine (o := 1) (u0 := 0) (k := 𝐧) (b := i) (by omega) (zero_add _).le).one
  --> h2 : |∑ k ∈ range (8 * 𝐧), (Yc j q s k (slot j s q b) / 𝐜b * 67108864 - lv (column j q s b k)) * lv (ent j q s (8 * 0 + i) (8 * 0 + k))| ≤ 1 * ↑(∑ i_1 ∈ range (4 * 𝐧), zOne (H j q s (hRow j q s 1 0 𝐧 0 𝐧 i + 28 + i_1)))
  simp only [gEnt, hRow, if_true, mul_zero, zero_add, add_zero] at h1 h2
  --> h1 : |∑ x ∈ range (8 * 𝐧), lv (column j q s b x) * lv (ent j q s i x) - …| ≤ …
  --> h2 : |∑ x ∈ range (8 * 𝐧), (Yc j q s x (slot j s q b) / 𝐜b * 67108864 - lv (column j q s b x)) * lv (ent j q s i x)| ≤ 1 * ↑(∑ x ∈ range (4 * 𝐧), zOne (H j q s (i * (4 * 𝐧) + 28 + x)))
  rw [← show hNorm j q s i = _ from scan_one (by have := h.row_le (b := i) (by omega) le_rfl; omega), one_mul] at h2
  --> h2 : … ≤ ↑(hNorm j q s i)
  unfold slipAt; generalize miss j q s 1 0 _ 0 _ u b i _ _ = x, hNorm j q s i = y at *
  --> x y : ℕ;  h1 : … ≤ 1024 * ↑x
  --> h2 : |∑ x ∈ range (8 * 𝐧), (Yc j q s x (slot j s q b) / 𝐜b * 67108864 - lv (column j q s b x)) * lv (ent j q s i x)| ≤ ↑y
  --> ⊢ … ≤ ↑(have y := (1024 * x + y) / 1048576 + 1; y * y) * (|𝐜b| / 64) ^ 2
  have h3 := ((abs_add_le ..).trans (add_le_add h1 h2)).trans (le_of_eq_of_le (by norm_cast) (div_spec (1024 * x + y) 𝟚20 (by decide)).2)
  --> h3 : |∑ x ∈ range (8 * 𝐧), lv (column j q s b x) * lv (ent j q s i x) - 1024 * (↑(noise.Z j q s 1 0 𝐧 0 𝐧 u d b i * step j q s b) - ↑(268435456 * step j q s b)) + ∑ x ∈ range (8 * 𝐧), (Yc j q s x (slot j s q b) / 𝐜b * 67108864 - lv (column j q s b x)) * lv (ent j q s i x)| ≤ (↑((1024 * x + y) / 1048576) + 1) * ↑1048576
  refine le_of_eq_of_le ?_ ((mul_le_mul_of_nonneg_right (pow_le_pow_left₀ (abs_nonneg _) h3 2) (sq_nonneg (|𝐜 b| / 𝟚26))).trans_eq (by push_cast; /-> ⊢ ((↑((1024 * x + y) / 1048576) + 1) * 1048576) ^ 2 * (|𝐜b| / 67108864) ^ 2 = (↑((1024 * x + y) / 1048576) + 1) * (↑((1024 * x + y) / 1048576) + 1) * (|𝐜b| / 64) ^ 2 -/ ring))
  --> ⊢ … = |∑ x ∈ range (8 * 𝐧), lv (column j q s b x) * lv (ent j q s i x) - 1024 * (↑(noise.Z j q s 1 0 𝐧 0 𝐧 u d b i * step j q s b) - ↑(268435456 * step j q s b)) + ∑ x ∈ range (8 * 𝐧), (Yc j q s x (slot j s q b) / 𝐜b * 67108864 - lv (column j q s b x)) * lv (ent j q s i x)| ^ 2 * (|𝐜b| / 67108864) ^ 2
  rw [div_pow, sq_abs, sq_abs, ← div_pow, ← mul_pow, sub_add_eq_add_sub, ← sum_add_distrib, sub_mul, sum_mul]
  --> ⊢ … = (∑ i_1 ∈ range (8 * 𝐧), (lv (column j q s b i_1) * lv (ent j q s i i_1) + (Yc j q s i_1 (slot j s q b) / 𝐜b * 67108864 - lv (column j q s b i_1)) * lv (ent j q s i i_1)) * (𝐜b / 67108864) - … * (𝐜b / 67108864)) ^ 2
  refine congrArg (· ^ 2) (congrArg₂ _ (sum_congr rfl fun k _ => ?_) (by push_cast [lv]; /-> ⊢ ↑(step j q s b) / 65536 * 𝐜b * (↑(noise.Z j q s 1 0 𝐧 0 𝐧 u d b i) - 268435456) = 1024 * (↑(noise.Z j q s 1 0 𝐧 0 𝐧 u d b i) * ↑(step j q s b) - 268435456 * ↑(step j q s b)) * (𝐜b / 67108864) -/ ring))
  --> k : ℕ;  x✝ : k ∈ range (8 * 𝐧)
  --> ⊢ … = (lv (column j q s b k) * lv (ent j q s i k) + (Yc j q s k (slot j s q b) / 𝐜b * 67108864 - lv (column j q s b k)) * lv (ent j q s i k)) * (𝐜b / 67108864)
  by_cases c : slot j s q b < eChi j q
  --> c : slot j s q b < eChi j q
  · have := h.c_spec h.lt c; field_simp; /-> this : 𝐜b ≠ 0  ⊢ … * 67108864 = lv (ent j q s i k) * (lv (column j q s b k) * 𝐜b + (Yc j q s k (slot j s q b) * 67108864 - lv (column j q s b k) * 𝐜b)) -/ ring
  --> c : ¬slot j s q b < eChi j q
  · simp [Yc, Env.Y, eA, eC, c]

theorem slip_spec : (froOn (range 𝐇) (range (8 * 𝐧)) fun b i =>
    actOn (range (8 * 𝐧)) (Δ j q s) (Yc j q s · (slot j s q b)) i - part.step j q s b / 𝟚16 * 𝐜 b * lv (noise.Z° b i)) ≤ slip° := by
  refine froOn_le_add _ (Real.sqrt_le_sqrt (sum_le_sum fun b hb => (sum_le_sum fun i hi => h.near_term (u := u) (d := d) (mem_range.1 hb) (mem_range.1 hi)).trans_eq ?_))
    (Real.sqrt_le_sqrt ?_)
  --> b : ℕ;  hb : b ∈ range (8 * (last j s q + 1))
  --> ⊢ ∑ i ∈ range (8 * 𝐧), ↑(slipAt j q s 1 0 𝐧 0 𝐧 u d b i) * (|𝐜b| / 64) ^ 2 = ↑(∑ i ∈ range (8 * 𝐧), slipAt j q s 1 0 𝐧 0 𝐧 u d b i) * (↑(state j s q b / 4096) / 70368744177664) ^ 2
  · rw [h.abs_c (mem_range.1 hb), ← sum_mul]; push_cast; /-> ⊢ (∑ i ∈ range (8 * 𝐧), ↑(slipAt j q s 1 0 𝐧 0 𝐧 u d b i)) * (↑(state j s q b / 4096) / 1099511627776 / 64) ^ 2 = (∑ x ∈ range (8 * 𝐧), ↑(slipAt j q s 1 0 𝐧 0 𝐧 u d b x)) * … -/ ring
  --> ⊢ ∑ i ∈ range (8 * (last j s q + 1)), ∑ j_1 ∈ range (8 * 𝐧), (fun b i => … - (∑ k ∈ range (8 * 𝐧), lv (ent j q s i k) * Yc j q s k (slot j s q b) - ↑(step j q s b) / 65536 * 𝐜b * lv (noise.Z j q s 1 0 𝐧 0 𝐧 u d b i))) i j_1 ^ 2 ≤ far j q s
  rw [sum_comm, sum_mul_range, far, sum_div]
  --> ⊢ ∑ j_1 ∈ range 𝐧, ∑ k ∈ range 8, ∑ x ∈ range (8 * (last j s q + 1)), … x (8 * j_1 + k) ^ 2 ≤ ∑ i ∈ range 𝐧, ↑(∑ v ∈ range 𝐧, err j q s (spot j q s i v / 2) * about j q s v 7) ^ 2 / 147573952589676412928
  refine sum_le_sum fun u hu => (sum_le_card_nsmul _ _ _ fun a ha => ?_).trans_eq ((by intro; ring : ∀ x : ℝ, 8 • (x / 𝟚35) ^ 2 = x ^ 2 / 𝟚67) _)
  --> hu : u ∈ range 𝐧;  a : ℕ;  ha : a ∈ range 8
  --> ⊢ ∑ x ∈ range (8 * (last j s q + 1)), (fun b i => … - ↑(step j q s b) / 65536 * 𝐜b * lv (noise.Z j q s 1 0 𝐧 0 𝐧 u✝ d b i) - (… - ↑(step j q s b) / 65536 * 𝐜b * lv (noise.Z j q s 1 0 𝐧 0 𝐧 u✝ d b i))) x (8 * u + a) ^ 2 ≤ (↑(∑ v ∈ range 𝐧, err j q s (spot j q s u v / 2) * about j q s v 7) / 34359738368) ^ 2
  have := h.far_row (i := 8 * u + a)
  --> this : (8 * u + a) / 8 < 𝐧 → ∑ b ∈ range (8 * (last j s q + 1)), (∑ k ∈ range (8 * 𝐧), (Δ j q s (8 * u + a) k - lv (ent j q s (8 * u + a) k)) * Yc j q s k (slot j s q b)) ^ 2 ≤ (↑(∑ v ∈ range 𝐧, err j q s (spot j q s ((8 * u + a) / 8) v / 2) * about j q s v 7) / 34359738368) ^ 2
  simp only [unpair' u (mem_range.1 ha), actOn, sub_sub_sub_cancel_right, ← sum_sub_distrib, ← sub_mul] at this ⊢
  --> this : u < 𝐧 → … ≤ (↑(∑ x ∈ range 𝐧, err j q s (spot j q s u x / 2) * about j q s x 7) / 34359738368) ^ 2
  --> ⊢ ∑ x ∈ range (8 * (last j s q + 1)), (∑ x_1 ∈ range (8 * 𝐧), (Δ j q s (8 * u + a) x_1 - lv (ent j q s (8 * u + a) x_1)) * Yc j q s x_1 (slot j s q x)) ^ 2 ≤ …
  exact this (mem_range.1 hu)

theorem rLine (hb : b < 𝐇) (t) (ht : t < 3 := by decide) :
    Line (t % 2) (4 * 𝐧) (8 * 𝐧) (fun l => R° ((3 * b + t) * (4 * 𝐧) + l)) (if t < 2 then noise.Z° b else column j q s b) := by
  have g := h.gLine (o := 1) (u0 := 0) (k := 𝐧) (u := u) (zero_add _).le nofun hb
  --> g : Line 0 (4 * 𝐧) (8 * 𝐧) (fun x => G j q s 1 0 𝐧 0 𝐧 u (b * (4 * 𝐧) + 28 + x)) (gEnt j q s 1 (8 * 0 + (8 * u + b)) 0 b)
  refine ⟨by omega, fun l hl => ?_, fun l hl => ?_⟩
  --> l : ℕ;  hl : l < 8 * 𝐧
  --> ⊢ (if t < 2 then noise.Z j q s 1 0 𝐧 0 𝐧 u d b else column j q s b) l ≤ 536870912
  · split; /-> h✝ : t < 2  ⊢ noise.Z j q s 1 0 𝐧 0 𝐧 u d b l ≤ 536870912 -/ exacts [min_le_right .., g.2 l hl]
  --> l : ℕ;  hl : l < 4 * 𝐧
  --> ⊢ … = … (2 * l + t % 2) + (if t < 2 then noise.Z j q s 1 0 𝐧 0 𝐧 u d b else column j q s b) (2 * l + (1 - t % 2)) * 17179869184
  simp only [R, unpair _ hl, unpair' b ht]; split_ifs with c
  --> c : t < 2
  --> ⊢ noise.Z j q s 1 0 𝐧 0 𝐧 u d b (2 * l + t) + noise.Z j q s 1 0 𝐧 0 𝐧 u d b (2 * l + (1 - t)) * 17179869184 = noise.Z j q s 1 0 𝐧 0 𝐧 u d b (2 * l + t % 2) + noise.Z j q s 1 0 𝐧 0 𝐧 u d b (2 * l + (1 - t % 2)) * 17179869184
  · rw [Nat.mod_eq_of_lt c]
  --> c : ¬t < 2
  --> ⊢ G j q s 1 0 𝐧 0 𝐧 u (b * (4 * 𝐧) + 28 + l) = column j q s b (2 * l + t % 2) + column j q s b (2 * l + (1 - t % 2)) * 17179869184
  · simpa only [show t % 2 = 0 by omega, gEnt, if_true] using g.3 l hl

theorem inner_spec (ha : a < 𝐇) (hb : b < 𝐇) (f) (hf : f = 1 ∨ f = 0 ∧ a ≤ b) :
    |∑ i ∈ range (8 * 𝐧), lv ((if 2 * f < 2 then noise.Z° a else column j q s a) i) * lv (noise.Z° b i)| ≤ 32 ^ 2 * noise.inner° f a b := by
  have x := h.rLine (u := u) (d := d) ha (2 * f) (by omega); have hn := h.size
  --> x : Line (2 * f % 2) (4 * 𝐧) (8 * 𝐧) (fun l => R j q s 1 0 𝐧 0 𝐧 u d ((3 * a + 2 * f) * (4 * 𝐧) + l)) (if 2 * f < 2 then noise.Z j q s 1 0 𝐧 0 𝐧 u d a else column j q s a)
  --> hn : 𝐧 < 8192 ∧ last j s q < 64
  have e {x} (hx : x < 3 * 𝐇) {l} (hl : l ∈ range 𝐧) : (x * (4 * 𝐧) + 4 * l) % 𝟚32 = x * (4 * 𝐧) + 4 * l := by
    have := h.row_le (b := x) (by omega) le_rfl; rw [mem_range] at hl; /-> hl : l < 𝐧;  this : x * (4 * 𝐧) ≤ 65536 * 32768 -/ omega
  rw [Nat.mul_mod_right] at x
  --> x : Line 0 (4 * 𝐧) (8 * 𝐧) … …
  refine le_of_eq_of_le (by simp) ((x.miss (h.rLine (u := u) (d := d) hb 1) rfl (K := fours° ((3 * a + 2 * f) * (4 * 𝐧)) ((3 * b + 1) * (4 * 𝐧)) 𝐧)
    (a := 𝐧 * 1) ?_ (by omega) rfl rfl 0 0).trans_eq (congrArg₂ _ (by norm_num) ?_))
  --> ⊢ Rounds 1024 (𝐧 * 1) (fours j q s 1 0 𝐧 0 𝐧 u d ((3 * a + 2 * f) * (4 * 𝐧)) ((3 * b + 1) * (4 * 𝐧)) 𝐧) (∑ i ∈ range (4 * 𝐧), wino (R j q s 1 0 𝐧 0 𝐧 u d ((3 * a + 2 * f) * (4 * 𝐧) + i) + R j q s 1 0 𝐧 0 𝐧 u d ((3 * b + 1) * (4 * 𝐧) + i)))
  · rw [fours, loop_eq, sum_mul_range]; refine .sum fun l hl => (congrArg (Rounds _ _ · _) ?_).mp .div
    --> l : ℕ;  hl : l ∈ range 𝐧
    --> ⊢ (∑ k ∈ range 4, wino (R j q s 1 0 𝐧 0 𝐧 u d ((3 * a + 2 * f) * (4 * 𝐧) + (4 * l + k)) + R j q s 1 0 𝐧 0 𝐧 u d ((3 * b + 1) * (4 * 𝐧) + (4 * l + k)))) / 1024 = four j q s 1 0 𝐧 0 𝐧 u d ((3 * a + 2 * f) * (4 * 𝐧)) ((3 * b + 1) * (4 * 𝐧)) l
    simp (disch := omega) only [four, e _ hl, sum_range_succ, sum_range_zero, zero_add, add_zero, zWino, wino_def, add_assoc]
  --> ⊢ ↑(fx_dist (fours j q s 1 0 𝐧 0 𝐧 u d ((3 * a + 2 * f) * (4 * 𝐧)) ((3 * b + 1) * (4 * 𝐧)) 𝐧 + 𝐧 * 1125899906842624 + 0) (∑ i ∈ range (4 * 𝐧), zTop (R j q s 1 0 𝐧 0 𝐧 u d ((3 * a + 2 * f) * (4 * 𝐧) + i)) + ∑ i ∈ range (4 * 𝐧), zTop (R j q s 1 0 𝐧 0 𝐧 u d ((3 * b + 1) * (4 * 𝐧) + i)) + 0) + 8 * 𝐧) = …
  · simp only [noise.inner, RR, rCorr, unpair' a (show f < 2 by omega), Nat.div_add_mod, add_zero]; /-> ⊢ ↑(fx_dist (… + 𝐧 * 1125899906842624) (… + …) + 8 * 𝐧) = ↑(if f = 1 ∨ 3 * a + 2 * f ≤ 3 * b + 1 then fx_dist (fours j q s 1 0 𝐧 0 𝐧 u d ((3 * a + 2 * f) * (4 * 𝐧)) ((3 * b + 1) * (4 * 𝐧)) 𝐧 + 𝐧 * 1125899906842624) (∑ i ∈ range (4 * 𝐧), zTop (R j q s 1 0 𝐧 0 𝐧 u d ((3 * a + 2 * f) * (4 * 𝐧) + i)) + ∑ i ∈ range (4 * 𝐧), zTop (R j q s 1 0 𝐧 0 𝐧 u d ((3 * b + 1) * (4 * 𝐧) + i))) + 8 * 𝐧 else 0) -/ rw [if_pos (by omega)]

theorem NZ_spec : (env j).NZ q ((env j).part q σ τ s) ((range (eChi j q)).filter (τ q · % 2 = s)) ≤ (bLo j q (4 + s), bLo j q (2 + s)) := by
  obtain ⟨-, -, -, ⟨-, hB, -⟩, ⟨hs, c⟩, -⟩ := h.ok
  --> hB : 0 ≤ bHi j q 7;  hs : ∀ b < 8 * (m j q s + 1), stepOk j q s b (state j s q b / 4096)
  --> c : piece j q s 1 0 𝐧 0 𝐧 ≤ 0
  have e (f : ℕ → ℝ) (hf : ∀ b, ¬b < eChi j q → f b = 0) : ∑ b ∈ range (eChi j q) with τ q b % 2 = s, f b = ∑ b ∈ range 𝐇, f (slot j s q b) := by
    simp only [h.sum_slots (Nat.lt_succ_of_lt h.two) h.lt f hf, sum_filter, h.two.ne, false_or]
  have z {b} (hb : ¬b < eChi j q) (p a) : (env j).Y q p a b = 0 := by simp [Env.Y, eA, hb]
  simp only [piece, strip, if_true, sum_range_one, strip.noise, max_le_iff, sub_nonpos, see, zSee] at c
  generalize 𝐧 - 1 = u, hd : (whole j / _ : ℝ) ^ 2 = d at c
  --> u : ℕ;  d : ℝ;  hd : (↑(whole j) / 1208925819614629174706176) ^ 2 = d
  refine le_of_eq_of_le ?_ (le_trans (hd ▸ noise_le (c := (𝐜 ·)) (fun a i => lv (column j q s a i) / 𝟚26) _ _ ?_ (fun v => ?_) hB (fun b hb => ?_) h.slip_spec
    ?_ (sqrt_le_mul ?_) (sqrt_le_mul ?_) (sqrt_le_mul (sqrt_le_mul ?_)) ?_) (Prod.mk_le_mk.2 c)) <;> clear c
  --> ⊢ … = HC.noise (range (8 * 𝐧)) (range (8 * (last j s q + 1))) (fun i k => Δ j q s i k * (↑(whole j) / 1208925819614629174706176)) (fun b x => Yc j q s x (slot j s q b)) fun x => 𝐜x
  · rw [h.isFlip.NZ_eq h.lists fun _ c => (mem_filter.1 c).2]; simp only [h.delta_mul, Yc, HC.noise]
    simp (disch := intro _ c; simp [actOn, z c]) only [e]
  --> ⊢ (schat (range (8 * 𝐧)) (range (8 * 𝐧)) fun i k => Δ j q s i k * (↑(whole j) / 1208925819614629174706176)) ≤ bLo j q (6 + s)
  · simpa only [h.isFlip.S4_eq h.lists, h.delta_mul] using h.strips_spec
  --> v : ℕ → ℝ
  --> ⊢ ∑ a ∈ range (8 * (last j s q + 1)), ((∑ i ∈ range (8 * 𝐧), Yc j q s i (slot j s q a) * v i) / (fun x => 𝐜x) a) ^ 2 ≤ (1 + √(x6 j q)) * ∑ i ∈ range (8 * 𝐧), v i ^ 2
  · exact (e _ fun _ c => by simp [z c]).symm.trans_le (h.isFlip.bessel h.lists (fun _ => h.c_spec h.lt) (Real.sqrt_le_sqrt (h.norm0_spec 1)) v)
  --> b : ℕ;  hb : b ∈ range (8 * (last j s q + 1))
  --> ⊢ 0 < ↑(step j q s b) / 65536 ∧ ↑(step j q s b) / 65536 * |𝐜b| * (↑(step j q s b) / 65536) ≤ 1 / 16 ∧ (𝐜b = 0 ∨ 1 ≤ ↑(step j q s b) / 65536 * |𝐜b| * bHi j q 7)
  · rw [mem_range] at hb; obtain ⟨h1, h2, h3⟩ := hs b hb
    --> hb : b < 8 * (last j s q + 1);  h1 : 0 < step j q s b;  h2 : grain j q s b * ↑(step j q s b) ≤ 4096
    --> h3 : state j s q b / 4096 = 0 ∨ 1 ≤ grain j q s b * bHi j q 7
    rw [← h.grain_eq hb]; /-> ⊢ 0 < ↑(step j q s b) / 65536 ∧ grain j q s b * (↑(step j q s b) / 65536) ≤ 1 / 16 ∧ (𝐜b = 0 ∨ 1 ≤ grain j q s b * bHi j q 7) -/ exact ⟨by positivity, by linarith only [h2], h3.imp_left fun c => by simpa [c] using h.abs_c hb⟩
  --> ⊢ (froOn (range (8 * (last j s q + 1))) (range (8 * 𝐧)) fun a i => Yc j q s i (slot j s q a) / 𝐜a - lv (column j q s a i) / 67108864) ≤ √↑(8 * 𝐧 * height j q s 1 0 𝐧 0 𝐧) / 67108864
  · rw [div_eq_inv_mul]; refine sqrt_le_mul ((sum_le_card_nsmul _ _ _ fun b hb => sum_le_card_nsmul _ _ ((1 / 𝟚26) ^ 2) fun i hi => ?_).trans_eq (by simp [height, m]; /-> ⊢ 8 * (↑(last j s q) + 1) * (8 * ↑𝐧 * (67108864 ^ 2)⁻¹) = (67108864 ^ 2)⁻¹ * (8 * ↑𝐧 * (8 * (↑(last j s q) + 1))) -/ ring))
    --> b : ℕ;  hb : b ∈ range (8 * (last j s q + 1));  i : ℕ;  hi : i ∈ range (8 * 𝐧)
    --> ⊢ (fun a i => Yc j q s i (slot j s q a) / 𝐜a - lv (column j q s a i) / 67108864) b i ^ 2 ≤ (1 / 67108864) ^ 2
    grw [← (h.column_spec (mem_range.1 hb) (mem_range.1 hi)).2, div_pow, sq_abs]; /-> ⊢ … ≤ (Yc j q s i (slot j s q b) / 𝐜b * 67108864 - lv (column j q s b i)) ^ 2 / 67108864 ^ 2 -/ exact le_of_eq (by ring)
  --> ⊢ ∑ i ∈ range (8 * (last j s q + 1)), ∑ j_1 ∈ range (8 * 𝐧), (fun b i => ↑(step j q s b) / 65536 * 𝐜b * lv (noise.Z j q s 1 0 𝐧 0 𝐧 u d b i)) i j_1 ^ 2 ≤ 32 ^ 2 * ∑ b ∈ range (height j q s 1 0 𝐧 0 𝐧), grain j q s b ^ 2 * noise.inner j q s 1 0 𝐧 0 𝐧 u d 0 b b
  · rw [mul_sum]; refine sum_le_sum fun b hb => ?_
    --> b : ℕ;  hb : b ∈ range (8 * (last j s q + 1))
    --> ⊢ ∑ j_1 ∈ range (8 * 𝐧), … b j_1 ^ 2 ≤ 32 ^ 2 * (grain j q s b ^ 2 * …)
    rw [mem_range] at hb; grw [mul_left_comm, ← h.inner_spec hb hb 0 (by omega), ← le_abs_self, h.grain_eq hb]; /-> hb : b < 8 * (last j s q + 1)  ⊢ … ≤ (↑(step j q s b) / 65536 * |𝐜b|) ^ 2 * ∑ i ∈ range (8 * 𝐧), lv ((if 2 * 0 < 2 then noise.Z j q s 1 0 𝐧 0 𝐧 u d b else column j q s b) i) * lv (noise.Z j q s 1 0 𝐧 0 𝐧 u d b i) -/ simp [mul_pow, mul_sum, ← sq]
  --> ⊢ ∑ i ∈ range (8 * (last j s q + 1)), ∑ j_1 ∈ range (8 * 𝐧), (fun b i => lv (noise.Z j q s 1 0 𝐧 0 𝐧 u d b i)) i j_1 ^ 2 ≤ 32 ^ 2 * ∑ b ∈ range (height j q s 1 0 𝐧 0 𝐧), noise.inner j q s 1 0 𝐧 0 𝐧 u d 0 b b
  · rw [mul_sum]; refine sum_le_sum fun b hb => ?_
    --> b : ℕ;  hb : b ∈ range (8 * (last j s q + 1))  ⊢ ∑ j_1 ∈ range (8 * 𝐧), … b j_1 ^ 2 ≤ 32 ^ 2 * …
    rw [mem_range] at hb; grw [← h.inner_spec hb hb 0 (by omega), ← le_abs_self]; /-> hb : b < 8 * (last j s q + 1)  ⊢ … ≤ ∑ i ∈ range (8 * 𝐧), lv ((if 2 * 0 < 2 then noise.Z j q s 1 0 𝐧 0 𝐧 u d b else column j q s b) i) * lv (noise.Z j q s 1 0 𝐧 0 𝐧 u d b i) -/ simp [sq]
  --> ⊢ ∑ i ∈ range (8 * (last j s q + 1)), ∑ j_1 ∈ range (8 * (last j s q + 1)), (fun i k => ∑ j_2 ∈ range (8 * 𝐧), (fun b i => lv (noise.Z j q s 1 0 𝐧 0 𝐧 u d b i)) i j_2 * (fun b i => lv (noise.Z j q s 1 0 𝐧 0 𝐧 u d b i)) k j_2) i j_1 ^ 2 ≤ (32 ^ 2) ^ 2 * ∑ b ∈ range (height j q s 1 0 𝐧 0 𝐧), ∑ a ∈ range (height j q s 1 0 𝐧 0 𝐧), ↑(zCmp b a) * noise.inner j q s 1 0 𝐧 0 𝐧 u d 0 a b ^ 2
  · rw [sum_cmp (fun _ _ => by simp only [mul_comm]) id]; simp only [mul_sum]
    --> ⊢ ∑ x ∈ range (8 * (last j s q + 1)), ∑ x_1 ∈ range (8 * (last j s q + 1)), ↑(zCmp (id x) (id x_1)) * (∑ x_2 ∈ range (8 * 𝐧), lv (noise.Z j q s 1 0 𝐧 0 𝐧 u d x x_2) * lv (noise.Z j q s 1 0 𝐧 0 𝐧 u d x_1 x_2)) ^ 2 ≤ ∑ x ∈ range (height j q s 1 0 𝐧 0 𝐧), ∑ i ∈ range (height j q s 1 0 𝐧 0 𝐧), (32 ^ 2) ^ 2 * (↑(zCmp x i) * noise.inner j q s 1 0 𝐧 0 𝐧 u d 0 i x ^ 2)
    refine sum_le_sum fun b hb => sum_le_sum fun a ha => ?_
    --> b : ℕ;  hb : b ∈ range (8 * (last j s q + 1));  a : ℕ;  ha : a ∈ range (8 * (last j s q + 1))
    --> ⊢ ↑(zCmp (id b) (id a)) * (∑ x ∈ range (8 * 𝐧), lv (noise.Z j q s 1 0 𝐧 0 𝐧 u d b x) * lv (noise.Z j q s 1 0 𝐧 0 𝐧 u d a x)) ^ 2 ≤ (32 ^ 2) ^ 2 * (↑(zCmp b a) * noise.inner j q s 1 0 𝐧 0 𝐧 u d 0 a b ^ 2)
    by_cases c : a ≤ b
    --> c : a ≤ b
    · grw [mul_left_comm, ← mul_pow, ← h.inner_spec (mem_range.1 ha) (mem_range.1 hb) 0 (by omega)]; /-> ⊢ … ≤ ↑(zCmp b a) * |∑ i ∈ range (8 * 𝐧), lv ((if 2 * 0 < 2 then noise.Z j q s 1 0 𝐧 0 𝐧 u d a else column j q s a) i) * lv (noise.Z j q s 1 0 𝐧 0 𝐧 u d b i)| ^ 2 -/ simp [mul_comm]
    --> c : ¬a ≤ b
    · simp [show zCmp b a = 0 by unfold zCmp; /-> ⊢ min (b + 1 - a) 2 = 0 -/ omega]
  --> ⊢ (froOn (range (8 * (last j s q + 1))) (range (8 * (last j s q + 1))) fun b a => ∑ i ∈ range (8 * 𝐧), ↑(step j q s b) / 65536 * 𝐜b * lv (noise.Z j q s 1 0 𝐧 0 𝐧 u d b i) * (lv (column j q s a i) / 67108864)) ≤ turn j q s 1 0 𝐧 0 𝐧 u d
  · rw [turn, div_eq_inv_mul]; apply (sqrt_le_mul ·); simp only [mul_sum]
    --> ⊢ ∑ x ∈ range (8 * (last j s q + 1)), ∑ x_1 ∈ range (8 * (last j s q + 1)), (∑ i ∈ range (8 * 𝐧), ↑(step j q s x) / 65536 * 𝐜x * lv (noise.Z j q s 1 0 𝐧 0 𝐧 u d x i) * (lv (column j q s x_1 i) / 67108864)) ^ 2 ≤ ∑ x ∈ range (height j q s 1 0 𝐧 0 𝐧), ∑ i ∈ range (height j q s 1 0 𝐧 0 𝐧), 65536⁻¹ ^ 2 * (grain j q s x ^ 2 * noise.inner j q s 1 0 𝐧 0 𝐧 u d 1 i x ^ 2)
    refine sum_le_sum fun b hb => sum_le_sum fun a ha => le_of_eq_of_le ?_ ((mul_le_mul_of_nonneg_left (pow_le_pow_left₀ (abs_nonneg _)
      (h.inner_spec (u := u) (d := d) (mem_range.1 ha) (mem_range.1 hb) 1 (.inl rfl)) 2) (sq_nonneg (part.step j q s b / 𝟚42 * 𝐜 b))).trans_eq ?_)
    --> b : ℕ;  hb : b ∈ range (8 * (last j s q + 1));  a : ℕ;  ha : a ∈ range (8 * (last j s q + 1))
    --> ⊢ (∑ i ∈ range (8 * 𝐧), ↑(step j q s b) / 65536 * 𝐜b * lv (noise.Z j q s 1 0 𝐧 0 𝐧 u d b i) * (lv (column j q s a i) / 67108864)) ^ 2 = (↑(step j q s b) / 4398046511104 * 𝐜b) ^ 2 * |∑ i ∈ range (8 * 𝐧), lv ((if 2 * 1 < 2 then noise.Z j q s 1 0 𝐧 0 𝐧 u d a else column j q s a) i) * lv (noise.Z j q s 1 0 𝐧 0 𝐧 u d b i)| ^ 2
    · rw [sq_abs, ← mul_pow, mul_sum, if_neg (by decide)]; /-> ⊢ … = (∑ i ∈ range (8 * 𝐧), ↑(step j q s b) / 4398046511104 * 𝐜b * (lv (column j q s a i) * …)) ^ 2 -/ exact congrArg (· ^ 2) (sum_congr rfl fun _ _ => by ring)
    --> b : ℕ;  hb : b ∈ range (8 * (last j s q + 1));  a : ℕ;  ha : a ∈ range (8 * (last j s q + 1))
    --> ⊢ (↑(step j q s b) / 4398046511104 * 𝐜b) ^ 2 * (32 ^ 2 * noise.inner j q s 1 0 𝐧 0 𝐧 u d 1 a b) ^ 2 = 65536⁻¹ ^ 2 * (grain j q s b ^ 2 * noise.inner j q s 1 0 𝐧 0 𝐧 u d 1 a b ^ 2)
    · simp only [h.grain_eq (mem_range.1 hb), mul_pow, sq_abs]; /-> ⊢ (↑(step j q s b) / 4398046511104) ^ 2 * 𝐜b ^ 2 * ((32 ^ 2) ^ 2 * …) = 65536⁻¹ ^ 2 * ((↑(step j q s b) / 65536) ^ 2 * 𝐜b ^ 2 * noise.inner j q s 1 0 𝐧 0 𝐧 u d 1 a b ^ 2) -/ ring

end Part

namespace Sector
variable (h : Sector j q)
include h

theorem x3_spec : (env j).sector q 3 ≤ x3 j q := ((env j).sector_sums q).2.2.2.1.trans_le (h.norm0_spec 0)

theorem bounds (hf : eFull j ≠ 0) : (env j).sector q 4 ≤ bHi j q 4 ∧ (env j).sector q 5 ≤ bHi j q 5 := by
  obtain ⟨c, c4, c5⟩ := h.sec.2.2.2.2.resolve_left hf
  --> c : ∀ h < 2, part j q h
  --> c4 : (√(bLo j q 4 + bLo j q 5) + zSee q 7 (√(1 + √(x6 j q)) * √(x3 j q))) ^ 2 ≤ bHi j q 4
  --> c5 : bLo j q 6 ^ 2 + bLo j q 7 ^ 2 + (bLo j q 2 + bLo j q 3) + (2 + 4 * zSee q 6 √(x6 j q)) * bHi j q 4 ≤ bHi j q 5
  have P {s} (hs : s < 2) : Part j q s := ⟨h, hs, c s hs⟩
  refine ((env_valid h.valid).sector_le (fun _ => h.c_spec h.lt) (Real.sqrt_le_sqrt (h.norm0_spec 1)) h.x3_spec ?_
    ((h.isFlip.NZ_split _).trans_le (add_le_add (P two_pos).NZ_spec (P one_lt_two).NZ_spec)) c4).imp_right c5.trans'
  --> ⊢ (env j).S4 ((env j).D q) ^ 2 ≤ bLo j q 6 ^ 2 + bLo j q 7 ^ 2
  grw [h.isFlip.S4_split, (P two_pos).strips_spec, (P one_lt_two).strips_spec]; /-> ⊢ bLo j q (6 + 0) ^ 2 + bLo j q (6 + 1) ^ 2 ≤ bLo j q 6 ^ 2 + bLo j q 7 ^ 2 -/ exacts [le_rfl, schat_nonneg .., schat_nonneg ..]

end Sector

theorem _root_.HC.fast_job (hv : S.eValid j) (hf : S.fastJob j) : Encl (env j).total (bLo j (eNq j)) (bHi j (eNq j)) := by
  obtain ⟨h1, h2, hs, t⟩ := hf
  --> h1 : eScale j < 1125899906842624;  h2 : ∀ p < side j, labelOk j p ∧ ∀ r < side j, pairOk j p r
  --> hs : ∀ x < side j, visit j (zLabel j 0 x)
  --> t : (lo j 2 + total j 0 1 + hi j 1 ≤ zSee 0 10 (z11 j 1 - z11 j 0) ∧ zSee 0 2 (z11 j 1 + z11 j 0) ≤ hi j 2 + total j 0 0 + lo j 1) ∧ (lo j 0 ≤ total j 0 0 ∧ total j 0 1 ≤ hi j 0) ∧ (lo j 1 ≤ total j 1 0 ∧ total j 1 1 ≤ hi j 1) ∧ total j 3 1 ≤ hi j 3 ∧ total j 4 1 ≤ hi j 4 ∧ total j 5 1 ≤ hi j 5 ∧ (eFull j ≠ 0 ∨ 1 ≤ hi j 5)
  have h : Checked j := ⟨hv, h1, h2⟩
  simp only [zSee, lo, hi, total, side, ↓reduceIte, Nat.reduceEqDiff] at t
  obtain ⟨t2, t0, t1, t3, t4, t5, tf⟩ := t
  --> t2 : bLo j (eNq j) 2 + ∑ q ∈ range (eNq j), bHi j (rep j q) 0 + bHi j (eNq j) 1 ≤ z11 j 1 - z11 j 0 ∧ z11 j 1 + z11 j 0 ≤ bHi j (eNq j) 2 + ∑ q ∈ range (eNq j), bLo j (rep j q) 0 + bLo j (eNq j) 1
  --> t0 : bLo j (eNq j) 0 ≤ ∑ q ∈ range (eNq j), bLo j (rep j q) 0 ∧ ∑ q ∈ range (eNq j), bHi j (rep j q) 0 ≤ bHi j (eNq j) 0
  --> t1 : bLo j (eNq j) 1 ≤ ∑ q ∈ range (eNq j), bLo j (rep j q) 1 ∧ ∑ q ∈ range (eNq j), bHi j (rep j q) 1 ≤ bHi j (eNq j) 1
  --> t3 : ∑ q ∈ range (eNq j), bHi j (rep j q) 3 ≤ bHi j (eNq j) 3
  --> t4 : ∑ q ∈ range (eNq j), bHi j (rep j q) 4 ≤ bHi j (eNq j) 4
  --> t5 : ∑ q ∈ range (eNq j), bHi j (rep j q) 5 ≤ bHi j (eNq j) 5;  tf : eFull j ≠ 0 ∨ 1 ≤ bHi j (eNq j) 5
  have S {q} (hq : q ∈ range (eNq j)) : Sector j (rep j q) := by
    rw [mem_range] at hq
    --> hq : q < eNq j
    have hr : rep j q < eNq j := (env_aut hv _).lt q hq
    obtain ⟨x, e⟩ := (h2 _ hr).1.1
    --> x : zLabel j 1 (rep j q) < side j;  e : zLabel j 0 (zLabel j 1 (rep j q)) = rep j q
    exact ⟨h, hr, (e ▸ hs _ x).resolve_left (· ((h2 q hq).2 q hq).1)⟩
  have k (q) (hq : q ∈ range (eNq j)) : let x := (env j).sector q; let l := bLo j (rep j q); let u := bHi j (rep j q)
      (l 0 ≤ x 0 ∧ x 0 ≤ u 0) ∧ (l 1 ≤ x 1 ∧ x 1 ≤ u 1) ∧ x 3 ≤ u 3 := by
    rw [← (env_aut hv (link j q q)).sector, ← rep]
    --> ⊢ let x := (env j).sector (rep j q); …
    obtain ⟨-, c0, c1, c3, -⟩ := (S hq).sec
    --> c0 : bLo j (rep j q) 0 ≤ zSee (rep j q) 8 (x0 j (rep j q)) ∧ zSee (rep j q) 0 (x0 j (rep j q)) ≤ bHi j (rep j q) 0
    --> c1 : bLo j (rep j q) 1 ≤ zSee (rep j q) 9 (z01 j (rep j q) 1 - z01 j (rep j q) 0 - x0 j (rep j q)) ∧ zSee (rep j q) 1 (z01 j (rep j q) 1 + z01 j (rep j q) 0 - x0 j (rep j q)) ≤ bHi j (rep j q) 1
    --> c3 : zSee (rep j q) 3 (x3 j (rep j q)) ≤ bHi j (rep j q) 3
    obtain ⟨b0, b1⟩ := (S hq).z01_spec
    --> b0 : (env j).sector (rep j q) 0 = x0 j (rep j q)
    --> b1 : |(env j).sector (rep j q) 1 + (env j).sector (rep j q) 0 - z01 j (rep j q) 1| ≤ z01 j (rep j q) 0
    simp only [zSee, abs_le] at c0 c1 b1
    --> c0 : bLo j (rep j q) 0 ≤ x0 j (rep j q) ∧ x0 j (rep j q) ≤ bHi j (rep j q) 0
    --> c1 : bLo j (rep j q) 1 ≤ … - x0 j (rep j q) ∧ … - x0 j (rep j q) ≤ bHi j (rep j q) 1
    --> b1 : -z01 j (rep j q) 0 ≤ … ∧ (env j).sector (rep j q) 1 + (env j).sector (rep j q) 0 - z01 j (rep j q) 1 ≤ z01 j (rep j q) 0
    refine ⟨?_, ?_, (S hq).x3_spec.trans c3⟩ <;> constructor <;> linarith only [c0, c1, b0, b1]
  have s0 := And.intro (sum_le_sum fun q hq => (k q hq).1.1) (sum_le_sum fun q hq => (k q hq).1.2)
  --> s0 : ∑ i ∈ range (eNq j), bLo j (rep j i) 0 ≤ ∑ i ∈ range (eNq j), (env j).sector i 0 ∧ ∑ i ∈ range (eNq j), (env j).sector i 0 ≤ ∑ i ∈ range (eNq j), bHi j (rep j i) 0
  have s1 := And.intro (sum_le_sum fun q hq => (k q hq).2.1.1) (sum_le_sum fun q hq => (k q hq).2.1.2)
  --> s1 : ∑ i ∈ range (eNq j), bLo j (rep j i) 1 ≤ ∑ i ∈ range (eNq j), (env j).sector i 1 ∧ ∑ i ∈ range (eNq j), (env j).sector i 1 ≤ ∑ i ∈ range (eNq j), bHi j (rep j i) 1
  have s2 := abs_le.1 h.z11_spec
  --> s2 : -z11 j 0 ≤ (env j).total 0 + (env j).total 1 + (env j).total 2 - z11 j 1 ∧ (env j).total 0 + (env j).total 1 + (env j).total 2 - z11 j 1 ≤ z11 j 0
  have s3 := (sum_le_sum fun q hq => (k q hq).2.2).trans t3
  --> s3 : ∑ i ∈ range (eNq j), (env j).sector i 3 ≤ bHi j (eNq j) 3
  suffices bHi j (eNq j) 5 < 1 → _ ∧ _ by
    --> this : bHi j (eNq j) 5 < 1 → ?m.392 ∧ ?m.393
    simp only [encl_iff, Env.total] at s2 ⊢
    --> s2 : -z11 j 0 ≤ ∑ q ∈ range (eNq j), (env j).sector q 0 + ∑ q ∈ range (eNq j), (env j).sector q 1 + ∑ q ∈ range (eNq j), (env j).sector q 2 - z11 j 1 ∧ ∑ q ∈ range (eNq j), (env j).sector q 0 + ∑ q ∈ range (eNq j), (env j).sector q 1 + ∑ q ∈ range (eNq j), (env j).sector q 2 - z11 j 1 ≤ z11 j 0
    --> ⊢ (long)
    refine ⟨?_, ?_, ?_, s3, imp_and.1 this⟩ <;> constructor <;> linarith only [s0, s1, s2, t0, t1, t2]
  --> ⊢ bHi j (eNq j) 5 < 1 → ∑ q ∈ range (eNq j), (env j).sector q 4 ≤ bHi j (eNq j) 4 ∧ ∑ q ∈ range (eNq j), (env j).sector q 5 ≤ bHi j (eNq j) 5
  intro hf
  --> hf : bHi j (eNq j) 5 < 1
  replace k {q} (hq : q ∈ range (eNq j)) := (env_aut hv (link j q q)).sector q ▸ (S hq).bounds (tf.resolve_right hf.not_ge)
  --> k : ∀ {q : ℕ}, q ∈ range (eNq j) → (env j).sector q 4 ≤ bHi j (rep j q) 4 ∧ (env j).sector q 5 ≤ bHi j (rep j q) 5
  exact ⟨(sum_le_sum fun _ hq => (k hq).1).trans t4, (sum_le_sum fun _ hq => (k hq).2).trans t5⟩

theorem _root_.HC.fast_all (hv : S.eValid j) (h : S.fastAll) (hj : j < eCount) (hn : j < 343) : Encl (env j).total (bLo j (eNq j)) (bHi j (eNq j)) :=
  fast_job hv ((of_serial h hn).resolve_left hj.not_ge)

end
end S.fastJob.sector

end

section -- LowerH.Tiny


/-! num/small/tiny.fx is correct. -/

namespace HC
open Finset Numerics

theorem enum_of_rank {E : Type*} {P : E → Prop} [DecidablePred P] {N n : ℕ} {code ok : ℕ → ℕ} {f : ℕ → E}
    (hf : Function.Bijective fun y : Fin N => f y) (ho : ∀ y, ok y = if P (f y) then 1 else 0)
    (hn : n = ∑ y ∈ range N, ok y) (h : ∀ a < n, code a < N ∧ ok (code a) = 1 ∧ ∑ y ∈ range (code a), ok y = a) :
    Enum (fun a : Fin n => f (code a)) P := by
  simp only [ho, ← card_filter, ← Nat.count_eq_card_filter_range, Nat.one_ne_zero.ite_eq_left_iff] at hn h
  --> hn : n = Nat.count (fun x => P (f x)) N
  --> h : ∀ a < n, code a < N ∧ P (f (code a)) ∧ Nat.count (fun x => P (f x)) (code a) = a
  replace h (a : Fin n) := h a a.2
  --> h : ∀ (a : Fin n), code ↑a < N ∧ P (f (code ↑a)) ∧ Nat.count (fun x => P (f x)) (code ↑a) = ↑a
  refine ⟨fun a b e => Fin.ext ?_, fun a => (h a).2.1, hf.2.forall.2 fun y hy => ?_⟩
  --> a b : Fin n;  e : f (code ↑a) = f (code ↑b)  ⊢ ↑a = ↑b
  · rw [← (h a).2.2, Fin.mk.inj (@hf.1 ⟨_, (h a).1⟩ ⟨_, (h b).1⟩ e), (h b).2.2]
  --> y : Fin N;  hy : P (f ↑y)  ⊢ ∃ f_1, f (code ↑f_1) = f ↑y
  · exact ⟨⟨_, hn ▸ Nat.count_strict_mono (p := fun y => P (f y)) hy y.2⟩,
      congrArg f (Nat.count_injective (p := fun y => P (f y)) (h _).2.1 hy (h _).2.2)⟩

open S.tinyJob

def layerOf (a b y : ℕ) (j : Fin b) (i : Fin a) : Bool := y.testBit (i + a * j)

theorem one_sub_eq_ite (n : ℕ) : 1 - n = if n = 0 then 1 else 0 := by grind

theorem tiny_all (h : S.tinyAll) (a b c : ℕ) (ha : 2 ≤ a) (hab : a ≤ b) (hb : b ≤ 4) (h2 : 2 ≤ c) (h12 : c ≤ 12) :
    |Z a b c - tinyZ a b c| ≤ 1e-15 * tinyZ a b c := by
  classical
  have h := h (b - 2) (by omega) (a - 2) (by omega)
  --> h : S.tinyJob (a - 2 + 2) (b - 2 + 2)
  rw [Nat.sub_add_cancel ha, Nat.sub_add_cancel (by omega)] at h
  --> h : S.tinyJob a b
  have hp : Enum (fun x : Fin (n a b) => layerOf a b (tinyCode a b x)) Ind2 := by
    refine enum_of_rank (((finProdFinEquiv.symm.arrowCongr (.refl _)).trans (.curry ..)).bijective.comp (maskBits_bijective _))
      (fun y => (one_sub_eq_ite _).trans (if_congr ?_ rfl rfl)) rfl h.1
    --> y : ℕ
    --> ⊢ ∑ j ∈ range b, ∑ i ∈ range a, eBit y (i + a * j) * (eBit y ((i + 1) % a + a * j) + eBit y (i + a * ((j + 1) % b))) = 0 ↔ Ind2 (layerOf a b y)
    simp only [sum_range, sum_eq_zero_iff, mem_univ, forall_const, mul_add, add_eq_zero, eBit_mul, Ind2, layerOf, nx_val]
  let M : Matrix (Fin (n a b)) (Fin (n a b)) ℝ := .of fun x y => TM a b (layerOf a b (tinyCode a b x)) (layerOf a b (tinyCode a b y))
  have key (c d x y) : (M ^ (c + d)) x y = ∑ z, (M ^ c) x z * (M ^ d) y z := by
    simp only [pow_add, Matrix.mul_apply, ((Matrix.IsSymm.ext (A := M) fun _ _ => TM_symm ..).pow d).apply y]
  have t1 (x y) : (M ^ 1) x y = T1 a b x y := by
    simp only [T1, one_sub_eq_ite, sum_range, sum_eq_zero_iff, eBit_mul, finProdFinEquiv.surjective.forall]
    --> ⊢ (M ^ 1) x y = ↑(if ∀ (x_1 : Fin b × Fin a), finProdFinEquiv x_1 ∈ univ → Ok ((tinyCode a b ↑x).testBit ↑(finProdFinEquiv x_1)) ((tinyCode a b ↑y).testBit ↑(finProdFinEquiv x_1)) then 1 else 0)
    simp [M, TM, hp.mem, iv_eq, layerOf]
  have mul {c d} {U V : ℕ → ℕ → ℕ} (hU : ∀ x y, (M ^ c) x y = U x y) (hV : ∀ x y, (M ^ d) x y = V x y) (x y) :
      (M ^ (c + d)) x y = (∑ z ∈ range (n a b), U x z * V y z : ℕ) := by simp [key, hU, hV, sum_range]
  have t2 : ∀ x y, (M ^ 2) x y = T2 a b x y := mul t1 t1
  have t4 : ∀ x y, (M ^ 4) x y = T4 a b x y := mul t2 t2
  have t {c} (hc : c = 1 ∨ c = 2 ∨ c = 3 ∨ c = 4 ∨ c = 8) : ∀ x y, (M ^ c) x y = T a b c x y := by
    obtain rfl | rfl | rfl | rfl | rfl := hc
    --> h2 : 2 ≤ c;  h12 : c ≤ 12  ⊢ ∀ (x y : Fin (n a b)), (M ^ 1) x y = T a b 1 ↑x ↑y
    exacts [t1, t2, mul t2 t1, t4, mul t4 t4]
  obtain ⟨c, d, rfl, hd, hc⟩ : ∃ e d, c = e + (d + 1) ∧ d < 4 ∧ (e = 1 ∨ e = 4 ∨ e = 8) :=
    ⟨max 1 ((c - 1) / 4 * 4), min (c - 2) ((c - 1) % 4), by omega⟩
  --> ⊢ |Z a b (c + (d + 1)) - tinyZ a b (c + (d + 1))| ≤ 1e-15 * tinyZ a b (c + (d + 1))
  have : close a b c (d + 1) := by obtain rfl | rfl | rfl := hc <;> simp [h.2 d hd]
  rw [show Z a b _ = _ from (congrFun (tr_restrict _ hp.inj fun x y h => hp.surj x (iv_eq_zero.not_left.1 h).1) _).symm.trans
    (tr_eq_trace M (by omega))]
  --> ⊢ |(M ^ (c + (d + 1))).trace - tinyZ a b (c + (d + 1))| ≤ 1e-15 * tinyZ a b (c + (d + 1))
  simpa only [close, Matrix.trace, Matrix.diag, key c, @t c (by omega), @t (d + 1) (by omega), sum_range] using this

end HC

end

section -- HC.Defl


/-! Deflation: a symmetric operator compared with its compression to the complement of some approximate eigenvectors. -/

namespace HC
open Finset RealInnerProductSpace
noncomputable section

variable {E : Type*} [NormedAddCommGroup E] [InnerProductSpace ℝ E] {ι : Type*} [Fintype ι]
  {S : Module.End ℝ E} {u : ι → E} {θ s : ι → ℝ} {κ β δ t : ℝ} {σ k : ℕ} {z d γ : ℕ → ℝ}

theorem sign_mul_le (σ : ℕ) {x y : ℝ} (h : |x| ≤ y) : -y ≤ (-1) ^ σ * x ∧ (-1) ^ σ * x ≤ y := abs_le.1 (by simpa)

def outer (f g : ι → E) : Module.End ℝ E := ∑ i, (innerₗ E (f i)).smulRight (g i)

theorem outer_apply (f g : ι → E) (w : E) : outer f g w = ∑ i, ⟪f i, w⟫ • g i := by simp [outer]

theorem trace_mul_outer [FiniteDimensional ℝ E] (M : Module.End ℝ E) (f g : ι → E) :
    (M * outer f g).trace ℝ E = ∑ i, ⟪f i, M (g i)⟫ := by
  rw [show M * outer f g = outer f fun i => M (g i) by ext; /-> x✝ : E  ⊢ (M * outer f g) x✝ = (outer f fun i => M (g i)) x✝ -/ simp [outer]]
  --> ⊢ (LinearMap.trace ℝ E) (outer f fun i => M (g i)) = ∑ i, ⟪f i, M (g i)⟫
  simp [outer]

/-- The projection on the complement of the orthonormal family `u`. -/
def perp (u : ι → E) : Module.End ℝ E := 1 - outer u u

theorem perp_apply (u : ι → E) (w : E) : perp u w = w - ∑ i, ⟪u i, w⟫ • u i := by simp [perp, outer]

theorem inner_perp (u : ι → E) (v w : E) : ⟪v, perp u w⟫ = ⟪v, w⟫ - ∑ i, ⟪u i, v⟫ * ⟪u i, w⟫ := by
  simp [perp_apply, inner_sub_right, inner_sum, inner_smul_right, real_inner_comm v, mul_comm]

theorem perp_symm (u : ι → E) (v w : E) : ⟪perp u v, w⟫ = ⟪v, perp u w⟫ := by
  rw [real_inner_comm, inner_perp, inner_perp, real_inner_comm]; /-> ⊢ ⟪v, w⟫ - ∑ i, ⟪u i, w⟫ * ⟪u i, v⟫ = ⟪v, w⟫ - ∑ i, ⟪u i, v⟫ * ⟪u i, w⟫ -/ simp [mul_comm]

theorem trace_perp [FiniteDimensional ℝ E] (u : ι → E) (M : Module.End ℝ E) :
    M.trace ℝ E = ∑ i, ⟪u i, M (u i)⟫ + (M * perp u).trace ℝ E := by
  simp [perp, mul_sub, trace_mul_outer]

def squeeze (u : ι → E) (S : Module.End ℝ E) : Module.End ℝ E := perp u * S * perp u

theorem squeeze_apply (w : E) : squeeze u S w = perp u (S (perp u w)) := rfl

theorem IsOp.squeeze (h : IsOp z S) (u : ι → E) : ∃ d, IsOp d (squeeze u S) :=
  ⟨_, fun v w => by simp only [squeeze_apply, perp_symm, h.symm _], fun _ _ => rfl⟩

section
variable (hu : Orthonormal ℝ u)
include hu

theorem perp_self (i : ι) : perp u (u i) = 0 := by
  classical simp [perp_apply, orthonormal_iff_ite.1 hu]

theorem self_perp (i : ι) (w : E) : ⟪u i, perp u w⟫ = 0 := by simp [← perp_symm, perp_self hu]

theorem perp_perp (w : E) : perp u (perp u w) = perp u w := by rw [perp_apply]; /-> ⊢ (perp u) w - ∑ i, ⟪u i, (perp u) w⟫ • u i = (perp u) w -/ simp [self_perp hu]

theorem inner_split (v w : E) : ⟪v, w⟫ = ∑ i, ⟪u i, v⟫ * ⟪u i, w⟫ + ⟪perp u v, perp u w⟫ := by
  rw [perp_symm, perp_perp hu, inner_perp]; /-> ⊢ ⟪v, w⟫ = ∑ i, ⟪u i, v⟫ * ⟪u i, w⟫ + (⟪v, w⟫ - ∑ i, ⟪u i, v⟫ * ⟪u i, w⟫) -/ ring

theorem norm_split (w : E) : ‖w‖ ^ 2 = ∑ i, ⟪u i, w⟫ ^ 2 + ‖perp u w‖ ^ 2 := by
  simpa [sq] using inner_split hu w w

theorem norm_perp (w : E) : ‖perp u w‖ ≤ ‖w‖ :=
  le_of_pow_le_pow_left₀ two_ne_zero (norm_nonneg w) (norm_split hu w ▸ le_add_of_nonneg_left (by positivity))

theorem IsOp.lace [FiniteDimensional ℝ E] (hz : IsOp z S) (hd : IsOp d (HC.squeeze u S)) : ev d σ k ≤ ev z σ k := by
  classical
  have h0 := ev_nonneg z σ k
  --> h0 : 0 ≤ ev z σ k
  obtain ⟨F, hk, hF⟩ := (hz.ev_le_iff h0).1 le_rfl
  --> F : Finset E;  hk : #F ≤ k
  --> hF : ∀ (w : E), (∀ f ∈ F, ⟪f, w⟫ = 0) → (-1) ^ σ * ⟪w, S w⟫ ≤ ev z σ k * ⟪w, w⟫
  refine (hd.ev_le_iff h0).2 ⟨F.image (perp u), card_image_le.trans hk, fun w hw => ?_⟩
  --> w : E;  hw : ∀ f ∈ image (⇑(perp u)) F, ⟪f, w⟫ = 0
  --> ⊢ (-1) ^ σ * ⟪w, (HC.squeeze u S) w⟫ ≤ ev z σ k * ⟪w, w⟫
  simp only [forall_mem_image, perp_symm, real_inner_self_eq_norm_sq] at hw hF ⊢
  --> hw : ∀ ⦃x : E⦄, x ∈ F → ⟪x, (perp u) w⟫ = 0
  --> hF : ∀ (w : E), (∀ f ∈ F, ⟪f, w⟫ = 0) → (-1) ^ σ * ⟪w, S w⟫ ≤ ev z σ k * ‖w‖ ^ 2
  --> ⊢ (-1) ^ σ * ⟪w, (HC.squeeze u S) w⟫ ≤ ev z σ k * ‖w‖ ^ 2
  grw [squeeze_apply, ← perp_symm, hF _ hw, norm_perp hu]

theorem IsOp.pinch [FiniteDimensional ℝ E] (hz : IsOp z S) (hd : IsOp d (HC.squeeze u S)) {c : ℕ} (hc : Even c)
    (h0 : 0 < c) : ∑ i, ⟪u i, S (u i)⟫ ^ c + d c ≤ z c := by
  obtain ⟨n, e, b, he, hb, -⟩ := hd.diag
  --> n : ℕ;  e : Fin n → ℝ;  b : OrthonormalBasis (Fin n) ℝ E;  he : HasSpec d e
  --> hb : ∀ (x : Fin n), (HC.squeeze u S) (b x) = e x • b x
  rw [hz.trace c h0, he c h0, trace_perp u, ← show perp u * perp u = perp u from LinearMap.ext (perp_perp hu),
    ← mul_assoc, LinearMap.trace_mul_comm, LinearMap.trace_eq_sum_inner _ b]
  --> ⊢ ∑ i, ⟪u i, S (u i)⟫ ^ c + ∑ i, e i ^ c ≤ ∑ i, ⟪u i, (S ^ c) (u i)⟫ + ∑ i, ⟪b i, (perp u * (S ^ c * perp u)) (b i)⟫
  refine add_le_add (sum_le_sum fun i _ => hz.jensen (hu.1 i).le hc h0) (sum_le_sum fun x _ => ?_)
  --> x : Fin n;  x✝ : x ∈ univ  ⊢ e x ^ c ≤ ⟪b x, (perp u * (S ^ c * perp u)) (b x)⟫
  simpa [perp_symm, ← squeeze_apply (S := S), hb, inner_smul_right] using
    hz.jensen ((norm_perp hu (b x)).trans (b.orthonormal.1 x).le) hc h0

end

/-- The coefficients of the power series `a(t) (1 + t γ(t))`. -/
def renew (γ a : ℕ → ℝ) (n : ℕ) : ℝ := a n + ∑ l ∈ range n, a (n - (l + 1)) * γ l

theorem renew_succ (γ a : ℕ → ℝ) (n : ℕ) : renew γ a (n + 1) = renew γ (fun k => a (k + 1)) n + a 0 * γ n := by
  simp only [renew, sum_range_succ, add_assoc, Nat.sub_self]
  --> ⊢ a (n + 1) + (∑ l ∈ range n, a (n + 1 - (l + 1)) * γ l + a 0 * γ n) = a (n + 1) + (∑ x ∈ range n, a (n - (x + 1) + 1) * γ x + a 0 * γ n)
  congr! 5 with l hl
  --> l : ℕ;  hl : l ∈ range n  ⊢ n + 1 - (l + 1) = n - (l + 1) + 1
  grind

theorem renew_add (γ a b : ℕ → ℝ) (n : ℕ) : renew γ (fun k => a k + b k) n = renew γ a n + renew γ b n := by
  simp only [renew, add_mul, sum_add_distrib]; /-> ⊢ a n + b n + (∑ x ∈ range n, a (n - (x + 1)) * γ x + ∑ x ∈ range n, b (n - (x + 1)) * γ x) = a n + ∑ x ∈ range n, a (n - (x + 1)) * γ x + (b n + ∑ x ∈ range n, b (n - (x + 1)) * γ x) -/ ring

theorem renew_mul (γ a : ℕ → ℝ) (t : ℝ) (n : ℕ) : renew γ (fun k => t * a k) n = t * renew γ a n := by
  simp only [renew, mul_add, mul_sum, mul_assoc]

theorem renew_sum (γ : ℕ → ℝ) (a : ι → ℕ → ℝ) (n : ℕ) :
    renew γ (fun k => ∑ i, a i k) n = ∑ i, renew γ (a i) n := by
  simp only [renew, sum_add_distrib, sum_mul]; /-> ⊢ ∑ i, a i n + ∑ x ∈ range n, ∑ i, a i (n - (x + 1)) * γ x = ∑ i, a i n + ∑ x, ∑ l ∈ range n, a x (n - (l + 1)) * γ l -/ rw [sum_comm]

structure Frame (S : Module.End ℝ E) (u : ι → E) (θ s : ι → ℝ) (κ : ℝ) : Prop where
  symm : S.IsSymmetric
  on : Orthonormal ℝ u
  κ0 : 0 ≤ κ
  res : ∀ i, ‖S (u i) - θ i • u i‖ ≤ s i
  off : ∀ i j, |⟪u j, S (u i) - θ i • u i⟫| ≤ κ * s i * s j

/-- How strongly `w` couples to the residuals. -/
def load (u : ι → E) (s : ι → ℝ) (w : E) : ℝ := ∑ j, s j * |⟪u j, w⟫|

theorem load_sq_le {T : Finset ι} {g : ι → ℝ} (h : 0 ≤ κ) (hg : ∀ j ∈ T, 0 < g j)
    (hs : κ * ∑ j ∈ T, s j ^ 2 / g j ≤ t) {w : E} (hw : ∀ j ∉ T, ⟪u j, w⟫ = 0) :
    κ * load u s w ^ 2 ≤ t * ∑ i, g i * ⟪u i, w⟫ ^ 2 := by
  have h0 (j) (hj : j ∈ T) : 0 ≤ g j * ⟪u j, w⟫ ^ 2 := mul_nonneg (hg j hj).le (sq_nonneg _)
  have h1 := sum_sq_le_sum_mul_sum_of_sq_le_mul T (r := fun j => s j * |⟪u j, w⟫|)
    (fun j hj => div_nonneg (sq_nonneg (s j)) (hg j hj).le) h0 fun j hj => by
      --> j : ι;  hj : j ∈ T  ⊢ (s j * |⟪u j, w⟫|) ^ 2 ≤ s j ^ 2 / g j * (g j * ⟪u j, w⟫ ^ 2)
      simp [mul_pow, ← mul_assoc, (hg j hj).ne']
  --> h1 : (∑ i ∈ T, s i * |⟪u i, w⟫|) ^ 2 ≤ (∑ i ∈ T, s i ^ 2 / g i) * ∑ i ∈ T, g i * ⟪u i, w⟫ ^ 2
  have := sum_nonneg h0
  --> this : 0 ≤ ∑ i ∈ T, g i * ⟪u i, w⟫ ^ 2
  rw [load, ← sum_subset T.subset_univ fun j _ hj => by simp [hw j hj],
    ← sum_subset T.subset_univ fun j _ hj => by simp [hw j hj]]
  --> ⊢ κ * (∑ x ∈ T, s x * |⟪u x, w⟫|) ^ 2 ≤ t * ∑ x ∈ T, g x * ⟪u x, w⟫ ^ 2
  grw [h1, ← mul_assoc, hs]

/-- The block triangular part of `S`. -/
def triang (S : Module.End ℝ E) (u : ι → E) (θ : ι → ℝ) : Module.End ℝ E :=
  S - outer (fun i => S (u i) - θ i • u i) u

namespace Frame
variable (h : Frame S u θ s κ)
include h

omit [Fintype ι] in
theorem s0 (i : ι) : 0 ≤ s i := (norm_nonneg _).trans (h.res i)

omit [Fintype ι] in
theorem res_eq (i : ι) (w : E) : ⟪S (u i) - θ i • u i, w⟫ = ⟪u i, S w⟫ - θ i * ⟪u i, w⟫ := by
  rw [inner_sub_left, h.symm, real_inner_smul_left]

theorem res_le (i : ι) (w : E) : |⟪u i, S w⟫ - θ i * ⟪u i, w⟫| ≤ s i * (κ * load u s w + ‖perp u w‖) := by
  grw [← h.res_eq, inner_split h.on, abs_add_le, abs_sum_le_sum_abs, abs_real_inner_le_norm, norm_perp h.on (_ - _), h.res]
  --> ⊢ ∑ i_1, |⟪u i_1, S (u i) - θ i • u i⟫ * ⟪u i_1, w⟫| + s i * ‖(perp u) w‖ ≤ …
  simp only [load, mul_add, mul_sum, abs_mul]
  --> ⊢ ∑ x, |⟪u x, S (u i) - θ i • u i⟫| * |⟪u x, w⟫| + s i * ‖(perp u) w‖ ≤ ∑ i_1, s i * (κ * (s i_1 * |⟪u i_1, w⟫|)) + s i * ‖(perp u) w‖
  gcongr (∑ j, ?_) + _ with j
  --> j : ι;  a✝ : j ∈ univ  ⊢ |⟪u j, S (u i) - θ i • u i⟫| * |⟪u j, w⟫| ≤ s i * (κ * (s j * |⟪u j, w⟫|))
  grw [h.off]; /-> ⊢ κ * s i * s j * |⟪u j, w⟫| ≤ s i * (κ * (s j * |⟪u j, w⟫|)) -/ linarith

theorem perp_le (w : E) : ‖perp u (S w) - squeeze u S (perp u w)‖ ≤ load u s w := by
  rw [squeeze_apply, perp_perp h.on, ← map_sub, ← map_sub, perp_apply u w, sub_sub_cancel, map_sum, map_sum]
  --> ⊢ ‖∑ x, (perp u) (S (⟪u x, w⟫ • u x))‖ ≤ load u s w
  refine norm_sum_le_of_le _ fun i _ => ?_
  --> i : ι;  x✝ : i ∈ univ  ⊢ ‖(perp u) (S (⟪u i, w⟫ • u i))‖ ≤ s i * |⟪u i, w⟫|
  grw [← h.res i, ← norm_perp h.on (_ - _)]
  --> ⊢ ‖(perp u) (S (⟪u i, w⟫ • u i))‖ ≤ ‖(perp u) (S (u i) - θ i • u i)‖ * |⟪u i, w⟫|
  simp [perp_self h.on, norm_smul, mul_comm]

theorem quad (w : E) : |⟪w, S w⟫ - ∑ i, θ i * ⟪u i, w⟫ ^ 2 - ⟪perp u w, squeeze u S (perp u w)⟫| ≤
    load u s w * (κ * load u s w + ‖perp u w‖) + ‖perp u w‖ * load u s w := by
  grw [inner_split h.on w, sub_sub, add_sub_add_comm, ← sum_sub_distrib, ← inner_sub_right, abs_add_le,
    abs_sum_le_sum_abs, abs_real_inner_le_norm, h.perp_le]
  --> ⊢ ∑ i, |⟪u i, w⟫ * ⟪u i, S w⟫ - θ i * ⟪u i, w⟫ ^ 2| + ‖(perp u) w‖ * load u s w ≤ …
  refine add_le_add_left (le_of_le_of_eq (sum_le_sum fun i _ => ?_) (sum_mul ..).symm) _
  --> i : ι;  x✝ : i ∈ univ
  --> ⊢ |⟪u i, w⟫ * ⟪u i, S w⟫ - θ i * ⟪u i, w⟫ ^ 2| ≤ s i * |⟪u i, w⟫| * (κ * load u s w + ‖(perp u) w‖)
  grw [mul_right_comm, ← h.res_le, ← abs_mul]
  --> ⊢ |⟪u i, w⟫ * ⟪u i, S w⟫ - θ i * ⟪u i, w⟫ ^ 2| ≤ |(⟪u i, S w⟫ - θ i * ⟪u i, w⟫) * ⟪u i, w⟫|
  exact le_of_eq (by congr 1; /-> ⊢ ⟪u i, w⟫ * ⟪u i, S w⟫ - θ i * ⟪u i, w⟫ ^ 2 = (⟪u i, S w⟫ - θ i * ⟪u i, w⟫) * ⟪u i, w⟫ -/ ring)

theorem quad_le {T : Finset ι} {g : ι → ℝ} (hδ : 0 < δ) (hg : ∀ j ∈ T, 0 < g j)
    (hs : (κ + 1 / δ) * ∑ j ∈ T, s j ^ 2 / g j ≤ t) {w : E} (hw : ∀ j ∉ T, ⟪u j, w⟫ = 0) :
    |⟪w, S w⟫ - ∑ i, θ i * ⟪u i, w⟫ ^ 2 - ⟪perp u w, squeeze u S (perp u w)⟫| ≤
      t * ∑ i, g i * ⟪u i, w⟫ ^ 2 + δ * ‖perp u w‖ ^ 2 := by
  grw [h.quad, ← load_sq_le (add_nonneg h.κ0 (by positivity)) hg hs hw]
  --> ⊢ load u s w * (κ * load u s w + ‖(perp u) w‖) + ‖(perp u) w‖ * load u s w ≤ (κ + 1 / δ) * load u s w ^ 2 + δ * ‖(perp u) w‖ ^ 2
  field_simp
  --> ⊢ load u s w * (load u s w * κ + ‖(perp u) w‖ + ‖(perp u) w‖) * δ ≤ load u s w ^ 2 * (κ * δ + 1) + ‖(perp u) w‖ ^ 2 * δ ^ 2
  linarith [sq_nonneg (load u s w - δ * ‖perp u w‖)]

theorem inner_triang (i : ι) (w : E) : ⟪u i, triang S u θ w⟫ = θ i * ⟪u i, w⟫ := by
  simp [triang, outer_apply, inner_sub_right, h.on.inner_right_fintype, h.res_eq]

theorem perp_triang (w : E) : perp u (triang S u θ w) = perp u (S w) := by
  simp [triang, outer_apply, perp_self h.on]

theorem trace_triang [FiniteDimensional ℝ E] (n : ℕ) :
    (triang S u θ ^ (n + 1)).trace ℝ E = ∑ i, θ i ^ (n + 1) + (squeeze u S ^ (n + 1)).trace ℝ E := by
  have h1 (i n) : ⟪u i, (triang S u θ ^ n) (u i)⟫ = θ i ^ n := by
    induction n with
    --> ⊢ ⟪u i, (triang S u θ ^ 0) (u i)⟫ = θ i ^ 0
    | zero => simp [h.on.1]
    --> ih : ⟪u i, (triang S u θ ^ n) (u i)⟫ = θ i ^ n
    --> ⊢ ⟪u i, (triang S u θ ^ (n + 1)) (u i)⟫ = θ i ^ (n + 1)
    | succ n ih => simp only [pow_succ', Module.End.mul_apply, h.inner_triang, ih]
  have h2 : SemiconjBy (perp u) (squeeze u S) (triang S u θ) := by
    ext w
    --> w : E  ⊢ (perp u * squeeze u S) w = (triang S u θ * perp u) w
    simp only [Module.End.mul_apply, squeeze_apply, perp_perp h.on, ← h.perp_triang]
    --> ⊢ (perp u) ((triang S u θ) ((perp u) w)) = (triang S u θ) ((perp u) w)
    rw [perp_apply]; /-> ⊢ (triang S u θ) ((perp u) w) - ∑ i, ⟪u i, (triang S u θ) ((perp u) w)⟫ • u i = (triang S u θ) ((perp u) w) -/ simp [h.inner_triang, self_perp h.on]
  rw [trace_perp u, ← (h2.pow_right _).eq]
  --> ⊢ ∑ i, ⟪u i, (triang S u θ ^ (n + 1)) (u i)⟫ + (LinearMap.trace ℝ E) (perp u * squeeze u S ^ (n + 1)) = …
  simp only [h1]
  --> ⊢ ∑ x, θ x ^ (n + 1) + … = ∑ x, θ x ^ (n + 1) + …
  congr 2; ext w
  --> w : E  ⊢ (perp u * squeeze u S ^ (n + 1)) w = (squeeze u S ^ (n + 1)) w
  simp only [pow_succ', Module.End.mul_apply, squeeze_apply, perp_perp h.on]

/-- One more factor `S` or `triang S u θ` in a word. -/
theorem step {M : Module.End ℝ E} (hM : M = S ∨ M = triang S u θ) (hβ : 0 ≤ β) (hD : ∀ w, ‖squeeze u S w‖ ≤ β * ‖w‖)
    {w : ι → E} {x : ι → ℝ} {y g : ℝ} (hx : ∀ j, ∑ i, s i * |⟪u j, w i⟫| ≤ s j * x j)
    (hy : ∑ i, s i * ‖perp u (w i)‖ ≤ y) (hg : κ * ∑ j, s j ^ 2 * x j + y = g) :
    ∑ i, s i * (κ * load u s (w i) + ‖perp u (w i)‖) ≤ g ∧
    (∀ j, ∑ i, s i * |⟪u j, M (w i)⟫| ≤ s j * (|θ j| * x j + g)) ∧
    ∑ i, s i * ‖perp u (M (w i))‖ ≤ ∑ j, s j ^ 2 * x j + β * y := by
  have := h.κ0
  --> this : 0 ≤ κ
  have h1 : ∑ i, s i * load u s (w i) ≤ ∑ j, s j ^ 2 * x j := by
    simp only [load, mul_sum]
    --> ⊢ ∑ i, ∑ i_1, s i * (s i_1 * |⟪u i_1, w i⟫|) ≤ ∑ j, s j ^ 2 * x j
    refine sum_comm.trans_le (sum_le_sum fun j _ => ?_)
    --> j : ι;  x✝ : j ∈ univ  ⊢ ∑ x, s x * (s j * |⟪u j, w x⟫|) ≤ s j ^ 2 * x j
    simpa only [mul_sum, mul_left_comm, sq, mul_assoc] using mul_le_mul_of_nonneg_left (hx j) (h.s0 j)
  have h2 : ∑ i, s i * (κ * load u s (w i) + ‖perp u (w i)‖) ≤ g := by
    grw [← hg, ← h1, ← hy]; /-> ⊢ … ≤ κ * ∑ i, s i * load u s (w i) + ∑ i, s i * ‖(perp u) (w i)‖ -/ simp only [mul_add, sum_add_distrib, mul_sum, mul_left_comm, le_rfl]
  refine ⟨h2, fun j => ?_, ?_⟩
  --> j : ι  ⊢ ∑ i, s i * |⟪u j, M (w i)⟫| ≤ s j * (|θ j| * x j + g)
  · have := h.s0 j
    --> this : 0 ≤ s j
    grw [mul_add, mul_left_comm, ← hx, ← h2, mul_sum, mul_sum, ← sum_add_distrib]
    --> ⊢ ∑ i, s i * |⟪u j, M (w i)⟫| ≤ ∑ x, (|θ j| * (s x * |⟪u j, w x⟫|) + s j * (s x * (κ * load u s (w x) + ‖(perp u) (w x)‖)))
    refine sum_le_sum fun i _ => ?_
    --> i : ι;  x✝ : i ∈ univ
    --> ⊢ s i * |⟪u j, M (w i)⟫| ≤ |θ j| * (s i * |⟪u j, w i⟫|) + s j * (s i * (κ * load u s (w i) + ‖(perp u) (w i)‖))
    have : |⟪u j, M (w i)⟫ - θ j * ⟪u j, w i⟫| ≤ |⟪u j, S (w i)⟫ - θ j * ⟪u j, w i⟫| := by
      obtain rfl | rfl := hM <;> simp [h.inner_triang]
    grw [h.res_le, ← abs_sub_abs_le_abs_sub, abs_mul] at this
    --> this : |⟪u j, M (w i)⟫| - |θ j| * |⟪u j, w i⟫| ≤ s j * (κ * load u s (w i) + ‖(perp u) (w i)‖)
    nlinarith [h.s0 i]
  --> ⊢ ∑ i, s i * ‖(perp u) (M (w i))‖ ≤ ∑ j, s j ^ 2 * x j + β * y
  · grw [← h1, ← hy, mul_sum, ← sum_add_distrib]
    --> ⊢ ∑ i, s i * ‖(perp u) (M (w i))‖ ≤ ∑ x, (s x * load u s (w x) + β * (s x * ‖(perp u) (w x)‖))
    refine sum_le_sum fun i _ => ?_
    --> i : ι;  x✝ : i ∈ univ
    --> ⊢ s i * ‖(perp u) (M (w i))‖ ≤ s i * load u s (w i) + β * (s i * ‖(perp u) (w i)‖)
    have := h.perp_le (w i)
    --> this : ‖(perp u) (S (w i)) - (squeeze u S) ((perp u) (w i))‖ ≤ load u s (w i)
    grw [← norm_sub_norm_le, hD] at this
    --> this : ‖(perp u) (S (w i))‖ - β * ‖(perp u) (w i)‖ ≤ load u s (w i)
    rw [show perp u (M (w i)) = perp u (S (w i)) by obtain rfl | rfl := hM <;> simp [h.perp_triang]]
    --> ⊢ s i * ‖(perp u) (S (w i))‖ ≤ s i * load u s (w i) + β * (s i * ‖(perp u) (w i)‖)
    nlinarith [h.s0 i]

variable [FiniteDimensional ℝ E] (hz : IsOp z S) (hd : IsOp d (squeeze u S))
include hz

theorem ritz {T : Finset ι} (hk : k < #T) (ht : ∀ j ∈ T, t ≤ (-1) ^ σ * θ j) :
    t - κ * ∑ j ∈ T, s j ^ 2 ≤ ev z σ k := by
  classical
  refine not_lt.1 fun hl => (hz.lt_ev (σ := σ) (ev_nonneg ..) u hk fun c w hc ew => ?_).false
  --> hl : ev z σ k < t - κ * ∑ j ∈ T, s j ^ 2;  c : ι → ℝ;  w : E;  hc : ∃ i ∈ T, c i ≠ 0
  --> ew : w = ∑ i ∈ T, c i • u i  ⊢ ev z σ k * ⟪w, w⟫ < (-1) ^ σ * ⟪w, S w⟫
  have e1 : perp u w = 0 := by simp [ew, perp_self h.on]
  have e2 (j) : ⟪u j, w⟫ = if j ∈ T then c j else 0 := by
    simp [ew, inner_smul_right, inner_sum, orthonormal_iff_ite.1 h.on]
  have h0 := mul_lt_mul_of_pos_right hl (sum_mul_sq_pos (fun _ _ => one_pos) hc)
  --> h0 : ev z σ k * ∑ i ∈ T, 1 * c i ^ 2 < (t - κ * ∑ j ∈ T, s j ^ 2) * ∑ i ∈ T, 1 * c i ^ 2
  have h1 := (sign_mul_le σ (h.quad w)).1
  --> h1 : -(load u s w * (κ * load u s w + ‖(perp u) w‖) + ‖(perp u) w‖ * load u s w) ≤ (-1) ^ σ * (⟪w, S w⟫ - ∑ i, θ i * ⟪u i, w⟫ ^ 2 - ⟪(perp u) w, (squeeze u S) ((perp u) w)⟫)
  have h2 := load_sq_le (u := u) (s := s) (w := w) (T := T) h.κ0 (fun _ _ => one_pos) le_rfl (by simp +contextual [e2])
  --> h2 : κ * load u s w ^ 2 ≤ (κ * ∑ j ∈ T, s j ^ 2 / 1) * ∑ i, 1 * ⟪u i, w⟫ ^ 2
  have h3 := sum_le_sum fun j hj => mul_le_mul_of_nonneg_right (ht j hj) (sq_nonneg (c j))
  --> h3 : ∑ i ∈ T, t * c i ^ 2 ≤ ∑ i ∈ T, (-1) ^ σ * θ i * c i ^ 2
  simp [norm_split h.on w, e1, e2, mul_assoc, ← mul_sum] at h0 h1 h2 h3 ⊢
  --> h0 : ev z σ k * ∑ x ∈ T, c x ^ 2 < (t - κ * ∑ j ∈ T, s j ^ 2) * ∑ x ∈ T, c x ^ 2
  --> h1 : -(load u s w * (κ * load u s w)) ≤ (-1) ^ σ * (⟪w, S w⟫ - ∑ x ∈ T, θ x * c x ^ 2)
  --> h2 : κ * load u s w ^ 2 ≤ κ * ((∑ x ∈ T, s x ^ 2) * ∑ x ∈ T, c x ^ 2)
  --> h3 : t * ∑ i ∈ T, c i ^ 2 ≤ (-1) ^ σ * ∑ i ∈ T, θ i * c i ^ 2
  --> ⊢ ev z σ k * ∑ x ∈ T, c x ^ 2 < (-1) ^ σ * ⟪w, S w⟫
  linarith

include hd

theorem near (hβ : rad d ≤ β) {m p : ℕ → ℝ} (hm : ∀ k, m k = ∑ i, s i ^ 2 * |θ i| ^ k) (p0 : p 0 = 0)
    (hp : ∀ k, p (k + 1) = m k + β * p k) (hγ : ∀ n, γ n = renew γ (fun k => κ * m k + p k) n) (n : ℕ) :
    |z (n + 1) - (∑ i, θ i ^ (n + 1) + d (n + 1))| ≤ (n + 1) * γ n := by
  let Bd (n : ℕ) (M : Module.End ℝ E) := (∀ j, ∑ i, s i * |⟪u j, M (u i)⟫| ≤ s j * renew γ (|θ j| ^ ·) n) ∧
    ∑ i, s i * ‖perp u (M (u i))‖ ≤ renew γ p n
  have step {M n N} (hM) (hN : Bd n N) := h.step (M := M) (g := γ n) hM ((rad_nonneg d).trans hβ)
    (fun w => by grw [hd.norm_le, hβ]) hN.1 hN.2 (by simp only [hγ n, hm, renew_add, renew_mul, renew_sum])
  --> step : ∀ {M : Module.End ℝ E} {n : ℕ} {N : Module.End ℝ E}, M = S ∨ M = triang S u θ → Bd n N → ∑ i, s i * (κ * load u s (N (u i)) + ‖(perp u) (N (u i))‖) ≤ γ n ∧ (∀ (j : ι), ∑ i, s i * |⟪u j, M (N (u i))⟫| ≤ s j * (|θ j| * renew γ (fun x => |θ j| ^ x) n + γ n)) ∧ ∑ i, s i * ‖(perp u) (M (N (u i)))‖ ≤ ∑ j, s j ^ 2 * renew γ (fun x => |θ j| ^ x) n + β * renew γ p n
  have pow {M n N} (hM : M = S ∨ M = triang S u θ) (hN : Bd n N) (a : ℕ) : Bd (n + a) (M ^ a * N) := by
    induction a with
    --> ⊢ Bd (n + 0) (M ^ 0 * N)
    | zero => simpa
    --> ih : Bd (n + a) (M ^ a * N)  ⊢ Bd (n + (a + 1)) (M ^ (a + 1) * N)
    | succ a ih => simpa [Bd, ← add_assoc, renew_succ, pow_succ', hp, p0, hm, renew_add, renew_mul, renew_sum] using (step hM ih).2
  have := sum_range_sub' (fun a => (S ^ (n + 1 - a) * triang S u θ ^ a).trace ℝ E) (n + 1)
  --> this : ∑ i ∈ range (n + 1), ((LinearMap.trace ℝ E) (S ^ (n + 1 - i) * triang S u θ ^ i) - (LinearMap.trace ℝ E) (S ^ (n + 1 - (i + 1)) * triang S u θ ^ (i + 1))) = (LinearMap.trace ℝ E) (S ^ (n + 1 - 0) * triang S u θ ^ 0) - (LinearMap.trace ℝ E) (S ^ (n + 1 - (n + 1)) * triang S u θ ^ (n + 1))
  simp only [Nat.sub_zero, Nat.sub_self, pow_zero, mul_one, one_mul] at this
  --> this : … = (LinearMap.trace ℝ E) (S ^ (n + 1)) - (LinearMap.trace ℝ E) (triang S u θ ^ (n + 1))
  grw [hz.trace _ n.succ_pos, hd.trace _ n.succ_pos, ← h.trace_triang, ← this, abs_sum_le_sum_abs]
  --> ⊢ ∑ i ∈ range (n + 1), |(LinearMap.trace ℝ E) (S ^ (n + 1 - i) * triang S u θ ^ i) - (LinearMap.trace ℝ E) (S ^ (n + 1 - (i + 1)) * triang S u θ ^ (i + 1))| ≤ (↑n + 1) * γ n
  refine (sum_le_card_nsmul _ _ (γ n) fun a ha => ?_).trans (by simp)
  --> a : ℕ;  ha : a ∈ range (n + 1)
  --> ⊢ |(LinearMap.trace ℝ E) (S ^ (n + 1 - a) * triang S u θ ^ a) - (LinearMap.trace ℝ E) (S ^ (n + 1 - (a + 1)) * triang S u θ ^ (a + 1))| ≤ γ n
  obtain ⟨b, rfl⟩ := Nat.exists_eq_add_of_le (mem_range_succ_iff.1 ha)
  --> b : ℕ
  --> this : ∑ i ∈ range (a + b + 1), ((LinearMap.trace ℝ E) (S ^ (a + b + 1 - i) * triang S u θ ^ i) - (LinearMap.trace ℝ E) (S ^ (a + b + 1 - (i + 1)) * triang S u θ ^ (i + 1))) = (LinearMap.trace ℝ E) (S ^ (a + b + 1)) - (LinearMap.trace ℝ E) (triang S u θ ^ (a + b + 1))
  --> ha : a ∈ range (a + b + 1)
  --> ⊢ |(LinearMap.trace ℝ E) (S ^ (a + b + 1 - a) * triang S u θ ^ a) - (LinearMap.trace ℝ E) (S ^ (a + b + 1 - (a + 1)) * triang S u θ ^ (a + 1))| ≤ γ (a + b)
  have h0 : Bd 0 1 := by classical simp [Bd, renew, p0, perp_self h.on, orthonormal_iff_ite.1 h.on, apply_ite]
  have := (step (.inl rfl) (pow (.inl rfl) (pow (.inr rfl) h0 a) b)).1
  --> this : ∑ i, s i * (κ * load u s ((S ^ b * (triang S u θ ^ a * 1)) (u i)) + ‖(perp u) ((S ^ b * (triang S u θ ^ a * 1)) (u i))‖) ≤ γ (0 + a + b)
  rw [zero_add, mul_one] at this
  --> this : ∑ i, s i * (κ * load u s ((S ^ b * triang S u θ ^ a) (u i)) + ‖(perp u) ((S ^ b * triang S u θ ^ a) (u i))‖) ≤ γ (a + b)
  rw [show a + b + 1 - a = b + 1 by omega, show a + b + 1 - (a + 1) = b by omega, pow_succ', mul_assoc,
    LinearMap.trace_mul_comm, pow_succ, ← mul_assoc, ← map_sub, ← mul_sub,
    show S - triang S u θ = _ from sub_sub_cancel .., trace_mul_outer]
  --> ⊢ |∑ i, ⟪S (u i) - θ i • u i, (S ^ b * triang S u θ ^ a) (u i)⟫| ≤ γ (a + b)
  refine (abs_sum_le_sum_abs ..).trans (le_trans (sum_le_sum fun i _ => ?_) this)
  --> i : ι;  x✝ : i ∈ univ
  --> ⊢ |…| ≤ s i * (κ * load u s ((S ^ b * triang S u θ ^ a) (u i)) + ‖(perp u) ((S ^ b * triang S u θ ^ a) (u i))‖)
  rw [h.res_eq]; /-> ⊢ |⟪u i, S ((S ^ b * triang S u θ ^ a) (u i))⟫ - θ i * ⟪u i, (S ^ b * triang S u θ ^ a) (u i)⟫| ≤ … -/ exact h.res_le ..

/-- Schur complement. -/
theorem edge [DecidableEq ι] (hβ : ev d σ k ≤ β) (ht : β < t) {T : Finset ι} (hT : ∀ j ∈ T, (-1) ^ σ * θ j < t)
    (hs : (κ + 1 / (t - β)) * ∑ j ∈ T, s j ^ 2 / (t - (-1) ^ σ * θ j) ≤ 1) : ev z σ (k + #Tᶜ) ≤ t := by
  classical
  have h0 := (ev_nonneg ..).trans hβ
  --> h0 : 0 ≤ β
  obtain ⟨F, hk, hF⟩ := (hd.ev_le_iff h0).1 hβ
  --> F : Finset E;  hk : #F ≤ k
  --> hF : ∀ (w : E), (∀ f ∈ F, ⟪f, w⟫ = 0) → (-1) ^ σ * ⟪w, (squeeze u S) w⟫ ≤ β * ⟪w, w⟫
  refine (hz.ev_le_iff (h0.trans ht.le)).2 ⟨F.image (perp u) ∪ Tᶜ.image u, ?_, fun w hw => ?_⟩
  --> ⊢ #(image (⇑(perp u)) F ∪ image u Tᶜ) ≤ k + #Tᶜ
  · grw [card_union_le, card_image_le, card_image_le, hk]
  --> w : E;  hw : ∀ f ∈ image (⇑(perp u)) F ∪ image u Tᶜ, ⟪f, w⟫ = 0  ⊢ (-1) ^ σ * ⟪w, S w⟫ ≤ t * ⟪w, w⟫
  simp only [forall_mem_union, forall_mem_image, perp_symm, mem_compl] at hw
  --> hw : (∀ ⦃x : E⦄, x ∈ F → ⟪x, (perp u) w⟫ = 0) ∧ ∀ ⦃x : ι⦄, x ∉ T → ⟪u x, w⟫ = 0
  have h1 := (sign_mul_le σ (h.quad_le (sub_pos.2 ht) (fun j hj => sub_pos.2 (hT j hj)) hs hw.2)).2
  --> h1 : (-1) ^ σ * (⟪w, S w⟫ - ∑ i, θ i * ⟪u i, w⟫ ^ 2 - ⟪(perp u) w, (squeeze u S) ((perp u) w)⟫) ≤ 1 * ∑ i, (t - (-1) ^ σ * θ i) * ⟪u i, w⟫ ^ 2 + (t - β) * ‖(perp u) w‖ ^ 2
  have h2 := hF _ hw.1
  --> h2 : (-1) ^ σ * ⟪(perp u) w, (squeeze u S) ((perp u) w)⟫ ≤ β * ⟪(perp u) w, (perp u) w⟫
  simp only [sub_mul, sum_sub_distrib, mul_assoc, ← mul_sum, real_inner_self_eq_norm_sq, norm_split h.on w] at h1 h2 ⊢
  --> h1 : … ≤ 1 * (t * ∑ i, ⟪u i, w⟫ ^ 2 - (-1) ^ σ * ∑ i, θ i * ⟪u i, w⟫ ^ 2) + (t * ‖(perp u) w‖ ^ 2 - β * ‖(perp u) w‖ ^ 2)
  --> h2 : (-1) ^ σ * ⟪(perp u) w, (squeeze u S) ((perp u) w)⟫ ≤ β * ‖(perp u) w‖ ^ 2
  --> ⊢ (-1) ^ σ * ⟪w, S w⟫ ≤ t * (∑ i, ⟪u i, w⟫ ^ 2 + ‖(perp u) w‖ ^ 2)
  linarith

theorem lehmann {T : Finset ι} (hβ : ev z σ (#T + k) ≤ β) (ht : β < t) (hT : ∀ j ∈ T, β < (-1) ^ σ * θ j)
    (hs : (κ + 1 / (t - β)) * ∑ j ∈ T, s j ^ 2 / ((-1) ^ σ * θ j - β) < 1) : ev d σ k ≤ t := by
  classical
  have h0 := (ev_nonneg ..).trans hβ
  --> h0 : 0 ≤ β
  have t0 := h0.trans ht.le
  --> t0 : 0 ≤ t
  have hg (j) (hj : j ∈ T) := sub_pos.2 (hT j hj)
  --> hg : ∀ j ∈ T, 0 < (-1) ^ σ * θ j - β
  obtain ⟨n, e, b, he, hb, -⟩ := hd.diag
  --> n : ℕ;  e : Fin n → ℝ;  b : OrthonormalBasis (Fin n) ℝ E;  he : HasSpec d e
  --> hb : ∀ (x : Fin n), (squeeze u S) (b x) = e x • b x
  rw [he.ev_le_iff t0]
  --> ⊢ #{x | t < (-1) ^ σ * e x} ≤ k
  set A : Finset _ := {x | t < (-1) ^ σ * e x}
  --> ⊢ #A ≤ k
  contrapose! hβ
  --> hβ : k < #A  ⊢ β < ev z σ (#T + k)
  refine hz.lt_ev h0 (Sum.elim (perp u ∘ b) u) (T := A.disjSum T) (by rw [card_disjSum]; omega) fun c w hc ew => ?_
  --> c : Fin n ⊕ ι → ℝ;  w : E;  hc : ∃ i ∈ A.disjSum T, c i ≠ 0
  --> ew : w = ∑ i ∈ A.disjSum T, c i • Sum.elim (⇑(perp u) ∘ ⇑b) u i  ⊢ β * ⟪w, w⟫ < (-1) ^ σ * ⟪w, S w⟫
  set y := ∑ x ∈ A, c (.inl x) • b x
  replace ew : w = perp u y + ∑ j ∈ T, c (.inr j) • u j := by simp [ew, y]
  have hy : ∑ x ∈ A, ((-1) ^ σ * e x - t) * c (.inl x) ^ 2 ≤ (-1) ^ σ * ⟪y, squeeze u S y⟫ - t * ‖perp u y‖ ^ 2 := by
    grw [norm_perp h.on y, ← real_inner_self_eq_norm_sq]
    --> ⊢ ∑ x ∈ A, ((-1) ^ σ * e x - t) * c (Sum.inl x) ^ 2 ≤ (-1) ^ σ * ⟪y, (squeeze u S) y⟫ - t * ⟪y, y⟫
    simp only [y, map_sum, map_smul, hb, smul_smul, b.orthonormal.inner_sum, mul_sum, ← sum_sub_distrib, conj_trivial]
    --> ⊢ … ≤ ∑ x ∈ A, ((-1) ^ σ * (c (Sum.inl x) * (c (Sum.inl x) * e x)) - t * (c (Sum.inl x) * c (Sum.inl x)))
    exact sum_le_sum fun _ _ => by linarith
  clear_value y
  have e1 : perp u w = perp u y := by simp [ew, perp_self h.on, perp_perp h.on]
  have e2 (j) : ⟪u j, w⟫ = if j ∈ T then c (.inr j) else 0 := by
    simp [ew, inner_add_right, inner_smul_right, inner_sum, self_perp h.on, orthonormal_iff_ite.1 h.on]
  have e3 : ⟪perp u y, squeeze u S (perp u y)⟫ = ⟪y, squeeze u S y⟫ := by
    simp only [squeeze_apply, perp_symm, perp_perp h.on]
  have h1 := (sign_mul_le σ (h.quad_le (w := w) (sub_pos.2 ht) hg le_rfl (by simp +contextual [e2]))).1
  --> h1 : -(((κ + 1 / (t - β)) * ∑ j ∈ T, s j ^ 2 / ((-1) ^ σ * θ j - β)) * ∑ i, ((-1) ^ σ * θ i - β) * ⟪u i, w⟫ ^ 2 + (t - β) * ‖(perp u) w‖ ^ 2) ≤ (-1) ^ σ * (⟪w, S w⟫ - ∑ i, θ i * ⟪u i, w⟫ ^ 2 - ⟪(perp u) w, (squeeze u S) ((perp u) w)⟫)
  have hA (x) (hx : x ∈ A) := sub_pos.2 (mem_filter.1 hx).2
  --> hA : ∀ x ∈ A, 0 < (-1) ^ σ * e x - t
  have h2 := sum_mul_sq_pos (g := Sum.elim ((-1) ^ σ * e · - t) ((-1) ^ σ * θ · - β))
    (Sum.rec (hA · <| inl_mem_disjSum.1 ·) (hg · <| inr_mem_disjSum.1 ·)) hc
  --> h2 : 0 < ∑ i ∈ A.disjSum T, Sum.elim (fun x => (-1) ^ σ * e x - t) (fun x => (-1) ^ σ * θ x - β) i * c i ^ 2
  have h3 := sum_nonneg fun j hj => mul_nonneg (hg j hj).le (sq_nonneg (c (.inr j)))
  --> h3 : 0 ≤ ∑ i ∈ T, ((-1) ^ σ * θ i - β) * c (Sum.inr i) ^ 2
  have h5 := sum_nonneg fun x hx => mul_nonneg (hA x hx).le (sq_nonneg (c (.inl x)))
  --> h5 : 0 ≤ ∑ i ∈ A, ((-1) ^ σ * e i - t) * c (Sum.inl i) ^ 2
  simp only [sum_disjSum, Sum.elim_inl, Sum.elim_inr] at h2
  --> h2 : 0 < ∑ x ∈ A, ((-1) ^ σ * e x - t) * c (Sum.inl x) ^ 2 + ∑ x ∈ T, ((-1) ^ σ * θ x - β) * c (Sum.inr x) ^ 2
  have h4 := (show ∀ {a b q : ℝ}, 0 ≤ a → 0 ≤ b → 0 < a + b → q < 1 → q * b < a + b from
    fun _ hb _ _ => by obtain rfl | hb := hb.eq_or_lt <;> nlinarith) h5 h3 h2 hs
  --> h4 : ((κ + 1 / (t - β)) * ∑ j ∈ T, s j ^ 2 / ((-1) ^ σ * θ j - β)) * ∑ i ∈ T, ((-1) ^ σ * θ i - β) * c (Sum.inr i) ^ 2 < ∑ i ∈ A, ((-1) ^ σ * e i - t) * c (Sum.inl i) ^ 2 + ∑ i ∈ T, ((-1) ^ σ * θ i - β) * c (Sum.inr i) ^ 2
  simp only [real_inner_self_eq_norm_sq, norm_split h.on w, e1, e2, e3,
    ite_pow, mul_ite, zero_pow two_ne_zero, mul_zero, Fintype.sum_ite_mem] at h1 ⊢
  --> h1 : -(… * ∑ i ∈ T, ((-1) ^ σ * θ i - β) * c (Sum.inr i) ^ 2 + (t - β) * ‖(perp u) y‖ ^ 2) ≤ (-1) ^ σ * (⟪w, S w⟫ - ∑ i ∈ T, θ i * c (Sum.inr i) ^ 2 - ⟪y, (squeeze u S) y⟫)
  --> ⊢ β * (∑ i ∈ T, c (Sum.inr i) ^ 2 + ‖(perp u) y‖ ^ 2) < (-1) ^ σ * ⟪w, S w⟫
  simp only [sub_mul, sum_sub_distrib, mul_assoc, ← mul_sum] at h1 h4 hy
  --> h1 : -((κ + 1 / (t - β)) * ((∑ j ∈ T, s j ^ 2 / ((-1) ^ σ * θ j - β)) * ((-1) ^ σ * ∑ i ∈ T, θ i * c (Sum.inr i) ^ 2 - β * ∑ i ∈ T, c (Sum.inr i) ^ 2)) + (t * ‖(perp u) y‖ ^ 2 - β * ‖(perp u) y‖ ^ 2)) ≤ …
  --> h4 : (κ + 1 / (t - β)) * ((∑ j ∈ T, s j ^ 2 / ((-1) ^ σ * θ j - β)) * ((-1) ^ σ * ∑ i ∈ T, θ i * c (Sum.inr i) ^ 2 - β * ∑ i ∈ T, c (Sum.inr i) ^ 2)) < (-1) ^ σ * ∑ i ∈ A, e i * c (Sum.inl i) ^ 2 - t * ∑ i ∈ A, c (Sum.inl i) ^ 2 + ((-1) ^ σ * ∑ i ∈ T, θ i * c (Sum.inr i) ^ 2 - β * ∑ i ∈ T, c (Sum.inr i) ^ 2)
  --> hy : (-1) ^ σ * ∑ i ∈ A, e i * c (Sum.inl i) ^ 2 - t * ∑ i ∈ A, c (Sum.inl i) ^ 2 ≤ …
  linarith

end Frame

/-- `z` are the traces of a symmetric `S`, and `d` those of its compression to the complement of `J` orthonormal
vectors, with Ritz values `θ` and residual norms at most `s`. -/
def Defl (z d : ℕ → ℝ) (J : ℕ) (θ s : ℕ → ℝ) (κ : ℝ) : Prop :=
  ∃ (n : ℕ) (S : Module.End ℝ (EuclideanSpace ℝ (Fin n))) (u : Fin J → EuclideanSpace ℝ (Fin n)),
    IsOp z S ∧ IsOp d (squeeze u S) ∧ Frame S u (θ ·) (s ·) κ

end

variable {θ s z d : ℕ → ℝ} {κ β t : ℝ} {J σ k : ℕ}

/-- The trial vectors `v` need only be a contraction of an orthonormal family. -/
theorem IsOp.defl {E : Type*} [NormedAddCommGroup E] [InnerProductSpace ℝ E] [FiniteDimensional ℝ E]
    {S : Module.End ℝ E} (hz : IsOp z S) (v : ℕ → E) (hκ : 0 ≤ κ)
    (h0 : ∀ i < J, ∑ j ∈ range J, |⟪v i, v j⟫| ≤ 1)
    (h1 : ∀ i < J, ∀ j < J, |⟪v i, S (v j)⟫ - if i = j then θ i else 0| ≤ κ * s i * s j)
    (h2 : ∀ i < J, 0 ≤ s i ∧ ‖S (v i) - θ i • v i‖ ^ 2 ≤ s i ^ 2 - θ i ^ 2 * (1 - ⟪v i, v i⟫)) :
    ∃ d G2, Defl z d J θ s κ ∧ Gram d (fun x y => ⟪x, y⟫) (fun x y => ⟪x, S y⟫ - ∑ i ∈ range J,
      (⟪v i, x⟫ * (⟪v i, S y⟫ - ∑ j ∈ range J, ⟪v j, y⟫ * ⟪v i, S (v j)⟫) + ⟪v i, y⟫ * ⟪v i, S x⟫)) G2 := by
  obtain ⟨m, w, hw⟩ := exists_complete (G := fun i j : Fin J => ⟪v i, v j⟫) (fun _ _ => real_inner_comm ..)
    fun i => by simpa [sum_range] using h0 i i.2
  --> m : ℕ;  w : Fin J → Fin m → ℝ
  --> hw : ∀ (i j : Fin J), ⟪v ↑i, v ↑j⟫ + ∑ x, w i x * w j x = if i = j then 1 else 0
  obtain ⟨n, T, u, hT, e⟩ := ((hz.gram (Sum.elim (fun i : Fin J => v i) id)).dilate (Sum.elim w 0)).exists_op
  --> n : ℕ;  T : Module.End ℝ (EuclideanSpace ℝ (Fin n));  u : Fin J ⊕ E → EuclideanSpace ℝ (Fin n)
  --> hT : IsOp z T
  --> e : ((fun i j => ⟪Sum.elim (fun i => v ↑i) id i, Sum.elim (fun i => v ↑i) id j⟫ + ∑ x, Sum.elim w 0 i x * Sum.elim w 0 j x) = fun i j => ⟪u i, u j⟫) ∧ ((fun i j => ⟪Sum.elim (fun i => v ↑i) id i, S (Sum.elim (fun i => v ↑i) id j)⟫) = fun i j => ⟪u i, T (u j)⟫) ∧ (fun i j => ⟪S (Sum.elim (fun i => v ↑i) id i), S (Sum.elim (fun i => v ↑i) id j)⟫) = fun i j => ⟪T (u i), T (u j)⟫
  obtain ⟨d, hd⟩ := hT.squeeze fun i => u (.inl i)
  --> d : ℕ → ℝ;  hd : IsOp d (HC.squeeze (fun i => u (Sum.inl i)) T)
  replace e (x y) := And.intro (congrFun₂ e.1.symm x y) (And.intro (congrFun₂ e.2.1.symm x y) (congrFun₂ e.2.2.symm x y))
  --> e : ∀ (x y : Fin J ⊕ E), ⟪u x, u y⟫ = ⟪Sum.elim (fun i => v ↑i) id x, Sum.elim (fun i => v ↑i) id y⟫ + ∑ x_1, Sum.elim w 0 x x_1 * Sum.elim w 0 y x_1 ∧ ⟪u x, T (u y)⟫ = ⟪Sum.elim (fun i => v ↑i) id x, S (Sum.elim (fun i => v ↑i) id y)⟫ ∧ ⟪T (u x), T (u y)⟫ = ⟪S (Sum.elim (fun i => v ↑i) id x), S (Sum.elim (fun i => v ↑i) id y)⟫
  refine ⟨d, _, ⟨n, T, _, hT, hd, hT.symm, by simp [orthonormal_iff_ite, e, hw], hκ, fun i => ?_, fun i j => ?_⟩,
    (hd.gram u).congr .inr fun x y => ⟨by simp [e], ?_, rfl⟩⟩
  --> i : Fin J  ⊢ ‖T (u (Sum.inl i)) - θ ↑i • u (Sum.inl i)‖ ≤ s ↑i
  · obtain ⟨h2, h3⟩ := h2 i i.2
    --> h2 : 0 ≤ s ↑i;  h3 : ‖S (v ↑i) - θ ↑i • v ↑i‖ ^ 2 ≤ s ↑i ^ 2 - θ ↑i ^ 2 * (1 - ⟪v ↑i, v ↑i⟫)
    refine le_of_pow_le_pow_left₀ two_ne_zero h2 ?_
    --> ⊢ ‖T (u (Sum.inl i)) - θ ↑i • u (Sum.inl i)‖ ^ 2 ≤ s ↑i ^ 2
    simp only [← real_inner_self_eq_norm_sq, inner_sub_left, inner_sub_right, inner_smul_right, real_inner_smul_left, e] at h3 ⊢
    --> h3 : ⟪S (v ↑i), S (v ↑i)⟫ - θ ↑i * ⟪v ↑i, S (v ↑i)⟫ - θ ↑i * (⟪S (v ↑i), v ↑i⟫ - θ ↑i * ⟪v ↑i, v ↑i⟫) ≤ …
    --> ⊢ ⟪S (Sum.elim (fun i => v ↑i) id (Sum.inl i)), S (Sum.elim (fun i => v ↑i) id (Sum.inl i))⟫ - θ ↑i * ⟪Sum.elim (fun i => v ↑i) id (Sum.inl i), S (Sum.elim (fun i => v ↑i) id (Sum.inl i))⟫ - θ ↑i * (⟪T (u (Sum.inl i)), u (Sum.inl i)⟫ - θ ↑i * (⟪Sum.elim (fun i => v ↑i) id (Sum.inl i), Sum.elim (fun i => v ↑i) id (Sum.inl i)⟫ + ∑ x, Sum.elim w 0 (Sum.inl i) x * Sum.elim w 0 (Sum.inl i) x)) ≤ s ↑i ^ 2
    simp only [hT.symm _, hz.symm _, e, Sum.elim_inl, hw, if_true] at h3 ⊢
    --> h3 : ⟪v ↑i, S (S (v ↑i))⟫ - θ ↑i * ⟪v ↑i, S (v ↑i)⟫ - θ ↑i * (⟪v ↑i, S (v ↑i)⟫ - θ ↑i * ⟪v ↑i, v ↑i⟫) ≤ …
    --> ⊢ ⟪v ↑i, S (S (v ↑i))⟫ - θ ↑i * ⟪v ↑i, S (v ↑i)⟫ - θ ↑i * (⟪v ↑i, S (v ↑i)⟫ - θ ↑i * 1) ≤ s ↑i ^ 2
    linarith
  --> i j : Fin J  ⊢ |⟪u (Sum.inl j), T (u (Sum.inl i)) - θ ↑i • u (Sum.inl i)⟫| ≤ κ * s ↑i * s ↑j
  · rw [real_inner_comm]
    --> ⊢ |⟪T (u (Sum.inl i)) - θ ↑i • u (Sum.inl i), u (Sum.inl j)⟫| ≤ κ * s ↑i * s ↑j
    simpa [inner_sub_left, inner_smul_left, e, hw, hT.symm _, Fin.ext_iff] using h1 i i.2 j j.2
  --> x y : E  ⊢ … = ⟪u (Sum.inr x), (HC.squeeze (fun i => u (Sum.inl i)) T) (u (Sum.inr y))⟫
  · rw [squeeze_apply, inner_perp]
    --> ⊢ … = ⟪u (Sum.inr x), T ((perp fun i => u (Sum.inl i)) (u (Sum.inr y)))⟫ - ∑ i, ⟪u (Sum.inl i), u (Sum.inr x)⟫ * ⟪u (Sum.inl i), T ((perp fun i => u (Sum.inl i)) (u (Sum.inr y)))⟫
    simp only [perp_apply, map_sub, map_sum, map_smul, inner_sub_right, inner_sum, inner_smul_right, e]
    simp [sum_range, sum_add_distrib, ← hz.symm x (v _), real_inner_comm (S x)]
    --> ⊢ ⟪x, S y⟫ - (∑ i, ⟪v ↑i, x⟫ * (⟪v ↑i, S y⟫ - ∑ i_1, ⟪v ↑i_1, y⟫ * ⟪v ↑i, S (v ↑i_1)⟫) + ∑ i, ⟪v ↑i, y⟫ * ⟪S x, v ↑i⟫) = ⟪x, S y⟫ - ∑ x_1, ⟪v ↑x_1, y⟫ * ⟪S x, v ↑x_1⟫ - ∑ x_1, ⟪v ↑x_1, x⟫ * (⟪v ↑x_1, S y⟫ - ∑ x, ⟪v ↑x, y⟫ * ⟪v ↑x_1, S (v ↑x)⟫)
    ring

namespace Defl
variable (h : Defl z d J θ s κ)
include h

theorem spectral : Spectral z ∧ Spectral d := let ⟨_, _, _, hz, hd, _⟩ := h; ⟨hz.spectral, hd.spectral⟩

theorem scale (ht : 0 < t) :
    Defl (fun c => t ^ c * z c) (fun c => t ^ c * d c) J (t * θ ·) (t * s ·) (κ / t) := by
  obtain ⟨n, S, u, hz, hd, h⟩ := h
  --> n : ℕ;  S : Module.End ℝ (EuclideanSpace ℝ (Fin n));  u : Fin J → EuclideanSpace ℝ (Fin n)
  --> hz : IsOp z S;  hd : IsOp d (squeeze u S);  h : Frame S u (fun x => θ ↑x) (fun x => s ↑x) κ
  refine ⟨n, _, u, hz.scale t, by simpa [squeeze] using hd.scale t, (hz.scale t).symm, h.on,
    div_nonneg h.κ0 ht.le, fun i => ?_, fun i j => ?_⟩ <;> rw [LinearMap.smul_apply, mul_smul, ← smul_sub]
  --> i : Fin J  ⊢ ‖t • (S (u i) - θ ↑i • u i)‖ ≤ (fun x => t * s x) ↑i
  · grw [norm_smul_of_nonneg ht.le, h.res]
  --> i j : Fin J
  --> ⊢ |⟪u j, t • (S (u i) - θ ↑i • u i)⟫| ≤ κ / t * (fun x => t * s x) ↑i * (fun x => t * s x) ↑j
  · grw [inner_smul_right, abs_mul, h.off, abs_of_pos ht]; /-> ⊢ t * (κ * s ↑i * s ↑j) ≤ κ / t * (fun x => t * s x) ↑i * (fun x => t * s x) ↑j -/ exact le_of_eq (by field_simp)

theorem pinch {c : ℕ} (hc : Even c) (h0 : 0 < c) :
    ∑ i ∈ range J, max 0 (|θ i| - κ * s i ^ 2) ^ c + d c ≤ z c := by
  obtain ⟨n, S, u, hz, hd, h⟩ := h
  --> n : ℕ;  S : Module.End ℝ (EuclideanSpace ℝ (Fin n));  u : Fin J → EuclideanSpace ℝ (Fin n)
  --> hz : IsOp z S;  hd : IsOp d (squeeze u S);  h : Frame S u (fun x => θ ↑x) (fun x => s ↑x) κ
  grw [← hz.pinch h.on hd hc h0, sum_range]
  --> ⊢ ∑ i, max 0 (|θ ↑i| - κ * s ↑i ^ 2) ^ c + d c ≤ ∑ i, ⟪u i, S (u i)⟫ ^ c + d c
  gcongr (∑ i, ?_) + _ with i
  --> i : Fin J;  a✝ : i ∈ univ  ⊢ max 0 (|θ ↑i| - κ * s ↑i ^ 2) ^ c ≤ ⟪u i, S (u i)⟫ ^ c
  rw [← hc.pow_abs ⟪_, _⟫]
  --> ⊢ max 0 (|θ ↑i| - κ * s ↑i ^ 2) ^ c ≤ |⟪u i, S (u i)⟫| ^ c
  refine pow_le_pow_left₀ (le_max_left ..) ?_ c
  --> ⊢ max 0 (|θ ↑i| - κ * s ↑i ^ 2) ≤ |⟪u i, S (u i)⟫|
  have := h.off i i
  --> this : |⟪u i, S (u i) - θ ↑i • u i⟫| ≤ κ * s ↑i * s ↑i
  grw [inner_sub_right, inner_smul_right, orthonormal_iff_ite.1 h.on, if_pos rfl, mul_one, abs_sub_comm,
    ← abs_sub_abs_le_abs_sub] at this
  --> this : |θ ↑i| - |⟪u i, S (u i)⟫| ≤ κ * s ↑i * s ↑i
  exact max_le (abs_nonneg _) (by linarith)

theorem near (hβ : rad d ≤ β) {m p γ : ℕ → ℝ} (hm : ∀ k, m k = ∑ i ∈ range J, s i ^ 2 * |θ i| ^ k) (p0 : p 0 = 0)
    (hp : ∀ k, p (k + 1) = m k + β * p k) (hγ : ∀ n, γ n = renew γ (fun k => κ * m k + p k) n) {c : ℕ} (h0 : 0 < c) :
    |z c - (∑ i ∈ range J, θ i ^ c + d c)| ≤ c * γ (c - 1) := by
  obtain ⟨n, S, u, hz, hd, h⟩ := h
  --> n : ℕ;  S : Module.End ℝ (EuclideanSpace ℝ (Fin n));  u : Fin J → EuclideanSpace ℝ (Fin n)
  --> hz : IsOp z S;  hd : IsOp d (squeeze u S);  h : Frame S u (fun x => θ ↑x) (fun x => s ↑x) κ
  obtain ⟨c, rfl⟩ := Nat.exists_eq_add_one.2 h0
  --> h0 : 0 < c + 1  ⊢ |z (c + 1) - (∑ i ∈ range J, θ i ^ (c + 1) + d (c + 1))| ≤ ↑(c + 1) * γ (c + 1 - 1)
  simp only [sum_range] at hm ⊢
  --> hm : ∀ (k : ℕ), m k = ∑ i, s ↑i ^ 2 * |θ ↑i| ^ k
  --> ⊢ |z (c + 1) - (∑ i, θ ↑i ^ (c + 1) + d (c + 1))| ≤ ↑(c + 1) * γ (c + 1 - 1)
  simpa using h.near hz hd hβ hm p0 hp hγ c

theorem lace : ev d σ k ≤ ev z σ k := let ⟨_, _, _, hz, hd, h⟩ := h; hz.lace h.on hd

variable {T : ℕ → Prop} [DecidablePred T] {m : ℕ}

theorem ritz (hk : k < ∑ j ∈ range J, if T j then 1 else 0) (hT : ∀ j < J, T j → t ≤ (-1) ^ σ * θ j) :
    t - κ * ∑ j ∈ range J, (if T j then s j ^ 2 else 0) ≤ ev z σ k := by
  obtain ⟨n, S, u, hz, hd, h⟩ := h
  --> n : ℕ;  S : Module.End ℝ (EuclideanSpace ℝ (Fin n));  u : Fin J → EuclideanSpace ℝ (Fin n)
  --> hz : IsOp z S;  hd : IsOp d (squeeze u S);  h : Frame S u (fun x => θ ↑x) (fun x => s ↑x) κ
  rw [sum_range, ← sum_filter]
  --> ⊢ t - κ * ∑ a with T ↑a, s ↑a ^ 2 ≤ ev z σ k
  rw [sum_range, ← card_filter] at hk
  --> hk : k < #{i | T ↑i}
  exact h.ritz hz hk fun j hj => hT j j.2 (by simpa using hj)

theorem edge (hβ : ev d σ m ≤ β) (ht : β < t) (hT : ∀ j < J, T j → (-1) ^ σ * θ j < t)
    (hk : ∑ j ∈ range J, (if T j then 0 else 1) ≤ k)
    (hs : (κ + 1 / (t - β)) * ∑ j ∈ range J, (if T j then s j ^ 2 / (t - (-1) ^ σ * θ j) else 0) ≤ 1) :
    ev z σ (k + m) ≤ t := by
  obtain ⟨n, S, u, hz, hd, h⟩ := h
  --> n : ℕ;  S : Module.End ℝ (EuclideanSpace ℝ (Fin n));  u : Fin J → EuclideanSpace ℝ (Fin n)
  --> hz : IsOp z S;  hd : IsOp d (squeeze u S);  h : Frame S u (fun x => θ ↑x) (fun x => s ↑x) κ
  rw [sum_range, ← sum_filter] at hs
  --> hs : (κ + 1 / (t - β)) * ∑ a with T ↑a, s ↑a ^ 2 / (t - (-1) ^ σ * θ ↑a) ≤ 1
  exact (ev_anti z σ (by rw [sum_range] at hk; simpa [sum_ite, add_comm m] using hk)).trans
    (h.edge hz hd hβ ht (fun j hj => hT j j.2 (by simpa using hj)) hs)

theorem lehmann (hβ : ev z σ (k + m) ≤ β) (ht : β < t) (hT : ∀ j < J, T j → β < (-1) ^ σ * θ j)
    (hk : k ≤ ∑ j ∈ range J, if T j then 1 else 0)
    (hs : (κ + 1 / (t - β)) * ∑ j ∈ range J, (if T j then s j ^ 2 / ((-1) ^ σ * θ j - β) else 0) < 1) :
    ev d σ m ≤ t := by
  obtain ⟨n, S, u, hz, hd, h⟩ := h
  --> n : ℕ;  S : Module.End ℝ (EuclideanSpace ℝ (Fin n));  u : Fin J → EuclideanSpace ℝ (Fin n)
  --> hz : IsOp z S;  hd : IsOp d (squeeze u S);  h : Frame S u (fun x => θ ↑x) (fun x => s ↑x) κ
  rw [sum_range, ← sum_filter] at hs
  --> hs : (κ + 1 / (t - β)) * ∑ a with T ↑a, s ↑a ^ 2 / ((-1) ^ σ * θ ↑a - β) < 1
  rw [sum_range, ← card_filter] at hk
  --> hk : k ≤ #{i | T ↑i}
  exact h.lehmann hz hd ((ev_anti z σ (Nat.add_le_add_right hk m)).trans hβ) ht (fun j hj => hT j j.2 (by simpa using hj)) hs

end Defl

end HC

end

section -- LowerH.Defl




/-! num/job/defl.fx is correct. -/

namespace HC
open Finset Numerics
noncomputable section

theorem dFlip_eq (s : ℕ) (x : ℝ) : dFlip s x = (-1) ^ s * x := by
  simp [dFlip, neg_one_pow_eq_ite, Nat.even_iff]

/-- `y` is coefficient `n` of the power series `T 1 / T 0`. -/
def QuotCoeff (T : ℕ → ℕ → ℝ) (n : ℕ) (y : ℝ) : Prop := T 0 0 = 1 ∧ ∃ γ, PowerSeries.mk (T 1) = .mk (T 0) * .mk γ ∧ γ n = y

theorem mk_mul_mk (a b : ℕ → ℝ) :
    PowerSeries.mk a * .mk b = .mk fun n => ∑ l ∈ range (n + 1), a l * b (n - l) := by
  ext; /-> n✝ : ℕ  ⊢ (PowerSeries.coeff n✝) (PowerSeries.mk a * PowerSeries.mk b) = (PowerSeries.coeff n✝) (PowerSeries.mk …) -/ simp [PowerSeries.coeff_mul, Nat.sum_antidiagonal_eq_sum_range_succ_mk]

theorem QuotCoeff.halve {T n d y} (h : QuotCoeff T (n / d) y) : QuotCoeff
    (fun w k => let m := 2 * k + w * (n / d % 2); ∑ l ∈ range (m + 1), dFlip l (T 0 l) * T w (m - l))
    (n / (d * 2)) y := by
  rw [← Nat.div_div_eq_div_mul]; generalize n / d = n at *
  --> h : QuotCoeff T n y  ⊢ QuotCoeff (fun w k => let m := 2 * k + w * (n % 2); …) (n / 2) y
  obtain ⟨h0, γ, h, rfl⟩ := h
  --> h0 : T 0 0 = 1;  γ : ℕ → ℝ;  h : PowerSeries.mk (T 1) = PowerSeries.mk (T 0) * PowerSeries.mk γ
  --> ⊢ QuotCoeff … (n / 2) (γ n)
  refine ⟨by simp [h0, dFlip], fun k => γ (2 * k + n % 2), ?_, congrArg γ (n.div_add_mod 2)⟩
  --> ⊢ PowerSeries.mk (… 1) = PowerSeries.mk ((fun w k => let m := 2 * k + w * (n % 2); ∑ l ∈ range (m + 1), dFlip l (T 0 l) * T w (m - l)) 0) * PowerSeries.mk fun k => γ (2 * k + n % 2)
  apply_fun (.mk (fun l => dFlip l (T 0 l)) * ·) at h
  --> h : (PowerSeries.mk fun l => dFlip l (T 0 l)) * PowerSeries.mk (T 1) = (PowerSeries.mk fun l => dFlip l (T 0 l)) * (PowerSeries.mk (T 0) * PowerSeries.mk γ)
  rw [← mul_assoc] at h
  --> h : … = … * PowerSeries.mk (T 0) * PowerSeries.mk γ
  simp only [mk_mul_mk, PowerSeries.ext_iff, PowerSeries.coeff_mk, one_mul, zero_mul, add_zero] at h ⊢
  --> h : ∀ (n : ℕ), ∑ l ∈ range (n + 1), dFlip l (T 0 l) * T 1 (n - l) = ∑ l ∈ range (n + 1), (∑ l_1 ∈ range (l + 1), dFlip l_1 (T 0 l_1) * T 0 (l - l_1)) * γ (n - l)
  --> ⊢ ∀ (n_1 : ℕ), ∑ x ∈ range (2 * n_1 + n % 2 + 1), dFlip x (T 0 x) * T 1 (2 * n_1 + n % 2 - x) = ∑ l ∈ range (n_1 + 1), (∑ x ∈ range (2 * l + 1), dFlip x (T 0 x) * T 0 (2 * l - x)) * γ (2 * (n_1 - l) + n % 2)
  have ev {f : ℕ → ℝ} (hf : ∀ l, f (2 * l + 1) = 0) (k : ℕ) :
      ∑ l ∈ range (2 * k + n % 2 + 1), f l = ∑ l ∈ range (k + 1), f (2 * l) := by
    refine (sum_of_injOn (2 * ·) (by simp [Set.InjOn]) (fun l => by simp; omega) (fun l hl hn => ?_) fun _ _ => rfl).symm
    --> l : ℕ;  hl : l ∈ range (2 * k + n % 2 + 1);  hn : l ∉ (fun x => 2 * x) '' ↑(range (k + 1))  ⊢ f l = 0
    obtain ⟨l, rfl | rfl⟩ := l.even_or_odd'
    --> hl : 2 * l ∈ range (2 * k + n % 2 + 1);  hn : 2 * l ∉ (fun x => 2 * x) '' ↑(range (k + 1))
    --> ⊢ f (2 * l) = 0
    exacts [by simp at hl hn; omega, hf l]
  intro k
  --> k : ℕ
  --> ⊢ ∑ x ∈ range (2 * k + n % 2 + 1), dFlip x (T 0 x) * T 1 (2 * k + n % 2 - x) = ∑ l ∈ range (k + 1), … * γ (2 * (k - l) + n % 2)
  refine (h _).trans (.trans (ev (fun l => mul_eq_zero_of_left ?_ _) k) ?_)
  swap
  --> ⊢ ∑ l ∈ range (k + 1), (∑ l_1 ∈ range (2 * l + 1), dFlip l_1 (T 0 l_1) * T 0 (2 * l - l_1)) * γ (2 * k + n % 2 - 2 * l) = …
  · exact sum_congr rfl fun l hl => by congr 2; /-> l : ℕ;  hl : l ∈ range (k + 1)  ⊢ 2 * k + n % 2 - 2 * l = 2 * (k - l) + n % 2 -/ grind
  --> l : ℕ  ⊢ ∑ l_1 ∈ range (2 * l + 1 + 1), dFlip l_1 (T 0 l_1) * T 0 (2 * l + 1 - l_1) = 0
  refine self_eq_neg.1 ((sum_flip _).symm.trans (.trans (sum_congr rfl fun i hi => ?_) (sum_neg_distrib _)))
  --> i : ℕ;  hi : i ∈ range (2 * l + 1 + 1)
  --> ⊢ dFlip (2 * l + 1 - i) (T 0 (2 * l + 1 - i)) * T 0 (2 * l + 1 - (2 * l + 1 - i)) = -(dFlip i (T 0 i) * T 0 (2 * l + 1 - i))
  rw [mem_range_succ_iff] at hi
  --> hi : i ≤ 2 * l + 1
  rw [Nat.sub_sub_self hi, dFlip, dFlip]
  --> ⊢ (if (2 * l + 1 - i) % 2 = 0 then T 0 (2 * l + 1 - i) else -T 0 (2 * l + 1 - i)) * T 0 i = -((if i % 2 = 0 then T 0 i else -T 0 i) * T 0 (2 * l + 1 - i))
  split <;> split <;> first | ring1 | omega

theorem dSlow_eq (g n : ℕ) (β : ℝ) : dSlow g n β = renew (dSlow g · β) (dFirst g · β) n := by rw [dSlow]; /-> ⊢ dFirst g n β + ∑ l ∈ range n, dFirst g (n - (l + 1)) β * dSlow g l β = … -/ rfl

theorem dFast_eq (g : ℕ) {n : ℕ} (hn : n < 256) (β : ℝ) : dFast g n β = dSlow g n β := by
  have last {T y} (h : QuotCoeff T (n / 256) y) : T 1 0 = y := by
    obtain ⟨h0, γ, h, rfl⟩ := h
    --> h0 : T 0 0 = 1;  γ : ℕ → ℝ;  h : PowerSeries.mk (T 1) = PowerSeries.mk (T 0) * PowerSeries.mk γ
    --> ⊢ T 1 0 = γ (n / 256)
    simpa [h0, Nat.div_eq_of_lt hn] using congrArg PowerSeries.constantCoeff h
  unfold dFast
  extract_lets f T0 T1 T2 T3 T4 T5 T6 T7 T8
  --> f : ℕ → ℝ;  T0 T1 T2 T3 T4 T5 T6 T7 T8 : ℕ → ℕ → ℝ  ⊢ T8 1 0 = dSlow g n β
  refine last (.halve (d := 128) <| .halve (d := 64) <| .halve (d := 32) <| .halve (d := 16) <| .halve (d := 8) <|
    .halve (d := 4) <| .halve (d := 2) <| .halve (d := 1) ⟨rfl, (dSlow g · β), ?_, by simp⟩)
  --> ⊢ PowerSeries.mk (T0 1) = PowerSeries.mk (T0 0) * PowerSeries.mk fun x => dSlow g x β
  ext k
  --> k : ℕ
  --> ⊢ (PowerSeries.coeff k) (PowerSeries.mk (T0 1)) = (PowerSeries.coeff k) (PowerSeries.mk (T0 0) * PowerSeries.mk fun x => dSlow g x β)
  simp only [mk_mul_mk, sum_range_succ', PowerSeries.coeff_mk, Nat.sub_zero]
  --> ⊢ T0 1 k = ∑ k_1 ∈ range k, T0 0 (k_1 + 1) * dSlow g (k - (k_1 + 1)) β + T0 0 0 * dSlow g k β
  rw [dSlow, ← sum_range_reflect, sum_congr rfl (g := fun l => -(f (k - (l + 1)) * dSlow g l β)) fun l hl => ?_]
  --> ⊢ T0 1 k = ∑ l ∈ range k, -(f (k - (l + 1)) * dSlow g l β) + T0 0 0 * (dFirst g k β + ∑ l ∈ range k, dFirst g (k - (l + 1)) β * dSlow g l β)
  · simp [T0, f]
  --> l : ℕ;  hl : l ∈ range k
  --> ⊢ T0 0 (k - 1 - l + 1) * dSlow g (k - (k - 1 - l + 1)) β = -(f (k - (l + 1)) * dSlow g l β)
  · simp only [T0, show k - (k - 1 - l + 1) = l by grind]; /-> ⊢ (if 0 = 1 then f (k - 1 - l + 1) else if k - 1 - l + 1 = 0 then 1 else -f (k - 1 - l + 1 - 1)) * dSlow g l β = -(f (k - (l + 1)) * dSlow g l β) -/ simp [Nat.sub_sub, add_comm 1]

/-- The traces of the matrix that Ritz line `g` is about. -/
def dz (g : ℕ) : ℕ → ℝ := if dRing g = 0 then (env (dEnv g)).strip (dKind g) else fun c => pmom (dEnv g) (dRing g) c 0

def Deflated (g : ℕ) (d : ℕ → ℝ) : Prop := Defl (dz g) d (dJ g) (dTh g) (dRes g) (dKap g) ∧ (∀ s i, dTail g s i ≤ ev d s i) ∧
  (dTilt g ≠ 0 → ∀ s < 2, ∀ i, ev d s i ≤ dBound g s i)

def DeflOk (g : ℕ) : Prop := ∃ d, Deflated g d

/-- What small.fx proves. -/
def DeflAll : Prop := ∀ g < dCount, DeflOk g

open Classical in
/-- The traces after deflation. -/
def dd (g : ℕ) : ℕ → ℝ := if h : DeflOk g then h.choose else Z 0 0

theorem spectral_dd (g : ℕ) : Spectral (dd g) := by
  unfold dd; split_ifs with h
  --> h : DeflOk g  ⊢ Spectral (Exists.choose h)
  exacts [h.choose_spec.1.spectral.2, Z_spectral ..]

variable {g c s i m : ℕ} {β u : ℝ}

namespace DeflOk
variable (h : DeflOk g)
include h

theorem job : Deflated g (dd g) := by
  rw [dd, dif_pos h]; /-> ⊢ Deflated g (Exists.choose h) -/ exact h.choose_spec

theorem spectral_dz : Spectral (dz g) := h.job.1.spectral.1
theorem pinch (hc : Even c) (h0 : 0 < c) : dLow g c + dd g c ≤ dz g c := h.job.1.pinch hc h0
theorem tail (s i : ℕ) : dTail g s i ≤ ev (dd g) s i := h.job.2.1 s i
theorem lace (s i : ℕ) : ev (dd g) s i ≤ ev (dz g) s i := h.job.1.lace

theorem ray (s i : ℕ) : dRay g s i ≤ ev (dz g) s i := by
  refine max_le ?_ ((h.tail s i).trans (h.lace s i))
  --> ⊢ dHead g s i ≤ ev (dz g) s i
  unfold dHead; split_ifs with hi
  swap; /-> hi : ¬i < ∑ j ∈ range (dJ g), if dLead g s (i + 1) j = 1 then 1 else 0  ⊢ 0 ≤ ev (dz g) s i -/ exact ev_nonneg ..
  --> hi : i < ∑ j ∈ range (dJ g), if dLead g s (i + 1) j = 1 then 1 else 0
  --> ⊢ (dMin g s (i + 1) (dJ g) - dKap g * ∑ j ∈ range (dJ g), if dLead g s (i + 1) j = 1 then dRes g j ^ 2 else 0) ≤ ev (dz g) s i
  refine h.job.1.ritz hi fun j => ?_
  --> j : ℕ  ⊢ j < dJ g → dLead g s (i + 1) j = 1 → dMin g s (i + 1) (dJ g) ≤ (-1) ^ s * dTh g j
  clear h hi
  induction dJ g <;> grind [dMin, dFlip_eq]

theorem near (hp : ev (dd g) 0 0 ≤ β) (hn : ev (dd g) 1 0 ≤ β) (h0 : 0 < c) :
    |dz g c - (dSum g c + dd g c)| ≤ dErr g c β := by
  refine (h.job.1.near (β := β) (by simp [rad_eq_ev, hp, hn]) (m := dMom g) (p := (dHorner g · β)) (fun _ => rfl)
    (by simp [dHorner]) (fun _ => by rw [dHorner]; rfl) (dSlow_eq g · β) h0).trans_eq (congrArg _ ?_)
  --> ⊢ dSlow g (c - 1) β = if c ≤ 256 then dFast g (c - 1) β else dSlow g (c - 1) β
  split
  --> h✝ : c ≤ 256  ⊢ dSlow g (c - 1) β = dFast g (c - 1) β
  exacts [(dFast_eq g (by omega) β).symm, rfl]

theorem edge (he : S.dEdge g s i β u) (hβ : ev (dd g) s m ≤ β) : ev (dz g) s (i + m) ≤ u := by
  simp only [S.dEdge, dFlip_eq, ← imp_iff_not_or] at he
  --> he : β < u ∧ (∀ j < dJ g, dLead g s i j = 0 → (-1) ^ s * dTh g j < u) ∧ (∑ j ∈ range (dJ g), if dLead g s i j = 0 then 0 else 1) ≤ i ∧ ((dKap g + 1 / (u - β)) * ∑ x ∈ range (dJ g), if dLead g s i x = 0 then dRes g x ^ 2 / (u - (-1) ^ s * dTh g x) else 0) ≤ 1
  exact h.job.1.edge hβ he.1 he.2.1 he.2.2.1 he.2.2.2

theorem back (he : S.dBack g s i β u) (hβ : ev (dz g) s (i + m) ≤ β) : ev (dd g) s m ≤ u := by
  simp only [S.dBack, dFlip_eq, ← imp_iff_not_or] at he
  --> he : β < u ∧ (∀ j < dJ g, dLead g s i j = 1 → β < (-1) ^ s * dTh g j) ∧ (i ≤ ∑ j ∈ range (dJ g), if dLead g s i j = 1 then 1 else 0) ∧ ((dKap g + 1 / (u - β)) * ∑ x ∈ range (dJ g), if dLead g s i x = 1 then dRes g x ^ 2 / ((-1) ^ s * dTh g x - β) else 0) < 1
  exact h.job.1.lehmann hβ he.1 he.2.1 he.2.2.1 he.2.2.2

end DeflOk

end
end HC

end

section -- LowerH.SmallList


/-! The lists of front.fx, and the products `PP` of small.fx. -/

namespace HC.Small
open Finset Numerics S.gJob
noncomputable section

variable {g f c n j k l o z x : ℕ}

theorem item_succ : gItem g f c (n + 1) j = if j < gPart g f c n then j * 4096 + n else gItem g f c n (j - gPart g f c n) := by
  rw [gItem]; /-> ⊢ (if n + 1 = 0 then 0 else if j < gPart g f c (n + 1 - 1) then j * 4096 + (n + 1 - 1) else gItem g f c (n + 1 - 1) (j - gPart g f c (n + 1 - 1))) = … -/ rfl

theorem len_succ : gLen g f c (n + 1) = gPart g f c n + gLen g f c n := sum_range_succ_comm ..

theorem sum_item {E : Type} [AddCommMonoid E] (f n) (φ : ℕ → E) :
    ∑ j ∈ range (gLen g f c n), φ (gItem g f c n j) = ∑ a ∈ range n, ∑ i ∈ range (gPart g f c a), φ (i * 4096 + a) := by
  induction n with
  --> ⊢ ∑ j ∈ range (gLen g f c 0), φ (gItem g f c 0 j) = ∑ a ∈ range 0, ∑ i ∈ range (gPart g f c a), φ (i * 4096 + a)
  | zero => rfl
  --> ih : ∑ j ∈ range (gLen g f c n), φ (gItem g f c n j) = ∑ a ∈ range n, ∑ i ∈ range (gPart g f c a), φ (i * 4096 + a)
  --> ⊢ ∑ j ∈ range (gLen g f c (n + 1)), φ (gItem g f c (n + 1) j) = ∑ a ∈ range (n + 1), …
  | succ n ih => rw [len_succ, sum_range_add, sum_range_succ_comm, ← ih]; /-> ⊢ ∑ x ∈ range (gPart g f c n), φ (gItem g f c (n + 1) x) + ∑ x ∈ range (gLen g f c n), φ (gItem g f c (n + 1) (gPart g f c n + x)) = ∑ i ∈ range (gPart g f c n), φ (i * 4096 + n) + ∑ j ∈ range (gLen g f c n), φ (gItem g f c n j) -/ simp [item_succ, sum_range]

theorem item_mem (h : j < gLen g f c n) : ∃ a < n, ∃ i < gPart g f c a,
    gItem g f c n j = i * 4096 + a ∧ ∀ r, gItem g f c n (j + r) = gItem g f c (a + 1) (i + r) := by
  induction n generalizing j with
  --> h : j < gLen g f c 0
  --> ⊢ ∃ a < 0, ∃ i < gPart g f c a, gItem g f c 0 j = i * 4096 + a ∧ ∀ (r : ℕ), gItem g f c 0 (j + r) = gItem g f c (a + 1) (i + r)
  | zero => cases h
  | succ n ih =>
    --> ih : ∀ {j : ℕ}, j < gLen g f c n → ∃ a < n, ∃ i < gPart g f c a, gItem g f c n j = i * 4096 + a ∧ ∀ (r : ℕ), gItem g f c n (j + r) = gItem g f c (a + 1) (i + r)
    --> h : j < gLen g f c (n + 1)
    --> ⊢ ∃ a < n + 1, ∃ i < gPart g f c a, gItem g f c (n + 1) j = i * 4096 + a ∧ ∀ (r : ℕ), gItem g f c (n + 1) (j + r) = gItem g f c (a + 1) (i + r)
    by_cases hj : j < gPart g f c n
    --> hj : j < gPart g f c n
    · exact ⟨n, n.lt_succ_self, j, hj, item_succ.trans (if_pos hj), fun _ => rfl⟩
    --> hj : ¬j < gPart g f c n
    obtain ⟨a, ha, i, hi, e, hr⟩ := @ih (j - gPart g f c n) (by rw [len_succ] at h; /-> h : j < gPart g f c n + gLen g f c n  ⊢ j - gPart g f c n < gLen g f c n -/ omega)
    --> a : ℕ;  ha : a < n;  i : ℕ;  hi : i < gPart g f c a
    --> e : gItem g f c n (j - gPart g f c n) = i * 4096 + a
    --> hr : ∀ (r : ℕ), gItem g f c n (j - gPart g f c n + r) = gItem g f c (a + 1) (i + r)
    exact ⟨a, Nat.lt_succ_of_lt ha, i, hi, by rw [item_succ, if_neg hj, e], fun r => by rw [item_succ, if_neg, ← hr, Nat.sub_add_comm] <;> omega⟩

theorem item_inj (hn : n ≤ 4096) (hj : j < gLen g f c n) (hk : k < gLen g f c n) (h : gItem g f c n j = gItem g f c n k) : j = k := by
  induction n generalizing j k with
  --> hn : 0 ≤ 4096;  hj : j < gLen g f c 0;  hk : k < gLen g f c 0;  h : gItem g f c 0 j = gItem g f c 0 k
  | zero => cases hj
  | succ n ih =>
    --> ih : ∀ {j k : ℕ}, n ≤ 4096 → j < gLen g f c n → k < gLen g f c n → gItem g f c n j = gItem g f c n k → j = k
    --> hn : n + 1 ≤ 4096;  hj : j < gLen g f c (n + 1);  hk : k < gLen g f c (n + 1)
    --> h : gItem g f c (n + 1) j = gItem g f c (n + 1) k
    have this (j) (h : j < gLen g f c n) : gItem g f c n j % 4096 < n := by obtain ⟨_, _, _, -, _, -⟩ := item_mem h; /-> left✝¹ : w✝¹ < n;  left✝ : gItem g f c n j = w✝ * 4096 + w✝¹ -/ omega
    have h1 := this (j - gPart g f c n)
    --> h1 : j - gPart g f c n < gLen g f c n → gItem g f c n (j - gPart g f c n) % 4096 < n
    have h2 := this (k - gPart g f c n)
    --> h2 : k - gPart g f c n < gLen g f c n → gItem g f c n (k - gPart g f c n) % 4096 < n
    have := @ih (j - gPart g f c n) (k - gPart g f c n)
    --> this : n ≤ 4096 → j - gPart g f c n < gLen g f c n → k - gPart g f c n < gLen g f c n → gItem g f c n (j - gPart g f c n) = gItem g f c n (k - gPart g f c n) → j - gPart g f c n = k - gPart g f c n
    simp only [len_succ, item_succ] at hj hk h
    --> hj : j < gPart g f c n + gLen g f c n;  hk : k < gPart g f c n + gLen g f c n
    --> h : (if j < gPart g f c n then j * 4096 + n else gItem g f c n (j - gPart g f c n)) = if k < gPart g f c n then k * 4096 + n else gItem g f c n (k - gPart g f c n)
    split_ifs at h <;> omega

theorem at_succ (l) : gAt (l + 1) = gAt l + gTerms l := by rw [gAt]; /-> ⊢ (if l + 1 = 0 then 0 else gAt (l + 1 - 1) + gTerms (l + 1 - 1)) = gAt l + gTerms l -/ rfl

theorem at_mono : Monotone gAt := monotone_nat_of_le_succ (by simp [at_succ])

theorem seek_spec (h : gAt l ≤ x) : gAt (gSeek n l x) ≤ x ∧ (x < gAt (l + n) → x < gAt (gSeek n l x + 1)) := by
  induction n using Nat.strong_induction_on generalizing l with | _ n ih
  --> ih : ∀ m < n, ∀ {l : ℕ}, gAt l ≤ x → gAt (gSeek m l x) ≤ x ∧ (x < gAt (l + m) → x < gAt (gSeek m l x + 1))
  rw [gSeek]; split_ifs with h1 h2
  --> h1 : n < 2  ⊢ gAt l ≤ x ∧ (x < gAt (l + n) → x < gAt (l + 1))
  · exact ⟨h, (·.trans_le (at_mono (by omega)))⟩
  --> h1 : ¬n < 2;  h2 : x < gAt (l + n / 2)
  --> ⊢ gAt (gSeek (n / 2) l x) ≤ x ∧ (x < gAt (l + n) → x < gAt (gSeek (n / 2) l x + 1))
  · exact (ih _ (by omega) h).imp_right fun h _ => h h2
  --> h1 : ¬n < 2;  h2 : ¬x < gAt (l + n / 2)
  --> ⊢ gAt (gSeek ((n + 1) / 2) (l + n / 2) x) ≤ x ∧ (x < gAt (l + n) → x < gAt (gSeek ((n + 1) / 2) (l + n / 2) x + 1))
  · convert ih ((n + 1) / 2) (by omega) (not_lt.1 h2) using 4; /-> ⊢ l + n = l + n / 2 + (n + 1) / 2 -/ omega

/-- The kind of the list `x = 8 c + 2 o + z` of vector `k`. -/
def kindOf (g k x : ℕ) : ℕ := gKind (8 * (first g + k) + x % 8)

theorem kind_lt (u) : gKind u < 8 := by dsimp only [gKind]; /-> ⊢ (if gLine (gTask (u / 8)) (u / 8 - gFirst (gTask (u / 8))) < 3 then if u / 2 % 4 = 2 ∧ gHead (gTask (u / 8)) (u / 8 - gFirst (gTask (u / 8))) ≠ 1 then 4 else u / 2 % 4 else if u / 2 % 4 = 1 then 5 else 6 + u % 2) < 8 -/ split_ifs <;> omega

/-- Row `i` of copy `m` of the block of `F`, times factor `t` of label `d`. -/
def FY (g k x d m t i : ℕ) : ℝ := ∑ a ∈ range (gDim g (1 + gLine g k / 3) (gSide g k (x % 2)) d),
  S.gY g k (x % 2) d t a * F g (x / 8 * 16 + (2 * kindOf g k x + gSide g k (x % 2))) d m i a

variable (h : S.gJob g) (hk : k ≤ last g)
include h hk

theorem task_eq : gTask (first g + k) = g := h.2.1.2.2 k (Nat.lt_succ_of_le hk)

theorem kind_eq : kindOf g k x = let o := x / 2 % 4
    if gLine g k < 3 then if o = 2 ∧ gHead g k ≠ 1 then 4 else o else if o = 1 then 5 else 6 + x % 2 := by
  have (n : ℕ) : (8 * n + x % 8) / 8 = n ∧ (8 * n + x % 8) / 2 % 4 = x / 2 % 4 ∧ (8 * n + x % 8) % 2 = x % 2 := by omega
  simp only [kindOf, gKind, this, task_eq h hk, ← first.eq_1, Nat.add_sub_cancel_left]

theorem part_terms (d) : gPart g (4 * (8 * (first g + k) + x % 8) + 3) c d = gRank g k (x % 2) d * gCopies g (kindOf g k x) c d := by
  generalize e : 4 * _ + 3 = f
  --> f : ℕ;  e : 4 * (8 * (first g + k) + x % 8) + 3 = f
  --> ⊢ gPart g f c d = gRank g k (x % 2) d * gCopies g (kindOf g k x) c d
  simp only [gPart, gRanks, kindOf, task_eq h hk, ← first.eq_1, Nat.add_sub_cancel_left, if_true,
    show f % 4 = 3 ∧ f / 32 = first g + k ∧ f / 4 = 8 * (first g + k) + x % 8 ∧ (8 * (first g + k) + x % 8) % 2 = x % 2 by omega]

theorem P_eq (hc : x / 8 < nl g) (hl : gLive g k (x / 2 % 4) (x / 8) ≠ 0) (hf : 8 * (first g + k) + x % 8 = f) :
    P_len g k x = gLen g (4 * f + 3) (x / 8) (nl g) ∧ ∀ j < P_len g k x, ∀ i, P g k x i 0 j =
      let w := gItem g (4 * f + 3) (x / 8) (nl g) j; let n := gRank g k (x % 2) (w % 4096)
      FY g k x (w % 4096) (w / 4096 / n) (w / 4096 % n) i := by
  obtain ⟨h1, h2⟩ := le_min_iff.1 h.2.1.1
  --> h1 : nl g ≤ gMaxL;  h2 : nl g ≤ 4096
  replace h1 := hc.trans_le h1
  --> h1 : x / 8 < gMaxL
  simp only [P_len, P, P.w, hf]
  have hi : 8 * first g * gMaxL ≤ f * gMaxL + x / 8 ∧ f * gMaxL + x / 8 < 8 * first g * gMaxL + 8 * (last g + 1) * gMaxL :=
    ⟨le_add_right (Nat.mul_le_mul_right _ (by omega)), add_mul _ _ gMaxL ▸ (Nat.add_lt_add_left h1 _).trans_le
      (add_one_mul f _ ▸ Nat.mul_le_mul_right _ (by omega))⟩
  generalize e : f * gMaxL + x / 8 = l at hi
  --> l : ℕ;  e : f * gMaxL + x / 8 = l
  --> hi : 8 * first g * gMaxL ≤ l ∧ l < 8 * first g * gMaxL + 8 * (last g + 1) * gMaxL  ⊢ (long)
  replace e := (Nat.div_mod_unique (a := l) (d := f) h1.pos).2 ⟨by rw [← e]; ring, h1⟩
  --> e : l / gMaxL = f ∧ l % gMaxL = x / 8  ⊢ (long)
  have e1 : f / 8 = first g + k ∧ f / 2 % 4 = x / 2 % 4 ∧ f % 2 = x % 2 := by omega
  have e2 : gTerms l = gLen g (4 * f + 3) (x / 8) (nl g) := by
    simp only [gTerms, e, e1, task_eq h hk, ← first.eq_1, Nat.add_sub_cancel_left]; /-> ⊢ (if gLive g k (x / 2 % 4) (x / 8) = 0 ∨ gLabels g ≤ x / 8 then 0 else gLen g (4 * f + 3) (x / 8) (gLabels g)) = gLen g (4 * f + 3) (x / 8) (nl g) -/ exact if_neg (not_or.2 ⟨hl, hc.not_ge⟩)
  refine ⟨e2, fun j hj i => ?_⟩
  --> j : ℕ;  hj : j < gTerms l;  i : ℕ  ⊢ (long)
  obtain ⟨d, hd, t, ht, e3, -⟩ := item_mem (hj.trans_eq e2)
  --> d : ℕ;  hd : d < nl g;  t : ℕ;  ht : t < gPart g (4 * f + 3) (x / 8) d
  --> e3 : gItem g (4 * f + 3) (x / 8) (nl g) j = t * 4096 + d  ⊢ (long)
  have : term g (gAt l + j - base g) =
      t / gRank g k (x % 2) d * 268435456 + t % gRank g k (x % 2) d * 65536 + d * 16 + 2 * kindOf g k x + gSide g k (x % 2) := by
    have hy : base g + (gAt l + j - base g) = gAt l + j := Nat.add_sub_cancel' (le_add_right (at_mono hi.1))
    generalize gAt l + j - base g = y at hy
    --> y : ℕ;  hy : base g + y = gAt l + j  ⊢ term g y = …
    have h3 := at_succ l
    --> h3 : gAt (l + 1) = gAt l + gTerms l
    have uniq {m} (h1 : gAt m ≤ gAt l + j) (h2 : gAt l + j < gAt (m + 1)) : m = l := by
      have := @at_mono (l + 1) m; have := @at_mono (m + 1) l; /-> this✝ : l + 1 ≤ m → gAt (l + 1) ≤ gAt m;  this : m + 1 ≤ l → gAt (m + 1) ≤ gAt l -/ omega
    have hm : gAt (mark g (y / 16)) ≤ base g + 16 * (y / 16) := (seek_spec le_self_add).1
    have hs := seek_spec (n := 8 * (last g + 1) * gMaxL) (le_self_add.trans hy.le)
    --> hs : gAt (gSeek (8 * (last g + 1) * gMaxL) (8 * first g * gMaxL) (gAt l + j)) ≤ gAt l + j ∧ (gAt l + j < gAt (8 * first g * gMaxL + 8 * (last g + 1) * gMaxL) → gAt l + j < gAt (gSeek (8 * (last g + 1) * gMaxL) (8 * first g * gMaxL) (gAt l + j) + 1))
    replace hs := uniq hs.1 (hs.2 ((at_mono hi.2).trans_lt' (by rw [h3]; /-> ⊢ gAt l + j < gAt l + gTerms l -/ omega)))
    --> hs : gSeek (8 * (last g + 1) * gMaxL) (8 * first g * gMaxL) (gAt l + j) = l
    simp only [term, hy, hs, ite_eq_right_iff.2 (uniq (hm.trans (by omega))), e]
    rw [(?_ : gItem .. = t * 4096 + d)]
    --> ⊢ (t * 4096 + d) / 4096 / gRanks (f / 8) (f % 2) ((t * 4096 + d) % 4096) * 268435456 + (t * 4096 + d) / 4096 % gRanks (f / 8) (f % 2) ((t * 4096 + d) % 4096) * 65536 + (t * 4096 + d) % 4096 * 16 + 2 * gKind f + gSide g (f / 8 - first g) (f % 2) = …
    · simp only [gRanks, kindOf, hf, e1, task_eq h hk, ← first.eq_1, Nat.add_sub_cancel_left,
        show (t * 4096 + d) / 4096 = t ∧ (t * 4096 + d) % 4096 = d by omega]
    --> ⊢ gItem g (4 * f + 3) (x / 8) (if l = mark g (y / 16) then item g (y / 16) % 4096 + 1 else nl g) (if l = mark g (y / 16) then item g (y / 16) / 4096 + y % 16 else gAt l + j - gAt l) = t * 4096 + d
    split_ifs with h4
    swap; /-> h4 : ¬l = mark g (y / 16)  ⊢ gItem g (4 * f + 3) (x / 8) (nl g) (gAt l + j - gAt l) = t * 4096 + d -/ rwa [Nat.add_sub_cancel_left]
    --> h4 : l = mark g (y / 16)
    --> ⊢ gItem g (4 * f + 3) (x / 8) (item g (y / 16) % 4096 + 1) (item g (y / 16) / 4096 + y % 16) = t * 4096 + d
    simp only [item, ← h4, e, mul_comm f] at hm ⊢
    --> hm : gAt l ≤ base g + 16 * (y / 16)
    --> ⊢ gItem g (4 * f + 3) (x / 8) (gItem g (4 * f + 3) (x / 8) (nl g) (base g + 16 * (y / 16) - gAt l) % 4096 + 1) (gItem g (4 * f + 3) (x / 8) (nl g) (base g + 16 * (y / 16) - gAt l) / 4096 + y % 16) = t * 4096 + d
    obtain ⟨a, ha, i, -, e4, e5⟩ := item_mem (lt_of_lt_of_eq (a := base g + 16 * (y / 16) - gAt l) (by omega) e2)
    --> a : ℕ;  ha : a < nl g
    --> e4 : gItem g (4 * f + 3) (x / 8) (nl g) (base g + 16 * (y / 16) - gAt l) = i * 4096 + a
    --> e5 : ∀ (r : ℕ), gItem g (4 * f + 3) (x / 8) (nl g) (base g + 16 * (y / 16) - gAt l + r) = gItem g (4 * f + 3) (x / 8) (a + 1) (i + r)
    rw [e4, ← e3, show j = base g + 16 * (y / 16) - gAt l + y % 16 by omega, e5]
    --> ⊢ gItem g (4 * f + 3) (x / 8) ((i * 4096 + a) % 4096 + 1) ((i * 4096 + a) / 4096 + y % 16) = gItem g (4 * f + 3) (x / 8) (a + 1) (i + y % 16)
    exact congrArg₂ _ (by omega) (by omega)
  rw [← hf, part_terms h hk] at ht
  --> ht : t < gRank g k (x % 2) d * gCopies g (kindOf g k x) (x / 8) d  ⊢ (long)
  have h3 : t % gRank g k (x % 2) d < 4095 := (t.mod_lt (Nat.pos_of_lt_mul_right ht)).trans_le (min_le_right ..)
  have h4 : kindOf g k x < 8 ∧ gSide g k (x % 2) < 2 := ⟨kind_lt _, by rw [gSide]; /-> ⊢ (if k < gStart g (x % 2 + 1) then 0 else 1) < 2 -/ split <;> decide⟩
  generalize term .. = w at this
  --> w : ℕ
  --> this : w = t / gRank g k (x % 2) d * 268435456 + t % gRank g k (x % 2) d * 65536 + d * 16 + 2 * kindOf g k x + gSide g k (x % 2)
  --> ⊢ (long)
  clear * - this h2 h3 h4 hd e3
  simp only [e3, FY, factor, factor_len, show (t * 4096 + d) / 4096 = t ∧ (t * 4096 + d) % 4096 = d ∧ (d * 2 + x % 2) % 2 = x % 2 ∧ (d * 2 + x % 2) / 2 = d by omega,
    show w / 16 % 4096 = d ∧ w / 65536 % 4096 = t % gRank g k (x % 2) d ∧ w / 268435456 = t / gRank g k (x % 2) d ∧ w % 16 = 2 * kindOf g k x + gSide g k (x % 2) by omega]

theorem PP_eq {odd i j} (hc : c < nl g) (ho : o < 4) (hz : z < 2) (hl : gLive g k o c ≠ 0)
    (hr : odd = 0 ∨ gLine g k < 3 ∧ gRank g k ((z + odd) % 2) = gRank g k z) : PP g k (4 * c + o) z odd i j =
      ∑ d ∈ range (nl g), ∑ m ∈ range (gCopies g (kindOf g k (2 * (4 * c + o) + z)) c d), ∑ t ∈ range (gRank g k z d),
        FY g k (2 * (4 * c + o) + z) d m t i * FY g k (2 * (4 * c + o) + (z + odd) % 2) d m t j := by
  have e {z} (hz : z < 2) : (2 * (4 * c + o) + z) / 8 = c ∧ (2 * (4 * c + o) + z) / 2 % 4 = o ∧ (2 * (4 * c + o) + z) % 2 = z := by omega
  have h1 {z} (hz : z < 2) := P_eq h hk ((e hz).1.trans_lt hc) (by simpa only [e hz]) rfl
  have hw := (z + odd).mod_lt two_pos
  --> hw : (z + odd) % 2 < 2
  replace hr : gRank g k ((z + odd) % 2) = gRank g k z ∧ kindOf g k (2 * (4 * c + o) + (z + odd) % 2) = kindOf g k (2 * (4 * c + o) + z) := by
    obtain rfl | hr := hr
    --> hw : (z + 0) % 2 < 2
    --> ⊢ gRank g k ((z + 0) % 2) = gRank g k z ∧ kindOf g k (2 * (4 * c + o) + (z + 0) % 2) = kindOf g k (2 * (4 * c + o) + z)
    · simp only [add_zero, Nat.mod_eq_of_lt hz, and_self]
    --> hr : gLine g k < 3 ∧ gRank g k ((z + odd) % 2) = gRank g k z
    · simp only [kind_eq h hk, e hz, e hw, hr, if_true, and_self]
  have h2 (d) : gPart g (4 * (8 * (first g + k) + (2 * (4 * c + o) + (z + odd) % 2) % 8) + 3) c d =
      gPart g (4 * (8 * (first g + k) + (2 * (4 * c + o) + z) % 8) + 3) c d := by simp only [part_terms h hk, e hz, e hw, hr]
  have h3 {f f'} (h : ∀ d, gPart g f c d = gPart g f' c d) (n j) : gItem g f c n j = gItem g f' c n j := by
    induction n generalizing j <;> [simp [gItem]; simp only [item_succ, *]]
  obtain ⟨a1, a2⟩ := h1 hz
  --> a1 : P_len g k (2 * (4 * c + o) + z) = gLen g (4 * (8 * (first g + k) + (2 * (4 * c + o) + z) % 8) + 3) ((2 * (4 * c + o) + z) / 8) (nl g)
  --> a2 : ∀ j < P_len g k (2 * (4 * c + o) + z), ∀ (i : ℕ), P g k (2 * (4 * c + o) + z) i 0 j = have w := gItem g (4 * (8 * (first g + k) + (2 * (4 * c + o) + z) % 8) + 3) ((2 * (4 * c + o) + z) / 8) (nl g) j; have n := gRank g k ((2 * (4 * c + o) + z) % 2) (w % 4096); FY g k (2 * (4 * c + o) + z) (w % 4096) (w / 4096 / n) (w / 4096 % n) i
  obtain ⟨b1, b2⟩ := h1 hw
  --> b1 : P_len g k (2 * (4 * c + o) + (z + odd) % 2) = gLen g (4 * (8 * (first g + k) + (2 * (4 * c + o) + (z + odd) % 2) % 8) + 3) ((2 * (4 * c + o) + (z + odd) % 2) / 8) (nl g)
  --> b2 : ∀ j < P_len g k (2 * (4 * c + o) + (z + odd) % 2), ∀ (i : ℕ), P g k (2 * (4 * c + o) + (z + odd) % 2) i 0 j = have w := gItem g (4 * (8 * (first g + k) + (2 * (4 * c + o) + (z + odd) % 2) % 8) + 3) ((2 * (4 * c + o) + (z + odd) % 2) / 8) (nl g) j; have n := gRank g k ((2 * (4 * c + o) + (z + odd) % 2) % 2) (w % 4096); FY g k (2 * (4 * c + o) + (z + odd) % 2) (w % 4096) (w / 4096 / n) (w / 4096 % n) i
  simp only [a1, b1, e hz, e hw, gLen, h2, h3 h2, hr, ← mem_range] at a2 b2
  let φ (d m t) := FY g k (2 * (4 * c + o) + z) d m t i * FY g k (2 * (4 * c + o) + (z + odd) % 2) d m t j
  rw [PP, a1, (e hz).1]
  --> ⊢ ∑ k_ ∈ range (gLen g (4 * (8 * (first g + k) + (2 * (4 * c + o) + z) % 8) + 3) c (nl g)), P g k (2 * (4 * c + o) + z) i 0 k_ * P g k (2 * (4 * c + o) + (z + odd) % 2) j 0 k_ = …
  refine .trans (sum_congr rfl fun n hn => by rw [a2 n hn, b2 n hn]) <| (sum_item _ _ fun w =>
    φ (w % 4096) (w / 4096 / gRank g k z (w % 4096)) (w / 4096 % gRank g k z (w % 4096))).trans (sum_congr rfl fun d hd => ?_)
  --> d : ℕ;  hd : d ∈ range (nl g)
  --> ⊢ ∑ i ∈ range (gPart g … c d), φ ((i * 4096 + d) % 4096) ((i * 4096 + d) / 4096 / gRank g k z ((i * 4096 + d) % 4096)) ((i * 4096 + d) / 4096 % gRank g k z ((i * 4096 + d) % 4096)) = …
  have (t : ℕ) : (t * 4096 + d) / 4096 = t ∧ (t * 4096 + d) % 4096 = d := by have := (mem_range.1 hd).trans_le h.2.1.1; /-> this : d < min gMaxL 4096 -/ omega
  simp only [this, part_terms h hk, e hz]
  --> ⊢ ∑ x ∈ range (gRank g k z d * gCopies g (kindOf g k (2 * (4 * c + o) + z)) c d), φ d (x / gRank g k z d) (x % gRank g k z d) = …
  rw [mul_comm, sum_quot_rem]

end
end HC.Small

end

section -- LowerH.SmallRow


/-! The two sides of a small job, their bases, and the symmetry. -/

namespace HC.Small
open Finset Numerics S.gJob
noncomputable section
variable {g s c d a e i j : ℕ} {x y : Row1}

def rowSet (g s c : ℕ) : Finset Row1 := if s = 0 then .sigma {c} fun a => {0} ×ˢ range (gChi g a) else rows1 g c

def rowAt (g s c i : ℕ) : Row1 := if s = 0 then ⟨c, 0, i⟩ else
  let w := row g c i; ⟨w % 4096, w / 4096 / chi g (w % 4096), w / 4096 % chi g (w % 4096)⟩

def mat (g s c d : ℕ) (x y : Row1) : ℝ :=
  if s = 0 then if gLink g c d = 1 then S.gHalf g x.1 y.1 x.2.2 y.2.2 else 0 else mat1 g c d x y

def basis0 (g a i b : ℕ) : ℝ := if i < gChi g a then S.gV g 0 a a 0 i b else 0

def backBasis (g c a v w : ℕ) : ℝ := if gRing g = 0 then 1 else basis0 g (gBack g c a) v w

def basis (g s c : ℕ) (x : Row1) (b : ℕ) : ℝ := if s = 0 then if x.1 = c then basis0 g c x.2.2 b else 0 else
  ∑ w ∈ range (gThin g c x.1), backBasis g c x.1 x.2.1 w * ∑ j ∈ range (gDim g 2 0 x.1), basis0 g x.1 x.2.2 j * S.gV g 1 c x.1 w j b

def grown (g s c d x a) := ∑ y ∈ rowSet g s d, mat g s c d x y * basis g s d y a

def flipRow (g : ℕ) (x : Row1) : Row1 := ⟨gBar g x.1, x.2⟩

def siteSign (g a i : ℕ) : ℕ := if i < gChi g a then gSign g a i else 0

def rowSign (g : ℕ) (x : Row1) : ℕ := siteSign g x.1 x.2.2

structure Side (g s : ℕ) : Prop where
  all : S.eAll
  job : S.gJob g
  dense : gDense g = 0
  cases : s = 0 ∧ gRing g = 0 ∨ s = 1

theorem sum_signs {ι : Type} (T : Finset ι) (p q : ι → ℝ) (a b : ℝ) (n : ι → ℕ) :
    ∑ i ∈ T, a * (-1) ^ n i * p i * (b * (-1) ^ n i * q i) = a * b * ∑ i ∈ T, p i * q i ∧
    ∑ i ∈ T, a * (-1) ^ n i * p i * ((-1) ^ n i * b * q i) = a * b * ∑ i ∈ T, p i * q i ∧
    ∑ i ∈ T, (-1) ^ n i * a * p i * (b * (-1) ^ n i * q i) = a * b * ∑ i ∈ T, p i * q i ∧
    ∑ i ∈ T, (-1) ^ n i * a * p i * ((-1) ^ n i * b * q i) = a * b * ∑ i ∈ T, p i * q i := by
  rw [mul_sum]; /-> ⊢ … = ∑ i ∈ T, a * b * (p i * q i) ∧ … = ∑ i ∈ T, a * b * (p i * q i) ∧ … = ∑ i ∈ T, a * b * (p i * q i) ∧ … = ∑ i ∈ T, a * b * (p i * q i) -/ and_intros <;> exact sum_congr rfl fun i _ => by linear_combination a * b * p i * q i * sign_mul_self (n i)

theorem add_signed (n : ℕ) (a b : ℝ) : a + (-1) ^ n * b = (-1) ^ n * (b + (-1) ^ n * a) := by linear_combination -a * sign_mul_self n

theorem link_cases (g c d) : gLink g c d = 0 ∨ gLink g c d = 1 := Nat.le_one_iff_eq_zero_or_eq_one.1 (gLink_le ..)

theorem link_lt (h : gLink g c d = 1) : c < nl g ∧ d < nl g := max_lt_iff.1 (not_le.1 fun e => one_ne_zero (h.symm.trans (if_pos e)))

theorem grown_zero (h : gLink g c d = 0) : grown g s c d x a = 0 := by simp [grown, mat, mat1, h]

namespace Side
variable (h : Side g s)
include h

theorem lt : s < 2 := by cases h.cases <;> omega
theorem valid (hr : gRing g = 0) : S.eValid (gSrc g) := job_env h.all h.job hr
theorem link_symm (c d) : gLink g c d = gLink g d c := gLink_symm h.all h.job ..
theorem bar_bar (c) : gBar g (gBar g c) = c := (gBar_spec h.all h.job c).1
theorem bar_inj : gBar g c = gBar g d ↔ c = d := (Function.Involutive.injective h.bar_bar).eq_iff

theorem bar_lt : gBar g c < nl g ↔ c < nl g :=
  ⟨fun e => h.bar_bar c ▸ (gBar_spec h.all h.job _).2 e, (gBar_spec h.all h.job c).2⟩

theorem sum_bar {E : Type} [AddCommMonoid E] (f : ℕ → E) : ∑ c ∈ range (nl g), f c = ∑ c ∈ range (nl g), f (gBar g c) := by
  apply sum_nbij' (gBar g) (gBar g) <;> simp [h.bar_bar, h.bar_lt]

theorem key_bar : gKey g (gBar g c) = gKey g c := by simp only [gKey, h.bar_bar, max_comm]
theorem dim_bar : gDim g i j (gBar g c) = gDim g i j c := by simp only [gDim, h.key_bar]
theorem odd_bar : gOdd g j (gBar g c) i = gOdd g j c i := by simp +contextual only [gOdd, h.bar_inj]

theorem aut (hr : gRing g = 0) : (env (gSrc g)).Aut (gBar g) (gSign g) := by
  unfold gBar gSign; /-> ⊢ (env (gSrc g)).Aut (fun a => if gRing g = 0 then eAct (gSrc g) (gFlip g) a else a) fun a i => if gRing g = 0 then eSgn (gSrc g) (gFlip g) a i else 0 -/ simpa only [if_pos hr] using env_aut (h.valid hr) (gFlip g)

theorem env_bar : gChi g (gBar g c) = gChi g c ∧ gLink g (gBar g c) (gBar g d) = gLink g c d ∧ gMult g (gBar g c) (gBar g d) = gMult g c d ∧
    gThin g (gBar g c) (gBar g d) = gThin g c d ∧ backBasis g (gBar g c) (gBar g d) = backBasis g c d := by
  by_cases hr : gRing g = 0
  swap; simp [gBar, hr]
  --> hr : gRing g = 0
  have ⟨_, _, _, h1, _, h2, _, _⟩ := h.aut hr
  --> inj✝ : Function.Injective (gBar g);  lt✝ : ∀ p < (env (gSrc g)).nq, gBar g p < (env (gSrc g)).nq
  --> fix✝ : ∀ (p : ℕ), (env (gSrc g)).nq ≤ p → gBar g p = p
  --> h1 : ∀ (p q : ℕ), (env (gSrc g)).adj (gBar g p) (gBar g q) = (env (gSrc g)).adj p q
  --> W✝ : ∀ (p q r s : ℕ), (env (gSrc g)).W (gBar g p) (gBar g q) (gBar g r) (gBar g s) = (env (gSrc g)).W p q r s
  --> h2 : ∀ (p : ℕ), (env (gSrc g)).chi (gBar g p) = (env (gSrc g)).chi p
  --> c✝ : ∀ (p a : ℕ), (env (gSrc g)).c (gBar g p) a = (env (gSrc g)).c p a
  --> A✝ : ∀ (p q a b : ℕ), (env (gSrc g)).A (gBar g p) (gBar g q) a b = (-1) ^ gSign g p a * (-1) ^ gSign g q b * (env (gSrc g)).A p q a b
  have := @h.bar_lt
  --> this : ∀ (c : ℕ), gBar g c < nl g ↔ c < nl g
  simp only [nl, env_labels hr] at this h1 h2
  --> h1 : ∀ (p q : ℕ), eAdj (gSrc g) (gBar g p) (gBar g q) = eAdj (gSrc g) p q
  --> h2 : ∀ (p : ℕ), eChi (gSrc g) (gBar g p) = eChi (gSrc g) p
  --> this : ∀ (c : ℕ), gBar g c < eNq (gSrc g) ↔ c < eNq (gSrc g)
  simp [gChi, gThin, backBasis, funext_iff, env_gLink, env_gMult, env_sites, hr, h1, h2, this]

theorem chi_bar : gChi g (gBar g c) = gChi g c := (h.env_bar (d := 0)).1

theorem sign_bar (hi : i < gChi g a) : gSign g (gBar g a) i = gSign g a i := by
  by_cases hr : gRing g = 0
  --> hr : gRing g = 0
  exacts [(h.job.2.2.1 a (by by_contra (e : ¬a < gSites g); simp [gChi, e, hr] at hi)).2 i hi, by simp [gBar, hr]]

theorem flip_flip (x) : flipRow g (flipRow g x) = x ∧ rowSign g (flipRow g x) = rowSign g x := by
  simp +contextual [flipRow, rowSign, siteSign, h.bar_bar, h.chi_bar, h.sign_bar]

theorem sum_flip (f : _ → ℝ) : ∑ x ∈ rowSet g s (gBar g c), f x = ∑ x ∈ rowSet g s c, f (flipRow g x) := by
  have this (a) : gBar g a < gSites g ↔ a < gSites g := by
    by_cases hr : gRing g = 0
    --> hr : gRing g = 0
    exacts [(env_labels hr).trans (env_sites hr).symm ▸ h.bar_lt, by simp [gBar, hr]]
  refine (sum_bijective _ (Function.Involutive.bijective fun x => (h.flip_flip x).1) (fun x => ?_) fun _ _ => rfl).symm
  --> x : Row1  ⊢ x ∈ rowSet g s c ↔ flipRow g x ∈ rowSet g s (gBar g c)
  unfold rowSet; /-> ⊢ (x ∈ if s = 0 then {c}.sigma fun a => {0} ×ˢ range (gChi g a) else rows1 g c) ↔ flipRow g x ∈ if s = 0 then {gBar g c}.sigma fun a => {0} ×ˢ range (gChi g a) else rows1 g (gBar g c) -/ split <;> simp only [mem_rows1, flipRow, mem_sigma, mem_singleton, h.bar_inj, h.chi_bar, h.env_bar, this]

theorem half_bar : S.gHalf g (gBar g a) (gBar g e) i j = (-1) ^ siteSign g a i * (-1) ^ siteSign g e j * S.gHalf g a e i j := by
  by_cases hr : gRing g = 0
  swap; simp [gBar, siteSign, gSign, hr]
  --> hr : gRing g = 0
  simp only [S.gHalf, if_pos hr]
  --> ⊢ S.eA (gSrc g) (gBar g a) (gBar g e) i j = … * S.eA (gSrc g) a e i j
  refine ((h.aut hr).A ..).trans (mul_eq_mul_right_iff.2 (or_iff_not_imp_right.2 fun e => ?_))
  --> e : ¬(env (gSrc g)).A a e✝ i j = 0
  --> ⊢ (-1) ^ gSign g a i * (-1) ^ gSign g e✝ j = (-1) ^ siteSign g a i * (-1) ^ siteSign g e✝ j
  have := (ite_ne_right_iff.1 e).1
  --> this : eAdj (gSrc g) a e✝ = 1 ∧ i < eChi (gSrc g) a ∧ j < eChi (gSrc g) e✝
  simp only [siteSign, env_gChi hr, eAdj_eq_one.1 this.1, this, if_true]

theorem mat_bar : mat g s (gBar g c) (gBar g d) (flipRow g x) (flipRow g y) = (-1) ^ rowSign g x * (-1) ^ rowSign g y * mat g s c d x y := by
  have this (a e) : gAdj g (gBar g a) (gBar g e) = gAdj g a e ∧ ∀ v w, S.gW g (gBar g c) (gBar g d) (gBar g a) (gBar g e) v w = S.gW g c d a e v w := by
    by_cases hr : gRing g = 0
    --> hr : gRing g = 0
    · simp only [gAdj, S.gW, if_pos hr]; /-> ⊢ eAdj (gSrc g) (gBar g a) (gBar g e) = eAdj (gSrc g) a e ∧ ∀ (v w : ℕ), S.eW (gSrc g) (gBar g a) (gBar g e) (gBar g c) (gBar g d) = S.eW (gSrc g) a e c d -/ exact ⟨(h.aut hr).adj .., fun _ _ => (h.aut hr).W ..⟩
    --> hr : ¬gRing g = 0
    · simp [gBar, hr]
  simp only [mat, mat1, flipRow, rowSign, this, h.half_bar, h.env_bar, mul_ite, mul_zero, mul_left_comm (S.gW ..)]

theorem basis0_bar : basis0 g (gBar g a) i j = (-1) ^ siteSign g a i * (-1) ^ gOdd g 0 a j * basis0 g a i j := by
  simp +contextual only [basis0, siteSign, S.gV, h.chi_bar, h.sign_bar, h.odd_bar, h.bar_bar, if_true, mul_ite, mul_zero, ← pow_add]
  --> ⊢ (if i < gChi g a then S.fix (gWordV g 0 (gBar g a) (gBar g a) 0 i j) 48 + (-1) ^ (gOdd g 0 a j + gSign g a i) * S.fix (gWordV g 0 a a 0 i j) 48 else 0) = if i < gChi g a then (-1) ^ (gSign g a i + gOdd g 0 a j) * (S.fix (gWordV g 0 a a 0 i j) 48 + (-1) ^ (gOdd g 0 a j + gSign g a i) * S.fix (gWordV g 0 (gBar g a) (gBar g a) 0 i j) 48) else 0
  rw [add_signed, add_comm (gOdd ..)]

theorem basis_bar : basis g s (gBar g c) (flipRow g x) a = (-1) ^ rowSign g x * (-1) ^ gOdd g s c a * basis g s c x a := by
  have this (e w j) : S.gV g 1 (gBar g c) (gBar g e) w j a = (-1) ^ gOdd g 1 c a * (-1) ^ gOdd g 0 e j * S.gV g 1 c e w j a := by
    simp only [S.gV, h.odd_bar, h.bar_bar, ← pow_add]; /-> ⊢ S.fix (gWordV g 1 (gBar g c) (gBar g e) w j a) 48 + (-1) ^ (gOdd g 1 c a + if 1 = 0 then gSign g (gBar g e) j else gOdd g 0 e j) * S.fix (gWordV g 1 c e w j a) 48 = (-1) ^ (gOdd g 1 c a + gOdd g 0 e j) * (S.fix (gWordV g 1 c e w j a) 48 + (-1) ^ (gOdd g 1 c a + if 1 = 0 then gSign g e j else gOdd g 0 e j) * S.fix (gWordV g 1 (gBar g c) (gBar g e) w j a) 48) -/ exact add_signed ..
  obtain ⟨rfl, -⟩ | rfl := h.cases
  --> h : Side g 0
  --> ⊢ basis g 0 (gBar g c) (flipRow g x) a = (-1) ^ rowSign g x * (-1) ^ gOdd g 0 c a * basis g 0 c x a
  · simp +contextual [basis, flipRow, rowSign, h.bar_inj, h.basis0_bar]
  --> h : Side g 1
  --> ⊢ basis g 1 (gBar g c) (flipRow g x) a = (-1) ^ rowSign g x * (-1) ^ gOdd g 1 c a * basis g 1 c x a
  · simp only [basis, one_ne_zero, if_false, flipRow, rowSign, h.env_bar, h.dim_bar, h.basis0_bar, this, sum_signs, mul_left_comm (backBasis ..), ← mul_sum]

theorem grown_bar : grown g s (gBar g c) (gBar g d) (flipRow g x) a = (-1) ^ rowSign g x * (-1) ^ gOdd g s d a * grown g s c d x a := by
  simp only [grown, h.sum_flip, h.mat_bar, h.basis_bar, sum_signs]

theorem stores (hr : gRing g = 0) : Stores (rowSet g 0) (mat g 0) (finCongr (env_labels hr)) Sigma.fst (env (gSrc g)).blocks.big := by
  obtain ⟨h1, p, h2, h3, h4, h5⟩ := stores0 hr (h.valid hr)
  --> h1 : ∀ (i j : (q : Fin (env (gSrc g)).nq) × Fin ((env (gSrc g)).chi ↑q)), (env (gSrc g)).blocks.big i j = (env (gSrc g)).blocks.big j i
  --> p : (c : Fin (gLabels g)) → (x : ℕ) → x ∈ (fun c => range (gChi g c)) ↑c → (q : Fin (env (gSrc g)).nq) × Fin ((env (gSrc g)).chi ↑q)
  --> h2 : ∀ (c : Fin (gLabels g)) (x : ℕ) (h : x ∈ (fun c => range (gChi g c)) ↑c), (p c x h).fst = (finCongr ⋯) c
  --> h3 : ∀ (c : Fin (gLabels g)) (x : ℕ) (hx : x ∈ (fun c => range (gChi g c)) ↑c) (y : ℕ) (hy : y ∈ (fun c => range (gChi g c)) ↑c), p c x hx = p c y hy → x = y
  --> h4 : ∀ (c : Fin (gLabels g)) (x : ℕ) (hx : x ∈ (fun c => range (gChi g c)) ↑c) (d : Fin (gLabels g)) (y : ℕ) (hy : y ∈ (fun c => range (gChi g c)) ↑d), (env (gSrc g)).blocks.big (p c x hx) (p d y hy) = S.gHalf g (↑c) (↑d) x y
  --> h5 : ∀ (i j : (q : Fin (env (gSrc g)).nq) × Fin ((env (gSrc g)).chi ↑q)), (env (gSrc g)).blocks.big i j ≠ 0 → ∃ c x, ∃ (h : x ∈ (fun c => range (gChi g c)) ↑c), p c x h = i
  have e {c} {x : Row1} : x ∈ rowSet g 0 c ↔ x.1 = c ∧ x.2.1 = 0 ∧ x.2.2 ∈ range (gChi g c) := by simp +contextual [rowSet, ↓mem_sigma, ↓mem_product, -singleton_product]
  refine ⟨h1, fun c x h => p c _ (e.1 h).2.2, fun _ _ _ => h2 .., fun c ⟨_, _, _⟩ hx ⟨_, _, _⟩ hy h => ?_, fun c x hx d y hy => (h4 ..).trans ?_, fun i j h => ?_⟩
  --> c : Fin (gLabels g);  x✝¹ x✝ : Row1;  hx : ⟨fst✝³, (fst✝², snd✝¹)⟩ ∈ rowSet g 0 ↑c
  --> hy : ⟨fst✝¹, (fst✝, snd✝)⟩ ∈ rowSet g 0 ↑c
  --> h : (fun c x h => p c x.snd.2 ⋯) c ⟨fst✝³, (fst✝², snd✝¹)⟩ hx = (fun c x h => p c x.snd.2 ⋯) c ⟨fst✝¹, (fst✝, snd✝)⟩ hy
  --> ⊢ ⟨fst✝³, (fst✝², snd✝¹)⟩ = ⟨fst✝¹, (fst✝, snd✝)⟩
  · obtain ⟨⟨⟩, ⟨⟩, -⟩ := e.1 hx; obtain ⟨⟨⟩, ⟨⟩, -⟩ := e.1 hy; cases h3 _ _ _ _ _ h; /-> hx hy : ⟨c.1, (0, snd✝)⟩ ∈ rowSet g 0 ↑c;  h : (fun c x h => p c x.snd.2 ⋯) c ⟨c.1, (0, snd✝)⟩ hx = (fun c x h => p c x.snd.2 ⋯) c ⟨c.1, (0, snd✝)⟩ hy  ⊢ ⟨c.1, (0, snd✝)⟩ = ⟨c.1, (0, snd✝)⟩ -/ rfl
  --> c : Fin (gLabels g);  x : Row1;  hx : x ∈ rowSet g 0 ↑c;  d : Fin (gLabels g);  y : Row1
  --> hy : y ∈ rowSet g 0 ↑d  ⊢ S.gHalf g (↑c) (↑d) x.snd.2 y.snd.2 = mat g 0 (↑c) (↑d) x y
  · simp +contextual [mat, e.1 hx, e.1 hy, S.gHalf, hr, env_gLink, S.eA, ite_and]
  --> i j : (q : Fin (env (gSrc g)).nq) × Fin ((env (gSrc g)).chi ↑q)
  --> h : (env (gSrc g)).blocks.big i j ≠ 0
  --> ⊢ ∃ c x, ∃ (h : x ∈ rowSet g 0 ↑c), (fun c x h => p c x.snd.2 ⋯) c x h = i
  · obtain ⟨c, x, hx, h⟩ := h5 i j h; /-> c : Fin (gLabels g);  x : ℕ;  hx : x ∈ (fun c => range (gChi g c)) ↑c;  h : p c x hx = i -/ exact ⟨c, ⟨c, 0, x⟩, e.2 ⟨rfl, rfl, hx⟩, h⟩

theorem symm : (lblocks (nl g) (rowSet g s) (mat g s)).Symm := by
  obtain ⟨rfl, hr⟩ | rfl := h.cases
  --> hr : gRing g = 0;  h : Side g 0  ⊢ (lblocks (nl g) (rowSet g 0) (mat g 0)).Symm
  exacts [(h.stores hr).symm, (side1_spec h.all h.job).1]

end Side
end
end HC.Small

end

section -- LowerH.SmallBasis


/-! The contractions `V`, `M` and `N` of small.fx. -/

namespace HC.Small
open Finset Numerics S.gJob
noncomputable section
attribute [-instance] top_nonempty bot_nonempty supSet_to_nonempty infSet_to_nonempty Zero.instNonempty One.instNonempty Nontrivial.to_nonempty -- slow to fail

variable {g s c d a b e i j k o v : ℕ}

def column (g a e i b : ℕ) : ℝ := if e = 0 then basis0 g a i b else ∑ j ∈ range (gChi g (e - 1)), S.gHalf g a (e - 1) i j * basis0 g (e - 1) j b

/-- What the program applies to the last index of a row. -/
def lens (g a i k : ℕ) : ℝ := if gSlim g = 0 then if k = i then 1 else 0 else basis0 g a k i

def seen (g : ℕ) (x : Row1) (f : Row1 → ℝ) : ℝ := ∑ k ∈ range (gChi g x.1), lens g x.1 x.2.2 k * f ⟨x.1, x.2.1, k⟩

theorem sum_mul_comm (S T : Finset ℕ) (p q : ℕ → ℝ) (f : ℕ → ℕ → ℝ) : ∑ w ∈ S, p w * ∑ k ∈ T, q k * f w k = ∑ k ∈ T, q k * ∑ w ∈ S, p w * f w k := by
  simp only [mul_sum, mul_left_comm (p _)]; /-> ⊢ ∑ x ∈ S, ∑ x_1 ∈ T, q x_1 * (p x * f x x_1) = ∑ x ∈ T, ∑ i ∈ S, q x * (p i * f i x) -/ exact sum_comm

theorem mult_spec (hv : v < gMult g c a) : c < nl g ∧ a < gSites g ∧ gMult g c a = if gRing g = 0 then 1 else gChi g (gBack g c a) := by
  have := eAdj_le (gSrc g) a c
  --> this : eAdj (gSrc g) a c ≤ 1
  unfold gMult nl at *; /-> hv : v < if gLabels g ≤ c ∨ gSites g ≤ a then 0 else if gRing g = 0 then eAdj (gSrc g) a c else if c % 2 ^ (rLen g 1 + 2) = rSpins g a then gChi g (gBack g c a) else 0  ⊢ c < gLabels g ∧ a < gSites g ∧ (if gLabels g ≤ c ∨ gSites g ≤ a then 0 else if gRing g = 0 then eAdj (gSrc g) a c else if c % 2 ^ (rLen g 1 + 2) = rSpins g a then gChi g (gBack g c a) else 0) = … -/ split_ifs at * <;> omega

theorem seen_eq (hs : gSlim g = 0) {x : Row1} (hx : x.2.2 < chi g x.1) (f) : seen g x f = f x := by
  simp [seen, lens, hs, hx.trans_eq (if_pos hs)]

theorem adj_back (hr : gRing g ≠ 0) (ha : a < gSites g) (h : gAdj g a e = 1) : gAdj g (gBack g c a) (gBack g d e) = 1 := by
  have hn := Nat.pos_of_lt_mul_left (ha.trans_eq (if_neg hr))
  --> hn : 0 < pSize (gSrc g)
  simp only [gAdj, if_neg hr, rEnds, Nat.one_ne_zero.ite_eq_left_iff] at h ⊢
  --> h : (pEdge (gSrc g) (a % pSize (gSrc g)) (e % pSize (gSrc g)) = 1 ∧ pEdge (gSrc g) (a / pSize (gSrc g) % pSize (gSrc g)) (e / pSize (gSrc g) % pSize (gSrc g)) = 1) ∧ (gSites g ≤ a ∨ rClash (gRing g) (rSpins g a) (rSpins g e) 0 = 0)
  --> ⊢ (pEdge (gSrc g) (gBack g c a % pSize (gSrc g)) (gBack g d e % pSize (gSrc g)) = 1 ∧ pEdge (gSrc g) (gBack g c a / pSize (gSrc g) % pSize (gSrc g)) (gBack g d e / pSize (gSrc g) % pSize (gSrc g)) = 1) ∧ (gSites g ≤ gBack g c a ∨ rClash (gRing g) (rSpins g (gBack g c a)) (rSpins g (gBack g d e)) 0 = 0)
  refine ⟨?_, .inl le_self_add⟩
  --> ⊢ pEdge (gSrc g) (gBack g c a % pSize (gSrc g)) (gBack g d e % pSize (gSrc g)) = 1 ∧ pEdge (gSrc g) (gBack g c a / pSize (gSrc g) % pSize (gSrc g)) (gBack g d e / pSize (gSrc g) % pSize (gSrc g)) = 1
  simpa [gBack, gSites, hr, rBack, mul_comm _ (pSize _), Nat.mul_add_div hn] using h.1.symm

namespace Side
variable (h : Side g s)
include h

theorem slim (hr : gRing g ≠ 0) : gSlim g = 0 := ((if_neg hr).mp h.job.1).1

theorem sum_site {f m} {p : ℕ → ℕ} (φ : ℕ → ℕ → ℝ) (hm : m = gLen g f c (gSites g)) (hp : ∀ j < m, p j = gItem g f c (gSites g) j) :
    ∑ j ∈ range m, φ (p j % 4096) (p j / 4096) = ∑ a ∈ range (gSites g), ∑ i ∈ range (gPart g f c a), φ a i := by
  subst hm
  --> hp : ∀ j < gLen g f c (gSites g), p j = gItem g f c (gSites g) j
  --> ⊢ ∑ j ∈ range (gLen g f c (gSites g)), φ (p j % 4096) (p j / 4096) = …
  refine .trans (sum_congr rfl fun j hj => by rw [hp j (mem_range.1 hj)]) ((sum_item _ _ fun w => φ (w % 4096) (w / 4096)).trans (sum_congr rfl fun a ha => ?_))
  --> a : ℕ;  ha : a ∈ range (gSites g)
  --> ⊢ ∑ i ∈ range (gPart g f c a), φ ((i * 4096 + a) % 4096) ((i * 4096 + a) / 4096) = ∑ i ∈ range (gPart g f c a), φ a i
  have : a < 4096 := (mem_range.1 ha).trans_le h.job.2.1.2.1
  exact sum_congr rfl fun _ _ => congrArg₂ _ (by omega) (by omega)

theorem sum_tall (f : _ → ℝ) : ∑ i ∈ range (gRows g 1 c), f (rowAt g 1 c i) =
    ∑ a ∈ range (gSites g), ∑ v ∈ range (gMult g c a), ∑ i ∈ range (chi g a), f ⟨a, v, i⟩ := by
  simp only [← sum_quot_rem (gMult ..)]
  --> ⊢ … = ∑ x ∈ range (gSites g), ∑ k ∈ range (gMult g c x * chi g x), f ⟨x, (k / chi g x, k % chi g x)⟩
  exact h.sum_site (f := 1) (fun a i => f ⟨a, i / chi g a, i % chi g a⟩) rfl fun _ => (if_pos ·)

theorem sum_row (hs : s * gSlim g = 0) (f : _ → ℝ) : ∑ x ∈ rowSet g s c, f x = ∑ i ∈ range (gRows g s c), f (rowAt g s c i) := by
  obtain ⟨rfl, -⟩ | rfl := h.cases
  --> h : Side g 0;  hs : 0 * gSlim g = 0
  --> ⊢ ∑ x ∈ rowSet g 0 c, f x = ∑ i ∈ range (gRows g 0 c), f (rowAt g 0 c i)
  · simp [rowSet, gRows, rowAt, sum_sigma]
  --> h : Side g 1;  hs : 1 * gSlim g = 0
  --> ⊢ ∑ x ∈ rowSet g 1 c, f x = ∑ i ∈ range (gRows g 1 c), f (rowAt g 1 c i)
  · simp [h.sum_tall, rowSet, rows1, sum_sigma, sum_product, chi, gTall, one_mul (gSlim g) ▸ hs]

theorem row_spec (hi : i < gRows g 1 c) : (rowAt g 1 c i).2.1 < gMult g c (rowAt g 1 c i).1 ∧ (rowAt g 1 c i).2.2 < chi g (rowAt g 1 c i).1 := by
  obtain ⟨a, ha, j, (hj : j < gMult g c a * chi g a), e, -⟩ := item_mem hi
  --> a : ℕ;  ha : a < gSites g;  j : ℕ;  hj : j < gMult g c a * chi g a
  --> e : gItem g 1 c (gSites g) i = j * 4096 + a
  have : a < 4096 := ha.trans_le h.job.2.1.2.1
  have hn := Nat.pos_of_lt_mul_left hj
  --> hn : 0 < chi g a
  simp only [rowAt, row, if_pos hi, S.gJob.nx, e, show (j * 4096 + a) % 4096 = a ∧ (j * 4096 + a) / 4096 = j by omega]
  --> ⊢ (if 1 = 0 then ⟨c, (0, i)⟩ else ⟨a, (j / chi g a, j % chi g a)⟩).snd.1 < gMult g c (if 1 = 0 then ⟨c, (0, i)⟩ else ⟨a, (j / chi g a, j % chi g a)⟩).fst ∧ (if 1 = 0 then ⟨c, (0, i)⟩ else ⟨a, (j / chi g a, j % chi g a)⟩).snd.2 < chi g (if 1 = 0 then ⟨c, (0, i)⟩ else ⟨a, (j / chi g a, j % chi g a)⟩).fst
  exact ⟨(Nat.div_lt_iff_lt_mul hn).2 hj, j.mod_lt hn⟩

theorem row_inj (hi : i < gRows g s c) (hj : j < gRows g s c) : rowAt g s c i = rowAt g s c j ↔ i = j := by
  obtain ⟨rfl, -⟩ | rfl := h.cases
  --> h : Side g 0;  hi : i < gRows g 0 c;  hj : j < gRows g 0 c  ⊢ rowAt g 0 c i = rowAt g 0 c j ↔ i = j
  · simp [rowAt]
  --> h : Side g 1;  hi : i < gRows g 1 c;  hj : j < gRows g 1 c  ⊢ rowAt g 1 c i = rowAt g 1 c j ↔ i = j
  refine ⟨fun e => item_inj h.job.2.1.2.1 hi hj ?_, congrArg _⟩
  --> e : rowAt g 1 c i = rowAt g 1 c j  ⊢ gItem g 1 c (S.gJob.nx g) i = gItem g 1 c (S.gJob.nx g) j
  simpa [rowAt, row, hi, hj, Nat.div_add_mod] using congrArg (fun x => 4096 * (chi g x.1 * x.2.1 + x.2.2) + x.1) e

theorem A_eq : A g a e i 0 j = S.gHalf g a e i j ∧ A_len g a e = gChi g e := ⟨if_pos h.dense, if_pos h.dense⟩

theorem L0_eq (hi : i < gChi g a) : L0 g a e b 0 i = column g a e i b := by
  simp [L0, column, basis0, V0, hi, A, A_len, gWide, S.gJob.dense, h.dense, sum_range (n := gChi ..), -mul_ite]

theorem M0_column : M0 g a e i j o = ∑ k ∈ range (gChi g a), basis0 g a k i * column g a e k j :=
  sum_congr rfl fun k hk => by simp only [h.L0_eq (mem_range.1 hk)]; /-> ⊢ column g a 0 k i * column g a e k j = basis0 g a k i * column g a e k j -/ rfl

theorem lens_bar (hi : i < chi g a) : lens g (gBar g a) i k = (-1) ^ S.gJob.sign g a i * (-1) ^ siteSign g a k * lens g a i k := by
  by_cases hs : gSlim g = 0
  --> hs : gSlim g = 0
  · simp +contextual [lens, S.gJob.sign, hi.not_ge, S.gJob.slim, hs, siteSign, hi.trans_eq (if_pos hs), sign_mul_self]
  --> hs : ¬gSlim g = 0
  · simp [lens, S.gJob.sign, hi.not_ge, S.gJob.slim, hs, h.basis0_bar, mul_comm]

theorem tall_bar : chi g (gBar g a) = chi g a := by simp only [chi, gTall, h.chi_bar, h.dim_bar]

theorem AV_eq (hi : i < chi g a) : AV g a e i 0 b = ∑ k ∈ range (gChi g a), lens g a i k * column g a e k b := by
  have this {a} (hi : i < chi g a) (e) : B0 g a e i b = ∑ k ∈ range (gChi g a), lens g a i k * column g a e k b := by
    by_cases hs : gSlim g = 0
    --> hs : gSlim g = 0
    · simp [B0, lens, S.gJob.slim, hs, hi.trans_eq (if_pos hs), h.L0_eq]
    --> hs : ¬gSlim g = 0
    · simp [B0, lens, S.gJob.slim, hs, h.M0_column]
  have h1 (k) : column g (gBar g a) (if e = 0 then 0 else gBar g (e - 1) + 1) k b =
      (-1) ^ siteSign g a k * (-1) ^ gOdd g 0 (if e = 0 then a else e - 1) b * column g a e k b := by
    by_cases he : e = 0 <;> simp [column, he, h.basis0_bar, h.half_bar, h.chi_bar, sum_signs]
  refine ite_eq_iff'.2 ⟨fun _ => this hi _, fun (ha : ¬gBar g a ≤ a) => ?_⟩
  --> ha : ¬gBar g a ≤ a
  --> ⊢ (-1) ^ (sign g a i + min e 1 * gOdd g 0 (e - 1) b) * B0 g (bar g a) (if e = 0 then 0 else bar g (e - 1) + 1) i b = …
  have h2 : min e 1 * gOdd g 0 (e - 1) b = gOdd g 0 (if e = 0 then a else e - 1) b := by cases e <;> simp [gOdd, ne_of_not_le ha]
  simp only [bar, this (hi.trans_eq h.tall_bar.symm), h1, h2, h.lens_bar hi, sum_signs, h.chi_bar]
  --> ⊢ (-1) ^ (sign g a i + gOdd g 0 (if e = 0 then a else e - 1) b) * ((-1) ^ sign g a i * (-1) ^ gOdd g 0 (if e = 0 then a else e - 1) b * ∑ i_1 ∈ range (gChi g a), lens g a i i_1 * column g a e i_1 b) = ∑ i_1 ∈ range (gChi g a), lens g a i i_1 * column g a e i_1 b
  rw [← pow_add, ← mul_assoc, sign_mul_self, one_mul]

theorem AV_back (hr : gRing g ≠ 0) (hv : v < gMult g c a) : AV g (gBack g c a) e v 0 b = column g (gBack g c a) e v b := by
  rw [(mult_spec hv).2.2, if_neg hr] at hv
  --> hv : v < gChi g (gBack g c a)
  simp [AV, bar, gBar, hr, B0, S.gJob.slim, h.slim hr, h.L0_eq hv]

theorem wide_eq (hv : v < gMult g c a) (hi : i < chi g a) : wide g c a v i b = seen g ⟨a, v, i⟩ (basis g 1 c · b) := by
  refine .trans (sum_congr rfl fun w _ => congrArg₂ _ (ite_congr rfl (fun _ => rfl) fun hr => h.AV_back hr hv) ?_) (sum_mul_comm _ _ (backBasis g c a v) ..)
  --> w : ℕ;  x✝ : w ∈ range (gThin g c a)
  --> ⊢ ∑ k_ ∈ range (AV_len g a 0), AV g a 0 i 0 k_ * V1 g c a b w k_ = ∑ k ∈ range (gChi g ⟨a, (v, i)⟩.fst), lens g ⟨a, (v, i)⟩.fst ⟨a, (v, i)⟩.snd.2 k * ∑ j ∈ range (gDim g 2 0 ⟨⟨a, (v, i)⟩.fst, (⟨a, (v, i)⟩.snd.1, k)⟩.fst), basis0 g ⟨⟨a, (v, i)⟩.fst, (⟨a, (v, i)⟩.snd.1, k)⟩.fst ⟨⟨a, (v, i)⟩.fst, (⟨a, (v, i)⟩.snd.1, k)⟩.snd.2 j * S.gV g 1 c ⟨⟨a, (v, i)⟩.fst, (⟨a, (v, i)⟩.snd.1, k)⟩.fst w j b
  simp only [h.AV_eq hi]; /-> ⊢ ∑ x ∈ range (AV_len g a 0), (∑ k ∈ range (gChi g a), lens g a i k * column g a 0 k x) * V1 g c a b w x = ∑ x ∈ range (gChi g a), lens g a i x * ∑ x_1 ∈ range (gDim g 2 0 a), basis0 g a x x_1 * S.gV g 1 c a w x_1 b -/ exact sum_mul_assoc ..

theorem BV_eq (hl : gLink g c d = 1) (hv : v < gMult g c a) (hi : i < chi g a) : BV g c d a v i b = seen g ⟨a, v, i⟩ (grown g 1 c d · b) := by
  let W (e w) := if gAdj g a e = 1 then ∑ u ∈ range (gMult g d e), S.gW g c d a e v u * backBasis g d e u w else 0
  have this (k) : grown g 1 c d ⟨a, v, k⟩ b = ∑ e ∈ range (gSites g), ∑ w ∈ range (gThin g d e),
      W e w * ∑ j ∈ range (gDim g 2 0 e), column g a (e + 1) k j * S.gV g 1 d e w j b := by
    refine (sum_sigma ..).trans (sum_congr rfl fun e _ => (sum_product ..).trans ?_)
    --> e : ℕ;  x✝ : e ∈ range (gSites g)
    --> ⊢ ∑ x ∈ range (gMult g d e), ∑ y ∈ range (gChi g e), mat g 1 c d ⟨a, (v, k)⟩ ⟨e, (x, y)⟩ * basis g 1 d ⟨e, (x, y)⟩ b = …
    by_cases ha : gAdj g a e = 1 <;> simp [W, mat, mat1, hl, ha, column, sum_mul_assoc _ (S.gHalf g a e k), ← sandwich_mul]
    --> ha : gAdj g a e = 1
    --> ⊢ ∑ x ∈ range (gMult g d e), ∑ x_1 ∈ range (gChi g e), S.gW g c d a e v x * S.gHalf g a e k x_1 * basis g 1 d ⟨e, (x, x_1)⟩ b = ∑ x ∈ range (gThin g d e), sandwich (range (gMult g d e)) (range (gChi g e)) (S.gW g c d a e v) (S.gHalf g a e k) fun x_1 y => backBasis g d e x_1 x * ∑ k ∈ range (gDim g 2 0 e), basis0 g e y k * S.gV g 1 d e x k b
    rw [← sandwich_sum]; /-> ⊢ … = sandwich (range (gMult g d e)) (range (gChi g e)) (S.gW g c d a e v) (S.gHalf g a e k) fun x y => ∑ k ∈ range (gThin g d e), backBasis g d e x k * ∑ k_1 ∈ range (gDim g 2 0 e), basis0 g e y k_1 * S.gV g 1 d e k k_1 b -/ rfl
  let z (e w) := ∑ j ∈ range (gDim g 2 0 e), AV g a (e + 1) i 0 j * S.gV g 1 d e w j b
  trans ∑ e ∈ range (gSites g), ∑ w ∈ range (gThin g d e), W e w * z e w
  swap
  --> ⊢ ∑ e ∈ range (gSites g), ∑ w ∈ range (gThin g d e), W e w * z e w = …
  · simp only [seen, this, z, h.AV_eq hi, sum_mul_assoc, sum_mul_comm _ _ (W _) (lens g a i), mul_sum (range (gSites g))]; /-> ⊢ ∑ x ∈ range (gSites g), ∑ k ∈ range (gChi g a), lens g a i k * ∑ w ∈ range (gThin g d x), W x w * ∑ k_1 ∈ range (gDim g 2 0 x), column g a (x + 1) k k_1 * S.gV g 1 d x w k_1 b = ∑ x ∈ range (gChi g a), ∑ i_1 ∈ range (gSites g), lens g a i x * ∑ w ∈ range (gThin g d i_1), W i_1 w * ∑ j ∈ range (gDim g 2 0 i_1), column g a (i_1 + 1) x j * S.gV g 1 d i_1 w j b -/ exact sum_comm
  --> ⊢ BV g c d a v i b = ∑ e ∈ range (gSites g), ∑ w ∈ range (gThin g d e), W e w * z e w
  obtain ⟨-, ha, -⟩ := mult_spec hv
  --> ha : a < gSites g
  have hd : d < gLabels g := (link_lt hl).2
  refine (h.sum_site (c := d) (f := gPairs g ((1 - gRing g) * a)) (fun e w => (if gRing g = 0 ∨ gAdj g a e = 1 then z e w else 0) *
    let a := if gRing g = 0 then a else gBack g c a; let v := if gRing g = 0 then c else v
    if gRing g = 0 then S.eW (gSrc g) a e v d else WV0 g a (gBack g d e) v w) (m := gSlots g d ((1 - gRing g) * a)) (p := slot g d ((1 - gRing g) * a))
      (if_neg ?_) fun _ => (if_pos ·)).symm.trans ?_ |>.symm.trans (sum_congr rfl fun e _ => ?_) <;> by_cases hr : gRing g = 0
  all_goals try have h1 := Nat.sub_eq_zero_of_le (Nat.one_le_iff_ne_zero.2 hr)
  --> hr : gRing g = 0  ⊢ ¬(gLabels g ≤ max d ((1 - gRing g) * a) ∨ gRing g * ((1 - gRing g) * a) ≠ 0)
  · simp [hr, hd, ha.trans_eq ((env_sites hr).trans (env_labels hr).symm)]
  --> hr : ¬gRing g = 0;  h1 : 1 - gRing g = 0
  --> ⊢ ¬(gLabels g ≤ max d ((1 - gRing g) * a) ∨ gRing g * ((1 - gRing g) * a) ≠ 0)
  · simp [h1, hd]
  --> hr : gRing g = 0  ⊢ (long)
  · simp [BV, S.gJob.Z, Z.w, Z_len, WV, WV.w, ring, hr, z, AV_len, V1, src]
  --> hr : ¬gRing g = 0;  h1 : 1 - gRing g = 0  ⊢ (long)
  · simp only [BV, S.gJob.Z, Z.w, Z_len, WV, WV.w, ring, h1, zero_mul]; rfl
  --> e : ℕ;  x✝ : e ∈ range (gSites g);  hr : gRing g = 0
  --> ⊢ (∑ i ∈ range (gPart g (gPairs g ((1 - gRing g) * a)) d e), (if gRing g = 0 ∨ gAdj g a e = 1 then z e i else 0) * let a := if gRing g = 0 then a else gBack g c a; let v := if gRing g = 0 then c else v; if gRing g = 0 then S.eW (gSrc g) a e v d else WV0 g a (gBack g d e) v i) = …
  · have h1 : eAdj _ e a = eAdj _ a e := (env_valid (h.valid hr)).adj_symm e a
    --> h1 : eAdj (gSrc g) e a = eAdj (gSrc g) a e
    have := eAdj_le (gSrc g) e d; have := eAdj_le (gSrc g) a e
    --> this✝ : eAdj (gSrc g) e d ≤ 1;  this : eAdj (gSrc g) a e ≤ 1
    simp only [gPairs, gPart, gBoth, gThin, W, gAdj, S.gW, backBasis, env_gLink hr, env_gMult hr, if_pos hr, Nat.mul_add_div four_pos, h1, Nat.reduceDiv, add_zero,
      show (1 - gRing g) * a = a by simp [hr]]
    interval_cases eAdj (gSrc g) e d <;> interval_cases eAdj (gSrc g) a e <;> simp [mul_comm]
  --> e : ℕ;  x✝ : e ∈ range (gSites g);  hr : ¬gRing g = 0;  h1 : 1 - gRing g = 0
  --> ⊢ (∑ i ∈ range (gPart g (gPairs g ((1 - gRing g) * a)) d e), (if gRing g = 0 ∨ gAdj g a e = 1 then z e i else 0) * let a := if gRing g = 0 then a else gBack g c a; let v := if gRing g = 0 then c else v; if gRing g = 0 then S.eW (gSrc g) a e v d else WV0 g a (gBack g d e) v i) = …
  refine sum_congr (by rw [gPairs, if_neg hr]; rfl) fun w hw => ?_
  --> w : ℕ;  hw : w ∈ range (gThin g d e)
  --> ⊢ ((if gRing g = 0 ∨ gAdj g a e = 1 then z e w else 0) * let a := …; let v := if gRing g = 0 then c else v; if gRing g = 0 then S.eW (gSrc g) a e v d else WV0 g a (gBack g d e) v w) = W e w * z e w
  have := (mult_spec (Nat.pos_of_ne_zero (ite_ne_left_iff.1 (mem_range.1 hw).ne_zero).1)).2.2
  --> this : gMult g d e = if gRing g = 0 then 1 else gChi g (gBack g d e)
  by_cases he : gAdj g a e = 1 <;> simp [W, hr, he, WV0, adj, adj_back hr ha, h.AV_back hr hv, column, S.gW, backBasis, this, mul_comm]

theorem L1_eq (hi : i < gRows g 1 c) : V g 0 1 c d i b = seen g (rowAt g 1 c i) (basis g 1 c · b) ∧
    (gLink g c d = 1 → V g 1 1 c d i b = seen g (rowAt g 1 c i) (grown g 1 c d · b)) := by
  obtain ⟨hv, hi⟩ := h.row_spec hi
  --> hv : (rowAt g 1 c i).snd.1 < gMult g c (rowAt g 1 c i).fst
  --> hi : (rowAt g 1 c i).snd.2 < chi g (rowAt g 1 c i).fst
  simp only [V, L1, L1.w, Nat.mul_add_mod, Nat.mul_add_div three_pos]
  --> ⊢ ((if 1 = 0 then L0 g c (0 * (d + 1)) b 0 i else side1 g (0 % 3) (c + 0 / 3) d (row g (c + 0 / 3) i % 4096) (row g (c + 0 / 3) i / 4096) b) = …) ∧ (gLink g c d = 1 → (if 1 = 0 then L0 g c (1 * (d + 1)) b 0 i else side1 g (1 % 3) (c + 1 / 3) d (row g (c + 1 / 3) i % 4096) (row g (c + 1 / 3) i / 4096) b) = …)
  refine ⟨h.wide_eq hv hi, fun hl => ?_⟩
  --> hl : gLink g c d = 1
  --> ⊢ (if 1 = 0 then L0 g c (1 * (d + 1)) b 0 i else side1 g (1 % 3) (c + 1 / 3) d (row g (c + 1 / 3) i % 4096) (row g (c + 1 / 3) i / 4096) b) = seen g (rowAt g 1 c i) fun x => grown g 1 c d x b
  change (let x := rowAt g 1 c i; if gBar g d ≤ d then _ else (-1) ^ S.gJob.sign g x.1 x.2.2 * BV g (gBar g c) (gBar g d) (gBar g x.1) x.2.1 x.2.2 b) = _
  refine ite_eq_iff'.2 ⟨fun _ => h.BV_eq hl hv hi, fun hd => ?_⟩
  --> hd : ¬gBar g d ≤ d
  --> ⊢ (-1) ^ sign g (rowAt g 1 c i).fst (rowAt g 1 c i).snd.2 * BV g (gBar g c) (gBar g d) (gBar g (rowAt g 1 c i).fst) (rowAt g 1 c i).snd.1 (rowAt g 1 c i).snd.2 b = …
  have (a v k : ℕ) := @grown_bar g 1 c d b ⟨a, v, k⟩ { h with cases := .inr rfl }
  --> this : ∀ (a v k : ℕ), grown g 1 (gBar g c) (gBar g d) (flipRow g ⟨a, (v, k)⟩) b = (-1) ^ rowSign g ⟨a, (v, k)⟩ * (-1) ^ gOdd g 1 d b * grown g 1 c d ⟨a, (v, k)⟩ b
  rw [h.BV_eq (h.env_bar.2.1.trans hl) (by rwa [h.env_bar.2.2.1]) (by rwa [h.tall_bar])]
  --> ⊢ (… * seen g ⟨gBar g (rowAt g 1 c i).fst, ((rowAt g 1 c i).snd.1, (rowAt g 1 c i).snd.2)⟩ fun x => grown g 1 (gBar g c) (gBar g d) x b) = …
  simp only [flipRow, rowSign] at this
  --> this : ∀ (a v k : ℕ), grown g 1 (gBar g c) (gBar g d) ⟨gBar g a, (v, k)⟩ b = (-1) ^ siteSign g a k * (-1) ^ gOdd g 1 d b * grown g 1 c d ⟨a, (v, k)⟩ b
  simp only [seen, this, h.lens_bar hi, sum_signs, h.chi_bar]
  simp [gOdd, ne_of_not_le hd, ← mul_assoc, sign_mul_self]

theorem M_of {f} (h0 : s = 0 → ∀ k, column g c (o * (d + 1)) k j = f ⟨c, 0, k⟩) (h1 : s = 1 → ∀ k < gRows g 1 c, V g o 1 c d k j = seen g (rowAt g 1 c k) f) :
    (∀ i, M g o s c d i j = ∑ x ∈ rowSet g s c, basis g s c x i * f x) ∧ (s * gSlim g = 0 → ∀ k < gRows g s c, V g o s c d k j = f (rowAt g s c k)) := by
  obtain ⟨rfl, -⟩ | rfl := h.cases
  --> h : Side g 0;  h0 : 0 = 0 → ∀ (k : ℕ), column g c (o * (d + 1)) k j = f ⟨c, (0, k)⟩
  --> h1 : 0 = 1 → ∀ k < gRows g 1 c, V g o 1 c d k j = seen g (rowAt g 1 c k) f
  --> ⊢ (∀ (i : ℕ), M g o 0 c d i j = ∑ x ∈ rowSet g 0 c, basis g 0 c x i * f x) ∧ (0 * gSlim g = 0 → ∀ k < gRows g 0 c, V g o 0 c d k j = f (rowAt g 0 c k))
  · exact ⟨by simp [M, h.M0_column, h0, rowSet, sum_sigma, basis], fun _ k hk => (h.L0_eq hk).trans (h0 rfl k)⟩
  --> h : Side g 1;  h0 : 1 = 0 → ∀ (k : ℕ), column g c (o * (d + 1)) k j = f ⟨c, (0, k)⟩
  --> h1 : 1 = 1 → ∀ k < gRows g 1 c, V g o 1 c d k j = seen g (rowAt g 1 c k) f
  --> ⊢ (∀ (i : ℕ), M g o 1 c d i j = ∑ x ∈ rowSet g 1 c, basis g 1 c x i * f x) ∧ (1 * gSlim g = 0 → ∀ k < gRows g 1 c, V g o 1 c d k j = f (rowAt g 1 c k))
  refine ⟨fun i => ?_, fun hs k hk => (h1 rfl k hk).trans (seen_eq (by omega) (h.row_spec hk).2 _)⟩
  --> i : ℕ  ⊢ M g o 1 c d i j = ∑ x ∈ rowSet g 1 c, basis g 1 c x i * f x
  rw [M, if_neg one_ne_zero, L1_len, show (3 * c + if S.gJob.slim g = 0 then 0 else 2) / 3 = c by split <;> omega]
  --> ⊢ ∑ k_ ∈ range (gRows g 1 c), L1 g (3 * c + if S.gJob.slim g = 0 then 0 else 2) c i 0 k_ * L1 g (3 * c + o) d j 0 k_ = …
  refine .trans (sum_congr rfl fun k hk => congrArg₂ (· * ·) ?_ (h1 rfl k (mem_range.1 hk))) <|
    (h.sum_tall fun x => (if gSlim g = 0 then seen g x (basis g 1 c · i) else S.gV g 1 c x.1 0 (chi g x.1 * x.2.1 + x.2.2) i) * seen g x f).trans <|
    .symm <| (sum_sigma ..).trans <| sum_congr rfl fun a _ => (sum_product ..).trans <| sum_congr rfl fun v hv => ?_
  --> k : ℕ;  hk : k ∈ range (gRows g 1 c)
  --> ⊢ L1 g … c i 0 k = if gSlim g = 0 then seen g (rowAt g 1 c k) fun x => basis g 1 c x i else S.gV g 1 c (rowAt g 1 c k).fst 0 (chi g (rowAt g 1 c k).fst * (rowAt g 1 c k).snd.1 + (rowAt g 1 c k).snd.2) i
  all_goals by_cases hs : gSlim g = 0
  --> hs : gSlim g = 0
  · rw [if_pos hs, S.gJob.slim, hs]; /-> ⊢ L1 g (3 * c + if 0 = 0 then 0 else 2) c i 0 k = seen g (rowAt g 1 c k) fun x => basis g 1 c x i -/ exact (h.L1_eq (mem_range.1 hk)).1
  --> hs : ¬gSlim g = 0
  · simp [S.gJob.slim, hs, L1, L1.w, side1, V1, rowAt, Nat.div_add_mod, Nat.mul_add_div]
  --> a : ℕ;  x✝ : a ∈ range (gSites g);  v : ℕ;  hv : v ∈ range (gMult g c a);  hs : gSlim g = 0
  --> ⊢ ∑ y ∈ range (gChi g a), basis g 1 c ⟨a, (v, y)⟩ i * f ⟨a, (v, y)⟩ = ∑ i_1 ∈ range (chi g a), (if gSlim g = 0 then seen g ⟨a, (v, i_1)⟩ fun x => basis g 1 c x i else S.gV g 1 c ⟨a, (v, i_1)⟩.fst 0 (chi g ⟨a, (v, i_1)⟩.fst * ⟨a, (v, i_1)⟩.snd.1 + ⟨a, (v, i_1)⟩.snd.2) i) * seen g ⟨a, (v, i_1)⟩ f
  · exact sum_congr (congrArg _ (if_pos hs).symm) fun k hk => by simp only [if_pos hs, seen_eq hs, mem_range.1 hk]
  --> a : ℕ;  x✝ : a ∈ range (gSites g);  v : ℕ;  hv : v ∈ range (gMult g c a);  hs : ¬gSlim g = 0
  --> ⊢ ∑ y ∈ range (gChi g a), basis g 1 c ⟨a, (v, y)⟩ i * f ⟨a, (v, y)⟩ = ∑ i_1 ∈ range (chi g a), (if gSlim g = 0 then seen g ⟨a, (v, i_1)⟩ fun x => basis g 1 c x i else S.gV g 1 c ⟨a, (v, i_1)⟩.fst 0 (chi g ⟨a, (v, i_1)⟩.fst * ⟨a, (v, i_1)⟩.snd.1 + ⟨a, (v, i_1)⟩.snd.2) i) * seen g ⟨a, (v, i_1)⟩ f
  have hr := of_not_not (mt h.slim hs)
  --> hr : gRing g = 0
  have := (mult_spec (mem_range.1 hv)).2.2.trans (if_pos hr)
  --> this : gMult g c a = 1
  obtain rfl : v = 0 := by simpa [this] using hv
  --> ⊢ ∑ y ∈ range (gChi g a), basis g 1 c ⟨a, (0, y)⟩ i * f ⟨a, (0, y)⟩ = ∑ i_1 ∈ range (chi g a), (if gSlim g = 0 then seen g ⟨a, (0, i_1)⟩ fun x => basis g 1 c x i else S.gV g 1 c ⟨a, (0, i_1)⟩.fst 0 (chi g ⟨a, (0, i_1)⟩.fst * ⟨a, (0, i_1)⟩.snd.1 + ⟨a, (0, i_1)⟩.snd.2) i) * seen g ⟨a, (0, i_1)⟩ f
  simp [basis, gThin, this, hr, backBasis, hs, seen, lens, chi, gTall, mul_comm (basis0 ..) (S.gV ..), sum_mul_assoc]

theorem M0_spec (c j) : (∀ i, M g 0 s c c i j = ∑ x ∈ rowSet g s c, basis g s c x i * basis g s c x j) ∧
    (s * gSlim g = 0 → ∀ k < gRows g s c, V g 0 s c c k j = basis g s c (rowAt g s c k) j) :=
  h.M_of (by simp +contextual [column, basis]) fun e _ hk => e ▸ (h.L1_eq hk).1

theorem M1_spec (hl : gLink g c d = 1) (j) : (∀ i, M g 1 s c d i j = ∑ x ∈ rowSet g s c, basis g s c x i * grown g s c d x j) ∧
    (s * gSlim g = 0 → ∀ k < gRows g s c, V g 1 s c d k j = grown g s c d (rowAt g s c k) j) :=
  h.M_of (by simp +contextual [column, basis, grown, rowSet, mat, hl, sum_sigma]) fun e _ hk => by rw [e, (h.L1_eq hk).2 hl]

theorem N_eq (hs : s * gSlim g = 0) (hc : gLink g e c = 1) (hd : gLink g e d = 1) :
    N g s e c d i j = ∑ x ∈ rowSet g s e, grown g s e c x i * grown g s e d x j := by
  have this {e c d} (hc : gLink g e c = 1) (hd : gLink g e d = 1) : ∑ x ∈ rowSet g s e, grown g s e c x i * grown g s e d x j = LL g s e c d i j := by
    rw [h.sum_row hs, sum_congr rfl fun k hk => by rw [← (h.M1_spec hc i).2 hs k (mem_range.1 hk), ← (h.M1_spec hd j).2 hs k (mem_range.1 hk)]]
    --> ⊢ ∑ k ∈ range (gRows g s e), V g 1 s e c k i * V g 1 s e d k j = LL g s e c d i j
    obtain ⟨rfl, -⟩ | rfl := h.cases <;> simp [V, LL, L0_len, L1_len, gRows, Nat.mul_add_div]
  refine ite_eq_iff'.2 ⟨fun _ => (this hc hd).symm, fun _ => ?_⟩
  --> x✝ : ¬bar g e ≤ e
  --> ⊢ (-1) ^ (gOdd g s c i + gOdd g s d j) * LL g s (bar g e) (bar g c) (bar g d) i j = …
  simp only [bar, ← this, h.env_bar, hc, hd, h.sum_flip, h.grown_bar, sum_signs]
  --> ⊢ … * ((-1) ^ gOdd g s c i * (-1) ^ gOdd g s d j * ∑ i_1 ∈ rowSet g s e, grown g s e c i_1 i * grown g s e d i_1 j) = ∑ i_1 ∈ rowSet g s e, grown g s e c i_1 i * grown g s e d i_1 j
  rw [← pow_add, ← mul_assoc, sign_mul_self, one_mul]

end Side
end
end HC.Small

end

section -- HC.Tilt



/-! Tilted Collatz–Wielandt: bounding a channel outside a small subspace. -/

namespace HC
open Finset Matrix
noncomputable section
attribute [-instance] top_nonempty bot_nonempty supSet_to_nonempty infSet_to_nonempty Zero.instNonempty One.instNonempty Nontrivial.to_nonempty -- slow to fail

theorem dot_conj {m n : Type*} [Fintype m] [Fintype n] (M : Matrix m n ℝ) (X : Matrix n n ℝ) (u v : m → ℝ) :
    u ⬝ᵥ (M * (X * Mᵀ)) *ᵥ v = (u ᵥ* M) ⬝ᵥ X *ᵥ (v ᵥ* M) := by
  rw [← mulVec_mulVec, ← mulVec_mulVec, dotProduct_mulVec, mulVec_transpose]

theorem Mom.abs_g1_le {z : ℕ → ℝ} {g0 g1 g2 : ℝ} (h : Mom z g0 g1 g2) : |g1| ≤ rad z * g0 :=
  abs_le_of_sq_le_sq (by nlinarith [h.g1_sq_le, h.g2_le, h.g0_nonneg]) (mul_nonneg (rad_nonneg z) h.g0_nonneg)

section
variable {Q : Type*} {V : Q → Type*} [Fintype Q] [∀ q, Fintype (V q)] {A : Blocks V}
  {S L : ∀ q, Matrix (V q) (V q) ℝ} {ε a b : ℝ}

theorem rad_bchan_le (hA : A.Symm) (hε : 0 < ε) (hS : ∀ p u, ε * (u ⬝ᵥ u) ≤ u ⬝ᵥ S p *ᵥ u)
    (hE : ∀ p u, ∑ q, (u ᵥ* A p q) ⬝ᵥ S q *ᵥ (u ᵥ* A p q) ≤ u ⬝ᵥ S p *ᵥ u) : rad (tr (bchan A A)) ≤ 1 := by
  classical
  have key (y) (k : ℕ) : ∃ X, (fun x => (of (bchan A A) ^ k) x y) = bvec X ∧
      ∀ p u v, ε * (u ⬝ᵥ X p *ᵥ v) ≤ u ⬝ᵥ S p *ᵥ u + v ⬝ᵥ S p *ᵥ v := by
    induction k with
    | zero =>
      --> ⊢ ∃ X, (fun x => (of (bchan A A) ^ 0) x y) = bvec X ∧ …
      refine ⟨fun p => of fun a b => if ⟨p, a, b⟩ = y then 1 else 0, rfl, fun p u v => ?_⟩
      --> p : Q;  u v : V p → ℝ
      --> ⊢ ε * u ⬝ᵥ (fun p => of fun a b => if ⟨p, (a, b)⟩ = y then 1 else 0) p *ᵥ v ≤ u ⬝ᵥ S p *ᵥ u + v ⬝ᵥ S p *ᵥ v
      grw [← hS, ← hS, ← mul_add]
      --> ⊢ ε * u ⬝ᵥ (fun p => of fun a b => if ⟨p, (a, b)⟩ = y then 1 else 0) p *ᵥ v ≤ ε * (u ⬝ᵥ u + v ⬝ᵥ v)
      gcongr
      --> ⊢ u ⬝ᵥ (fun p => of fun a b => if ⟨p, (a, b)⟩ = y then 1 else 0) p *ᵥ v ≤ u ⬝ᵥ u + v ⬝ᵥ v
      obtain ⟨q, a, b⟩ := y
      --> q : Q;  a b : V q
      --> ⊢ u ⬝ᵥ (fun p => of fun a_1 b_1 => if ⟨p, (a_1, b_1)⟩ = ⟨q, (a, b)⟩ then 1 else 0) p *ᵥ v ≤ u ⬝ᵥ u + v ⬝ᵥ v
      obtain rfl | hp := eq_or_ne p q
      --> a b : V p
      --> ⊢ u ⬝ᵥ (fun p_1 => of fun a_1 b_1 => if ⟨p_1, (a_1, b_1)⟩ = ⟨p, (a, b)⟩ then 1 else 0) p *ᵥ v ≤ u ⬝ᵥ u + v ⬝ᵥ v
      · have (u : V p → ℝ) (a) : u a * u a ≤ u ⬝ᵥ u := single_le_sum (fun a _ => mul_self_nonneg (u a)) (mem_univ a)
        grw [← this u a, ← this v b]
        --> ⊢ … ≤ u a * u a + v b * v b
        simp [mulVec, dotProduct, ite_and]
        --> ⊢ u a * v b ≤ u a * u a + v b * v b
        nlinarith [sq_nonneg (u a - v b), sq_nonneg (u a + v b)]
      --> hp : p ≠ q
      · simp [mulVec, dotProduct, hp, ← sq]; /-> ⊢ 0 ≤ ∑ x, u x ^ 2 + ∑ x, v x ^ 2 -/ positivity
    | succ k ih =>
      --> ih : ∃ X, (fun x => (of (bchan A A) ^ k) x y) = bvec X ∧ ∀ (p : Q) (u v : V p → ℝ), ε * u ⬝ᵥ X p *ᵥ v ≤ u ⬝ᵥ S p *ᵥ u + v ⬝ᵥ S p *ᵥ v
      --> ⊢ ∃ X, (fun x => (of (bchan A A) ^ (k + 1)) x y) = bvec X ∧ …
      obtain ⟨X, e, hX⟩ := ih
      --> X : (q : Q) → Matrix (V q) (V q) ℝ;  e : (fun x => (of (bchan A A) ^ k) x y) = bvec X
      --> hX : ∀ (p : Q) (u v : V p → ℝ), ε * u ⬝ᵥ X p *ᵥ v ≤ u ⬝ᵥ S p *ᵥ u + v ⬝ᵥ S p *ᵥ v
      refine ⟨_, .trans (by rw [pow_succ', ← e]; rfl) (act_bchan A A X), fun p u v => ?_⟩
      --> p : Q;  u v : V p → ℝ
      --> ⊢ ε * u ⬝ᵥ (∑ q, A p q * (X q * (A p q)ᵀ)) *ᵥ v ≤ u ⬝ᵥ S p *ᵥ u + v ⬝ᵥ S p *ᵥ v
      grw [← hE p u, ← hE p v, ← sum_add_distrib, sum_mulVec, dotProduct_sum, Finset.mul_sum]
      --> ⊢ ∑ i, ε * u ⬝ᵥ (A p i * (X i * (A p i)ᵀ)) *ᵥ v ≤ ∑ x, (u ᵥ* A p x ⬝ᵥ S x *ᵥ u ᵥ* A p x + v ᵥ* A p x ⬝ᵥ S x *ᵥ v ᵥ* A p x)
      exact sum_le_sum fun q _ => (congrArg (ε * ·) (dot_conj (A p q) _ u v)).trans_le (hX ..)
  refine le_of_even_pow_le (C := ∑ x : (q : Q) × V q × V q, (S x.1 x.2.1 x.2.1 + S x.1 x.2.2 x.2.2) / ε) zero_le_one 0
    fun c hc h0 => ((spectral_tr (hA.bchan hA)).rad_pow_le hc h0).trans ((tr_eq_trace (of (bchan A A)) h0).trans_le ?_)
  --> c : ℕ;  hc : Even c;  h0 : 0 < c
  --> ⊢ (of (bchan A A) ^ c).trace ≤ (∑ x, (S x.fst x.snd.1 x.snd.1 + S x.fst x.snd.2 x.snd.2) / ε) * 1 ^ c
  rw [one_pow, mul_one]
  --> ⊢ (of (bchan A A) ^ c).trace ≤ ∑ x, (S x.fst x.snd.1 x.snd.1 + S x.fst x.snd.2 x.snd.2) / ε
  refine sum_le_sum fun x _ => (congrFun (key x c).choose_spec.1 x).trans_le ((le_div_iff₀' hε).2 ?_)
  --> x : (q : Q) × V q × V q;  x✝ : x ∈ univ
  --> ⊢ ε * bvec ⋯.choose x ≤ S x.fst x.snd.1 x.snd.1 + S x.fst x.snd.2 x.snd.2
  simpa [bvec] using (key x c).choose_spec.2 x.1 (Pi.single x.2.1 1) (Pi.single x.2.2 1)

theorem exists_root {n : Type*} [Fintype n] [DecidableEq n] {L : Matrix n n ℝ} (hs : Lᵀ = L) (ha : 0 < a)
    (h : ∀ u, a * (u ⬝ᵥ u) ≤ u ⬝ᵥ L *ᵥ u) : ∃ F : Matrix n n ℝ, Fᵀ = F ∧ IsUnit F.det ∧ L = F * F := by
  have : L.PosDef := .of_dotProduct_mulVec_pos hs fun u hu => (mul_pos ha (dotProduct_star_self_pos_iff.2 hu)).trans_le (h u)
  obtain ⟨F, hF, e, hG⟩ := exists_sqrt this.posSemidef
  --> F : Matrix n n ℝ;  hF : Fᵀ = F;  e : L = F * F;  hG : L.PosDef → ∃ G, F * G = 1
  exact ⟨F, hF, isUnit_det_of_right_inverse (hG this).choose_spec, e⟩

/-- If `0 < S`, `0 < L` and `E S ≤ L S L`, then `± E ≤ L ⊗ L`. -/
theorem tilt (hA : A.Symm) (hε : 0 < ε) (hS : ∀ p u, ε * (u ⬝ᵥ u) ≤ u ⬝ᵥ S p *ᵥ u) (hs : ∀ p, (L p)ᵀ = L p)
    (ha : 0 < a) (hL : ∀ p u, a * (u ⬝ᵥ u) ≤ u ⬝ᵥ L p *ᵥ u)
    (hE : ∀ p u, ∑ q, (u ᵥ* A p q) ⬝ᵥ S q *ᵥ (u ᵥ* A p q) ≤ (u ᵥ* L p) ⬝ᵥ S p *ᵥ (u ᵥ* L p)) (X) :
    |bvec X ⬝ᵥ act (bchan A A) (bvec X)| ≤ ∑ p, fip (L p * X p) (X p * L p) := by
  classical
  choose F hF hd e using fun p => exists_root (hs p) ha (hL p)
  --> F : (p : Q) → Matrix (V p) (V p) ℝ;  hF : ∀ (p : Q), (F p)ᵀ = F p;  hd : ∀ (p : Q), IsUnit (F p).det
  --> e : ∀ (p : Q), L p = F p * F p
  have (p : Q) := (F p).invertibleOfIsUnitDet (hd p)
  --> this : (p : Q) → Invertible (F p)
  have hI (p) : (F p)⁻¹ᵀ = (F p)⁻¹ := by rw [transpose_nonsing_inv, hF]
  have hT (p q) : (A p q)ᵀ = A q p := by ext; /-> i✝ : V q;  j✝ : V p  ⊢ (A p q)ᵀ i✝ j✝ = A q p i✝ j✝ -/ exact hA ..
  let B : Blocks V := fun p q => (F p)⁻¹ * A p q * (F q)⁻¹
  have hB : B.Symm := fun p q => congrFun₂ (show B p q = (B q p)ᵀ by simp [B, hI, hT, Matrix.mul_assoc])
  have hr := rad_bchan_le (S := fun p => F p * (S p * (F p)ᵀ)) hB (mul_pos hε ha)
    (fun p u => by grw [dot_conj, ← hS, mul_assoc, hL, e, ← mulVec_mulVec, dotProduct_mulVec, ← vecMul_transpose, hF])
    fun p u => by simpa [dot_conj, B, e, Matrix.mul_assoc, -mulVec_mulVec] using hE p (u ᵥ* (F p)⁻¹)
  --> hr : rad (tr (bchan B B)) ≤ 1
  have hm := mom_tr (hB.bchan hB) (bvec fun p => F p * X p * F p)
  --> hm : Mom (tr (bchan B B)) ((bvec fun p => F p * X p * F p) ⬝ᵥ bvec fun p => F p * X p * F p) ((bvec fun p => F p * X p * F p) ⬝ᵥ act (bchan B B) (bvec fun p => F p * X p * F p)) (act (bchan B B) (bvec fun p => F p * X p * F p) ⬝ᵥ act (bchan B B) (bvec fun p => F p * X p * F p))
  refine le_of_eq_of_le ?_ ((hm.abs_g1_le.trans (mul_le_of_le_one_left hm.g0_nonneg hr)).trans_eq ?_)
  --> ⊢ … = |(bvec fun p => F p * X p * F p) ⬝ᵥ act (bchan B B) (bvec fun p => F p * X p * F p)|
  · simp only [act_bchan, bvec_dot]
    --> ⊢ |∑ q, fip (X q) (∑ q_1, A q q_1 * (X q_1 * (A q q_1)ᵀ))| = |∑ q, fip (F q * X q * F q) (∑ q_1, B q q_1 * (F q_1 * X q_1 * F q_1 * (B q q_1)ᵀ))|
    congr! 2 with p
    --> p : Q;  a✝ : p ∈ univ
    --> ⊢ fip (X p) (∑ q, A p q * (X q * (A p q)ᵀ)) = fip (F p * X p * F p) (∑ q, B p q * (F q * X q * F q * (B p q)ᵀ))
    rw [fip_comm (_ * _), fip_mul_right, fip_mul_left, fip_comm]
    --> ⊢ fip (∑ q, A p q * (X q * (A p q)ᵀ)) (X p) = fip ((F p)ᵀ * (… * (F p)ᵀ)) (X p)
    simp [B, Finset.mul_sum, Finset.sum_mul, Matrix.mul_assoc, hF, hI]
  --> ⊢ ((bvec fun p => F p * X p * F p) ⬝ᵥ bvec fun p => F p * X p * F p) = ∑ p, fip (L p * X p) (X p * L p)
  · rw [bvec_dot]
    --> ⊢ ∑ q, fip (F q * X q * F q) (F q * X q * F q) = ∑ p, fip (L p * X p) (X p * L p)
    congr! 1 with p
    --> p : Q;  a✝ : p ∈ univ  ⊢ fip (F p * X p * F p) (F p * X p * F p) = fip (L p * X p) (X p * L p)
    rw [fip_mul_right, fip_mul_right _ _ (L p), fip_mul_left _ (F p)]
    --> ⊢ fip ((F p)ᵀ * (F p * X p * F p * (F p)ᵀ)) (X p) = fip (L p * X p * (L p)ᵀ) (X p)
    simp [e, hF, Matrix.mul_assoc]

end

variable {I J ι : Type*} [Fintype I] [Fintype J] [Fintype ι]

theorem dot_self_nonneg (u : J → ℝ) : 0 ≤ u ⬝ᵥ u := dotProduct_self_star_nonneg u

theorem dot_transpose (M : Matrix I J ℝ) (u v) : u ⬝ᵥ Mᵀ *ᵥ v = M *ᵥ u ⬝ᵥ v := by
  rw [dotProduct_mulVec, vecMul_transpose]

variable [DecidableEq J] {S : Matrix J J ℝ}

theorem exists_perp (V : Matrix J ι ℝ) :
    ∃ (N : Matrix ι J ℝ) (Q : Matrix J J ℝ), Vᵀ * Q = 0 ∧ ∀ w, w = V *ᵥ N *ᵥ w + Q *ᵥ w := by
  obtain ⟨N, hN⟩ := open Classical in exists_pinv (M := Vᵀ * V) (transpose_mul ..)
  --> N : Matrix ι ι ℝ;  hN : Vᵀ * V * N * (Vᵀ * V) = Vᵀ * V
  refine ⟨N * Vᵀ, 1 - V * N * Vᵀ, ?_, by simp [sub_mulVec, Matrix.mul_assoc]⟩
  --> ⊢ Vᵀ * (1 - V * N * Vᵀ) = 0
  classical
  have : (1 - Vᵀ * V * N) * Vᵀ = 0 := (mul_conjTranspose_mul_self_eq_zero V _).1 (by simp [sub_mul, hN])
  rw [Matrix.sub_mul, Matrix.one_mul] at this
  --> this : Vᵀ - Vᵀ * V * N * Vᵀ = 0
  simpa only [Matrix.mul_sub, Matrix.mul_one, Matrix.mul_assoc] using this

theorem isOp_tr (hS : Sᵀ = S) : IsOp (tr S) S.toEuclideanLin :=
  ⟨symm_toEuclideanLin hS, fun c hc => by
    --> ⊢ tr S c = (LinearMap.trace ℝ (EuclideanSpace ℝ J)) (toEuclideanLin S ^ c)
    rw [tr_eq_trace S hc, toEuclideanLin_eq_toLin_orthonormal, ← toLin_pow, trace_toLin_eq]⟩

theorem fip_psd {M N : Matrix J J ℝ} (hM : M.PosSemidef) (hN : N.PosSemidef) (X) : 0 ≤ fip (M * X) (X * N) := by
  obtain ⟨A, rfl⟩ : ∃ A : Matrix J J ℝ, M = Aᵀ * A := let ⟨A, h, e, _⟩ := exists_sqrt hM; ⟨A, by rwa [h]⟩
  --> ⊢ 0 ≤ fip (Aᵀ * A * X) (X * N)
  rw [Matrix.mul_assoc, fip_comm, fip_mul_left, ← Matrix.mul_assoc]
  --> ⊢ 0 ≤ fip (Aᵀᵀ * X * N) (A * X)
  exact (hN.mul_mul_conjTranspose_same (A * X)).trace_nonneg

theorem fip_tilt {U : Matrix J I ℝ} (hU : ∀ a, ∑ b, |(Uᵀ * U) a b| ≤ 1) (X) {a b : ℝ} (h0 : 0 ≤ a * b) :
    fip (Uᵀ * X * U) (Uᵀ * X * U) ≤ fip X X ∧ fip ((a • 1 + b • (U * Uᵀ)) * X) (X * (a • 1 + b • (U * Uᵀ))) ≤
      a * (a + b) * fip X X + ((a + b) ^ 2 - a * (a + b)) * fip (Uᵀ * X * U) (Uᵀ * X * U) := by
  classical
  obtain ⟨m, w, hw⟩ := exists_complete (G := Uᵀ * U) (by simp [Matrix.mul_apply, mul_comm]) hU
  --> m : ℕ;  w : I → Fin m → ℝ
  --> hw : ∀ (i j : I), (Uᵀ * U) i j + ∑ x, w i x * w j x = if i = j then 1 else 0
  replace hw : of w * (of w)ᵀ = 1 - Uᵀ * U := eq_sub_of_add_eq' (ext hw)
  have hQ : (1 - U * Uᵀ).PosSemidef := by
    convert (posSemidef_self_mul_conjTranspose (1 - U * Uᵀ)).add
      ((posSemidef_self_mul_conjTranspose (of w)).mul_mul_conjTranspose_same U) using 1
    --> ⊢ 1 - U * Uᵀ = (1 - U * Uᵀ) * (1 - U * Uᵀ)ᴴ + U * (of w * (of w)ᴴ) * Uᴴ
    simp [hw, Matrix.mul_sub, Matrix.sub_mul, Matrix.mul_assoc]
  have h1 := fip_psd hQ hQ X
  --> h1 : 0 ≤ fip ((1 - U * Uᵀ) * X) (X * (1 - U * Uᵀ))
  have h2 := fip_psd hQ .one X
  --> h2 : 0 ≤ fip ((1 - U * Uᵀ) * X) (X * 1)
  have h3 := fip_psd (M := U * Uᵀ) (posSemidef_self_mul_conjTranspose U) hQ X
  --> h3 : 0 ≤ fip (U * Uᵀ * X) (X * (1 - U * Uᵀ))
  have : fip (Uᵀ * X * U) (Uᵀ * X * U) = fip (U * Uᵀ * X) (X * (U * Uᵀ)) := by
    rw [fip_mul_right, fip_comm]; /-> ⊢ fip (Uᵀ * X) (Uᵀ * X * U * Uᵀ) = fip (U * Uᵀ * X) (X * (U * Uᵀ)) -/ simp [Matrix.mul_assoc, fip_mul_left _ Uᵀ]
  have e (M N P : Matrix J J ℝ) (s t : ℝ) : fip M (s • N + t • P) = s * fip M N + t * fip M P ∧
    fip (s • N + t • P) M = s * fip N M + t * fip P M := by simp [fip_eq_trace, mul_add, add_mul]
  simp only [this, add_mul, mul_add, sub_mul, mul_sub, smul_mul_assoc, mul_smul_comm, one_mul, mul_one, fip_sub,
    sub_fip, e] at h1 h2 h3 ⊢
  --> h1 : 0 ≤ fip X X - fip (U * Uᵀ * X) X - (fip X (X * (U * Uᵀ)) - fip (U * Uᵀ * X) (X * (U * Uᵀ)))
  --> h2 : 0 ≤ fip X X - fip (U * Uᵀ * X) X;  h3 : 0 ≤ fip (U * Uᵀ * X) X - fip (U * Uᵀ * X) (X * (U * Uᵀ))
  --> ⊢ fip (U * Uᵀ * X) (X * (U * Uᵀ)) ≤ fip X X ∧ a * (a * fip X X) + a * (b * fip (U * Uᵀ * X) X) + (b * (a * fip X (X * (U * Uᵀ))) + b * (b * fip (U * Uᵀ * X) (X * (U * Uᵀ)))) ≤ a * a * fip X X + a * b * fip X X + ((a + b) ^ 2 * fip (U * Uᵀ * X) (X * (U * Uᵀ)) - (a * a * fip (U * Uᵀ * X) (X * (U * Uᵀ)) + a * b * fip (U * Uᵀ * X) (X * (U * Uᵀ))))
  exact ⟨by linarith, by linarith [mul_nonneg h0 h1]⟩

def finMat (m n : ℕ) (f : ℕ → ℕ → ℝ) : Matrix (Fin m) (Fin n) ℝ := of fun i k => f i k

end
end HC

end

section -- LowerH.SmallChan



/-! The channel between two sides of a small job, and its matrix elements. -/

namespace HC.Small
open Finset Numerics S.gJob
noncomputable section
attribute [-instance] top_nonempty bot_nonempty supSet_to_nonempty infSet_to_nonempty Zero.instNonempty One.instNonempty Nontrivial.to_nonempty -- slow to fail

abbrev Vect := ℕ → Row1 → Row1 → ℝ

variable {g s t c d a b i j o : ℕ} {u w : Vect}

def dotL (g s t : ℕ) : LinearMap.BilinForm ℝ Vect := by
  apply LinearMap.mk₂ ℝ (ldot (nl g) (rowSet g s) (rowSet g t)) <;> simp [ldot, add_mul, mul_add, sum_add_distrib, mul_sum, mul_assoc, mul_left_comm]

def chanL (g s t : ℕ) : Module.End ℝ Vect := by
  refine ⟨⟨lact (nl g) (rowSet g s) (rowSet g t) (mat g s) (mat g t), ?_⟩, ?_⟩ <;>
    simp [funext_iff, lact, sandwich, mul_add, sum_add_distrib, mul_sum, mul_left_comm]

def swapL : Module.End ℝ Vect := ⟨⟨fun u c x y => u c y x, fun _ _ => rfl⟩, fun _ _ => rfl⟩

def flipL (g : ℕ) : Module.End ℝ Vect := ⟨⟨fun u c x y => (-1) ^ rowSign g x * (-1) ^ rowSign g y * u (gBar g c) (flipRow g x) (flipRow g y),
  fun _ _ => funext₃ fun _ _ _ => mul_add ..⟩, fun _ _ => funext₃ fun _ _ _ => mul_left_comm ..⟩

def dyad (g s t c i j : ℕ) : Vect := fun d x y => if d = c then basis g s c x i * basis g t c y j else 0

theorem dotL_eq : dotL g s t u w = ∑ c ∈ range (nl g), ∑ x ∈ rowSet g s c, ∑ y ∈ rowSet g t c, u c x y * w c x y := rfl

theorem chanL_eq {x y} : chanL g s t u c x y = ∑ d ∈ range (nl g), sandwich (rowSet g s d) (rowSet g t d) (mat g s c d x) (mat g t c d y) (u d) := rfl

theorem dotL_comm (u w) : dotL g s t u w = dotL g s t w u := by simp only [dotL_eq, mul_comm]

theorem dyad_dot (hc : c < nl g) :
    dotL g s t (dyad g s t c i j) u = sandwich (rowSet g s c) (rowSet g t c) (basis g s c · i) (basis g t c · j) (u c) := by
  simp [dotL_eq, dyad, sandwich, hc]

theorem chan_dyad (hd : d < nl g) : chanL g s t (dyad g s t d i j) = fun c x y => grown g s c d x i * grown g t c d y j := by
  ext; /-> x✝¹ x✝ : Row1  ⊢ (chanL g s t) (dyad g s t d i j) x✝² x✝¹ x✝ = grown g s x✝² d x✝¹ i * grown g t x✝² d x✝ j -/ simp [chanL_eq, dyad, grown, ← sandwich_mul, sandwich, hd]

structure Mirror (g s t : ℕ) (A : Module.End ℝ Vect) : Prop where
  dot : ∀ u w, dotL g s t (A u) w = dotL g s t u (A w)
  inv : ∀ u, A (A u) = u
  chan : ∀ u, A (chanL g s t u) = chanL g s t (A u)

theorem Mirror.pow {A} (h : Mirror g s t A) : A ((chanL g s t ^ o) u) = (chanL g s t ^ o) (A u) := by
  simp only [Module.End.pow_apply, Function.Commute.iterate_right h.chan o u]

theorem Mirror.eq {A u' w'} {α β : ℝ} (h : Mirror g s t A) (hu : A u = α • u') (hw : A w = β • w') (o : ℕ) :
    dotL g s t u ((chanL g s t ^ o) w) = β * α * dotL g s t u' ((chanL g s t ^ o) w') := by
  rw [← h.inv u, h.dot, h.pow, hu, hw]; /-> ⊢ ((dotL g s t) (α • u')) ((chanL g s t ^ o) (β • w')) = β * α * ((dotL g s t) u') ((chanL g s t ^ o) w') -/ simp only [map_smul, LinearMap.smul_apply, smul_eq_mul, mul_assoc]

theorem mirror_swap : Mirror g s s swapL := by
  refine ⟨fun _ _ => dotL_eq.trans (sum_congr rfl fun _ _ => ?_), fun _ => rfl, fun _ => funext₃ fun _ _ _ => chanL_eq.trans (sum_congr rfl fun _ _ => ?_)⟩
  --> x✝³ x✝² : Vect;  x✝ : x✝¹ ∈ range (nl g)
  --> ⊢ ∑ x ∈ rowSet g s x✝¹, ∑ y ∈ rowSet g s x✝¹, swapL x✝³ x✝¹ x y * x✝² x✝¹ x y = ∑ x ∈ rowSet g s x✝¹, ∑ y ∈ rowSet g s x✝¹, x✝³ x✝¹ x y * swapL x✝² x✝¹ x y
  exacts [sum_comm, sum_comm.trans (by simp [sandwich, swapL, mul_comm])]

theorem swap_dyad (c i j) : swapL (dyad g s s c i j) = (1 : ℝ) • dyad g s s c j i := by ext; /-> x✝¹ x✝ : Row1  ⊢ swapL (dyad g s s c i j) x✝² x✝¹ x✝ = (1 • dyad g s s c j i) x✝² x✝¹ x✝ -/ simp [swapL, dyad, mul_comm]

theorem F_eq (ho : o < 8) (hs : s < 2) : F g (c * 16 + (2 * o + s)) d j i a =
    if o = 2 then (if gKey g d = c then √0.5 else 1) * N g s (common g c d j) c d i a else if o < 2 then M g o s c d i a else
    if o = 3 then if i = a then 1 else 0 else if o = 6 then LV g s c i a else V g (if o = 7 then 0 else 1) s c d i a := by
  generalize e : c * 16 + (2 * o + s) = x
  --> x : ℕ;  e : c * 16 + (2 * o + s) = x  ⊢ F g x d j i a = …
  simp [F, F.o, F.s, F.c, show x / 16 = c ∧ x % 16 / 2 = o ∧ x % 2 = s by omega]; rfl

def FF (g s t o c d i j a b : ℕ) : ℝ := ∑ m ∈ range (gCopies g o c d), F g (c * 16 + (2 * o + s)) d m i a * F g (c * 16 + (2 * o + t)) d m j b

def share (g o c d : ℕ) : ℝ := if o = 2 then (min (gKey g c + 1 - gKey g d) 2 : ℕ) / 2 else 1

theorem sum_common (hc : c < nl g) (hw : gWeight g c d ≠ 0) (f : ℕ → ℝ) :
    ∑ j ∈ range (gCommon g c d), f (common g c d j) = ∑ e ∈ range (nl g), if gLink g e c = 1 ∧ gLink g e d = 1 then f e else 0 := by
  have hn : gCommon g c d = gLen g (4 * d + 2) c (nl g) := (if_neg (not_or.2 ⟨hc.not_ge, hw⟩)).trans (by simp [gLen, gPart, Nat.mul_add_div, nl])
  refine (sum_congr (congrArg _ hn) fun j h => congrArg f (if_pos (hn ▸ mem_range.1 h))).trans ((sum_item ..).trans (sum_congr rfl fun e _ => ?_))
  --> e : ℕ;  x✝ : e ∈ range (nl g)
  --> ⊢ ∑ i ∈ range (gPart g (4 * d + 2) c e), f (i * 4096 + e) = if gLink g e c = 1 ∧ gLink g e d = 1 then f e else 0
  obtain h | h := link_cases g e c <;> obtain h' | h' := link_cases g e d <;> simp [gPart, Nat.mul_add_div, gBoth, h, h']

variable (h : Side g s) (h' : Side g t)
include h h'

theorem chan_op : ∃ (ι : Type) (_ : Fintype ι) (T : Module.End ℝ (EuclideanSpace ℝ ι)) (e : Vect → EuclideanSpace ℝ ι),
    IsOp (tr (bchan (lblocks (nl g) (rowSet g s) (mat g s)) (lblocks _ (rowSet g t) (mat g t)))) T ∧ e.Surjective ∧
      (∀ u, T (e u) = e (chanL g s t u)) ∧ ∀ u w, inner ℝ (e u) (e w) = dotL g s t u w := by
  let p (x : (c : Fin (nl g)) × rowSet g s c × rowSet g t c) : ℕ × Row1 × Row1 := (x.1, x.2.1, x.2.2)
  have : p.Injective := by rintro ⟨⟨_, _⟩, ⟨_, _⟩, _, _⟩ ⟨⟨_, _⟩, ⟨_, _⟩, _, _⟩ ⟨⟩; /-> isLt✝¹ : val✝² < nl g;  val✝¹ : Row1;  property✝³ : val✝¹ ∈ rowSet g s ↑⟨val✝², isLt✝¹⟩;  val✝ : Row1;  property✝² : val✝ ∈ rowSet g t ↑⟨val✝², isLt✝¹⟩;  isLt✝ : val✝² < nl g;  property✝¹ : val✝¹ ∈ rowSet g s ↑⟨val✝², isLt✝⟩;  property✝ : val✝ ∈ rowSet g t ↑⟨val✝², isLt✝⟩  ⊢ ⟨⟨val✝², isLt✝¹⟩, (⟨val✝¹, property✝³⟩, ⟨val✝, property✝²⟩)⟩ = ⟨⟨val✝², isLt✝⟩, (⟨val✝¹, property✝¹⟩, ⟨val✝, property✝⟩)⟩ -/ rfl
  refine ⟨_, _, _, fun u => .toLp 2 fun x => u x.1 x.2.1 x.2.2, isOp_tr (Matrix.ext fun _ _ => h.symm.bchan h'.symm ..), fun w => ?_,
    fun u => PiLp.ext fun x => (Fintype.sum_sigma _).trans ?_, fun u w => (dotProduct_comm ..).trans ((Fintype.sum_sigma _).trans ?_)⟩
  --> w : EuclideanSpace ℝ ((q : Fin (nl g)) × ↥(rowSet g s ↑q) × ↥(rowSet g t ↑q))
  --> ⊢ ∃ a, (fun u => WithLp.toLp 2 fun x => u ↑x.fst ↑x.snd.1 ↑x.snd.2) a = w
  · obtain ⟨u, e⟩ := this.surjective_comp_right w.ofLp; /-> u : ℕ × Row1 × Row1 → ℝ;  e : (fun g_1 => g_1 ∘ p) u = w.ofLp -/ exact ⟨fun c x y => u (c, x, y), congrArg _ e⟩
  --> u : Vect;  x : (q : Fin (nl g)) × ↥(rowSet g s ↑q) × ↥(rowSet g t ↑q)
  --> ⊢ ∑ x_1, ∑ y, (fun j => bchan … … x j) ⟨x_1, y⟩ * ↑(WithLp.linearEquiv 2 ℝ ((q : Fin (nl g)) × ↥(rowSet g s ↑q) × ↥(rowSet g t ↑q) → ℝ)).symm.symm ((fun u => WithLp.toLp 2 fun x => u ↑x.fst ↑x.snd.1 ↑x.snd.2) u) ⟨x_1, y⟩ = ((fun u => WithLp.toLp 2 fun x => u ↑x.fst ↑x.snd.1 ↑x.snd.2) ((chanL g s t) u)).ofLp x
  all_goals simp only [dotL_eq, chanL_eq, sandwich, sum_range, ← sum_coe_sort (rowSet ..), Fintype.sum_prod_type]; rfl

theorem dot_chan (u w) : dotL g s t (chanL g s t u) w = dotL g s t u (chanL g s t w) := by
  obtain ⟨_, _, T, e, h1, -, h2, h3⟩ := chan_op h h'
  --> w✝¹ : Type;  w✝ : Fintype w✝¹;  T : Module.End ℝ (EuclideanSpace ℝ w✝¹)
  --> e : Vect → EuclideanSpace ℝ w✝¹
  --> h1 : IsOp (tr (bchan (lblocks (nl g) (rowSet g s) (mat g s)) (lblocks (nl g) (rowSet g t) (mat g t)))) T
  --> h2 : ∀ (u : Vect), T (e u) = e ((chanL g s t) u)
  --> h3 : ∀ (u w : Vect), inner ℝ (e u) (e w) = ((dotL g s t) u) w
  simp only [← h2, ← h3]; /-> ⊢ inner ℝ (T (e u)) (e w) = inner ℝ (e u) (T (e w)) -/ exact h1.1 ..

theorem mirror_flip : Mirror g s t (flipL g) := by
  refine ⟨fun u w => (h.sum_bar _).trans ?_, fun u => funext₃ fun c x y => ?_, fun u => funext₃ fun c x y => (congrArg ((_ : ℝ) * ·) (h.sum_bar _)).trans ?_⟩ <;>
    dsimp [dotL_eq, chanL_eq, flipL, sandwich] <;> simp only [h.sum_flip, h'.sum_flip, h.flip_flip, h.bar_bar, h.mat_bar, h'.mat_bar, mul_sum]
  --> u w : Vect
  --> ⊢ ∑ x ∈ range (nl g), ∑ x_1 ∈ rowSet g s x, ∑ x_2 ∈ rowSet g t x, (-1) ^ rowSign g x_1 * (-1) ^ rowSign g x_2 * u x x_1 x_2 * w (gBar g x) (flipRow g x_1) (flipRow g x_2) = ∑ c ∈ range (nl g), ∑ x ∈ rowSet g s c, ∑ y ∈ rowSet g t c, u c x y * ((-1) ^ rowSign g x * (-1) ^ rowSign g y * w (gBar g c) (flipRow g x) (flipRow g y))
  · simp only [mul_assoc, mul_left_comm (u ..)]
  --> u : Vect;  c : ℕ;  x y : Row1
  --> ⊢ (-1) ^ rowSign g x * (-1) ^ rowSign g y * ((-1) ^ rowSign g x * (-1) ^ rowSign g y * u c x y) = u c x y
  · grind only [sign_mul_self (rowSign g x), sign_mul_self (rowSign g y)]
  --> u : Vect;  c : ℕ;  x y : Row1  ⊢ (long)
  · congr! 3; grind only [sign_mul_self (rowSign g x), sign_mul_self (rowSign g y)]

theorem flip_dyad : flipL g (dyad g s t c i j) = (-1 : ℝ) ^ (gOdd g s c i + gOdd g t c j) • dyad g s t (gBar g c) i j := by
  ext d x y
  --> d : ℕ;  x y : Row1
  --> ⊢ (flipL g) (dyad g s t c i j) d x y = ((-1) ^ (gOdd g s c i + gOdd g t c j) • dyad g s t (gBar g c) i j) d x y
  obtain ⟨c, rfl⟩ : ∃ d, gBar g d = c := ⟨_, h.bar_bar c⟩
  --> ⊢ (flipL g) (dyad g s t (gBar g c) i j) d x y = ((-1) ^ (gOdd g s (gBar g c) i + gOdd g t (gBar g c) j) • dyad g s t (gBar g (gBar g c)) i j) d x y
  dsimp [flipL, dyad]
  --> ⊢ ((-1) ^ rowSign g x * (-1) ^ rowSign g y * if gBar g d = gBar g c then basis g s (gBar g c) (flipRow g x) i * basis g t (gBar g c) (flipRow g y) j else 0) = … * if d = gBar g (gBar g c) then basis g s (gBar g (gBar g c)) x i * basis g t (gBar g (gBar g c)) y j else 0
  simp only [h.bar_inj, h.bar_bar, h.basis_bar, h'.basis_bar, h.odd_bar, pow_add]
  --> ⊢ (… * if d = c then (-1) ^ rowSign g x * (-1) ^ gOdd g s c i * basis g s c x i * ((-1) ^ rowSign g y * (-1) ^ gOdd g t c j * basis g t c y j) else 0) = (-1) ^ gOdd g s c i * (-1) ^ gOdd g t c j * if d = c then basis g s c x i * basis g t c y j else 0
  grind only [sign_mul_self (rowSign g x), sign_mul_self (rowSign g y)]

theorem FF_eq (ho : o < 3) (hc : c < nl g) (hr : gBar g c ≤ c) (hs : o = 2 → (s + t) * gSlim g = 0) (hd : d < nl g) :
    FF g s t o c d i j a b = share g o c d * dotL g s t (dyad g s t c i j) ((chanL g s t ^ o) (dyad g s t d a b)) := by
  simp only [FF, F_eq (o := o) (by omega), h.lt, h'.lt, share, gCopies]
  interval_cases o
  --> ho : 0 < 3;  hs : 0 = 2 → (s + t) * gSlim g = 0  ⊢ (long)
  · by_cases e : c = d <;> simp [dyad_dot, e, hc, hd, h.M0_spec, h'.M0_spec, ← sandwich_mul, sandwich, dyad]
  --> ho : 1 < 3;  hs : 1 = 2 → (s + t) * gSlim g = 0  ⊢ (long)
  · obtain e | e := link_cases g c d <;> simp [dyad_dot hc, chan_dyad hd, ↓sandwich_mul, e, grown_zero, h.M1_spec, h'.M1_spec, sandwich]
  --> ho : 2 < 3;  hs : 2 = 2 → (s + t) * gSlim g = 0  ⊢ (long)
  rw [sq, Module.End.mul_apply, ← dot_chan h h', chan_dyad hc, chan_dyad hd, show gKey g c = c from max_eq_left hr]
  simp only [if_true, mul_mul_mul_comm _ (N ..), ← mul_sum]
  --> ⊢ ((if gKey g d = c then √0.5 else 1) * if gKey g d = c then √0.5 else 1) * ∑ i_1 ∈ range (gCommon g c d), N g s (common g c d i_1) c d i a * N g t (common g c d i_1) c d j b = ↑(min (c + 1 - gKey g d) 2) / 2 * ((dotL g s t) fun c_1 x y => grown g s c_1 c x i * grown g t c_1 c y j) fun c x y => grown g s c d x a * grown g t c d y b
  obtain hw | hw := lt_or_ge c (gKey g d)
  --> hw : c < gKey g d
  · simp [gCommon, gWeight, Nat.sub_eq_zero_of_le hw]
  --> hw : gKey g d ≤ c
  refine congrArg₂ _ ?_ ((sum_common hc (mul_ne_zero (by rw [gOrbit]; omega) (by omega)) fun e => N g s e c d i a * N g t e c d j b).trans
    (sum_congr rfl fun e _ => .trans ?_ (sandwich_mul ..).symm))
  --> ⊢ ((if gKey g d = c then √0.5 else 1) * if gKey g d = c then √0.5 else 1) = ↑(min (c + 1 - gKey g d) 2) / 2
  · split
    --> h✝ : gKey g d = c  ⊢ √0.5 * √0.5 = ↑(min (c + 1 - gKey g d) 2) / 2
    · norm_num [‹_ = c›, -Real.sqrt_div, -Real.sqrt_div']
    --> h✝ : ¬gKey g d = c  ⊢ 1 * 1 = ↑(min (c + 1 - gKey g d) 2) / 2
    · rw [min_eq_right (by omega)]; /-> ⊢ 1 * 1 = ↑2 / 2 -/ simp
  --> e : ℕ;  x✝ : e ∈ range (nl g)
  --> ⊢ (if gLink g e c = 1 ∧ gLink g e d = 1 then N g s e c d i a * N g t e c d j b else 0) = (∑ x ∈ rowSet g s e, grown g s e c x i * grown g s e d x a) * ∑ y ∈ rowSet g t e, grown g t e c y j * grown g t e d y b
  replace hs := add_eq_zero.1 ((add_mul ..).symm.trans (hs rfl))
  --> hs : s * gSlim g = 0 ∧ t * gSlim g = 0
  obtain h1 | h1 := link_cases g e c <;> obtain h2 | h2 := link_cases g e d <;> simp [h1, h2, grown_zero, h.N_eq hs.1, h'.N_eq hs.2]

end
end HC.Small

end

section -- LowerH.SmallGram



/-! The trial vectors of a small job, and the meaning of `G` and `res`. -/

namespace HC.Small
open Finset Numerics S.gJob
noncomputable section
attribute [-instance] top_nonempty bot_nonempty supSet_to_nonempty infSet_to_nonempty Zero.instNonempty One.instNonempty Nontrivial.to_nonempty -- slow to fail

variable {g s t c d a b i j k l o z : ℕ}

def outer (g k z d a b : ℕ) : ℝ := ∑ r ∈ range (gRank g k z d), S.gY g k z d r a * S.gY g k ((z + gSector g k % 2) % 2) d r b

def coord (g k d a b : ℕ) : ℝ := outer g k 0 d a b - if gLine g k = 1 then 0 else outer g k 1 d a b

def piece (g s t k d : ℕ) : Vect := ∑ a ∈ range (gDim g 1 s d), ∑ b ∈ range (gDim g 1 t d), coord g k d a b • dyad g s t d a b

def trial (g s t k : ℕ) : Vect := ∑ d ∈ range (nl g), piece g s t k d

def OnLine (g s t k : ℕ) : Prop := gLine g k = s + t ∧ t ≤ s ∧ s < 2

def twice (g k a b : ℕ) : ℕ := if gLine g k = 1 then 1 else min (a + 1 - b) 2

def entry (g k x a b : ℕ) : ℝ := value.v g k x (if gLine g k = 1 then 3 else gSector g k % 2) 0 a b

theorem start_succ (g p) : gStart g (p + 1) = gStart g p + gK g p := by simp only [gStart, sum_range_succ, add_assoc]

theorem sector_cases (g k) : gSector g k < 4 ∧ (gLine g k = 3 → gSector g k = 0) ∧ (gLine g k = 1 → gSector g k % 2 = 1) := by
  dsimp only [gSector]; /-> ⊢ (if gLine g k = 3 then 0 else if gLine g k = 1 then gType (gFirst g + k) % 4 / 2 * 2 + 1 else gType (gFirst g + k) % 4) < 4 ∧ (gLine g k = 3 → (if gLine g k = 3 then 0 else if gLine g k = 1 then gType (gFirst g + k) % 4 / 2 * 2 + 1 else gType (gFirst g + k) % 4) = 0) ∧ (gLine g k = 1 → (if gLine g k = 3 then 0 else if gLine g k = 1 then gType (gFirst g + k) % 4 / 2 * 2 + 1 else gType (gFirst g + k) % 4) % 2 = 1) -/ split_ifs <;> omega

theorem rank_odd (hz : z < 2) : gTag g k ((z + gSector g k % 2) % 2) = gTag g k z ∧ gRank g k ((z + gSector g k % 2) % 2) = gRank g k z := by
  obtain e | e := (gSector g k).mod_two_eq_zero_or_one
  --> e : gSector g k % 2 = 0
  · simp only [e, add_zero, Nat.mod_eq_of_lt hz, and_self]
  --> e : gSector g k % 2 = 1
  have : gLine g k ≠ 3 ∧ gTwin g k 0 - 1 = 0 ∧ gTwin g k 1 - 1 = 0 := by have := sector_cases g k; unfold gTwin; /-> this : gSector g k < 4 ∧ (gLine g k = 3 → gSector g k = 0) ∧ (gLine g k = 1 → gSector g k % 2 = 1)  ⊢ gLine g k ≠ 3 ∧ (if gLine g k = 1 then 0 else (0 + gSector g k / 2) % 2) - 1 = 0 ∧ (if gLine g k = 1 then 1 else (1 + gSector g k / 2) % 2) - 1 = 0 -/ split <;> omega
  interval_cases z <;> simp [funext_iff, gRank, gTag, e, this]

theorem Side.gY_bar (h : Side g s) (hz : z < 2) (h3 : z * gLine g k ≠ 3) : gRank g k z (gBar g c) = gRank g k (gTwin g k z) c ∧
    ∀ r a, S.gY g k z (gBar g c) r a = (-1) ^ (gOdd g (gSide g k z) c a + if z * gLine g k = 1 then gSector g k / 2 else 0) *
      (-1) ^ gTag g k (gTwin g k z) c (r + 1) * S.gY g k (gTwin g k z) c r a := by
  have : gTwin g k z = z ∨ gSide g k 0 = gSide g k 1 ∧ gLine g k ≠ 1 ∧ gLine g k ≠ 3 ∧ gTwin g k 0 = 1 ∧ gTwin g k 1 = 0 := by
    have := sector_cases g k
    --> this : gSector g k < 4 ∧ (gLine g k = 3 → gSector g k = 0) ∧ (gLine g k = 1 → gSector g k % 2 = 1)
    have : gLine g k = 3 ∨ gLine g k = 1 ∨ gSide g k 0 = gSide g k 1 := by unfold gLine gSide; /-> ⊢ (if k = 0 ∨ gStart g 3 ≤ k then 3 else (if k < gStart g (0 + 1) then 0 else 1) + if k < gStart g (1 + 1) then 0 else 1) = 3 ∨ (if k = 0 ∨ gStart g 3 ≤ k then 3 else (if k < gStart g (0 + 1) then 0 else 1) + if k < gStart g (1 + 1) then 0 else 1) = 1 ∨ (if k < gStart g (0 + 1) then 0 else 1) = if k < gStart g (1 + 1) then 0 else 1 -/ split_ifs <;> decide
    unfold gTwin; /-> ⊢ (if gLine g k = 1 then z else (z + gSector g k / 2) % 2) = z ∨ gSide g k 0 = gSide g k 1 ∧ gLine g k ≠ 1 ∧ gLine g k ≠ 3 ∧ (if gLine g k = 1 then 0 else (0 + gSector g k / 2) % 2) = 1 ∧ (if gLine g k = 1 then 1 else (1 + gSector g k / 2) % 2) = 0 -/ split <;> omega
  replace : gTwin g k (gTwin g k z) = z ∧ gSide g k (gTwin g k z) = gSide g k z ∧
      gTwin g k z * gLine g k ≠ 3 ∧ (gTwin g k z * gLine g k = 1 ↔ z * gLine g k = 1) := by
    obtain e | e := this <;> [simp [e, h3]; (interval_cases z <;> simp [e])]
  have e (r) : gTag g k z (gBar g c) r = gTag g k (gTwin g k z) c r := by simp only [gTag, this, h.bar_bar, max_comm]
  simp only [gRank, S.gY, S.gY.s, gSize, e, this, h3, if_false, h.bar_bar, h.key_bar, h.dim_bar, h.odd_bar, ← pow_add, mul_ite, mul_zero]
  exact ⟨trivial, fun _ _ => by rw [add_signed, add_right_comm (gOdd ..)]⟩

theorem Side.outer_bar (h : Side g s) (hz : z < 2) (hk : gLine g k ≠ 3) : outer g k z (gBar g d) a b =
    let ε z a : ℝ := (-1) ^ (gOdd g (gSide g k z) d a + if z * gLine g k = 1 then gSector g k / 2 else 0)
    ε z a * ε ((z + gSector g k % 2) % 2) b * outer g k (gTwin g k z) d a b := by
  have e (z) (hz : z < 2) := h.gY_bar (c := d) (k := k) hz (by interval_cases z <;> omega)
  --> e : ∀ z < 2, gRank g k z (gBar g d) = gRank g k (gTwin g k z) d ∧ ∀ (r a : ℕ), S.gY g k z (gBar g d) r a = (-1) ^ (gOdd g (gSide g k z) d a + if z * gLine g k = 1 then gSector g k / 2 else 0) * (-1) ^ gTag g k (gTwin g k z) d (r + 1) * S.gY g k (gTwin g k z) d r a
  have : gTwin g k z < 2 ∧ gTwin g k ((z + gSector g k % 2) % 2) = (gTwin g k z + gSector g k % 2) % 2 := by unfold gTwin; /-> ⊢ (if gLine g k = 1 then z else (z + gSector g k / 2) % 2) < 2 ∧ (if gLine g k = 1 then (z + gSector g k % 2) % 2 else ((z + gSector g k % 2) % 2 + gSector g k / 2) % 2) = ((if gLine g k = 1 then z else (z + gSector g k / 2) % 2) + gSector g k % 2) % 2 -/ split <;> omega
  simp only [outer, e z hz, e _ (Nat.mod_lt _ two_pos), this, rank_odd this.1, sum_signs]

theorem Side.sum_orbit (h : Side g s) {f : ℕ → ℝ} (hf : ∀ c, f (gBar g c) = f c) : ∑ c ∈ range (nl g), gOrbit g c * f c = ∑ c ∈ range (nl g), f c :=
  sum_halves (gBar g) fun c hc => by simp [h.bar_lt, h.bar_bar, mem_range.1 hc, hf, gOrbit]; omega

theorem Side.sum_reps (h : Side g s) {f f' : ℕ → ℝ} (hf : ∀ c, f (gBar g c) = f c) (e : ∀ c < nl g, gBar g c ≤ c → f' c = f c) :
    ∑ c ∈ range (nl g), (if gOrbit g c = 0 then 0 else gOrbit g c * f' c) = ∑ c ∈ range (nl g), f c := by
  refine .trans (sum_congr rfl fun c hc => ?_) (h.sum_orbit hf)
  --> c : ℕ;  hc : c ∈ range (nl g)
  --> ⊢ (if gOrbit g c = 0 then 0 else ↑(gOrbit g c) * f' c) = ↑(gOrbit g c) * f c
  split_ifs with h0 <;> [simp [h0]; rw [e c (mem_range.1 hc) (by rw [gOrbit] at h0; /-> h0 : ¬min (c + 1 - gBar g c) 2 = 0  ⊢ gBar g c ≤ c -/ omega)]]

theorem sum_tri {f : ℕ → ℕ → ℝ} (h : ∀ a b, f a b = f b a) (n) :
    ∑ a ∈ range n, ∑ b ∈ range n, (min (a + 1 - b) 2 : ℕ) * f a b = ∑ a ∈ range n, ∑ b ∈ range n, f a b := by
  simp only [← sum_product']; /-> ⊢ ∑ x ∈ range n ×ˢ range n, ↑(min (x.1 + 1 - x.2) 2) * f x.1 x.2 = ∑ x ∈ range n ×ˢ range n, f x.1 x.2 -/ exact sum_halves Prod.swap fun x hx => ⟨by simpa [and_comm] using hx, rfl, by dsimp; omega, h ..⟩

theorem rep_eq (h : gBar g c ≤ c) : gRep g c = 1 := by rw [gRep, gOrbit]; /-> ⊢ min (min (c + 1 - gBar g c) 2) 1 = 1 -/ omega

theorem Side.rep_bar (h : Side g s) (e : gRep g c ≠ 1) : gRep g (gBar g c) = 1 := rep_eq ((h.bar_bar c).trans_le (le_of_not_ge (mt rep_eq e)))

namespace OnLine
variable (hk : OnLine g s t k)
include hk

theorem spec : gSide g k 0 = s ∧ gSide g k 1 = t ∧ k < last g ∧ 0 < k ∧ gLine g k < 3 ∧ gLine g k ≠ 3 ∧ gLine g k / 3 = 0 := by
  have := start_succ g 1
  --> this : gStart g (1 + 1) = gStart g 1 + gK g 1
  unfold OnLine gLine gSide at hk; unfold gLine gSide last; /-> hk : (if k = 0 ∨ gStart g 3 ≤ k then 3 else (if k < gStart g (0 + 1) then 0 else 1) + if k < gStart g (1 + 1) then 0 else 1) = s + t ∧ t ≤ s ∧ s < 2  ⊢ (long) -/ split_ifs at hk ⊢ <;> grind only

theorem cases : gLine g k = 1 ∧ gSector g k % 2 = 1 ∧ s ≠ t ∨ gLine g k ≠ 1 ∧ s = t := by have := sector_cases g k; cases hk; /-> this : gSector g k < 4 ∧ (gLine g k = 3 → gSector g k = 0) ∧ (gLine g k = 1 → gSector g k % 2 = 1);  left✝ : gLine g k = s + t;  right✝ : t ≤ s ∧ s < 2 -/ omega

theorem coord_swap (e : s = t) : coord g k d b a = (-1) ^ gSector g k * coord g k d a b := by
  have h1 := hk.cases.resolve_left (·.2.2 e)
  --> h1 : gLine g k ≠ 1 ∧ s = t
  have := (@rank_odd g k 0 two_pos).2
  --> this : gRank g k ((0 + gSector g k % 2) % 2) = gRank g k 0
  obtain e | e := (gSector g k).mod_two_eq_zero_or_one <;> rw [e] at this <;> rw [neg_one_pow_eq_pow_mod_two] <;>
    simp [coord, outer, h1, e, mul_comm (S.gY _ _ _ _ _ b)]
  --> this : gRank g k ((0 + 1) % 2) = gRank g k 0;  e : gSector g k % 2 = 1
  --> ⊢ ∑ x ∈ range (gRank g k 0 d), S.gY g k 1 d x a * S.gY g k 0 d x b - ∑ x ∈ range (gRank g k 1 d), S.gY g k 0 d x a * S.gY g k 1 d x b = ∑ x ∈ range (gRank g k 1 d), S.gY g k 1 d x a * S.gY g k 0 d x b - ∑ x ∈ range (gRank g k 0 d), S.gY g k 0 d x a * S.gY g k 1 d x b
  rw [this]

theorem coord_bar (h : Side g s) : coord g k (gBar g d) a b = (-1) ^ (gSector g k / 2) * (coord g k d a b * (-1) ^ (gOdd g s d a + gOdd g t d b)) := by
  obtain e | ⟨e, rfl⟩ := hk.cases
  --> e : gLine g k = 1 ∧ gSector g k % 2 = 1 ∧ s ≠ t
  · simp [coord, h.outer_bar, hk.spec, e, gTwin]; /-> ⊢ (-1) ^ gOdd g s d a * (-1) ^ (gOdd g t d b + gSector g k / 2) * outer g k 0 d a b = (-1) ^ (gSector g k / 2) * (outer g k 0 d a b * …) -/ ring
  --> e : gLine g k ≠ 1;  hk : OnLine g s s k
  --> ⊢ coord g k (gBar g d) a b = (-1) ^ (gSector g k / 2) * (coord g k d a b * (-1) ^ (gOdd g s d a + gOdd g s d b))
  have := (sector_cases g k).1
  --> this : gSector g k < 4
  interval_cases e' : gSector g k <;> simp [coord, h.outer_bar, hk.spec, e, e', gTwin] <;> ring

theorem coord_size (h : coord g k c a b ≠ 0) : a < gSize g k s c ∧ b < gSize g k t c := by
  contrapose h
  --> h : ¬(a < gSize g k s c ∧ b < gSize g k t c)  ⊢ coord g k c a b = 0
  obtain h1 | h1 := not_and_or.1 h <;> obtain e | ⟨e, rfl⟩ := hk.cases <;> obtain e' | e' := (gSector g k).mod_two_eq_zero_or_one <;>
    simp [coord, outer, S.gY, S.gY.s, hk.spec, not_lt.1 h1, e, e']

theorem entry_eq (h : S.gJob g) (hc : c < nl g) (ho : o < 4) (hl : gLive g k o c ≠ 0) :
    entry g k (4 * c + o) i j = ∑ d ∈ range (nl g), ∑ a ∈ range (gDim g 1 s d), ∑ b ∈ range (gDim g 1 t d),
      coord g k d a b * FF g s t (if o = 2 ∧ gHead g k ≠ 1 then 4 else o) c d i j a b := by
  have this (z) (hz : z < 2) : PP g k (4 * c + o) z (gSector g k % 2) i j = let s := gSide g k z; let t := gSide g k ((z + gSector g k % 2) % 2)
      ∑ d ∈ range (nl g), ∑ a ∈ range (gDim g 1 s d), ∑ b ∈ range (gDim g 1 t d),
        outer g k z d a b * FF g s t (if o = 2 ∧ gHead g k ≠ 1 then 4 else o) c d i j a b := by
    have e {z} (hz : z < 2) : (2 * (4 * c + o) + z) / 8 = c ∧ (2 * (4 * c + o) + z) / 2 % 4 = o ∧ (2 * (4 * c + o) + z) % 2 = z := by omega
    refine (PP_eq h hk.spec.2.2.1.le hc ho hz hl (.inr ⟨hk.spec.2.2.2.2.1, (rank_odd hz).2⟩)).trans (sum_congr rfl fun d _ => sum_comm.trans ?_)
    --> d : ℕ;  x✝ : d ∈ range (nl g)
    --> ⊢ ∑ y ∈ range (gRank g k z d), ∑ x ∈ range (gCopies g (kindOf g k (2 * (4 * c + o) + z)) c d), FY g k (2 * (4 * c + o) + z) d x y i * FY g k (2 * (4 * c + o) + (z + gSector g k % 2) % 2) d x y j = ∑ a ∈ range (gDim g 1 (gSide g k z) d), ∑ b ∈ range (gDim g 1 (gSide g k ((z + gSector g k % 2) % 2)) d), outer g k z d a b * FF g (gSide g k z) (gSide g k ((z + gSector g k % 2) % 2)) … c d i j a b
    simp only [FY, FF, outer, kind_eq h hk.spec.2.2.1.le, e hz, e (Nat.mod_lt _ two_pos), hk.spec, if_true, sum_mul_sum, mul_mul_mul_comm _ (F ..)]
    exact sum_comm_cycle.trans (sum_congr rfl fun _ _ => sum_comm_cycle)
  obtain e | ⟨e, rfl⟩ := hk.cases
  --> e : gLine g k = 1 ∧ gSector g k % 2 = 1 ∧ s ≠ t
  · simpa [entry, value.v, coord, e, hk.spec] using this 0 two_pos
  --> e : gLine g k ≠ 1;  hk : OnLine g s s k
  --> ⊢ entry g k (4 * c + o) i j = ∑ d ∈ range (nl g), ∑ a ∈ range (gDim g 1 s d), ∑ b ∈ range (gDim g 1 s d), coord g k d a b * FF g s s … c d i j a b
  have h1 (z : ℕ) : z % 2 ≠ 3 ∧ gSide g k (z % 2) = s := by cases z.mod_two_eq_zero_or_one <;> simp [‹_ % 2 = _›, hk.spec]
  simp only [entry, value.v, coord, e, if_false, h1, this 0 two_pos, this 1 one_lt_two, hk.spec, sub_mul, sum_sub_distrib]

theorem shape_eq (h : S.gJob g) (ho : o < 4) (hz : z < 2) : let x := 2 * (4 * c + o) + z; let s := gSide g k z
    gWidth g k x = (if o = 2 ∧ gHead g k ≠ 1 then gRows g s c else gDim g 1 s c) ∧
    gHeight g k x = if o = 2 ∧ gHead g k ≠ 1 then gRows g s c else gSize g k s c := by
  generalize e : 2 * _ + z = x
  --> x : ℕ;  e : 2 * (4 * c + o) + z = x  ⊢ let x := x; …
  simp only [gWidth, gHeight, ← first.eq_1, ← kindOf.eq_1, kind_eq h hk.spec.2.2.1.le, hk.spec, show x / 8 = c ∧ x / 2 % 4 = o ∧ x % 2 = z by omega]
  split_ifs <;> omega

theorem Y_eq (h : S.gJob g) (ho : o < 4) : let big := o = 2 ∧ gHead g k ≠ 1
    let W s := if big then gRows g s c else gDim g 1 s c; let H s := if big then gRows g s c else gSize g k s c
    Y_len g k (4 * c + o) = W s * W t ∧ ∀ j, Y g k (4 * c + o) 0 0 j = let a := j / W t; let b := j % W t; let n := twice g k a b
      if n ≠ 0 ∧ a < H s ∧ b < H t then (if o = 3 then n else if n = 1 ∧ big then √0.5 else 1 : ℝ) * entry g k (4 * c + o) a b else 0 := by
  have h0 := hk.shape_eq (c := c) h ho two_pos
  --> h0 : have x := 2 * (4 * c + o) + 0; have s := gSide g k 0; (gWidth g k x = if o = 2 ∧ gHead g k ≠ 1 then gRows g s c else gDim g 1 s c) ∧ gHeight g k x = if o = 2 ∧ gHead g k ≠ 1 then gRows g s c else gSize g k s c
  have : (4 * c + o) % 4 = o ∧ ((if gLine g k = 1 then 3 else gSector g k % 2) = 3 ↔ gLine g k = 1) := by split <;> omega
  rw [add_zero] at h0
  --> h0 : have x := 2 * (4 * c + o); …
  simp +decide only [Y_len, Y, Y.n, Y.al, Y.be, Y.odd, Y.twice, shape, S.gJob.value, rootHalf, twice, entry, value.v, this, h0, hk.shape_eq h ho one_lt_two, hk.spec,
    if_true, if_false, add_zero, ite_mul, one_mul, implies_true, and_self]

theorem sum_twice (n : ℕ → ℕ) {f : ℕ → ℕ → ℝ} (hf : s = t → ∀ a b, f a b = f b a) :
    ∑ j ∈ range (n s * n t), twice g k (j / n t) (j % n t) * f (j / n t) (j % n t) = ∑ a ∈ range (n s), ∑ b ∈ range (n t), f a b := by
  rw [sum_quot_rem _ _ fun a b => twice g k a b * f a b]
  --> ⊢ ∑ i ∈ range (n s), ∑ j ∈ range (n t), ↑(twice g k i j) * f i j = ∑ a ∈ range (n s), ∑ b ∈ range (n t), f a b
  obtain e | ⟨e, rfl⟩ := hk.cases
  --> e : gLine g k = 1 ∧ gSector g k % 2 = 1 ∧ s ≠ t
  · simp [twice, e]
  --> e : gLine g k ≠ 1;  hk : OnLine g s s k;  hf : s = s → ∀ (a b : ℕ), f a b = f b a
  --> ⊢ ∑ i ∈ range (n s), ∑ j ∈ range (n s), ↑(twice g k i j) * f i j = ∑ a ∈ range (n s), ∑ b ∈ range (n s), f a b
  · simp only [twice, if_neg e, sum_tri (hf rfl)]

theorem swap_piece (e : s = t) (d) : swapL (piece g s t k d) = (-1 : ℝ) ^ gSector g k • piece g s t k d := by
  subst e
  --> hk : OnLine g s s k  ⊢ swapL (piece g s s k d) = (-1) ^ gSector g k • piece g s s k d
  simp only [piece, map_sum, map_smul, swap_dyad, one_smul, smul_sum, smul_smul, ← hk.coord_swap]; /-> ⊢ ∑ x ∈ range (gDim g 1 s d), ∑ x_1 ∈ range (gDim g 1 s d), coord g k d x x_1 • dyad g s s d x_1 x = ∑ x ∈ range (gDim g 1 s d), ∑ x_1 ∈ range (gDim g 1 s d), coord g k d x_1 x • dyad g s s d x x_1 -/ exact sum_comm

theorem swap_trial (e : s = t) : swapL (trial g s t k) = (-1 : ℝ) ^ gSector g k • trial g s t k := by
  simp only [trial, map_sum, hk.swap_piece e, smul_sum]

variable (h : Side g s) (h' : Side g t)
include h h'

theorem flip_piece (d) : flipL g (piece g s t k d) = (-1 : ℝ) ^ (gSector g k / 2) • piece g s t k (gBar g d) := by
  simp only [piece, map_sum, map_smul, flip_dyad h h', smul_sum, smul_smul, hk.coord_bar h, h.dim_bar, ↓← mul_assoc, sign_mul_self, one_mul]

theorem flip_trial : flipL g (trial g s t k) = (-1 : ℝ) ^ (gSector g k / 2) • trial g s t k := by
  rw [trial, map_sum, h.sum_bar]; /-> ⊢ ∑ c ∈ range (nl g), (flipL g) (piece g s t k (gBar g c)) = (-1) ^ (gSector g k / 2) • ∑ d ∈ range (nl g), piece g s t k d -/ simp only [hk.flip_piece h h', h.bar_bar, smul_sum]

theorem entry_dot (ho : o < 3) (hc : c < nl g) (hr : gBar g c ≤ c) (hs : o = 2 → gHead g k = 1 ∧ (s + t) * gSlim g = 0) :
    entry g k (4 * c + o) i j = ∑ d ∈ range (nl g), share g o c d * dotL g s t (dyad g s t c i j) ((chanL g s t ^ o) (piece g s t k d)) := by
  rw [hk.entry_eq h.job hc (by omega) (by rw [gLive, rep_eq hr]; split_ifs <;> omega), if_neg (by omega)]
  --> ⊢ ∑ d ∈ range (nl g), ∑ a ∈ range (gDim g 1 s d), ∑ b ∈ range (gDim g 1 t d), coord g k d a b * FF g s t o c d i j a b = …
  refine sum_congr rfl fun d hd => ?_
  --> d : ℕ;  hd : d ∈ range (nl g)
  --> ⊢ ∑ a ∈ range (gDim g 1 s d), ∑ b ∈ range (gDim g 1 t d), coord g k d a b * FF g s t o c d i j a b = share g o c d * ((dotL g s t) (dyad g s t c i j)) ((chanL g s t ^ o) (piece g s t k d))
  simp only [FF_eq h h' ho hc hr (hs · |>.2) (mem_range.1 hd), piece, map_sum, map_smul, mul_sum, smul_eq_mul, mul_left_comm (coord ..)]

theorem YY_eq (hl : OnLine g s t l) (e : gSector g k = gSector g l) (ho : o < 3) (hh : o = 2 → gHead g l = 1 ∧ (s + t) * gSlim g = 0)
    (hs : ∀ c < nl g, gSize g k s c ≤ gSize g l s c ∧ gSize g k t c ≤ gSize g l t c) :
    YY g 3 o k l = ∑ c ∈ range (nl g), ∑ d ∈ range (nl g), share g o c d * dotL g s t (piece g s t k c) ((chanL g s t ^ o) (piece g s t l d)) := by
  refine h.sum_reps (fun c => (h.sum_bar _).trans (sum_congr rfl fun d _ => ?_)) fun c hc hr => ?_
  --> c d : ℕ;  x✝ : d ∈ range (nl g)
  --> ⊢ share g o (gBar g c) (gBar g d) * ((dotL g s t) (piece g s t k (gBar g c))) ((chanL g s t ^ o) (piece g s t l (gBar g d))) = …
  · simp only [share, h.key_bar, (mirror_flip h h').eq (hk.flip_piece h h' c) (hl.flip_piece h h' d), e, sign_mul_self, one_mul]
  --> c : ℕ;  hc : c < nl g;  hr : gBar g c ≤ c
  --> ⊢ ∑ k_ ∈ range (Y_len g k (4 * c + 3)), Y g k (4 * c + 3) 0 0 k_ * Y g l (4 * c + o) 0 0 k_ = …
  have h1 (i j) := hl.entry_dot (i := i) (j := j) h h' ho hc hr hh
  --> h1 : ∀ (i j : ℕ), entry g l (4 * c + o) i j = ∑ d ∈ range (nl g), share g o c d * ((dotL g s t) (dyad g s t c i j)) ((chanL g s t ^ o) (piece g s t l d))
  have h2 := hk.Y_eq (c := c) h.job (lt_add_one 3)
  --> h2 : let big := 3 = 2 ∧ gHead g k ≠ 1; have W := fun s => if big then gRows g s c else gDim g 1 s c; have H := fun s => if big then gRows g s c else gSize g k s c; Y_len g k (4 * c + 3) = W s * W t ∧ ∀ (j : ℕ), Y g k (4 * c + 3) 0 0 j = have a := j / W t; have b := j % W t; have n := twice g k a b; if n ≠ 0 ∧ a < H s ∧ b < H t then (if 3 = 3 then ↑n else if n = 1 ∧ big then √0.5 else 1) * entry g k (4 * c + 3) a b else 0
  refine .trans (sum_congr (congrArg _ h2.1) fun j _ => ?_) ((hk.sum_twice (gDim g 1 · c) (f := fun a b => coord g k c a b * entry g l (4 * c + o) a b) ?_).trans ?_)
  --> j : ℕ
  --> x✝ : j ∈ range ((fun s => if 3 = 2 ∧ gHead g k ≠ 1 then gRows g s c else gDim g 1 s c) s * (fun s => if 3 = 2 ∧ gHead g k ≠ 1 then gRows g s c else gDim g 1 s c) t)
  --> ⊢ Y g k (4 * c + 3) 0 0 j * Y g l (4 * c + o) 0 0 j = ↑(twice g k (j / gDim g 1 t c) (j % gDim g 1 t c)) * (coord g k c (j / gDim g 1 t c) (j % gDim g 1 t c) * entry g l (4 * c + o) (j / gDim g 1 t c) (j % gDim g 1 t c))
  · simp +decide only [h2.2, (hl.Y_eq h.job (Nat.lt_succ_of_lt ho)).2, ho.ne, show ¬(o = 2 ∧ gHead g l ≠ 1) by omega, false_and, and_false, if_false, if_true]
    generalize j / _ = a, j % _ = b
    --> a b : ℕ
    --> ⊢ ((if twice g k a b ≠ 0 ∧ a < gSize g k s c ∧ b < gSize g k t c then ↑(twice g k a b) * entry g k (4 * c + 3) a b else 0) * if twice g l a b ≠ 0 ∧ a < gSize g l s c ∧ b < gSize g l t c then 1 * entry g l (4 * c + o) a b else 0) = ↑(twice g k a b) * (coord g k c a b * entry g l (4 * c + o) a b)
    have this (ha : a < gSize g k s c) (hb : b < gSize g k t c) : entry g k (4 * c + 3) a b = coord g k c a b := by
      rw [hk.entry_eq h.job hc (lt_add_one 3) (by simp [gLive, rep_eq hr, hk.spec]),
        sum_eq_single_of_mem c (mem_range.2 hc) fun d _ e => by simp [FF, gCopies, e.symm]]
      --> ⊢ ∑ a_1 ∈ range (gDim g 1 s c), ∑ b_1 ∈ range (gDim g 1 t c), coord g k c a_1 b_1 * FF g s t (if 3 = 2 ∧ gHead g k ≠ 1 then 4 else 3) c c a b a_1 b_1 = coord g k c a b
      simp only [gSize, lt_min_iff, hk.spec] at ha hb
      --> ha : a < gRawSize g k s (gKey g c) ∧ a < gDim g (1 + 0) s c
      --> hb : b < gRawSize g k t (gKey g c) ∧ b < gDim g (1 + 0) t c
      simp [FF, ↓F_eq, h.lt, h'.lt, gCopies, ha, hb]
    rw [show twice g l a b = twice g k a b by rw [twice, twice, hk.1, hl.1]]
    --> ⊢ (… * if twice g k a b ≠ 0 ∧ … then 1 * entry g l (4 * c + o) a b else 0) = …
    by_cases e : a < gSize g k s c ∧ b < gSize g k t c
    --> e : a < gSize g k s c ∧ b < gSize g k t c
    · by_cases h0 : twice g k a b = 0 <;> simp [this, e, h0, e.1.trans_le (hs c hc).1, e.2.trans_le (hs c hc).2, mul_assoc]
    --> e : ¬(a < gSize g k s c ∧ b < gSize g k t c)
    · simp only [e, and_false, if_false, of_not_not (mt hk.coord_size e), zero_mul, mul_zero]
  --> ⊢ s = t → ∀ (a b : ℕ), coord g k c a b * entry g l (4 * c + o) a b = coord g k c b a * entry g l (4 * c + o) b a
  · rintro rfl a b
    --> hk : OnLine g s s k;  h' : Side g s;  hl : OnLine g s s l
    --> hh : o = 2 → gHead g l = 1 ∧ (s + s) * gSlim g = 0
    --> hs : ∀ c < nl g, gSize g k s c ≤ gSize g l s c ∧ gSize g k s c ≤ gSize g l s c
    --> h1 : ∀ (i j : ℕ), entry g l (4 * c + o) i j = ∑ d ∈ range (nl g), share g o c d * ((dotL g s s) (dyad g s s c i j)) ((chanL g s s ^ o) (piece g s s l d))
    --> h2 : let big := 3 = 2 ∧ gHead g k ≠ 1; have W := …; have H := …; Y_len g k (4 * c + 3) = W s * W s ∧ ∀ (j : ℕ), Y g k (4 * c + 3) 0 0 j = have a := j / W s; have b := j % W s; have n := twice g k a b; if n ≠ 0 ∧ a < H s ∧ b < H s then … else 0
    --> a b : ℕ
    simp only [h1, @hk.coord_swap _ _ _ c a b _ rfl, mirror_swap.eq (swap_dyad c a b) (hl.swap_piece rfl _), e, mul_sum]
    --> ⊢ ∑ i ∈ range (nl g), coord g k c a b * (share g o c i * ((-1) ^ gSector g l * 1 * ((dotL g s s) (dyad g s s c b a)) ((chanL g s s ^ o) (piece g s s l i)))) = ∑ i ∈ range (nl g), (-1) ^ gSector g l * coord g k c a b * (share g o c i * ((dotL g s s) (dyad g s s c b a)) ((chanL g s s ^ o) (piece g s s l i)))
    congr! 1; /-> a✝ : x✝ ∈ range (nl g)  ⊢ coord g k c a b * (share g o c x✝ * ((-1) ^ gSector g l * 1 * ((dotL g s s) (dyad g s s c b a)) ((chanL g s s ^ o) (piece g s s l x✝)))) = … * (share g o c x✝ * ((dotL g s s) (dyad g s s c b a)) ((chanL g s s ^ o) (piece g s s l x✝))) -/ ring
  --> ⊢ ∑ a ∈ range (gDim g 1 s c), ∑ b ∈ range (gDim g 1 t c), coord g k c a b * entry g l (4 * c + o) a b = …
  · rw [piece]; simp only [h1, LinearMap.map_sum₂, LinearMap.map_smul₂, smul_eq_mul, mul_sum, mul_left_comm (coord ..)]
    --> ⊢ ∑ x ∈ range (gDim g 1 s c), ∑ x_1 ∈ range (gDim g 1 t c), ∑ x_2 ∈ range (nl g), share g o c x_2 * (coord g k c x x_1 * ((dotL g s t) (dyad g s t c x x_1)) ((chanL g s t ^ o) (piece g s t l x_2))) = ∑ x ∈ range (nl g), ∑ x_1 ∈ range (gDim g 1 s c), ∑ i ∈ range (gDim g 1 t c), share g o c x * (coord g k c x_1 i * ((dotL g s t) (dyad g s t c x_1 i)) ((chanL g s t ^ o) (piece g s t l x)))
    exact sum_comm_cycle

theorem gram_eq (hl : OnLine g s t l) (le : l ≤ k) (ho : o < 2) (hs : ∀ c < nl g, gSize g k s c ≤ gSize g l s c ∧ gSize g k t c ≤ gSize g l t c) :
    gram g o k l = dotL g s t (trial g s t k) ((chanL g s t ^ o) (trial g s t l)) := by
  simp only [gram, hl.spec, le, hk.1, hl.1, true_and, and_true]
  --> ⊢ (if gSector g k = gSector g l then YY g 3 o k l else 0) = …
  split_ifs with e
  --> e : gSector g k = gSector g l
  --> ⊢ YY g 3 o k l = ((dotL g s t) (trial g s t k)) ((chanL g s t ^ o) (trial g s t l))
  · rw [hk.YY_eq h h' hl e (by omega) (absurd · ho.ne) hs, trial, LinearMap.map_sum₂]; /-> ⊢ ∑ c ∈ range (nl g), ∑ d ∈ range (nl g), share g o c d * ((dotL g s t) (piece g s t k c)) ((chanL g s t ^ o) (piece g s t l d)) = ∑ i ∈ range (nl g), ((dotL g s t) (piece g s t k i)) ((chanL g s t ^ o) (trial g s t l)) -/ simp [share, trial, ho.ne]
  --> e : ¬gSector g k = gSector g l
  --> ⊢ 0 = ((dotL g s t) (trial g s t k)) ((chanL g s t ^ o) (trial g s t l))
  by_contra h0
  --> h0 : ¬0 = ((dotL g s t) (trial g s t k)) ((chanL g s t ^ o) (trial g s t l))  ⊢ False
  have h1 {m n : ℕ} (h) : (m + n) % 2 = 0 := Nat.even_iff.1 <| (neg_one_pow_eq_one_iff_even (by norm_num)).1 ((pow_add ..).trans ((right_eq_mul₀ (Ne.symm h0)).1 h))
  have := h1 ((mirror_flip h h').eq (hk.flip_trial h h') (hl.flip_trial h h') o)
  --> this : (gSector g l / 2 + gSector g k / 2) % 2 = 0
  have this (e : s = t) : (gSector g l + gSector g k) % 2 = 0 := h1 (by subst e; exact mirror_swap.eq (hk.swap_trial rfl) (hl.swap_trial rfl) o)
  have := sector_cases g k; have := sector_cases g l; cases hk; cases hl; clear h0 h1 hs; /-> this✝ : gSector g k < 4 ∧ (gLine g k = 3 → gSector g k = 0) ∧ (gLine g k = 1 → gSector g k % 2 = 1);  this : gSector g l < 4 ∧ (gLine g l = 3 → gSector g l = 0) ∧ (gLine g l = 1 → gSector g l % 2 = 1);  left✝¹ : gLine g k = s + t;  right✝¹ : t ≤ s ∧ s < 2;  left✝ : gLine g l = s + t;  right✝ : t ≤ s ∧ s < 2 -/ lia

theorem square_eq (hh : gHead g k ≠ 0) (hs : (s + t) * gSlim g = 0) :
    2 * YY g (if gHead g k = 1 then 3 else 2) 2 k k = dotL g s t (chanL g s t (trial g s t k)) (chanL g s t (trial g s t k)) := by
  split_ifs with e
  --> e : gHead g k = 1
  --> ⊢ 2 * YY g 3 2 k k = ((dotL g s t) ((chanL g s t) (trial g s t k))) ((chanL g s t) (trial g s t k))
  · rw [hk.YY_eq h h' hk rfl (lt_add_one 2) (fun _ => ⟨e, hs⟩) (by simp), trial, map_sum, LinearMap.map_sum₂]
    --> ⊢ 2 * ∑ c ∈ range (nl g), ∑ d ∈ range (nl g), share g 2 c d * ((dotL g s t) (piece g s t k c)) ((chanL g s t ^ 2) (piece g s t k d)) = ∑ i ∈ range (nl g), ((dotL g s t) ((chanL g s t) (piece g s t k i))) (∑ x ∈ range (nl g), (chanL g s t) (piece g s t k x))
    simp only [share, if_true, sq, Module.End.mul_apply, ← dot_chan h h' (piece g s t k _), map_sum, ← sum_product', mul_sum, ← mul_assoc, mul_div_cancel₀ _ (two_ne_zero' ℝ)]
    --> ⊢ ∑ x ∈ range (nl g) ×ˢ range (nl g), ↑(min (gKey g x.1 + 1 - gKey g x.2) 2) * ((dotL g s t) ((chanL g s t) (piece g s t k x.1))) ((chanL g s t) (piece g s t k x.2)) = ∑ x ∈ range (nl g) ×ˢ range (nl g), ((dotL g s t) ((chanL g s t) (piece g s t k x.1))) ((chanL g s t) (piece g s t k x.2))
    exact sum_halves Prod.swap fun x hx => ⟨by simpa [and_comm] using hx, rfl, by dsimp; omega, dotL_comm ..⟩
  --> e : ¬gHead g k = 1
  --> ⊢ 2 * YY g 2 2 k k = ((dotL g s t) ((chanL g s t) (trial g s t k))) ((chanL g s t) (trial g s t k))
  generalize hu : chanL g s t _ = u
  --> u : Vect;  hu : (chanL g s t) (trial g s t k) = u  ⊢ 2 * YY g 2 2 k k = ((dotL g s t) u) u
  have h1 : flipL g u = (-1 : ℝ) ^ (gSector g k / 2) • u := by rw [← hu, (mirror_flip h h').chan, hk.flip_trial h h', map_smul]
  rw [mul_comm, ← eq_div_iff two_ne_zero, dotL_eq, sum_div]
  --> ⊢ YY g 2 2 k k = ∑ i ∈ range (nl g), (∑ x ∈ rowSet g s i, ∑ y ∈ rowSet g t i, u i x y * u i x y) / 2
  refine h.sum_reps (fun c => ?_) fun c hc hr => ?_
  --> c : ℕ
  --> ⊢ (∑ x ∈ rowSet g s (gBar g c), ∑ y ∈ rowSet g t (gBar g c), u (gBar g c) x y * u (gBar g c) x y) / 2 = (∑ x ∈ rowSet g s c, ∑ y ∈ rowSet g t c, u c x y * u c x y) / 2
  · simp only [h.sum_flip, h'.sum_flip]; congr! 3 with x _ y
    --> x : Row1;  a✝¹ : x ∈ rowSet g s c;  y : Row1;  a✝ : y ∈ rowSet g t c
    --> ⊢ u (gBar g c) (flipRow g x) (flipRow g y) * u (gBar g c) (flipRow g x) (flipRow g y) = u c x y * u c x y
    exact abs_eq_iff_mul_self_eq.1 (by simpa [flipL] using congrArg (|· c x y|) h1)
  --> c : ℕ;  hc : c < nl g;  hr : gBar g c ≤ c
  --> ⊢ ∑ k_ ∈ range (Y_len g k (4 * c + 2)), Y g k (4 * c + 2) 0 0 k_ * Y g k (4 * c + 2) 0 0 k_ = (∑ x ∈ rowSet g s c, ∑ y ∈ rowSet g t c, u c x y * u c x y) / 2
  have h2 := hk.Y_eq (c := c) (o := 2) h.job (by decide)
  --> h2 : let big := 2 = 2 ∧ gHead g k ≠ 1; have W := fun s => if big then gRows g s c else gDim g 1 s c; have H := fun s => if big then gRows g s c else gSize g k s c; Y_len g k (4 * c + 2) = W s * W t ∧ ∀ (j : ℕ), Y g k (4 * c + 2) 0 0 j = have a := j / W t; have b := j % W t; have n := twice g k a b; if n ≠ 0 ∧ a < H s ∧ b < H t then (if 2 = 3 then ↑n else if n = 1 ∧ big then √0.5 else 1) * entry g k (4 * c + 2) a b else 0
  simp +decide only [ne_eq, e, if_true, if_false, not_false_eq_true, and_true] at h2
  --> h2 : Y_len g k (4 * c + 2) = gRows g s c * gRows g t c ∧ ∀ (j : ℕ), Y g k (4 * c + 2) 0 0 j = if ¬twice g k (j / gRows g t c) (j % gRows g t c) = 0 ∧ j / gRows g t c < gRows g s c ∧ j % gRows g t c < gRows g t c then (if twice g k (j / gRows g t c) (j % gRows g t c) = 1 then √0.5 else 1) * entry g k (4 * c + 2) (j / gRows g t c) (j % gRows g t c) else 0
  replace hs := add_eq_zero.1 ((add_mul ..).symm.trans hs)
  --> hs : s * gSlim g = 0 ∧ t * gSlim g = 0
  simp only [h.sum_row hs.1, h'.sum_row hs.2, h2]
  rw [← hk.sum_twice (gRows g · c), sum_div]
  swap
  --> ⊢ s = t → ∀ (a b : ℕ), u c (rowAt g s c a) (rowAt g t c b) * u c (rowAt g s c a) (rowAt g t c b) = u c (rowAt g s c b) (rowAt g t c a) * u c (rowAt g s c b) (rowAt g t c a)
  · rintro rfl a b
    --> hk : OnLine g s s k;  h' : Side g s;  hu : (chanL g s s) (trial g s s k) = u
    --> h2 : Y_len g k (4 * c + 2) = gRows g s c * gRows g s c ∧ ∀ (j : ℕ), Y g k (4 * c + 2) 0 0 j = if ¬twice g k (j / gRows g s c) (j % gRows g s c) = 0 ∧ j / gRows g s c < gRows g s c ∧ j % gRows g s c < gRows g s c then (if twice g k (j / gRows g s c) (j % gRows g s c) = 1 then √0.5 else 1) * entry g k (4 * c + 2) (j / gRows g s c) (j % gRows g s c) else 0
    --> hs : s * gSlim g = 0 ∧ s * gSlim g = 0;  a b : ℕ
    --> ⊢ u c (rowAt g s c a) (rowAt g s c b) * u c (rowAt g s c a) (rowAt g s c b) = u c (rowAt g s c b) (rowAt g s c a) * u c (rowAt g s c b) (rowAt g s c a)
    have : swapL u = (-1 : ℝ) ^ gSector g k • u := by rw [← hu, mirror_swap.chan, hk.swap_trial rfl, map_smul]
    exact abs_eq_iff_mul_self_eq.1 (by simpa [swapL] using congrArg (|· c (rowAt g s c b) (rowAt g s c a)|) this)
  refine sum_congr rfl fun j hj => ?_
  --> j : ℕ;  hj : j ∈ range (gRows g s c * gRows g t c)  ⊢ (long)
  rw [mem_range] at hj
  --> hj : j < gRows g s c * gRows g t c  ⊢ (long)
  have ha := (Nat.div_lt_iff_lt_mul (Nat.pos_of_lt_mul_left hj)).2 hj
  --> ha : j / gRows g t c < gRows g s c  ⊢ (long)
  have hb := j.mod_lt (Nat.pos_of_lt_mul_left hj)
  --> hb : j % gRows g t c < gRows g t c  ⊢ (long)
  generalize j / _ = a, j % _ = b at ha hb
  --> a b : ℕ;  ha : a < gRows g s c;  hb : b < gRows g t c
  --> ⊢ ((if ¬twice g k a b = 0 ∧ a < gRows g s c ∧ b < gRows g t c then (if twice g k a b = 1 then √0.5 else 1) * entry g k (4 * c + 2) a b else 0) * if ¬twice g k a b = 0 ∧ a < gRows g s c ∧ b < gRows g t c then (if twice g k a b = 1 then √0.5 else 1) * entry g k (4 * c + 2) a b else 0) = ↑(twice g k a b) * (u c (rowAt g s c a) (rowAt g t c b) * u c (rowAt g s c a) (rowAt g t c b)) / 2
  rw [(?_ : entry .. = u c (rowAt g s c a) (rowAt g t c b))]
  --> ⊢ ((if … then … * u c (rowAt g s c a) (rowAt g t c b) else 0) * if … then … * u c (rowAt g s c a) (rowAt g t c b) else 0) = …
  · have : twice g k a b < 3 := by rw [twice]; /-> ⊢ (if gLine g k = 1 then 1 else min (a + 1 - b) 2) < 3 -/ split <;> omega
    interval_cases twice g k a b <;> simp [ha, hb]
    --> this : 1 < 3
    --> ⊢ √0.5 * u c (rowAt g s c a) (rowAt g t c b) * (√0.5 * u c (rowAt g s c a) (rowAt g t c b)) = u c (rowAt g s c a) (rowAt g t c b) * u c (rowAt g s c a) (rowAt g t c b) / 2
    grind only [Real.mul_self_sqrt (show 0 ≤ 0.5 by norm_num)]
  --> ⊢ entry g k (4 * c + 2) a b = u c (rowAt g s c a) (rowAt g t c b)
  simp only [hk.entry_eq (o := 2) h.job hc (by decide) (by simp [gLive, rep_eq hr, hh]), ← hu, trial, piece, map_sum, map_smul, Finset.sum_apply]
  --> ⊢ ∑ x ∈ range (nl g), ∑ x_1 ∈ range (gDim g 1 s x), ∑ x_2 ∈ range (gDim g 1 t x), coord g k x x_1 x_2 * FF g s t (if True ∧ gHead g k ≠ 1 then 4 else 2) c x a b x_1 x_2 = ∑ x ∈ range (nl g), ∑ x_1 ∈ range (gDim g 1 s x), ∑ c_1 ∈ range (gDim g 1 t x), (coord g k x x_1 c_1 • (chanL g s t) (dyad g s t x x_1 c_1)) c (rowAt g s c a) (rowAt g t c b)
  congr! 3 with d hd
  --> d : ℕ;  hd : d ∈ range (nl g);  a✝¹ : x✝¹ ∈ range (gDim g 1 s d);  a✝ : x✝ ∈ range (gDim g 1 t d)
  --> ⊢ coord g k d x✝¹ x✝ * FF g s t … c d a b x✝¹ x✝ = (coord g k d x✝¹ x✝ • (chanL g s t) (dyad g s t d x✝¹ x✝)) c (rowAt g s c a) (rowAt g t c b)
  obtain h3 | h3 := link_cases g c d <;>
    simp [e, FF, ↓F_eq, h.lt, h'.lt, gCopies, h3, chan_dyad (mem_range.1 hd), grown_zero, h.M1_spec, h'.M1_spec, hs, ha, hb]

end OnLine

theorem onLine {p} (hp : p < 3) (hk : k < gK g p) : OnLine g ((p + 1) / 2) (p / 2) (gStart g p + k) := by
  simp only [OnLine, gLine, gSide]
  --> ⊢ (if gStart g p + k = 0 ∨ gStart g 3 ≤ gStart g p + k then 3 else (if gStart g p + k < gStart g (0 + 1) then 0 else 1) + if gStart g p + k < gStart g (1 + 1) then 0 else 1) = (p + 1) / 2 + p / 2 ∧ p / 2 ≤ (p + 1) / 2 ∧ (p + 1) / 2 < 2
  have : gStart g 0 = 1 := rfl
  have := start_succ g 0; have := start_succ g 1; have := start_succ g 2
  --> this✝¹ : gStart g (0 + 1) = gStart g 0 + gK g 0;  this✝ : gStart g (1 + 1) = gStart g 1 + gK g 1
  --> this : gStart g (2 + 1) = gStart g 2 + gK g 2
  interval_cases p <;> grind only

abbrev lineDot (g p : ℕ) := dotL g ((p + 1) / 2) (p / 2)
abbrev lineChan (g p : ℕ) := chanL g ((p + 1) / 2) (p / 2)
abbrev lineVec (g p k : ℕ) := trial g ((p + 1) / 2) (p / 2) (gStart g p + k)

variable (he : S.eAll) (hj : S.gJob g) {x : ℕ} (h : line g x)
include he hj h

theorem line_sides : Side g ((dKind x + 1) / 2) ∧ Side g (dKind x / 2) ∧ dKind x < 3 := by
  obtain ⟨-, -, hd, (hp : dKind x < 3), (hr : gRing g = 0 ∨ dKind x = 2), -⟩ := h.1
  --> hd : dense g = 0;  hp : dKind x < 3;  hr : gRing g = 0 ∨ dKind x = 2
  exact ⟨⟨he, hj, hd, by omega⟩, ⟨he, hj, hd, by omega⟩, hp⟩

theorem line_op : ∃ (ι : Type) (_ : Fintype ι) (T : Module.End ℝ (EuclideanSpace ℝ ι)) (e : Vect → EuclideanSpace ℝ ι), IsOp (dz x) T ∧ e.Surjective ∧
    (∀ u, T (e u) = e (lineChan g (dKind x) u)) ∧ ∀ u w, inner ℝ (e u) (e w) = lineDot g (dKind x) u w := by
  obtain ⟨h1, h2, hp⟩ := line_sides he hj h
  --> h1 : Side g ((dKind x + 1) / 2);  h2 : Side g (dKind x / 2);  hp : dKind x < 3
  obtain ⟨ι, _, T, e, h3, h4⟩ := chan_op h1 h2
  --> ι : Type;  w✝ : Fintype ι;  T : Module.End ℝ (EuclideanSpace ℝ ι);  e : Vect → EuclideanSpace ℝ ι
  --> h3 : IsOp (tr (bchan (lblocks (nl g) (rowSet g ((dKind x + 1) / 2)) (mat g ((dKind x + 1) / 2))) (lblocks (nl g) (rowSet g (dKind x / 2)) (mat g (dKind x / 2))))) T
  --> h4 : Function.Surjective e ∧ (∀ (u : Vect), T (e u) = e ((chanL g ((dKind x + 1) / 2) (dKind x / 2)) u)) ∧ ∀ (u w : Vect), inner ℝ (e u) (e w) = ((dotL g ((dKind x + 1) / 2) (dKind x / 2)) u) w
  refine ⟨ι, _, T, e, (congrArg (IsOp · T) ?_).mp h3, h4⟩
  --> ⊢ tr (bchan (lblocks (nl g) (rowSet g ((dKind x + 1) / 2)) (mat g ((dKind x + 1) / 2))) (lblocks (nl g) (rowSet g (dKind x / 2)) (mat g (dKind x / 2)))) = dz x
  obtain ⟨(e1 : _ = gSrc g), (e2 : _ = gRing g), -, -, (e : gRing g = 0 ∨ dKind x = 2), -⟩ := h.1
  --> h4 : Function.Surjective e✝ ∧ (∀ (u : Vect), T (e✝ u) = e✝ …) ∧ ∀ (u w : Vect), inner ℝ (e✝ u) (e✝ w) = …
  --> e1 : dEnv x = gSrc g;  e2 : dRing x = gRing g;  e : gRing g = 0 ∨ dKind x = 2
  rw [dz, e1, e2]
  --> ⊢ … = if gRing g = 0 then (env (gSrc g)).strip (dKind x) else fun c => pmom (gSrc g) (gRing g) c 0
  obtain ⟨hr, e⟩ | e : gRing g = 0 ∧ (dKind x = 0 ∨ dKind x = 1) ∨ dKind x = 2 := by omega
  · have hv := h1.valid hr
    --> hv : S.eValid (gSrc g)
    have := h1.stores hr
    --> this : Stores (rowSet g 0) (mat g 0) (finCongr ⋯) Sigma.fst (env (gSrc g)).blocks.big
    obtain e | e := e <;> rw [if_pos hr, e]
    --> e : dKind x = 0
    --> ⊢ tr (bchan (lblocks (nl g) (rowSet g ((0 + 1) / 2)) (mat g ((0 + 1) / 2))) (lblocks (nl g) (rowSet g (0 / 2)) (mat g (0 / 2)))) = (env (gSrc g)).strip 0
    · rw [Env.strip_zero]; /-> ⊢ … = (env (gSrc g)).y0 -/ exact funext fun a => (this.tr_eq this a).trans (Blocks.mps_dot ..)
    --> e : dKind x = 1
    --> ⊢ tr (bchan (lblocks (nl g) (rowSet g ((1 + 1) / 2)) (mat g ((1 + 1) / 2))) (lblocks (nl g) (rowSet g (1 / 2)) (mat g (1 / 2)))) = (env (gSrc g)).strip 1
    · rw [Env.strip_one]; /-> ⊢ … = (env (gSrc g)).y1 -/ exact funext fun a => ((stores1 hr hv).tr_eq this a).trans (Blocks.mps_dot ..)
  · rw [e]; /-> ⊢ tr (bchan (lblocks (nl g) (rowSet g ((2 + 1) / 2)) (mat g ((2 + 1) / 2))) (lblocks (nl g) (rowSet g (2 / 2)) (mat g (2 / 2)))) = if gRing g = 0 then (env (gSrc g)).strip 2 else … -/ exact (side1_spec he hj).2.trans (ite_congr rfl (fun hr => (env_valid (h1.valid hr)).strip_two.symm) fun _ => rfl)

theorem G_eq (ho : o < 2) (hk : k < gK g (dKind x)) (hl : l < gK g (dKind x)) :
    G g (dKind x) o k l = lineDot g (dKind x) (lineVec g (dKind x) k) ((lineChan g (dKind x) ^ o) (lineVec g (dKind x) l)) := by
  obtain ⟨h1, h2, hp⟩ := line_sides he hj h
  --> h1 : Side g ((dKind x + 1) / 2);  h2 : Side g (dKind x / 2);  hp : dKind x < 3
  wlog e : l ≤ k generalizing k l
  --> this : ∀ {k l : ℕ}, k < gK g (dKind x) → l < gK g (dKind x) → l ≤ k → G g (dKind x) o k l = ((lineDot g (dKind x)) (lineVec g (dKind x) k)) ((lineChan g (dKind x) ^ o) (lineVec g (dKind x) l))
  --> e : ¬l ≤ k
  · rw [G, max_comm, min_comm, ← G, this hl hk (by omega), dotL_comm]
    --> ⊢ ((dotL g ((dKind x + 1) / 2) (dKind x / 2)) ((lineChan g (dKind x) ^ o) (lineVec g (dKind x) k))) (lineVec g (dKind x) l) = …
    interval_cases o; /-> ho : 0 < 2;  this : ∀ {k l : ℕ}, k < gK g (dKind x) → l < gK g (dKind x) → l ≤ k → G g (dKind x) 0 k l = … ((lineChan g (dKind x) ^ 0) (lineVec g (dKind x) l))  ⊢ (… ((lineChan g (dKind x) ^ 0) (lineVec g (dKind x) k))) (lineVec g (dKind x) l) = … ((lineChan g (dKind x) ^ 0) (lineVec g (dKind x) l)) -/ exacts [rfl, dot_chan h1 h2 ..]
  --> e : l ≤ k
  rw [G, max_eq_left e, min_eq_right e]
  --> ⊢ gram g o (gStart g (dKind x) + k) (gStart g (dKind x) + l) = …
  refine (onLine hp hk).gram_eq h1 h2 (onLine hp hl) (by omega) ho fun c hc => ?_
  --> c : ℕ;  hc : c < nl g
  --> ⊢ gSize g (gStart g (dKind x) + k) ((dKind x + 1) / 2) c ≤ gSize g (gStart g (dKind x) + l) ((dKind x + 1) / 2) c ∧ gSize g (gStart g (dKind x) + k) (dKind x / 2) c ≤ gSize g (gStart g (dKind x) + l) (dKind x / 2) c
  induction k, e using Nat.le_induction with
  --> hk : l < gK g (dKind x)
  --> ⊢ … ≤ gSize g (gStart g (dKind x) + l) ((dKind x + 1) / 2) c ∧ … ≤ gSize g (gStart g (dKind x) + l) (dKind x / 2) c
  | base => exact ⟨le_rfl, le_rfl⟩
  | succ k _ ih =>
    --> ih : k < gK g (dKind x) → gSize g (gStart g (dKind x) + k) ((dKind x + 1) / 2) c ≤ gSize g (gStart g (dKind x) + l) ((dKind x + 1) / 2) c ∧ gSize g (gStart g (dKind x) + k) (dKind x / 2) c ≤ gSize g (gStart g (dKind x) + l) (dKind x / 2) c
    --> hk : k + 1 < gK g (dKind x)
    --> ⊢ gSize g (gStart g (dKind x) + (k + 1)) ((dKind x + 1) / 2) c ≤ … ∧ gSize g (gStart g (dKind x) + (k + 1)) (dKind x / 2) c ≤ …
    have e {k} (hk : k < _) {z} (hz : z < 2) : shape g (gStart g (dKind x) + k) (4 * c) z = _ := (if_pos hz).trans ((onLine hp hk).shape_eq hj four_pos hz).2
    --> e : ∀ {k : ℕ}, k < gK g (dKind x) → ∀ {z : ℕ}, z < 2 → shape g (gStart g (dKind x) + k) (4 * c) z = if 0 = 2 ∧ gHead g (gStart g (dKind x) + k) ≠ 1 then gRows g (gSide g (gStart g (dKind x) + k) z) c else gSize g (gStart g (dKind x) + k) (gSide g (gStart g (dKind x) + k) z) c
    have hk' := Nat.lt_of_succ_lt hk
    --> hk' : k < gK g (dKind x)
    have this {z} (hz) := (e hk hz).ge.trans ((h.2.1 k (Nat.lt_sub_of_add_lt hk) c hc z hz).trans_eq (e hk' hz))
    --> this : ∀ {z : ℕ}, z < 2 → (if 0 = 2 ∧ gHead g (gStart g (dKind x) + (k + 1)) ≠ 1 then gRows g (gSide g (gStart g (dKind x) + (k + 1)) z) c else gSize g (gStart g (dKind x) + (k + 1)) (gSide g (gStart g (dKind x) + (k + 1)) z) c) ≤ if 0 = 2 ∧ gHead g (gStart g (dKind x) + k) ≠ 1 then gRows g (gSide g (gStart g (dKind x) + k) z) c else gSize g (gStart g (dKind x) + k) (gSide g (gStart g (dKind x) + k) z) c
    replace := And.intro (this two_pos) (this one_lt_two)
    simp only [(onLine hp hk).spec, (onLine hp hk').spec] at this
    exact (ih hk').imp this.1.trans this.2.trans

theorem res_eq (hk : k < gK g (dKind x)) (hh : gHead g (gStart g (dKind x) + k) ≠ 0) (hs : dKind x * gSlim g = 0) :
    res g (dKind x) k = let u := lineChan g (dKind x) (lineVec g (dKind x) k) - th g (dKind x) k • lineVec g (dKind x) k; lineDot g (dKind x) u u := by
  obtain ⟨h1, h2, hp⟩ := line_sides he hj h
  --> h1 : Side g ((dKind x + 1) / 2);  h2 : Side g (dKind x / 2);  hp : dKind x < 3
  rw [res, res.l, (onLine hp hk).square_eq h1 h2 hh (by rw [mul_eq_zero] at hs ⊢; /-> hs : dKind x = 0 ∨ gSlim g = 0  ⊢ (dKind x + 1) / 2 + dKind x / 2 = 0 ∨ gSlim g = 0 -/ omega)]
  --> ⊢ ((dotL g ((dKind x + 1) / 2) (dKind x / 2)) ((chanL g ((dKind x + 1) / 2) (dKind x / 2)) (trial g ((dKind x + 1) / 2) (dKind x / 2) (gStart g (dKind x) + k)))) ((chanL g ((dKind x + 1) / 2) (dKind x / 2)) (trial g ((dKind x + 1) / 2) (dKind x / 2) (gStart g (dKind x) + k))) - res.t g (dKind x) k * G g (dKind x) 1 k k - res.t g (dKind x) k * (G g (dKind x) 1 k k - res.t g (dKind x) k * G g (dKind x) 0 k k) = …
  simp [G_eq he hj h _ hk hk, res.t, dot_chan h1 h2]

end
end HC.Small

end

section -- HC.Cone



/-! An upper bound on a channel by a constant plus a few dyads. -/

namespace HC
open Finset Matrix
noncomputable section
attribute [-instance] top_nonempty bot_nonempty supSet_to_nonempty infSet_to_nonempty Zero.instNonempty One.instNonempty Nontrivial.to_nonempty -- slow to fail

section
variable {M ι κ : Type*} [AddCommGroup M] [Module ℝ M] [Fintype ι] [Fintype κ] {D : LinearMap.BilinForm ℝ M} {v : ι → M}

def heavyForm (D : LinearMap.BilinForm ℝ M) (v : ι → M) (W : ι → ℝ) : LinearMap.BilinForm ℝ M :=
  ∑ k, W k • (D (v k)).smulRight (D (v k)) - D

theorem heavyForm_apply (W u w) : heavyForm D v W u w = ∑ k, W k * (D (v k) u * D (v k) w) - D u w := by simp [heavyForm]

local notation "comb" => Fintype.linearCombination ℝ

theorem form_comb (a w) : D (comb v a) w = ∑ i, a i * D (v i) w := by simp [Fintype.linearCombination_apply]

variable {π ν : ι → ℝ} (hD : ∀ u w, D u w = D w u) (h0 : ∀ u, 0 ≤ D u u)
include hD h0

theorem exists_proj (v : ι → M) (w) : ∃ a, ∀ i, D (v i) w = D (v i) (comb v a) := by
  obtain ⟨N, Q, hQ, hN⟩ := open Classical in exists_perp (of fun i j => D (v i) (v j))
  --> N Q : Matrix ι ι ℝ;  hQ : (of fun i j => (D (v i)) (v j))ᵀ * Q = 0
  --> hN : ∀ (w : ι → ℝ), w = (of fun i j => (D (v i)) (v j)) *ᵥ N *ᵥ w + Q *ᵥ w
  let b (i) := D (v i) w
  have h1 (i) : D (comb v (Q *ᵥ b)) (v i) = 0 := by
    rw [form_comb, ← dotProduct, dotProduct_comm]
    --> ⊢ (fun i_1 => (D (v i_1)) (v i)) ⬝ᵥ Q *ᵥ b = 0
    exact congrFun ((mulVec_mulVec ..).trans ((congrArg (· *ᵥ b) hQ).trans (zero_mulVec _))) i
  have h2 := (D.apply_apply_same_eq_zero_iff h0 ⟨hD⟩).1 ((form_comb (v := v) (Q *ᵥ b) _).trans (by simp [hD (v _), h1]))
  --> h2 : (comb v) (Q *ᵥ b) ∈ LinearMap.ker D
  have h3 := (congrArg (Q *ᵥ b ⬝ᵥ ·) (hN b)).symm.trans ((form_comb ..).symm.trans (LinearMap.congr_fun h2 w))
  --> h3 : Q *ᵥ b ⬝ᵥ ((of fun i j => (D (v i)) (v j)) *ᵥ N *ᵥ b + Q *ᵥ b) = 0 w
  rw [dotProduct_add, dotProduct_comm, ← dot_transpose, mulVec_mulVec, hQ] at h3
  --> h3 : N *ᵥ b ⬝ᵥ 0 *ᵥ b + Q *ᵥ b ⬝ᵥ Q *ᵥ b = 0 w
  have : Q *ᵥ b = 0 := by simpa using h3
  exact ⟨N *ᵥ b, fun i => (congrFun (hN b) i).trans <| by rw [this, add_zero, hD, form_comb]; simp only [hD _ (v i)]; /-> i : ι  ⊢ ((of fun i j => (D (v i)) (v j)) *ᵥ N *ᵥ b) i = ∑ x, (N *ᵥ b) x * (D (v i)) (v x) -/ exact dotProduct_comm ..⟩

variable (hπ : ∀ i, 0 < π i) (hv : ∀ i j, π i = π j ∨ D (v i) (v j) = 0)
include hπ hv

theorem ladder_step (bessel : ∀ a, ∑ i, ν i * D (v i) (comb v a) ^ 2 ≤ D (comb v a) (comb v a)) {x n r u} {β d : ℝ}
    (hr : ∀ i, D (v i) r = D (v i) (comb v n)) (hu : ∀ i, D (v i) (d • u) = D (v i) (comb v (π * (β • x + n)))) :
    heavyForm D v (fun k => (1 + π k) * ν k) r r + β * D (comb v (π * x)) (β • comb v x + r + r) +
      d * ∑ i, d * (1 + (π i)⁻¹) * ν i * D (v i) u ^ 2 ≤ d * d * D u u + 2 * d * D u (β • comb v x + r) := by
  have e (φ : ℝ → ℝ) (i a) : D (v i) (comb v (φ ∘ π * a)) = φ (π i) * D (v i) (comb v a) := by
    simp only [hD (v i), form_comb, mul_sum]
    --> ⊢ ∑ i_1, (φ ∘ π * a) i_1 * (D (v i_1)) (v i) = ∑ i_1, φ (π i) * (a i_1 * (D (v i_1)) (v i))
    exact sum_congr rfl fun j _ => by cases hv j i <;> simp [‹_ = _›, mul_assoc]
  have wb (φ : ℝ → ℝ) (h : ∀ p > 0, 0 ≤ φ p) (a) :
      ∑ i, φ (π i) * ν i * D (v i) (comb v a) ^ 2 ≤ D (comb v (φ ∘ π * a)) (comb v a) := by
    convert bessel ((Real.sqrt ∘ φ) ∘ π * a) using 1 <;> simp only [form_comb, e] <;> congr! 1 with i <;> dsimp <;>
      grind only [Real.mul_self_sqrt (h _ (hπ i))]
  have w1 := wb (1 + ·) (fun _ _ => by positivity) n
  --> w1 : ∑ i, (1 + π i) * ν i * (D (v i)) ((comb v) n) ^ 2 ≤ (D ((comb v) ((fun x => 1 + x) ∘ π * n))) ((comb v) n)
  have w2 : d * ∑ i, d * (1 + (π i)⁻¹) * ν i * D (v i) u ^ 2 ≤ D (comb v ((π + 1) * (β • x + n))) (comb v (π * (β • x + n))) := by
    refine le_of_eq_of_le ?_ ((wb (1 + ·⁻¹) (fun _ _ => by positivity) _).trans_eq (congrArg (fun a => D (comb v a) _) ?_))
    --> ⊢ … = ∑ i, (1 + (π i)⁻¹) * ν i * (D (v i)) ((comb v) (π * (β • x + n))) ^ 2
    · simp only [← hu, mul_sum, map_smul, smul_eq_mul]; congr! 1; /-> x✝ : ι;  a✝ : x✝ ∈ univ  ⊢ d * (d * (1 + (π x✝)⁻¹) * ν x✝ * (D (v x✝)) u ^ 2) = (1 + (π x✝)⁻¹) * ν x✝ * (d * (D (v x✝)) u) ^ 2 -/ ring
    --> ⊢ (fun x => 1 + x⁻¹) ∘ π * (π * (β • x + n)) = (π + 1) * (β • x + n)
    · ext i; dsimp; /-> i : ι  ⊢ (1 + (π i)⁻¹) * (π i * (β * x i + n i)) = (π i + 1) * (β * x i + n i) -/ field [(hπ i).ne']
  have o1 (a) : D (comb v a) r = D (comb v a) (comb v n) := by simp only [form_comb, hr]
  have o2 (a) : D (comb v a) (d • u) = D (comb v a) (comb v (π * (β • x + n))) := by simp only [form_comb, hu]
  have o3 : D (comb v (π * x)) (comb v n) = D (comb v x) (comb v (id ∘ π * n)) := by
    simp only [form_comb, e]; congr! 1; dsimp; /-> x✝ : ι;  a✝ : x✝ ∈ univ  ⊢ π x✝ * x x✝ * (D (v x✝)) ((comb v) n) = x x✝ * (π x✝ * (D (v x✝)) ((comb v) n)) -/ ring
  have a1 := h0 (d • u + r - comb v (π * (β • x + n) + n))
  --> a1 : 0 ≤ (D (d • u + r - (comb v) (π * (β • x + n) + n))) (d • u + r - (comb v) (π * (β • x + n) + n))
  replace o1 := o1 (π * n + n)
  --> o1 : (D ((comb v) (π * n + n))) r = (D ((comb v) (π * n + n))) ((comb v) n)
  replace o2 := o2 ((π + 1) * (β • x + n))
  --> o2 : (D ((comb v) ((π + 1) * (β • x + n)))) (d • u) = (D ((comb v) ((π + 1) * (β • x + n)))) ((comb v) (π * (β • x + n)))
  simp only [heavyForm_apply, hr, ← sq (D _ _)]
  --> ⊢ ∑ x, (1 + π x) * ν x * (D (v x)) ((comb v) n) ^ 2 - (D r) r + … + … ≤ …
  grw [w1, w2, show (1 + ·) ∘ π = 1 + π from rfl]
  --> ⊢ (D ((comb v) ((1 + π) * n))) ((comb v) n) - (D r) r + … + (D ((comb v) ((π + 1) * (β • x + n)))) ((comb v) (π * (β • x + n))) ≤ …
  simp only [add_mul, mul_add π, one_mul, mul_smul_comm, map_add, map_sub, map_smul, LinearMap.add_apply, LinearMap.sub_apply,
    LinearMap.smul_apply, smul_eq_mul, Function.id_comp, hD] at o1 o2 o3 a1 ⊢
  --> o1 : (D r) ((comb v) (π * n)) + (D r) ((comb v) n) = (D ((comb v) n)) ((comb v) (π * n)) + (D ((comb v) n)) ((comb v) n)
  --> o3 : (D ((comb v) n)) ((comb v) (π * x)) = (D ((comb v) x)) ((comb v) (π * n))  ⊢ (long)
  linear_combination a1 + β * o3 - 2 * o1 - 2 * o2

/-- A Lehmann bound: `cap` is poor on the span of the vectors `v`, and `pos` repairs that. -/
theorem ladder [DecidableEq ι] {S : Module.End ℝ M} {P : Submodule ℝ M} {X : κ → M} {μ ρ : κ → ℝ}
    {L R : ι → κ → ℝ} {E : ι → ι → ℝ} {s β d ε : ℝ} {B} (hB : B = heavyForm D v fun k => (1 + π k) * ν k)
    (hS : ∀ u w, D (S u) w = D u (S w)) (hs : s * s = 1) (hd : 0 < d) (hε : 0 < ε) (hμ : ∀ l, 0 ≤ μ l ∧ 0 ≤ ρ l)
    (hP : ∀ i, v i ∈ P) (bessel : ∀ w ∈ P, ∑ i, ν i * D (v i) w ^ 2 ≤ D w w)
    (cap : ∀ w ∈ P, s * D w (S w) ≤ (β - d) * D w w + ∑ i, d * (1 + (π i)⁻¹) * ν i * D (v i) w ^ 2)
    (hR : ∀ i l, R i l = μ l * (((d + π i * β) * D (v i) (X l) - s * B (S (v i)) (X l)) / 4 - d / 8 * L i l +
      ∑ m, μ m * B (X m) (X l) / 8 * L i m) - ρ l * L i l)
    (hE : ∀ i j, E i j = (B (S (v i)) (S (v j)) + (d + π i * β) * β * D (v i) (v j) -
      (d + (π i + π j) * β) * s * D (v i) (S (v j))) / 4 + ∑ l, (R j l * L i l + R i l * L j l) - if i = j then ε else 0)
    (pos : ∀ x : ι → ℝ, 0 ≤ ∑ i, ∑ j, x i * E i j * x j) :
    ∀ w ∈ P, s * D w (S w) ≤ β * D w w + ∑ l, μ l * D (X l) w ^ 2 := by
  have b1 (u w) : B u w = B w u := by simp only [hB, heavyForm_apply, hD u, mul_comm]
  obtain ⟨y, hy⟩ : ∃ y : ι → M, ∀ i, y i = ∑ l, (μ l * L i l) • X l := ⟨_, fun _ => rfl⟩
  obtain ⟨z, hz⟩ : ∃ z : ι → M, ∀ i, z i = y i - s • S (v i) := ⟨_, fun _ => rfl⟩
  replace hR (i j) : ∑ l, R i l * L j l = (2 * ((d + π i * β) * D (v i) (y j) - s * B (S (v i)) (y j)) + B (y i) (y j) -
      ∑ l, (d * μ l + 8 * ρ l) * (L i l * L j l)) / 8 := by
    simp only [hy j, map_sum, map_smul, mul_sum, ← sum_sub_distrib, ← sum_add_distrib, sum_div, hR, smul_eq_mul]
    --> ⊢ ∑ x, (μ x * (((d + π i * β) * (D (v i)) (X x) - s * (B (S (v i))) (X x)) / 4 - d / 8 * L i x + ∑ m, μ m * (B (X m)) (X x) / 8 * L i m) - ρ x * L i x) * L j x = ∑ i_1, (2 * ((d + π i * β) * (μ i_1 * L j i_1 * (D (v i)) (X i_1)) - s * (μ i_1 * L j i_1 * (B (S (v i))) (X i_1))) + μ i_1 * L j i_1 * (B (y i)) (X i_1) - (d * μ i_1 + 8 * ρ i_1) * (L i i_1 * L j i_1)) / 8
    refine sum_congr rfl fun l _ => ?_
    --> l : κ;  x✝ : l ∈ univ
    --> ⊢ (μ l * (((d + π i * β) * (D (v i)) (X l) - s * (B (S (v i))) (X l)) / 4 - d / 8 * L i l + ∑ m, μ m * (B (X m)) (X l) / 8 * L i m) - ρ l * L i l) * L j l = (2 * ((d + π i * β) * (μ l * L j l * (D (v i)) (X l)) - s * (μ l * L j l * (B (S (v i))) (X l))) + μ l * L j l * (B (y i)) (X l) - (d * μ l + 8 * ρ l) * (L i l * L j l)) / 8
    have : ∑ m, μ m * B (X m) (X l) / 8 * L i m = B (y i) (X l) / 8 := by
      simpa [hy, sum_div] using sum_congr rfl fun _ _ => by ring
    rw [this]; /-> ⊢ (μ l * (… + (B (y i)) (X l) / 8) - ρ l * L i l) * L j l = … -/ ring
  replace hE (i j) : E i j = (B (z i) (z j) + β * (D ((π • v) i) ((β • v + z) j) + D (z i) ((π • v) j)) +
      d * (D (v i) ((β • v + z) j) + D (y i) (v j)) - ∑ l, (d * μ l + 8 * ρ l) * (L i l * L j l)) / 4 - if i = j then ε else 0 := by
    simp only [hE, sum_add_distrib, hR, hz, map_add, map_sub, map_smul, LinearMap.add_apply, LinearMap.sub_apply,
      LinearMap.smul_apply, smul_eq_mul, b1 (y _) (S _), b1 (y j) (y i), mul_comm (L j _), hD (v j), hS, Pi.add_apply,
      Pi.smul_apply, Pi.smul_apply']
    linear_combination -B (S (v i)) (S (v j)) / 4 * hs
  choose N hN using exists_proj hD h0 v
  --> N : M → ι → ℝ;  hN : ∀ (w : M) (i : ι), (D (v i)) w = (D (v i)) ((comb v) (N w))
  replace hP (a) : comb v a ∈ P := sum_mem fun i _ => P.smul_mem _ (hP i)
  let A : Module.End ℝ (ι → ℝ) := .mulLeft ℝ π * (β • 1 + comb (N ∘ z)) + d • 1
  have key (x) (w) (hw : w ∈ P) (hx : ∀ i, D (v i) (comb v (A x)) = d * D (v i) w) :
      4 * ε * (x ⬝ᵥ x) ≤ d * (β * D w w + ∑ l, μ l * D (X l) w ^ 2 - s * D w (S w)) := by
    obtain ⟨c, hc⟩ : ∃ c : (ι → M) → M, ∀ v, c v = ∑ i, x i • v i := ⟨_, fun _ => rfl⟩
    have e (B : LinearMap.BilinForm ℝ M) (u v) : B (c u) (c v) = ∑ i, ∑ j, x i * (x j * B (u i) (v j)) := by
      rw [hc, LinearMap.map_sum₂]; /-> ⊢ ∑ i, (B (x i • u i)) (c v) = ∑ i, ∑ j, x i * (x j * (B (u i)) (v j)) -/ simp [hc, mul_left_comm]
    have a1 : 0 ≤ (B (c z) (c z) + β * (D (c (π • v)) (c (β • v + z)) + D (c z) (c (π • v))) +
        d * (D (c v) (c (β • v + z)) + D (c y) (c v)) -
        ∑ l, (d * μ l + 8 * ρ l) * (∑ i, x i * L i l) ^ 2) / 4 - ε * ∑ i, ∑ j, if i = j then x i * x j else 0 := by
      refine (pos x).trans_eq ?_
      --> ⊢ ∑ i, ∑ j, x i * E i j * x j = …
      simp only [e, hE, sq, ↓sum_mul_sum, mul_sum, sum_comm (γ := κ) (α := ι), ← sum_sub_distrib, ← sum_add_distrib, sum_div]
      refine sum_congr rfl fun i _ => sum_congr rfl fun j _ => ?_
      --> i : ι;  x✝¹ : i ∈ univ;  j : ι;  x✝ : j ∈ univ  ⊢ (long)
      simp only [mul_mul_mul_comm (x i) (L _ _), mul_left_comm (d * _ + _) (x i * _), ← mul_sum]
      split <;> ring
    have a2 : 2 * d * D (c y) w ≤ ∑ l, (d * μ l + 8 * ρ l) * (∑ i, x i * L i l) ^ 2 + d * ∑ l, μ l * D (X l) w ^ 2 := by
      simp only [hc, hy, smul_sum, smul_smul, mul_left_comm (x _)]
      --> ⊢ 2 * d * (D (∑ x_1, ∑ x_2, (μ x_2 * (x x_1 * L x_1 x_2)) • X x_2)) w ≤ …
      rw [sum_comm, LinearMap.map_sum₂, mul_sum, mul_sum, ← sum_add_distrib]
      --> ⊢ ∑ i, 2 * d * (D (∑ x_1, (μ i * (x x_1 * L x_1 i)) • X i)) w ≤ ∑ x_1, ((d * μ x_1 + 8 * ρ x_1) * (∑ i, x i * L i x_1) ^ 2 + d * (μ x_1 * (D (X x_1)) w ^ 2))
      refine sum_le_sum fun l _ => ?_
      --> l : κ;  x✝ : l ∈ univ
      --> ⊢ 2 * d * (D (∑ x_1, (μ l * (x x_1 * L x_1 l)) • X l)) w ≤ (d * μ l + 8 * ρ l) * (∑ i, x i * L i l) ^ 2 + d * (μ l * (D (X l)) w ^ 2)
      rw [← sum_smul, ← mul_sum, LinearMap.map_smul₂, smul_eq_mul]
      --> ⊢ 2 * d * ((μ l * ∑ i, x i * L i l) * (D (X l)) w) ≤ …
      obtain ⟨_, _⟩ := hμ l
      --> left✝ : 0 ≤ μ l;  right✝ : 0 ≤ ρ l
      generalize ∑ i, x i * L i l = h
      --> h : ℝ  ⊢ 2 * d * (μ l * h * (D (X l)) w) ≤ (d * μ l + 8 * ρ l) * h ^ 2 + d * (μ l * (D (X l)) w ^ 2)
      linarith only [show 0 ≤ d * μ l * (h - D (X l) w) ^ 2 + 8 * ρ l * h ^ 2 by positivity]
    have a3 := ladder_step hD h0 hπ hv (fun a => bessel _ (hP a)) (x := x) (n := comb (N ∘ z) x) (r := c z) (u := w - comb v x)
      (β := β) (d := d) (fun i => by simp [hc, Fintype.linearCombination_apply ℝ (N ∘ z), ← hN])
      fun i => by simp [mul_sub, ← hx, A, mul_add]
    --> a3 : ((heavyForm D v fun k => (1 + π k) * ν k) (c z)) (c z) + β * (D ((comb v) (π * x))) (β • (comb v) x + c z + c z) + d * ∑ i, d * (1 + (π i)⁻¹) * ν i * (D (v i)) (w - (comb v) x) ^ 2 ≤ d * d * (D (w - (comb v) x)) (w - (comb v) x) + 2 * d * (D (w - (comb v) x)) (β • (comb v) x + c z)
    have a4 := cap _ (sub_mem hw (hP x))
    --> a4 : s * (D (w - (comb v) x)) (S (w - (comb v) x)) ≤ (β - d) * (D (w - (comb v) x)) (w - (comb v) x) + ∑ i, d * (1 + (π i)⁻¹) * ν i * (D (v i)) (w - (comb v) x) ^ 2
    have : c v = comb v x ∧ c (π • v) = comb v (π * x) ∧ c (β • v + z) = β • comb v x + c z ∧ c y = c z + s • S (comb v x) := by
      simp [hc, hz, smul_sum, smul_sub, sum_add_distrib, smul_smul, mul_comm, Fintype.linearCombination_apply]
    generalize ∑ i, d * (1 + (π i)⁻¹) * ν i * D (v i) (w - comb v x) ^ 2 = r at a3 a4
    --> r : ℝ
    --> a3 : ((heavyForm D v fun k => (1 + π k) * ν k) (c z)) (c z) + β * (D ((comb v) (π * x))) (β • (comb v) x + c z + c z) + d * r ≤ d * d * (D (w - (comb v) x)) (w - (comb v) x) + 2 * d * (D (w - (comb v) x)) (β • (comb v) x + c z)
    --> a4 : s * (D (w - (comb v) x)) (S (w - (comb v) x)) ≤ (β - d) * (D (w - (comb v) x)) (w - (comb v) x) + r
    simp only [this, map_add, map_sub, map_smul, LinearMap.add_apply, LinearMap.sub_apply, LinearMap.smul_apply, smul_eq_mul,
      ← hS (comb v x) w, hD, dotProduct, sum_ite_eq, mem_univ, if_true, ← hB] at a1 a2 a3 a4 ⊢
    --> a1 : 0 ≤ ((B (c z)) (c z) + β * (β * (D ((comb v) x)) ((comb v) (π * x)) + (D (c z)) ((comb v) (π * x)) + (D (c z)) ((comb v) (π * x))) + d * (β * (D ((comb v) x)) ((comb v) x) + (D (c z)) ((comb v) x) + ((D (c z)) ((comb v) x) + s * (D ((comb v) x)) (S ((comb v) x)))) - …) / 4 - ε * ∑ x_1, x x_1 * x x_1
    --> a2 : 2 * d * ((D w) (c z) + s * (D w) (S ((comb v) x))) ≤ … + d * ∑ x, μ x * (D w) (X x) ^ 2
    --> a3 : (B (c z)) (c z) + β * (β * (D ((comb v) x)) ((comb v) (π * x)) + (D (c z)) ((comb v) (π * x)) + (D (c z)) ((comb v) (π * x))) + d * r ≤ d * d * ((D w) w - (D w) ((comb v) x) - ((D w) ((comb v) x) - (D ((comb v) x)) ((comb v) x))) + 2 * d * (β * ((D w) ((comb v) x) - (D ((comb v) x)) ((comb v) x)) + ((D w) (c z) - (D (c z)) ((comb v) x)))
    --> a4 : s * ((D w) (S w) - (D w) (S ((comb v) x)) - ((D w) (S ((comb v) x)) - (D ((comb v) x)) (S ((comb v) x)))) ≤ (β - d) * ((D w) w - (D w) ((comb v) x) - ((D w) ((comb v) x) - (D ((comb v) x)) ((comb v) x))) + r
    --> ⊢ 4 * ε * ∑ i, x i * x i ≤ d * (β * (D w) w + ∑ x, μ x * (D w) (X x) ^ 2 - s * (D w) (S w))
    linear_combination 4 * a1 + a2 + a3 + d * a4
  intro w hw
  --> w : M;  hw : w ∈ P
  obtain ⟨x, hx⟩ := A.surjective_of_injective ((injective_iff_map_eq_zero _).2 fun x hx =>
    dotProduct_self_eq_zero.1 <| (dot_self_nonneg x).antisymm' <| nonpos_of_mul_nonpos_right
      ((key x 0 P.zero_mem (by simp [hx])).trans (by simp)) (by positivity)) (d • N w)
  --> x : ι → ℝ;  hx : A x = d • N w
  exact sub_nonneg.1 <| nonneg_of_mul_nonneg_right ((mul_nonneg (by positivity) (dot_self_nonneg x)).trans (key x w hw (by simp [hx, ← hN]))) hd

end

theorem contraction {I J : Type*} [Fintype I] [Fintype J] {U : Matrix J I ℝ} {k : ℝ} (hk : 0 < k)
    (hU : ∀ a, ∑ b, |(Uᵀ * U) a b| ≤ k) : (∀ x, x ᵥ* Uᵀ ⬝ᵥ x ᵥ* Uᵀ ≤ x ⬝ᵥ x * k) ∧ ∀ u, u ᵥ* U ⬝ᵥ u ᵥ* U ≤ u ⬝ᵥ u * k := by
  have (x : I → ℝ) : x ᵥ* Uᵀ ⬝ᵥ x ᵥ* Uᵀ ≤ x ⬝ᵥ x * k := by
    have := quad_le_rows (T := univ) (G := Uᵀ * U) (by simp [Matrix.mul_apply, mul_comm]) x
    --> this : ∑ i, ∑ j, x i * (Uᵀ * U) i j * x j ≤ ∑ i, x i ^ 2 * ∑ j, |(Uᵀ * U) i j|
    grw [hU] at this
    --> this : ∑ i, ∑ j, x i * (Uᵀ * U) i j * x j ≤ ∑ i, x i ^ 2 * k
    rw [vecMul_transpose, ← dot_transpose, mulVec_mulVec]
    --> ⊢ x ⬝ᵥ (Uᵀ * U) *ᵥ x ≤ x ⬝ᵥ x * k
    simpa only [dotProduct, mulVec, mul_sum, sum_mul, mul_assoc, sq] using this
  refine ⟨this, fun u => le_of_mul_le_mul_left ?_ hk⟩
  --> u : J → ℝ  ⊢ k * u ᵥ* U ⬝ᵥ u ᵥ* U ≤ k * (u ⬝ᵥ u * k)
  have h := dot_self_nonneg (k • u - u ᵥ* U ᵥ* Uᵀ)
  --> h : 0 ≤ (k • u - u ᵥ* U ᵥ* Uᵀ) ⬝ᵥ (k • u - u ᵥ* U ᵥ* Uᵀ)
  have := this (u ᵥ* U)
  --> this : u ᵥ* U ᵥ* Uᵀ ⬝ᵥ u ᵥ* U ᵥ* Uᵀ ≤ u ᵥ* U ⬝ᵥ u ᵥ* U * k
  have e : u ⬝ᵥ u ᵥ* U ᵥ* Uᵀ = u ᵥ* U ⬝ᵥ u ᵥ* U := by rw [vecMul_transpose, dotProduct_mulVec]
  simp only [dotProduct_sub, sub_dotProduct, dotProduct_smul, smul_dotProduct, smul_eq_mul, dotProduct_comm _ u, e] at h
  --> h : 0 ≤ k * (k * u ⬝ᵥ u - u ᵥ* U ⬝ᵥ u ᵥ* U) - (k * u ᵥ* U ⬝ᵥ u ᵥ* U - u ᵥ* U ᵥ* Uᵀ ⬝ᵥ u ᵥ* U ᵥ* Uᵀ)
  linarith

theorem dot_gram {I J : Type*} [Fintype I] [Fintype J] (U : Matrix J I ℝ) (u) : u ⬝ᵥ (U * Uᵀ) *ᵥ u = u ᵥ* U ⬝ᵥ u ᵥ* U := by
  rw [← mulVec_mulVec, dotProduct_mulVec, mulVec_transpose]

theorem tilt_heavy {Q : Type*} {V I K : Q → Type*} [Fintype Q] [∀ q, Fintype (V q)] [∀ q, Fintype (I q)] [∀ q, Fintype (K q)]
    [∀ q, DecidableEq (V q)] {A : Blocks V} {U : ∀ q, Matrix (V q) (I q) ℝ} {Y : ∀ q, Matrix (V q) (K q) ℝ} {e a b : Q → ℝ} (hA : A.Symm)
    (he : ∀ q, 0 < e q) (ha : ∀ q, 0 < a q) (hb : ∀ q, 0 ≤ b q) (hU : ∀ q i, ∑ j, |((U q)ᵀ * U q) i j| ≤ 0.99999)
    (h : ∀ p u, let Z := (a p • 1 + b p • (U p * (U p)ᵀ)) * Y p
      0 ≤ u ⬝ᵥ (a p ^ 2 • (e p • 1 - e p • (U p * (U p)ᵀ)) + Z * Zᵀ -
        ∑ q, (e q • (A p q * (A p q)ᵀ) - e q • (A p q * U q * (A p q * U q)ᵀ) + A p q * Y q * (A p q * Y q)ᵀ)) *ᵥ u) (X) :
    |bvec X ⬝ᵥ act (bchan A A) (bvec X)| ≤ ∑ p, (a p * (a p + b p) * fip (X p) (X p) +
      ((a p + b p) ^ 2 - a p * (a p + b p)) * fip ((U p)ᵀ * X p * U p) ((U p)ᵀ * X p * U p)) := by
  classical
  obtain ⟨N, hN⟩ : ∃ N : ∀ q, (V q → ℝ) → ℝ, ∀ q u, N q u = u ⬝ᵥ u - u ᵥ* U q ⬝ᵥ u ᵥ* U q := ⟨_, fun _ _ => rfl⟩
  have hc (q) := contraction (by norm_num) (hU q)
  --> hc : ∀ (q : Q), (∀ (x : I q → ℝ), x ᵥ* (U q)ᵀ ⬝ᵥ x ᵥ* (U q)ᵀ ≤ x ⬝ᵥ x * 0.99999) ∧ ∀ (u : V q → ℝ), u ᵥ* U q ⬝ᵥ u ᵥ* U q ≤ u ⬝ᵥ u * 0.99999
  have h1 (q u) : 1e-5 * (u ⬝ᵥ u) ≤ N q u := by linarith only [hN q u, (hc q).2 u]
  obtain ⟨ε, hε, h2⟩ := Pi.exists_forall_pos_add_lt he
  --> ε : ℝ;  hε : 0 < ε;  h2 : ∀ (i : Q), 0 + ε < e i
  obtain ⟨α, hα, h3⟩ := Pi.exists_forall_pos_add_lt ha
  --> α : ℝ;  hα : 0 < α;  h3 : ∀ (i : Q), 0 + α < a i
  have hS (q u) : u ⬝ᵥ (e q • (1 - U q * (U q)ᵀ) + Y q * (Y q)ᵀ) *ᵥ u = e q * N q u + u ᵥ* Y q ⬝ᵥ u ᵥ* Y q := by
    simp [hN, add_mulVec, smul_mulVec, sub_mulVec, dot_gram]
  have hL (p u) : u ᵥ* (a p • 1 + b p • (U p * (U p)ᵀ)) = a p • u + b p • u ᵥ* U p ᵥ* (U p)ᵀ := by simp [vecMul_add, vecMul_smul]
  have hT (p u) : u ᵥ* U p ᵥ* (U p)ᵀ ⬝ᵥ u = u ᵥ* U p ⬝ᵥ u ᵥ* U p := by rw [← dotProduct_mulVec, mulVec_transpose]
  refine (tilt (ε := ε * 1e-5) hA (by positivity) (fun p u => (hS p u).ge.trans' ?_) (by simp) hα (fun p u => ?_)
    (fun p u => ?_) X).trans (sum_le_sum fun p _ => (fip_tilt (fun i => (hU p i).trans (by norm_num)) _ (mul_nonneg (ha p).le (hb p))).2)
  --> p : Q;  u : V p → ℝ  ⊢ ε * 1e-5 * u ⬝ᵥ u ≤ e p * N p u + u ᵥ* Y p ⬝ᵥ u ᵥ* Y p
  all_goals have := dot_self_nonneg u; have := he p; have := ha p; have := hb p
  --> this✝² : 0 ≤ u ⬝ᵥ u;  this✝¹ : 0 < e p;  this✝ : 0 < a p;  this : 0 ≤ b p
  · grw [← h1, ← dot_self_nonneg (_ ᵥ* _), ← h2]; /-> ⊢ ε * 1e-5 * u ⬝ᵥ u ≤ (0 + ε) * (1e-5 * u ⬝ᵥ u) + 0 -/ linarith only
  --> this✝² : 0 ≤ u ⬝ᵥ u;  this✝¹ : 0 < e p;  this✝ : 0 < a p;  this : 0 ≤ b p
  --> ⊢ α * u ⬝ᵥ u ≤ u ⬝ᵥ (a p • 1 + b p • (U p * (U p)ᵀ)) *ᵥ u
  · grw [dotProduct_mulVec, hL, add_dotProduct, smul_dotProduct, smul_dotProduct, hT, ← dot_self_nonneg (_ ᵥ* _), ← h3]; /-> ⊢ α * u ⬝ᵥ u ≤ (0 + α) • (u ⬝ᵥ u) + b p • 0 -/ simp
  --> this✝² : 0 ≤ u ⬝ᵥ u;  this✝¹ : 0 < e p;  this✝ : 0 < a p;  this : 0 ≤ b p
  --> ⊢ ∑ q, u ᵥ* A p q ⬝ᵥ (e q • (1 - U q * (U q)ᵀ) + Y q * (Y q)ᵀ) *ᵥ u ᵥ* A p q ≤ u ᵥ* (a p • 1 + b p • (U p * (U p)ᵀ)) ⬝ᵥ (e p • (1 - U p * (U p)ᵀ) + Y p * (Y p)ᵀ) *ᵥ u ᵥ* (a p • 1 + b p • (U p * (U p)ᵀ))
  replace h := h p u
  --> h : let Z := (a p • 1 + b p • (U p * (U p)ᵀ)) * Y p; 0 ≤ u ⬝ᵥ (a p ^ 2 • (e p • 1 - e p • (U p * (U p)ᵀ)) + Z * Zᵀ - ∑ q, (e q • (A p q * (A p q)ᵀ) - e q • (A p q * U q * (A p q * U q)ᵀ) + A p q * Y q * (A p q * Y q)ᵀ)) *ᵥ u
  simp only [add_mulVec, sub_mulVec, smul_mulVec, sum_mulVec, one_mulVec, dotProduct_add, dotProduct_sub, dotProduct_smul, dotProduct_sum,
    dot_gram, ← vecMul_vecMul, hL, smul_eq_mul, ← mul_sub, ← hN, sub_nonneg, mul_left_comm (a p ^ 2)] at h
  --> h : ∑ x, (e x * N x (u ᵥ* A p x) + u ᵥ* A p x ᵥ* Y x ⬝ᵥ u ᵥ* A p x ᵥ* Y x) ≤ e p * (a p ^ 2 * N p u) + (a p • u + b p • u ᵥ* U p ᵥ* (U p)ᵀ) ᵥ* Y p ⬝ᵥ (a p • u + b p • u ᵥ* U p ᵥ* (U p)ᵀ) ᵥ* Y p
  simp only [hS, hL]
  --> ⊢ ∑ x, (e x * N x (u ᵥ* A p x) + u ᵥ* A p x ᵥ* Y x ⬝ᵥ u ᵥ* A p x ᵥ* Y x) ≤ e p * N p (a p • u + b p • u ᵥ* U p ᵥ* (U p)ᵀ) + (a p • u + b p • u ᵥ* U p ᵥ* (U p)ᵀ) ᵥ* Y p ⬝ᵥ (a p • u + b p • u ᵥ* U p ᵥ* (U p)ᵀ) ᵥ* Y p
  refine h.trans ?_
  --> ⊢ e p * (a p ^ 2 * N p u) + … ≤ e p * N p (a p • u + b p • u ᵥ* U p ᵥ* (U p)ᵀ) + (a p • u + b p • u ᵥ* U p ᵥ* (U p)ᵀ) ᵥ* Y p ⬝ᵥ (a p • u + b p • u ᵥ* U p ᵥ* (U p)ᵀ) ᵥ* Y p
  gcongr
  --> ⊢ a p ^ 2 * N p u ≤ N p (a p • u + b p • u ᵥ* U p ᵥ* (U p)ᵀ)
  have c1 := (hc p).1 (u ᵥ* U p)
  --> c1 : u ᵥ* U p ᵥ* (U p)ᵀ ⬝ᵥ u ᵥ* U p ᵥ* (U p)ᵀ ≤ u ᵥ* U p ⬝ᵥ u ᵥ* U p * 0.99999
  have c2 := (hc p).2 (u ᵥ* U p ᵥ* (U p)ᵀ)
  --> c2 : u ᵥ* U p ᵥ* (U p)ᵀ ᵥ* U p ⬝ᵥ u ᵥ* U p ᵥ* (U p)ᵀ ᵥ* U p ≤ u ᵥ* U p ᵥ* (U p)ᵀ ⬝ᵥ u ᵥ* U p ᵥ* (U p)ᵀ * 0.99999
  grw [mul_le_of_le_one_right (dot_self_nonneg _) (by norm_num)] at c1 c2
  --> c1 : u ᵥ* U p ᵥ* (U p)ᵀ ⬝ᵥ u ᵥ* U p ᵥ* (U p)ᵀ ≤ u ᵥ* U p ⬝ᵥ u ᵥ* U p
  --> c2 : u ᵥ* U p ᵥ* (U p)ᵀ ᵥ* U p ⬝ᵥ u ᵥ* U p ᵥ* (U p)ᵀ ᵥ* U p ≤ u ᵥ* U p ᵥ* (U p)ᵀ ⬝ᵥ u ᵥ* U p ᵥ* (U p)ᵀ
  have (w : V p → ℝ) : w ᵥ* U p ⬝ᵥ u ᵥ* U p = w ⬝ᵥ u ᵥ* U p ᵥ* (U p)ᵀ := by rw [← dotProduct_mulVec, vecMul_transpose]
  simp only [hN, add_vecMul, smul_vecMul, dotProduct_add, add_dotProduct, dotProduct_smul, smul_dotProduct, smul_eq_mul,
    dotProduct_comm u (_ ᵥ* _), hT, dotProduct_comm (u ᵥ* _) (_ ᵥ* _ ᵥ* _), this (_ ᵥ* _)]
  --> ⊢ a p ^ 2 * (u ⬝ᵥ u - u ᵥ* U p ⬝ᵥ u ᵥ* U p) ≤ a p * (a p * u ⬝ᵥ u + b p * u ᵥ* U p ⬝ᵥ u ᵥ* U p) + b p * (a p * u ᵥ* U p ⬝ᵥ u ᵥ* U p + b p * u ᵥ* U p ᵥ* (U p)ᵀ ⬝ᵥ u ᵥ* U p ᵥ* (U p)ᵀ) - (a p * (a p * u ᵥ* U p ⬝ᵥ u ᵥ* U p + b p * u ᵥ* U p ᵥ* (U p)ᵀ ⬝ᵥ u ᵥ* U p ᵥ* (U p)ᵀ) + b p * (a p * u ᵥ* U p ᵥ* (U p)ᵀ ⬝ᵥ u ᵥ* U p ᵥ* (U p)ᵀ + b p * u ᵥ* U p ᵥ* (U p)ᵀ ᵥ* U p ⬝ᵥ u ᵥ* U p ᵥ* (U p)ᵀ ᵥ* U p))
  linear_combination 2 * a p * b p * c1 + b p ^ 2 * c2

end
end HC

end

section -- LowerH.SmallCone



/-! Tilt, step 1: the test `gap` bounds the channel outside the heavy space. -/

namespace HC.Small
open Finset Numerics S.gJob
noncomputable section
attribute [-instance] top_nonempty bot_nonempty supSet_to_nonempty infSet_to_nonempty Zero.instNonempty One.instNonempty Nontrivial.to_nonempty -- slow to fail

variable {g s σ b c d i j w : ℕ}

/-- List 0 of the vector `S`, as a bilinear form in the coordinates. -/
def coneDot (g s c : ℕ) (p q : ℕ → ℝ) : ℝ := ∑ t ∈ range (gRank g (s * last g) 0 c),
  (∑ a ∈ range (gDim g 2 s c), S.gY g (s * last g) 0 c t a * p a) * ∑ a ∈ range (gDim g 2 s c), S.gY g (s * last g) 0 c t a * q a

def rootDot (g s c : ℕ) (p q : ℕ → ℝ) : ℝ := S.gRoot g s c ^ 2 * ∑ t ∈ range (gDim g 0 s c), p t * q t

def tilted (g s c x a) := gA g s c * basis g s c x a + (tilt.t g s / gA g s c - gA g s c) *
  ∑ i ∈ range (gDim g 0 s c), basis g s c x i * ∑ y ∈ rowSet g s c, basis g s c y i * basis g s c y a

def coneGap (g s c x y) :=
  gA g s c ^ 2 * ((if x = y then S.gRoot g s c ^ 2 else 0) - rootDot g s c (basis g s c x) (basis g s c y)) +
    coneDot g s c (tilted g s c x) (tilted g s c y) - ∑ d ∈ range (nl g),
      (S.gRoot g s d ^ 2 * ∑ z ∈ rowSet g s d, mat g s c d x z * mat g s c d y z -
        rootDot g s d (grown g s c d x) (grown g s c d y) + coneDot g s d (grown g s c d x) (grown g s c d y))

theorem cone_index (hs : s < 2) : gLine g (s * last g) = 3 ∧ s * last g ≤ last g ∧ ∀ z < 2, gSide g (s * last g) z = s := by
  interval_cases s <;> simp [gLine, gSide, last, gStart, Nat.forall_lt_succ_right, sum_range_succ, add_assoc, -Order.lt_two_iff]

theorem dim_le (g s c) : gDim g 0 s c ≤ gDim g 2 s c := sum_le_sum_of_subset (by decide)

theorem tilt_env (h : S.gJob.tilt g s) : gRing g = 0 ∧ s * gSlim g = 0 := add_eq_zero.1 h.1.1

variable (h : Side g s)
include h

theorem coneGap_bar (x y) :
    coneGap g s (gBar g c) (flipRow g x) (flipRow g y) = (-1) ^ rowSign g x * (-1) ^ rowSign g y * coneGap g s c x y := by
  have e (c) : gA g s (gBar g c) = gA g s c ∧ S.gRoot g s (gBar g c) = S.gRoot g s c := by simp [gA, S.gRoot, h.key_bar]
  have h1 (c) := h.gY_bar (c := c) (k := s * last g) two_pos (by simp)
  --> h1 : ∀ (c : ℕ), gRank g (s * last g) 0 (gBar g c) = gRank g (s * last g) (gTwin g (s * last g) 0) c ∧ ∀ (r a : ℕ), S.gY g (s * last g) 0 (gBar g c) r a = (-1) ^ (gOdd g (gSide g (s * last g) 0) c a + if 0 * gLine g (s * last g) = 1 then gSector g (s * last g) / 2 else 0) * (-1) ^ gTag g (s * last g) (gTwin g (s * last g) 0) c (r + 1) * S.gY g (s * last g) (gTwin g (s * last g) 0) c r a
  simp only [show gTwin g (s * last g) 0 = 0 by simp [gTwin, sector_cases, cone_index h.lt], cone_index h.lt, two_pos, zero_mul, zero_ne_one, if_false, add_zero] at h1
  --> h1 : ∀ (c : ℕ), gRank g (s * last g) 0 (gBar g c) = gRank g (s * last g) 0 c ∧ ∀ (r a : ℕ), … = (-1) ^ gOdd g s c a * (-1) ^ gTag g (s * last g) 0 c (r + 1) * S.gY g (s * last g) 0 c r a
  have this (x a) : tilted g s (gBar g c) (flipRow g x) a = (-1) ^ rowSign g x * (-1) ^ gOdd g s c a * tilted g s c x a := by
    simp only [tilted, e, h.dim_bar, h.sum_flip, h.basis_bar, sum_signs]; ring
  rw [coneGap, coneGap, h.sum_bar]
  simp only [coneDot, rootDot, e, (Function.Involutive.injective fun x => (h.flip_flip x).1).eq_iff, h1, h.dim_bar, h.sum_flip, h.basis_bar, h.grown_bar,
    h.mat_bar, this, sum_signs]
  have : x = y → (-1 : ℝ) ^ rowSign g x * (-1) ^ rowSign g y = 1 := (· ▸ sign_mul_self _)
  generalize (-1 : ℝ) ^ rowSign g x * (-1) ^ rowSign g y = t at *
  --> t : ℝ;  this : x = y → t = 1  ⊢ (long)
  simp only [mul_left_comm _ t, ← mul_sub t, ← mul_add t, ← mul_sum _ _ t]
  split <;> [rw [this ‹_›]; skip] <;> ring

variable (ht : S.gJob.tilt g s)
include ht

theorem flat_eq (hi : i < gRows g s c) (hj : j < gRows g s c) : flat g s c i j =
    ∑ d ∈ range (nl g), S.gRoot g s d ^ 2 * ∑ y ∈ rowSet g s d, mat g s c d (rowAt g s c i) y * mat g s c d (rowAt g s c j) y := by
  have hr := (tilt_env ht).1
  --> hr : gRing g = 0
  obtain ⟨rfl, -⟩ | rfl := h.cases
  --> h : Side g 0;  ht : S.gJob.tilt g 0;  hi : i < gRows g 0 c;  hj : j < gRows g 0 c
  --> ⊢ flat g 0 c i j = ∑ d ∈ range (nl g), S.gRoot g 0 d ^ 2 * ∑ y ∈ rowSet g 0 d, mat g 0 c d (rowAt g 0 c i) y * mat g 0 c d (rowAt g 0 c j) y
  · refine (if_pos rfl).trans (sum_congr rfl fun d _ => ?_)
    --> d : ℕ;  x✝ : d ∈ range (nl g)
    --> ⊢ (if adj g c d = 1 then S.gRoot g 0 d ^ 2 * AAt g c c d i j (tolS g) else 0) = …
    by_cases e : eAdj (gSrc g) c d = 1 <;> simp [AAt, A, A_len, gWide, dense, h.dense, hr, adj, gAdj, e, mat, env_gLink, rowSet, rowAt, sum_sigma]
  --> h : Side g 1;  ht : S.gJob.tilt g 1;  hi : i < gRows g 1 c;  hj : j < gRows g 1 c
  --> ⊢ flat g 1 c i j = ∑ d ∈ range (nl g), S.gRoot g 1 d ^ 2 * ∑ y ∈ rowSet g 1 d, mat g 1 c d (rowAt g 1 c i) y * mat g 1 c d (rowAt g 1 c j) y
  have this {i} (hi : i < gRows g 1 c) : row g c i % 4096 = (rowAt g 1 c i).1 ∧ row g c i / 4096 = (rowAt g 1 c i).2.2 := by
    have := (h.row_spec hi).1
    --> this : (rowAt g 1 c i).snd.1 < gMult g c (rowAt g 1 c i).fst
    rw [(mult_spec this).2.2, if_pos hr, Nat.lt_one_iff] at this
    --> this : (rowAt g 1 c i).snd.1 = 0
    exact ⟨rfl, (Nat.mod_add_div ..).symm.trans (add_eq_left.2 (mul_eq_zero_of_right _ this))⟩
  simp only [flat, flat.v, flat.w, one_ne_zero, if_false, this hi, this hj, AA_len, AA, WW, WS, WS_len, AAt, A, A_len, gWide, dense, h.dense, S.gHalf, hr, if_true,
    adj, gAdj, mat, rowSet, env_mat1 hr (h.valid hr), rows1, sum_sigma, sum_product, env_sites hr, env_gMult hr, nl, env_labels hr, mul_sum _ _ (_ ^ 2), src]
  refine .trans (sum_congr rfl fun b _ => ?_) sum_comm
  --> b : ℕ;  x✝ : b ∈ range (eNq (gSrc g))  ⊢ (long)
  replace this (d a) : S.eW (gSrc g) c d a b = S.eW (gSrc g) a b c d := (env_valid (h.valid hr)).face.mirror ..
  rw [ite_zero_mul_ite_zero, ite_eq_left_iff.2 fun h => .symm (mul_eq_zero_of_right _ (sum_eq_zero fun _ _ => by grind only [S.eW])), mul_sum]
  refine sum_congr rfl fun d _ => ?_
  --> d : ℕ;  x✝ : d ∈ range (eNq (gSrc g))  ⊢ (long)
  by_cases h : eAdj (gSrc g) b d = 1
  --> h : eAdj (gSrc g) b d = 1  ⊢ (long)
  · simp only [h, this, sum_range_one, sum_mul]; congr! 1; /-> a✝ : x✝ ∈ range (gChi g b)  ⊢ (long) -/ ring
  --> h : ¬eAdj (gSrc g) b d = 1  ⊢ (long)
  · simp [↓this, S.eW, h]

theorem gap_eq (hc : c < nl g) (hr : gRep g c = 1) (hi : i < gRows g s c) (hj : j < gRows g s c) :
    gap g s c i j = coneGap g s c (rowAt g s c i) (rowAt g s c j) := by
  have hs := (tilt_env ht).2
  --> hs : s * gSlim g = 0
  have hk := @cone_index g s h.lt
  --> hk : gLine g (s * last g) = 3 ∧ s * last g ≤ last g ∧ ∀ z < 2, gSide g (s * last g) z = s
  have h0 {i} (hi : i < gRows g s c) (a) (ha : a < gDim g 2 s c) : LV g s c i a = tilted g s c (rowAt g s c i) a := by
    simp [LV, tilted, coef, gCoef, ht.1.2.1, hr, sum_range, UV, ha, h.M0_spec, hs, hi, tilt.t, tilt.job]
  have h1 (o z) (ho : o < 2) (hz : z < 2) : PP g (s * last g) (4 * c + o) z 0 i j = let o := if o = 1 then 5 else 6 + z; let F := F g (c * 16 + (2 * o + s))
      ∑ d ∈ range (nl g), ∑ m ∈ range (gCopies g o c d), (if z = 0 then coneDot else rootDot) g s d (F d m i ·) (F d m j ·) := by
    refine (PP_eq h.job hk.2.1 hc (by omega) hz (by simp [gLive, hr, ↓ho, ho.ne]) (.inl rfl)).trans (sum_congr rfl fun d hd => ?_)
    --> d : ℕ;  hd : d ∈ range (nl g)  ⊢ (long)
    rw [add_zero, Nat.mod_eq_of_lt hz]
    generalize e : 2 * _ + z = x
    --> x : ℕ;  e : 2 * (4 * c + o) + z = x
    --> ⊢ ∑ m ∈ range (gCopies g (kindOf g (s * last g) x) c d), ∑ t ∈ range (gRank g (s * last g) z d), FY g (s * last g) x d m t i * FY g (s * last g) x d m t j = ∑ m ∈ range (gCopies g (if o = 1 then 5 else 6 + z) c d), … g s d (fun x => F g (c * 16 + ((2 * if o = 1 then 5 else 6 + z) + s)) d m i x) fun x => F g (c * 16 + ((2 * if o = 1 then 5 else 6 + z) + s)) d m j x
    simp only [FY, kind_eq h.job hk.2.1, hk, hz, lt_irrefl, if_false, show x / 8 = c ∧ x / 2 % 4 = o ∧ x % 2 = z by omega]
    refine sum_congr rfl fun m _ => ?_
    --> m : ℕ;  x✝ : m ∈ range (gCopies g (if o = 1 then 5 else 6 + z) c d)
    --> ⊢ ∑ x ∈ range (gRank g (s * last g) z d), (∑ x_1 ∈ range (gDim g (1 + 3 / 3) s d), S.gY g (s * last g) z d x x_1 * F g … d m i x_1) * ∑ x_1 ∈ range (gDim g (1 + 3 / 3) s d), S.gY g (s * last g) z d x x_1 * F g … d m j x_1 = (if z = 0 then coneDot else rootDot) g s d (fun x => F g (c * 16 + ((2 * if o = 1 then 5 else 6 + z) + s)) d m i x) fun x => F g (c * 16 + ((2 * if o = 1 then 5 else 6 + z) + s)) d m j x
    interval_cases z; /-> hz : 0 < 2;  e : 2 * (4 * c + o) + 0 = x;  x✝ : m ∈ range (gCopies g (if o = 1 then 5 else 6 + 0) c d)  ⊢ (long) -/ rfl
    --> hz : 1 < 2;  e : 2 * (4 * c + o) + 1 = x;  x✝ : m ∈ range (gCopies g (if o = 1 then 5 else 6 + 1) c d)
    --> ⊢ (long)
    simp [rootDot, gRank, S.gY, S.gY.s, hk, (ht.2.2.1 d (mem_range.1 hd)).2.2.1.trans, mul_sum, -mul_ite]
    --> ⊢ (∑ x ∈ range (gDim g 0 s d), if x < gDim g 2 s d then S.gRoot g s d * F g (c * 16 + ((2 * if o = 1 then 5 else 7) + s)) d m i x * if x < gDim g 2 s d then S.gRoot g s d * F g (c * 16 + ((2 * if o = 1 then 5 else 7) + s)) d m j x else 0 else 0) = ∑ i_1 ∈ range (gDim g 0 s d), S.gRoot g s d ^ 2 * (F g (c * 16 + ((2 * if o = 1 then 5 else 7) + s)) d m i i_1 * F g (c * 16 + ((2 * if o = 1 then 5 else 7) + s)) d m j i_1)
    exact sum_congr rfl fun t ht => by simp only [if_pos ((mem_range.1 ht).trans_le (dim_le ..))]; /-> t : ℕ;  ht : t ∈ range (gDim g 0 s d)  ⊢ S.gRoot g s d * F g … d m i t * (S.gRoot g s d * F g … d m j t) = S.gRoot g s d ^ 2 * (F g … d m i t * F g … d m j t) -/ ring
  have h2 (z) (hz : z < 2) : PP g (s * last g) (4 * c + 1) z 0 i j =
      ∑ d ∈ range (nl g), (if z = 0 then coneDot else rootDot) g s d (grown g s c d (rowAt g s c i)) (grown g s c d (rowAt g s c j)) := by
    refine (h1 1 z one_lt_two hz).trans (sum_congr rfl fun d _ => ?_)
    --> d : ℕ;  x✝ : d ∈ range (nl g)
    --> ⊢ (∑ m ∈ range (gCopies g (if 1 = 1 then 5 else 6 + z) c d), … g s d (fun x => F g (c * 16 + ((2 * if 1 = 1 then 5 else 6 + z) + s)) d m i x) fun x => F g (c * 16 + ((2 * if 1 = 1 then 5 else 6 + z) + s)) d m j x) = (if z = 0 then coneDot else rootDot) g s d (grown g s c d (rowAt g s c i)) (grown g s c d (rowAt g s c j))
    simp only [if_true, F_eq (o := 5) (by decide) h.lt]
    obtain e | e := link_cases g c d
    --> e : gLink g c d = 0  ⊢ (long)
    · interval_cases z <;> simp [coneDot, rootDot, gCopies, e, grown_zero]
    --> e : gLink g c d = 1  ⊢ (long)
    · simp [gCopies, e, h.M1_spec, hs, hi, hj]
  rw [gap, h2 0 two_pos, h2 1 one_lt_two, flat_eq h ht hi hj, ← add_zero (4 * c)]
  simp +decide only [h1 0 0 two_pos two_pos, h1 0 1 two_pos one_lt_two, if_true, if_false, F_eq, h.lt]
  simp [coneGap, coneDot, rootDot, gCopies, hc, sum_range (n := gDim ..), h0, hi, hj, h.M0_spec, hs, h.row_inj hi hj, sum_add_distrib, coef, gCoef, ht.1.2.1, hr]

theorem coneGap_psd (hc : c < nl g) (u : _ → ℝ) : 0 ≤ ∑ x ∈ rowSet g s c, ∑ y ∈ rowSet g s c, u x * coneGap g s c x y * u y := by
  wlog hr : gRep g c = 1 generalizing c u
  --> this : ∀ {c : ℕ}, c < nl g → ∀ (u : Row1 → ℝ), gRep g c = 1 → 0 ≤ ∑ x ∈ rowSet g s c, ∑ y ∈ rowSet g s c, u x * coneGap g s c x y * u y
  --> hr : ¬gRep g c = 1
  · refine (this (h.bar_lt.2 hc) (fun x => (-1) ^ rowSign g x * u (flipRow g x)) (h.rep_bar hr)).trans_eq ?_
    --> ⊢ ∑ x ∈ rowSet g s (gBar g c), ∑ y ∈ rowSet g s (gBar g c), (-1) ^ rowSign g x * u (flipRow g x) * coneGap g s (gBar g c) x y * ((-1) ^ rowSign g y * u (flipRow g y)) = …
    simp only [h.sum_flip, coneGap_bar h, h.flip_flip]
    --> ⊢ ∑ x ∈ rowSet g s c, ∑ x_1 ∈ rowSet g s c, (-1) ^ rowSign g x * u x * ((-1) ^ rowSign g x * (-1) ^ rowSign g x_1 * coneGap g s c x x_1) * ((-1) ^ rowSign g x_1 * u x_1) = …
    exact sum_congr rfl fun x _ => sum_congr rfl fun y _ => by grind only [sign_mul_self (rowSign g x), sign_mul_self (rowSign g y)]
  --> hr : gRep g c = 1
  have e : test.n g s (c + 4) = gRows g s c := by simp [test.n, hr]
  refine (ht.2.2.2.2 (c + 4) (by omega) 0 (by simp) (u ∘ rowAt g s c)).trans_eq ?_
  --> ⊢ ∑ i ∈ range (test.n g s (c + 4)), ∑ j ∈ range (test.n g s (c + 4)), (u ∘ rowAt g s c) i * (fun i_ j_ => test.positive.entry g s (c + 4) (2 * s + 0) (max i_ j_) (min i_ j_)) i j * (u ∘ rowAt g s c) j = …
  simp only [h.sum_row (tilt_env ht).2, e]
  --> ⊢ ∑ x ∈ range (gRows g s c), ∑ x_1 ∈ range (gRows g s c), (u ∘ rowAt g s c) x * test.positive.entry g s (c + 4) (2 * s + 0) (max x x_1) (min x x_1) * (u ∘ rowAt g s c) x_1 = ∑ i ∈ range (gRows g s c), ∑ i_1 ∈ range (gRows g s c), u (rowAt g s c i) * coneGap g s c (rowAt g s c i) (rowAt g s c i_1) * u (rowAt g s c i_1)
  refine sum_congr rfl fun i hi => sum_congr rfl fun j hj => congrArg (_ * · * _) ?_
  --> i : ℕ;  hi : i ∈ range (gRows g s c);  j : ℕ;  hj : j ∈ range (gRows g s c)
  --> ⊢ test.positive.entry g s (c + 4) (2 * s + 0) (max i j) (min i j) = coneGap g s c (rowAt g s c i) (rowAt g s c j)
  rw [mem_range] at hi hj
  --> hi : i < gRows g s c;  hj : j < gRows g s c
  wlog hij : j ≤ i generalizing i j
  --> this : ∀ i < gRows g s c, ∀ j < gRows g s c, j ≤ i → test.positive.entry g s (c + 4) (2 * s + 0) (max i j) (min i j) = coneGap g s c (rowAt g s c i) (rowAt g s c j)
  --> hij : ¬j ≤ i
  · rw [max_comm, min_comm, this j hj i hi (by omega)]
    --> ⊢ coneGap g s c (rowAt g s c j) (rowAt g s c i) = coneGap g s c (rowAt g s c i) (rowAt g s c j)
    simp only [coneGap, coneDot, rootDot, eq_comm, mul_comm]
  --> hij : j ≤ i
  simp [test.positive.entry, test.T, test.T.i, e, hij, Nat.div_add_mod, hij.not_gt, hi.not_ge, gap_eq h ht hc hr hi hj]

open Matrix in
theorem capped (X) : let D := dotL g s s; let q c := ∑ i ∈ range (gDim g 0 s c), ∑ j ∈ range (gDim g 0 s c), D (dyad g s s c i j) X ^ 2
    ∑ c ∈ range (nl g), q c ≤ D X X ∧ |D X (chanL g s s X)| ≤ tilt.t g s * D X X + ∑ c ∈ range (nl g), ((tilt.t g s / gA g s c) ^ 2 - tilt.t g s) * q c := by
  intro D q
  --> D : LinearMap.BilinForm ℝ Vect;  q : ℕ → ℝ
  --> ⊢ ∑ c ∈ range (nl g), q c ≤ (D X) X ∧ |(D X) ((chanL g s s) X)| ≤ tilt.t g s * (D X) X + ∑ c ∈ range (nl g), ((tilt.t g s / gA g s c) ^ 2 - tilt.t g s) * q c
  let U (h) (c : Fin (nl g)) : Matrix (rowSet g s c) (Fin (gDim g h s c)) ℝ := of fun x a => basis g s c x a
  let Z (c : Fin (nl g)) : Matrix (rowSet g s c) (rowSet g s c) ℝ := of fun x y => X c x y
  have hl (c : Fin (nl g)) := ht.2.2.1 c c.2
  --> hl : ∀ (c : Fin (nl g)), tilt.label g s ↑c
  have hU (c) (hc : c < nl g) : ∀ a < gDim g 0 s c, ∑ b ∈ range (gDim g 0 s c), |∑ x ∈ rowSet g s c, basis g s c x a * basis g s c x b| ≤ 0.99999 := by
    wlog hr : gRep g c = 1 generalizing c
    --> this : ∀ c < nl g, gRep g c = 1 → ∀ a < gDim g 0 s c, ∑ b ∈ range (gDim g 0 s c), |∑ x ∈ rowSet g s c, basis g s c x a * basis g s c x b| ≤ 0.99999
    --> hr : ¬gRep g c = 1
    · simpa [h.dim_bar, h.sum_flip, h.basis_bar, sum_signs] using this _ (h.bar_lt.2 hc) (h.rep_bar hr)
    --> hr : gRep g c = 1
    exact fun a ha => by simpa [sum_range, UV, hr, ha, h.M0_spec, (Fin.is_lt _).trans_le (dim_le g s c)] using (hl ⟨c, hc⟩).2.2.2 a (by simpa [hr])
  replace hU (c a) : ∑ b, |((U 0 c)ᵀ * U 0 c) a b| ≤ 0.99999 := by
    simp only [sum_range, ← sum_coe_sort (rowSet ..)] at hU; /-> hU : ∀ c < nl g, ∀ a < gDim g 0 s c, ∑ i, |∑ i_1, basis g s c (↑i_1) a * basis g s c ↑i_1 ↑i| ≤ 0.99999 -/ exact hU c c.2 a a.2
  have e1 (c : Fin _) : q c = fip ((U 0 c)ᵀ * Z c * U 0 c) ((U 0 c)ᵀ * Z c * U 0 c) := by
    simp only [Matrix.mul_assoc, q, D, dyad_dot c.2, sandwich, sum_range, ← sum_coe_sort (rowSet ..), sq, mul_right_comm _ _ (X ..)]
    --> ⊢ ∑ x, ∑ x_1, (∑ i, ∑ i_1, basis g s ↑c ↑i ↑x * X ↑c ↑i ↑i_1 * basis g s ↑c ↑i_1 ↑x_1) * ∑ i, ∑ i_1, basis g s ↑c ↑i ↑x * X ↑c ↑i ↑i_1 * basis g s ↑c ↑i_1 ↑x_1 = fip ((U 0 c)ᵀ * (Z c * U 0 c)) ((U 0 c)ᵀ * (Z c * U 0 c))
    simp only [mul_assoc, ← Finset.mul_sum _ _ (basis ..)]; /-> ⊢ ∑ x, ∑ x_1, (∑ x_2, basis g s ↑c ↑x_2 ↑x * ∑ i, X ↑c ↑x_2 ↑i * basis g s ↑c ↑i ↑x_1) * ∑ x_2, basis g s ↑c ↑x_2 ↑x * ∑ i, X ↑c ↑x_2 ↑i * basis g s ↑c ↑i ↑x_1 = … -/ rfl
  have e2 : D X X = ∑ c, fip (Z c) (Z c) := by simp only [D, dotL_eq, sum_range, ← sum_coe_sort (rowSet ..)]; /-> ⊢ ∑ i, ∑ i_1, ∑ i_2, X ↑i ↑i_1 ↑i_2 * X ↑i ↑i_1 ↑i_2 = ∑ c, fip (Z c) (Z c) -/ rfl
  simp only [sum_range, e1, e2, Finset.mul_sum, ← sum_add_distrib]
  --> ⊢ ∑ x, fip ((U 0 x)ᵀ * Z x * U 0 x) ((U 0 x)ᵀ * Z x * U 0 x) ≤ ∑ c, fip (Z c) (Z c) ∧ |(D X) ((chanL g s s) X)| ≤ ∑ x, (tilt.t g s * fip (Z x) (Z x) + ((tilt.t g s / gA g s ↑x) ^ 2 - tilt.t g s) * fip ((U 0 x)ᵀ * Z x * U 0 x) ((U 0 x)ᵀ * Z x * U 0 x))
  refine ⟨sum_le_sum fun c _ => (fip_tilt (fun a => (hU c a).trans (by norm_num)) _ (mul_self_nonneg 0)).1, ?_⟩
  --> ⊢ |(D X) ((chanL g s s) X)| ≤ ∑ x, (tilt.t g s * fip (Z x) (Z x) + ((tilt.t g s / gA g s ↑x) ^ 2 - tilt.t g s) * fip ((U 0 x)ᵀ * Z x * U 0 x) ((U 0 x)ᵀ * Z x * U 0 x))
  refine le_of_eq_of_le ?_ <| (tilt_heavy (Y := fun c : Fin (nl g) => U 2 c * (finMat (gRank g (s * last g) 0 c) (gDim g 2 s c) (S.gY g (s * last g) 0 c))ᵀ)
    (e := fun c => S.gRoot g s c ^ 2) (b := fun c => tilt.t g s / gA g s c - gA g s c) h.symm (fun c => by simp [S.gRoot, S.fix]; positivity) (fun c => (hl c).1)
    (fun c => by rw [sub_nonneg, le_div_iff₀ (hl c).1, ← sq]; exact (hl c).2.1.le) hU (fun c u => ?_) Z).trans_eq ?_
  --> ⊢ |(D X) ((chanL g s s) X)| = |bvec Z ⬝ᵥ act (bchan (lblocks (nl g) (rowSet g s) (mat g s)) (lblocks (nl g) (rowSet g s) (mat g s))) (bvec Z)|
  · simp only [D, dotL_eq, chanL_eq, sandwich, sum_range, ← sum_coe_sort (rowSet ..), dotProduct, act, Fintype.sum_sigma, Fintype.sum_prod_type]; /-> ⊢ |∑ i, ∑ i_1, ∑ i_2, X ↑i ↑i_1 ↑i_2 * ∑ i_3, ∑ i_4, ∑ i_5, mat g s ↑i ↑i_3 ↑i_1 ↑i_4 * mat g s ↑i ↑i_3 ↑i_2 ↑i_5 * X ↑i_3 ↑i_4 ↑i_5| = |∑ x, ∑ x_1, ∑ y, bvec Z ⟨x, (x_1, y)⟩ * ∑ x_2, ∑ x_3, ∑ y_1, bchan … … ⟨x, (x_1, y)⟩ ⟨x_2, (x_3, y_1)⟩ * bvec Z ⟨x_2, (x_3, y_1)⟩| -/ rfl
  swap; /-> ⊢ ∑ p, (gA g s ↑p * (gA g s ↑p + (tilt.t g s / gA g s ↑p - gA g s ↑p)) * fip (Z p) (Z p) + ((gA g s ↑p + (tilt.t g s / gA g s ↑p - gA g s ↑p)) ^ 2 - gA g s ↑p * (gA g s ↑p + (tilt.t g s / gA g s ↑p - gA g s ↑p))) * fip ((U 0 p)ᵀ * Z p * U 0 p) ((U 0 p)ᵀ * Z p * U 0 p)) = … -/ simp only [add_sub_cancel, mul_div_cancel₀ _ (hl _).1.ne']
  --> c : Fin (nl g);  u : ↥(rowSet g s ↑c) → ℝ  ⊢ (long)
  obtain ⟨u, rfl⟩ := Subtype.val_injective.surjective_comp_right u
  --> u : Row1 → ℝ  ⊢ (long)
  simp only [← Matrix.mul_assoc]
  rw [Matrix.add_mul _ _ (U 2 c), Matrix.smul_mul, Matrix.smul_mul, Matrix.one_mul, Matrix.mul_assoc (U 0 c)]
  refine (coneGap_psd h ht c.2 u).trans_eq ?_
  simp only [← sum_coe_sort (rowSet ..), mul_assoc (u _), ← Finset.mul_sum]
  refine sum_congr rfl fun x _ => congrArg _ <| sum_congr rfl fun y _ => congrArg (· * _) ?_
  --> x : ↥(rowSet g s ↑c);  x✝¹ : x ∈ univ;  y : ↥(rowSet g s ↑c);  x✝ : y ∈ univ  ⊢ (long)
  simp only [coneGap, rootDot, coneDot, tilted, grown, sum_range, ← sum_coe_sort (rowSet ..), Matrix.sub_apply, Matrix.sum_apply,
    mul_comm (S.gY ..), ← mul_boole _ (S.gRoot g s c ^ 2), Subtype.val_inj]
  rfl

end
end HC.Small

end

section -- LowerH.SmallTilt


/-! Tilt, step 2: the test `form` in each of the four sectors. -/

namespace HC.Small
open Finset Numerics S.gJob
noncomputable section
attribute [-instance] top_nonempty bot_nonempty supSet_to_nonempty infSet_to_nonempty Zero.instNonempty One.instNonempty Nontrivial.to_nonempty -- slow to fail

variable {g s σ b c d i j w : ℕ}

def heavyRate (g s c : ℕ) : ℝ :=
  1 / max (((dBeta (gOwner g s) 2 / gA g s c) ^ 2 - dBeta (gOwner g s) 2) / (dBeta (gOwner g s) 3 - dBeta (gOwner g s) 2) - 1) 0.5

theorem heavyRate_pos (g s c) : 0 < heavyRate g s c := by unfold heavyRate; /-> ⊢ 0 < 1 / max (((dBeta (gOwner g s) 2 / gA g s c) ^ 2 - dBeta (gOwner g s) 2) / (dBeta (gOwner g s) 3 - dBeta (gOwner g s) 2) - 1) 0.5 -/ positivity

def images (g c a b : ℕ) : ℕ := gOrbit g c * min (a + 1 - b) 2

structure Lead (g s b w : ℕ) : Prop where
  lt : w / 4096 < nl g
  le : w % 64 + b % 2 ≤ w / 64 % 64
  dim : w / 64 % 64 < gDim g 0 s (w / 4096)
  twist : gTwist g s b w % 2 < gOrbit g (w / 4096)

theorem lead_iff : Lead g s b w ↔ w < nl g * 4096 ∧ gLead g s b w = 1 := by
  rw [gLead, Nat.one_ne_zero.ite_eq_left_iff, ← Nat.div_lt_iff_lt_mul (by decide)]
  --> ⊢ Lead g s b w ↔ w / 4096 < nl g ∧ w % 64 + b % 2 ≤ w / 64 % 64 ∧ w / 64 % 64 < gDim g 0 s (w / 4096) ∧ gTwist g s b w % 2 < gOrbit g (w / 4096)
  exact ⟨fun h => ⟨h.1, h.2, h.3, h.4⟩, fun ⟨a, b, c, d⟩ => ⟨a, b, c, d⟩⟩

theorem Lead.rep (h : Lead g s b w) : gBar g (w / 4096) ≤ w / 4096 := by have := h.twist; rw [gOrbit] at this; /-> this : gTwist g s b w % 2 < min (w / 4096 + 1 - gBar g (w / 4096)) 2 -/ omega

theorem code_spec (h : tilt.sector g s b) : let f (i : Fin (gCodes g (4 * s + b))) := code g (4 * s + b) i
    StrictMono f ∧ ∀ w, Lead g s b w ↔ ∃ i, f i = w := by
  intro f
  --> f : Fin (gCodes g (4 * s + b)) → ℕ  ⊢ StrictMono f ∧ ∀ (w : ℕ), Lead g s b w ↔ ∃ i, f i = w
  have h2 (i hi) := (h.2 i hi).imp_right lt_min_iff.1
  --> h2 : ∀ i < gCodes g (4 * s + b), gLead g s b (code g (4 * s + b) i) = 1 ∧ code g (4 * s + b) i < code g (4 * s + b) (i + 1) ∧ code g (4 * s + b) i < nl g * 4096
  have hf : StrictMono f := fun i j => strictMonoOn_Iic_of_lt_succ (fun i hi => (h2 i hi).2.1) i.2.le j.2.le
  have : univ.image f = {w ∈ range (nl g * 4096) | gLead g s b w = 1} := eq_of_subset_of_card_le (by simp [image_subset_iff, f, h2]) <| by
    --> ⊢ #({w ∈ range (nl g * 4096) | gLead g s b w = 1}) ≤ #(image f univ)
    rw [card_image_of_injective _ hf.injective, card_fin, h.1, card_filter]
    --> ⊢ (∑ i ∈ range (nl g * 4096), if gLead g s b i = 1 then 1 else 0) ≤ ∑ w ∈ range (nl g * 4096), gLead g s b w
    exact sum_le_sum fun _ _ => by split <;> omega
  exact ⟨hf, by simpa [Finset.ext_iff, lead_iff] using this.symm⟩

theorem parseval (S : Side g s) (h : tilt.sector g s b) (hc : ∀ c < nl g, tilt.label g s c) {y : ℕ → ℕ → ℕ → ℝ} (f : ℕ → ℝ) (hf : ∀ c, f (gBar g c) = f c) (h1 : ∀ c i j, y c j i = (-1) ^ b * y c i j)
    (h2 : ∀ c i j, y (gBar g c) i j = (-1) ^ (b / 2 + gOdd g s c i + gOdd g s c j) * y c i j) :
    ∑ i : Fin (gCodes g (4 * s + b)), (let w := code g (4 * s + b) i; let c := w / 4096
      f c * images g c (w / 64 % 64) (w % 64) * y c (w / 64 % 64) (w % 64) ^ 2) =
    ∑ c ∈ range (nl g), f c * ∑ i ∈ range (gDim g 0 s c), ∑ j ∈ range (gDim g 0 s c), y c i j ^ 2 := by
  obtain ⟨hm, hl⟩ := code_spec h
  --> hm : StrictMono fun i => code g (4 * s + b) ↑i
  --> hl : ∀ (w : ℕ), Lead g s b w ↔ ∃ i, (fun i => code g (4 * s + b) ↑i) i = w
  have e (n : ℕ) (x : ℝ) : ((-1) ^ n * x) ^ 2 = x ^ 2 := by rw [mul_pow, sq, sign_mul_self, one_mul]
  have (c : ℕ) := sum_tri (f := (y c · · ^ 2)) fun i j => by rw [h1, e]
  --> this : ∀ (c n : ℕ), ∑ a ∈ range n, ∑ b ∈ range n, ↑(min (a + 1 - b) 2) * y c a b ^ 2 = ∑ a ∈ range n, ∑ b ∈ range n, y c a b ^ 2
  rw [← S.sum_orbit (by simp only [S.dim_bar, hf, h2, e, implies_true])]
  --> ⊢ … = ∑ c ∈ range (nl g), ↑(gOrbit g c) * (f c * …)
  simp only [← this, mul_sum, sum_sigma']
  refine sum_of_injOn (fun i => let w := code g (4 * s + b) i; ⟨w / 4096, w / 64 % 64, w % 64⟩)
    (fun i _ j _ e => hm.injective (by simp at e; omega)) (fun i _ => ?_) (fun ⟨c, i, j⟩ hx hn => ?_) fun _ _ => by rw [images, Nat.cast_mul]; /-> x✝¹ : Fin (gCodes g (4 * s + b));  x✝ : x✝¹ ∈ univ  ⊢ (long) -/ ring
  --> i : Fin (gCodes g (4 * s + b));  x✝ : i ∈ ↑univ
  --> ⊢ (fun i => let w := code g (4 * s + b) ↑i; ⟨w / 4096, ⟨w / 64 % 64, w % 64⟩⟩) i ∈ ↑((range (nl g)).sigma fun a => (range (gDim g 0 s a)).sigma fun a_1 => range (gDim g 0 s a))
  · obtain ⟨_, _, _, -⟩ := (hl _).2 ⟨i, rfl⟩
    --> lt✝ : (fun i => code g (4 * s + b) ↑i) i / 4096 < nl g
    --> le✝ : (fun i => code g (4 * s + b) ↑i) i % 64 + b % 2 ≤ (fun i => code g (4 * s + b) ↑i) i / 64 % 64
    --> dim✝ : (fun i => code g (4 * s + b) ↑i) i / 64 % 64 < gDim g 0 s ((fun i => code g (4 * s + b) ↑i) i / 4096)
    simp only [mem_coe, mem_sigma, mem_range] at *; omega
  --> x✝ : (_ : ℕ) × (_ : ℕ) × ℕ;  c i j : ℕ
  --> hx : ⟨c, ⟨i, j⟩⟩ ∈ (range (nl g)).sigma fun a => (range (gDim g 0 s a)).sigma fun a_1 => range (gDim g 0 s a)
  --> hn : ⟨c, ⟨i, j⟩⟩ ∉ (fun i => let w := code g (4 * s + b) ↑i; ⟨w / 4096, ⟨w / 64 % 64, w % 64⟩⟩) '' ↑univ
  --> ⊢ ↑(gOrbit g ⟨c, ⟨i, j⟩⟩.fst) * (f ⟨c, ⟨i, j⟩⟩.fst * (↑(min (⟨c, ⟨i, j⟩⟩.snd.fst + 1 - ⟨c, ⟨i, j⟩⟩.snd.snd) 2) * y ⟨c, ⟨i, j⟩⟩.fst ⟨c, ⟨i, j⟩⟩.snd.fst ⟨c, ⟨i, j⟩⟩.snd.snd ^ 2)) = 0
  simp only [mem_sigma, mem_range] at hx
  --> hx : c < nl g ∧ i < gDim g 0 s c ∧ j < gDim g 0 s c
  have := (hc c hx.1).2.2.1
  --> this : gDim g 0 s c ≤ 64
  obtain ⟨w, rfl, rfl, rfl⟩ : ∃ w, w / 4096 = c ∧ w / 64 % 64 = i ∧ w % 64 = j := ⟨c * 4096 + i * 64 + j, by omega⟩
  --> ⊢ ↑(gOrbit g ⟨w / 4096, ⟨w / 64 % 64, w % 64⟩⟩.fst) * (f ⟨w / 4096, ⟨w / 64 % 64, w % 64⟩⟩.fst * (↑(min (⟨w / 4096, ⟨w / 64 % 64, w % 64⟩⟩.snd.fst + 1 - ⟨w / 4096, ⟨w / 64 % 64, w % 64⟩⟩.snd.snd) 2) * y ⟨w / 4096, ⟨w / 64 % 64, w % 64⟩⟩.fst ⟨w / 4096, ⟨w / 64 % 64, w % 64⟩⟩.snd.fst ⟨w / 4096, ⟨w / 64 % 64, w % 64⟩⟩.snd.snd ^ 2)) = 0
  contrapose! hn
  --> hn : ↑(gOrbit g ⟨w / 4096, ⟨w / 64 % 64, w % 64⟩⟩.fst) * (f ⟨w / 4096, ⟨w / 64 % 64, w % 64⟩⟩.fst * (↑(min (⟨w / 4096, ⟨w / 64 % 64, w % 64⟩⟩.snd.fst + 1 - ⟨w / 4096, ⟨w / 64 % 64, w % 64⟩⟩.snd.snd) 2) * y ⟨w / 4096, ⟨w / 64 % 64, w % 64⟩⟩.fst ⟨w / 4096, ⟨w / 64 % 64, w % 64⟩⟩.snd.fst ⟨w / 4096, ⟨w / 64 % 64, w % 64⟩⟩.snd.snd ^ 2)) ≠ 0
  --> ⊢ ⟨w / 4096, ⟨w / 64 % 64, w % 64⟩⟩ ∈ (fun a => have w := code g (4 * s + b) ↑a; ⟨w / 4096, ⟨w / 64 % 64, w % 64⟩⟩) '' ↑univ
  simp only [mul_ne_zero_iff, Nat.cast_ne_zero, sq] at hn
  --> hn : gOrbit g (w / 4096) ≠ 0 ∧ f (w / 4096) ≠ 0 ∧ min (w / 64 % 64 + 1 - w % 64) 2 ≠ 0 ∧ y (w / 4096) (w / 64 % 64) (w % 64) ≠ 0 ∧ y (w / 4096) (w / 64 % 64) (w % 64) ≠ 0
  have e {n : ℕ} (h) : n % 2 = 0 := Nat.even_iff.1 <| (neg_one_pow_eq_one_iff_even (by norm_num)).1 ((right_eq_mul₀ hn.2.2.2.1).1 h)
  have e1 (h : w % 64 = w / 64 % 64) := e (n := b) (by rw [h, ← h1])
  --> e1 : w % 64 = w / 64 % 64 → b % 2 = 0
  have e2 (h : gBar g (w / 4096) = w / 4096) := e (n := gTwist g s b w) (by rw [gTwist, ← h2, h])
  --> e2 : gBar g (w / 4096) = w / 4096 → gTwist g s b w % 2 = 0
  obtain ⟨i, rfl⟩ := (hl w).1 ⟨hx.1, by omega, hx.2.1, by rw [gOrbit] at hn ⊢; /-> hn : min (w / 4096 + 1 - gBar g (w / 4096)) 2 ≠ 0 ∧ …  ⊢ gTwist g s b w % 2 < min (w / 4096 + 1 - gBar g (w / 4096)) 2 -/ omega⟩
  --> i : Fin (gCodes g (4 * s + b));  this : gDim g 0 s ((fun i => code g (4 * s + b) ↑i) i / 4096) ≤ 64
  --> hx : (fun i => code g (4 * s + b) ↑i) i / 4096 < nl g ∧ (fun i => code g (4 * s + b) ↑i) i / 64 % 64 < gDim g 0 s ((fun i => code g (4 * s + b) ↑i) i / 4096) ∧ (fun i => code g (4 * s + b) ↑i) i % 64 < gDim g 0 s ((fun i => code g (4 * s + b) ↑i) i / 4096)
  --> e : ∀ {n : ℕ}, y ((fun i => code g (4 * s + b) ↑i) i / 4096) ((fun i => code g (4 * s + b) ↑i) i / 64 % 64) ((fun i => code g (4 * s + b) ↑i) i % 64) = (-1) ^ n * y ((fun i => code g (4 * s + b) ↑i) i / 4096) ((fun i => code g (4 * s + b) ↑i) i / 64 % 64) ((fun i => code g (4 * s + b) ↑i) i % 64) → n % 2 = 0
  --> e1 : (fun i => code g (4 * s + b) ↑i) i % 64 = (fun i => code g (4 * s + b) ↑i) i / 64 % 64 → b % 2 = 0
  --> e2 : gBar g ((fun i => code g (4 * s + b) ↑i) i / 4096) = (fun i => code g (4 * s + b) ↑i) i / 4096 → gTwist g s b ((fun i => code g (4 * s + b) ↑i) i) % 2 = 0
  --> ⊢ ⟨(fun i => code g (4 * s + b) ↑i) i / 4096, ⟨(fun i => code g (4 * s + b) ↑i) i / 64 % 64, (fun i => code g (4 * s + b) ↑i) i % 64⟩⟩ ∈ …
  exact ⟨i, mem_univ _, rfl⟩

theorem H_dot (z) : ∑ k ∈ range (H_len g z b), H g z b i 0 k * H g z b j 1 k =
    ∑ l : Fin (gUses g z b), (right g z b j l * left g z b i l + right g z b i l * left g z b j l) := by
  rw [H_len]; /-> ⊢ ∑ k ∈ range (2 * gUses g z b), H g z b i 0 k * H g z b j 1 k = … -/ induction gUses g z b <;> simp_all [mul_add, sum_range_succ, Fin.sum_univ_castSucc, Nat.mul_add_div, add_assoc, H, mul_comm (left ..)]

theorem four_x {o} (hs : s < 2) (ho : o < 3) : four.x g o s b i j / 16 = i / 4096 ∧ four.x g o s b i j % 16 / 2 = o ∧ four.x g o s b i j % 2 = s := by
  rw [four.x]; /-> ⊢ (i / 4096 * 16 + 2 * o + s) / 16 = i / 4096 ∧ (i / 4096 * 16 + 2 * o + s) % 16 / 2 = o ∧ (i / 4096 * 16 + 2 * o + s) % 2 = s -/ omega

theorem sector_le (side : Side g s) (h : S.gJob.tilt g s) (hσ : σ < 2) (hb : b < 4) {E : Type*} [AddCommGroup E] [Module ℝ E] {D : LinearMap.BilinForm ℝ E}
    {T : Module.End ℝ E} {Q : Submodule ℝ E} {v X : ℕ → E} {y : E → ℕ → ℕ → ℕ → ℝ}
    (hD : ∀ u w, D u w = D w u) (h0 : ∀ u, 0 ≤ D u u) (hT : ∀ u w, D (T u) w = D u (T w)) (hQ : ∀ w, v w ∈ Q)
    (h1 : ∀ u ∈ Q, ∀ c i j, y u c j i = (-1) ^ b * y u c i j)
    (h2 : ∀ u ∈ Q, ∀ c i j, y u (gBar g c) i j = (-1) ^ (b / 2 + gOdd g s c i + gOdd g s c j) * y u c i j)
    (hv : ∀ u ∈ Q, ∀ w, Lead g s b w → D (v w) u = y u (w / 4096) (w / 64 % 64) (w % 64))
    (cap : ∀ u, let q c := ∑ i ∈ range (gDim g 0 s c), ∑ j ∈ range (gDim g 0 s c), y u c i j ^ 2; ∑ c ∈ range (nl g), q c ≤ D u u ∧
      |D u (T u)| ≤ tilt.t g s * D u u + ∑ c ∈ range (nl g), ((tilt.t g s / gA g s c) ^ 2 - tilt.t g s) * q c)
    (h4 : ∀ o < 3, ∀ x w, Lead g s b x → Lead g s b w → (o = 2 → w ≤ x) → four g o s b x w = D (v x) (T^[o] (v w)))
    (hX : ∀ l < gUses g (2 * s + σ) b, let k := vec g (2 * s + σ) b; (∀ o < 2, ∀ w, Lead g s b w → «lift» g (k l) o w = D (v w) (T^[o] (X l))) ∧
      ∀ m < gUses g (2 * s + σ) b, gram g 0 (max (k l) (k m)) (min (k l) (k m)) = D (X m) (X l)) :
    ∀ u ∈ Q, (-1) ^ σ * D u (T u) ≤ dBeta (gOwner g s) σ * D u u +
      ∑ l : Fin (gUses g (2 * s + σ) b), mu g (2 * s + σ) (vec g (2 * s + σ) b l) * D (X l) u ^ 2 := by
  obtain ⟨⟨-, on, t1, t2⟩, -, hc, hs, ht⟩ := h
  --> on : gTilt g s = 1;  t1 : max (tilt.t g s) 0.125 < dBeta (tilt.job g s) 3
  --> t2 : dBeta (tilt.job g s) 3 ≤ min (dBeta (tilt.job g s) 0) (dBeta (tilt.job g s) 1)
  --> hc : ∀ c < nl g, tilt.label g s c;  hs : ∀ b < 4, tilt.sector g s b;  ht : ∀ x < nl g + 4, test g s x
  replace t1 : dBeta (gOwner g s) 2 < dBeta (gOwner g s) 3 := (max_lt_iff.1 t1).1
  replace t2 : dBeta (gOwner g s) 3 ≤ dBeta (gOwner g s) σ := t2.trans (by interval_cases σ; /-> hσ : 0 < 2;  hX : ∀ l < gUses g (2 * s + 0) b, let k := vec g (2 * s + 0) b; … ∧ ∀ m < gUses g (2 * s + 0) b, …  ⊢ min (dBeta (tilt.job g s) 0) (dBeta (tilt.job g s) 1) ≤ dBeta (gOwner g s) 0 -/ exacts [min_le_left .., min_le_right ..])
  obtain ⟨hm, hl⟩ := code_spec (hs b hb)
  --> hm : StrictMono fun i => code g (4 * s + b) ↑i
  --> hl : ∀ (w : ℕ), Lead g s b w ↔ ∃ i, (fun i => code g (4 * s + b) ↑i) i = w
  replace hl (i : Fin _) : Lead g s b (code g (4 * s + b) i) := (hl _).2 ⟨i, rfl⟩
  replace ht := ht b (by omega) σ (by rwa [if_pos hb])
  --> ht : test.positive g s b (2 * s + σ)
  obtain ⟨z, hz⟩ : ∃ z, 2 * s + σ = z := ⟨_, rfl⟩
  rw [hz] at hX ⊢
  --> hX : ∀ l < gUses g z b, let k := vec g z b; … ∧ ∀ m < gUses g z b, …
  --> ⊢ ∀ u ∈ Q, (-1) ^ σ * (D u) (T u) ≤ dBeta (gOwner g s) σ * (D u) u + ∑ l, mu g z (vec g z b ↑l) * (D (X ↑l)) u ^ 2
  rw [hz, test.positive, test.n, if_pos hb] at ht
  --> ht : psd (gCodes g (4 * s + b)) fun i_ j_ => test.positive.entry g s b z (max i_ j_) (min i_ j_)
  have e : (z / 2 = s ∧ z % 2 = σ ∧ 2 * s / 2 = s ∧ s * 4 = 4 * s ∧ s * 2 = 2 * s) ∧ (b + 4) % 4 = b ∧ b % 4 = b ∧ ¬b + 4 < 4 ∧ ¬4 ≤ b ∧ b < 4 := by omega
  have e1 : (-1 : ℝ) ^ z = (-1) ^ σ := by simp [← hz, pow_add]
  have hr {w} (h : Lead g s b w) : gTilt g s * gRep g (w / 4096) ≠ 0 := by simp [on, gRep, h.twist.ne_zero]
  have hw {w} (h : Lead g s b w) : weight g 4 z w * weight g 2 z w = 1 ∧ ∀ x y, weight g 2 z w * x * (weight g 2 z w * y) =
      (1 + heavyRate g s (w / 4096)) * images g (w / 4096) (w / 64 % 64) (w % 64) * (x * y) / 4 := by
    have := heavyRate_pos g s (w / 4096); have := h.twist.pos; have := h.le
    --> this✝¹ : 0 < heavyRate g s (w / 4096);  this✝ : 0 < gOrbit g (w / 4096)
    --> this : w % 64 + b % 2 ≤ w / 64 % 64
    obtain ⟨m, hm⟩ : ∃ m, min (w / 64 % 64 - w % 64) 1 = m ∧ min (w / 64 % 64 + 1 - w % 64) 2 = 1 + m ∧ m < 2 := ⟨_, rfl, by omega⟩
    have : weight g 2 z w = √((1 + heavyRate g s (w / 4096)) * gOrbit g (w / 4096) * (1 + m : ℕ)) / 2 ∧ weight g 4 z w = 1 / weight g 2 z w := by
      simp only [weight, coef, e, if_pos (hr h), hm, gCoef]
      obtain rfl | rfl : m = 0 ∨ m = 1 := by omega
      exacts [⟨rfl, rfl⟩, ⟨rfl, rfl⟩]
    simp only [this, images, hm, Nat.cast_mul]
    refine ⟨one_div_mul_cancel (by positivity), fun x y => ?_⟩
    --> h1 : ∀ u ∈ Q, ∀ (c i j : ℕ), y✝ u c j i = (-1) ^ b * y✝ u c i j
    --> h2 : ∀ u ∈ Q, ∀ (c i j : ℕ), y✝ u (gBar g c) i j = (-1) ^ (b / 2 + gOdd g s c i + gOdd g s c j) * y✝ u c i j
    --> hv : ∀ u ∈ Q, ∀ (w : ℕ), Lead g s b w → (D (v w)) u = y✝ u (w / 4096) (w / 64 % 64) (w % 64)
    --> cap : ∀ (u : E), let q := fun c => ∑ i ∈ range (gDim g 0 s c), ∑ j ∈ range (gDim g 0 s c), y✝ u c i j ^ 2; …
    --> x y : ℝ
    --> ⊢ √((1 + heavyRate g s (w / 4096)) * ↑(gOrbit g (w / 4096)) * ↑(1 + m)) / 2 * x * (√((1 + heavyRate g s (w / 4096)) * ↑(gOrbit g (w / 4096)) * ↑(1 + m)) / 2 * y) = (1 + heavyRate g s (w / 4096)) * (↑(gOrbit g (w / 4096)) * ↑(1 + m)) * (x * y) / 4
    rw [mul_mul_mul_comm, div_mul_div_comm, Real.mul_self_sqrt (by positivity)]; /-> ⊢ … * ↑(1 + m) / (2 * 2) * (x * y) = … -/ ring
  have hw2 : weight g 2 (2 * s) = weight g 2 z := by ext; /-> ⊢ weight g 2 (2 * s) x✝ = weight g 2 z x✝ -/ simp only [weight, e]
  have h5 {x w} (hx : Lead g s b x) (hw : Lead g s b w) (h : x / 4096 ≠ w / 4096) : D (v x) (v w) = 0 := by
    have : x / 4096 ≠ gBar g (w / 4096) := by grind only [hx.rep, hw.rep, side.bar_bar]
    exact (h4 0 (by decide) x w hx hw (by simp)).symm.trans (by simp [four, both, gCopies, four_x side.lt, bar, h, this])
  have hk {w} (h : Lead g s b w) : let c := w / 4096; let β := dBeta (gOwner g s) σ; let d := β - dBeta (gOwner g s) 2; let p := heavyRate g s c * β
      coef g 0 z c = (d + p) * β / 4 ∧ coef g 1 z c = (d + p) / 4 ∧ coef g 8 z c = d / 8 + 0 ∧ coef g 9 z c = d / 8 + p / 4 := by
    simp only [coef, gCoef, e, if_pos (hr h)]; exact ⟨rfl, rfl, rfl, rfl⟩
  refine ladder (v := fun i : Fin (gCodes g (4 * s + b)) => v (code g (4 * s + b) i)) (π := fun i => heavyRate g s (code g (4 * s + b) i / 4096))
    (ν := fun i => let w := code g (4 * s + b) i; images g (w / 4096) (w / 64 % 64) (w % 64))
    (ρ := fun l : Fin (gUses g z b) => S.fix (2 * gSoft (first g + vec g z b l) σ) 9) (L := (left g z b · ·)) (R := (right g z b · ·))
    (E := fun i j => test.positive.entry g s b z (max i j) (min i j)) hD h0 (fun _ => heavyRate_pos ..)
    (fun i j => (eq_or_ne _ _).imp (congrArg _) (h5 (hl i) (hl j))) rfl hT (sign_mul_self σ) (sub_pos.2 (t1.trans_le t2))
    (show 0 < S.fix 2 30 by simp [S.fix]) (fun l => by simp [mu, S.fix, div_nonneg]) (fun _ => hQ _) (fun u hu => ?_) (fun u hu => ?_)
    (fun i l => ?_) (fun i j => ?_) (Fin.val_injective.surjective_comp_right.forall.2 fun x => by simpa [sum_range] using ht x)
  --> u : E;  hu : u ∈ Q
  --> ⊢ ∑ i, (let w := code g (4 * s + b) ↑i; ↑(images g (w / 4096) (w / 64 % 64) (w % 64))) * (D (v (code g (4 * s + b) ↑i))) u ^ 2 ≤ (D u) u
  · simpa only [hv u hu, hl, one_mul] using (parseval side (hs b hb) hc (fun _ => 1) (fun _ => rfl) (h1 u hu) (h2 u hu)).trans_le (by simpa using (cap u).1)
  --> u : E;  hu : u ∈ Q
  --> ⊢ (-1) ^ σ * (D u) (T u) ≤ (dBeta (gOwner g s) σ - (dBeta (gOwner g s) σ - dBeta (gOwner g s) 2)) * (D u) u + ∑ i, ((dBeta (gOwner g s) σ - dBeta (gOwner g s) 2) * (1 + (heavyRate g s (code g (4 * s + b) ↑i / 4096))⁻¹) * let w := code g (4 * s + b) ↑i; ↑(images g (w / 4096) (w / 64 % 64) (w % 64))) * (D (v (code g (4 * s + b) ↑i))) u ^ 2
  · simp only [hv u hu, hl, sub_sub_cancel]
    --> ⊢ (-1) ^ σ * (D u) (T u) ≤ dBeta (gOwner g s) 2 * (D u) u + ∑ x, … * (1 + (heavyRate g s (code g (4 * s + b) ↑x / 4096))⁻¹) * ↑(images g (code g (4 * s + b) ↑x / 4096) (code g (4 * s + b) ↑x / 64 % 64) (code g (4 * s + b) ↑x % 64)) * y u (code g (4 * s + b) ↑x / 4096) (code g (4 * s + b) ↑x / 64 % 64) (code g (4 * s + b) ↑x % 64) ^ 2
    refine (le_of_abs_le (by simpa [tilt.t, tilt.job] using (cap u).2)).trans <| add_le_add_right (le_of_le_of_eq (sum_le_sum fun c _ => ?_)
      (parseval side (hs b hb) hc (fun c => _ * (1 + (heavyRate g s c)⁻¹)) (by simp only [heavyRate, gA, side.key_bar, implies_true]) (h1 u hu) (h2 u hu)).symm) _
    --> c : ℕ;  x✝ : c ∈ range (nl g)
    --> ⊢ ((dBeta (gOwner g s) 2 / gA g s c) ^ 2 - dBeta (gOwner g s) 2) * ∑ i ∈ range (gDim g 0 s c), ∑ j ∈ range (gDim g 0 s c), y u c i j ^ 2 ≤ … * (1 + (heavyRate g s c)⁻¹) * ∑ i ∈ range (gDim g 0 s c), ∑ j ∈ range (gDim g 0 s c), y u c i j ^ 2
    gcongr ?_ * _
    --> ⊢ … - dBeta (gOwner g s) 2 ≤ …
    have := sub_pos.2 t1
    --> this : 0 < dBeta (gOwner g s) 3 - dBeta (gOwner g s) 2
    grw [heavyRate, one_div, inv_inv, ← t2, ← le_max_left, add_sub_cancel, mul_div_cancel₀ _ this.ne']
  --> i : Fin (gCodes g (4 * s + b));  l : Fin (gUses g z b)  ⊢ (long)
  · simp only [right, right.k, right.h, part, part.k, part.w, cross, cross.j, cross.k, R, R.w, R.x, R_len, e, e1, hw2, sum_range, hw (hl _), hk (hl _)]
    have (u : E) := (hD ..).trans (hT (v (code g (4 * s + b) i)) u)
    --> this : ∀ (u : E), (D u) (T (v (code g (4 * s + b) ↑i))) = (D (v (code g (4 * s + b) ↑i))) (T u)
    --> ⊢ (long)
    simp [h4, hX, hl, heavyForm_apply, ← sum_div, this, mul_comm (D _ (X l)), hT, i.2.not_ge, l.2.not_ge]
    norm_num [S.fix]; left; ring_nf
  --> i j : Fin (gCodes g (4 * s + b))  ⊢ (long)
  wlog hij : j ≤ i generalizing i j
  --> hij : ¬j ≤ i  ⊢ (long)
  · rw [max_comm, min_comm, this j i (le_of_not_ge hij)]
    simp only [heavyForm_apply, @eq_comm _ j, sum_add_distrib, mul_comm (D _ _) (D _ _)]
    rw [hD (T _), hD (v (code _ _ j)), ← hT (v (code _ _ j)), hD (T (v (code _ _ j)))]
    obtain h | h := eq_or_ne (code g (4 * s + b) i / 4096) (code g (4 * s + b) j / 4096) <;> [rw [h]; rw [h5 (hl i) (hl j) h]] <;> ring
  --> hij : j ≤ i  ⊢ (long)
  have h6 {x w} (hx : Lead g s b x) (hw : Lead g s b w) (h : gLink g (x / 4096) (w / 4096) + gLink g (x / 4096) (bar g (w / 4096)) = 0) :
    D (v x) (T (v w)) = 0 := (h4 1 (by decide) x w hx hw (by simp)).symm.trans (by simp [four, both, gCopies, four_x side.lt, add_eq_zero.1 h])
  have hB {n} (v : Fin n → E) (W u w) : heavyForm D v W u w = ∑ k, W k * (D u (v k) * D w (v k)) - D u w := by
    simp only [heavyForm_apply, hD]
  have h7 := hm.monotone hij
  --> h7 : code g (4 * s + b) ↑j ≤ code g (4 * s + b) ↑i  ⊢ (long)
  rw [Fin.le_def] at hij
  --> hij : ↑j ≤ ↑i  ⊢ (long)
  simp +decide only [test.positive.entry, test.T, test.T.i, test.n, form, form.c, form.d, form.v, form.w, ↓H_dot, R, R.w, R.x, R_len, e, e1, hw2,
    max_eq_left hij, min_eq_right hij, Nat.div_add_mod, hk (hl _), hij.not_gt, i.2.not_ge, if_true, if_false, h4, hl, h7, false_implies, Fin.val_inj]
  simp only [sum_range, hw (hl _), mul_left_comm (weight g 4 _ _) (_ ^ σ), ← mul_assoc (weight g 4 _ _)]
  rw [ite_eq_right_iff.2 fun h : _ + _ = 0 => by simp [h6 (hl i) (hl j) h], ite_eq_left_iff.2 fun h => by simp [h5 (hl i) (hl j) h, show i ≠ j from fun e => h (e ▸ rfl)]]
  simp [h4, hl, hB, ← sum_div, hT, show S.fix 2 2 = 4⁻¹ by norm_num [S.fix]]
  ring

theorem part_vec (z a) : gPart g (4 * z + 4) b a = if gSector g (gVec g z a) = b then 1 else 0 := by simp [gPart]

theorem vec_mem {z} (h : i < gUses g z b) : ∃ a < gVecs g z, gSector g (gVec g z a) = b ∧ vec g z b i = gVec g z a := by
  obtain ⟨a, ha, j, hj, e, -⟩ := item_mem h
  --> a : ℕ;  ha : a < gVecs g z;  j : ℕ;  hj : j < gPart g (4 * z + 4) b a
  --> e : gItem g (4 * z + 4) b (gVecs g z) i = j * 4096 + a
  rw [part_vec] at hj
  --> hj : j < if gSector g (gVec g z a) = b then 1 else 0
  split at hj
  --> h✝ : gSector g (gVec g z a) = b;  hj : j < 1
  exacts [⟨a, ha, ‹_›, by simp [vec, h, e, Nat.lt_one_iff.1 hj]⟩, by omega]

theorem sum_vec (z) (f : ℕ → ℝ) : ∑ b ∈ range 4, ∑ l : Fin (gUses g z b), f (vec g z b l) = ∑ a ∈ range (gVecs g z), f (gVec g z a) := by
  have (k : ℕ) : gSector g k < 4 := by dsimp only [gSector]; /-> ⊢ (if gLine g k = 3 then 0 else if gLine g k = 1 then gType (gFirst g + k) % 4 / 2 * 2 + 1 else gType (gFirst g + k) % 4) < 4 -/ split_ifs <;> omega
  trans ∑ b ∈ range 4, ∑ a ∈ range (gVecs g z), if gSector g (gVec g z a) = b then f (gVec g z a) else 0
  --> ⊢ … = ∑ b ∈ range 4, ∑ a ∈ range (gVecs g z), if gSector g (gVec g z a) = b then f (gVec g z a) else 0
  · refine sum_congr rfl fun b _ => .trans (sum_congr rfl fun l _ => congrArg f (if_pos l.2)) <|
      (sum_range _).symm.trans <| (sum_item _ _ fun a => f (gVec g z a)).trans <| sum_congr rfl fun a _ => ?_
    --> b : ℕ;  x✝¹ : b ∈ range 4;  a : ℕ;  x✝ : a ∈ range (gVecs g z)
    --> ⊢ ∑ i ∈ range (gPart g (4 * z + 4) b a), f (gVec g z (i * 4096 + a)) = …
    rw [part_vec]; /-> ⊢ ∑ i ∈ range (if gSector g (gVec g z a) = b then 1 else 0), f (gVec g z (i * 4096 + a)) = … -/ split <;> simp
  --> ⊢ (∑ b ∈ range 4, ∑ a ∈ range (gVecs g z), if gSector g (gVec g z a) = b then f (gVec g z a) else 0) = …
  · rw [sum_comm]; /-> ⊢ (∑ y ∈ range (gVecs g z), ∑ x ∈ range 4, if gSector g (gVec g z y) = x then f (gVec g z y) else 0) = … -/ simp [this]

theorem Side.kron_eq (h : Side g s) (hs : s * gSlim g = 0) {o x} (ho : o < 3) (hx : Lead g s b x) (hd : d < nl g) (e : o = 2 → gKey g d ≤ x / 4096) (w i j) :
    kron g (four.x g o s b x w) d x i j = (if o = 2 ∧ x / 4096 = gKey g d then 2⁻¹ else 1) *
      dotL g s s (dyad g s s (x / 4096) (x / 64 % 64) (x % 64)) ((chanL g s s)^[o] (dyad g s s d i j)) := by
  refine .trans ?_ ((FF_eq h h ho hx.lt hx.rep (fun _ => by rw [add_mul, hs]) hd).trans (congrArg₂ _ ?_ (congrArg _ (Module.End.pow_apply ..))))
  --> ⊢ kron g (four.x g o s b x w) d x i j = FF g s s o (x / 4096) d (x / 64 % 64) (x % 64) i j
  · simp only [kron, Ft_len, four_x h.lt ho]; rw [four.x, add_assoc]; /-> ⊢ ∑ x_1 ∈ range (gCopies g o (x / 4096) d), Ft g (x / 4096 * 16 + (2 * o + s)) d (x / 64 % 64) i x_1 * Ft g (x / 4096 * 16 + (2 * o + s)) d (x % 64) j x_1 = … -/ rfl
  --> ⊢ share g o (x / 4096) d = if o = 2 ∧ x / 4096 = gKey g d then 2⁻¹ else 1
  rw [share, gKey, max_eq_left hx.rep, ite_and]
  --> ⊢ (if o = 2 then ↑(min (x / 4096 + 1 - gKey g d) 2) / 2 else 1) = if o = 2 then if x / 4096 = gKey g d then 2⁻¹ else 1 else 1
  refine ite_congr rfl (fun _ => ?_) fun _ => rfl
  --> x✝ : o = 2  ⊢ ↑(min (x / 4096 + 1 - gKey g d) 2) / 2 = if x / 4096 = gKey g d then 2⁻¹ else 1
  split <;> [simp [‹_ = gKey ..›]; (rw [min_eq_right (by omega)]; /-> h✝ : ¬x / 4096 = gKey g d  ⊢ ↑2 / 2 = 1 -/ simp)]

theorem tilt_le (he : S.eAll) (hj : S.gJob g) {x} (hl : line g x) (ht : S.gJob.tilt g s) (hp : dKind x = 2 * s) (hσ : σ < 2)
    (hK : ∀ a < gVecs g (2 * s + σ), gVec g (2 * s + σ) a < gStart g (2 * s) + gK g (2 * s)) (u) :
    (-1) ^ σ * dotL g s s u (chanL g s s u) ≤ dBeta (gOwner g s) σ * dotL g s s u u +
      ∑ a ∈ range (gVecs g (2 * s + σ)), mu g (2 * s + σ) (gVec g (2 * s + σ) a) * dotL g s s (trial g s s (gVec g (2 * s + σ) a)) u ^ 2 := by
  have e : (2 * s + 1) / 2 = s ∧ 2 * s / 2 = s ∧ (2 * s + σ) / 2 * 2 = 2 * s := by omega
  have hG (k l) := G_eq (k := k) (l := l) he hj hl two_pos
  --> hG : ∀ (k l : ℕ), k < gK g (dKind x) → l < gK g (dKind x) → G g (dKind x) 0 k l = ((lineDot g (dKind x)) (lineVec g (dKind x) k)) ((lineChan g (dKind x) ^ 0) (lineVec g (dKind x) l))
  obtain ⟨h, -, h3⟩ := line_sides he hj hl
  --> h : Side g ((dKind x + 1) / 2);  h3 : dKind x < 3
  simp only [lineDot, lineVec, hp, e, G, ← Nat.add_max_add_left, ← Nat.add_min_add_left] at h h3 hG
  --> h : Side g s;  h3 : 2 * s < 3
  --> hG : ∀ (k l : ℕ), k < gK g (2 * s) → l < gK g (2 * s) → gram g 0 (max (gStart g (2 * s) + k) (gStart g (2 * s) + l)) (min (gStart g (2 * s) + k) (gStart g (2 * s) + l)) = ((dotL g s s) (trial g s s (gStart g (2 * s) + k))) ((lineChan g (2 * s) ^ 0) (trial g s s (gStart g (2 * s) + l)))
  have hA := @mirror_swap g s
  --> hA : Mirror g s s swapL
  have hB := mirror_flip h h
  --> hB : Mirror g s s (flipL g)
  have hc (u) : swapL (flipL g u) = flipL g (swapL u) := by ext; dsimp [swapL, flipL]; /-> x✝¹ x✝ : Row1  ⊢ (-1) ^ rowSign g x✝ * (-1) ^ rowSign g x✝¹ * u (gBar g x✝²) (flipRow g x✝) (flipRow g x✝¹) = (-1) ^ rowSign g x✝¹ * (-1) ^ rowSign g x✝ * u (gBar g x✝²) (flipRow g x✝) (flipRow g x✝¹) -/ ring
  let Q (b : ℕ) := swapL.eigenspace ((-1) ^ b) ⊓ (flipL g).eigenspace ((-1) ^ (b / 2))
  have hQ {b u} : u ∈ Q b ↔ _ := and_congr Module.End.mem_eigenspace_iff Module.End.mem_eigenspace_iff
  --> hQ : ∀ {b : ℕ} {u : Vect}, u ∈ Q b ↔ swapL u = (-1) ^ b • u ∧ (flipL g) u = (-1) ^ (b / 2) • u
  obtain ⟨p, hp⟩ : ∃ p : ℕ → Vect → Vect, ∀ b u, p b u = let u := u + (-1 : ℝ) ^ b • swapL u; (4⁻¹ : ℝ) • (u + (-1 : ℝ) ^ (b / 2) • flipL g u) := ⟨_, fun _ _ => rfl⟩
  have p1 (b u) : p b u ∈ Q b := hQ.2 <| by
    --> b : ℕ  ⊢ swapL (p b u) = (-1) ^ b • p b u ∧ (flipL g) (p b u) = (-1) ^ (b / 2) • p b u
    simp only [hp, map_add, map_smul, hA.inv, hB.inv, hc]
    obtain h | h := neg_one_pow_eq_or ℝ b <;> obtain h' | h' := neg_one_pow_eq_or ℝ (b / 2) <;> rw [h, h'] <;> constructor <;> module
  have p2 {b u} (h : u ∈ Q b) (o w) : dotL g s s (p b w) ((chanL g s s)^[o] u) = dotL g s s w ((chanL g s s)^[o] u) := by
    simp only [hp, ← Module.End.pow_apply, map_add, LinearMap.add_apply, LinearMap.smul_apply, hA.dot, hB.dot, map_smul, hA.pow, hB.pow, hQ.1 h, smul_eq_mul]
    --> ⊢ 4⁻¹ * (((dotL g s s) w) ((chanL g s s ^ o) u) + (-1) ^ b * ((-1) ^ b * ((dotL g s s) w) ((chanL g s s ^ o) u)) + (-1) ^ (b / 2) * ((-1) ^ (b / 2) * ((dotL g s s) w) ((chanL g s s ^ o) u) + (-1) ^ b * ((-1) ^ (b / 2) * ((-1) ^ b * ((dotL g s s) w) ((chanL g s s ^ o) u))))) = ((dotL g s s) w) ((chanL g s s ^ o) u)
    obtain h | h := neg_one_pow_eq_or ℝ b <;> obtain h' | h' := neg_one_pow_eq_or ℝ (b / 2) <;> rw [h, h'] <;> ring
  have p3 (o) : dotL g s s u ((chanL g s s)^[o] u) = ∑ b ∈ range 4, dotL g s s (p b u) ((chanL g s s)^[o] (p b u)) := by
    simp only [p2 (p1 ..)]; simp only [← Module.End.pow_apply, ← map_sum]
    --> ⊢ ((dotL g s s) u) ((chanL g s s ^ o) u) = ((dotL g s s) u) ((chanL g s s ^ o) (∑ x ∈ range 4, p x u))
    congr 2; norm_num [sum_range_succ, hp]; /-> ⊢ u = (1 / 4) • u + (1 / 4) • swapL u + ((1 / 4) • (flipL g) u + (1 / 4) • (flipL g) (swapL u)) + ((1 / 4) • u + -((1 / 4) • swapL u) + ((1 / 4) • (flipL g) u + -((1 / 4) • (flipL g) (swapL u)))) + ((1 / 4) • u + (1 / 4) • swapL u + (-((1 / 4) • (flipL g) u) + -((1 / 4) • (flipL g) (swapL u)))) + ((1 / 4) • u + -((1 / 4) • swapL u) + (-((1 / 4) • (flipL g) u) + (1 / 4) • (flipL g) (swapL u))) -/ module
  rw [← sum_vec _ fun k => mu g _ k * dotL g s s (trial g s s k) u ^ 2, show dotL g s s u u = _ from p3 0, show dotL g s s u (chanL g s s u) = _ from p3 1,
    mul_sum, mul_sum, ← sum_add_distrib]
  --> ⊢ ∑ i ∈ range 4, (-1) ^ σ * ((dotL g s s) (p i u)) ((⇑(chanL g s s))^[1] (p i u)) ≤ ∑ x ∈ range 4, (dBeta (gOwner g s) σ * ((dotL g s s) (p x u)) ((⇑(chanL g s s))^[0] (p x u)) + ∑ l, mu g (2 * s + σ) (vec g (2 * s + σ) x ↑l) * ((dotL g s s) (trial g s s (vec g (2 * s + σ) x ↑l))) u ^ 2)
  refine sum_le_sum fun b hb => ?_
  --> b : ℕ;  hb : b ∈ range 4
  --> ⊢ (-1) ^ σ * ((dotL g s s) (p b u)) ((⇑(chanL g s s))^[1] (p b u)) ≤ dBeta (gOwner g s) σ * ((dotL g s s) (p b u)) ((⇑(chanL g s s))^[0] (p b u)) + ∑ l, mu g (2 * s + σ) (vec g (2 * s + σ) b ↑l) * ((dotL g s s) (trial g s s (vec g (2 * s + σ) b ↑l))) u ^ 2
  have hv (l) (hl : l < gUses g (2 * s + σ) b) : let k := vec g (2 * s + σ) b l
      (∃ j < gK g (2 * s), k = gStart g (2 * s) + j) ∧ OnLine g s s k ∧ trial g s s k ∈ Q b := by
    obtain ⟨a, ha, rfl, e1⟩ := vec_mem hl
    --> a : ℕ;  ha : a < gVecs g (2 * s + σ);  hb : gSector g (gVec g (2 * s + σ) a) ∈ range 4
    --> hl : l < gUses g (2 * s + σ) (gSector g (gVec g (2 * s + σ) a))
    --> e1 : vec g (2 * s + σ) (gSector g (gVec g (2 * s + σ) a)) l = gVec g (2 * s + σ) a
    --> ⊢ let k := vec g (2 * s + σ) (gSector g (gVec g (2 * s + σ) a)) l; … ∧ OnLine g s s k ∧ trial g s s k ∈ Q (gSector g (gVec g (2 * s + σ) a))
    obtain ⟨j, e2⟩ : ∃ j, gVec g (2 * s + σ) a = gStart g (2 * s) + j := ⟨_, by rw [gVec, e.2.2]⟩
    have hj := lt_of_add_lt_add_left (e2 ▸ hK a ha)
    --> hj : j < gK g (2 * s)
    have := onLine h3 hj
    --> this : OnLine g ((2 * s + 1) / 2) (2 * s / 2) (gStart g (2 * s) + j)
    simp only [e, ← e2] at this
    --> this : OnLine g s s (gVec g (2 * s + σ) a)
    rw [e1]; /-> ⊢ let k := gVec g (2 * s + σ) a; … -/ exact ⟨⟨j, hj, e2⟩, this, hQ.2 ⟨this.swap_trial rfl, this.flip_trial h h⟩⟩
  refine (sector_le (v := fun w => p b (dyad g s s (w / 4096) (w / 64 % 64) (w % 64))) (X := fun l => trial g s s (vec g (2 * s + σ) b l))
    h ht hσ (mem_range.1 hb) dotL_comm (fun _ => by simp only [dotL_eq, ← sq]; positivity) (dot_chan h h) (fun _ => p1 ..) (fun u hu c i j => ?_)
    (fun u hu c i j => ?_) (fun u hu w _ => p2 hu 0 _) (capped h ht) (fun o ho x w hx hw h2 => ?_) (fun l hl => ?_) _ (p1 b u)).trans_eq ?_
  --> p3 : ∀ (o : ℕ), ((dotL g s s) u✝) ((⇑(chanL g s s))^[o] u✝) = ∑ b ∈ range 4, ((dotL g s s) (p b u✝)) ((⇑(chanL g s s))^[o] (p b u✝))
  --> hu : u ∈ Q b;  c i j : ℕ
  --> ⊢ ((dotL g s s) (dyad g s s c j i)) u = (-1) ^ b * ((dotL g s s) (dyad g s s c i j)) u
  · simpa using hA.eq (swap_dyad c j i) (hQ.1 hu).1 0
  --> p3 : ∀ (o : ℕ), ((dotL g s s) u✝) ((⇑(chanL g s s))^[o] u✝) = ∑ b ∈ range 4, ((dotL g s s) (p b u✝)) ((⇑(chanL g s s))^[o] (p b u✝))
  --> hu : u ∈ Q b;  c i j : ℕ
  --> ⊢ ((dotL g s s) (dyad g s s (gBar g c) i j)) u = (-1) ^ (b / 2 + gOdd g s c i + gOdd g s c j) * ((dotL g s s) (dyad g s s c i j)) u
  · simpa [h.bar_bar, h.odd_bar, pow_add, mul_assoc] using hB.eq (@flip_dyad g s s (gBar g c) i j h h) (hQ.1 hu).2 0
  --> hl : line g x✝;  hp✝ : dKind x✝ = 2 * s;  o : ℕ;  ho : o < 3;  w : ℕ;  hx : Lead g s b x
  --> hw : Lead g s b w;  h2 : o = 2 → w ≤ x
  --> ⊢ four g o s b x w = ((dotL g s s) (p b (dyad g s s (x / 4096) (x / 64 % 64) (x % 64)))) ((⇑(chanL g s s))^[o] (p b (dyad g s s (w / 4096) (w / 64 % 64) (w % 64))))
  · have e : gKey g (w / 4096) = w / 4096 := max_eq_left hw.rep
    have l1 (h) : gKey g (w / 4096) ≤ x / 4096 := e.trans_le (Nat.div_le_div_right (h2 h))
    have l2 (z d) : both g z d b x w = _ := ite_eq_right_iff.2 fun h => by simp [kron, Ft_len, h]
    --> l2 : ∀ (z d : ℕ), both g z d b x w = kron g z d x (w / 64 % 64) (w % 64) + (-1) ^ b * kron g z d x (w % 64) (w / 64 % 64)
    have hk {d} := h.kron_eq (d := d) (tilt_env ht).2 ho hx
    --> hk : ∀ {d : ℕ}, d < nl g → (o = 2 → gKey g d ≤ x / 4096) → ∀ (w i j : ℕ), kron g (four.x g o s b x w) d x i j = (if o = 2 ∧ x / 4096 = gKey g d then 2⁻¹ else 1) * ((dotL g s s) (dyad g s s (x / 4096) (x / 64 % 64) (x % 64))) ((⇑(chanL g s s))^[o] (dyad g s s d i j))
    simp only [p2 (p1 ..), four, l2, bar, hk hw.lt l1, hk (h.bar_lt.2 hw.lt) (by rwa [h.key_bar]), h.key_bar, e]
    simp only [hp, ← Module.End.pow_apply, map_add, map_smul, swap_dyad, flip_dyad h h, smul_eq_mul, gTwist, pow_add, S.fix]
    split <;> ring
  --> l : ℕ;  hl : l < gUses g (2 * s + σ) b
  --> ⊢ have k := vec g (2 * s + σ) b; (∀ o < 2, ∀ (w : ℕ), Lead g s b w → lift g (k l) o w = ((dotL g s s) (p b (dyad g s s (w / 4096) (w / 64 % 64) (w % 64)))) ((⇑(chanL g s s))^[o] (trial g s s (vec g (2 * s + σ) b l)))) ∧ ∀ m < gUses g (2 * s + σ) b, gram g 0 (max (k l) (k m)) (min (k l) (k m)) = ((dotL g s s) (trial g s s (vec g (2 * s + σ) b m))) (trial g s s (vec g (2 * s + σ) b l))
  · obtain ⟨⟨k, hk, e1⟩, h2, h3⟩ := hv l hl
    --> k : ℕ;  hk : k < gK g (2 * s);  e1 : vec g (2 * s + σ) b l = gStart g (2 * s) + k
    --> h2 : OnLine g s s (vec g (2 * s + σ) b l);  h3 : trial g s s (vec g (2 * s + σ) b l) ∈ Q b
    refine ⟨fun o ho w hw => ?_, fun m hm => ?_⟩
    --> o : ℕ;  ho : o < 2;  w : ℕ;  hw : Lead g s b w  ⊢ lift g (vec g (2 * s + σ) b l) o w = …
    · refine .trans ?_ ((h2.entry_dot (i := w / 64 % 64) (j := w % 64) h h (Nat.lt_succ_of_lt ho) hw.lt hw.rep (absurd · ho.ne)).trans ?_)
      --> ⊢ lift g (vec g (2 * s + σ) b l) o w = entry g (vec g (2 * s + σ) b l) (4 * (w / 4096) + o) (w / 64 % 64) (w % 64)
      · simp only [«lift», S.gJob.value, entry, value.v, h2.1, mul_comm _ 4, if_false, false_and, and_false,
          show s + s ≠ 1 ∧ (4 * (w / 4096) + o) % 4 = o ∧ o ≠ 2 ∧ o ≠ 3 by omega]
      --> ⊢ ∑ d ∈ range (nl g), share g o (w / 4096) d * ((dotL g s s) …) ((chanL g s s ^ o) (piece g s s (vec g (2 * s + σ) b l) d)) = ((dotL g s s) (p b (dyad g s s (w / 4096) (w / 64 % 64) (w % 64)))) …
      · rw [p2 h3]; /-> ⊢ … = ((dotL g s s) …) … -/ simp [share, ho.ne, trial, ← Module.End.pow_apply]
    --> m : ℕ;  hm : m < gUses g (2 * s + σ) b
    --> ⊢ gram g 0 (max (vec g (2 * s + σ) b l) (vec g (2 * s + σ) b m)) (min (vec g (2 * s + σ) b l) (vec g (2 * s + σ) b m)) = …
    obtain ⟨⟨j, hj, e2⟩, -⟩ := hv m hm
    --> j : ℕ;  hj : j < gK g (2 * s);  e2 : vec g (2 * s + σ) b m = gStart g (2 * s) + j
    rw [e1, e2, max_comm, min_comm]; /-> ⊢ gram g 0 (max (gStart g (2 * s) + j) (gStart g (2 * s) + k)) (min (gStart g (2 * s) + j) (gStart g (2 * s) + k)) = ((dotL g s s) (trial g s s (gStart g (2 * s) + j))) (trial g s s (gStart g (2 * s) + k)) -/ exact hG _ _ hj hk
  --> ⊢ dBeta (gOwner g s) σ * ((dotL g s s) (p b u)) (p b u) + ∑ l, … * … (p b u) ^ 2 = dBeta (gOwner g s) σ * ((dotL g s s) (p b u)) ((⇑(chanL g s s))^[0] (p b u)) + ∑ l, mu g (2 * s + σ) (vec g (2 * s + σ) b ↑l) * ((dotL g s s) (trial g s s (vec g (2 * s + σ) b ↑l))) u ^ 2
  · have (l : Fin _) : dotL g s s (p b u) (trial g s s _) = dotL g s s u (trial g s s _) := p2 (hv l l.2).2.2 0 u
    --> this : ∀ (l : Fin (gUses g (2 * s + σ) b)), ((dotL g s s) (p b u)) (trial g s s (vec g (2 * s + σ) b ↑l)) = ((dotL g s s) u) (trial g s s (vec g (2 * s + σ) b ↑l))
    simp only [dotL_comm (trial g s s _), this]; /-> ⊢ … + ∑ x, mu g (2 * s + σ) (vec g (2 * s + σ) b ↑x) * ((dotL g s s) u) (trial g s s (vec g (2 * s + σ) b ↑x)) ^ 2 = … + ∑ x, mu g (2 * s + σ) (vec g (2 * s + σ) b ↑x) * ((dotL g s s) u) (trial g s s (vec g (2 * s + σ) b ↑x)) ^ 2 -/ rfl

end
end HC.Small

end

section -- HC.Dilate


/-! Deflation by a contraction of an orthonormal family, with upper bounds on what is left. -/

namespace HC
open Finset RealInnerProductSpace
noncomputable section

variable {E : Type*} [NormedAddCommGroup E] [InnerProductSpace ℝ E] {S : Module.End ℝ E} {θ s z : ℕ → ℝ} {κ : ℝ} {J : ℕ}

theorem inner_lincomb {ι : Type*} (T : Finset ι) (c : ι → ℝ) (v : ι → E) :
    ⟪∑ i ∈ T, c i • v i, ∑ i ∈ T, c i • v i⟫ = ∑ i ∈ T, ∑ j ∈ T, c i * ⟪v i, v j⟫ * c j := by
  rw [sum_inner]
  --> ⊢ ∑ i ∈ T, ⟪c i • v i, ∑ i ∈ T, c i • v i⟫ = ∑ i ∈ T, ∑ j ∈ T, c i * ⟪v i, v j⟫ * c j
  simp only [inner_sum, inner_smul_right, real_inner_smul_left, mul_comm _ (c _)]

theorem gram_le_rows {ι : Type*} [Fintype ι] {v : ι → E} {ρ : ι → ℝ} {γ : ℝ} (hρ : ∀ i, 0 < ρ i)
    (h : ∀ i, ∑ j, |⟪v i, v j⟫| * ρ j ≤ γ * ρ i) (c : ι → ℝ) : ⟪∑ i, c i • v i, ∑ i, c i • v i⟫ ≤ γ * (c ⬝ᵥ c) := by
  have h0 (i) := (hρ i).ne'
  --> h0 : ∀ (i : ι), ρ i ≠ 0
  rw [inner_lincomb, dotProduct, mul_sum]
  --> ⊢ ∑ i, ∑ j, c i * ⟪v i, v j⟫ * c j ≤ ∑ i, γ * (c i * c i)
  refine .trans (.trans_eq' (quad_le_rows (G := fun i j => ρ i * (⟪v i, v j⟫ * ρ j))
    (fun i j => by rw [real_inner_comm]; ring) fun i => c i / ρ i) ?_) (sum_le_sum fun i _ => ?_)
  --> ⊢ ∑ i, ∑ j, c i / ρ i * (ρ i * (⟪v i, v j⟫ * ρ j)) * (c j / ρ j) = ∑ i, ∑ j, c i * ⟪v i, v j⟫ * c j
  · exact sum_congr rfl fun i _ => sum_congr rfl fun j _ => by field [h0 i, h0 j]
  --> i : ι;  x✝ : i ∈ univ  ⊢ (c i / ρ i) ^ 2 * ∑ j, |ρ i * (⟪v i, v j⟫ * ρ j)| ≤ γ * (c i * c i)
  · have := hρ i
    --> this : 0 < ρ i
    simp only [abs_mul, abs_of_pos (hρ _), ← mul_sum]
    --> ⊢ (c i / ρ i) ^ 2 * (ρ i * ∑ i_1, |⟪v i, v i_1⟫| * ρ i_1) ≤ γ * (c i * c i)
    grw [h]
    --> ⊢ (c i / ρ i) ^ 2 * (ρ i * (γ * ρ i)) ≤ γ * (c i * c i)
    exact le_of_eq (by field)

/-- If the Gram matrix of `v = N X` is at least `1 / K` times that of `N`, for a square `N`, then `∑ X Xᵀ ≤ K ∑ v vᵀ`. -/
theorem dot_le_of_vecMul {N : Matrix (Fin J) (Fin J) ℝ} {K : ℝ} (hK : 0 < K)
    (h : ∀ c, c ⬝ᵥ c ≤ K * (N.vecMul c ⬝ᵥ N.vecMul c)) (y : Fin J → ℝ) : y ⬝ᵥ y ≤ K * (N.mulVec y ⬝ᵥ N.mulVec y) := by
  have pos (c : Fin J → ℝ) : 0 ≤ c ⬝ᵥ c := sum_nonneg fun _ _ => mul_self_nonneg _
  obtain ⟨c, (hc : N.vecMul c = y)⟩ := LinearMap.surjective_of_injective (f := N.vecMulLinear)
    ((injective_iff_map_eq_zero _).2 fun c (hc : N.vecMul c = 0) => dotProduct_self_eq_zero.1 <|
      le_antisymm (by simpa only [hc, dotProduct_zero, mul_zero] using h c) (pos c)) y
  --> c : Fin J → ℝ;  hc : Matrix.vecMul c N = y
  have h1 := pos (c - K • N.mulVec y)
  --> h1 : 0 ≤ (c - K • N.mulVec y) ⬝ᵥ (c - K • N.mulVec y)
  have h2 := hc ▸ h c
  --> h2 : c ⬝ᵥ c ≤ K * y ⬝ᵥ y
  simp only [dotProduct_sub, sub_dotProduct, dotProduct_smul, smul_dotProduct, dotProduct_comm _ c,
    Matrix.dotProduct_mulVec c, hc, smul_eq_mul] at h1
  --> h1 : 0 ≤ c ⬝ᵥ c - K * y ⬝ᵥ y - K * (y ⬝ᵥ y - K * N.mulVec y ⬝ᵥ N.mulVec y)
  exact le_of_mul_le_mul_left (by linarith) hK

theorem dyads_le {T : Finset ℕ} {X : ℕ → E} {μ : ℕ → ℝ} {t : ℝ} (ht : 0 < t)
    (h : ∀ c : ℕ → ℝ, (∃ a ∈ T, c a ≠ 0) → 0 < ∑ a ∈ T, ∑ b ∈ T, c a * ((if a = b then (256 * μ a)⁻¹ else 0) - t * ⟪X a, X b⟫) * c b)
    (w : E) : ∑ a ∈ T, μ a * ⟪X a, w⟫ ^ 2 ≤ (256 * t)⁻¹ * ⟪w, w⟫ := by
  let c (a) := μ a * ⟪X a, w⟫
  have h1 : t * ⟪∑ a ∈ T, c a • X a, ∑ a ∈ T, c a • X a⟫ ≤ (∑ a ∈ T, μ a * ⟪X a, w⟫ ^ 2) / 256 := by
    rw [← sub_nonneg, inner_lincomb, sum_div, mul_sum, ← sum_sub_distrib]
    --> ⊢ 0 ≤ ∑ x ∈ T, (μ x * ⟪X x, w⟫ ^ 2 / 256 - t * ∑ j ∈ T, c x * ⟪X x, X j⟫ * c j)
    refine .trans_eq (by_cases (fun hc => (h c hc).le) fun hc => sum_nonneg fun a ha => ?_) (sum_congr rfl fun a ha => ?_)
    --> hc : ¬∃ a ∈ T, c a ≠ 0;  a : ℕ;  ha : a ∈ T
    --> ⊢ 0 ≤ ∑ b ∈ T, c a * ((if a = b then (256 * μ a)⁻¹ else 0) - t * ⟪X a, X b⟫) * c b
    · simp only [not_not.1 fun e => hc ⟨a, ha, e⟩, zero_mul, sum_const_zero, le_rfl]
    --> a : ℕ;  ha : a ∈ T
    --> ⊢ ∑ b ∈ T, c a * ((if a = b then (256 * μ a)⁻¹ else 0) - t * ⟪X a, X b⟫) * c b = μ a * ⟪X a, w⟫ ^ 2 / 256 - t * ∑ j ∈ T, c a * ⟪X a, X j⟫ * c j
    · simp only [mul_sub, sub_mul, sum_sub_distrib, mul_ite, ite_mul, mul_zero, zero_mul, sum_ite_eq, if_pos ha, mul_sum]
      --> ⊢ c a * (256 * μ a)⁻¹ * c a - ∑ x ∈ T, c a * (t * ⟪X a, X x⟫) * c x = μ a * ⟪X a, w⟫ ^ 2 / 256 - ∑ i ∈ T, t * (c a * ⟪X a, X i⟫ * c i)
      exact congrArg₂ _ (by grind) (sum_congr rfl fun _ _ => by ring)
  have h2 : ⟪∑ a ∈ T, c a • X a, w⟫ = ∑ a ∈ T, μ a * ⟪X a, w⟫ ^ 2 := by
    simp only [sum_inner, real_inner_smul_left, c, sq, mul_assoc]
  have h3 := real_inner_self_nonneg (x := (256 * t) • ∑ a ∈ T, c a • X a - w)
  --> h3 : 0 ≤ ⟪(256 * t) • ∑ a ∈ T, c a • X a - w, (256 * t) • ∑ a ∈ T, c a • X a - w⟫
  simp only [real_inner_sub_sub_self, real_inner_smul_left, inner_smul_right, h2] at h3
  --> h3 : 0 ≤ 256 * t * (256 * t * ⟪∑ a ∈ T, c a • X a, ∑ a ∈ T, c a • X a⟫) - 2 * (256 * t * ∑ a ∈ T, μ a * ⟪X a, w⟫ ^ 2) + ⟪w, w⟫
  rw [le_inv_mul_iff₀ (by positivity)]
  --> ⊢ 256 * t * ∑ a ∈ T, μ a * ⟪X a, w⟫ ^ 2 ≤ ⟪w, w⟫
  linarith [mul_le_mul_of_nonneg_left h1 ht.le]

variable [FiniteDimensional ℝ E]

theorem IsOp.dilate (hz : IsOp z S) (m : ℕ) : ∃ (n : ℕ) (e : E × (Fin m → ℝ) → EuclideanSpace ℝ (Fin n)) (T : Module.End ℝ _),
    IsOp z T ∧ e.Surjective ∧ (∀ x, T (e x) = e (S x.1, 0)) ∧ ∀ x y, ⟪e x, e y⟫ = ⟪x.1, y.1⟫ + x.2 ⬝ᵥ y.2 := by
  obtain ⟨n, e, he⟩ : ∃ (n : ℕ) (e : (E × (Fin m → ℝ)) ≃ₗ[ℝ] EuclideanSpace ℝ (Fin n)), ∀ x y, ⟪e x, e y⟫ = ⟪x.1, y.1⟫ + x.2 ⬝ᵥ y.2 :=
    have ⟨_, _, ⟨b⟩, _⟩ := exists_eigenbasis (E := WithLp 2 (E × EuclideanSpace ℝ (Fin m))) .zero
    ⟨_, (LinearEquiv.refl ℝ E).prodCongr (WithLp.linearEquiv 2 ℝ _).symm ≪≫ₗ (WithLp.linearEquiv 2 ℝ _).symm ≪≫ₗ b.toLinearEquiv,
      fun x y => (b.inner_map_map ..).trans (congrArg (_ + ·) (dotProduct_comm y.2 x.2))⟩
  have hT (S : Module.End ℝ E) (x) : e.conj (S.prodMap 0) (e x) = e (S x.1, 0) := by
    rw [e.conj_apply_apply, e.symm_apply_apply]; /-> ⊢ e ((LinearMap.prodMap S 0) x) = e (S x.1, 0) -/ rfl
  refine ⟨n, e, _, ⟨e.surjective.forall₂.2 fun x y => ?_, fun c hc => ?_⟩, e.surjective, hT S, he⟩
  --> x y : E × (Fin m → ℝ)
  --> ⊢ ⟪(e.conj (LinearMap.prodMap S 0)) (e x), e y⟫ = ⟪e x, (e.conj (LinearMap.prodMap S 0)) (e y)⟫
  · simp only [hT, he, hz.symm _, zero_dotProduct, dotProduct_zero]
  --> c : ℕ;  hc : 0 < c
  --> ⊢ z c = (LinearMap.trace ℝ (EuclideanSpace ℝ (Fin n))) (e.conj (LinearMap.prodMap S 0) ^ c)
  have : e.conj (S.prodMap 0) ^ c = e.conj ((S ^ c).prodMap 0) := by
    induction c, hc using Nat.le_induction with
    --> ⊢ e.conj (LinearMap.prodMap S 0) ^ Nat.succ 0 = e.conj (LinearMap.prodMap (S ^ Nat.succ 0) 0)
    | base => rw [pow_one, pow_one]
    --> hmn✝ : Nat.succ 0 ≤ c;  ih : e.conj (LinearMap.prodMap S 0) ^ c = e.conj (LinearMap.prodMap (S ^ c) 0)
    --> ⊢ e.conj (LinearMap.prodMap S 0) ^ (c + 1) = e.conj (LinearMap.prodMap (S ^ (c + 1)) 0)
    | succ c _ ih => exact LinearMap.ext <| e.surjective.forall.2 fun x => by simp only [pow_succ, ih, Module.End.mul_apply, hT]
  rw [this, LinearMap.trace_conj', LinearMap.trace_prodMap', map_zero, add_zero, hz.trace c hc]

/-- What is known about the traces `d` of the compression of `S` to the complement of the completed `v`. -/
structure Compressed (S : Module.End ℝ E) (v : ℕ → E) (J : ℕ) (d : ℕ → ℝ) : Prop where
  gram : ∃ G2, Gram d (fun x y => ⟪x, y⟫) (fun x y => ⟪x, S y⟫ - ∑ i ∈ range J,
    (⟪v i, x⟫ * (⟪v i, S y⟫ - ∑ j ∈ range J, ⟪v j, y⟫ * ⟪v i, S (v j)⟫) + ⟪v i, y⟫ * ⟪v i, S x⟫)) G2
  low (c : Fin J → ℝ) : (1 - ∑ i ∈ range J, (1 - ⟪v i, v i⟫)) * (c ⬝ᵥ c) ≤ ⟪∑ i, c i • v i, ∑ i, c i • v i⟫
  ev_le {σ k : ℕ} {u : ℝ} (F : Finset E) (hu : 0 ≤ u) (hk : #F ≤ k) (h : ∀ w r, 0 ≤ r → (∀ f ∈ F, ⟪f, w⟫ = 0) →
    ∑ i : Fin J, ⟪v i, w⟫ ^ 2 ≤ (∑ i ∈ range J, (1 - ⟪v i, v i⟫)) * r → (-1) ^ σ * ⟪w, S w⟫ ≤ u * (⟪w, w⟫ + r)) : ev d σ k ≤ u

theorem IsOp.compress (hz : IsOp z S) (v : ℕ → E) (hκ : 0 ≤ κ)
    (h0 : ∀ c : Fin J → ℝ, ⟪∑ i, c i • v i, ∑ i, c i • v i⟫ ≤ 1 * (c ⬝ᵥ c))
    (h1 : ∀ i < J, ∀ j < J, |⟪v i, S (v j)⟫ - if i = j then θ i else 0| ≤ κ * s i * s j)
    (h2 : ∀ i < J, 0 ≤ s i ∧ ‖S (v i) - θ i • v i‖ ^ 2 + θ i ^ 2 * (1 - ⟪v i, v i⟫) ≤ s i ^ 2) :
    ∃ d, Defl z d J θ s κ ∧ Compressed S v J d := by
  classical
  obtain ⟨m, w, hw⟩ : ∃ (m : ℕ) (w : Fin J → Fin m → ℝ), ∀ i j, w i ⬝ᵥ w j = (if i = j then 1 else 0) - ⟪v i, v j⟫ := by
    obtain ⟨m, w, hw⟩ := exists_dyads (M := .of fun i j : Fin J => (if i = j then 1 else 0) - ⟪v i, v j⟫) <|
      .of_dotProduct_mulVec_nonneg (Matrix.ext fun i j => congrArg₂ (· - ·) (if_congr eq_comm rfl rfl) (real_inner_comm ..)) fun c => by
        --> c : Fin J → ℝ
        --> ⊢ 0 ≤ star c ⬝ᵥ (Matrix.of fun i j => (if i = j then 1 else 0) - ⟪v ↑i, v ↑j⟫).mulVec c
        simpa [inner_lincomb, dotProduct, Matrix.mulVec, mul_sum, mul_assoc, mul_sub, sub_mul, -inner_self_eq_norm_sq_to_K] using h0 c
    --> m : ℕ;  w : Fin m → Fin J → ℝ
    --> hw : (Matrix.of fun i j => (if i = j then 1 else 0) - ⟪v ↑i, v ↑j⟫) = ∑ i, Matrix.vecMulVec (w i) (w i)
    exact ⟨m, fun i x => w x i, fun i j => .symm <| (congrFun₂ hw i j).trans (Matrix.sum_apply ..)⟩
  obtain ⟨n, e, T, hT, hs, eT, he⟩ := hz.dilate m
  --> n : ℕ;  e : E × (Fin m → ℝ) → EuclideanSpace ℝ (Fin n);  T : Module.End ℝ (EuclideanSpace ℝ (Fin n))
  --> hT : IsOp z T;  hs : Function.Surjective e;  eT : ∀ (x : E × (Fin m → ℝ)), T (e x) = e (S x.1, 0)
  --> he : ∀ (x y : E × (Fin m → ℝ)), ⟪e x, e y⟫ = ⟪x.1, y.1⟫ + x.2 ⬝ᵥ y.2
  let u (i : Fin J) := e (v i, w i)
  have hu : Orthonormal ℝ u := orthonormal_iff_ite.2 fun i j => by simp only [u, he, hw, add_sub_cancel]
  have hε : ∑ i ∈ range J, (1 - ⟪v i, v i⟫) = ∑ i, w i ⬝ᵥ w i := by simp only [sum_range, hw, if_true]
  have cs {n} (a b : Fin n → ℝ) : (a ⬝ᵥ b) ^ 2 ≤ (a ⬝ᵥ a) * (b ⬝ᵥ b) := by
    simpa only [dotProduct, sq] using sum_mul_sq_le_sq_mul_sq univ a b
  obtain ⟨d, hd⟩ := hT.squeeze u
  --> d : ℕ → ℝ;  hd : IsOp d (HC.squeeze u T)
  refine ⟨d, ⟨n, T, u, hT, hd, hT.symm, hu, hκ, fun i => ?_, fun i j => ?_⟩,
    ⟨_, (hd.gram e).congr (·, 0) fun x y => ⟨by simp only [he, dotProduct_zero, add_zero], ?_, rfl⟩⟩, fun c => ?_, fun F h0 hk h => ?_⟩
  --> i : Fin J  ⊢ ‖T (u i) - θ ↑i • u i‖ ≤ s ↑i
  · obtain ⟨h2, h3⟩ := h2 i i.2
    --> h2 : 0 ≤ s ↑i;  h3 : ‖S (v ↑i) - θ ↑i • v ↑i‖ ^ 2 + θ ↑i ^ 2 * (1 - ⟪v ↑i, v ↑i⟫) ≤ s ↑i ^ 2
    refine le_of_pow_le_pow_left₀ two_ne_zero h2 ?_
    --> ⊢ ‖T (u i) - θ ↑i • u i‖ ^ 2 ≤ s ↑i ^ 2
    simp only [← real_inner_self_eq_norm_sq, real_inner_sub_sub_self, inner_smul_right, real_inner_smul_left, u, eT, he, hw,
      zero_dotProduct, if_true] at h3 ⊢
    --> h3 : ⟪S (v ↑i), S (v ↑i)⟫ - 2 * (θ ↑i * ⟪S (v ↑i), v ↑i⟫) + θ ↑i * (θ ↑i * ⟪v ↑i, v ↑i⟫) + θ ↑i ^ 2 * (1 - ⟪v ↑i, v ↑i⟫) ≤ s ↑i ^ 2
    --> ⊢ ⟪S (v ↑i), S (v ↑i)⟫ + 0 - 2 * (θ ↑i * (⟪S (v ↑i), v ↑i⟫ + 0)) + θ ↑i * (θ ↑i * (⟪v ↑i, v ↑i⟫ + (1 - ⟪v ↑i, v ↑i⟫))) ≤ s ↑i ^ 2
    linarith
  --> i j : Fin J  ⊢ |⟪u j, T (u i) - θ ↑i • u i⟫| ≤ κ * s ↑i * s ↑j
  · rw [real_inner_comm]
    --> ⊢ |⟪T (u i) - θ ↑i • u i, u j⟫| ≤ κ * s ↑i * s ↑j
    simpa only [inner_sub_left, real_inner_smul_left, u, eT, he, hw, hz.symm _, Fin.ext_iff, zero_dotProduct, add_zero,
      add_sub_cancel, mul_boole] using h1 i i.2 j j.2
  --> x y : E
  --> ⊢ ⟪x, S y⟫ - ∑ i ∈ range J, (⟪v i, x⟫ * (⟪v i, S y⟫ - ∑ j ∈ range J, ⟪v j, y⟫ * ⟪v i, S (v j)⟫) + ⟪v i, y⟫ * ⟪v i, S x⟫) = ⟪e (x, 0), (HC.squeeze u T) (e (y, 0))⟫
  · rw [squeeze_apply, inner_perp]
    --> ⊢ … = ⟪e (x, 0), T ((perp u) (e (y, 0)))⟫ - ∑ i, ⟪u i, e (x, 0)⟫ * ⟪u i, T ((perp u) (e (y, 0)))⟫
    simp only [perp_apply, map_sub, map_sum, map_smul, inner_sub_right, inner_sum, inner_smul_right, u, eT, he, dotProduct_zero,
      add_zero, sum_range, sum_add_distrib, ← hz.symm x (v _), real_inner_comm (S x)]
    --> ⊢ ⟪x, S y⟫ - (∑ i, ⟪v ↑i, x⟫ * (⟪v ↑i, S y⟫ - ∑ i_1, ⟪v ↑i_1, y⟫ * ⟪v ↑i, S (v ↑i_1)⟫) + ∑ i, ⟪v ↑i, y⟫ * ⟪S x, v ↑i⟫) = ⟪x, S y⟫ - ∑ x_1, ⟪v ↑x_1, y⟫ * ⟪S x, v ↑x_1⟫ - ∑ x_1, ⟪v ↑x_1, x⟫ * (⟪v ↑x_1, S y⟫ - ∑ x, ⟪v ↑x, y⟫ * ⟪v ↑x_1, S (v ↑x)⟫)
    ring
  --> c : Fin J → ℝ  ⊢ (1 - ∑ i ∈ range J, (1 - ⟪v i, v i⟫)) * c ⬝ᵥ c ≤ ⟪∑ i, c i • v ↑i, ∑ i, c i • v ↑i⟫
  · have : ∑ x, ((w · x) ⬝ᵥ c) ^ 2 ≤ _ := sum_le_sum fun x _ => cs ..
    --> this : ∑ x, ((fun x_1 => w x_1 x) ⬝ᵥ c) ^ 2 ≤ ∑ i, ((fun x => w x i) ⬝ᵥ fun x => w x i) * c ⬝ᵥ c
    have e : ∑ x, ((w · x) ⬝ᵥ c) ^ 2 = ∑ i, ∑ j, c i * (w i ⬝ᵥ w j) * c j := by
      simp only [sq, dotProduct, mul_sum, sum_mul, sum_comm (γ := Fin m) (α := Fin J)]
      --> ⊢ ∑ x, ∑ y, ∑ x_1, w y x_1 * c y * (w x x_1 * c x) = ∑ x, ∑ x_1, ∑ i, c x * (w x i * w x_1 i) * c x_1
      congr! 3; /-> x✝² : Fin J;  a✝² : x✝² ∈ univ;  x✝¹ : Fin J;  a✝¹ : x✝¹ ∈ univ;  x✝ : Fin m;  a✝ : x✝ ∈ univ  ⊢ w x✝¹ x✝ * c x✝¹ * (w x✝² x✝ * c x✝²) = c x✝² * (w x✝² x✝ * w x✝¹ x✝) * c x✝¹ -/ ring
    rw [← sum_mul, e, show ∑ x, (w · x) ⬝ᵥ (w · x) = ∑ i, w i ⬝ᵥ w i from sum_comm, ← hε] at this
    --> this : ∑ i, ∑ j, c i * w i ⬝ᵥ w j * c j ≤ (∑ i ∈ range J, (1 - ⟪v i, v i⟫)) * c ⬝ᵥ c
    simp only [hw, mul_sub, sub_mul, sum_sub_distrib (s := univ), mul_boole, ite_mul, zero_mul, Fintype.sum_ite_eq] at this
    --> this : ∑ x, c x * c x - ∑ x, ∑ x_1, c x * ⟪v ↑x, v ↑x_1⟫ * c x_1 ≤ (∑ i ∈ range J, (1 - ⟪v i, v i⟫)) * c ⬝ᵥ c
    rw [inner_lincomb]
    --> ⊢ (1 - ∑ i ∈ range J, (1 - ⟪v i, v i⟫)) * c ⬝ᵥ c ≤ ∑ i, ∑ j, c i * ⟪v ↑i, v ↑j⟫ * c j
    linarith [show c ⬝ᵥ c = ∑ i, c i * c i from rfl]
  --> F : Finset E;  h0 : 0 ≤ u✝;  hk : #F ≤ k✝
  --> h : ∀ (w : E) (r : ℝ), 0 ≤ r → (∀ f ∈ F, ⟪f, w⟫ = 0) → ∑ i, ⟪v ↑i, w⟫ ^ 2 ≤ (∑ i ∈ range J, (1 - ⟪v i, v i⟫)) * r → (-1) ^ σ✝ * ⟪w, S w⟫ ≤ u✝ * (⟪w, w⟫ + r)
  --> ⊢ ev d σ✝ k✝ ≤ u✝
  · refine (hd.ev_le_iff h0).2 ⟨F.image fun f => perp u (e (f, 0)), card_image_le.trans hk, fun x hx => ?_⟩
    --> x : EuclideanSpace ℝ (Fin n);  hx : ∀ f ∈ image (fun f => (perp u) (e (f, 0))) F, ⟪f, x⟫ = 0
    --> ⊢ (-1) ^ σ✝ * ⟪x, (HC.squeeze u T) x⟫ ≤ u✝ * ⟪x, x⟫
    obtain ⟨⟨a, b⟩, ha⟩ := hs (perp u x)
    --> a : E;  b : Fin m → ℝ;  ha : e (a, b) = (perp u) x
    have hp (i) := self_perp hu i x
    --> hp : ∀ (i : Fin J), ⟪u i, (perp u) x⟫ = 0
    grw [squeeze_apply, ← perp_symm, real_inner_self_eq_norm_sq, ← norm_perp hu x, ← real_inner_self_eq_norm_sq]
    --> ⊢ (-1) ^ σ✝ * ⟪(perp u) x, T ((perp u) x)⟫ ≤ u✝ * ⟪(perp u) x, (perp u) x⟫
    simp only [forall_mem_image, perp_symm, ← ha] at hx hp ⊢
    --> hx : ∀ ⦃x : E⦄, x ∈ F → ⟪e (x, 0), e (a, b)⟫ = 0;  hp : ∀ (i : Fin J), ⟪u i, e (a, b)⟫ = 0
    --> ⊢ (-1) ^ σ✝ * ⟪e (a, b), T (e (a, b))⟫ ≤ u✝ * ⟪e (a, b), e (a, b)⟫
    simp only [u, eT, he, zero_dotProduct, dotProduct_zero, add_zero, add_eq_zero_iff_eq_neg] at hx hp ⊢
    --> hx : ∀ ⦃x : E⦄, x ∈ F → ⟪x, a⟫ = 0;  hp : ∀ (i : Fin J), ⟪v ↑i, a⟫ = -(w i ⬝ᵥ b)
    --> ⊢ (-1) ^ σ✝ * ⟪a, S a⟫ ≤ u✝ * (⟪a, a⟫ + b ⬝ᵥ b)
    refine h a _ (sum_nonneg fun _ _ => mul_self_nonneg _) hx ?_
    --> ⊢ ∑ i, ⟪v ↑i, a⟫ ^ 2 ≤ (∑ i ∈ range J, (1 - ⟪v i, v i⟫)) * b ⬝ᵥ b
    simp only [hε, hp, neg_sq, sum_mul]
    --> ⊢ ∑ x, (w x ⬝ᵥ b) ^ 2 ≤ ∑ i, w i ⬝ᵥ w i * b ⬝ᵥ b
    exact sum_le_sum fun _ _ => cs ..

omit [FiniteDimensional ℝ E] in
/-- Terms in the span of the deflated vectors can be dropped from an upper bound. -/
theorem Compressed.ev_le_of_heads {X : ℕ → E} {N : ℕ → ℕ → ℝ} {d : ℕ → ℝ} {σ k : ℕ} {u : ℝ} {v : ℕ → E} (h : Compressed S v J d)
    (hv : ∀ i, v i = ∑ k ∈ range J, N i k • X k) (hε : ∑ i ∈ range J, (1 - ⟪v i, v i⟫) ≤ 0.03)
    (hγ : ∀ k < J, ∑ l ∈ range J, |⟪X k, X l⟫| ≤ 2) (hu : 0.125 ≤ u) (F : Finset E) (hk : #F ≤ k)
    (hF : ∀ w, (∀ f ∈ F, ⟪f, w⟫ = 0) → (-1) ^ σ * ⟪w, S w⟫ ≤ u * ⟪w, w⟫ + ∑ k ∈ range J, 2 * ⟪X k, w⟫ ^ 2) : ev d σ k ≤ u := by
  refine h.ev_le F (by linarith) hk fun w r hr hw h1 => ?_
  --> w : E;  r : ℝ;  hr : 0 ≤ r;  hw : ∀ f ∈ F, ⟪f, w⟫ = 0
  --> h1 : ∑ i, ⟪v ↑i, w⟫ ^ 2 ≤ (∑ i ∈ range J, (1 - ⟪v i, v i⟫)) * r
  --> ⊢ (-1) ^ σ * ⟪w, S w⟫ ≤ u * (⟪w, w⟫ + r)
  have h2 := dot_le_of_vecMul (J := J) (N := .of (N · ·)) (K := 200 / 97) (by norm_num) (fun c => by
    --> c : Fin J → ℝ
    --> ⊢ c ⬝ᵥ c ≤ 200 / 97 * Matrix.vecMul c (Matrix.of fun x1 x2 => N ↑x1 ↑x2) ⬝ᵥ Matrix.vecMul c (Matrix.of fun x1 x2 => N ↑x1 ↑x2)
    have h1 := gram_le_rows (v := fun k : Fin J => X k) (γ := 2) (fun _ => one_pos)
      (fun k => by simpa only [mul_one, sum_range] using hγ k k.2) (Matrix.vecMul c (.of (N · ·)))
    --> h1 : ⟪∑ i, Matrix.vecMul c (Matrix.of fun x1 x2 => N ↑x1 ↑x2) i • X ↑i, ∑ i, Matrix.vecMul c (Matrix.of fun x1 x2 => N ↑x1 ↑x2) i • X ↑i⟫ ≤ 2 * Matrix.vecMul c (Matrix.of fun x1 x2 => N ↑x1 ↑x2) ⬝ᵥ Matrix.vecMul c (Matrix.of fun x1 x2 => N ↑x1 ↑x2)
    have h2 := h.low c
    --> h2 : (1 - ∑ i ∈ range J, (1 - ⟪v i, v i⟫)) * c ⬝ᵥ c ≤ ⟪∑ i, c i • v ↑i, ∑ i, c i • v ↑i⟫
    have e : ∑ i, c i • v i = ∑ k : Fin J, Matrix.vecMul c (.of fun i k : Fin J => N i k) k • X k := by
      simp only [hv, sum_range, smul_sum, smul_smul, Matrix.vecMul, dotProduct, sum_smul]; /-> ⊢ ∑ x, ∑ x_1, (c x * N ↑x ↑x_1) • X ↑x_1 = ∑ x, ∑ i, (c i * Matrix.of (fun i k => N ↑i ↑k) i x) • X ↑x -/ exact sum_comm
    rw [e] at h2
    --> h2 : … ≤ ⟪∑ k, Matrix.vecMul c (Matrix.of fun i k => N ↑i ↑k) k • X ↑k, ∑ k, Matrix.vecMul c (Matrix.of fun i k => N ↑i ↑k) k • X ↑k⟫
    have : 0 ≤ c ⬝ᵥ c := sum_nonneg fun _ _ => mul_self_nonneg _
    linarith [mul_le_mul_of_nonneg_right hε this]) fun k => ⟪X k, w⟫
  --> h2 : ((fun k => ⟪X ↑k, w⟫) ⬝ᵥ fun k => ⟪X ↑k, w⟫) ≤ 200 / 97 * ((Matrix.of fun x1 x2 => N ↑x1 ↑x2).mulVec fun k => ⟪X ↑k, w⟫) ⬝ᵥ (Matrix.of fun x1 x2 => N ↑x1 ↑x2).mulVec fun k => ⟪X ↑k, w⟫
  have e : (Matrix.of fun i k : Fin J => N i k).mulVec (fun k => ⟪X k, w⟫) = fun i : Fin J => ⟪v i, w⟫ := by
    simp only [hv, sum_range, sum_inner, real_inner_smul_left]; /-> ⊢ ((Matrix.of fun i k => N ↑i ↑k).mulVec fun k => ⟪X ↑k, w⟫) = fun i => ∑ x, N ↑i ↑x * ⟪X ↑x, w⟫ -/ rfl
  have h3 := hF w hw
  --> h3 : (-1) ^ σ * ⟪w, S w⟫ ≤ u * ⟪w, w⟫ + ∑ k ∈ range J, 2 * ⟪X k, w⟫ ^ 2
  simp only [e, dotProduct, ← sq, ← mul_sum, sum_range] at h2 h3
  --> h2 : ∑ x, ⟪X ↑x, w⟫ ^ 2 ≤ 200 / 97 * ∑ x, ⟪v ↑x, w⟫ ^ 2
  --> h3 : (-1) ^ σ * ⟪w, S w⟫ ≤ u * ⟪w, w⟫ + 2 * ∑ i, ⟪X ↑i, w⟫ ^ 2
  linarith [mul_le_mul_of_nonneg_right hε hr, mul_le_mul_of_nonneg_right hu hr]

end
end HC

end

section -- LowerH.SmallLine



/-! From the Gram matrices of a line to its claims. -/

namespace HC.Small
open Finset Numerics S.gJob S.gJob.line RealInnerProductSpace
attribute [-instance] top_nonempty bot_nonempty supSet_to_nonempty infSet_to_nonempty Zero.instNonempty One.instNonempty Nontrivial.to_nonempty -- slow to fail

variable {g x s i : ℕ}

theorem fix_double (n e : ℕ) : S.fix (2 * n) e = n / 2 ^ e := by
  rw [S.fix, pow_mul, neg_one_sq, one_pow, one_mul, Nat.mul_div_right _ two_pos]

theorem tail_test (h : tails.tail g x s i) {B : ℕ → ℕ → ℝ}
    (hB : ∀ a < i + 1, ∀ b ≤ a, tails.C g x s 1 a b - dTailWord x s i / 2 ^ 44 * tails.C g x s 0 a b = S.fix 2 12 * B a b) :
    ∃ w : ℕ → ℝ, (∀ a, 0 < w a) ∧ (∀ a < i + 1, 1 ≤ w a * B a a) ∧ 2 * ∑ a ∈ range (i + 1), w a * ∑ b ∈ range a, w b * B a b ^ 2 < 1 := by
  obtain ⟨-, -, h1, h2⟩ := h
  --> h1 : ∀ a < i + 1, 1 / 4096 ≤ tails.tail.B g x s i a a
  --> h2 : ∑ a ∈ range (i + 1), ∑ b ∈ range a, tails.tail.B g x s i a b ^ 2 < 1 / 33554432
  have e (a) (ha : a < i + 1) (b) (hb : b ≤ a) : tails.tail.B g x s i a b = tails.tail.w g x s i a * tails.tail.w g x s i b * B a b / 4096 := by
    rw [tails.tail.B, tails.tail.t, fix_double, hB a ha b hb, fix_double 1]; push_cast; /-> ⊢ … * (1 / 2 ^ 12 * B a b) = ↑(tails.tail.w g x s i a) * ↑(tails.tail.w g x s i b) * B a b / 4096 -/ ring
  refine ⟨fun a => tails.tail.w g x s i a ^ 2, fun a => pow_pos (Nat.cast_pos.2 (Nat.succ_pos _)) 2,
    fun a ha => by linarith [h1 a ha, e a ha a le_rfl], lt_of_eq_of_lt ?_ ((lt_div_iff₀' (by norm_num)).1 h2)⟩
  --> ⊢ 2 * ∑ a ∈ range (i + 1), (fun a => ↑(tails.tail.w g x s i a) ^ 2) a * ∑ b ∈ range a, (fun a => ↑(tails.tail.w g x s i a) ^ 2) b * B a b ^ 2 = 33554432 * ∑ a ∈ range (i + 1), ∑ b ∈ range a, tails.tail.B g x s i a b ^ 2
  simp only [mul_sum]
  --> ⊢ ∑ x_1 ∈ range (i + 1), ∑ i_1 ∈ range x_1, 2 * (↑(tails.tail.w g x s i x_1) ^ 2 * (↑(tails.tail.w g x s i i_1) ^ 2 * B x_1 i_1 ^ 2)) = ∑ x_1 ∈ range (i + 1), ∑ i_1 ∈ range x_1, 33554432 * tails.tail.B g x s i x_1 i_1 ^ 2
  exact sum_congr rfl fun a ha => sum_congr rfl fun b hb => by rw [e a (mem_range.1 ha) b (mem_range.1 hb).le]; /-> a : ℕ;  ha : a ∈ range (i + 1);  b : ℕ;  hb : b ∈ range a  ⊢ 2 * (↑(tails.tail.w g x s i a) ^ 2 * (↑(tails.tail.w g x s i b) ^ 2 * B a b ^ 2)) = 33554432 * (↑(tails.tail.w g x s i a) * ↑(tails.tail.w g x s i b) * B a b / 4096) ^ 2 -/ ring

variable {E : Type} [NormedAddCommGroup E] [InnerProductSpace ℝ E] {T : Module.End ℝ E} {X : ℕ → E} {d : ℕ → ℝ}

noncomputable def mixed (g x : ℕ) (X : ℕ → E) (i : ℕ) : E := ∑ k ∈ range (dJ x), mix g x i k • X k

structure Realises (g x : ℕ) (T : Module.End ℝ E) (X : ℕ → E) : Prop where
  ok : line g x
  G0 : ∀ k < gK g (dKind x), ∀ l < gK g (dKind x), G g (dKind x) 0 k l = ⟪X k, X l⟫
  G1 : ∀ k < gK g (dKind x), ∀ l < gK g (dKind x), G g (dKind x) 1 k l = ⟪X k, T (X l)⟫
  res : ∀ k < dJ x, res g (dKind x) k = ‖T (X k) - th g (dKind x) k • X k‖ ^ 2

theorem head_lt (h : line g x) (hi : i < dJ x) : i < gK g (dKind x) := hi.trans_le h.1.2.2.2.2.2

theorem pick_lt (h : line g x) (hs : s < 4) (hi : i < dTails x s) : gPick x s i < gK g (dKind x) := (h.2.2.2.1 s hs i hi).1

namespace Realises
variable (h : Realises g x T X)
include h

theorem NG_eq {l} (hl : l < gK g (dKind x)) (i) : NG g x 0 i l = ⟪mixed g x X i, X l⟫ ∧ NG g x 1 i l = ⟪mixed g x X i, T (X l)⟫ := by
  simp only [mixed, sum_inner, real_inner_smul_left]
  --> ⊢ NG g x 0 i l = ∑ x_1 ∈ range (dJ x), mix g x i x_1 * ⟪X x_1, X l⟫ ∧ NG g x 1 i l = ∑ x_1 ∈ range (dJ x), mix g x i x_1 * ⟪X x_1, T (X l)⟫
  constructor <;> refine sum_congr rfl fun k hk => congrArg _ ?_
  --> k : ℕ;  hk : k ∈ range (dJ x)  ⊢ G g (p g x) 0 k l = ⟪X k, X l⟫
  exacts [h.G0 k (head_lt h.ok (mem_range.1 hk)) l hl, h.G1 k (head_lt h.ok (mem_range.1 hk)) l hl]

theorem NGN_eq (i j) : NGN g x 0 i j = ⟪mixed g x X i, mixed g x X j⟫ ∧ NGN g x 1 i j = ⟪mixed g x X i, T (mixed g x X j)⟫ := by
  simp only [mixed.eq_1 g x X j, map_sum, map_smul, inner_sum, inner_smul_right]
  --> ⊢ NGN g x 0 i j = ∑ x_1 ∈ range (dJ x), mix g x j x_1 * ⟪mixed g x X i, X x_1⟫ ∧ NGN g x 1 i j = ∑ x_1 ∈ range (dJ x), mix g x j x_1 * ⟪mixed g x X i, T (X x_1)⟫
  constructor <;> refine sum_congr rfl fun k hk => congrArg _ ?_
  --> k : ℕ;  hk : k ∈ range (dJ x)  ⊢ NG g x 0 i k = ⟪mixed g x X i, X k⟫
  exacts [(h.NG_eq (head_lt h.ok (mem_range.1 hk)) i).1, (h.NG_eq (head_lt h.ok (mem_range.1 hk)) i).2]

theorem compress [FiniteDimensional ℝ E] (hT : IsOp (dz x) T) (hκ : 0 ≤ dKap x) :
    ∃ d, Defl (dz x) d (dJ x) (dTh x) (dRes x) (dKap x) ∧ Compressed T (mixed g x X) (dJ x) d := by
  have hh := h.ok.2.2.1
  --> hh : ∀ i < J g x, head g x i
  simp only [head, head.t, h.NGN_eq, line.J, line.p] at hh
  have hρ (o k) : 0 < rho g x o k := by rw [rho, fix_double]; /-> ⊢ 0 < ↑(gRho x o k + 1) / 2 ^ 48 -/ positivity
  refine hT.compress _ hκ (gram_le_rows (fun k => hρ 2 k) fun i => by simpa only [one_mul, sum_range] using (hh i i.2).2.2.2.1)
    (fun i hi j hj => ?_) fun i hi => ?_
  --> i : ℕ;  hi : i < dJ x;  j : ℕ;  hj : j < dJ x
  --> ⊢ |⟪mixed g x X i, T (mixed g x X j)⟫ - if i = j then dTh x i else 0| ≤ dKap x * dRes x i * dRes x j
  · have := (hh i hi).2.2.2.2.1 j hj
    --> this : bound g x 1 i j ≤ ⟪mixed g x X i, T (mixed g x X j)⟫ ∧ ⟪mixed g x X i, T (mixed g x X j)⟫ ≤ bound g x 0 i j
    simp only [line.bound, dFlip_eq] at this
    --> this : (if i = j then dTh x i else 0) + (-1) ^ 1 * (dKap x * dRes x i * dRes x j) ≤ ⟪mixed g x X i, T (mixed g x X j)⟫ ∧ ⟪mixed g x X i, T (mixed g x X j)⟫ ≤ (if i = j then dTh x i else 0) + (-1) ^ 0 * (dKap x * dRes x i * dRes x j)
    exact abs_le.2 ⟨by linarith, by linarith⟩
  --> i : ℕ;  hi : i < dJ x
  --> ⊢ 0 ≤ dRes x i ∧ ‖T (mixed g x X i) - dTh x i • mixed g x X i‖ ^ 2 + dTh x i ^ 2 * (1 - ⟪mixed g x X i, mixed g x X i⟫) ≤ dRes x i ^ 2
  obtain ⟨-, -, -, -, -, h0, h1, h2⟩ := hh i hi
  --> h0 : 0 ≤ dRes x i
  --> h1 : ∑ l ∈ range (dJ x), head.c g x i l * ∑ k ∈ range (dJ x), head.c g x i k * G g (dKind x) 0 k l ≤ rho g x 1 i ^ 2
  --> h2 : (∑ k ∈ range (dJ x), |mix g x i k * rho g x 0 k| + rho g x 1 i) ^ 2 + dTh x i ^ 2 * (1 - ⟪mixed g x X i, mixed g x X i⟫) ≤ dRes x i ^ 2
  have e : T (mixed g x X i) - dTh x i • mixed g x X i =
      ∑ k ∈ range (dJ x), mix g x i k • (T (X k) - th g (dKind x) k • X k) + ∑ k ∈ range (dJ x), head.c g x i k • X k := by
    simp only [mixed, map_sum, map_smul, smul_sum, ← sum_sub_distrib, ← sum_add_distrib, head.c, head.t, line.p]
    --> ⊢ ∑ x_1 ∈ range (dJ x), (mix g x i x_1 • T (X x_1) - dTh x i • mix g x i x_1 • X x_1) = ∑ x_1 ∈ range (dJ x), (mix g x i x_1 • (T (X x_1) - th g (dKind x) x_1 • X x_1) + (mix g x i x_1 * (th g (dKind x) x_1 - dTh x i)) • X x_1)
    exact sum_congr rfl fun _ _ => by module
  have h3 (k) (hk : k ∈ range (dJ x)) : ‖mix g x i k • (T (X k) - th g (dKind x) k • X k)‖ ≤ |mix g x i k * rho g x 0 k| := by
    rw [mem_range] at hk
    --> hk : k < dJ x
    rw [norm_smul, abs_mul]
    --> ⊢ ‖mix g x i k‖ * ‖T (X k) - th g (dKind x) k • X k‖ ≤ |mix g x i k| * |rho g x 0 k|
    exact mul_le_mul_of_nonneg_left ((le_abs_self _).trans <| sq_le_sq.1 <| h.res k hk ▸ (hh k hk).2.2.1) (abs_nonneg _)
  have h4 : ‖∑ k ∈ range (dJ x), head.c g x i k • X k‖ ≤ rho g x 1 i := by
    refine le_of_pow_le_pow_left₀ two_ne_zero (hρ ..).le (h1.trans_eq' ?_)
    --> ⊢ ∑ l ∈ range (dJ x), head.c g x i l * ∑ k ∈ range (dJ x), head.c g x i k * G g (dKind x) 0 k l = … ^ 2
    rw [← real_inner_self_eq_norm_sq, inner_lincomb, sum_comm]
    --> ⊢ … = ∑ y ∈ range (dJ x), ∑ x_1 ∈ range (dJ x), head.c g x i x_1 * ⟪X x_1, X y⟫ * head.c g x i y
    refine sum_congr rfl fun l hl => (mul_sum ..).trans (sum_congr rfl fun k hk => ?_)
    --> l : ℕ;  hl : l ∈ range (dJ x);  k : ℕ;  hk : k ∈ range (dJ x)
    --> ⊢ head.c g x i l * (head.c g x i k * G g (dKind x) 0 k l) = head.c g x i k * ⟪X k, X l⟫ * head.c g x i l
    rw [h.G0 k (head_lt h.ok (mem_range.1 hk)) l (head_lt h.ok (mem_range.1 hl)), mul_comm]
  grw [and_iff_right h0, e, norm_add_le, norm_sum_le_of_le _ h3, h4, h2]

theorem tail_le (hd : Compressed T (mixed g x X) (dJ x) d) (s i) : dTail x s i ≤ ev d s i := by
  unfold dTail; split_ifs with hs
  swap; /-> hs : ¬(s < 2 ∧ i < dTails x s)  ⊢ 0 ≤ ev d s i -/ exact ev_nonneg ..
  --> hs : s < 2 ∧ i < dTails x s  ⊢ ↑(dTailWord x s i) / ↑(2 ^ 44) ≤ ev d s i
  obtain ⟨_, hG⟩ := hd.gram
  --> w✝ : E → E → ℝ
  --> hG : Gram d (fun x y => ⟪x, y⟫) (fun x_1 y => ⟪x_1, T y⟫ - ∑ i ∈ range (dJ x), (⟪mixed g x X i, x_1⟫ * (⟪mixed g x X i, T y⟫ - ∑ j ∈ range (dJ x), ⟪mixed g x X j, y⟫ * ⟪mixed g x X i, T (mixed g x X j)⟫) + ⟪mixed g x X i, y⟫ * ⟪mixed g x X i, T x_1⟫)) w✝
  refine (tail_test (h.ok.2.2.2.1 s (by omega) i hs.2) fun a ha b hb => ?_).elim fun w hw =>
    hG.le_ev (fun a => X (gPick x s a)) hw.2 hw.1 fun _ _ _ => rfl
  --> a : ℕ;  ha : a < i + 1;  b : ℕ;  hb : b ≤ a  ⊢ (long)
  have ha := pick_lt (s := s) (i := a) h.ok (by omega) (by omega)
  --> ha : gPick x s a < gK g (dKind x)  ⊢ (long)
  have hb' := pick_lt (s := s) (i := b) h.ok (by omega) (by omega)
  --> hb' : gPick x s b < gK g (dKind x)  ⊢ (long)
  simp only [tails.C, tails.C.k, tails.C.l, if_neg hb.not_gt, if_pos hs.1, if_true, if_neg Nat.one_ne_zero, D, leak, line.p, line.J,
    h.NG_eq ha, h.NG_eq hb', h.NGN_eq, h.G0 _ ha _ hb', h.G1 _ ha _ hb', Nat.cast_pow, Nat.cast_ofNat]
  ring

theorem rung (hs : s < 2) (hi : i < dTails x (s + 2)) (w : E) :
    ∑ a ∈ range (i + 1), mu g s (gStart g (dKind x) + gPick x (s + 2) a) * ⟪X (gPick x (s + 2) a), w⟫ ^ 2 ≤
      2 ^ 36 / dTailWord x (s + 2) i * ⟪w, w⟫ := by
  have ht := h.ok.2.2.2.1 (s + 2) (by omega) i hi
  --> ht : tails.tail g x (s + 2) i
  have := Nat.pos_of_ne_zero ht.2.1
  --> this : 0 < dTailWord x (s + 2) i
  refine (dyads_le (t := dTailWord x (s + 2) i / 2 ^ 44) (by positivity) (fun c hc => ?_) w).trans_eq (by field)
  --> c : ℕ → ℝ;  hc : ∃ a ∈ range (i + 1), c a ≠ 0
  --> ⊢ 0 < ∑ a ∈ range (i + 1), ∑ b ∈ range (i + 1), c a * ((if a = b then (256 * …)⁻¹ else 0) - ↑(dTailWord x (s + 2) i) / 2 ^ 44 * ⟪X (gPick x (s + 2) a), X (gPick x (s + 2) b)⟫) * c b
  refine (tail_test ht fun a ha b hb => ?_).elim fun w hw => quad_pos_of_fro (fun a b => ?_) hw.1 hw.2.1 hw.2.2 hc
  --> a : ℕ;  ha : a < i + 1;  b : ℕ;  hb : b ≤ a
  --> ⊢ tails.C g x (s + 2) 1 a b - ↑(dTailWord x (s + 2) i) / 2 ^ 44 * tails.C g x (s + 2) 0 a b = S.fix 2 12 * …
  · have e := h.G0 _ (pick_lt (s := s + 2) (i := a) h.ok (by omega) (by omega)) _ (pick_lt (s := s + 2) (i := b) h.ok (by omega) (by omega))
    --> e : G g (dKind x) 0 (gPick x (s + 2) a) (gPick x (s + 2) b) = ⟪X (gPick x (s + 2) a), X (gPick x (s + 2) b)⟫
    simp only [tails.C, tails.C.k, tails.C.l, if_neg hb.not_gt, if_neg (Nat.le_add_left 2 s).not_gt, if_true, if_neg Nat.one_ne_zero,
      line.p, e, mu, fix_double (gMu ..), Nat.mod_eq_of_lt hs, Nat.add_sub_cancel, add_assoc]
    --> ⊢ (S.fix 2 12 * if a = b then 16 / ↑(gMu (first g + …) s) else 0) - ↑(dTailWord x (s + 2) i) / 2 ^ 44 * (S.fix 2 12 * …) = S.fix 2 12 * ((if a = b then (256 * (↑(gMu (first g + (gStart g (dKind x) + gPick x (s + 2) a)) s) / 2 ^ 12))⁻¹ else 0) - ↑(dTailWord x (s + 2) i) / 2 ^ 44 * ⟪X (gPick x (s + 2) a), X (gPick x (s + 2) b)⟫)
    split <;> ring
  --> w : ℕ → ℝ;  a b : ℕ
  --> ⊢ … - … = (if b = a then (256 * mu g s (gStart g (dKind x) + gPick x (s + 2) b))⁻¹ else 0) - ↑(dTailWord x (s + 2) i) / 2 ^ 44 * ⟪X (gPick x (s + 2) b), X (gPick x (s + 2) a)⟫
  · exact congrArg₂ _ (ite_congr (propext eq_comm) (fun e => by rw [e]) fun _ => rfl) (congrArg _ (real_inner_comm ..))

theorem le_bound (hd : Compressed T (mixed g x X) (dJ x) d) (hε : ∑ i ∈ range (dJ x), (1 - NGN g x 0 i i) ≤ 0.03)
    (hγ : ∀ k < dJ x, ∑ l ∈ range (dJ x), |G g (dKind x) 0 k l| ≤ 2) (hs : s < 2) (hβ : 0.125 ≤ dBeta x s)
    (ht : ∀ w, (-1) ^ s * ⟪w, T w⟫ ≤ dBeta x s * ⟪w, w⟫ + (∑ k ∈ range (dJ x), mu g s (gStart g (dKind x) + k) * ⟪X k, w⟫ ^ 2 +
      ∑ a ∈ range (dTails x (s + 2)), mu g s (gStart g (dKind x) + gPick x (s + 2) a) * ⟪X (gPick x (s + 2) a), w⟫ ^ 2)) (i) :
    ev d s i ≤ dBound x s i := by
  classical
  refine hd.ev_le_of_heads (fun _ => rfl) (by simpa only [h.NGN_eq] using hε)
    (fun k hk => (hγ k hk).trans_eq' <| sum_congr rfl fun l hl => by rw [h.G0 k (head_lt h.ok hk) l (head_lt h.ok (mem_range.1 hl))])
    (le_add_of_le_of_nonneg hβ (by positivity)) ((Ico (dTails x (s + 2) - i) (dTails x (s + 2))).image fun a => X (gPick x (s + 2) a))
    (card_image_le.trans (by rw [Nat.card_Ico]; omega)) fun w hw => (ht w).trans ?_
  --> w : E
  --> hw : ∀ f ∈ image (fun a => X (gPick x (s + 2) a)) (Ico (dTails x (s + 2) - i) (dTails x (s + 2))), ⟪f, w⟫ = 0
  --> ⊢ dBeta x s * ⟪w, w⟫ + (∑ k ∈ range (dJ x), mu g s (gStart g (dKind x) + k) * ⟪X k, w⟫ ^ 2 + ∑ a ∈ range (dTails x (s + 2)), mu g s (gStart g (dKind x) + gPick x (s + 2) a) * ⟪X (gPick x (s + 2) a), w⟫ ^ 2) ≤ dBound x s i * ⟪w, w⟫ + ∑ k ∈ range (dJ x), 2 * ⟪X k, w⟫ ^ 2
  have hμ (k) : mu g s k ≤ 2 := by
    grw [mu, fix_double, gMu, Nat.mod_lt _ (by decide)]; /-> ⊢ ↑8192 / 2 ^ 12 ≤ 2 -/ norm_num
  rw [← sum_range_add_sum_Ico _ (Nat.sub_le (dTails ..) i), sum_eq_zero (s := Ico ..) fun a ha => by rw [hw _ (mem_image_of_mem _ ha)]; /-> a : ℕ;  ha : a ∈ Ico (dTails x (s + 2) - i) (dTails x (s + 2))  ⊢ mu g s (gStart g (dKind x) + gPick x (s + 2) a) * 0 ^ 2 = 0 -/ ring,
    add_zero, ← add_assoc, add_right_comm, dBound, add_mul]
  --> ⊢ dBeta x s * ⟪w, w⟫ + ∑ k ∈ range (dTails x (s + 2) - i), mu g s (gStart g (dKind x) + gPick x (s + 2) k) * ⟪X (gPick x (s + 2) k), w⟫ ^ 2 + … ≤ dBeta x s * ⟪w, w⟫ + (if i < dTails x (s + 2) then ↑(2 ^ 36) / ↑(dTailWord x (s + 2) (dTails x (s + 2) - (i + 1))) else 0) * ⟪w, w⟫ + …
  gcongr _ + ?_ + ∑ _ ∈ _, ?_ * _
  swap; /-> a✝ : x✝ ∈ range (dJ x)  ⊢ mu g s (gStart g (dKind x) + x✝) ≤ 2 -/ exact hμ _
  --> ⊢ ∑ k ∈ range (dTails x (s + 2) - i), mu g s (gStart g (dKind x) + gPick x (s + 2) k) * ⟪X (gPick x (s + 2) k), w⟫ ^ 2 ≤ (if i < dTails x (s + 2) then ↑(2 ^ 36) / ↑(dTailWord x (s + 2) (dTails x (s + 2) - (i + 1))) else 0) * ⟪w, w⟫
  split
  --> h✝ : i < dTails x (s + 2)  ⊢ … ≤ … * ⟪w, w⟫
  · rw [show dTails x (s + 2) - i = dTails x (s + 2) - (i + 1) + 1 by omega, Nat.cast_pow]
    --> ⊢ ∑ k ∈ range (dTails x (s + 2) - (i + 1) + 1), … ≤ ↑2 ^ 36 / … * ⟪w, w⟫
    exact h.rung hs (by omega) w
  --> h✝ : ¬i < dTails x (s + 2)  ⊢ … ≤ 0 * ⟪w, w⟫
  · rw [Nat.sub_eq_zero_of_le (by omega), sum_range_zero, zero_mul]

end Realises
end HC.Small

end

section -- LowerH.Small



/-! num/small/small.fx is correct. -/

namespace HC
open Finset Numerics S.gJob RealInnerProductSpace

theorem Small.deflOk {g x : ℕ} (he : S.eAll) (hj : S.gJob g) (h : line g x) : DeflOk x := by
  obtain ⟨ι, _, T, e, hT, hs, eT, ee⟩ := line_op he hj h
  --> ι : Type;  w✝ : Fintype ι;  T : Module.End ℝ (EuclideanSpace ℝ ι);  e : Vect → EuclideanSpace ℝ ι
  --> hT : IsOp (dz x) T;  hs : Function.Surjective e
  --> eT : ∀ (u : Vect), T (e u) = e ((lineChan g (dKind x)) u)
  --> ee : ∀ (u w : Vect), ⟪e u, e w⟫ = ((lineDot g (dKind x)) u) w
  have r : Realises g x T fun k => e (lineVec g (dKind x) k) := by
    refine ⟨h, fun k hk l hl => ?_, fun k hk l hl => ?_, fun k hk => ?_⟩
    --> k : ℕ;  hk : k < gK g (dKind x);  l : ℕ;  hl : l < gK g (dKind x)
    --> ⊢ G g (dKind x) 0 k l = ⟪e (lineVec g (dKind x) k), e (lineVec g (dKind x) l)⟫
    · rw [ee, G_eq he hj h two_pos hk hl]; /-> ⊢ ((lineDot g (dKind x)) (lineVec g (dKind x) k)) ((lineChan g (dKind x) ^ 0) (lineVec g (dKind x) l)) = ((lineDot g (dKind x)) (lineVec g (dKind x) k)) (lineVec g (dKind x) l) -/ rfl
    --> k : ℕ;  hk : k < gK g (dKind x);  l : ℕ;  hl : l < gK g (dKind x)
    --> ⊢ G g (dKind x) 1 k l = ⟪e (lineVec g (dKind x) k), T (e (lineVec g (dKind x) l))⟫
    · rw [eT, ee, G_eq he hj h one_lt_two hk hl, pow_one]
    --> k : ℕ;  hk : k < dJ x
    --> ⊢ res g (dKind x) k = ‖T (e (lineVec g (dKind x) k)) - th g (dKind x) k • e (lineVec g (dKind x) k)‖ ^ 2
    · simp only [res_eq he hj h (head_lt h hk) (h.2.2.1 k hk).1 (h.2.2.1 k hk).2.1, ← real_inner_self_eq_norm_sq, inner_sub_left, inner_sub_right,
        real_inner_smul_left, inner_smul_right, eT, ee, map_sub, map_smul, LinearMap.sub_apply, LinearMap.smul_apply, smul_eq_mul]
  obtain ⟨hκ, ht⟩ := h.2.2.2.2
  --> hκ : 0 ≤ dKap x
  --> ht : dTilt x = 0 ∨ line.p g x ≠ 1 ∧ gOwner g (line.p g x / 2) = x ∧ ∑ i ∈ range (line.J g x), (1 - line.NGN g x 0 i i) ≤ 3e-2 ∧ S.gJob.tilt g (line.p g x / 2)
  obtain ⟨d, hd, hc⟩ := r.compress hT hκ
  --> d : ℕ → ℝ;  hd : Defl (dz x) d (dJ x) (dTh x) (dRes x) (dKap x)
  --> hc : Compressed T (mixed g x fun k => e (lineVec g (dKind x) k)) (dJ x) d
  refine ⟨d, hd, r.tail_le hc, fun h0 s h2 => ?_⟩
  --> h0 : dTilt x ≠ 0;  s : ℕ;  h2 : s < 2  ⊢ ∀ (i : ℕ), ev d s i ≤ dBound x s i
  obtain ⟨(h1 : dKind x ≠ 1), ho, hε, ht⟩ := ht.resolve_left h0
  --> h1 : dKind x ≠ 1;  ho : gOwner g (line.p g x / 2) = x
  --> hε : ∑ i ∈ range (line.J g x), (1 - line.NGN g x 0 i i) ≤ 3e-2;  ht : S.gJob.tilt g (line.p g x / 2)
  obtain ⟨t, hp⟩ : 2 ∣ dKind x := by have : dKind x < 3 := h.1.2.2.2.1; omega
  rw [line.p, hp, Nat.mul_div_right _ two_pos] at ho ht
  --> ht : S.gJob.tilt g t;  ho : gOwner g t = x
  have hβ := ht.1.2.2
  --> hβ : max (tilt.t g t) 0.125 < dBeta (tilt.job g t) 3 ∧ dBeta (tilt.job g t) 3 ≤ min (dBeta (tilt.job g t) 0) (dBeta (tilt.job g t) 1)
  have hγ := ht.2.1
  --> hγ : ∀ k < dJ (tilt.job g t), ∑ l ∈ range (dJ (tilt.job g t)), |G g (2 * t) 0 k l| ≤ 2
  simp only [tilt.job, ho, ← hp, max_lt_iff, le_min_iff] at hβ hγ
  --> hβ : (tilt.t g t < dBeta x 3 ∧ 0.125 < dBeta x 3) ∧ dBeta x 3 ≤ dBeta x 0 ∧ dBeta x 3 ≤ dBeta x 1
  --> hγ : ∀ k < dJ x, ∑ x_1 ∈ range (dJ x), |G g (dKind x) 0 k x_1| ≤ 2
  refine r.le_bound hc hε hγ h2 (hβ.1.2.le.trans (by interval_cases s; exacts [hβ.2.1, hβ.2.2])) (hs.forall.2 fun w => ?_)
  --> w : Vect
  --> ⊢ (-1) ^ s * ⟪e w, T (e w)⟫ ≤ dBeta x s * ⟪e w, e w⟫ + (∑ k ∈ range (dJ x), mu g s (gStart g (dKind x) + k) * ⟪e (lineVec g (dKind x) k), e w⟫ ^ 2 + ∑ a ∈ range (dTails x (s + 2)), mu g s (gStart g (dKind x) + gPick x (s + 2) a) * ⟪e (lineVec g (dKind x) (gPick x (s + 2) a)), e w⟫ ^ 2)
  have ar : (2 * t + s) / 2 = t ∧ (2 * t + s) % 2 = s ∧ s % 2 = s ∧ t * 2 = dKind x ∧ (dKind x + 1) / 2 = t ∧ dKind x / 2 = t := by omega
  have hn : gVecs g (2 * t + s) = dJ x + dTails x (s + 2) := by simp only [gVecs, ar, ho, ht.1.2.1]; /-> ⊢ (if 1 = 0 then 0 else dJ x + dTails x (s + 2)) = dJ x + dTails x (s + 2) -/ rfl
  have hv (a) : gVec g (2 * t + s) a = gStart g (dKind x) + if a < dJ x then a else gPick x (s + 2) (a - dJ x) := by simp only [gVec, ar, ho]
  have := tilt_le he hj h ht hp h2 (fun a ha => by
    --> a : ℕ;  ha : a < gVecs g (2 * t + s)  ⊢ gVec g (2 * t + s) a < gStart g (2 * t) + gK g (2 * t)
    rw [hv, ← hp, add_lt_add_iff_left]; split
    --> h✝ : a < dJ x  ⊢ a < gK g (dKind x)
    exacts [head_lt h ‹_›, pick_lt h (by omega) (by omega)]) w
  --> this : (-1) ^ s * ((dotL g t t) w) ((chanL g t t) w) ≤ dBeta (gOwner g t) s * ((dotL g t t) w) w + ∑ a ∈ range (gVecs g (2 * t + s)), mu g (2 * t + s) (gVec g (2 * t + s) a) * ((dotL g t t) (trial g t t (gVec g (2 * t + s) a))) w ^ 2
  rw [hn, sum_range_add] at this
  --> this : … ≤ … + (∑ x ∈ range (dJ x), mu g (2 * t + s) (gVec g (2 * t + s) x) * ((dotL g t t) (trial g t t (gVec g (2 * t + s) x))) w ^ 2 + ∑ x_1 ∈ range (dTails x (s + 2)), mu g (2 * t + s) (gVec g (2 * t + s) (dJ x + x_1)) * ((dotL g t t) (trial g t t (gVec g (2 * t + s) (dJ x + x_1)))) w ^ 2)
  simpa only [sum_range, hv, Fin.is_lt, if_true, (Nat.le_add_right ..).not_gt, if_false, Nat.add_sub_cancel_left, mu, eT, ee,
    lineDot, lineChan, lineVec, ar, ho] using this

theorem defl_all (he : S.eAll) (h : S.gAll) : DeflAll := fun x hx => by
  --> ⊢ DeflOk x
  obtain ⟨g, hj, y, hy, rfl⟩ := job_of_claim h (add_eq_zero.1 h.1).1 (h.2.1 ▸ hx)
  --> g : ℕ;  hj : S.gJob g;  y : ℕ;  hy : y < gLines (g + 1) - gLines g;  hx : gLines g + y < dCount
  --> ⊢ DeflOk (gLines g + y)
  exact Small.deflOk he hj (hj.2.2.2.1 y hy)

theorem tilt_all (he : S.eAll) (h : S.gAll) (g) (hg : g < dCount) : dTilt g ≠ 0 → ∀ s < 2, ∀ i, ev (dd g) s i ≤ dBound g s i :=
  (defl_all he h g hg).job.2.2

end HC

end

section -- LowerH.World



/-! The meaning of num/job/world.fx. Infer.lean uses only `val_var`, `val_canon`, `line_line`, `weights` and `seq_def`. -/

namespace HC
open Finset Numerics
noncomputable section

variable {f i j k a b n s x : ℕ}

@[simp] theorem qI_lt (f : ℕ) : qI f < 1024 := Nat.mod_lt _ (by simp)
@[simp] theorem qJ_lt (f : ℕ) : qJ f < 1024 := Nat.mod_lt _ (by simp)
@[simp] theorem qA_lt (f : ℕ) : qA f < 1024 := Nat.mod_lt _ (by simp)
@[simp] theorem qB_lt (f : ℕ) : qB f < 1024 := Nat.mod_lt _ (by simp)
@[simp] theorem qIdx_lt (x : ℕ) : qIdx x < 1024 := Nat.mod_lt _ (by simp)
@[simp] theorem qSort_lt (x : ℕ) : qSort x < 8 := Nat.mod_lt _ (by simp)

@[simp] theorem qId_spec (hi : i < 1024) (hj : j < 1024) (ha : a < 1024) (hb : b < 1024) :
    qKind (qId k i j a b) = k ∧ qI (qId k i j a b) = i ∧ qJ (qId k i j a b) = j ∧
      qA (qId k i j a b) = a ∧ qB (qId k i j a b) = b := by
  unfold qKind qI qJ qA qB qId; /-> ⊢ ((((k * 1024 + i) * 1024 + j) * 1024 + a) * 1024 + b) / 1099511627776 = k ∧ ((((k * 1024 + i) * 1024 + j) * 1024 + a) * 1024 + b) / 1073741824 % 1024 = i ∧ ((((k * 1024 + i) * 1024 + j) * 1024 + a) * 1024 + b) / 1048576 % 1024 = j ∧ ((((k * 1024 + i) * 1024 + j) * 1024 + a) * 1024 + b) / 1024 % 1024 = a ∧ ((((k * 1024 + i) * 1024 + j) * 1024 + a) * 1024 + b) % 1024 = b -/ omega

@[simp] theorem qVar_spec (hs : s < 8) (hn : n < 1024) :
    qSeq (qVar f s n) = f ∧ qSort (qVar f s n) = s ∧ qIdx (qVar f s n) = n := by
  unfold qSeq qSort qIdx qVar; /-> ⊢ ((f * 8 + s) * 1024 + n) / 8192 = f ∧ ((f * 8 + s) * 1024 + n) / 1024 % 8 = s ∧ ((f * 8 + s) * 1024 + n) % 1024 = n -/ omega

theorem eq_qVar (hs : s < 8) (hn : n < 1024) : x = qVar f s n ↔ qSeq x = f ∧ qSort x = s ∧ qIdx x = n := by
  unfold qSeq qSort qIdx qVar; /-> ⊢ x = (f * 8 + s) * 1024 + n ↔ x / 8192 = f ∧ x / 1024 % 8 = s ∧ x % 1024 = n -/ omega

/-- The box of `k × l` faces inside environment `j`, for `k, l ≤ 2`. -/
def envBox (j k l : ℕ) : ℝ :=
  let x := (env j).total
  match min k l, max k l with
  | 0, 0 => x 0
  | 0, 1 => x 0 + x 1
  | 0, _ => x 0 + 2 * x 1 + x 3
  | 1, 1 => x 0 + x 1 + x 2
  | 1, _ => x 0 + x 1 + 2 * x 2 + x 4
  | _, _ => x 0 + 4 * x 2 - x 3 + 2 * x 4 + x 5

theorem mom_envBox (h : S.eValid j) (hk : k < 3) :
    Mom ((env j).strip k) (envBox j k 0) (envBox j k 1) (envBox j k 2) := by
  have hv := env_valid h
  --> hv : (env j).Valid
  interval_cases k
  --> hk : 0 < 3  ⊢ Mom ((env j).strip 0) (envBox j 0 0) (envBox j 0 1) (envBox j 0 2)
  exacts [Env.strip_zero _ ▸ hv.baxter.mom0, Env.strip_one _ ▸ hv.baxter.mom1, hv.strip_two ▸ hv.baxter.mom2]

structure World where
  ext : ℕ → ℕ → ℝ
  spectral : ∀ g, Spectral (ext g)
  valid : ∀ j < eCount, S.eValid j
  ok : S.qWorld

namespace World
variable (w : World)

def base (f : ℕ) : ℕ → ℝ := match qKind f with
  | 0 => Z (qA f) (qB f)
  | 1 => fun n => pmix (qI f) (qJ f) (qB f) n (qA f)
  | 2 => (env (qI f)).strip (qA f)
  | 3 => w.ext (qI f)
  | 4 => pmom (qI f) (qA f) (qB f)
  | 5 => fun n => (env (qI f)).strip n (qA f)
  | _ => envBox (qI f) (qA f)

def seq (f : ℕ) : ℕ → ℝ := if qKind f < 7 then w.base f else
  fun n => ∑ k ∈ range (qDefLen f), qDefCoef f n k * w.base (qSeq (qDefVar f n k)) (qIdx (qDefVar f n k))

abbrev Weighs (f : ℕ) := Weights (w.seq (qLine f)) (qScale f) (fun n => n < 1024 ∧ S.qOrder f n) (w.seq f)

def wt (f : ℕ) : ℕ → ℕ → ℝ := if qKind f < 4 then fun _ _ => 1 else Classical.epsilon (w.Weighs f)

def val (x : ℕ) : ℝ := if qSort x < 2 then w.seq (qSeq x) (qIdx x) else
  if qSort x < 4 then ev (w.seq (qLine (qSeq x))) (qSort x - 2) (qIdx x) else |w.wt (qSeq x) (qSort x - 4) (qIdx x)|

theorem val_term (hn : n < 1024) : w.val (qVar f 0 n) = w.seq f n := by simp [val, hn]

theorem val_var (hs : s < 2) (hn : n < 1024) :
    w.val (qVar f (2 + s) n) = ev (w.seq (qLine f)) s n ∧ w.val (qVar f (4 + s) n) = |w.wt f s n| := by
  interval_cases s <;> simp [val, hn]

theorem kind_line (f : ℕ) : qKind (qLine f) < 4 := by
  unfold qLine qRow; /-> ⊢ qKind (if qKind f < 4 then f else if qKind f = 5 then if ePeps (qI f) 0 = 0 then qId 0 0 0 (min ((eK (qI f) + 1) % 1024) (qA f)) (max ((eK (qI f) + 1) % 1024) (qA f)) else qId 1 (ePeps (qI f) 0 % 1024) (ePeps (qI f) 1 % 1024) (eK (qI f) % 1024) (qA f) else if qKind f = 6 then qId 2 (qI f) 0 (qA f) 0 else qId 0 0 0 (qA f) (qB f)) < 4 -/ split_ifs <;> simp [*, Nat.mod_lt]

theorem line_line (f : ℕ) : qLine (qLine f) = qLine f := if_pos (kind_line f)

theorem val_top (ha : a < 1024) (hb : b < 1024) : w.val (qTop a b) = top (Z a b) := by
  obtain h | h := le_total a b <;> simp [qTop, val, seq, base, qLine, top_eq_ev, show Z b a = Z a b from funext fun _ => Z_swap12 .., *]

theorem val_net (hi : i < 1024) (hj : j < 1024) (hk : k < 1024) (ha : a < 1024) (hb : b < 1024) :
    w.val (qNet i j k a b) = pmix i j a b k := by
  have h1 : pmix (min i j) (max i j) = pmix i j := by
    obtain h | h := le_total i j <;> simp [h, pmix_comm j]
  unfold qNet; split_ifs with h <;> simp [val_term, seq, base, *]
  --> h : b < a ∧ max i j < qPeps  ⊢ pmix i j b a k = pmix i j a b k
  exact (modular_pmix (w.ok.1 i (by omega)) (w.ok.1 j (by omega)) k).comm b a

theorem val_qTerm (hn : n < 1024) : w.val (qTerm f n) = w.seq f n := by
  have h1 (a b c : ℕ) : Z a (min b c) (max b c) = Z a b c := by
    obtain h | h := le_total b c <;> simp [h, Z_swap23 a c]
  unfold qTerm; split_ifs <;> simp [val_term, val_net, seq, base, *]
  --> h✝ : qKind f = 0  ⊢ Z (min (qA f) n) (qB f) (max (qA f) n) = Z (qA f) (qB f) n
  · rw [Z_swap12, h1, Z_swap12]
  --> h✝⁴ : ¬qKind f = 0;  h✝³ : ¬qKind f = 1;  h✝² : ¬qKind f = 4;  h✝¹ : ¬qKind f = 5;  h✝ : qKind f = 6
  --> ⊢ envBox (qI f) (min (qA f) n) (max (qA f) n) = envBox (qI f) (qA f) n
  · simp only [envBox, min_eq_left min_le_max, max_eq_right min_le_max]

theorem val_canon (x : ℕ) : w.val (qCanon x) = w.val x := by
  unfold qCanon; split_ifs
  --> h✝ : qSort x < 2  ⊢ w.val (qTerm (qSeq x) (qIdx x)) = w.val x
  · rw [w.val_qTerm (qIdx_lt x), val, if_pos ‹_›]
  --> h✝¹ : ¬qSort x < 2;  h✝ : qSort x < 4  ⊢ w.val (qVar (qLine (qSeq x)) (qSort x) (qIdx x)) = w.val x
  · simp [val, line_line, *]
  --> h✝¹ : ¬qSort x < 2;  h✝ : ¬qSort x < 4  ⊢ w.val x = w.val x
  · rfl

theorem seq_def (hf : 7 ≤ qKind f)
    (h : ∀ k < qDefLen f, qKind (qSeq (qDefVar f n k)) < 7 ∧ qSort (qDefVar f n k) = 0) :
    w.seq f n = ∑ k ∈ range (qDefLen f), qDefCoef f n k * w.val (qDefVar f n k) := by
  rw [seq, if_neg hf.not_gt]
  --> ⊢ ∑ k ∈ range (qDefLen f), qDefCoef f n k * w.base (qSeq (qDefVar f n k)) (qIdx (qDefVar f n k)) = …
  exact sum_congr rfl fun k hk => by simp [val, seq, h k (mem_range.1 hk)]

theorem envScale_eq (j : ℕ) : S.fix (eScale j) 48 = qEnvScale j := rfl

include w in
theorem scale_pos (hj : j < eCount) : 0 < qEnvScale j := (w.ok.2 j hj).2.2.2.2

theorem seq_row (hj : j < eCount) (ha : a < 1024) (c : ℕ) :
    (env j).z a c = (qEnvScale j ^ a) ^ c * w.seq (qRow j a) c := by
  obtain ⟨h1, h2, h3, h4, -⟩ := w.ok.2 j hj
  --> h1 : eK j + 1 < 1024;  h2 : ePeps j 0 < 1024;  h3 : ePeps j 1 < 1024
  --> h4 : ePeps j 0 ≠ 0 ∨ ePeps j 1 = 0
  rw [← pow_mul, qRow]
  --> ⊢ (env j).z a c = qEnvScale j ^ (a * c) * w.seq (if ePeps j 0 = 0 then qId 0 0 0 (min ((eK j + 1) % 1024) a) (max ((eK j + 1) % 1024) a) else qId 1 (ePeps j 0 % 1024) (ePeps j 1 % 1024) (eK j % 1024) a) c
  simp (disch := omega) only [Nat.mod_eq_of_lt]
  --> ⊢ (env j).z a c = qEnvScale j ^ (a * c) * w.seq (if ePeps j 0 = 0 then qId 0 0 0 (min (eK j + 1) a) (max (eK j + 1) a) else qId 1 (ePeps j 0) (ePeps j 1) (eK j) a) c
  split_ifs with h
  --> h : ePeps j 0 = 0
  --> ⊢ (env j).z a c = qEnvScale j ^ (a * c) * w.seq (qId 0 0 0 (min (eK j + 1) a) (max (eK j + 1) a)) c
  · rw [env_slab (w.valid j hj) (by omega)]
    --> ⊢ S.fix (eScale j) 48 ^ (a * c) * Z (eK j + 1) a c = …
    obtain h | h := le_total (eK j + 1) a <;> simp [seq, base, envScale_eq, Z_swap12 a, h, h1, ha]
  --> h : ¬ePeps j 0 = 0
  --> ⊢ (env j).z a c = qEnvScale j ^ (a * c) * w.seq (qId 1 (ePeps j 0) (ePeps j 1) (eK j) a) c
  · simp [env_peps (w.valid j hj) h, seq, base, envScale_eq, Nat.lt_of_succ_lt h1, *]

theorem moms_row (hj : j < eCount) (ha : a < 1024) :
    Moms (w.seq (qRow j a)) fun n => (env j).strip n a / (qEnvScale j ^ a) ^ n :=
  ((env_valid (w.valid j hj)).moms_strip a).unscale (w.seq_row hj ha) (pow_pos (w.scale_pos hj) a).ne'

theorem spectral_seq (hf : qKind f < 4) (h : S.qOrder f n) : Spectral (w.seq f) := by
  interval_cases hk : qKind f <;> simp [S.qOrder, seq, base, hk] at h ⊢
  --> hk : qKind f = 0;  hf : 0 < 4;  h : 0 < n  ⊢ Spectral (Z (qA f) (qB f))
  exacts [Z_spectral .., (modular_pmix (w.ok.1 _ h.2.1) (w.ok.1 _ h.2.2) _).spectral _,
    (env_valid (w.valid _ h.2)).spectral_strip _, w.spectral _]

theorem exists_wt (hf : ¬qKind f < 4) (h : S.qOrder f n) : ∃ W, w.Weighs f W := by
  have key {G} (hG : Moms (w.seq (qLine f)) G) (e : ∀ n < 1024, w.seq f n = qScale f ^ n * G n) :
      ∃ W, w.Weighs f W := hG.weights.imp fun W h => (h _).mono fun n hn => ⟨trivial, e n hn.1⟩
  rw [S.qOrder, if_neg hf] at h
  --> h : qKind f = 4 ∨ qI f < eCount ∧ (qKind f = 5 ∨ qKind f = 6 ∧ qA f < 3 ∧ n < 3)
  obtain hk | ⟨hj, hk | ⟨hk, ha, -⟩⟩ := h
  --> hk : qKind f = 4
  · exact key (G := w.seq f) (by simp [qLine, seq, base, hk, moms_pmom]) (by simp [qScale, hk])
  --> hj : qI f < eCount;  hk : qKind f = 5
  · refine key (by convert w.moms_row hj (qA_lt f) using 2; simp [qLine, hk]) fun n _ => ?_
    --> x✝ : n < 1024
    --> ⊢ w.seq f n = qScale f ^ n * ((env (qI f)).strip n (qA f) / (qEnvScale (qI f) ^ qA f) ^ n)
    simp [qScale, seq, base, hk, mul_div_cancel₀, (w.scale_pos hj).ne']
  --> hj : qI f < eCount;  hk : qKind f = 6;  ha : qA f < 3
  · refine (Mom.weights (mom_envBox (w.valid _ hj) ha)).imp fun W h => ?_
    --> W : ℕ → ℕ → ℝ;  h : Weights ((env (qI f)).strip (qA f)) 1 (fun x => x < 3) (envBox (qI f) (qA f)) W
    simp [Weighs, qLine, qScale, seq, base, S.qOrder, hk]
    --> ⊢ Weights ((env (qI f)).strip (qA f)) 1 (fun n => n < 1024 ∧ qI f < eCount ∧ qA f < 3 ∧ n < 3) (envBox (qI f) (qA f)) W
    exact h.mono (by simp)

theorem weights (f : ℕ) : w.Weighs f (w.wt f) := by
  by_cases! h : ∀ n, ¬S.qOrder f n
  --> h : ∀ (n : ℕ), ¬S.qOrder f n
  · exact .of_forall fun _ n hn => (h n hn.2).elim
  --> h : ∃ n, S.qOrder f n
  obtain ⟨n, h⟩ := h
  --> n : ℕ;  h : S.qOrder f n
  unfold wt; split_ifs with hf
  --> hf : qKind f < 4  ⊢ w.Weighs f fun x x_1 => 1
  · rw [Weighs, qLine, qScale, if_pos hf, if_neg (by omega)]
    --> ⊢ Weights (w.seq f) 1 (fun n => n < 1024 ∧ S.qOrder f n) (w.seq f) fun x x_1 => 1
    exact (w.spectral_seq hf h).weights.mono (by simp +contextual [S.qOrder, hf])
  --> hf : ¬qKind f < 4  ⊢ w.Weighs f (Classical.epsilon (w.Weighs f))
  · exact Classical.epsilon_spec (w.exists_wt hf h)

end World

end
end HC

end

section -- HC.Poly


/-! Lower bounds on sparse polynomials by Hermite interpolation, and sums along linked lists. -/

namespace HC
open Finset

variable {ι : Type*} {x y t : ℝ}

/-- Taylor coefficient `k` of `x ^ n`. -/
noncomputable def taylorPow (k n : ℕ) (x : ℝ) : ℝ := n.choose k * x ^ (n - k)

theorem taylorPow_succ (k n : ℕ) (x : ℝ) : taylorPow (k + 1) (n + 1) x = x * taylorPow (k + 1) n x + taylorPow k n x := by
  simp only [taylorPow, Nat.choose_succ_succ', Nat.add_sub_add_right, Nat.cast_add]
  --> ⊢ (↑(n.choose k) + ↑(n.choose (k + 1))) * x ^ (n - k) = x * (↑(n.choose (k + 1)) * x ^ (n - (k + 1))) + ↑(n.choose k) * x ^ (n - k)
  obtain h | h := lt_or_ge n (k + 1)
  --> h : n < k + 1
  · simp [Nat.choose_eq_zero_of_lt h]
  --> h : k + 1 ≤ n
  · rw [show n - k = n - (k + 1) + 1 by omega]; /-> ⊢ … * x ^ (n - (k + 1) + 1) = … + ↑(n.choose k) * x ^ (n - (k + 1) + 1) -/ ring

theorem newton_pow (hx : 0 ≤ x) (ht : t ∈ Set.Icc x y) (n : ℕ) :
    ∃ A ∈ Set.Icc (taylorPow 2 n x) (taylorPow 2 n y), ∃ B ∈ Set.Icc (taylorPow 3 n x) (taylorPow 3 n y),
    ∃ R ∈ Set.Icc (taylorPow 4 n x) (taylorPow 4 n y),
    y ^ n = x ^ n + (y - x) * (taylorPow 1 n x + (y - x) * A) ∧
    taylorPow 1 n y = taylorPow 1 n x + (y - x) * (2 * A + (y - x) * B) ∧
    t ^ n = x ^ n + (t - x) * (taylorPow 1 n x + (t - x) * (A + (t - y) * (B + (t - y) * R))) := by
  induction n with
  --> ⊢ ∃ A ∈ Set.Icc (taylorPow 2 0 x) (taylorPow 2 0 y), ∃ B ∈ Set.Icc (taylorPow 3 0 x) (taylorPow 3 0 y), ∃ R ∈ Set.Icc (taylorPow 4 0 x) (taylorPow 4 0 y), y ^ 0 = x ^ 0 + (y - x) * (taylorPow 1 0 x + (y - x) * A) ∧ taylorPow 1 0 y = taylorPow 1 0 x + (y - x) * (2 * A + (y - x) * B) ∧ t ^ 0 = x ^ 0 + (t - x) * (taylorPow 1 0 x + …)
  | zero => simp [taylorPow]
  | succ n ih =>
    --> ih : ∃ A ∈ Set.Icc (taylorPow 2 n x) (taylorPow 2 n y), ∃ B ∈ Set.Icc (taylorPow 3 n x) (taylorPow 3 n y), ∃ R ∈ Set.Icc (taylorPow 4 n x) (taylorPow 4 n y), y ^ n = x ^ n + (y - x) * (taylorPow 1 n x + (y - x) * A) ∧ taylorPow 1 n y = taylorPow 1 n x + (y - x) * (2 * A + (y - x) * B) ∧ t ^ n = x ^ n + (t - x) * (taylorPow 1 n x + (t - x) * (A + (t - y) * (B + (t - y) * R)))
    --> ⊢ ∃ A ∈ Set.Icc (taylorPow 2 (n + 1) x) (taylorPow 2 (n + 1) y), ∃ B ∈ Set.Icc (taylorPow 3 (n + 1) x) (taylorPow 3 (n + 1) y), ∃ R ∈ Set.Icc (taylorPow 4 (n + 1) x) (taylorPow 4 (n + 1) y), y ^ (n + 1) = x ^ (n + 1) + (y - x) * (taylorPow 1 (n + 1) x + (y - x) * A) ∧ taylorPow 1 (n + 1) y = taylorPow 1 (n + 1) x + (y - x) * (2 * A + (y - x) * B) ∧ t ^ (n + 1) = x ^ (n + 1) + (t - x) * (taylorPow 1 (n + 1) x + …)
    obtain ⟨A, hA, B, hB, R, hR, h1, h2, h3⟩ := ih
    --> A : ℝ;  hA : A ∈ Set.Icc (taylorPow 2 n x) (taylorPow 2 n y);  B : ℝ
    --> hB : B ∈ Set.Icc (taylorPow 3 n x) (taylorPow 3 n y);  R : ℝ
    --> hR : R ∈ Set.Icc (taylorPow 4 n x) (taylorPow 4 n y)
    --> h1 : y ^ n = x ^ n + (y - x) * (taylorPow 1 n x + (y - x) * A)
    --> h2 : taylorPow 1 n y = taylorPow 1 n x + (y - x) * (2 * A + (y - x) * B)
    --> h3 : t ^ n = x ^ n + (t - x) * (taylorPow 1 n x + (t - x) * (A + (t - y) * (B + (t - y) * R)))
    have hy : y ∈ Set.Icc x y := ⟨ht.1.trans ht.2, le_rfl⟩
    have step {k u P Q} (hu : u ∈ Set.Icc x y) (hP : P ∈ Set.Icc (taylorPow (k + 1) n x) (taylorPow (k + 1) n y))
        (hQ : Q ∈ Set.Icc (taylorPow k n x) (taylorPow k n y)) :
        u * P + Q ∈ Set.Icc (taylorPow (k + 1) (n + 1) x) (taylorPow (k + 1) (n + 1) y) := by
      have : 0 ≤ taylorPow (k + 1) n x := by unfold taylorPow; /-> ⊢ 0 ≤ ↑(n.choose (k + 1)) * x ^ (n - (k + 1)) -/ positivity
      simp only [taylorPow_succ]
      --> ⊢ u * P + Q ∈ Set.Icc (x * taylorPow (k + 1) n x + taylorPow k n x) (y * taylorPow (k + 1) n y + taylorPow k n y)
      exact ⟨add_le_add (mul_le_mul hu.1 hP.1 this (hx.trans hu.1)) hQ.1,
        add_le_add (mul_le_mul hu.2 hP.2 (this.trans hP.1) (hx.trans hy.1)) hQ.2⟩
    refine ⟨_, step hy hA ⟨le_rfl, by unfold taylorPow; grw [hy.1]⟩, _, step hy hB hA, _, step ht hR hB, ?_⟩
    --> ⊢ y ^ (n + 1) = x ^ (n + 1) + (y - x) * (taylorPow 1 (n + 1) x + (y - x) * (y * A + taylorPow 1 n x)) ∧ taylorPow 1 (n + 1) y = taylorPow 1 (n + 1) x + (y - x) * (2 * (y * A + taylorPow 1 n x) + (y - x) * (y * B + A)) ∧ t ^ (n + 1) = x ^ (n + 1) + (t - x) * (taylorPow 1 (n + 1) x + (t - x) * (y * A + taylorPow 1 n x + (t - y) * (y * B + A + (t - y) * (t * R + B))))
    have (x : ℝ) : taylorPow 0 n x = x ^ n := by simp [taylorPow]
    simp only [taylorPow_succ 0, this, pow_succ, h1, h2, h3]
    and_intros <;> ring

/-- `F` lies above its Hermite interpolant plus a quartic. -/
def Hermite (F : ℕ → ℝ → ℝ) (x y a : ℝ) : Prop :=
  (1 - a) ^ 2 * ((1 + 2 * a) * F 0 x + a * (y - x) * F 1 x) + a ^ 2 * ((3 - 2 * a) * F 0 y + (a - 1) * (y - x) * F 1 y) +
    (a * (1 - a) * (y - x) ^ 2) ^ 2 * (F 4 x + F 5 y) ≤ F 0 ((1 - a) * x + a * y)

theorem hermite_pow {a c : ℝ} {n : ℕ} {W : ℕ → ℕ} (hx : 0 ≤ x) (ht : (1 - a) * x + a * y ∈ Set.Icc x y)
    (h0 : W 0 = 1) (h1 : W 1 = n) (h4 : if 0 ≤ c then W 4 = n.choose 4 ∧ W 5 = 0 else W 4 = 0 ∧ W 5 = n.choose 4) :
    Hermite (fun j x => c * (W j * x ^ (n - min j 4))) x y a := by
  obtain ⟨A, -, B, -, R, hR, e1, e2, e3⟩ := newton_pow hx ht n
  --> A B R : ℝ;  hR : R ∈ Set.Icc (taylorPow 4 n x) (taylorPow 4 n y)
  --> e1 : y ^ n = x ^ n + (y - x) * (taylorPow 1 n x + (y - x) * A)
  --> e2 : taylorPow 1 n y = taylorPow 1 n x + (y - x) * (2 * A + (y - x) * B)
  --> e3 : ((1 - a) * x + a * y) ^ n = x ^ n + ((1 - a) * x + a * y - x) * (taylorPow 1 n x + ((1 - a) * x + a * y - x) * (A + ((1 - a) * x + a * y - y) * (B + ((1 - a) * x + a * y - y) * R)))
  simp only [taylorPow, Nat.choose_one_right] at hR e1 e2 e3
  --> hR : R ∈ Set.Icc (↑(n.choose 4) * x ^ (n - 4)) (↑(n.choose 4) * y ^ (n - 4))
  --> e1 : y ^ n = x ^ n + (y - x) * (↑n * x ^ (n - 1) + (y - x) * A)
  --> e2 : ↑n * y ^ (n - 1) = ↑n * x ^ (n - 1) + (y - x) * (2 * A + (y - x) * B)
  --> e3 : ((1 - a) * x + a * y) ^ n = x ^ n + ((1 - a) * x + a * y - x) * (↑n * x ^ (n - 1) + …)
  split_ifs at h4 with hc <;> norm_num [Hermite, h0, h1, h4, e1, e2, e3]
  --> hc : 0 ≤ c;  h4 : W 4 = n.choose 4 ∧ W 5 = 0  ⊢ (long)
  · linear_combination (a * (1 - a) * (y - x) ^ 2) ^ 2 * mul_le_mul_of_nonneg_left hR.1 hc
  --> hc : ¬0 ≤ c;  h4 : W 4 = 0 ∧ W 5 = n.choose 4  ⊢ (long)
  · linear_combination (a * (1 - a) * (y - x) ^ 2) ^ 2 * mul_le_mul_of_nonpos_left hR.2 (not_le.1 hc).le

theorem Hermite.sum {F : ι → ℕ → ℝ → ℝ} {a w : ℝ} (T : Finset ι) (g : ℝ) (hw : 0 ≤ w) (h : ∀ k, Hermite (F k) x y a) :
    Hermite (fun j x => w * ∑ k ∈ T, F k j x + if j = 0 then g * x else if j = 1 then g else 0) x y a := by
  have := sum_le_sum (s := T) fun k _ => h k
  --> this : ∑ i ∈ T, ((1 - a) ^ 2 * ((1 + 2 * a) * F i 0 x + a * (y - x) * F i 1 x) + a ^ 2 * ((3 - 2 * a) * F i 0 y + (a - 1) * (y - x) * F i 1 y) + (a * (1 - a) * (y - x) ^ 2) ^ 2 * (F i 4 x + F i 5 y)) ≤ ∑ i ∈ T, F i 0 ((1 - a) * x + a * y)
  simp only [sum_add_distrib, ← mul_sum] at this
  --> this : (1 - a) ^ 2 * ((1 + 2 * a) * ∑ i ∈ T, F i 0 x + a * (y - x) * ∑ i ∈ T, F i 1 x) + a ^ 2 * ((3 - 2 * a) * ∑ i ∈ T, F i 0 y + (a - 1) * (y - x) * ∑ i ∈ T, F i 1 y) + (a * (1 - a) * (y - x) ^ 2) ^ 2 * (∑ x_1 ∈ T, F x_1 4 x + ∑ x ∈ T, F x 5 y) ≤ …
  norm_num [Hermite]
  --> ⊢ (1 - a) ^ 2 * ((1 + 2 * a) * (w * ∑ k ∈ T, F k 0 x + g * x) + a * (y - x) * (w * ∑ k ∈ T, F k 1 x + g)) + a ^ 2 * ((3 - 2 * a) * (w * ∑ k ∈ T, F k 0 y + g * y) + (a - 1) * (y - x) * (w * ∑ k ∈ T, F k 1 y + g)) + (a * (1 - a) * (y - x) ^ 2) ^ 2 * (w * ∑ k ∈ T, F k 4 x + w * ∑ k ∈ T, F k 5 y) ≤ w * ∑ k ∈ T, F k 0 ((1 - a) * x + a * y) + g * ((1 - a) * x + a * y)
  linear_combination w * this

theorem Hermite.le {F : ℕ → ℝ → ℝ} {m : ℝ} (h : ∀ a, (1 - a) * x + a * y ∈ Set.Icc x y → Hermite F x y a)
    (ht : t ∈ Set.Icc x y) (h0 : m ≤ F 0 x) (h4 : m ≤ F 0 y)
    (h1 : m ≤ F 0 x + (y - x) * F 1 x * 0.25) (h3 : m ≤ F 0 y - (y - x) * F 1 y * 0.25)
    (h2 : m ≤ (3 * (F 0 x + F 0 y) + (y - x) * (F 1 x - F 1 y) + (F 4 x + F 5 y) * (y - x) ^ 4) / 6) : m ≤ F 0 t := by
  obtain ⟨b, a, hb, ha, hab, rfl⟩ := Icc_subset_segment ht
  --> b a : ℝ;  hb : 0 ≤ b;  ha : 0 ≤ a;  hab : b + a = 1;  ht : b • x + a • y ∈ Set.Icc x y
  --> ⊢ m ≤ F 0 (b • x + a • y)
  obtain rfl := eq_sub_of_add_eq hab
  --> hb : 0 ≤ 1 - a;  hab : 1 - a + a = 1;  ht : (1 - a) • x + a • y ∈ Set.Icc x y
  --> ⊢ m ≤ F 0 ((1 - a) • x + a • y)
  refine le_trans ?_ (h a ht)
  --> ⊢ m ≤ (1 - a) ^ 2 * ((1 + 2 * a) * F 0 x + a * (y - x) * F 1 x) + a ^ 2 * ((3 - 2 * a) * F 0 y + (a - 1) * (y - x) * F 1 y) + (a * (1 - a) * (y - x) ^ 2) ^ 2 * (F 4 x + F 5 y)
  linear_combination (1 - a) ^ 4 * h0 + 4 * (1 - a) ^ 3 * a * h1 + 6 * (1 - a) ^ 2 * a ^ 2 * h2 +
    4 * (1 - a) * a ^ 3 * h3 + a ^ 4 * h4

/-- What flows in along `p` flows out along `q`. -/
theorem sum_links {lo hi : ℕ} {p q key : ℕ → ℕ} (f : ℕ → ℕ → ℝ) (h : ∀ z ∈ Ico lo hi,
    (z ≤ p z ∨ lo ≤ p z ∧ q (p z) = z ∧ key (p z) = key z) ∧ (q z ≤ z ∨ q z < hi ∧ p (q z) = z)) :
    ∑ z ∈ Ico lo hi with p z < z, f (p z) (key z) = ∑ z ∈ Ico lo hi with z < q z, f z (key z) := by
  apply sum_nbij' p q <;> intro z hz <;> have := h z (mem_filter.1 hz).1 <;> clear h <;> grind

end HC

end

section -- LowerH.Infer



/-! Soundness of num/job/infer.fx. A rule for step `t` is sound if it refutes `w.Ctx t`. -/

namespace HC
open Finset Numerics
noncomputable section

variable {t a e f i n s x y : ℕ}

theorem qHorner_eq (z j k : ℕ) (x p : ℝ) : qHorner z s e j x n k p = p * x ^ k + ∑ i ∈ range n, qPoly (z + i) s *
    (qWeight j (qIdx (qRawVar (z + i)) - e) (qSign (z + i) s) * x ^ (qIdx (qRawVar (z + i)) - e - min j 4)) := by
  induction n generalizing k p <;> rw [qHorner.eq_def]
  --> ⊢ (have y := z + (0 - 1); have m := qWeight j (qIdx (qRawVar y) - e) (qSign y s); have d := qIdx (qRawVar y) - e - min j 4; if 0 = 0 then p * x ^ k else if m = 0 then qHorner z s e j x (0 - 1) k p else if d ≤ k then qHorner z s e j x (0 - 1) d (↑m * qPoly y s + p * x ^ (k - d)) else qHorner z s e j x (0 - 1) d (↑m * qPoly y s) + p * x ^ k) = p * x ^ k + ∑ i ∈ range 0, …
  · simp
  --> a✝ : ∀ (k : ℕ) (p : ℝ), qHorner z s e j x n✝ k p = p * x ^ k + ∑ i ∈ range n✝, qPoly (z + i) s * (↑(qWeight j (qIdx (qRawVar (z + i)) - e) (qSign (z + i) s)) * x ^ (qIdx (qRawVar (z + i)) - e - min j 4))
  --> ⊢ (have y := z + (n✝ + 1 - 1); have m := qWeight j (qIdx (qRawVar y) - e) (qSign y s); have d := qIdx (qRawVar y) - e - min j 4; if n✝ + 1 = 0 then p * x ^ k else if m = 0 then qHorner z s e j x (n✝ + 1 - 1) k p else if d ≤ k then qHorner z s e j x (n✝ + 1 - 1) d (↑m * qPoly y s + p * x ^ (k - d)) else qHorner z s e j x (n✝ + 1 - 1) d (↑m * qPoly y s) + p * x ^ k) = p * x ^ k + ∑ i ∈ range (n✝ + 1), …
  simp only [*, sum_range_succ, Nat.add_sub_cancel, Nat.succ_ne_zero, if_false]
  split_ifs with h h'
  --> h : qWeight j (qIdx (qRawVar (z + n✝)) - e) (qSign (z + n✝) s) = 0
  --> ⊢ p * x ^ k + ∑ i ∈ range n✝, … = p * x ^ k + (∑ i ∈ range n✝, qPoly (z + i) s * (↑(qWeight j (qIdx (qRawVar (z + i)) - e) (qSign (z + i) s)) * x ^ (qIdx (qRawVar (z + i)) - e - min j 4)) + qPoly (z + n✝) s * (↑(qWeight j (qIdx (qRawVar (z + n✝)) - e) (qSign (z + n✝) s)) * x ^ (qIdx (qRawVar (z + n✝)) - e - min j 4)))
  · simp [h]
  --> h : ¬qWeight j (qIdx (qRawVar (z + n✝)) - e) (qSign (z + n✝) s) = 0
  --> h' : qIdx (qRawVar (z + n✝)) - e - min j 4 ≤ k  ⊢ (long)
  · linear_combination p * pow_sub_mul_pow x h'
  --> h : ¬qWeight j (qIdx (qRawVar (z + n✝)) - e) (qSign (z + n✝) s) = 0
  --> h' : ¬qIdx (qRawVar (z + n✝)) - e - min j 4 ≤ k  ⊢ (long)
  · ring

theorem qValue_hermite {w g x y b : ℝ} (hw : 0 ≤ w) (hx : 0 ≤ x) (ht : (1 - b) * x + b * y ∈ Set.Icc x y) :
    Hermite (qValue a s e w g) x y b := by
  unfold qValue; simp only [qHorner_eq, zero_mul, zero_add]
  --> ⊢ Hermite (fun j x => w * ∑ i ∈ range (qLen a), qPoly (qOff a + i) s * (↑(qWeight j (qIdx (qRawVar (qOff a + i)) - e) (qSign (qOff a + i) s)) * x ^ (qIdx (qRawVar (qOff a + i)) - e - min j 4)) + if j = 0 then g * x else if j = 1 then g else 0) x y b
  refine .sum _ g hw fun k => hermite_pow hx ht rfl rfl ?_
  --> k : ℕ
  --> ⊢ if 0 ≤ qPoly (qOff a + k) s then qWeight 4 (qIdx (qRawVar (qOff a + k)) - e) (qSign (qOff a + k) s) = (qIdx (qRawVar (qOff a + k)) - e).choose 4 ∧ qWeight 5 (qIdx (qRawVar (qOff a + k)) - e) (qSign (qOff a + k) s) = 0 else qWeight 4 (qIdx (qRawVar (qOff a + k)) - e) (qSign (qOff a + k) s) = 0 ∧ qWeight 5 (qIdx (qRawVar (qOff a + k)) - e) (qSign (qOff a + k) s) = (qIdx (qRawVar (qOff a + k)) - e).choose 4
  split <;> simp [qWeight, qSign, Nat.choose_eq_descFactorial_div_factorial, Nat.factorial, *]

theorem qLow_le {w g tol : ℝ} {F} (hF : qValue a s e w g = F) (hw : 0 ≤ w) (htol : 0 ≤ tol) (d : ℕ) {x y best r : ℝ}
    (hx : 0 ≤ x) (hxy : x ≤ y) (hu : best ≤ F 0 x) (hv : best ≤ F 0 y)
    (hr : qLow d a s e w g tol x (F 0 x) (F 1 x) (F 4 x) y (F 0 y) (F 1 y) (F 5 y) best = r) :
    r ≤ best ∧ ∀ t ∈ Set.Icc x y, r ≤ F 0 t := by
  subst hF
  --> hu : best ≤ qValue a s e w g 0 x;  hv : best ≤ qValue a s e w g 0 y
  --> hr : qLow d a s e w g tol x (qValue a s e w g 0 x) (qValue a s e w g 1 x) (qValue a s e w g 4 x) y (qValue a s e w g 0 y) (qValue a s e w g 1 y) (qValue a s e w g 5 y) best = r
  --> ⊢ r ≤ best ∧ ∀ t ∈ Set.Icc x y, r ≤ qValue a s e w g 0 t
  induction d using Nat.strong_induction_on generalizing x y best r with | _ d ih
  --> ih : ∀ m < d, ∀ {x y best r : ℝ}, 0 ≤ x → x ≤ y → best ≤ qValue a s e w g 0 x → best ≤ qValue a s e w g 0 y → qLow m a s e w g tol x (qValue a s e w g 0 x) (qValue a s e w g 1 x) (qValue a s e w g 4 x) y (qValue a s e w g 0 y) (qValue a s e w g 1 y) (qValue a s e w g 5 y) best = r → r ≤ best ∧ ∀ t ∈ Set.Icc x y, r ≤ qValue a s e w g 0 t
  rw [qLow.eq_def] at hr
  extract_lets c m f z dz at hr
  --> c m : ℝ;  f : ℕ → ℝ;  z dz : ℝ
  --> hr : (if best ≤ c then best else if d = 0 then c else qLow (d - 1) a s e w g tol m z dz (f 4) y (qValue a s e w g 0 y) (qValue a s e w g 1 y) (qValue a s e w g 5 y) (qLow (d - 1) a s e w g tol x (qValue a s e w g 0 x) (qValue a s e w g 1 x) (qValue a s e w g 4 x) m z dz (f 5) (min best (z - tol)))) = r
  have cell {r} (h1 : r ≤ best) (h2 : r ≤ c) : r ≤ best ∧ ∀ t ∈ Set.Icc x y, r ≤ qValue a s e w g 0 t := by
    simp only [c, qCell, le_min_iff] at h2
    --> h2 : (r ≤ qValue a s e w g 0 x + (y - x) * qValue a s e w g 1 x * 0.25 ∧ r ≤ qValue a s e w g 0 y - (y - x) * qValue a s e w g 1 y * 0.25) ∧ r ≤ (3 * (qValue a s e w g 0 x + qValue a s e w g 0 y) + (y - x) * (qValue a s e w g 1 x - qValue a s e w g 1 y) + (qValue a s e w g 4 x + qValue a s e w g 5 y) * (y - x) ^ 4) / 6
    exact ⟨h1, fun t ht => Hermite.le (fun _ => qValue_hermite hw hx) ht (h1.trans hu) (h1.trans hv) h2.1.1 h2.1.2 h2.2⟩
  split_ifs at hr with h hd
  --> h : best ≤ c;  hr : best = r
  · exact hr ▸ cell le_rfl h
  --> h : ¬best ≤ c;  hd : d = 0;  hr : c = r
  · exact hr ▸ cell (not_le.1 h).le le_rfl
  --> h : ¬best ≤ c;  hd : ¬d = 0
  --> hr : qLow (d - 1) a s e w g tol m z dz (f 4) y (qValue a s e w g 0 y) (qValue a s e w g 1 y) (qValue a s e w g 5 y) (qLow (d - 1) a s e w g tol x (qValue a s e w g 0 x) (qValue a s e w g 1 x) (qValue a s e w g 4 x) m z dz (f 5) (min best (z - tol))) = r
  have hm : x ≤ m ∧ m ≤ y := by constructor <;> simp only [m] <;> linarith
  have hz := (min_le_right best _).trans (sub_le_self (qValue a s e w g 0 m) htol)
  --> hz : min best (qValue a s e w g 0 m - tol) ≤ qValue a s e w g 0 m
  simp only [z, dz, f, if_neg h] at hr
  --> hr : qLow (d - 1) a s e w g tol m (qValue a s e w g 0 m) (qValue a s e w g 1 m) (qValue a s e w g 4 m) y (qValue a s e w g 0 y) (qValue a s e w g 1 y) (qValue a s e w g 5 y) (qLow (d - 1) a s e w g tol x (qValue a s e w g 0 x) (qValue a s e w g 1 x) (qValue a s e w g 4 x) m (qValue a s e w g 0 m) (qValue a s e w g 1 m) (qValue a s e w g 5 m) (min best (qValue a s e w g 0 m - tol))) = r
  obtain ⟨h1, h2⟩ := ih (d - 1) (by omega) hx hm.1 ((min_le_left ..).trans hu) hz rfl
  --> h1 : qLow (d - 1) a s e w g tol x (qValue a s e w g 0 x) (qValue a s e w g 1 x) (qValue a s e w g 4 x) m (qValue a s e w g 0 m) (qValue a s e w g 1 m) (qValue a s e w g 5 m) (min best (qValue a s e w g 0 m - tol)) ≤ min best (qValue a s e w g 0 m - tol)
  --> h2 : ∀ t ∈ Set.Icc x m, qLow (d - 1) a s e w g tol x (qValue a s e w g 0 x) (qValue a s e w g 1 x) (qValue a s e w g 4 x) m (qValue a s e w g 0 m) (qValue a s e w g 1 m) (qValue a s e w g 5 m) (min best (qValue a s e w g 0 m - tol)) ≤ qValue a s e w g 0 t
  have h0 := h1.trans (min_le_left ..)
  --> h0 : qLow (d - 1) a s e w g tol x (qValue a s e w g 0 x) (qValue a s e w g 1 x) (qValue a s e w g 4 x) m (qValue a s e w g 0 m) (qValue a s e w g 1 m) (qValue a s e w g 5 m) (min best (qValue a s e w g 0 m - tol)) ≤ best
  obtain ⟨h3, h4⟩ := ih _ (by omega) (hx.trans hm.1) hm.2 (h1.trans hz) (h0.trans hv) hr
  --> h3 : r ≤ qLow (d - 1) a s e w g tol x (qValue a s e w g 0 x) (qValue a s e w g 1 x) (qValue a s e w g 4 x) m (qValue a s e w g 0 m) (qValue a s e w g 1 m) (qValue a s e w g 5 m) (min best (qValue a s e w g 0 m - tol))
  --> h4 : ∀ t ∈ Set.Icc m y, r ≤ qValue a s e w g 0 t
  exact ⟨h3.trans h0, fun t ht =>
    (le_total t m).elim (fun h => h3.trans (h2 t ⟨ht.1, h⟩)) fun h => h4 t ⟨h, ht.2⟩⟩

theorem qMin_le {w g tol x y best : ℝ} (hw : 0 ≤ w) (htol : 0 ≤ tol) (hx : 0 ≤ x) (h : x ≤ y) :
    qMin a s e w g tol x y best ≤ best ∧ ∀ t ∈ Set.Icc x y, qMin a s e w g tol x y best ≤ qValue a s e w g 0 t :=
  have := le_min_iff.1 ((min_le_right best _).trans (sub_le_self _ htol))
  (qLow_le rfl hw htol 60 hx h this.1 this.2 rfl).imp_left (·.trans (min_le_left ..))

theorem qValue_eq (w g x : ℝ) : qValue a s e w g 0 x = w * qValue a s e 1 0 0 x + g * x := by simp [qValue]

theorem qValue_one (x : ℝ) :
    qValue a s e 1 0 0 x = ∑ k ∈ range (qLen a), qPoly (qOff a + k) s * x ^ (qIdx (qRawVar (qOff a + k)) - e) := by
  simp [qValue, qHorner_eq, qWeight]

theorem of_qFalls (h : qFalls a s = 0) :
    ∀ k ∈ range (qLen a), qSort (qRawVar (qOff a + k)) = 0 ∧ 0 ≤ qPoly (qOff a + k) s := by
  simpa [qFalls, qSign] using h

theorem of_qMarks (h : qMarks a i = 0) (hs : 0 < s ∧ s < 8) (hn : i ≤ n + 1 ∧ n < 1024) : qLinear a (qVar f s n) = 0 :=
  sum_eq_zero fun k hk => if_neg <| by have := Nat.mul_eq_zero.1 (sum_eq_zero_iff.1 h k hk); rw [eq_qVar hs.2 hn.2]; /-> this : qSort (qRawVar (qOff a + k)) = 0 ∨ qIdx (qRawVar (qOff a + k)) + 2 - i = 0  ⊢ ¬(qSeq (qRawVar (qOff a + k)) = f ∧ qSort (qRawVar (qOff a + k)) = s ∧ qIdx (qRawVar (qOff a + k)) = n) -/ omega

theorem qValue_mono (h : qFalls a s = 0) {x y : ℝ} (hx : 0 ≤ x) (hy : x ≤ y) :
    0 ≤ qValue a s 0 1 0 0 x ∧ qValue a s 0 1 0 0 x ≤ qValue a s 0 1 0 0 y := by
  simp only [qValue_one]
  --> ⊢ 0 ≤ ∑ k ∈ range (qLen a), qPoly (qOff a + k) s * x ^ (qIdx (qRawVar (qOff a + k)) - 0) ∧ ∑ k ∈ range (qLen a), qPoly (qOff a + k) s * x ^ (qIdx (qRawVar (qOff a + k)) - 0) ≤ ∑ k ∈ range (qLen a), qPoly (qOff a + k) s * y ^ (qIdx (qRawVar (qOff a + k)) - 0)
  refine ⟨sum_nonneg fun k hk => ?_, sum_le_sum fun k hk => ?_⟩ <;> have := (of_qFalls h k hk).2
  --> k : ℕ;  hk : k ∈ range (qLen a);  this : 0 ≤ qPoly (qOff a + k) s
  --> ⊢ 0 ≤ qPoly (qOff a + k) s * x ^ (qIdx (qRawVar (qOff a + k)) - 0)
  · positivity
  --> k : ℕ;  hk : k ∈ range (qLen a);  this : 0 ≤ qPoly (qOff a + k) s
  --> ⊢ qPoly (qOff a + k) s * x ^ (qIdx (qRawVar (qOff a + k)) - 0) ≤ qPoly (qOff a + k) s * y ^ (qIdx (qRawVar (qOff a + k)) - 0)
  · gcongr

theorem sum_qOff (F : ℕ → ℝ) : ∑ j ∈ range n, ∑ k ∈ range (qLen (a + j)), F (qOff (a + j) + k) =
    ∑ z ∈ Ico (qOff a) (qOff (a + n)), F z := by
  have e (a : ℕ) : qOff (a + 1) = qOff a + qLen a := by rw [qOff.eq_def]; /-> ⊢ (if a + 1 = 0 then 0 else qOff (a + 1 - 1) + qLen (a + 1 - 1)) = qOff a + qLen a -/ simp
  have m : Monotone qOff := monotone_nat_of_le_succ (by simp [e])
  induction n with
  --> ⊢ ∑ j ∈ range 0, ∑ k ∈ range (qLen (a + j)), F (qOff (a + j) + k) = ∑ z ∈ Ico (qOff a) (qOff (a + 0)), F z
  | zero => simp
  --> ih : ∑ j ∈ range n, ∑ k ∈ range (qLen (a + j)), F (qOff (a + j) + k) = ∑ z ∈ Ico (qOff a) (qOff (a + n)), F z
  --> ⊢ ∑ j ∈ range (n + 1), … = ∑ z ∈ Ico (qOff a) (qOff (a + (n + 1))), F z
  | succ n ih => rw [sum_range_succ, ih, ← add_assoc, ← sum_Ico_consecutive F (m (a.le_add_right n)) (m (Nat.le_add_right _ 1)),
      e, sum_Ico_eq_sum_range F (qOff (a + n)), Nat.add_sub_cancel_left]

theorem sum_qRaw {lo hi : ℕ} (v : ℕ → ℝ) (h : ∀ z ∈ Ico lo hi, S.qLinked lo hi z) :
    ∑ z ∈ Ico lo hi, qRaw z * v (qKey z) = ∑ z ∈ Ico lo hi, qTotal z * v (qKey z) := by
  have := (sum_links (p := (qLink · 0)) (q := (qLink · 1)) (qOut · * v ·) h).symm
  --> this : ∑ z ∈ Ico lo hi with z < qLink z 1, qOut z * v (qKey z) = ∑ z ∈ Ico lo hi with qLink z 0 < z, qOut (qLink z 0) * v (qKey z)
  rw [← sub_eq_zero] at this ⊢
  --> this : ∑ z ∈ Ico lo hi with z < qLink z 1, qOut z * v (qKey z) - ∑ z ∈ Ico lo hi with qLink z 0 < z, qOut (qLink z 0) * v (qKey z) = 0
  --> ⊢ ∑ z ∈ Ico lo hi, qRaw z * v (qKey z) - ∑ z ∈ Ico lo hi, qTotal z * v (qKey z) = 0
  rw [← this, sum_filter, sum_filter, ← sum_sub_distrib, ← sum_sub_distrib]
  --> ⊢ ∑ x ∈ Ico lo hi, (qRaw x * v (qKey x) - qTotal x * v (qKey x)) = ∑ x ∈ Ico lo hi, ((if x < qLink x 1 then qOut x * v (qKey x) else 0) - if qLink x 0 < x then qOut (qLink x 0) * v (qKey x) else 0)
  refine sum_congr rfl fun z _ => ?_
  --> z : ℕ;  x✝ : z ∈ Ico lo hi
  --> ⊢ qRaw z * v (qKey z) - qTotal z * v (qKey z) = (if z < qLink z 1 then qOut z * v (qKey z) else 0) - if qLink z 0 < z then qOut (qLink z 0) * v (qKey z) else 0
  have : qIn z = if qLink z 0 < z then qOut (qLink z 0) else 0 := by rw [qIn.eq_def, ite_and]; /-> ⊢ (if qLink z 0 < z then if qFree (qLink z 0) = 1 then qIn (qLink z 0) + qOwn (qLink z 0) else 0 else 0) = … -/ rfl
  rw [qRaw, qTotal, qOut.eq_1 z, this]
  --> ⊢ (if qFree z = 1 then qOwn z else -if qLink z 0 < z then qOut (qLink z 0) else 0) * v (qKey z) - (if z < qLink z 1 then 0 else if qFree z = 1 then (if qLink z 0 < z then qOut (qLink z 0) else 0) + qOwn z else 0) * v (qKey z) = (if z < qLink z 1 then (if qFree z = 1 then (if qLink z 0 < z then qOut (qLink z 0) else 0) + qOwn z else 0) * v (qKey z) else 0) - …
  split_ifs <;> ring

namespace World
variable (w : World)

def Claim (t : ℕ) : Prop :=
  if qLit t % 2 = 0 then w.val (qLit t / 2) ≤ qBound t else qBound t ≤ w.val (qLit t / 2)

def Ctx (t : ℕ) : Prop := (∀ s < qSteps, qTime s < qTime t → w.Claim s) ∧ ¬w.Claim t

theorem val_below (h : qBelow x y = 1) : w.val x ≤ w.val y := by
  obtain rfl | ⟨h1, h2, h3, h4⟩ := Nat.one_ne_zero.ite_eq_left_iff.1 h
  --> h : qBelow x x = 1  ⊢ w.val x ≤ w.val x
  · rfl
  --> h1 : qSeq x = qSeq y;  h2 : qSort x = qSort y;  h3 : qSort y / 2 = 1;  h4 : qIdx y ≤ qIdx x
  simp (disch := omega) only [val, h1, h2, if_pos, if_neg]
  --> ⊢ ev (w.seq (qLine (qSeq y))) (qSort y - 2) (qIdx x) ≤ ev (w.seq (qLine (qSeq y))) (qSort y - 2) (qIdx y)
  exact ev_anti _ _ h4

/-- The linear form of a spectral atom, regrouped by eigenvalue. -/
theorem sum_raw (ha : S.qSpecOk t a) : ∑ k ∈ range (qLen a), qRaw (qOff a + k) * w.val (qRawVar (qOff a + k)) =
    ∑ k ∈ range (qLen a), (if qSort (qRawVar (qOff a + k)) = 0 then qRaw (qOff a + k) else 0) *
      w.seq (qFam a) (qIdx (qRawVar (qOff a + k))) + ∑ s ∈ range 2, ∑ i ∈ range (qKeep s a),
        (qLinear a (qVar (qFam a) (2 + s) i) * w.val (qVar (qFam a) (2 + s) i) +
          qLinear a (qVar (qFam a) (4 + s) i) * w.val (qVar (qFam a) (4 + s) i)) := by
  simp only [qLinear, sum_mul, ← sum_add_distrib]
  --> ⊢ … = … + ∑ x ∈ range 2, ∑ x_1 ∈ range (qKeep x a), ∑ x_2 ∈ range (qLen a), ((if qRawVar (qOff a + x_2) = qVar (qFam a) (2 + x) x_1 then qRaw (qOff a + x_2) else 0) * w.val (qVar (qFam a) (2 + x) x_1) + (if qRawVar (qOff a + x_2) = qVar (qFam a) (4 + x) x_1 then qRaw (qOff a + x_2) else 0) * w.val (qVar (qFam a) (4 + x) x_1))
  rw [sum_sigma', sum_comm, ← sum_add_distrib]
  refine sum_congr rfl fun k hk => ?_
  --> k : ℕ;  hk : k ∈ range (qLen a)
  --> ⊢ … = … + ∑ x ∈ (range 2).sigma fun x => range (qKeep x a), ((if qRawVar (qOff a + k) = qVar (qFam a) (2 + x.fst) x.snd then qRaw (qOff a + k) else 0) * w.val (qVar (qFam a) (2 + x.fst) x.snd) + (if qRawVar (qOff a + k) = qVar (qFam a) (4 + x.fst) x.snd then qRaw (qOff a + k) else 0) * w.val (qVar (qFam a) (4 + x.fst) x.snd))
  obtain ⟨h1, h2⟩ := ha.1 k (mem_range.1 hk)
  --> h1 : qSeq (qRawVar (qOff a + k)) = qFam a
  --> h2 : if qSort (qRawVar (qOff a + k)) = 0 then S.qOrder (qFam a) (qIdx (qRawVar (qOff a + k))) ∧ qIdx (qRawVar (qOff a)) ≤ qIdx (qRawVar (qOff a + k)) else 2 ≤ qSort (qRawVar (qOff a + k)) ∧ qSort (qRawVar (qOff a + k)) < 6 ∧ qIdx (qRawVar (qOff a + k)) < qKeep (qSort (qRawVar (qOff a + k)) % 2) a
  generalize qRawVar (qOff a + k) = x, qRaw (qOff a + k) = c at *
  --> x : ℕ;  c : ℝ;  h1 : qSeq x = qFam a
  --> h2 : if qSort x = 0 then S.qOrder (qFam a) (qIdx x) ∧ qIdx (qRawVar (qOff a)) ≤ qIdx x else 2 ≤ qSort x ∧ qSort x < 6 ∧ qIdx x < qKeep (qSort x % 2) a
  --> ⊢ c * w.val x = (if qSort x = 0 then c else 0) * w.seq (qFam a) (qIdx x) + ∑ x_1 ∈ …, ((if x = qVar (qFam a) (2 + x_1.fst) x_1.snd then c else 0) * w.val (qVar (qFam a) (2 + x_1.fst) x_1.snd) + (if x = qVar (qFam a) (4 + x_1.fst) x_1.snd then c else 0) * w.val (qVar (qFam a) (4 + x_1.fst) x_1.snd))
  rw [sum_congr rfl (g := fun p => if p = ⟨qSort x % 2, qIdx x⟩ then
    if qSort x = 0 then 0 else c * w.val x else 0), sum_ite_eq']
  --> ⊢ c * w.val x = … + if ⟨qSort x % 2, qIdx x⟩ ∈ … then if qSort x = 0 then 0 else c * w.val x else 0
  · have : qSort x % 2 ≤ 1 := by omega
    split at h2 <;> simp [val, *]
  --> ⊢ ∀ x_1 ∈ …, … + … = if x_1 = ⟨qSort x % 2, qIdx x⟩ then if qSort x = 0 then 0 else c * w.val x else 0
  rintro ⟨s, i⟩ hp
  --> s i : ℕ;  hp : ⟨s, i⟩ ∈ (range 2).sigma fun x => range (qKeep x a)
  --> ⊢ (if x = qVar (qFam a) (2 + ⟨s, i⟩.fst) ⟨s, i⟩.snd then c else 0) * w.val (qVar (qFam a) (2 + ⟨s, i⟩.fst) ⟨s, i⟩.snd) + (if x = qVar (qFam a) (4 + ⟨s, i⟩.fst) ⟨s, i⟩.snd then c else 0) * w.val (qVar (qFam a) (4 + ⟨s, i⟩.fst) ⟨s, i⟩.snd) = if ⟨s, i⟩ = ⟨qSort x % 2, qIdx x⟩ then … else 0
  simp only [mem_sigma, mem_range] at hp
  --> hp : s < 2 ∧ i < qKeep s a
  have := (ha.2 s hp.1).1
  --> this : qKeep s a < 1024
  have e (y : ℕ) : (if x = y then c else 0) * w.val y = if x = y then c * w.val x else 0 := by
    split <;> simp [*]
  simp (disch := omega) only [e]
  --> ⊢ ((if x = qVar (qFam a) (2 + s) i then c * w.val x else 0) + if x = qVar (qFam a) (4 + s) i then c * w.val x else 0) = …
  simp (disch := omega) only [eq_qVar, Sigma.mk.injEq, heq_eq_eq]
  --> ⊢ ((if qSeq x = qFam a ∧ qSort x = 2 + s ∧ qIdx x = i then c * w.val x else 0) + if qSeq x = qFam a ∧ qSort x = 4 + s ∧ qIdx x = i then c * w.val x else 0) = if s = qSort x % 2 ∧ i = qIdx x then … else 0
  split_ifs at h2 ⊢ <;> first | omega | simp

namespace Ctx
variable {w} (h : w.Ctx t)
include h

theorem hi (hx : S.qHas t x 0) : w.val x ≤ qGet t x 0 := by
  simp only [qGet, if_pos (show _ < _ from hx)]
  --> ⊢ w.val x ≤ qBound (qSrc t x 0)
  simp only [S.qHas, qSrc] at hx ⊢
  --> hx : (if qFind t x 0 < qSteps ∧ (if qLit (qFind t x 0) % 2 = 0 then qTime (qFind t x 0) < qTime t else qFind t x 0 = t) ∧ (if True then qBelow x (qLit (qFind t x 0) / 2) else qBelow (qLit (qFind t x 0) / 2) x) = 1 then qFind t x 0 else qSteps) < qSteps
  --> ⊢ w.val x ≤ qBound (if qFind t x 0 < qSteps ∧ (if qLit (qFind t x 0) % 2 = 0 then qTime (qFind t x 0) < qTime t else qFind t x 0 = t) ∧ (if True then qBelow x (qLit (qFind t x 0) / 2) else qBelow (qLit (qFind t x 0) / 2) x) = 1 then qFind t x 0 else qSteps)
  generalize qFind t x 0 = s at *
  --> s : ℕ
  --> hx : (if s < qSteps ∧ (if qLit s % 2 = 0 then qTime s < qTime t else s = t) ∧ (if True then qBelow x (qLit s / 2) else qBelow (qLit s / 2) x) = 1 then s else qSteps) < qSteps
  --> ⊢ w.val x ≤ qBound (if s < qSteps ∧ (if qLit s % 2 = 0 then qTime s < qTime t else s = t) ∧ (if True then qBelow x (qLit s / 2) else qBelow (qLit s / 2) x) = 1 then s else qSteps)
  have := h.1 s; have := h.2; have := @w.val_below x (qLit s / 2)
  --> this✝¹ : s < qSteps → qTime s < qTime t → w.Claim s;  this✝ : ¬w.Claim t
  --> this : qBelow x (qLit s / 2) = 1 → w.val x ≤ w.val (qLit s / 2)
  grind [Claim]

theorem lo (hx : S.qHas t x 1) : qGet t x 1 ≤ w.val x := by
  simp only [qGet, if_pos (show _ < _ from hx)]
  --> ⊢ qBound (qSrc t x 1) ≤ w.val x
  simp only [S.qHas, qSrc] at hx ⊢
  --> hx : (if qFind t x 1 < qSteps ∧ (if qLit (qFind t x 1) % 2 = 1 then qTime (qFind t x 1) < qTime t else qFind t x 1 = t) ∧ (if 1 = 0 then qBelow x (qLit (qFind t x 1) / 2) else qBelow (qLit (qFind t x 1) / 2) x) = 1 then qFind t x 1 else qSteps) < qSteps
  --> ⊢ qBound (if qFind t x 1 < qSteps ∧ (if qLit (qFind t x 1) % 2 = 1 then qTime (qFind t x 1) < qTime t else qFind t x 1 = t) ∧ (if 1 = 0 then qBelow x (qLit (qFind t x 1) / 2) else qBelow (qLit (qFind t x 1) / 2) x) = 1 then qFind t x 1 else qSteps) ≤ w.val x
  generalize qFind t x 1 = s at *
  --> s : ℕ
  --> hx : (if s < qSteps ∧ (if qLit s % 2 = 1 then qTime s < qTime t else s = t) ∧ (if 1 = 0 then qBelow x (qLit s / 2) else qBelow (qLit s / 2) x) = 1 then s else qSteps) < qSteps
  --> ⊢ qBound (if s < qSteps ∧ (if qLit s % 2 = 1 then qTime s < qTime t else s = t) ∧ (if 1 = 0 then qBelow x (qLit s / 2) else qBelow (qLit s / 2) x) = 1 then s else qSteps) ≤ w.val x
  have := h.1 s; have := h.2; have := @w.val_below (qLit s / 2) x
  --> this✝¹ : s < qSteps → qTime s < qTime t → w.Claim s;  this✝ : ¬w.Claim t
  --> this : qBelow (qLit s / 2) x = 1 → w.val (qLit s / 2) ≤ w.val x
  grind [Claim]

theorem pos (hx : 0 ≤ w.val x) : max 0 (qGet t x 1) ≤ w.val x :=
  max_le hx (by_cases h.lo fun hn => (if_neg hn).trans_le hx)

theorem ev_hi (hs : s < 2) (hi : i < 1024) (hx : S.qHas t (qVar f (2 + s) i) 0) :
    ev (w.seq (qLine f)) s i ≤ qGet t (qVar f (2 + s) i) 0 := (w.val_var hs hi).1 ▸ h.hi hx

/-- What eigenvalue `i` would contribute to atom `a` if it were `E`. -/
abbrev _root_.HC.World.part (w : World) (a s i : ℕ) (E : ℝ) : ℝ := |w.wt (qFam a) s i| * qValue a s 0 1 0 0 E +
  (qLinear a (qVar (qFam a) (2 + s) i) * E + qLinear a (qVar (qFam a) (4 + s) i) * |w.wt (qFam a) s i|)

abbrev _root_.HC.World.Under (w : World) (t a s i : ℕ) (z : ℝ) : Prop :=
  ∀ E, qFloor t a s i ≤ E → E ≤ ev (w.seq (qLine (qFam a))) s i → z ≤ w.part a s i E

theorem piece (hs : s < 2) (hK : qKeep s a < 1024) (ha : qFalls a s = 0 ∨ S.qSideOk t a s) (hi : i < qKeep s a) :
    w.Under t a s i (qPiece t a s i) := by
  intro E e0 e1
  --> E : ℝ;  e0 : qFloor t a s i ≤ E;  e1 : E ≤ ev (w.seq (qLine (qFam a))) s i
  --> ⊢ qPiece t a s i ≤ w.part a s i E
  rw [← line_line] at e1
  --> e1 : E ≤ ev (w.seq (qLine (qLine (qFam a)))) s i
  replace e1 : _ → E ≤ qGet t (qEig a s i) 0 := e1.trans ∘ h.ev_hi hs (hi.trans hK)
  --> e1 : S.qHas t (qVar (qLine (qFam a)) (2 + s) i) 0 → E ≤ qGet t (qEig a s i) 0
  have w0 := h.pos (x := qVar (qFam a) (4 + s) i)
  --> w0 : 0 ≤ w.val (qVar (qFam a) (4 + s) i) → max 0 (qGet t (qVar (qFam a) (4 + s) i) 1) ≤ w.val (qVar (qFam a) (4 + s) i)
  have w1 := h.hi (x := qVar (qFam a) (4 + s) i)
  --> w1 : S.qHas t (qVar (qFam a) (4 + s) i) 0 → w.val (qVar (qFam a) (4 + s) i) ≤ qGet t (qVar (qFam a) (4 + s) i) 0
  simp only [w.val_var hs (hi.trans hK), part, abs_nonneg, forall_const] at w0 w1 ⊢
  --> w0 : max 0 (qGet t (qVar (qFam a) (4 + s) i) 1) ≤ |w.wt (qFam a) s i|
  --> w1 : S.qHas t (qVar (qFam a) (4 + s) i) 0 → |w.wt (qFam a) s i| ≤ qGet t (qVar (qFam a) (4 + s) i) 0
  --> ⊢ qPiece t a s i ≤ |w.wt (qFam a) s i| * qValue a s 0 1 0 0 E + (qLinear a (qVar (qFam a) (2 + s) i) * E + qLinear a (qVar (qFam a) (4 + s) i) * |w.wt (qFam a) s i|)
  have w2 (hk : qKind (qFam a) < 4) : |w.wt (qFam a) s i| = 1 := by simp [wt, hk]
  generalize |w.wt (qFam a) s i| = W at *
  --> W : ℝ;  w0 : max 0 (qGet t (qVar (qFam a) (4 + s) i) 1) ≤ W
  --> w1 : S.qHas t (qVar (qFam a) (4 + s) i) 0 → W ≤ qGet t (qVar (qFam a) (4 + s) i) 0
  --> w2 : qKind (qFam a) < 4 → W = 1
  --> ⊢ qPiece t a s i ≤ W * qValue a s 0 1 0 0 E + (… + qLinear a (qVar (qFam a) (4 + s) i) * W)
  have hW := (le_max_left ..).trans w0
  --> hW : 0 ≤ W
  by_cases hf : qFalls a s = 0
  --> hf : qFalls a s = 0
  · have : qMarks a 0 = 0 := sum_eq_zero fun k hk => by simp [of_qFalls hf k hk]
    rw [of_qMarks this (by omega) (by omega), of_qMarks this (by omega) (by omega)]
    --> ⊢ qPiece t a s i ≤ W * qValue a s 0 1 0 0 E + (0 * E + 0 * W)
    simp only [qPiece, qAt, hf, or_true, if_true, zero_mul, add_zero]
    --> ⊢ qValue a s 0 (if qKind (qFam a) < 4 then 1 else max 0 (qGet t (qVar (qFam a) (4 + s) i) 1)) 0 0 (qFloor t a s i) ≤ W * qValue a s 0 1 0 0 E
    obtain ⟨h1, h2⟩ := qValue_mono (x := qFloor t a s i) hf (le_max_left ..) e0
    --> h1 : 0 ≤ qValue a s 0 1 0 0 (qFloor t a s i)
    --> h2 : qValue a s 0 1 0 0 (qFloor t a s i) ≤ qValue a s 0 1 0 0 E
    rw [qValue_eq, zero_mul, add_zero]
    --> ⊢ … * qValue a s 0 1 0 0 (qFloor t a s i) ≤ W * qValue a s 0 1 0 0 E
    gcongr; split
    --> h✝ : qKind (qFam a) < 4  ⊢ 1 ≤ W
    exacts [(w2 ‹_›).ge, w0]
  --> hf : ¬qFalls a s = 0
  obtain ⟨h1, h2⟩ := (ha.resolve_left hf).1 i hi
  --> h1 : S.qHas t (qEig a s i) 0;  h2 : qKind (qFam a) < 4 ∨ S.qHas t (qVar (qFam a) (4 + s) i) 0
  have key {u} (hu : 0 ≤ u) : qAt t a s i u ≤ u * (qValue a s 0 1 0 0 E + qLinear a (qVar (qFam a) (4 + s) i)) +
      qLinear a (qVar (qFam a) (2 + s) i) * E := by
    simp only [qAt, if_neg hf]
    grw [(qMin_le (x := qFloor t a s i) hu zero_le_one (le_max_left ..) (le_max_left ..)).2 E ⟨e0, le_max_of_le_right (e1 h1)⟩, qValue_eq]
    --> ⊢ qLinear a (qVar (qFam a) (4 + s) i) * u + (u * qValue a s 0 1 0 0 E + …) ≤ u * (qValue a s 0 1 0 0 E + qLinear a (qVar (qFam a) (4 + s) i)) + qLinear a (qVar (qFam a) (2 + s) i) * E
    linarith
  simp only [qPiece, hf, or_false]
  --> ⊢ (if qKind (qFam a) < 4 then qAt t a s i (if qKind (qFam a) < 4 then 1 else max 0 (qGet t (qVar (qFam a) (4 + s) i) 1)) else min (qAt t a s i (if qKind (qFam a) < 4 then 1 else max 0 (qGet t (qVar (qFam a) (4 + s) i) 1))) (qAt t a s i (qGet t (qVar (qFam a) (4 + s) i) 0))) ≤ …
  split_ifs with hk
  --> hk : qKind (qFam a) < 4  ⊢ qAt t a s i 1 ≤ …
  · grw [key zero_le_one, w2 hk]; /-> ⊢ 1 * (qValue a s 0 1 0 0 E + qLinear a (qVar (qFam a) (4 + s) i)) + … ≤ 1 * qValue a s 0 1 0 0 E + (qLinear a (qVar (qFam a) (2 + s) i) * E + qLinear a (qVar (qFam a) (4 + s) i) * 1) -/ linarith
  --> hk : ¬qKind (qFam a) < 4  ⊢ min (qAt t a s i (max 0 …)) … ≤ …
  replace w1 := w1 (h2.resolve_left hk)
  --> w1 : W ≤ qGet t (qVar (qFam a) (4 + s) i) 0
  obtain hc | hc := le_total 0 (qValue a s 0 1 0 0 E + qLinear a (qVar (qFam a) (4 + s) i))
  --> hc : 0 ≤ qValue a s 0 1 0 0 E + qLinear a (qVar (qFam a) (4 + s) i)
  · grw [min_le_left, key (le_max_left ..), w0]; /-> ⊢ W * (qValue a s 0 1 0 0 E + qLinear a (qVar (qFam a) (4 + s) i)) + … ≤ W * qValue a s 0 1 0 0 E + (qLinear a (qVar (qFam a) (2 + s) i) * E + …) -/ linarith
  --> hc : qValue a s 0 1 0 0 E + qLinear a (qVar (qFam a) (4 + s) i) ≤ 0
  · grw [min_le_right, key (hW.trans w1)]; /-> ⊢ qGet t (qVar (qFam a) (4 + s) i) 0 * (qValue a s 0 1 0 0 E + qLinear a (qVar (qFam a) (4 + s) i)) + … ≤ W * qValue a s 0 1 0 0 E + (qLinear a (qVar (qFam a) (2 + s) i) * E + …) -/ nlinarith

theorem next {z} (hs : s < 2) (hK : qKeep s a < 1024) (ha : qFalls a s = 0 ∨ S.qSideOk t a s) (hi : i < qKeep s a)
    (hz : 0 < i → w.Under t a s (i - 1) z) : w.Under t a s i (qNext t a s i z) := by
  unfold qNext; split_ifs with c
  swap; /-> c : ¬(0 < i ∧ qKind (qFam a) < 4 ∧ qMarks a i = 0 ∧ qFalls a s ≠ 0 ∧ qSrc t (qEig a s i) 0 = qSrc t (qEig a s (i - 1)) 0)  ⊢ w.Under t a s i (qPiece t a s i) -/ exact h.piece hs hK ha hi
  --> c : 0 < i ∧ qKind (qFam a) < 4 ∧ qMarks a i = 0 ∧ qFalls a s ≠ 0 ∧ qSrc t (qEig a s i) 0 = qSrc t (qEig a s (i - 1)) 0
  --> ⊢ w.Under t a s i (qMin a s 0 1 0 1 (qFloor t a s i) (max (qFloor t a s i) (qFloor t a s (i - 1))) z)
  intro E e0 e1
  --> E : ℝ;  e0 : qFloor t a s i ≤ E;  e1 : E ≤ ev (w.seq (qLine (qFam a))) s i
  --> ⊢ qMin a s 0 1 0 1 (qFloor t a s i) (max (qFloor t a s i) (qFloor t a s (i - 1))) z ≤ w.part a s i E
  have := (hz c.1 E · (e1.trans (ev_anti _ _ (i.sub_le 1))))
  --> this : qFloor t a s (i - 1) ≤ E → z ≤ w.part a s (i - 1) E
  simp (disch := omega) only [part, of_qMarks c.2.2.1, wt, if_pos, abs_one, one_mul, zero_mul, add_zero] at this ⊢
  --> this : qFloor t a s (i - 1) ≤ E → z ≤ qValue a s 0 1 0 0 E
  --> ⊢ qMin a s 0 1 0 1 (qFloor t a s i) (max (qFloor t a s i) (qFloor t a s (i - 1))) z ≤ qValue a s 0 1 0 0 E
  obtain ⟨h1, h2⟩ := @qMin_le a 0 s 1 0 1 (qFloor t a s i) _ z zero_le_one zero_le_one (le_max_left ..)
    (le_max_left _ (qFloor t a s (i - 1)))
  --> h1 : qMin a s 0 1 0 1 (qFloor t a s i) (max (qFloor t a s i) (qFloor t a s (i - 1))) z ≤ z
  --> h2 : ∀ t_1 ∈ Set.Icc (qFloor t a s i) (max (qFloor t a s i) (qFloor t a s (i - 1))), qMin a s 0 1 0 1 (qFloor t a s i) (max (qFloor t a s i) (qFloor t a s (i - 1))) z ≤ qValue a s 0 1 0 0 t_1
  exact (le_total ..).elim (h1.trans ∘ this) fun h => h2 E ⟨e0, le_max_of_le_right h⟩

theorem pieces {z} (hs : s < 2) (hK : qKeep s a < 1024) (ha : qFalls a s = 0 ∨ S.qSideOk t a s) (hi : i + n ≤ qKeep s a)
    (hz : 0 < i → w.Under t a s (i - 1) z) :
    qPieces t a s i n z ≤ ∑ j ∈ range n, w.part a s (j + i) (ev (w.seq (qLine (qFam a))) s (j + i)) := by
  induction n generalizing i z <;> rw [qPieces.eq_def]
  --> hi : i + 0 ≤ qKeep s a
  --> ⊢ (have z := if 0 = 0 then 0 else qNext t a s i z; if 0 = 0 then 0 else z + qPieces t a s (i + 1) (0 - 1) z) ≤ ∑ j ∈ range 0, …
  · simp
  --> a✝ : ∀ {i : ℕ} {z : ℝ}, i + n✝ ≤ qKeep s a → (0 < i → w.Under t a s (i - 1) z) → qPieces t a s i n✝ z ≤ ∑ j ∈ range n✝, w.part a s (j + i) (ev (w.seq (qLine (qFam a))) s (j + i))
  --> hi : i + (n✝ + 1) ≤ qKeep s a
  --> ⊢ (have z := if n✝ + 1 = 0 then 0 else qNext t a s i z; if n✝ + 1 = 0 then 0 else z + qPieces t a s (i + 1) (n✝ + 1 - 1) z) ≤ ∑ j ∈ range (n✝ + 1), …
  rename_i n ih
  --> ih : ∀ {i : ℕ} {z : ℝ}, i + n ≤ qKeep s a → (0 < i → w.Under t a s (i - 1) z) → qPieces t a s i n z ≤ ∑ j ∈ range n, w.part a s (j + i) (ev (w.seq (qLine (qFam a))) s (j + i))
  --> hi : i + (n + 1) ≤ qKeep s a
  --> ⊢ (have z := if n + 1 = 0 then 0 else qNext t a s i z; if n + 1 = 0 then 0 else z + qPieces t a s (i + 1) (n + 1 - 1) z) ≤ ∑ j ∈ range (n + 1), …
  have := h.next hs hK ha (by omega) hz
  --> this : w.Under t a s i (qNext t a s i z)
  have e0 := h.pos (x := qVar (qLine (qFam a)) (2 + s) i)
  --> e0 : 0 ≤ w.val (qVar (qLine (qFam a)) (2 + s) i) → max 0 (qGet t (qVar (qLine (qFam a)) (2 + s) i) 1) ≤ w.val (qVar (qLine (qFam a)) (2 + s) i)
  rw [(w.val_var hs (by omega)).1, line_line] at e0
  --> e0 : 0 ≤ ev (w.seq (qLine (qFam a))) s i → … ≤ ev (w.seq (qLine (qFam a))) s i
  simp only [sum_range_succ', Nat.succ_ne_zero, if_false, zero_add, add_right_comm _ 1 i]
  --> ⊢ qNext t a s i z + qPieces t a s (i + 1) (n + 1 - 1) (qNext t a s i z) ≤ ∑ x ∈ range n, w.part a s (x + i + 1) (ev (w.seq (qLine (qFam a))) s (x + i + 1)) + w.part a s i (ev (w.seq (qLine (qFam a))) s i)
  exact (add_comm ..).trans_le (add_le_add (ih (i := i + 1) (by omega) fun _ => this) (this _ (e0 (ev_nonneg ..)) le_rfl))

theorem spec (ha : S.qSpecOk t a) : ∑ s ∈ range 2, qPieces t a s 0 (qKeep s a) 0 ≤
    ∑ k ∈ range (qLen a), qRaw (qOff a + k) * w.val (qRawVar (qOff a + k)) := by
  have hT {k} (hk : k ∈ range (qLen a)) := ha.1 k (mem_range.1 hk)
  --> hT : ∀ {k : ℕ}, k ∈ range (qLen a) → S.qTermOk a (qRawVar (qOff a + k))
  rw [w.sum_raw ha]
  --> ⊢ … ≤ ∑ k ∈ range (qLen a), (if qSort (qRawVar (qOff a + k)) = 0 then qRaw (qOff a + k) else 0) * w.seq (qFam a) (qIdx (qRawVar (qOff a + k))) + ∑ s ∈ range 2, ∑ i ∈ range (qKeep s a), (qLinear a (qVar (qFam a) (2 + s) i) * w.val (qVar (qFam a) (2 + s) i) + qLinear a (qVar (qFam a) (4 + s) i) * w.val (qVar (qFam a) (4 + s) i))
  refine le_add_of_le_add_right ?_ ((w.weights (qFam a)).sum_le _ _ _ (qKeep · a) (fun k hk => ?_)
    (p := (qValue a · 0 1 0 0)) (fun s x => ?_) fun s hs x hx => ?_)
  --> ⊢ … ≤ ∑ s ∈ range 2, ∑ i ∈ range (qKeep s a), |w.wt (qFam a) s i| * qValue a s 0 1 0 0 (ev (w.seq (qLine (qFam a))) s i) + …
  · simp only [← sum_add_distrib]
    --> ⊢ … ≤ ∑ x ∈ range 2, ∑ x_1 ∈ range (qKeep x a), (|w.wt (qFam a) x x_1| * qValue a x 0 1 0 0 (ev (w.seq (qLine (qFam a))) x x_1) + (qLinear a (qVar (qFam a) (2 + x) x_1) * w.val (qVar (qFam a) (2 + x) x_1) + qLinear a (qVar (qFam a) (4 + x) x_1) * w.val (qVar (qFam a) (4 + x) x_1)))
    refine sum_le_sum fun s hs => ?_
    --> s : ℕ;  hs : s ∈ range 2
    --> ⊢ qPieces t a s 0 (qKeep s a) 0 ≤ ∑ x ∈ range (qKeep s a), (|w.wt (qFam a) s x| * qValue a s 0 1 0 0 (ev (w.seq (qLine (qFam a))) s x) + (qLinear a (qVar (qFam a) (2 + s) x) * w.val (qVar (qFam a) (2 + s) x) + qLinear a (qVar (qFam a) (4 + s) x) * w.val (qVar (qFam a) (4 + s) x)))
    rw [mem_range] at hs
    --> hs : s < 2
    have ⟨hK, ha⟩ := ha.2 s hs
    --> hK : qKeep s a < 1024;  ha : qFalls a s = 0 ∨ S.qSideOk t a s
    refine (h.pieces hs hK ha (by omega) (by simp)).trans_eq (sum_congr rfl fun i hi => ?_)
    --> i : ℕ;  hi : i ∈ range (qKeep s a)
    --> ⊢ w.part a s (i + 0) (ev (w.seq (qLine (qFam a))) s (i + 0)) = |w.wt (qFam a) s i| * qValue a s 0 1 0 0 (ev (w.seq (qLine (qFam a))) s i) + (qLinear a (qVar (qFam a) (2 + s) i) * w.val (qVar (qFam a) (2 + s) i) + qLinear a (qVar (qFam a) (4 + s) i) * w.val (qVar (qFam a) (4 + s) i))
    simp only [w.val_var hs ((mem_range.1 hi).trans hK)]; /-> ⊢ … = … + (qLinear a (qVar (qFam a) (2 + s) i) * ev (w.seq (qLine (qFam a))) s i + qLinear a (qVar (qFam a) (4 + s) i) * |w.wt (qFam a) s i|) -/ rfl
  --> k : ℕ;  hk : k ∈ range (qLen a)
  --> ⊢ … = 0 ∨ qIdx (qRawVar (qOff a + k)) < 1024 ∧ S.qOrder (qFam a) (qIdx (qRawVar (qOff a + k)))
  · have := (hT hk).2
    --> this : if qSort (qRawVar (qOff a + k)) = 0 then S.qOrder (qFam a) (qIdx (qRawVar (qOff a + k))) ∧ qIdx (qRawVar (qOff a)) ≤ qIdx (qRawVar (qOff a + k)) else 2 ≤ qSort (qRawVar (qOff a + k)) ∧ qSort (qRawVar (qOff a + k)) < 6 ∧ qIdx (qRawVar (qOff a + k)) < qKeep (qSort (qRawVar (qOff a + k)) % 2) a
    split at this <;> simp [*]
  --> s : ℕ;  x : ℝ
  --> ⊢ qValue a s 0 1 0 0 x = ∑ k ∈ range (qLen a), … * ((-1) ^ s * qScale (qFam a)) ^ qIdx (qRawVar (qOff a + k)) * x ^ qIdx (qRawVar (qOff a + k))
  · rw [qValue_one]
    --> ⊢ ∑ k ∈ range (qLen a), qPoly (qOff a + k) s * x ^ (qIdx (qRawVar (qOff a + k)) - 0) = …
    exact sum_congr rfl fun k hk => by rw [qPoly, (hT hk).1]; /-> k : ℕ;  hk : k ∈ range (qLen a)  ⊢ … * x ^ (qIdx (qRawVar (qOff a + k)) - 0) = (if qSort (qRawVar (qOff a + k)) = 0 then qRaw (qOff a + k) else 0) * ((-1) ^ s * qScale (qFam a)) ^ qIdx (qRawVar (qOff a + k)) * x ^ qIdx (qRawVar (qOff a + k)) -/ rfl
  --> s : ℕ;  hs : s < 2;  x : ℝ;  hx : x ∈ Set.Icc 0 (ev (w.seq (qLine (qFam a))) s (qKeep s a))
  --> ⊢ 0 ≤ qValue a s 0 1 0 0 x
  obtain ⟨hK, hf | ⟨-, h1, h2⟩⟩ := ha.2 s hs
  --> hK : qKeep s a < 1024;  hf : qFalls a s = 0
  · exact (qValue_mono hf hx.1 le_rfl).1
  --> hK : qKeep s a < 1024;  h1 : S.qHas t (qEig a s (qKeep s a)) 0
  --> h2 : 0 ≤ qMin a s (qIdx (qRawVar (qOff a))) 1 0 0 0 (qGet t (qEig a s (qKeep s a)) 0) 0
  replace h1 := h.ev_hi hs hK h1
  --> h1 : ev (w.seq (qLine (qLine (qFam a)))) s (qKeep s a) ≤ qGet t (qVar (qLine (qFam a)) (2 + s) (qKeep s a)) 0
  rw [line_line] at h1
  --> h1 : ev (w.seq (qLine (qFam a))) s (qKeep s a) ≤ qGet t (qVar (qLine (qFam a)) (2 + s) (qKeep s a)) 0
  refine (mul_nonneg (h2.trans ((qMin_le zero_le_one le_rfl le_rfl ((ev_nonneg ..).trans h1)).2 x ⟨hx.1, hx.2.trans h1⟩))
    (pow_nonneg hx.1 (qIdx (qRawVar (qOff a))))).trans_eq ?_
  --> ⊢ qValue a s (qIdx (qRawVar (qOff a))) 1 0 0 x * x ^ qIdx (qRawVar (qOff a)) = qValue a s 0 1 0 0 x
  simp only [qValue_one, sum_mul]
  --> ⊢ ∑ i ∈ range (qLen a), qPoly (qOff a + i) s * x ^ (qIdx (qRawVar (qOff a + i)) - qIdx (qRawVar (qOff a))) * x ^ qIdx (qRawVar (qOff a)) = ∑ k ∈ range (qLen a), qPoly (qOff a + k) s * x ^ (qIdx (qRawVar (qOff a + k)) - 0)
  refine sum_congr rfl fun k hk => ?_
  --> k : ℕ;  hk : k ∈ range (qLen a)
  --> ⊢ qPoly (qOff a + k) s * x ^ (qIdx (qRawVar (qOff a + k)) - qIdx (qRawVar (qOff a))) * x ^ qIdx (qRawVar (qOff a)) = …
  have := (hT hk).2
  --> this : if qSort (qRawVar (qOff a + k)) = 0 then S.qOrder (qFam a) (qIdx (qRawVar (qOff a + k))) ∧ qIdx (qRawVar (qOff a)) ≤ qIdx (qRawVar (qOff a + k)) else 2 ≤ qSort (qRawVar (qOff a + k)) ∧ qSort (qRawVar (qOff a + k)) < 6 ∧ qIdx (qRawVar (qOff a + k)) < qKeep (qSort (qRawVar (qOff a + k)) % 2) a
  split_ifs at this with h0
  --> h0 : qSort (qRawVar (qOff a + k)) = 0
  --> this : S.qOrder (qFam a) (qIdx (qRawVar (qOff a + k))) ∧ qIdx (qRawVar (qOff a)) ≤ qIdx (qRawVar (qOff a + k))
  · rw [mul_assoc, pow_sub_mul_pow _ this.2]; /-> ⊢ qPoly (qOff a + k) s * x ^ qIdx (qRawVar (qOff a + k)) = … -/ rfl
  --> h0 : ¬qSort (qRawVar (qOff a + k)) = 0
  --> this : 2 ≤ qSort (qRawVar (qOff a + k)) ∧ qSort (qRawVar (qOff a + k)) < 6 ∧ qIdx (qRawVar (qOff a + k)) < qKeep (qSort (qRawVar (qOff a + k)) % 2) a
  · simp [qPoly, h0]

theorem atom (ha : S.qAtomOk t a) : qAlpha t a ≤ ∑ k ∈ range (qLen a), qRaw (qOff a + k) * w.val (qKey (qOff a + k)) := by
  simp only [qAlpha, qKey, val_canon]
  --> ⊢ (if qType a = 1 then 0 else ∑ s ∈ range 2, qPieces t a s 0 (qKeep s a) 0) ≤ ∑ x ∈ range (qLen a), qRaw (qOff a + x) * w.val (qRawVar (qOff a + x))
  by_cases h1 : qType a = 1 <;> simp only [S.qAtomOk, h1, if_true, if_false] at ha ⊢
  swap; /-> h1 : ¬qType a = 1;  ha : S.qSpecOk t a  ⊢ ∑ s ∈ range 2, qPieces t a s 0 (qKeep s a) 0 ≤ ∑ x ∈ range (qLen a), qRaw (qOff a + x) * w.val (qRawVar (qOff a + x)) -/ exact h.spec ha
  --> h1 : qType a = 1
  --> ha : 7 ≤ qKind (qFam a) ∧ qLen a = qDefLen (qFam a) + 1 ∧ ∀ k < qLen a, qFree (qOff a + k) = 1 ∧ qOwner (qOff a + k) = a ∧ (k = 0 ∨ S.qPartOk a (k - 1) (qRawVar (qOff a + k)))
  --> ⊢ 0 ≤ ∑ x ∈ range (qLen a), qRaw (qOff a + x) * w.val (qRawVar (qOff a + x))
  obtain ⟨hk, hl, ha⟩ := ha
  --> hk : 7 ≤ qKind (qFam a);  hl : qLen a = qDefLen (qFam a) + 1
  --> ha : ∀ k < qLen a, qFree (qOff a + k) = 1 ∧ qOwner (qOff a + k) = a ∧ (k = 0 ∨ S.qPartOk a (k - 1) (qRawVar (qOff a + k)))
  have p (k) (hk : k < qDefLen (qFam a)) : S.qPartOk a k _ := (ha (k + 1) (by omega)).2.2.resolve_left nofun
  --> p : ∀ k < qDefLen (qFam a), S.qPartOk a k (qRawVar (qOff a + (k + 1)))
  have : w.val (qRawVar (qOff a + 0)) = _ :=
    (if_pos (h1.trans_lt one_lt_two)).trans (w.seq_def hk fun k hk => (p k hk).1 ▸ (p k hk).2)
  --> this : w.val (qRawVar (qOff a + 0)) = ∑ k ∈ range (qDefLen (qSeq (qRawVar (qOff a + 0)))), qDefCoef (qSeq (qRawVar (qOff a + 0))) (qIdx (qRawVar (qOff a + 0))) k * w.val (qDefVar (qSeq (qRawVar (qOff a + 0))) (qIdx (qRawVar (qOff a + 0))) k)
  rw [sum_congr rfl fun k hk => by rw [qRaw, if_pos (ha k (mem_range.1 hk)).1, qOwn, (ha k (mem_range.1 hk)).2.1],
    hl, sum_range_succ', this, sum_congr rfl fun k hk => by rw [(p k (mem_range.1 hk)).1]]
  simp [show qSort _ = 1 from h1, qFam, mul_sum, mul_assoc]

theorem step (ht : S.qStep t) : False := by
  obtain ⟨ha, hz, ht⟩ := ht
  --> ha : ∀ j < qCount t, S.qAtomOk t (qFirst t + j)
  --> hz : ∀ k < qOff (qFirst t + qCount t) - qOff (qFirst t), S.qLinked (qOff (qFirst t)) (qOff (qFirst t + qCount t)) (qOff (qFirst t) + k) ∧ S.qBounded t (qKey (qOff (qFirst t) + k)) (qTotal (qOff (qFirst t) + k))
  --> ht : ∑ k ∈ range (qOff (qFirst t + qCount t) - qOff (qFirst t)), qShare t (qKey (qOff (qFirst t) + k)) (qTotal (qOff (qFirst t) + k)) < ∑ j ∈ range (qCount t), qAlpha t (qFirst t + j)
  refine ht.not_ge ((sum_le_sum fun j hj => h.atom (ha j (mem_range.1 hj))).trans ?_)
  --> ⊢ ∑ i ∈ range (qCount t), ∑ k ∈ range (qLen (qFirst t + i)), qRaw (qOff (qFirst t + i) + k) * w.val (qKey (qOff (qFirst t + i) + k)) ≤ ∑ k ∈ range (qOff (qFirst t + qCount t) - qOff (qFirst t)), qShare t (qKey (qOff (qFirst t) + k)) (qTotal (qOff (qFirst t) + k))
  rw [sum_qOff fun z => qRaw z * w.val (qKey z), sum_qRaw _ fun z hm => ?_, sum_Ico_eq_sum_range]
  swap
  --> z : ℕ;  hm : z ∈ Ico (qOff (qFirst t)) (qOff (qFirst t + qCount t))
  --> ⊢ S.qLinked (qOff (qFirst t)) (qOff (qFirst t + qCount t)) z
  · rw [mem_Ico] at hm
    --> hm : qOff (qFirst t) ≤ z ∧ z < qOff (qFirst t + qCount t)
    exact Nat.add_sub_of_le hm.1 ▸ (hz _ (by omega)).1
  --> ⊢ ∑ k ∈ …, qTotal (qOff (qFirst t) + k) * w.val (qKey (qOff (qFirst t) + k)) ≤ ∑ k ∈ range (qOff (qFirst t + qCount t) - qOff (qFirst t)), …
  refine sum_le_sum fun k hk => ?_
  --> k : ℕ;  hk : k ∈ range (qOff (qFirst t + qCount t) - qOff (qFirst t))
  --> ⊢ qTotal (qOff (qFirst t) + k) * w.val (qKey (qOff (qFirst t) + k)) ≤ qShare t (qKey (qOff (qFirst t) + k)) (qTotal (qOff (qFirst t) + k))
  obtain ⟨-, h0, h1⟩ := hz k (mem_range.1 hk)
  --> h0 : S.qHas t (qKey (qOff (qFirst t) + k)) 0 ∨ qTotal (qOff (qFirst t) + k) ≤ 0
  --> h1 : S.qHas t (qKey (qOff (qFirst t) + k)) 1 ∨ 2 ≤ qSort (qKey (qOff (qFirst t) + k)) ∨ 0 ≤ qTotal (qOff (qFirst t) + k)
  generalize qKey (_ + k) = x, qTotal (_ + k) = c at h0 h1 ⊢
  --> x : ℕ;  c : ℝ;  h0 : S.qHas t x 0 ∨ c ≤ 0;  h1 : S.qHas t x 1 ∨ 2 ≤ qSort x ∨ 0 ≤ c
  --> ⊢ c * w.val x ≤ qShare t x c
  unfold qShare
  --> ⊢ c * w.val x ≤ max c 0 * qGet t x 0 + min c 0 * qGet t x 1
  obtain hc | hc | hc := lt_trichotomy c 0
  --> hc : c < 0
  · suffices qGet t x 1 ≤ w.val x by simpa [hc.le, hc]
    refine h1.elim h.lo fun h1 => le_of_max_le_right (h.pos ?_)
    --> h1 : 2 ≤ qSort x ∨ 0 ≤ c  ⊢ 0 ≤ w.val x
    rw [val, if_neg (h1.resolve_right hc.not_ge).not_gt]
    --> ⊢ 0 ≤ if qSort x < 4 then ev (w.seq (qLine (qSeq x))) (qSort x - 2) (qIdx x) else |w.wt (qSeq x) (qSort x - 4) (qIdx x)|
    exact ite_nonneg (ev_nonneg ..) (abs_nonneg _)
  --> hc : c = 0
  · simp [hc]
  --> hc : 0 < c
  · simpa [hc.le, hc] using h.hi (h0.resolve_right hc.not_ge)

end Ctx

/-- Every step has been justified by some rule. -/
def Checked : Prop := ∀ t < qSteps, ¬w.Ctx t

namespace Checked
variable {w} (h : w.Checked) {u : ℝ}
include h

theorem claim (ht : t < qSteps) : w.Claim t := by
  induction t using (measure qTime).wf.induction with
  --> ih : ∀ (y : ℕ), WellFoundedRelation.rel y t → y < qSteps → w.Claim y
  | _ t ih => exact by_contra fun hn => h t ht ⟨fun s hs hst => ih s hst hs, hn⟩

theorem bound (hx : S.qSays t x s u) : if s = 0 then w.val x ≤ u else u ≤ w.val x := by
  obtain ⟨ht, rfl, rfl, hu⟩ := hx
  --> ht : t < qSteps;  hu : if qLit t % 2 = 0 then qBound t ≤ u else u ≤ qBound t
  --> ⊢ if qLit t % 2 = 0 then w.val (qLit t / 2) ≤ u else u ≤ w.val (qLit t / 2)
  have := h.claim ht
  --> this : w.Claim t
  grind [Claim]

theorem radius (hx : S.qRadius i f u) : rad (w.seq (qLine f)) ≤ u := by
  have (s) (hs : s < 2) := (w.val_var hs (by simp)).1.ge.trans (h.bound (hx s hs))
  --> this : ∀ s < 2, ev (w.seq (qLine f)) s 0 ≤ u
  simp [rad_eq_ev, this]

theorem upper (hu : S.qUpper u) : Upper u := by
  obtain ⟨-, -, ha, hb, hu⟩ := hu
  --> ha : S.qEven (qGoal 0);  hb : S.qEven (qGoal 1)
  --> hu : S.qSays (qGoal 2) (qVar (qId 0 0 0 (qGoal 0) (qGoal 1)) 2 0) 0 (Real.exp (↑(qGoal 0) * ↑(qGoal 1) * u))
  refine upper_of_rad (Nat.even_iff.2 ha.1) (Nat.even_iff.2 hb.1) (mul_pos ha.2.1 hb.2.1) ?_
  --> ⊢ rad (Z (qGoal 0) (qGoal 1)) ≤ Real.exp (↑(qGoal 0) * ↑(qGoal 1) * u)
  simpa [rad_Z, top_eq_ev, val, seq, base, qLine, ha.2.2, hb.2.2] using h.bound hu

theorem lowerBy {j m f0 e0 e1} (hu : S.qLowerBy j m f0 e0 e1 u) : Lower u := by
  obtain ⟨hj, hj', hk, h0, hp, hm, h1, h2, h3, hl⟩ := hu
  --> hj : j < eCount;  hj' : j < 1024;  hk : eK j = 1;  h0 : ePeps j 0 ≠ 0;  hp : ePeps j 1 = ePeps j 0
  --> hm : S.qEven m;  h1 : S.qRadius 2 (qId 1 (ePeps j 0) (ePeps j 0) 0 m) (Real.exp (↑m * f0))
  --> h2 : S.qRadius 4 (qId 2 j 0 0 0) (Real.exp e0)
  --> h3 : S.qSays (qGoal 6) (qVar (qId 2 j 0 1 0) 2 0) 1 (Real.exp e1)
  --> hl : u ≤ e1 - Real.log (qEnvScale j) - e0 - f0
  have hv := env_valid (w.valid j hj)
  --> hv : (env j).Valid
  have hi := (w.valid j hj).2.1 0 two_pos
  --> hi : S.pValid (ePeps j 0)
  have hs := w.scale_pos hj
  --> hs : 0 < qEnvScale j
  have (a : ℕ) := (hv.moms_strip a).unscale (σ := qEnvScale j ^ a) (z := (pmom (ePeps j 0) a · 1))
    (fun c => by rw [env_peps (w.valid j hj) h0, hp, hk, pow_mul]; rfl) (by positivity)
  --> this : ∀ (a : ℕ), Moms (fun x => pmom (ePeps j 0) a x 1) fun n => (env j).strip n a / (qEnvScale j ^ a) ^ n
  refine lower_of_moms (z0 := (pmom (ePeps j 0) · · 0)) (z1 := (pmom (ePeps j 0) · · 1))
    (y2 := fun a => (env j).strip 2 a / (qEnvScale j ^ a) ^ 2)
    (fun a => (moms_pmom _ a a).mom .zero) (modular_pmix hi hi 0) (fun a => ?_) (hv.spectral_strip 0)
    ((hv.spectral_strip 1).hasSpec.scale (qEnvScale j)⁻¹).spectral (Nat.even_iff.2 hm.1) hm.2.1 ?_ ?_ ?_ hl
  --> a : ℕ
  --> ⊢ Mom (fun x2 => pmom (ePeps j 0) a x2 1) ((env j).strip 0 a) ((qEnvScale j)⁻¹ ^ a * (env j).strip 1 a) ((env j).strip 2 a / (qEnvScale j ^ a) ^ 2)
  · simpa [inv_mul_eq_div] using (this a).mom .zero
  --> ⊢ (rad fun x2 => pmom (ePeps j 0) m x2 0) ≤ Real.exp (↑m * f0)
  · simpa [seq, base, qLine, hm.2.2, (w.ok.2 j hj).2.1] using h.radius h1
  --> ⊢ rad ((env j).strip 0) ≤ Real.exp e0
  · simpa [seq, base, qLine, hj'] using h.radius h2
  --> ⊢ Real.exp (e1 - Real.log (qEnvScale j)) ≤ rad fun c => (qEnvScale j)⁻¹ ^ c * (env j).strip 1 c
  rw [rad_eq_ev, ev_smul (hv.spectral_strip 1) (by positivity), Real.exp_sub, Real.exp_log hs, inv_mul_eq_div]
  --> ⊢ Real.exp e1 / qEnvScale j ≤ max (ev ((env j).strip 1) 0 0 / qEnvScale j) (ev (fun c => …) 1 0)
  refine le_max_of_le_left (div_le_div_of_nonneg_right ?_ hs.le)
  --> ⊢ Real.exp e1 ≤ ev ((env j).strip 1) 0 0
  simpa [val, seq, base, qLine, hj'] using h.bound h3

theorem lower (hu : S.qLower u) : Lower u := h.lowerBy hu.2

end Checked
end World

end
end HC

end

section -- HC.Lift


/-! The residuals lift the eigenvalues of the compression, but the sum of the lifts is bounded. -/

namespace HC
open Finset RealInnerProductSpace

variable {E ι : Type*} [NormedAddCommGroup E] [InnerProductSpace ℝ E] [FiniteDimensional ℝ E] [Fintype ι]
  {z d δ : ℕ → ℝ} {κ t : ℝ} {σ k : ℕ}

theorem sum_nth_le_sum {e : ι → ℝ} (he : ∀ x, 0 ≤ e x) (n : ℕ) : ∑ i ∈ range n, nth e i ≤ ∑ x, e x := by
  obtain ⟨p, hp⟩ := nth_spec e
  --> p : Fin (Fintype.card ι) ≃ ι
  --> hp : ∀ (i : ℕ), (nth e i = if h : i < Fintype.card ι then max 0 (e (p ⟨i, h⟩)) else 0) ∧ ∀ (t : ℝ), nth e i ≤ t ↔ 0 ≤ t ∧ #{x | t < e x} ≤ i
  grw [sum_le_sum_of_subset_of_nonneg (range_mono (n.le_add_left (Fintype.card ι))) fun _ _ _ => nth_nonneg ..,
    sum_range_add, sum_range, ← p.sum_comp]
  --> ⊢ ∑ i, nth e ↑i + ∑ x ∈ range n, nth e (Fintype.card ι + x) ≤ ∑ i, e (p i)
  simp [(hp _).1, he]

theorem exists_lift (r : ι → E) {c : ι → ℝ} (hc : ∀ j, 0 ≤ c j) (h0 : 0 < ∑ m ∈ range k, δ m)
    (h : ∑ j, c j * ‖r j‖ ^ 2 ≤ ∑ m ∈ range k, δ m) : ∃ m ∈ range k, 0 < δ m ∧
    ∃ F : Finset E, #F ≤ m ∧ ∀ w, (∀ f ∈ F, ⟪f, w⟫ = 0) → ∑ j, c j * ⟪r j, w⟫ ^ 2 ≤ δ m * ⟪w, w⟫ := by
  let K := outer r (c • r)
  have hK (v w) : ⟪v, K w⟫ = ∑ j, c j * (⟪r j, v⟫ * ⟪r j, w⟫) := by
    simp only [K, outer_apply, inner_sum, Pi.smul_apply', inner_smul_right, real_inner_comm v]; /-> ⊢ ∑ x, ⟪r x, w⟫ * (c x * ⟪v, r x⟫) = ∑ x, c x * (⟪v, r x⟫ * ⟪r x, w⟫) -/ ac_rfl
  obtain ⟨z, hz⟩ : ∃ z, IsOp z K := ⟨_, fun v w => by rw [real_inner_comm]; simp only [hK, mul_comm], fun _ _ => rfl⟩
  have h1 : ∑ m ∈ range k, ev z 0 m ≤ ∑ j, c j * ‖r j‖ ^ 2 := by
    obtain ⟨n, e, b, he, hb, -⟩ := hz.diag
    --> n : ℕ;  e : Fin n → ℝ;  b : OrthonormalBasis (Fin n) ℝ E;  he : HasSpec z e
    --> hb : ∀ (x : Fin n), K (b x) = e x • b x
    simp only [he.ev_eq, pow_zero, one_mul]
    --> ⊢ ∑ x ∈ range k, nth (fun x => e x) x ≤ ∑ j, c j * ‖r j‖ ^ 2
    refine (sum_nth_le_sum (fun x => ?_) k).trans_eq ?_
    --> x : Fin n  ⊢ 0 ≤ e x
    · simpa [hb, inner_smul_right] using (hK (b x) (b x)).ge.trans' (sum_nonneg fun j _ => mul_nonneg (hc j) (mul_self_nonneg _))
    --> ⊢ ∑ x, e x = ∑ j, c j * ‖r j‖ ^ 2
    · simpa [K, outer, inner_smul_right] using (he 1 one_pos).symm.trans (hz.trace 1 one_pos)
  obtain ⟨m, hm, h0, h1⟩ : ∃ m ∈ range k, 0 < δ m ∧ ev z 0 m ≤ δ m := by
    contrapose! h
    --> h : ∀ m ∈ range k, 0 < δ m → δ m < ev z 0 m  ⊢ ∑ m ∈ range k, δ m < ∑ j, c j * ‖r j‖ ^ 2
    obtain ⟨m, hm, h0⟩ := exists_lt_of_sum_lt (sum_const_zero.trans_lt h0)
    --> m : ℕ;  hm : m ∈ range k;  h0 : 0 < δ m
    exact h1.trans_lt' (sum_lt_sum (fun i hi => (le_or_gt (δ i) 0).elim (ev_nonneg ..).trans' (h i hi · |>.le)) ⟨m, hm, h m hm h0⟩)
  exact ⟨m, hm, h0, by simpa only [hK, pow_zero, one_mul, sq] using (hz.ev_le_iff h0.le).1 h1⟩

theorem Frame.lift [DecidableEq ι] {S : Module.End ℝ E} {u : ι → E} {θ s : ι → ℝ} (h : Frame S u θ s κ) (hz : IsOp z S)
    (hd : IsOp d (squeeze u S)) (hδ : ∀ m, 0 < δ m → ev d σ (k - m) ≤ t - δ m) (h0 : 0 < ∑ m ∈ range (k + 1), δ m)
    {T : Finset ι} (hT : ∀ j ∈ T, 0 < t - (-1) ^ σ * θ j)
    (hs : (κ + 1 / ∑ m ∈ range (k + 1), δ m) * ∑ j ∈ T, s j ^ 2 / (t - (-1) ^ σ * θ j) ≤ 1) : ev z σ (k + #Tᶜ) ≤ t := by
  classical
  set Δ := ∑ j ∈ T, s j ^ 2 / (t - (-1) ^ σ * θ j)
  rw [add_mul, ← le_sub_iff_add_le', one_div, inv_mul_le_iff₀ h0] at hs
  --> hs : Δ ≤ (∑ m ∈ range (k + 1), δ m) * (1 - κ * Δ)
  have hq : 0 < 1 - κ * Δ := not_le.1 fun hq => by
    --> hq : 1 - κ * Δ ≤ 0  ⊢ False
    linarith [mul_nonpos_of_nonneg_of_nonpos h.κ0 (hs.trans (mul_nonpos_of_nonneg_of_nonpos h0.le hq))]
  generalize eq : 1 - κ * Δ = q at hs hq
  --> q : ℝ;  eq : 1 - κ * Δ = q;  hs : Δ ≤ (∑ m ∈ range (k + 1), δ m) * q;  hq : 0 < q
  let c j := if j ∈ T then (q * (t - (-1) ^ σ * θ j))⁻¹ else 0
  have hc (j) : 0 ≤ c j := dite_nonneg (fun hj => inv_nonneg.2 (mul_pos hq (hT j hj)).le) fun _ => le_rfl
  obtain ⟨m, hm, h1, G, hg, hG⟩ := exists_lift (fun j => S (u j) - θ j • u j) hc h0 <| by
    --> ⊢ ∑ j, c j * ‖S (u j) - θ j • u j‖ ^ 2 ≤ ∑ m ∈ range (k + 1), δ m
    grw [← (div_le_iff₀ hq).2 hs, sum_div, ← Fintype.sum_ite_mem T]
    --> ⊢ ∑ j, c j * ‖S (u j) - θ j • u j‖ ^ 2 ≤ ∑ i, if i ∈ T then s i ^ 2 / (t - (-1) ^ σ * θ i) / q else 0
    refine sum_le_sum fun j _ => ?_
    --> j : ι;  x✝ : j ∈ univ
    --> ⊢ c j * ‖S (u j) - θ j • u j‖ ^ 2 ≤ if j ∈ T then s j ^ 2 / (t - (-1) ^ σ * θ j) / q else 0
    have := hc j
    --> this : 0 ≤ c j
    grw [h.res]
    --> ⊢ c j * s j ^ 2 ≤ if j ∈ T then s j ^ 2 / (t - (-1) ^ σ * θ j) / q else 0
    simp only [c, ite_mul, zero_mul, div_eq_inv_mul, mul_inv, mul_assoc, le_rfl]
  --> m : ℕ;  hm : m ∈ range (k + 1);  h1 : 0 < δ m;  G : Finset E;  hg : #G ≤ m
  --> hG : ∀ (w : E), (∀ f ∈ G, ⟪f, w⟫ = 0) → ∑ j, c j * ⟪S (u j) - θ j • u j, w⟫ ^ 2 ≤ δ m * ⟪w, w⟫
  have h2 := (ev_nonneg ..).trans (hδ m h1)
  --> h2 : 0 ≤ t - δ m
  obtain ⟨F, hk, hF⟩ := (hd.ev_le_iff h2).1 (hδ m h1)
  --> F : Finset E;  hk : #F ≤ k - m
  --> hF : ∀ (w : E), (∀ f ∈ F, ⟪f, w⟫ = 0) → (-1) ^ σ * ⟪w, (squeeze u S) w⟫ ≤ (t - δ m) * ⟪w, w⟫
  refine (hz.ev_le_iff (h1.le.trans (sub_nonneg.1 h2))).2 ⟨(F ∪ G).image (perp u) ∪ Tᶜ.image u, ?_, fun w hw => ?_⟩
  --> ⊢ #(image (⇑(perp u)) (F ∪ G) ∪ image u Tᶜ) ≤ k + #Tᶜ
  · grw [card_union_le, card_image_le, card_image_le, card_union_le, hk, hg, Nat.sub_add_cancel (mem_range_succ_iff.1 hm)]
  --> w : E;  hw : ∀ f ∈ image (⇑(perp u)) (F ∪ G) ∪ image u Tᶜ, ⟪f, w⟫ = 0
  --> ⊢ (-1) ^ σ * ⟪w, S w⟫ ≤ t * ⟪w, w⟫
  simp only [forall_mem_union, forall_mem_image, perp_symm, mem_compl] at hw
  --> hw : ((∀ a ∈ F, ⟪a, (perp u) w⟫ = 0) ∧ ∀ a ∈ G, ⟪a, (perp u) w⟫ = 0) ∧ ∀ ⦃x : ι⦄, x ∉ T → ⟪u x, w⟫ = 0
  specialize hF _ hw.1.1
  --> hF : (-1) ^ σ * ⟪(perp u) w, (squeeze u S) ((perp u) w)⟫ ≤ (t - δ m) * ⟪(perp u) w, (perp u) w⟫
  specialize hG _ hw.1.2
  --> hG : ∑ j, c j * ⟪S (u j) - θ j • u j, (perp u) w⟫ ^ 2 ≤ δ m * ⟪(perp u) w, (perp u) w⟫
  have h3 := load_sq_le (s := s) h.κ0 hT (show κ * Δ ≤ 1 - q by simp [← eq]) hw.2
  --> h3 : κ * load u s w ^ 2 ≤ (1 - q) * ∑ i, (t - (-1) ^ σ * θ i) * ⟪u i, w⟫ ^ 2
  have h4 := (sign_mul_le σ (h.quad (w - perp u w))).2
  --> h4 : (-1) ^ σ * (⟪w - (perp u) w, S (w - (perp u) w)⟫ - ∑ i, θ i * ⟪u i, w - (perp u) w⟫ ^ 2 - ⟪(perp u) (w - (perp u) w), (squeeze u S) ((perp u) (w - (perp u) w))⟫) ≤ load u s (w - (perp u) w) * (κ * load u s (w - (perp u) w) + ‖(perp u) (w - (perp u) w)‖) + ‖(perp u) (w - (perp u) w)‖ * load u s (w - (perp u) w)
  have h5 : 2 * (-1) ^ σ * (⟪w, S (perp u w)⟫ - ⟪w, perp u (S (perp u w))⟫) ≤
      q * ∑ j, (t - (-1) ^ σ * θ j) * ⟪u j, w⟫ ^ 2 + ∑ j, c j * ⟪u j, S (perp u w)⟫ ^ 2 := by
    rw [inner_perp, sub_sub_cancel, mul_sum, mul_sum, ← sum_add_distrib]
    --> ⊢ ∑ i, 2 * (-1) ^ σ * (⟪u i, w⟫ * ⟪u i, S ((perp u) w)⟫) ≤ ∑ x, (q * ((t - (-1) ^ σ * θ x) * ⟪u x, w⟫ ^ 2) + c x * ⟪u x, S ((perp u) w)⟫ ^ 2)
    refine sum_le_sum fun j _ => ?_
    --> j : ι;  x✝ : j ∈ univ
    --> ⊢ 2 * (-1) ^ σ * (⟪u j, w⟫ * ⟪u j, S ((perp u) w)⟫) ≤ q * ((t - (-1) ^ σ * θ j) * ⟪u j, w⟫ ^ 2) + c j * ⟪u j, S ((perp u) w)⟫ ^ 2
    unfold c; split_ifs with hj
    --> hj : j ∈ T  ⊢ … ≤ … + (q * (t - (-1) ^ σ * θ j))⁻¹ * ⟪u j, S ((perp u) w)⟫ ^ 2
    · have := two_mul_le_add_mul_sq (a := ⟪u j, w⟫) (b := (-1) ^ σ * ⟪u j, S (perp u w)⟫) (mul_pos hq (hT j hj))
      --> this : 2 * ⟪u j, w⟫ * ((-1) ^ σ * ⟪u j, S ((perp u) w)⟫) ≤ q * (t - (-1) ^ σ * θ j) * ⟪u j, w⟫ ^ 2 + (q * (t - (-1) ^ σ * θ j))⁻¹ * ((-1) ^ σ * ⟪u j, S ((perp u) w)⟫) ^ 2
      rw [mul_pow, pow_right_comm, neg_one_sq, one_pow] at this
      --> this : … ≤ … + (q * (t - (-1) ^ σ * θ j))⁻¹ * (1 * ⟪u j, S ((perp u) w)⟫ ^ 2)
      linear_combination this
    --> hj : j ∉ T  ⊢ … ≤ … + 0 * ⟪u j, S ((perp u) w)⟫ ^ 2
    · simp [hw.2 hj]
  simp only [h.res_eq, self_perp h.on, mul_zero, sub_zero] at hG
  --> hG : ∑ x, c x * ⟪u x, S ((perp u) w)⟫ ^ 2 ≤ δ m * ⟪(perp u) w, (perp u) w⟫
  simp only [load, map_sub, inner_sub_left, inner_sub_right, squeeze_apply, ← h.symm (perp u w) w, perp_symm, perp_perp h.on,
    self_perp h.on, sub_self, sub_zero, norm_zero, inner_zero_left, real_inner_comm w (S _)] at h3 h4 hF hG
  --> h3 : κ * (∑ j, s j * |⟪u j, w⟫|) ^ 2 ≤ (1 - q) * ∑ i, (t - (-1) ^ σ * θ i) * ⟪u i, w⟫ ^ 2
  --> h4 : (-1) ^ σ * (⟪w, S w⟫ - ⟪w, S ((perp u) w)⟫ - (⟪w, S ((perp u) w)⟫ - ⟪w, (perp u) (S ((perp u) w))⟫) - ∑ x, θ x * ⟪u x, w⟫ ^ 2) ≤ (∑ x, s x * |⟪u x, w⟫|) * (κ * ∑ x, s x * |⟪u x, w⟫| + 0) + 0 * ∑ x, s x * |⟪u x, w⟫|
  --> hF : (-1) ^ σ * ⟪w, (perp u) (S ((perp u) w))⟫ ≤ (t - δ m) * ⟪w, (perp u) w⟫
  --> hG : ∑ x, c x * ⟪u x, S ((perp u) w)⟫ ^ 2 ≤ δ m * ⟪w, (perp u) w⟫
  rw [inner_split h.on w w]
  --> ⊢ (-1) ^ σ * ⟪w, S w⟫ ≤ t * (∑ i, ⟪u i, w⟫ * ⟪u i, w⟫ + ⟪(perp u) w, (perp u) w⟫)
  simp only [sub_mul t, sum_sub_distrib, mul_assoc, ← mul_sum, ← sq, perp_symm, perp_perp h.on] at h3 h5 ⊢
  --> h3 : κ * (∑ j, s j * |⟪u j, w⟫|) ^ 2 ≤ (1 - q) * (t * ∑ i, ⟪u i, w⟫ ^ 2 - (-1) ^ σ * ∑ i, θ i * ⟪u i, w⟫ ^ 2)
  --> h5 : 2 * ((-1) ^ σ * …) ≤ q * (t * ∑ i, ⟪u i, w⟫ ^ 2 - (-1) ^ σ * ∑ i, θ i * ⟪u i, w⟫ ^ 2) + …
  --> ⊢ (-1) ^ σ * ⟪w, S w⟫ ≤ t * (∑ x, ⟪u x, w⟫ ^ 2 + ⟪w, (perp u) w⟫)
  linear_combination h3 + h4 + h5 + hF + hG

theorem Defl.lift {J m : ℕ} {θ s : ℕ → ℝ} {T : ℕ → Prop} [DecidablePred T] (h : Defl z d J θ s κ)
    (hδ : ∀ i, 0 < δ i → ev d σ (m - i) ≤ t - δ i) (h0 : 0 < ∑ i ∈ range (m + 1), δ i)
    (hT : ∀ j < J, T j → (-1) ^ σ * θ j < t) (hk : ∑ j ∈ range J, (if T j then 0 else 1) ≤ k)
    (hs : (κ + 1 / ∑ i ∈ range (m + 1), δ i) * ∑ j ∈ range J, (if T j then s j ^ 2 / (t - (-1) ^ σ * θ j) else 0) ≤ 1) :
    ev z σ (k + m) ≤ t := by
  obtain ⟨n, S, u, hz, hd, h⟩ := h
  --> n : ℕ;  S : Module.End ℝ (EuclideanSpace ℝ (Fin n));  u : Fin J → EuclideanSpace ℝ (Fin n)
  --> hz : IsOp z S;  hd : IsOp d (squeeze u S);  h : Frame S u (fun x => θ ↑x) (fun x => s ↑x) κ
  rw [sum_range (n := J), ← sum_filter] at hs
  --> hs : (κ + 1 / ∑ i ∈ range (m + 1), δ i) * ∑ a with T ↑a, s ↑a ^ 2 / (t - (-1) ^ σ * θ ↑a) ≤ 1
  exact (ev_anti z σ (by rw [sum_range] at hk; simpa [sum_ite, add_comm m] using hk)).trans
    (h.lift hz hd hδ h0 (fun j hj => sub_pos.2 (hT j j.2 (by simpa using hj))) hs)

end HC

end

section -- LowerH.Rules




/-! Soundness of num/job/rules.fx, and the two final theorems. -/

namespace HC
open Numerics
noncomputable section

def named (e k a : ℕ) : ℕ → ℝ := if a = 0 then (env e).strip k else fun c => pmom e a c 0

/-- What the inference needs from the jobs. -/
structure JobFacts : Prop where
  fmt : S.eAll
  base : AllSectors
  ring : ∀ x < ringCount, named (ringEnv x) (ringKind x) (ringRing x) (ringPow x + 2) ∈ Set.Icc (ringLo x) (ringHi x)
  tiny : ∀ a b c, 2 ≤ a → a ≤ b → b ≤ 4 → 2 ≤ c → c ≤ 12 → |Z a b c - tinyZ a b c| ≤ 1e-15 * tinyZ a b c
  defl : DeflAll
  tilt : ∀ g < dCount, dTilt g ≠ 0 → ∀ s < 2, ∀ i, ev (dd g) s i ≤ dBound g s i

/-- If this fails, the bound is trivial. -/
def Guessed : Prop := qSide = 0 → Lower qGuess

namespace World
variable {w : World} {t r g i x s n : ℕ} {b u : ℝ}

def Says (w : World) (x s : ℕ) (u : ℝ) : Prop := if s = 0 then w.val x ≤ u else u ≤ w.val x

theorem Says.weaker (h : w.Says x s b) (hu : S.qWeaker s b u) : w.Says x s u := by grind [Says, S.qWeaker]

theorem seq_parent {e k a} (h : max e (max k a) < 1024) : qKind (qNamed e k a) < 4 ∧ w.base (qNamed e k a) = named e k a := by
  simp only [max_lt_iff] at h
  --> h : e < 1024 ∧ k < 1024 ∧ a < 1024
  unfold qNamed named; /-> ⊢ qKind (if a = 0 then qId 2 e 0 k 0 else qId 1 e e 0 a) < 4 ∧ w.base (if a = 0 then qId 2 e 0 k 0 else qId 1 e e 0 a) = if a = 0 then (env e).strip k else fun c => pmom e a c 0 -/ split <;> simp [base, h]

theorem val_ritz (hw : w.ext = dd) (hg : g < 1024) (h : max (dEnv g) (max (dKind g) (dRing g)) < 1024) (x : ℕ) :
    (qSeq x = qId 9 g 0 0 0 → qSort x = 0 → w.val x = dz g (qIdx x) - dd g (qIdx x)) ∧
    (qSeq x = qParent g → qSort x / 2 = 1 → w.val x = ev (dz g) (qSort x - 2) (qIdx x)) ∧
    (qSeq x = qId 3 g 0 0 0 → qSort x / 2 = 1 → w.val x = ev (dd g) (qSort x - 2) (qIdx x)) := by
  obtain ⟨h1 : qKind (qParent g) < 4, h2 : w.base (qParent g) = dz g⟩ := w.seq_parent h
  --> h1 : qKind (qParent g) < 4;  h2 : w.base (qParent g) = dz g
  have h3 : w.base (qId 3 g 0 0 0) = dd g := by simp [base, hg, hw]
  refine ⟨fun hf hs => ?_, fun hf hs => ?_, fun hf hs => ?_⟩ <;> simp (disch := omega) only [val, if_pos, if_neg, hf]
  --> hf : qSeq x = qId 9 g 0 0 0;  hs : qSort x = 0
  --> ⊢ w.seq (qId 9 g 0 0 0) (qIdx x) = dz g (qIdx x) - dd g (qIdx x)
  · simp [seq, qDefLen, qDefCoef, qDefVar, Finset.sum_range_succ, sub_eq_add_neg, *]
  --> hf : qSeq x = qParent g;  hs : qSort x / 2 = 1
  --> ⊢ ev (w.seq (qLine (qParent g))) (qSort x - 2) (qIdx x) = ev (dz g) (qSort x - 2) (qIdx x)
  · simp [seq, qLine, h1, h2, h1.trans]
  --> hf : qSeq x = qId 3 g 0 0 0;  hs : qSort x / 2 = 1
  --> ⊢ ev (w.seq (qLine (qId 3 g 0 0 0))) (qSort x - 2) (qIdx x) = ev (dd g) (qSort x - 2) (qIdx x)
  · simp [seq, qLine, *]

theorem leaf (hw : w.ext = dd) (J : JobFacts) (G : Guessed) (hg : g < 1024) (hs : s < 2) (hr : ¬(7 ≤ r ∧ r ≤ 9))
    (h : S.qLeafOk r g x s) : w.Says x s (qLeaf r g x s) := by
  simp only [S.qLeafOk, S.qLeafOk.f, S.qLeafOk.s, S.qLeafOk.n] at h
  split_ifs at h with h1 h2 h3 h10 h11
  --> h1 : r = 1
  --> h : qKind (qSeq x) = 8 ∧ qSort x = 0 ∧ qI (qSeq x) = g ∧ g < eCount ∧ qA (qSeq x) ≤ qIdx x ∧ qIdx x + s < 3 ∧ (qIdx x + qA (qSeq x) < 3 ∨ bHi g (eNq g) 5 < 1)
  · obtain ⟨hk, h0, rfl, hj, ha, hn, h5⟩ := h
    --> hk : qKind (qSeq x) = 8;  h0 : qSort x = 0;  hg : qI (qSeq x) < 1024;  hj : qI (qSeq x) < eCount
    --> ha : qA (qSeq x) ≤ qIdx x;  hn : qIdx x + s < 3
    --> h5 : qIdx x + qA (qSeq x) < 3 ∨ bHi (qI (qSeq x)) (eNq (qI (qSeq x))) 5 < 1
    --> ⊢ w.Says x s (qLeaf r (qI (qSeq x)) x s)
    have := encl_iff.1 (env_all J.fmt J.base hj).2.2
    simp [Says, qLeaf, val, seq, base, qDefLen, qDefCoef, qDefVar, Finset.sum_range_succ, h1, hk, h0]
    generalize qA (qSeq x) = a, qIdx x = n at *
    --> a n : ℕ;  ha : a ≤ n;  hn : n + s < 3;  h5 : n + a < 3 ∨ bHi (qI (qSeq x)) (eNq (qI (qSeq x))) 5 < 1
    --> ⊢ (long)
    have hn : n < 3 - s := by omega
    interval_cases s <;> interval_cases n <;> interval_cases a <;> norm_num [envBox, Nat.choose] <;> clear * - this h5 <;> grind
  --> h1 : ¬r = 1;  h2 : r = 2
  --> h : g < ringCount ∧ max (ringEnv g) (max (ringKind g) (ringRing g)) < 1024 ∧ ringPow g + 2 < 1024 ∧ x = qTerm (qRing g) (ringPow g + 2)
  · obtain ⟨hg, hm, hp, hx⟩ := h
    --> hg : g < ringCount;  hm : max (ringEnv g) (max (ringKind g) (ringRing g)) < 1024
    --> hp : ringPow g + 2 < 1024;  hx : x = qTerm (qRing g) (ringPow g + 2)
    have := J.ring g hg
    --> this : named (ringEnv g) (ringKind g) (ringRing g) (ringPow g + 2) ∈ Set.Icc (ringLo g) (ringHi g)
    rw [← (w.seq_parent hm).2, ← if_pos (t := w.base _) ((w.seq_parent hm).1.trans (c := 7) (by simp)), ← seq, ← w.val_qTerm hp, ← qRing, ← hx] at this
    --> this✝ : w.base (qNamed (ringEnv g) (ringKind g) (ringRing g)) (ringPow g + 2) ∈ Set.Icc (ringLo g) (ringHi g)
    --> this : w.val x ∈ Set.Icc (ringLo g) (ringHi g)
    grind [Says, qLeaf]
  --> h1 : ¬r = 1;  h2 : ¬r = 2;  h3 : r = 3
  --> h : qKind (qSeq x) = 0 ∧ qSort x = 0 ∧ 2 ≤ qA (qSeq x) ∧ qA (qSeq x) ≤ qB (qSeq x) ∧ qB (qSeq x) ≤ 4 ∧ 2 ≤ qIdx x ∧ qIdx x ≤ 12
  · obtain ⟨hk, h0, ha, hab, hb, hc, hc'⟩ := h
    --> hk : qKind (qSeq x) = 0;  h0 : qSort x = 0;  ha : 2 ≤ qA (qSeq x);  hab : qA (qSeq x) ≤ qB (qSeq x)
    --> hb : qB (qSeq x) ≤ 4;  hc : 2 ≤ qIdx x;  hc' : qIdx x ≤ 12
    have := abs_le.1 (J.tiny _ _ _ ha hab hb hc hc')
    --> this : -(1e-15 * tinyZ (qA (qSeq x)) (qB (qSeq x)) (qIdx x)) ≤ Z (qA (qSeq x)) (qB (qSeq x)) (qIdx x) - tinyZ (qA (qSeq x)) (qB (qSeq x)) (qIdx x) ∧ Z (qA (qSeq x)) (qB (qSeq x)) (qIdx x) - tinyZ (qA (qSeq x)) (qB (qSeq x)) (qIdx x) ≤ 1e-15 * tinyZ (qA (qSeq x)) (qB (qSeq x)) (qIdx x)
    interval_cases s <;> simp [Says, qLeaf, val, seq, base, dFlip, h3, hk, h0] <;> linarith
  --> h1 : ¬r = 1;  h2 : ¬r = 2;  h3 : ¬r = 3;  h10 : r = 10
  --> h : g < dCount ∧ dTilt g ≠ 0 ∧ qSeq x = qId 3 g 0 0 0 ∧ qSort x / 2 = 1 ∧ s = 0
  · obtain ⟨hd, ht, hf, h0, rfl⟩ := h
    --> hd : g < dCount;  ht : dTilt g ≠ 0;  hf : qSeq x = qId 3 g 0 0 0;  h0 : qSort x / 2 = 1;  hs : 0 < 2
    --> ⊢ w.Says x 0 (qLeaf r g x 0)
    have : ¬qSort x ≤ 1 ∧ qSort x < 4 := by omega
    simpa [Says, qLeaf, val, seq, base, qLine, *] using J.tilt g hd ht _ (by omega) _
  --> h1 : ¬r = 1;  h2 : ¬r = 2;  h3 : ¬r = 3;  h10 : ¬r = 10;  h11 : r = 11
  --> h : qSide = 0 ∧ S.qEven (qA (qSeq x)) ∧ S.qEven (qB (qSeq x)) ∧ x = qTop (qA (qSeq x)) (qB (qSeq x)) ∧ s = 1
  · obtain ⟨h0, ha, hb, hx, rfl⟩ := h
    --> h0 : qSide = 0;  ha : S.qEven (qA (qSeq x));  hb : S.qEven (qB (qSeq x))
    --> hx : x = qTop (qA (qSeq x)) (qB (qSeq x));  hs : 1 < 2  ⊢ w.Says x 1 (qLeaf r g x 1)
    rw [Says, congrArg w.val hx, w.val_top ha.2.2 hb.2.2, ← rad_Z, h11]
    --> ⊢ if 1 = 0 then rad (Z (qA (qSeq x)) (qB (qSeq x))) ≤ qLeaf 11 g x 1 else qLeaf 11 g x 1 ≤ rad (Z (qA (qSeq x)) (qB (qSeq x)))
    refine le_trans ?_ (exp_value_pow_le_rad (Nat.even_iff.2 ha.1) (Nat.even_iff.2 hb.1))
    --> ⊢ qLeaf 11 g x 1 ≤ Real.exp value ^ (qA (qSeq x) * qB (qSeq x))
    grw [← Real.exp_nat_mul, ← show _ ≤ _ from G h0]
    --> ⊢ qLeaf 11 g x 1 ≤ Real.exp (↑(qA (qSeq x) * qB (qSeq x)) * qGuess)
    simp [qLeaf]
  --> h1 : ¬r = 1;  h2 : ¬r = 2;  h3 : ¬r = 3;  h10 : ¬r = 10;  h11 : ¬r = 11
  --> h : g < dCount ∧ max (dEnv g) (max (dKind g) (dRing g)) < 1024 ∧ (qSeq x = qId 9 g 0 0 0 ∧ qSort x = 0 ∧ 0 < qIdx x ∧ (r = 7 ∨ r = 6 ∧ s = 1 ∧ qIdx x % 2 = 0) ∨ qSort x / 2 = 1 ∧ (qSeq x = qParent g ∧ (r = 8 ∨ r = 4 ∧ s = 1) ∨ qSeq x = qId 3 g 0 0 0 ∧ r = 9 - 4 * s))
  obtain ⟨hd, hm, h⟩ := h
  --> hd : g < dCount;  hm : max (dEnv g) (max (dKind g) (dRing g)) < 1024
  --> h : qSeq x = qId 9 g 0 0 0 ∧ qSort x = 0 ∧ 0 < qIdx x ∧ (r = 7 ∨ r = 6 ∧ s = 1 ∧ qIdx x % 2 = 0) ∨ qSort x / 2 = 1 ∧ (qSeq x = qParent g ∧ (r = 8 ∨ r = 4 ∧ s = 1) ∨ qSeq x = qId 3 g 0 0 0 ∧ r = 9 - 4 * s)
  have d := J.defl g hd
  --> d : DeflOk g
  have v := val_ritz hw hg hm x
  --> v : (qSeq x = qId 9 g 0 0 0 → qSort x = 0 → w.val x = dz g (qIdx x) - dd g (qIdx x)) ∧ (qSeq x = qParent g → qSort x / 2 = 1 → w.val x = ev (dz g) (qSort x - 2) (qIdx x)) ∧ (qSeq x = qId 3 g 0 0 0 → qSort x / 2 = 1 → w.val x = ev (dd g) (qSort x - 2) (qIdx x))
  obtain rfl : s = 1 := by omega
  --> ⊢ w.Says x 1 (qLeaf r g x 1)
  obtain ⟨hf, h0, hn, h⟩ | ⟨h0, ⟨hf, h⟩ | ⟨hf, rfl⟩⟩ := h
  --> hf : qSeq x = qId 9 g 0 0 0;  h0 : qSort x = 0;  hn : 0 < qIdx x
  --> h : r = 7 ∨ r = 6 ∧ 1 = 1 ∧ qIdx x % 2 = 0
  · obtain ⟨rfl, -, he⟩ := h.resolve_left (by omega)
    --> hr : ¬(7 ≤ 6 ∧ 6 ≤ 9);  h1 : ¬6 = 1;  h2 : ¬6 = 2;  h3 : ¬6 = 3;  h10 : ¬6 = 10;  h11 : ¬6 = 11
    --> h : 6 = 7 ∨ 6 = 6 ∧ 1 = 1 ∧ qIdx x % 2 = 0;  he : qIdx x % 2 = 0  ⊢ w.Says x 1 (qLeaf 6 g x 1)
    exact (le_sub_iff_add_le.2 (d.pinch (Nat.even_iff.2 he) hn)).trans (v.1 hf h0).ge
  --> h0 : qSort x / 2 = 1;  hf : qSeq x = qParent g;  h : r = 8 ∨ r = 4 ∧ 1 = 1
  · obtain rfl : r = 4 := by omega
    --> ⊢ w.Says x 1 (qLeaf 4 g x 1)
    exact (d.ray ..).trans (v.2.1 hf h0).ge
  --> h0 : qSort x / 2 = 1;  hf : qSeq x = qId 3 g 0 0 0;  hr : ¬(7 ≤ 9 - 4 * 1 ∧ 9 - 4 * 1 ≤ 9)
  --> h1 : ¬9 - 4 * 1 = 1;  h2 : ¬9 - 4 * 1 = 2;  h3 : ¬9 - 4 * 1 = 3;  h10 : ¬9 - 4 * 1 = 10
  --> h11 : ¬9 - 4 * 1 = 11  ⊢ w.Says x 1 (qLeaf (9 - 4 * 1) g x 1)
  · exact (d.tail ..).trans (v.2.2 hf h0).ge

theorem Ctx.lift (c : w.Ctx t) (h : 0 < qLift t x u) : w.val x ≤ u - qLift t x u := by
  have := c.hi (x := x)
  --> this : S.qHas t x 0 → w.val x ≤ qGet t x 0
  grind [qLift, S.qHas]

theorem Ctx.deflate (c : w.Ctx t) (hw : w.ext = dd) (J : JobFacts) (hg : g < 1024) (hi : i < 1024) (hs : s < 2)
    (hr : 7 ≤ r ∧ r ≤ 9) (ok : S.qLeafOk r g x s) (h : S.qDeflate t r g i x s u) : w.Says x s u := by
  simp (disch := omega) only [S.qLeafOk, S.qLeafOk.s, S.qLeafOk.n, if_neg] at ok
  --> ok : g < dCount ∧ max (dEnv g) (max (dKind g) (dRing g)) < 1024 ∧ (S.qLeafOk.f r g x s = qId 9 g 0 0 0 ∧ qSort x = 0 ∧ 0 < qIdx x ∧ (r = 7 ∨ r = 6 ∧ s = 1 ∧ qIdx x % 2 = 0) ∨ qSort x / 2 = 1 ∧ (S.qLeafOk.f r g x s = qParent g ∧ (r = 8 ∨ r = 4 ∧ s = 1) ∨ S.qLeafOk.f r g x s = qId 3 g 0 0 0 ∧ r = 9 - 4 * s))
  obtain ⟨hd, hm, ok⟩ := ok
  --> hd : g < dCount;  hm : max (dEnv g) (max (dKind g) (dRing g)) < 1024
  --> ok : S.qLeafOk.f r g x s = qId 9 g 0 0 0 ∧ qSort x = 0 ∧ 0 < qIdx x ∧ (r = 7 ∨ r = 6 ∧ s = 1 ∧ qIdx x % 2 = 0) ∨ qSort x / 2 = 1 ∧ (S.qLeafOk.f r g x s = qParent g ∧ (r = 8 ∨ r = 4 ∧ s = 1) ∨ S.qLeafOk.f r g x s = qId 3 g 0 0 0 ∧ r = 9 - 4 * s)
  have d := J.defl g hd
  --> d : DeflOk g
  have v := val_ritz hw hg hm
  --> v : ∀ (x : ℕ), (qSeq x = qId 9 g 0 0 0 → qSort x = 0 → w.val x = dz g (qIdx x) - dd g (qIdx x)) ∧ (qSeq x = qParent g → qSort x / 2 = 1 → w.val x = ev (dz g) (qSort x - 2) (qIdx x)) ∧ (qSeq x = qId 3 g 0 0 0 → qSort x / 2 = 1 → w.val x = ev (dd g) (qSort x - 2) (qIdx x))
  have rest {σ n} (hσ : σ < 2) (hn : n < 1024) : w.val (qVar (qId 3 g 0 0 0) (2 + σ) n) = ev (dd g) σ n := by
    simp [w.val_var hσ hn, qLine, seq, base, hg, hw]
  obtain ⟨hf, h0, hn, ok⟩ | ⟨h0, ok⟩ := ok
  --> hf : S.qLeafOk.f r g x s = qId 9 g 0 0 0;  h0 : qSort x = 0;  hn : 0 < qIdx x
  --> ok : r = 7 ∨ r = 6 ∧ s = 1 ∧ qIdx x % 2 = 0
  · obtain rfl : r = 7 := by omega
    replace rest {σ} (hσ : σ < 2) (h : S.qHas t (qRest g σ) 0) : _ ≤ qGet t (qRest g σ) 0 := (rest hσ (Nat.succ_pos _)).ge.trans (c.hi h)
    --> rest : ∀ {σ : ℕ}, σ < 2 → S.qHas t (qRest g σ) 0 → ev (dd g) σ 0 ≤ qGet t (qRest g σ) 0
    have := abs_le.1 (d.near (le_max_of_le_left (rest two_pos h.1)) (le_max_of_le_right (rest one_lt_two h.2.1)) hn)
    --> this : -dErr g (qIdx x) (max (qGet t (qRest g 0) 0) (qGet t (qRest g 1) 0)) ≤ dz g (qIdx x) - (dSum g (qIdx x) + dd g (qIdx x)) ∧ dz g (qIdx x) - (dSum g (qIdx x) + dd g (qIdx x)) ≤ dErr g (qIdx x) (max (qGet t (qRest g 0) 0) (qGet t (qRest g 1) 0))
    refine .weaker ?_ h.2.2
    --> ⊢ w.Says x s (dSum g (S.qDeflate.n t 7 g i x s u) + dFlip s (dErr g (S.qDeflate.n t 7 g i x s u) (max (qGet t (qRest g 0) 0) (qGet t (qRest g 1) 0))))
    interval_cases s <;> simp [Says, dFlip, S.qDeflate.n, (v x).1 hf h0] <;> linarith
  --> h0 : qSort x / 2 = 1
  --> ok : S.qLeafOk.f r g x s = qParent g ∧ (r = 8 ∨ r = 4 ∧ s = 1) ∨ S.qLeafOk.f r g x s = qId 3 g 0 0 0 ∧ r = 9 - 4 * s
  have hσ : qSort x - 2 < 2 := by omega
  obtain ⟨hf, ok⟩ | ⟨hf, ok⟩ := ok
  --> hf : S.qLeafOk.f r g x s = qParent g;  ok : r = 8 ∨ r = 4 ∧ s = 1
  · obtain rfl : r = 8 := by omega
    obtain ⟨h, hn : i ≤ qIdx x, he⟩ := h
    --> h : S.qHas t (S.qDeflate.y t 8 g i x s u) s;  hn : i ≤ qIdx x
    --> he : if s = 0 then S.dEdge g (S.qDeflate.s t 8 g i x s u) i (u - qRoom t g (S.qDeflate.s t 8 g i x s u) (S.qDeflate.n t 8 g i x s u - i) u) u else S.dBack g (S.qDeflate.s t 8 g i x s u) i u (S.qDeflate.b t 8 g i x s u * (1 - 1e-20)) ∧ 0 < S.qDeflate.b t 8 g i x s u
    have hk := Nat.sub_lt_of_lt (b := i) (qIdx_lt x)
    --> hk : qIdx x - i < 1024
    rw [Says, (v x).2.1 hf h0, ← Nat.add_sub_of_le hn]
    --> ⊢ if s = 0 then ev (dz g) (qSort x - 2) (i + (qIdx x - i)) ≤ u else u ≤ ev (dz g) (qSort x - 2) (i + (qIdx x - i))
    interval_cases s
    --> hs : 0 < 2;  hf : S.qLeafOk.f 8 g x 0 = qParent g;  ok : 8 = 8 ∨ 8 = 4 ∧ 0 = 1
    --> h : S.qHas t (S.qDeflate.y t 8 g i x 0 u) 0
    --> he : if 0 = 0 then S.dEdge g (S.qDeflate.s t 8 g i x 0 u) i (u - qRoom t g (S.qDeflate.s t 8 g i x 0 u) (S.qDeflate.n t 8 g i x 0 u - i) u) u else S.dBack g (S.qDeflate.s t 8 g i x 0 u) i u (S.qDeflate.b t 8 g i x 0 u * (1 - 1e-20)) ∧ 0 < S.qDeflate.b t 8 g i x 0 u
    --> ⊢ if 0 = 0 then … else …
    · simp only [if_true, S.dEdge, dFlip_eq, ← imp_iff_not_or, sub_sub_cancel, sub_lt_self_iff] at he
      refine d.job.1.lift (fun m hm => ?_) he.1 he.2.1 he.2.2.1 he.2.2.2
      --> m : ℕ
      --> hm : 0 < qLift t (qVar (qId 3 g 0 0 0) (2 + S.qDeflate.s t 8 g i x 0 u) (S.qDeflate.n t 8 g i x 0 u - i - m)) u
      --> ⊢ ev (dd g) (qSort x - 2) (qIdx x - i - m) ≤ u - qLift t (qVar (qId 3 g 0 0 0) (2 + S.qDeflate.s t 8 g i x 0 u) (S.qDeflate.n t 8 g i x 0 u - i - m)) u
      rw [S.qDeflate.s, ← rest hσ (Nat.sub_lt_of_lt hk)]
      --> ⊢ w.val (qVar (qId 3 g 0 0 0) (2 + (qSort x - 2)) (qIdx x - i - m)) ≤ u - qLift t (qVar (qId 3 g 0 0 0) (2 + (qSort x - 2)) …) u
      exact c.lift hm
    --> hs : 1 < 2;  hf : S.qLeafOk.f 8 g x 1 = qParent g;  ok : 8 = 8 ∨ 8 = 4 ∧ 1 = 1
    --> h : S.qHas t (S.qDeflate.y t 8 g i x 1 u) 1
    --> he : if 1 = 0 then S.dEdge g (S.qDeflate.s t 8 g i x 1 u) i (u - qRoom t g (S.qDeflate.s t 8 g i x 1 u) (S.qDeflate.n t 8 g i x 1 u - i) u) u else S.dBack g (S.qDeflate.s t 8 g i x 1 u) i u (S.qDeflate.b t 8 g i x 1 u * (1 - 1e-20)) ∧ 0 < S.qDeflate.b t 8 g i x 1 u
    --> ⊢ if 1 = 0 then … else …
    specialize rest hσ hk
    --> rest : w.val (qVar (qId 3 g 0 0 0) (2 + (qSort x - 2)) (qIdx x - i)) = ev (dd g) (qSort x - 2) (qIdx x - i)
    exact not_lt.1 fun hl => ((c.lo h).trans (rest.le.trans (d.back he.1 hl.le))).not_gt (mul_lt_of_lt_one_right he.2 (by norm_num))
  --> hf : S.qLeafOk.f r g x s = qId 3 g 0 0 0;  ok : r = 9 - 4 * s
  obtain ⟨rfl, rfl⟩ : s = 0 ∧ r = 9 := by omega
  --> ⊢ w.Says x 0 u
  refine ((v x).2.2 hf h0).trans_le ((ev_anti _ _ (Nat.zero_le _)).trans (d.back (m := 0) h.2 ?_))
  --> ⊢ ev (dz g) (qSort x - 2) (i + 0) ≤ S.qDeflate.b t 9 g i x 0 u
  have e := qVar_spec (f := qParent g) (s := 2 + (qSort x - 2)) (by omega) hi
  --> e : qSeq (qVar (qParent g) (2 + (qSort x - 2)) i) = qParent g ∧ qSort (qVar (qParent g) (2 + (qSort x - 2)) i) = 2 + (qSort x - 2) ∧ qIdx (qVar (qParent g) (2 + (qSort x - 2)) i) = i
  exact le_trans (by rw [(v _).2.1 e.1 (by omega)]; simp [e]) (c.hi (x := qVar (qParent g) (2 + (qSort x - 2)) i) h.1)

theorem Ctx.direct (c : w.Ctx t) (hw : w.ext = dd) (J : JobFacts) (G : Guessed) (hg : g < 1024) (hi : i < 1024)
    (hs : s < 2) (h : S.qDirect t r g i x s u) : w.Says x s u := by
  obtain ⟨ok, h⟩ := h
  --> ok : S.qLeafOk r g x s
  --> h : if 7 ≤ r ∧ r ≤ 9 then S.qDeflate t r g i x s u else S.qWeaker s (qLeaf r g x s) u
  split_ifs at h with hr
  --> hr : 7 ≤ r ∧ r ≤ 9;  h : S.qDeflate t r g i x s u
  exacts [c.deflate hw J hg hi hs hr ok h, (leaf hw J G hg hs hr ok).weaker h]

end World

namespace JobFacts
variable (J : JobFacts) {u : ℝ}
include J

theorem checked (G : Guessed) (h : S.qAll) : ∃ w : World, w.Checked := by
  refine ⟨⟨dd, spectral_dd, fun _ hj => (eAll_get J.fmt hj).1, h.1⟩, fun t ht c => ?_⟩
  --> t : ℕ;  ht : t < qSteps;  c : { ext := dd, spectral := spectral_dd, valid := ⋯, ok := ⋯ }.Ctx t
  --> ⊢ False
  have h := h.2 t ht
  --> h : S.qOne t
  unfold S.qOne at h; split at h
  --> h✝ : qRule t = 0;  h : S.qStep t
  exacts [c.step h, c.2 (c.direct rfl J G (by omega) (by omega) (by omega) h)]

theorem upper (h : S.qAll ∧ S.qUpper u) : Upper u := (le_total value qGuess).elim (·.trans h.2.2.1) fun G =>
  (J.checked (fun _ => G) h.1).choose_spec.upper h.2

theorem lower (h : S.qAll ∧ S.qLower u) : Lower u :=
  (J.checked (by simp [Guessed, h.2.1]) h.1).choose_spec.lower h.2

end JobFacts

end
end HC

end

section -- HC.Batch


/-- The tasks may be checked in any order and grouping; see num/job/handin.py. -/
theorem HC.of_batches {P : ℕ → ℕ → Prop} {batch pos len : ℕ → ℕ} {task : ℕ → ℕ → ℕ} {n : ℕ}
    (h : (∀ t < n * 343, batch t < 49 ∧ pos t < len (batch t) ∧ task (batch t) (pos t) = t) ∧
      ∀ x < 7, ∀ y < 7, ∀ i < len (x * 7 + y), P (task (x * 7 + y) i / 343) (task (x * 7 + y) i % 343))
    (k : ℕ) (hk : k < n) : ∀ x < 7, ∀ y < 7, ∀ z < 7, P k ((x * 7 + y) * 7 + z) := by
  intro x hx y hy z hz
  --> x : ℕ;  hx : x < 7;  y : ℕ;  hy : y < 7;  z : ℕ;  hz : z < 7
  set t := k * 343 + ((x * 7 + y) * 7 + z)
  obtain ⟨hb, hp, ht⟩ := h.1 t (by omega)
  --> hb : batch t < 49;  hp : pos t < len (batch t);  ht : task (batch t) (pos t) = t
  have := h.2 (batch t / 7) (by omega) (batch t % 7) (by omega) (pos t)
  --> this : pos t < len (batch t / 7 * 7 + batch t % 7) → P (task (batch t / 7 * 7 + batch t % 7) (pos t) / 343) (task (batch t / 7 * 7 + batch t % 7) (pos t) % 343)
  rw [Nat.div_add_mod', ht] at this
  --> this : pos t < len (batch t) → P (t / 343) (t % 343)
  convert this hp using 1 <;> omega

end

section -- LowerH.Main











theorem main : Facts → Lower (0.36230355963167830026) := by
  intro facts
  --> facts : Facts
  obtain ⟨goal, qAll, gAll0, gAll1, gAll2, gAll3, tinyAll, eAll0, batches, -⟩ := FxSound.sound facts
  --> goal : S.qLower 0.36230355963167830026;  qAll : S.qAll
  --> gAll0 : Numerics.gLines 0 + Numerics.gTraces 0 = 0
  --> gAll1 : Numerics.gLines Numerics.gCount = Numerics.dCount
  --> gAll2 : Numerics.gTraces Numerics.gCount = Numerics.ringCount;  gAll3 : Numerics.gCount ≤ 343
  --> tinyAll : S.tinyAll;  eAll0 : Numerics.eCount ≤ 343
  --> batches : (∀ t < 3 * 343, Numerics.sBatch t < 49 ∧ Numerics.sPos t < Numerics.sLen (Numerics.sBatch t) ∧ Numerics.sTask (Numerics.sBatch t) (Numerics.sPos t) = t) ∧ ∀ x < 7, ∀ y < 7, ∀ i < Numerics.sLen (x * 7 + y), S.sRun (Numerics.sTask (x * 7 + y) i / 343) (Numerics.sTask (x * 7 + y) i % 343)
  have gAll : S.gAll := .intro gAll0 <| .intro gAll1 <| .intro gAll2 <| .intro gAll3 <| HC.of_batches (P := S.sRun) batches 0 (by decide)
  have fastAll : S.fastAll := HC.of_batches (P := S.sRun) batches 1 (by decide)
  have eAll : S.eAll := .intro eAll0 <| HC.of_batches (P := S.sRun) batches 2 (by decide)
  open HC in exact JobFacts.lower ⟨eAll, fun _ h => fast_all (eAll_get eAll h).1 fastAll h (eAll_get eAll h).2, @trace_all eAll gAll, tiny_all tinyAll, defl_all eAll gAll, tilt_all eAll gAll⟩ ⟨qAll, goal⟩

end
```

## Numerical facts for the upper bound

The proof assumes some finite numerical facts, as the proposition `Facts`, with their definitions in the namespace `Numerics`. They were checked in ball arithmetic by a generated program, which isn't shown.

## Proof for the upper bound

What is the same as in the lower bound's proof, or nearly so, is left out.

```lean
-- Left out here: 507 repetitive declarations (fix, radiusM, levelM, …, qAll).
section

noncomputable def S.«claim0» : Prop :=
  (S.«qUpper»  (0.36230355981675137861 : ℝ))

-- Left out here: 1327 repetitive declarations (claim1, claim6, sRun, …, of_batches).











theorem main : Facts → Upper (0.36230355981675137861) := by
  intro facts
  --> facts : Facts
  obtain ⟨goal, qAll, gAll0, gAll1, gAll2, gAll3, tinyAll, eAll0, batches, -⟩ := FxSound.sound facts
  --> goal : S.qUpper 0.36230355981675137861;  qAll : S.qAll
  --> gAll0 : Numerics.gLines 0 + Numerics.gTraces 0 = 0
  --> gAll1 : Numerics.gLines Numerics.gCount = Numerics.dCount
  --> gAll2 : Numerics.gTraces Numerics.gCount = Numerics.ringCount;  gAll3 : Numerics.gCount ≤ 343
  --> tinyAll : S.tinyAll;  eAll0 : Numerics.eCount ≤ 343
  --> batches : (∀ t < 3 * 343, Numerics.sBatch t < 49 ∧ Numerics.sPos t < Numerics.sLen (Numerics.sBatch t) ∧ Numerics.sTask (Numerics.sBatch t) (Numerics.sPos t) = t) ∧ ∀ x < 7, ∀ y < 7, ∀ i < Numerics.sLen (x * 7 + y), S.sRun (Numerics.sTask (x * 7 + y) i / 343) (Numerics.sTask (x * 7 + y) i % 343)
  have gAll : S.gAll := .intro gAll0 <| .intro gAll1 <| .intro gAll2 <| .intro gAll3 <| HC.of_batches (P := S.sRun) batches 0 (by decide)
  have fastAll : S.fastAll := HC.of_batches (P := S.sRun) batches 1 (by decide)
  have eAll : S.eAll := .intro eAll0 <| HC.of_batches (P := S.sRun) batches 2 (by decide)
  open HC in exact JobFacts.upper ⟨eAll, fun _ h => fast_all (eAll_get eAll h).1 fastAll h (eAll_get eAll h).2, @trace_all eAll gAll, tiny_all tinyAll, defl_all eAll gAll, tilt_all eAll gAll⟩ ⟨qAll, goal⟩

end
```
